# BeHeH₃⁵⁺: unpaired electrons: bounds proved in Lean

## Problem

I want rigorous lower and upper bounds on the number of effectively unpaired electrons in the ground state of BeHeH₃⁵⁺ in a linear arrangement. That is Σ n (2 − n) over the natural orbitals, whose occupations n, summed over spin, lie between 0 and 2. The Hamiltonian is the nonrelativistic Coulomb one, with fixed point nuclei, whose positions the Lean file below gives in bohr. If the lowest level is degenerate, I want the least value over its real wave functions.

## Result

The exact value is between 0.0673365 and 0.0857286. The bounds differ by 21% of the upper one.

## The claim in Lean 4

```lean
import Mathlib

open MeasureTheory

abbrev Space := EuclideanSpace ℝ (Fin 3)

/-- `N` quantum particles: their masses, their potential energy, and a condition on their wave function. -/
structure Particles (N : ℕ) where
  mass : Fin N → ℝ
  potential : (Fin N → Space) → ℝ
  Allowed : ((Fin N → Space) → ℝ) → Prop

def Particles.IsState {N : ℕ} (S : Particles N) (ψ : (Fin N → Space) → ℝ) : Prop :=
  ContDiff ℝ (⊤ : ℕ∞) ψ ∧ HasCompactSupport ψ ∧ S.Allowed ψ ∧ ∫ x, ψ x ^ 2 = 1

noncomputable def kinetic {N : ℕ} (mass : Fin N → ℝ) (ψ : (Fin N → Space) → ℝ)
    (x : Fin N → Space) : ℝ :=
  ∑ i, ∑ k, fderiv ℝ ψ x (Pi.single i (EuclideanSpace.single k 1)) ^ 2 / (2 * mass i)

noncomputable def Particles.energy {N : ℕ} (S : Particles N) (ψ : (Fin N → Space) → ℝ) : ℝ :=
  ∫ x, (kinetic S.mass ψ x + S.potential x * ψ x ^ 2)

noncomputable def Particles.groundEnergy {N : ℕ} (S : Particles N) : ℝ :=
  sInf (S.energy '' {ψ | S.IsState ψ})

/-- The Pauli principle for electrons, of which the first `up` have spin up and the rest spin down. -/
def Pauli {N : ℕ} (up : ℕ) (ψ : (Fin N → Space) → ℝ) : Prop :=
  ∀ i j : Fin N, i ≠ j → (i.val < up ↔ j.val < up) → ∀ x, ψ (x ∘ Equiv.swap i j) = -ψ x

/-- The Coulomb energy of electrons at `x`, among nuclei given as (charge, position). -/
noncomputable def coulomb {N : ℕ} (nuclei : List (ℝ × Space)) (x : Fin N → Space) : ℝ :=
  ∑ i, ((∑ j ∈ Finset.Iio i, 1 / ‖x i - x j‖) - (nuclei.map fun n => n.1 / ‖x i - n.2‖).sum)

/-- The Coulomb repulsion of the nuclei, with each pair counted once. -/
noncomputable def nuclearRepulsion : List (ℝ × Space) → ℝ
  | [] => 0
  | n :: rest => (rest.map fun m => n.1 * m.1 / ‖n.2 - m.2‖).sum + nuclearRepulsion rest

/-- `N` electrons, `up` of them with spin up, among fixed nuclei. -/
noncomputable def molecule (N up : ℕ) (nuclei : List (ℝ × Space)) : Particles N where
  mass _ := 1
  potential x := coulomb nuclei x + nuclearRepulsion nuclei
  Allowed := Pauli up

/-- The same particles, with a further condition on their wave function. -/
def Particles.restrict {N : ℕ} (S : Particles N) (P : ((Fin N → Space) → ℝ) → Prop) : Particles N :=
  { S with Allowed := fun ψ => S.Allowed ψ ∧ P ψ }

/-- The same particles, with `V` added to their potential energy. -/
def Particles.perturb {N : ℕ} (S : Particles N) (V : (Fin N → Space) → ℝ) : Particles N :=
  { S with potential := fun x => S.potential x + V x }

/-- The energy levels, by the min-max principle. They are counted from 0, with multiplicity. -/
noncomputable def Particles.level {N : ℕ} (S : Particles N) (k : ℕ) : ℝ :=
  sInf {E | ∃ ψ : Fin (k + 1) → (Fin N → Space) → ℝ, ∀ c : Fin (k + 1) → ℝ, ∑ a, c a ^ 2 = 1 →
    S.IsState (∑ a, c a • ψ a) ∧ S.energy (∑ a, c a • ψ a) ≤ E}

noncomputable def mean {N : ℕ} (f ψ : (Fin N → Space) → ℝ) : ℝ :=
  ∫ x, f x * ψ x ^ 2

/-- The value of `A` in the ground state, or its least value if there are several: the lower limit of
`A ψ` as the energy of `ψ` tends to the lowest. -/
noncomputable def Particles.groundValue {N : ℕ} (S : Particles N) (A : ((Fin N → Space) → ℝ) → ℝ) : ℝ :=
  sSup {a | ∃ ε > 0, ∀ ψ, S.IsState ψ → S.energy ψ ≤ S.groundEnergy + ε → a ≤ A ψ}

/-- The trace of 2γ - γ², where γ is the one-electron density matrix summed over spin. -/
noncomputable def unpaired {N : ℕ} (ψ : (Fin N → Space) → ℝ) : ℝ :=
  2 * N - ∑ i, ∑ j, ∫ x, ∫ y,
    ψ x * ψ y * ψ (Function.update x i (y j)) * ψ (Function.update y j (x i))

noncomputable def nuclei : List (ℝ × Space) :=
  [(4, !₂[0, 0, -1.292]), (2, !₂[0, 0, 0.843]), (1, !₂[0, 0, 3.079]),
   (1, !₂[0, 0, -4.462]), (1, !₂[0, 0, 4.866])]

noncomputable def quantity : ℝ :=
  (molecule 4 2 nuclei).groundValue unpaired

def Claim (bound : ℝ) : Prop :=
  bound ≤ quantity
```

## Numerical facts

These assertions were checked in ball arithmetic. The proof assumes them, as the proposition `Facts` about exact real numbers, with their definitions in the namespace `Numerics`. A body of `...` stands for an array in the certificate.

```python
bits = 128

# ---------- Closed forms for Gaussian integrals ----------

def bup(n: Nat, x: Real, e: Real, f: Real) -> Real:
    return f if n == 0 else ((2 * (n - 1) + 1) * bup(n - 1, x, e, f) - e) / (x + x)

# This equals boys(n, x), but is faster.
def btop(n: Nat, x: Real) -> Real:
    y = sqrt(x)
    return boys(n, x) if x * 3000.1 < n * n * n + 1 else bup(n, x, 0 if n == 0 else exp(-x), erf(y) * sqrt(pi) / (y + y))

def bdown(k: Nat, n: Nat, x: Real, e: Real, f: Real) -> Real:
    return f if k == 0 else ((x + x) * bdown(k - 1, n + 1, x, e, f) + e) / (2 * n + 1)

# The operator o is 1/r if o is 0, and otherwise r.
def bop(o: Nat, n: Nat, x: Real, e: Real, f: Real) -> Real:
    return f if o == 0 else f - ((x + x) * f + e) / (real(2 * n) - 1)

def opre(o: Nat, s: Real) -> Real:
    return 2 / sqrt(pi * s) if o == 0 else s / sqrt(pi * s)

def pot0(o: Nat, s: Real, x: Real) -> Real:
    return opre(o, s) * bop(o, 0, x, 0 if o == 0 else exp(-x), btop(0, x))

def wick(dm: Nat, n1: Nat, n2: Nat, j: Nat) -> Real:
    return choose(n2, j) * choose(n2 + dm, j) * factorial(j) * factorial(n1 + dm + (n2 - j))

def eri0(o: Nat, dm: Nat, n1: Nat, n2: Nat, p: Real, q: Real, x: Real, f: Real) -> Real:
    e = exp(-x)
    s = p + q
    pq = p * q
    def bo(n: Nat) -> Real:
        return bop(o, n, x, e, bdown(n1 + n2 + dm - n, n, x, e, f))
    return opre(o, s / pq) * sum(
        wick(dm, n1, n2, j) / (s ** (2 * (n2 - j) + dm) * pq ** j * p ** (n1 - n2))
        * sum(bo(2 * (n2 - j) + dm) if i + l == 0 else
              choose(j, i) * (-1) ** i * (choose(n1 - n2, l) * (-q / s) ** l) * bo(2 * (n2 - j) + dm + i + l)
              for i in range(j + 1) for l in range(n1 - n2 + 1))
        for j in range(n2 + 1))

def qf(a: Real, b: Real, c: Real, l1: Real, l2: Real, k1: Real, k2: Real) -> Real:
    return l1 * (b * k1 - c * k2) + l2 * (a * k2 - c * k1)

def kin1(a: Real, b: Real, c: Real, aa: Real, bb: Real, cc: Real, det: Real, g1: Real, g2: Real) -> Real:
    return 3 * (a + b) - 3 * (qf(aa, bb, cc, a, c, a, c) + qf(aa, bb, cc, c, b, c, b)) / det - 2 * (g1 * g1 + g2 * g2)

def cov(s: Real, d: Real) -> Real:
    return s * (6 * s + 8 * d)

# An integral between two correlated Gaussians, over pi^3. The kinds are 1, T, T^2, 1/r and r.
def el2(kind: Nat, l2: Real, z: Real, a: Real, b: Real, c: Real, s: Real, t: Real, d: Real, e: Real, f: Real, u: Real, v: Real) -> Real:
    aa = a + d
    bb = b + e
    cc = c + f
    det = aa * bb - cc * cc
    d1 = u - s
    d2 = v - t
    u1 = d * d1 + f * d2
    u2 = f * d1 + e * d2
    m1 = (bb * u1 - cc * u2) / det
    m2 = (aa * u2 - cc * u1) / det
    g1 = a * m1 + c * m2
    g2 = c * m1 + b * m2
    def pt(sg: Real) -> Real:
        return pot0(kind - 3, sg, (s + m1 + l2 * (t + m2) - z) ** 2 / sg)
    return exp(-(g1 * d1 + g2 * d2)) / (det * sqrt(det)) * (
        1 if kind == 0 else kin1(a, b, c, aa, bb, cc, det, g1, g2) if kind == 1 else
        kin1(a, b, c, aa, bb, cc, det, g1, g2) * kin1(d, e, f, aa, bb, cc, det, g1, g2)
        + cov(qf(aa, bb, cc, a, c, d, f) / det, -g1 * g1) + cov(qf(aa, bb, cc, a, c, f, e) / det, -g1 * g2)
        + cov(qf(aa, bb, cc, c, b, d, f) / det, -g2 * g1) + cov(qf(aa, bb, cc, c, b, f, e) / det, -g2 * g2) if kind == 2 else
        pt(qf(aa, bb, cc, 1, l2, 1, l2) / det))

# Between a product of two primitives and a correlated Gaussian, over m! pi^3. The kinds are 1 and the first electron's T.
def pr2(kind: Nat, m: Nat, a: Real, b: Real, c: Real, s: Real, t: Real, d: Real, e: Real, u: Real, v: Real) -> Real:
    aa = a + d
    bb = b + e
    det = aa * bb - c * c
    d1 = u - s
    d2 = v - t
    u1 = d * d1
    u2 = e * d2
    m1 = bb * u1 - c * u2
    x = exp(((c * d1 + b * d2) * (c * u1 - aa * u2) - (a * d1 + c * d2) * m1) / det) / (det * sqrt(det))
    y = x if m == 0 else x * (-c / det) ** m
    return y if kind == 0 else y * (d * (2 * m + 3) * (1 - d * bb / det) - 2 * (d * m1 / det - u1) ** 2)

# One-electron integrals are products of a radial and an axial factor.
def ovr(m: Nat, a: Real) -> Real:
    return pi * factorial(m) / a ** (m + 1)

def ovz(b: Real, c: Real, e: Real, f: Real, g: Real, h: Real) -> Real:
    p = b + e + g
    return sqrt(pi / p) * exp(-(b * e * (c - f) ** 2 + g * (b * (c - h) ** 2 + e * (f - h) ** 2)) / p)

def shz(b: Real, c: Real, e: Real, f: Real, g: Real, h: Real) -> Real:
    return (e * (f - c) + g * (h - c)) / (b + e + g)

def knr(m: Nat, a: Real, p: Real) -> Real:
    return 2 * (m + 1) * a * (1 - a / p)

def knz(b: Real, c: Real, e: Real, f: Real, g: Real, h: Real) -> Real:
    return b - b * b * (1 / (b + e + g) + 2 * shz(b, c, e, f, g, h) ** 2)

def kncov(m: Nat, a: Real, b: Real, c: Real, d: Real, e: Real, f: Real) -> Real:
    return 4 * (m + 1) * (a * d / (a + d)) ** 2 + (b * e / (b + e)) ** 2 * (2 - 8 * b * e / (b + e) * (c - f) ** 2)

# ---------- The orbitals. The label l stands for the magnetic quantum number l - 32. ----------

def dim(k: Nat) -> Nat: ...
def nA(m: Nat) -> Nat: ...
def nR(m: Nat) -> Nat: ...
def nM(m: Nat) -> Nat: ...
def nO(m: Nat) -> Nat: ...
def pa(m: Nat, i: Nat) -> Real: ...
def pc(m: Nat, i: Nat) -> Real: ...
def rawc(m: Nat, j: Nat, i: Nat) -> Real: ...
def rawg(m: Nat, j: Nat, i: Nat) -> Real: ...
def lab(p: Nat) -> Nat: ...
def rad(p: Nat) -> Nat: ...
def idx(l: Nat, j: Nat) -> Nat: ...

NN0 = dim(0)
DM = dim(1)
DR = dim(2)
DO = dim(3)

def mag(l: Nat) -> Nat:
    return l - 32 + (32 - l)

def kd(i: Nat, j: Nat) -> Real:
    return real(1) if i == j else real(0)

def ZZ(k: Nat) -> Real:
    return real(4) if k == 0 else real(2) if k == 1 else real(1)

def RR(k: Nat) -> Real:
    return -1.292 if k == 0 else 0.843 if k == 1 else 3.079 if k == 2 else -4.462 if k == 3 else 4.866

assert all(nA(m) <= nR(m) and nM(m) <= nO(m) and all(0 < pa(m, i) for i in range(nR(m))) for m in range(33))
assert 3 <= NN0 and all(lab(p) < 65 and rad(p) < nM(mag(lab(p))) and idx(lab(p), rad(p)) == p for p in range(NN0))
assert all(idx(l, j) < NN0 and lab(idx(l, j)) == l and rad(idx(l, j)) == j for l in range(65) for j in range(nM(mag(l))))

def nuc1(o: Nat, m: Nat, p: Real, x: Real) -> Real:
    return opre(o, 1 / p) * sum(choose(m, i) * (-1) ** i * bop(o, i, x, exp(-x), btop(i, x)) for i in range(m + 1))

# The operators are 1, T, T^2, the nuclear attraction, and the distances to the nuclei.
def el1f(o: Nat, m: Nat, a: Real, c: Real, d: Real, f: Real) -> Real:
    return ovr(m, a + d) * ovz(a, c, d, f, 0, 0) * (
        1 if o == 0 else knr(m, a, a + d) + knz(a, c, d, f, 0, 0) if o == 1 else
        (knr(m, a, a + d) + knz(a, c, d, f, 0, 0)) * (knr(m, d, a + d) + knz(d, f, a, c, 0, 0)) + kncov(m, a, a, c, d, d, f) if o == 2 else
        sum(ZZ(k) * nuc1(0, m, a + d, (a + d) * (c + shz(a, c, d, f, 0, 0) - RR(k)) ** 2) for k in range(5)) if o == 3 else
        nuc1(1, m, a + d, (a + d) * (c + shz(a, c, d, f, 0, 0) - RR(o - 4)) ** 2))

@table(9, DM, DR, DR)
def el1(o: Nat, m: Nat, i: Nat, j: Nat) -> Real:
    return el1f(o, m, pa(m, i), pc(m, i), pa(m, j), pc(m, j)) if i < nR(m) and j < nR(m) else 0

@table(DM, DO, DR)
def rawS(m: Nat, k: Nat, i: Nat) -> Real:
    return sum(rawc(m, k, j) * el1(0, m, i, j) for j in range(nR(m)))

# Gram-Schmidt, for the orbitals (b = 0) and for the rotated ones in the proof of the gap (b = 1).
@table(2, DM, DO, DO)
def gram(b: Nat, m: Nat, j: Nat, k: Nat) -> Real:
    return sum(rawc(m, j, i) * rawS(m, k, i) for i in range(nR(m))) if b == 0 else sum(rawg(m, j, i) * rawg(m, k, i) for i in range(nM(m)))

@table(2, DM, DO, DO)
def gsW(b: Nat, m: Nat, j: Nat, i: Nat) -> Real:
    return gram(b, m, j, i) - sum(gsW(b, m, k, j) / gsW(b, m, k, k) * gsW(b, m, k, i) for k in range(j))

@table(2, DM, DO, DO)
def gsT(b: Nat, m: Nat, j: Nat, i: Nat) -> Real:
    return kd(j, i) - sum(gsW(b, m, k, j) / gsW(b, m, k, k) * gsT(b, m, k, i) for k in range(j))

@table(2, DM, DO, DO)
def gsC(b: Nat, m: Nat, j: Nat, i: Nat) -> Real:
    return gsT(b, m, j, i) / sqrt(gsW(b, m, j, j))

assert all(all(0 < gsW(0, m, j, j) for j in range(nO(m))) and all(0 < gsW(1, m, j, j) for j in range(nM(m))) for m in range(33))

@table(DM, DO, DR)
def CO(m: Nat, j: Nat, i: Nat) -> Real:
    return sum(gsC(0, m, j, k) * rawc(m, k, i) for k in range(nO(m)))

assert all(i < nA(m) or CO(m, j, i) == 0 for m in range(33) for j in range(nM(m)) for i in range(nR(m)))

# ---------- A lower bound on the one-electron Hamiltonian ----------

def cs(k: Nat) -> Real: ...
def al(s: Nat) -> Real: ...
def wv(s: Nat) -> Real: ...
def ts(s: Nat) -> Real: ...
def gu(t: Nat) -> Real: ...
def gs(t: Nat) -> Real: ...
def rf(i: Nat) -> Real: ...
def zb(i: Nat) -> Real: ...
def zp(i: Nat) -> Real: ...
def nP(m: Nat) -> Nat: ...
def nF(m: Nat) -> Nat: ...
def nL(m: Nat) -> Nat: ...
def ir(m: Nat, i: Nat) -> Nat: ...
def iz(m: Nat, i: Nat) -> Nat: ...
def fc(m: Nat, j: Nat, i: Nat) -> Real: ...
def fy(m: Nat, j: Nat) -> Real: ...
def fl(m: Nat, k: Nat, j: Nat) -> Real: ...
def wit(k: Nat, m: Nat, j: Nat, i: Nat) -> Real: ...
def Lm(k: Nat, m: Nat, j: Nat, i: Nat) -> Real: ...

ctail = cs(0)
eta = cs(1)
nu = cs(2)
theta = cs(3)
gam1 = cs(4)
eps = cs(5)
th2 = cs(6)
DK = dim(4)
DP = dim(5)
DF = dim(6)
DL = dim(7)
NR = dim(8)
NZ = dim(9)

# A sum of Gaussians above 1/r.
def rg(k: Nat) -> Real:
    return eta * exp(k / 3000)

assert 0 < eta and 0 < nu and 1 <= ctail * rg(26000) and all(0 < al(s) and 0 <= wv(s) and 0 < ts(s) for s in range(8))
assert all(1 / rg(k) <= ctail + eta / rg(k + 1) ** 2 + sum(wv(s) * exp(-(al(s) * rg(k + 1) ** 2)) for s in range(8)) for k in range(26000))

# The kinetic energy that remains after it pays for the high frequencies.
@table(8)
def mx(s: Nat) -> Real:
    return sqrt(sum(ZZ(a) * ZZ(b) * exp(-(al(s) * (RR(a) - RR(b)) ** 2 / 2)) for a in range(5) for b in range(5)))

def tg(k: Nat) -> Real:
    return (exp(k / 4000) - 1) / 30

def mlow(k: Nat) -> Real:
    return theta * tg(k) + gam1 - sum((1 + nu) * wv(s) * mx(s) * (1 if k == 60000 else 1 - exp(-(ts(s) * tg(k + 1)))) ** 6 for s in range(8))

assert 0 <= theta and all(0 <= gs(t) for t in range(16))
assert all(0 < mlow(k) and 1 <= mlow(k) * sum(min(gu(t) * exp(-(gs(t) * tg(k))), gu(t) * (
    0 if k == 60000 and gs(t) != 0 else exp(-(gs(t) * tg(k + 1))))) for t in range(16)) for k in range(60001))

# The low frequencies are a Hilbert-Schmidt kernel.
def hs(s: Nat, i: Nat) -> Real:
    return 2 * ts(s) * i

@table(8, 4, 4)
def kc(s: Nat, i: Nat, j: Nat) -> Real:
    return 0 if i + j == 0 else -((1 + nu) * wv(s) * (choose(3, i) * (-1) ** i) * (choose(3, j) * (-1) ** j))

def kde(g: Real, s: Real, t: Real) -> Real:
    return s + t + g * s * t

def kpre(x: Real) -> Real:
    return 1 / (pi * x * sqrt(pi * x))

def kov(g: Real, h: Real, s: Real, t: Real, g2: Real, h2: Real, s2: Real, t2: Real) -> Real:
    d = kde(g, s, t)
    e = kde(g2, s2, t2)
    return kpre(d) * kpre(e) * (pi ** 3 * el2(0, 0, 0, (1 + g * t) / d, (1 + g * s) / d, -1 / d, h, h, (1 + g2 * t2) / e, (1 + g2 * s2) / e, -1 / e, h2, h2))

ktot = sum(0 if i + j == 0 or k + l == 0 else kc(s, i, j) * ZZ(a) * (kc(t, k, l) * ZZ(b)) * kov(al(s), RR(a), hs(s, i), hs(s, j), al(t), RR(b), hs(t, k), hs(t, l))
           for s in range(8) for i in range(4) for j in range(4) for a in range(5) for t in range(8) for k in range(4) for l in range(4) for b in range(5))

def hr(m: Nat, a: Real, d: Real, g: Real, s: Real, t: Real) -> Real:
    return ovr(m, a / (1 + a * s) + d / (1 + d * t) + g) / ((1 + a * s) ** (m + 1) * (1 + d * t) ** (m + 1))

def hz(b: Real, c: Real, e: Real, f: Real, g: Real, h: Real, s: Real, t: Real) -> Real:
    return ovz(b / (1 + b * s), c, e / (1 + e * t), f, g, h) / (sqrt(1 + b * s) * sqrt(1 + e * t))

@table(DK, NR, NR, 8, 4, 4)
def kR(m: Nat, a: Nat, b: Nat, s: Nat, i: Nat, j: Nat) -> Real:
    return kc(s, i, j) * hr(m, rf(a), rf(b), al(s), hs(s, i), hs(s, j))

@table(NZ, NZ, 8, 4, 4)
def kZ(a: Nat, b: Nat, s: Nat, i: Nat, j: Nat) -> Real:
    return sum(ZZ(k) * hz(zb(a), zp(a), zb(b), zp(b), al(s), RR(k), hs(s, i), hs(s, j)) for k in range(5)) if b <= a else 0

@table(DK, NR, NR, 16)
def gR(m: Nat, a: Nat, b: Nat, t: Nat) -> Real:
    return gu(t) * hr(m, rf(a), rf(b), 0, gs(t), gs(t))

@table(NZ, NZ, 16)
def gZ(a: Nat, b: Nat, t: Nat) -> Real:
    return hz(zb(a), zp(a), zb(b), zp(b), 0, 0, gs(t), gs(t))

def kel(m: Nat, a: Nat, b: Nat, c: Nat, d: Nat) -> Real:
    return sum(kR(m, a, b, s, i, j) * kZ(c, d, s, i, j) for s in range(8) for i in range(4) for j in range(4))

assert all(0 < rf(ir(m, i)) and 0 < zb(iz(m, i)) for m in range(33) for i in range(nP(m)))

# The operators are 1, the kernel, and the bound on the inverse of the remaining kinetic energy.
@table(3, DK, DP, DP)
def fe(o: Nat, m: Nat, i: Nat, j: Nat) -> Real:
    a = ir(m, i)
    b = ir(m, j)
    c = iz(m, i)
    d = iz(m, j)
    return (ovr(m, rf(a) + rf(b)) * ovz(zb(c), zp(c), zb(d), zp(d), 0, 0) if o == 0 else
            (kel(m, a, b, c, d) if d <= c else kel(m, b, a, d, c)) if o == 1 else
            sum(gR(m, a, b, t) * gZ(c, d, t) for t in range(16))) if i < nP(m) and j < nP(m) else 0

@table(3, DK, DF, DP)
def fh(o: Nat, m: Nat, k: Nat, i: Nat) -> Real:
    return sum(fc(m, k, j) * fe(o, m, i, j) for j in range(nP(m))) if k < nF(m) and i < nP(m) else 0

@table(3, DK, DF, DF)
def fm(o: Nat, m: Nat, j: Nat, k: Nat) -> Real:
    return sum(fc(m, j, i) * fh(o, m, k, i) for i in range(nP(m))) if j < nF(m) and k < nF(m) else 0

@table(DK, DF, DF)
def fks(m: Nat, j: Nat, k: Nat) -> Real:
    return sum(fm(1, m, j, i) * fm(0, m, i, k) for i in range(nF(m))) if j < nF(m) and k < nF(m) else 0

@table(DK, DF, DF)
def fsks(m: Nat, j: Nat, k: Nat) -> Real:
    return sum(fm(0, m, j, i) * fks(m, i, k) for i in range(nF(m))) if j < nF(m) and k < nF(m) else 0

krem = show(sqrt(ktot + sum(fm(1, mag(l), j, k) * (fsks(mag(l), j, k) - 2 * fm(1, mag(l), j, k))
                            for l in range(65) for j in range(nF(mag(l))) for k in range(nF(mag(l))))))

assert all(psd(nF(m), lambda j, k: 2 * fy(m, j) * kd(j, k) - fy(m, j) * fy(m, k) * fm(2, m, j, k) - fm(1, m, j, k)
               + sum(fl(m, i, j) * fl(m, i, k) for i in range(nL(m)))) for m in range(33))

# The few exceptional directions are nearly in the span of the orbitals.
@table(DK, DL, DP)
def flc(m: Nat, k: Nat, i: Nat) -> Real:
    return sum(fl(m, k, j) * fc(m, j, i) for j in range(nF(m)))

@table(DM, DR, DP)
def fx(m: Nat, a: Nat, i: Nat) -> Real:
    return ovr(m, pa(m, a) + rf(ir(m, i))) * ovz(pa(m, a), pc(m, a), zb(iz(m, i)), zp(iz(m, i)), 0, 0)

@table(DM, DL, DR)
def fxl(m: Nat, k: Nat, a: Nat) -> Real:
    return sum(flc(m, k, i) * fx(m, a, i) for i in range(nP(m)))

fin = show(sum(sum(CO(mag(l), j, a) * fxl(mag(l), k, a) for a in range(nR(mag(l)))) ** 2
               for l in range(65) for k in range(nL(mag(l))) for j in range(nO(mag(l)))))
fall = show(sum(fl(mag(l), k, i) * sum(fl(mag(l), k, j) * fm(0, mag(l), i, j) for j in range(nF(mag(l))))
                for l in range(65) for k in range(nL(mag(l))) for i in range(nF(mag(l)))))
gam2 = show(-eps - (9 * (1 + nu) * ctail + gam1 + krem + 5 / 4 * (fall - fin)))
th1 = show(1 - theta - 72 * (1 + nu) * eta)

assert 0 < gam2 and 0 < th2 and th2 < th1

# A Lehmann-Goerisch bound makes this sharp.
@table(9, DM, DO, DR)
def wc(k: Nat, m: Nat, j: Nat, i: Nat) -> Real:
    return wit(k, m, j, i) if k < 7 else eps * wit(0, m, j, i) + sum(ZZ(a) * wit(a + 2, m, j, i) for a in range(5)) if k == 7 else CO(m, j, i)

def used(o: Nat, k: Nat) -> Nat:
    return 1 if (k == 0 and o < 4) or (k == 1 and (o == 1 or o == 2)) or (k == 7 and o == 0) or o == k + 2 else 0

@table(9, 8, DM, DO, DR)
def wh(o: Nat, k: Nat, m: Nat, j: Nat, i: Nat) -> Real:
    return sum(wc(k, m, j, a) * el1(o, m, i, a) for a in range(nR(m))) if used(o, k) == 1 and j < nO(m) and i < nR(m) else 0

def wb(o: Nat, a: Nat, b: Nat, m: Nat, j: Nat, k: Nat) -> Real:
    return sum(wc(a, m, j, i) * wh(o, b, m, k, i) for i in range(nR(m)))

@table(DM, DO, DO)
def wB(m: Nat, i: Nat, j: Nat) -> Real:
    return kd(i, j) - wb(0, 8, 0, m, i, j)

@table(DM, DO, DO)
def wX(m: Nat, i: Nat, j: Nat) -> Real:
    return wb(1, 8, 1, m, i, j) - wb(0, 8, 7, m, i, j)

def leh(t: Real, m: Nat, j: Nat, k: Nat) -> Real:
    return ((1 - t) * wb(1, 0, 0, m, j, k) - wb(3, 0, 0, m, j, k) - eps * wb(0, 0, 0, m, j, k)
            + 2 * sum(wX(m, i, j) * wB(m, i, k) for i in range(nO(m))) - 5 * fin * sum(wB(m, i, j) * wB(m, i, k) for i in range(nO(m)))
            - 1 / (th1 - t) * ((1 - t) ** 2 * wb(1, 0, 0, m, j, k) - 2 * (1 - t) * wb(1, 0, 1, m, j, k) + wb(1, 1, 1, m, j, k))
            - 1 / nu * (wb(3, 0, 0, m, j, k) + sum(ZZ(a) * (wb(a + 4, a + 2, a + 2, m, j, k) - 2 * wb(0, a + 2, 0, m, j, k)) for a in range(5)))
            - 1 / gam2 * (wb(2, 1, 1, m, j, k) - 2 * wb(1, 7, 1, m, j, k) + wb(0, 7, 7, m, j, k) - sum(wX(m, i, j) * wX(m, i, k) for i in range(nO(m)))))

assert all(psd(nO(m), lambda j, k: leh(t * th2, m, j, k) - (Lm(t, m, j, k) if j < nM(m) and k < nM(m) else 0)) for t in range(2) for m in range(33))

# ---------- Matrices and pairs of orbitals ----------

@table(4, DM, DO, DR)
def oh(o: Nat, m: Nat, k: Nat, i: Nat) -> Real:
    return sum(CO(m, k, j) * el1(o, m, i, j) for j in range(nR(m)))

@table(4, NN0, NN0)
def om(o: Nat, p: Nat, q: Nat) -> Real:
    return sum(CO(mag(lab(p)), rad(p), i) * oh(o, mag(lab(p)), rad(q), i) for i in range(nR(mag(lab(p))))) if lab(p) == lab(q) else 0

# The pairs of orbitals, listed by the sum of their labels.
def npr(b: Nat) -> Nat: ...
def pp(b: Nat, i: Nat) -> Nat: ...
def pq(b: Nat, i: Nat) -> Nat: ...
def ppos(p: Nat, q: Nat) -> Nat: ...

assert all(ppos(p, q) < npr(lab(p) + lab(q)) and pp(lab(p) + lab(q), ppos(p, q)) == p and pq(lab(p) + lab(q), ppos(p, q)) == q for p in range(NN0) for q in range(NN0))
assert all(pp(b, i) < NN0 and pq(b, i) < NN0 and lab(pp(b, i)) + lab(pq(b, i)) == b and ppos(pp(b, i), pq(b, i)) == i for b in range(129) for i in range(npr(b)))

# The pair functions that give a lower bound on the repulsion.
def gbk(g: Nat) -> Nat: ...
def glen(g: Nat) -> Nat: ...
def gx(g: Nat, i: Nat) -> Real: ...
def gsh(g: Nat) -> Real: ...

NG = dim(14)
DI = dim(15)

@table(NG, NN0, NN0)
def XG(g: Nat, p: Nat, q: Nat) -> Real:
    return gx(g, ppos(p, q)) if lab(p) + lab(q) == gbk(g) and ppos(p, q) < glen(g) else 0

assert all(gbk(g) < 129 and glen(g) <= npr(gbk(g)) and 0 < gsh(g) and gsh(g) <= 1 / 16 for g in range(NG))

def omg(p: Nat) -> Real: ...

mix = cs(7)
EE = cs(8)
D1 = cs(9)
D2 = cs(10)

@table(3, NN0, NN0)
def Ls(t: Nat, p: Nat, q: Nat) -> Real:
    return (Lm(t, mag(lab(p)), rad(p), rad(q)) + Lm(t, mag(lab(p)), rad(q), rad(p))) / 2 if lab(p) == lab(q) else 0

assert 0 < mix and mix < 1 and -10 <= eps and all(0 < omg(p) for p in range(NN0)) and psd(NN0, lambda p, q: Ls(0, p, q) + kd(p, q) * (10 + eps))

# ---------- Correlated pair functions ----------

def bs(a: Nat) -> Nat: ...
def src(a: Nat) -> Nat: ...
def odd(b: Nat) -> Nat: ...
def nT(b: Nat) -> Nat: ...
def tm(b: Nat, k: Nat, c: Nat) -> Real: ...
def co(a: Nat, v: Nat, k: Nat) -> Real: ...
def en(a: Nat, k: Nat) -> Real: ...
def wal(b: Nat, t: Nat) -> Real: ...
def wa(b: Nat, o: Nat, t: Nat) -> Real: ...
def xf(a: Nat, m: Nat, i: Nat, k: Nat) -> Real: ...
def sho(o: Nat, i: Nat) -> Real: ...

DT = dim(10)
DA = dim(11)
DN = dim(12)

def sg(a: Nat) -> Real:
    return real(1) if odd(bs(a)) == 0 else -1

assert all(src(a) < 6 and bs(src(a)) == bs(a) and all(0 <= wal(bs(a), t) for t in range(2)) and all(
    0 < tm(bs(a), k, 0) and 0 < tm(bs(a), k, 1) and 0 < tm(bs(a), k, 0) * tm(bs(a), k, 1) - tm(bs(a), k, 2) * tm(bs(a), k, 2)
    for k in range(nT(bs(a)))) for a in range(6))

# Term 2k + 1 is term 2k with the electrons exchanged.
@table(4, DT, 5)
def tf(b: Nat, k: Nat, c: Nat) -> Real:
    return tm(b, k // 2, c if k % 2 == 0 or c == 2 else 1 - c if c < 2 else 7 - c)

def cr(a: Nat, v: Nat, k: Nat) -> Real:
    return co(a, v, k // 2) if k % 2 == 0 else sg(a) * co(a, v, k // 2)

# Functions 0 to 7 have a parity. They are the pair function, its improvement, the two sources, the fit of the repulsion,
# two test functions and the sum of the fits. Then come the fits of the attractions, and the pair function again.
@table(6, 16, DT)
def cv(a: Nat, v: Nat, k: Nat) -> Real:
    return cr(a, 0, k) if v == 13 else cr(a, v - 9, k) if 13 < v else co(a, v, k) if v != 7 else 0 if nT(bs(a)) <= k else (
        co(a, 4, k) - sum(ZZ(i) * (co(a, i + 8, 2 * k) + sg(a) * co(a, i + 8, 2 * k + 1)) for i in range(5))
        - co(a, 2, k) - en(a, 0) * co(a, 0, k) - en(a, 1) * co(src(a), 0, k))

def e2(kind: Nat, l2: Real, z: Real, b: Nat, k: Nat, l: Nat) -> Real:
    return el2(kind, l2, z, tf(b, k, 0), tf(b, k, 1), tf(b, k, 2), tf(b, k, 3), tf(b, k, 4), tf(b, l, 0), tf(b, l, 1), tf(b, l, 2), tf(b, l, 3), tf(b, l, 4))

def eb(mode: Nat, kind: Nat, z: Real, a: Nat, k: Nat, l: Nat) -> Real:
    return 2 * (e2(kind, -1, 0, bs(a), 2 * k, 2 * l) + sg(a) * e2(kind, -1, 0, bs(a), 2 * k, 2 * l + 1)) if mode == 1 else e2(kind, 0, z, bs(a), k, l)

def gm(mode: Nat, kind: Nat, z: Real, a: Nat, v: Nat, w: Nat) -> Real:
    return pi ** 3 * sum(0 if cv(a, v, k) == 0 else cv(a, v, k) * sum(
        0 if (v == w and k < l) or cv(a, w, l) == 0 else (2 if v == w and l < k else 1) * cv(a, w, l) * eb(mode, kind, z, a, k, l)
        for l in range(mode * nT(bs(a)))) for k in range(mode * nT(bs(a))))

# These tables mention themselves only so that their inner loops run in parallel.
@table(6)
def rT(a: Nat) -> Real:
    return rT(a - 1) if 5 < a else show(gm(1, 1, 0, a, 0, 0) - 2 * gm(1, 1, 0, a, 0, 1) + gm(1, 1, 0, a, 1, 1))

@table(4, DT)
def tdet(b: Nat, k: Nat) -> Real:
    return tf(b, k, 0) * tf(b, k, 1) - tf(b, k, 2) * tf(b, k, 2)

# A combination of the kinds 0, 1 and 2, in one pass.
def el3(c0: Real, c1: Real, c2: Real, da: Real, db: Real, a: Real, b: Real, c: Real, s: Real, t: Real, d: Real, e: Real, f: Real, u: Real, v: Real) -> Real:
    cc = c + f
    y = 1 / ((a + d) * (b + e) - cc * cc)
    ya = y * da
    yb = y * db
    ka = ya * d + yb * a
    kb = ya * e + yb * b
    kx = ya * f + yb * c
    d1 = u - s
    d2 = v - t
    g1 = ka * d1 + kx * d2
    g2 = kx * d1 + kb * d2
    h1 = g1 * g1
    h2 = g2 * g2
    k = 3 * (ka + kb) - 2 * (h1 + h2)
    return exp(-(g1 * d1 + g2 * d2)) * (y * sqrt(y)) * (c0 + c1 * k + c2 * (k * k + 8 * (ka * (0.75 * ka - h1) + kb * (0.75 * kb - h2) + kx * (1.5 * kx - 2 * g1 * g2))))

def e3(b: Nat, k: Nat, l: Nat, c0: Real, c1: Real, c2: Real) -> Real:
    return el3(c0, c1, c2, tdet(b, k), tdet(b, l), tf(b, k, 0), tf(b, k, 1), tf(b, k, 2), tf(b, k, 3), tf(b, k, 4), tf(b, l, 0), tf(b, l, 1), tf(b, l, 2), tf(b, l, 3), tf(b, l, 4))

def ez(a: Nat, k: Nat, l: Nat) -> Real:
    c0 = cv(a, 7, k) * cv(a, 7, l)
    c1 = cv(a, 1, k) * cv(a, 7, l) + cv(a, 7, k) * cv(a, 1, l)
    c2 = cv(a, 1, k) * cv(a, 1, l)
    return e3(bs(a), 2 * k, 2 * l, c0, c1, c2) + sg(a) * e3(bs(a), 2 * k, 2 * l + 1, c0, c1, c2)

@table(DT, 6)
def rN1(k: Nat, a: Nat) -> Real:
    return 0 if cv(a, 1, k) == 0 and cv(a, 7, k) == 0 else ez(a, k, k) + 2 * sum(0 if cv(a, 1, l) == 0 and cv(a, 7, l) == 0 else ez(a, k, l) for l in range(k))

@table(6)
def rN(a: Nat) -> Real:
    return show(2 * pi ** 3 * sum(rN1(k, a) for k in range(nT(bs(a)))))

@table(6)
def rV(a: Nat) -> Real:
    return rV(a - 1) if 5 < a else show(gm(1, 3, 0, a, 0, 0) + 2 * gm(1, 3, 0, a, 0, 3) + gm(1, 3, 0, a, 3, 3)
                                        - 2 * (gm(1, 0, 0, a, 0, 4) + gm(1, 0, 0, a, 3, 4)) + gm(1, 4, 0, a, 4, 4))

@table(6, 5)
def rA(a: Nat, i: Nat) -> Real:
    return rA(a - 1, i) if 5 < a else gm(2, 3, RR(i), a, 13, 13) - 2 * gm(2, 0, RR(i), a, 13, i + 8) + gm(2, 4, RR(i), a, i + 8, i + 8)

# A term times a Gaussian weight on the first electron.
@table(4, 2, DT, 4)
def tw(b: Nat, t: Nat, k: Nat, c: Nat) -> Real:
    det = (tf(b, k, 0) + wal(b, t)) * tf(b, k, 1) - tf(b, k, 2) * tf(b, k, 2)
    y = wal(b, t) * (RR(0) - tf(b, k, 3)) / det
    return (tf(b, k, 0) + wal(b, t) if c == 0 else tf(b, k, 3) + y * tf(b, k, 1) if c == 1 else tf(b, k, 4) + -y * tf(b, k, 2) if c == 2
            else exp(-(y * (tf(b, k, 0) * tf(b, k, 1) - tf(b, k, 2) * tf(b, k, 2)) * (RR(0) - tf(b, k, 3)))))

# Projections on products of orbitals. The kinds are 1, the first electron's T, and the two weights.
def need(kind: Nat, v: Nat, f: Nat) -> Nat:
    return 1 if (kind == 0 and f == 0) or (kind == 1 and (v == 3 or 4 < v)) or (0 < kind and v == 0) else 0

def pe(kind: Nat, b: Nat, k: Nat, m: Nat, i: Nat, j: Nat) -> Real:
    return (pr2(kind, m, tf(b, k, 0), tf(b, k, 1), tf(b, k, 2), tf(b, k, 3), tf(b, k, 4), pa(m, i), pa(m, j), pc(m, i), pc(m, j)) if kind < 2 else
            tw(b, kind - 2, k, 3) * pr2(0, m, tw(b, kind - 2, k, 0), tf(b, k, 1), tf(b, k, 2), tw(b, kind - 2, k, 1), tw(b, kind - 2, k, 2), pa(m, i), pa(m, j), pc(m, i), pc(m, j)))

@table(DA, DA, 4, 6, 7, 2, dim(13))
def ph(i: Nat, j: Nat, kind: Nat, a: Nat, v: Nat, f: Nat, m: Nat) -> Real:
    return factorial(m) * pi ** 3 * sum(0 if co(a, v, k) == 0 else co(a, v, k) * pe(kind, bs(a), 2 * k + f, m, i, j)
                                        for k in range(nT(bs(a)))) if v != 1 and need(kind, v, f) == 1 and i < nA(m) and j < nA(m) else 0

@table(DA, DN, 4, 6, 7, dim(13))
def ph1(i: Nat, k: Nat, kind: Nat, a: Nat, v: Nat, m: Nat) -> Real:
    return sum(CO(m, k, j) * (ph(i, j, kind, a, v, 0, m) + sg(a) * (ph(j, i, kind, a, v, 0, m) if kind == 0 else ph(i, j, kind, a, v, 1, m))) for j in range(nA(m)))

@table(DN, DN, 4, 6, 7, dim(13))
def ph2(j: Nat, k: Nat, kind: Nat, a: Nat, v: Nat, m: Nat) -> Real:
    return sum(CO(m, j, i) * ph1(i, k, kind, a, v, m) for i in range(nA(m)))

@table(4, 6, 7, NN0, NN0)
def PM(kind: Nat, a: Nat, v: Nat, p: Nat, q: Nat) -> Real:
    return kd(lab(p) + lab(q), 64) * ph2(rad(p), rad(q), kind, a, v, mag(lab(p))) if lab(p) + lab(q) == 64 else 0

@table(6, 7)
def nn(a: Nat, v: Nat) -> Real:
    return 0 if v == 1 else gm(1, 0, 0, a, v, v)

@table(6, 7)
def nt(a: Nat, v: Nat) -> Real:
    return gm(1, 1, 0, a, v, v) if need(1, v, 0) == 1 else 0

# The norm and kinetic energy of the part outside the products of orbitals.
@table(6, 7)
def wn(a: Nat, v: Nat) -> Real:
    return sqrt(nn(a, v) - sum(PM(0, a, v, p, q) * PM(0, a, v, p, q) for p in range(NN0) for q in range(NN0)))

@table(6, 4)
def wt(a: Nat, v: Nat) -> Real:
    return nt(a, v) + sum(PM(0, a, v, p, q) * (sum(om(1, p, r) * PM(0, a, v, r, q) + om(1, q, r) * PM(0, a, v, p, r) for r in range(NN0))
                                                - 2 * (PM(1, a, v, p, q) + sg(a) * PM(1, a, v, q, p))) for p in range(NN0) for q in range(NN0))

def bV(a: Nat) -> Real:
    return sqrt(rV(a)) + sqrt(wt(a, 3) / 4 + 2 * wn(a, 3) ** 2)

def bN(a: Nat) -> Real:
    return sqrt(rN(a)) + wn(a, 2)

@table(6, 2)
def ww(a: Nat, t: Nat) -> Real:
    b = bs(a)
    return pi ** 3 * sum(0 if cv(a, 13, k) == 0 else cv(a, 13, k) * tw(b, t, k, 3) * sum(0 if cv(a, 13, l) == 0 else cv(a, 13, l) * el2(
        0, 0, 0, tw(b, t, k, 0), tf(b, k, 1), tf(b, k, 2), tw(b, t, k, 1), tw(b, t, k, 2), tf(b, l, 0), tf(b, l, 1), tf(b, l, 2), tf(b, l, 3), tf(b, l, 4))
        for l in range(2 * nT(b))) for k in range(2 * nT(b)))

@table(4, 2, dim(13), DA, DN)
def wmh(b: Nat, t: Nat, m: Nat, i: Nat, k: Nat) -> Real:
    return sum(CO(m, k, j) * (ovr(m, pa(m, i) + pa(m, j) + wal(b, t)) * ovz(pa(m, i), pc(m, i), pa(m, j), pc(m, j), wal(b, t), RR(0))) for j in range(nA(m)))

@table(4, 2, NN0, NN0)
def wm(b: Nat, t: Nat, p: Nat, q: Nat) -> Real:
    return sum(CO(mag(lab(p)), rad(p), i) * wmh(b, t, mag(lab(p)), i, rad(q)) for i in range(nA(mag(lab(p))))) if lab(p) == lab(q) else 0

@table(6, 2)
def wW(a: Nat, t: Nat) -> Real:
    return ww(a, t) + sum(PM(0, a, 0, p, q) * (sum(wm(bs(a), t, p, r) * PM(0, a, 0, r, q) for r in range(NN0)) - 2 * PM(t + 2, a, 0, p, q))
                          for p in range(NN0) for q in range(NN0))

# The potentials of the two occupied orbitals are bounded by those weights.
def jterm(k: Nat, a: Real, c: Real, d: Real, f: Real) -> Real:
    y = abs(c + shz(a, c, d, f, 0, 0) - RR(0))
    return ovr(0, a + d) * ovz(a, c, d, f, 0, 0) * (opre(0, 1 / (a + d)) * btop(0, (a + d) * max(0, max(k / 100 - y, 0 if k == 900 else y - (k + 1) / 100)) ** 2))

@table(2, 901)
def jup(o: Nat, k: Nat) -> Real:
    return sum(0 if sho(o, i) == 0 else sum(0 if sho(o, j) == 0 else max(0, sho(o, i) * sho(o, j)) * jterm(k, pa(0, i), pc(0, i), pa(0, j), pc(0, j))
                                            for j in range(nR(0))) for i in range(nR(0)))

assert all(lab(o) == 32 and all(jup(o, k) <= wa(bs(a), o, 2) + sum(min(wa(bs(a), o, t) * exp(-(wal(bs(a), t) * (k / 100) ** 2)), wa(bs(a), o, t) * (
    0 if k == 900 else exp(-(wal(bs(a), t) * ((k + 1) / 100) ** 2)))) for t in range(2)) for a in range(6) for k in range(901)) for o in range(2))

@table(2, 2)
def shd(kind: Nat, o: Nat) -> Real:
    return sum((CO(0, rad(o), i) - sho(o, i)) * sum((CO(0, rad(o), j) - sho(o, j)) * el1(kind, 0, i, j) for j in range(nR(0))) for i in range(nR(0)))

@table(6, 2)
def jw(a: Nat, o: Nat) -> Real:
    return sqrt(wa(bs(a), o, 2) * wn(a, 0) ** 2 + sum(wa(bs(a), o, t) * wW(a, t) for t in range(2))) + wn(a, 0) * sqrt(shd(1, o) / 4 + 2 * shd(0, o))

# Contractions of the outside part with one orbital.
def cq(c: Nat, m: Nat, a: Real, b: Real, g: Real, s: Real, t: Real, d: Real, u: Real) -> Real:
    p = a + d
    det = p * b - g * g
    return det / p if c == 0 else t - g * d * (u - s) / det if c == 1 else (-g / p) ** m * ovr(0, p) * sqrt(pi / p) * exp(-(d * (u - s) ** 2 * (a * b - g * g) / det))

@table(6, dim(13), DA, DN)
def xg1(a: Nat, m: Nat, i: Nat, k: Nat) -> Real:
    return sum(oh(0, m, j, i) * ph2(j, k, 0, a, 0, m) for j in range(nM(m)))

@table(6, dim(13), DA, DR)
def xd(a: Nat, m: Nat, i: Nat, k: Nat) -> Real:
    return xf(a, m, i, k) + sum(xg1(a, m, i, j) * CO(m, j, k) for j in range(nM(m)))

def ov1(m: Nat, a: Real, c: Real, d: Real, f: Real) -> Real:
    p = a + d
    y = c - f
    return exp(-(a * d * (y * y) / p)) / (p ** (m + 1) * sqrt(p))

@table(DA, 6, dim(13))
def xe(i: Nat, a: Nat, m: Nat) -> Real:
    b = bs(a)
    @table(2 * nT(b), 3)
    def t(k: Nat, c: Nat) -> Real:
        return (cv(a, 13, k) if c == 2 else 1) * cq(c, m, tf(b, k, 0), tf(b, k, 1), tf(b, k, 2), tf(b, k, 3), tf(b, k, 4), pa(m, i), pc(m, i))
    return 0 if nA(m) <= i else sum(xd(a, m, i, k) * sum(xd(a, m, i, l) * el1(0, m, k, l) for l in range(nR(m))) for k in range(nR(m))) + pi * factorial(m) * sqrt(pi) * sum(
        0 if cv(a, 13, k) == 0 else t(k, 2) * (t(k, 2) * ov1(m, t(k, 0), t(k, 1), t(k, 0), t(k, 1))
            + 2 * sum(0 if cv(a, 13, l) == 0 else t(l, 2) * ov1(m, t(k, 0), t(k, 1), t(l, 0), t(l, 1)) for l in range(k))
            - 2 * sum(0 if nA(m) <= l and xd(a, m, i, l) == 0 else xd(a, m, i, l) * ov1(m, t(k, 0), t(k, 1), pa(m, l), pc(m, l)) for l in range(nR(m))))
        for k in range(2 * nT(b)))

@table(6, dim(13), DN, DR)
def xm(a: Nat, m: Nat, j: Nat, k: Nat) -> Real:
    return sum(CO(m, j, i) * xf(a, m, i, k) for i in range(nA(m)))

@table(6, dim(13), DN, DR)
def xs(a: Nat, m: Nat, j: Nat, k: Nat) -> Real:
    return sum(xm(a, m, j, l) * el1(0, m, k, l) for l in range(nR(m)))

@table(6, dim(13), DN, DN)
def Rw(a: Nat, m: Nat, j: Nat, k: Nat) -> Real:
    return 5 / 4 * sum(xm(a, m, j, l) * xs(a, m, k, l) for l in range(nR(m))) + 5 * nA(m) * sum(CO(m, j, i) * CO(m, k, i) * xe(i, a, m) for i in range(nA(m)))

# ---------- The gap. The classes are the orbitals 0, 1, 2, the others below and from dim(25), and their complement, which has index NN0. ----------

def gy(d: Nat, a: Nat, b: Nat, g: Nat) -> Real: ...
def gmv(a: Nat, b: Nat, p: Nat) -> Real: ...
def gsl(a: Nat, b: Nat, c: Nat, p: Nat) -> Real: ...
def gt(a: Nat, b: Nat, c: Nat, d: Nat) -> Real: ...
def gperm(p: Nat) -> Nat: ...

NL = dim(16)
D3 = cs(18)

def gcl(p: Nat) -> Nat:
    return min(p, 3) + min(p + 1 - max(3, NN0), 1) + min(p + 1 - max(3, dim(25)), 1)

def glab(p: Nat) -> Nat:
    return lab(gperm(p))

@table(NN0, NN0)
def gU(p: Nat, q: Nat) -> Real:
    return sum(gsC(1, mag(lab(q)), rad(gperm(p)), k) * rawg(mag(lab(q)), k, rad(q)) for k in range(nM(mag(lab(q))))) if glab(p) == lab(q) else 0

assert 3 <= NL and NL <= NN0 and all(gperm(p) < NN0 and all(gperm(p) != gperm(q) or p == q for q in range(NN0)) and all(gU(o, p) == kd(o, p) for o in range(2)) for p in range(NN0))

@table(NN0, NN0)
def gH1(p: Nat, q: Nat) -> Real:
    return sum(((1 - mix) * Ls(0, p, r) + mix * Ls(2, p, r) - kd(p, r) * omg(p)) * gU(q, r) for r in range(NN0))

@table(NN0 + 1, NN0 + 1)
def gH(p: Nat, q: Nat) -> Real:
    return kd(p, q) * eps + (sum(gU(p, r) * gH1(r, q) for r in range(NN0)) if p < NN0 and q < NN0 else 0)

def slack(a: Nat, b: Nat, c: Nat, p: Nat) -> Real:
    return gsl(a, max(b, c), min(b, c), p)

def gM(a: Nat, b: Nat, c: Nat, p: Nat, q: Nat) -> Real:
    return (gmv(p, a, q) if a < 3 and p < NL and q < NN0 else 0) - kd(p, q) * slack(a, b, c, p)

assert all(psd(NN0 + 1, lambda p, q: gH(p, q) + gM(a, b, c, p, q) + gM(b, a, c, p, q) + gM(c, a, b, p, q) - kd(p, q) * gt(gcl(p), a, b, c))
           for a in range(6) for b in range(6) for c in range(6))

def goc(p: Nat) -> Real:
    return real(1) if p < 2 else real(0)

assert all((p < 2 and q < 2 and r < 2 and s < 2 or q < 2 and r == q and s == q or p < 2 and s == p and r == p or s < 2 and p == s and q == s or r < 2 and q == r and p == r) or
           EE + D3 * (2 - (goc(p) + goc(q) + goc(r) + goc(s)) / 2) + (D1 if goc(p) + goc(q) + goc(r) + goc(s) == 3 else D2 * ((4 - (goc(p) + goc(q) + goc(r) + goc(s))) * (3 - (goc(p) + goc(q) + goc(r) + goc(s))) / 2))
           <= gt(p, q, r, s) + gt(q, p, s, r) + gt(r, s, p, q) + gt(s, r, q, p) for p in range(6) for q in range(6) for r in range(6) for s in range(6))

@table(NG, NN0, NN0)
def gX1(g: Nat, p: Nat, q: Nat) -> Real:
    return sum(XG(g, p, r) * gU(q, r) for r in range(NN0))

@table(NN0, NN0, NG)
def gX(p: Nat, q: Nat, g: Nat) -> Real:
    return sum(gU(p, r) * gX1(g, r, q) for r in range(NN0))

# The model pair (a, b) has b < 3, and is reversed if d is 1.
@table(2, NL, 3, NN0, NN0)
def gZ0(d: Nat, a: Nat, b: Nat, p: Nat, q: Nat) -> Real:
    return sum(gy(d, a, b, g) * gX(p, q, g) for g in range(NG)) - (kd(b, q) * gmv(a, b, p) if d == 0 else kd(b, p) * gmv(a, b, q)) / 2

def gZf(a: Nat, b: Nat, p: Nat, q: Nat) -> Real:
    return (gZ0(0, a, b, p, q) if b < 3 else 0) + (gZ0(1, b, a, p, q) if a < 3 else 0)

@table(NL, NL, NG)
def gY(a: Nat, b: Nat, g: Nat) -> Real:
    return (gy(0, a, b, g) if b < 3 else 0) + (gy(1, b, a, g) if a < 3 else 0)

@table(6, 6, NN0 + 1, NN0 + 1)
def sig(b: Nat, c: Nat, p: Nat, q: Nat) -> Real:
    return slack(gcl(q), b, c, p) + slack(gcl(p), b, c, q)

assert all(p < NL and q < NL or 0 < sig(b, c, p, q) for b in range(6) for c in range(6) for p in range(NN0 + 1) for q in range(NN0 + 1))
assert all(glab(p) + glab(q) == glab(a) + glab(b) or gZf(a, b, p, q) == 0 for a in range(NL) for b in range(NL) for p in range(NN0) for q in range(NN0))

@table(NL, NL, NL, NL)
def gK0(a: Nat, b: Nat, c: Nat, d: Nat) -> Real:
    return 2 * gZf(a, b, c, d) - sum(1 / (1 - gsh(g)) * (gY(a, b, g) * gY(c, d, g)) for g in range(NG))

def gK1(u: Nat, v: Nat, a: Nat, b: Nat, c: Nat, d: Nat) -> Real:
    return sum(1 / sig(u, v, p, q) * (gZf(a, b, p, q) * gZf(c, d, p, q)) if glab(p) + glab(q) == glab(a) + glab(b) and not (p < NL and q < NL) else 0
               for p in range(NN0) for q in range(NN0)) if glab(c) + glab(d) == glab(a) + glab(b) and (a < 3 or b < 3) and (c < 3 or d < 3) else 0

assert all(psd(NL * NL, lambda i, j: gK0(i // NL, i % NL, j // NL, j % NL) + kd(i, j) * sig(u, v, i // NL, i % NL)
               - (0 if i < j else (2 if j < i else 1) * gK1(u, v, i // NL, i % NL, j // NL, j % NL))) for u in range(6) for v in range(u + 1))

# ---------- Two-electron integrals. A function is named 128 |m| + index. The kinds of product are of two
# primitives (0), of two orbitals (1), and of a primitive and an orbital (2). ----------

def enc(k: Nat, d: Nat, a: Nat, b: Nat) -> Nat: ...
def dec(k: Nat, i: Nat, c: Nat) -> Nat: ...
def off(k: Nat, d: Nat) -> Nat: ...

def cnt(k: Nat, m: Nat) -> Nat:
    return nA(m) if k == 0 else nM(m)

assert all(nA(m) <= 128 and nM(m) <= 128 for m in range(33))
assert all(not (d == m + n or d + m == n or d + n == m) or (k == 2 and m < n) or all(
    off(k, d) <= enc(k, d, 128 * m + i, 128 * n + j) and dec(k, enc(k, d, 128 * m + i, 128 * n + j), 0) == d and (
        n <= m and dec(k, enc(k, d, 128 * m + i, 128 * n + j), 1) == 128 * m + i and dec(k, enc(k, d, 128 * m + i, 128 * n + j), 2) == 128 * n + j or
        k < 2 and m <= n and dec(k, enc(k, d, 128 * m + i, 128 * n + j), 1) == 128 * n + j and dec(k, enc(k, d, 128 * m + i, 128 * n + j), 2) == 128 * m + i)
    for i in range(cnt(k % 2, m)) for j in range(cnt(k, n))) for k in range(3) for m in range(33) for n in range(33) for d in range(65))

def den(c: Nat, a: Nat, b: Nat) -> Real:
    x = pa(a // 128, a % 128)
    y = pa(b // 128, b % 128)
    s = pc(a // 128, a % 128)
    t = pc(b // 128, b % 128)
    return x + y if c == 0 else (x * s + y * t) / (x + y) if c == 1 else exp(-(x * y * (s - t) ** 2 / (x + y))) * (pi / (x + y) * sqrt(pi / (x + y)))

def deg(d: Nat, a: Nat, b: Nat) -> Nat:
    return (a // 128 + b // 128 - d) // 2

@table(dim(17), 3)
def dv(i: Nat, c: Nat) -> Real:
    return den(c, dec(0, i, 1), dec(0, i, 2))

@table(dim(17))
def dn(i: Nat) -> Nat:
    return deg(dec(0, i, 0), dec(0, i, 1), dec(0, i, 2))

def bx(p: Real, q: Real, s: Real, t: Real) -> Real:
    return p * q / (p + q) * (s - t) ** 2

def eri1(o: Nat, d: Nat, n1: Nat, n2: Nat, p: Real, q: Real, x: Real, f: Real) -> Real:
    return eri0(o, d, n1, n2, p, q, x, f) if n2 <= n1 else eri0(o, d, n2, n1, q, p, x, f)

@table(dim(17), dim(18))
def aoF(i: Nat, k: Nat) -> Real:
    d = dec(0, i, 0)
    j = off(0, d) + k
    return btop(dn(i) + dn(j) + d, bx(dv(i, 0), dv(j, 0), dv(i, 1), dv(j, 1))) if j <= i else 0

@table(2, dim(17), dim(18))
def aoT(o: Nat, i: Nat, k: Nat) -> Real:
    d = dec(0, i, 0)
    j = off(0, d) + k
    return dv(i, 2) * dv(j, 2) * eri1(o, d, dn(i), dn(j), dv(i, 0), dv(j, 0), bx(dv(i, 0), dv(j, 0), dv(i, 1), dv(j, 1)), aoF(i, k)) if j <= i else 0

@table(2, dim(17), dim(19))
def tr1(o: Nat, i: Nat, k: Nat) -> Real:
    d = dec(0, i, 0)
    z = off(0, d)
    a = dec(2, off(2, d) + k, 1)
    y = dec(2, off(2, d) + k, 2)
    def f(t: Nat, j: Nat) -> Real:
        return CO(y // 128, y % 128, t) * aoT(o, max(i, j), min(i, j) - z)
    return sum(f(t, enc(0, d, a, 128 * (y // 128) + t)) for t in range(nA(y // 128))) if dec(2, off(2, d) + k, 0) == d else 0

@table(2, dim(17), dim(20))
def tr2(o: Nat, i: Nat, k: Nat) -> Real:
    d = dec(0, i, 0)
    z = off(2, d)
    x = dec(1, off(1, d) + k, 1)
    y = dec(1, off(1, d) + k, 2)
    return sum(CO(x // 128, x % 128, t) * tr1(o, i, enc(2, d, 128 * (x // 128) + t, y) - z) for t in range(nA(x // 128))) if dec(1, off(1, d) + k, 0) == d else 0

@table(2, dim(21), dim(19))
def tr3(o: Nat, i: Nat, k: Nat) -> Real:
    d = dec(1, i, 0)
    z = i - off(1, d)
    a = dec(2, off(2, d) + k, 1)
    y = dec(2, off(2, d) + k, 2)
    return sum(CO(y // 128, y % 128, t) * tr2(o, enc(0, d, a, 128 * (y // 128) + t), z) for t in range(nA(y // 128))) if dec(2, off(2, d) + k, 0) == d else 0

@table(2, dim(21), dim(20))
def tr4(o: Nat, i: Nat, k: Nat) -> Real:
    d = dec(1, i, 0)
    z = off(2, d)
    x = dec(1, off(1, d) + k, 1)
    y = dec(1, off(1, d) + k, 2)
    return sum(CO(x // 128, x % 128, t) * tr3(o, i, enc(2, d, 128 * (x // 128) + t, y) - z) for t in range(nA(x // 128))) if dec(1, off(1, d) + k, 0) == d else 0

@table(NN0)
def mid(p: Nat) -> Nat:
    return 128 * mag(lab(p)) + rad(p)

def Vm(o: Nat, p: Nat, q: Nat, r: Nat, s: Nat) -> Real:
    d = lab(p) - lab(r) + (lab(r) - lab(p))
    return tr4(o, enc(1, d, mid(p), mid(r)), enc(1, d, mid(q), mid(s)) - off(1, d))

def Vd(o: Nat, b: Nat, i: Nat, j: Nat) -> Real:
    return Vm(o, pp(b, i), pq(b, i), pp(b, j), pq(b, j))

@table(2, 5, 1800, 1800)
def Vt(o: Nat, b: Nat, i: Nat, j: Nat) -> Real:
    return Vd(o, b + 62, i, j)

def Vx(o: Nat, b: Nat, i: Nat, j: Nat, x: Real) -> Real:
    return x * Vt(o, b - 62, i, j) if 62 <= b and b < 67 and i < 1800 and j < 1800 else x * Vd(o, b, i, j)

@table(NG, DI)
def rX(g: Nat, i: Nat) -> Real:
    return sum(Vx(1, gbk(g), i, j, gx(g, j)) for j in range(glen(g))) if i < npr(gbk(g)) else 0

def rXm(g: Nat, p: Nat, q: Nat) -> Real:
    return rX(g, ppos(p, q)) if lab(p) + lab(q) == gbk(g) else 0

assert psd(NG, lambda g, h: kd(g, h) - (sum(gx(g, i) * rX(h, i) for i in range(glen(g))) if gbk(g) == gbk(h) else 0))

# ---------- The trial function (j = 0) and its response to the observable (j = 1) ----------

def cpr(j: Nat, a: Nat, b: Nat) -> Real: ...
def spd(j: Nat, a: Nat, p: Nat, q: Nat) -> Real: ...
def od(j: Nat, r: Nat, s: Nat, i: Nat) -> Real: ...
def xlen(j: Nat, r: Nat, s: Nat) -> Nat: ...
def xoff(j: Nat, r: Nat, s: Nat) -> Nat: ...
def xraw(i: Nat) -> Real: ...
def occ(p: Nat) -> Real: ...

NS = dim(22)
NO = dim(23)
beta = cs(11)
Alo = cs(12)
Ahi = cs(13)
Avir = cs(14)
rt = sqrt(3) / 2

def blk(r: Nat, s: Nat) -> Nat:
    return 128 - (lab(r) + lab(s))

def lb(x: Nat) -> Nat:
    return min(128 - x, 64)

assert NO <= NN0 and all(xlen(j, r, s) <= npr(blk(r, s)) for j in range(2) for r in range(NN0) for s in range(NN0))
assert 0 <= Avir and Avir <= Alo and all(Alo <= occ(p) and occ(p) <= Ahi if p < 2 else 0 <= occ(p) and occ(p) <= Avir for p in range(NN0))

@table(6, 2)
def cx(a: Nat, k: Nat) -> Real:
    return rt - sg(a) / 2 if k == 0 else -(1 / 2) - sg(a) * rt

def csym(j: Nat, a: Nat, b: Nat) -> Real:
    return cpr(j, a, b) + cpr(j, b, a) if odd(bs(a)) == odd(bs(b)) else 0

@table(2, 6, NN0, NN0)
def Sc(j: Nat, a: Nat, p: Nat, q: Nat) -> Real:
    return sum(csym(j, a, b) * PM(0, b, 0, p, q) for b in range(6))

@table(2, 6, NN0, NN0)
def Sp(j: Nat, a: Nat, p: Nat, q: Nat) -> Real:
    return spd(j, a, p, q) + sg(a) * spd(j, a, q, p) if p < NS and q < NS and lab(p) + lab(q) == 64 else 0

@table(2, 6, NN0, NN0)
def St(j: Nat, a: Nat, p: Nat, q: Nat) -> Real:
    return Sc(j, a, p, q) + Sp(j, a, p, q)

@table(6, NN0, NN0)
def own(a: Nat, p: Nat, q: Nat) -> Real:
    return PM(0, a, 0, p, q) + PM(0, a, 3, p, q)

def Om1f(j: Nat, p: Nat, q: Nat, r: Nat, s: Nat) -> Real:
    return cs(15) * (od(j, r, s, ppos(p, q)) + od(j, s, r, ppos(q, p)))

@table(2, 2, NS, NS, DI)
def Omt(k: Nat, j: Nat, r: Nat, s: Nat, i: Nat) -> Real:
    p = pp(blk(r, s), i)
    q = pq(blk(r, s), i)
    return Om1f(j, p, q, r, s) - (sum(PM(0, a, 0, p, q) * Sp(j, a, r, s) for a in range(6)) if k == 0 else 0)

def Om(k: Nat, j: Nat, p: Nat, q: Nat, r: Nat, s: Nat) -> Real:
    return Omt(k, j, r, s, ppos(p, q)) if r < NS and s < NS and lab(p) + lab(q) + lab(r) + lab(s) == 128 else 0

# The one-electron lower bound (k = 0) and its defect (k = 1).
@table(2, NN0, NN0)
def Hk(k: Nat, p: Nat, q: Nat) -> Real:
    return Ls(0, p, q) if k == 0 else om(1, p, q) - om(3, p, q) - kd(p, q) * eps - Ls(0, p, q)

def ob1(k: Nat, j: Nat, p: Nat, q: Nat, r: Nat, s: Nat) -> Real:
    return sum(Hk(k, p, idx(lab(p), i)) * Om(0, j, idx(lab(p), i), q, r, s) for i in range(nM(mag(lab(p))))) if r < NS and s < NS else 0

def ob3(k: Nat, j: Nat, p: Nat, q: Nat, r: Nat, s: Nat) -> Real:
    return sum(Hk(k, r, t) * Om(1, j, p, q, t, s) if lab(r) == lab(t) else 0 for t in range(min(NS, NN0))) if s < NS else 0

@table(dim(24))
def xv(i: Nat) -> Real:
    return cs(16) * xraw(i)

def Xc(j: Nat, r: Nat, s: Nat, p: Nat, q: Nat) -> Real:
    return xv(xoff(j, r, s) + ppos(p, q)) if lab(p) + lab(q) == blk(r, s) and ppos(p, q) < xlen(j, r, s) else 0

def Xt(j: Nat, p: Nat, q: Nat, r: Nat, s: Nat) -> Real:
    return Xc(j, r, s, p, q) if s <= r else Xc(j, s, r, q, p)

assert all(s < NS or all(pp(blk(r, s), i) < NS or pq(blk(r, s), i) < NS or xraw(xoff(j, r, s) + i) == 0 for i in range(xlen(j, r, s)))
           for j in range(2) for r in range(NN0) for s in range(r + 1))

@table(2, NN0, NS, DI)
def fst(j: Nat, r: Nat, s: Nat, i: Nat) -> Real:
    p = pp(blk(r, s), i)
    q = pq(blk(r, s), i)
    return 2 * (ob1(0, j, p, q, r, s) + ob3(0, j, p, q, r, s)) + (2 * eps * Om(0, j, p, q, r, s) + (2 * eps - EE) * Om(1, j, p, q, r, s)
                                                                  if r < NS else 0) + Xt(j, p, q, r, s) if i < npr(blk(r, s)) else 0

# The tensors are the trial functions (k = 0) and the residuals (k = 1). Each is a sum of products and a sparse part.
@table(2, 6, NN0, NN0)
def PA(k: Nat, a: Nat, p: Nat, q: Nat) -> Real:
    return PM(0, a, 0, p, q) if k == 0 else PM(0, a, 2, p, q)

def eS(j: Nat, a: Nat, p: Nat, q: Nat) -> Real:
    return en(a, 0) * St(j, a, p, q) + sum(kd(src(b), a) * (en(b, 1) * St(j, b, p, q)) for b in range(6))

@table(2, 2, 12, NN0, NN0)
def PB(k: Nat, j: Nat, a: Nat, p: Nat, q: Nat) -> Real:
    return St(j, a - 6, p, q) if 6 <= a else Sc(j, a, p, q) / 2 if k == 0 else eS(j, a, p, q) - EE * (Sc(j, a, p, q) / 2)

@table(2, 2, 12)
def live(k: Nat, j: Nat, a: Nat) -> Nat:
    return 0 if sum(abs(PB(k, j, a, p, q)) for p in range(NN0) for q in range(NN0)) == 0 else 1

@table(3, 12, NN0, NN0)
def PW(w: Nat, a: Nat, p: Nat, q: Nat) -> Real:
    return (1 if w == 0 else cx(a % 6, w - 1)) / 6 * PA(a // 6, a % 6, p, q)

def prd(w: Nat, k: Nat, j: Nat, p: Nat, q: Nat, r: Nat, s: Nat) -> Real:
    return sum(0 if live(k, j, a) == 0 else PW(w, a, p, q) * PB(k, j, a, r, s) + PW(w, a, r, s) * PB(k, j, a, p, q) for a in range(6 * (k + 1))) if lab(p) + lab(q) == 64 else 0

def spa(k: Nat, j: Nat, p: Nat, q: Nat, r: Nat, s: Nat) -> Real:
    return Om(1, j, p, q, r, s) if k == 0 else fst(j, r, s, ppos(p, q)) if s < NS else Xt(j, p, q, r, s)

def sp4(k: Nat, j: Nat, p: Nat, q: Nat, r: Nat, s: Nat) -> Real:
    return spa(k, j, p, q, r, s) + spa(k, j, q, p, s, r) + spa(k, j, r, s, p, q) + spa(k, j, s, r, q, p)

def few(k: Nat, p: Nat, q: Nat, r: Nat, s: Nat) -> Nat:
    return k + (1 if p < NS else 0) + (1 if q < NS else 0) + (1 if r < NS else 0) + (1 if s < NS else 0)

def spY(k: Nat, j: Nat, p: Nat, q: Nat, r: Nat, s: Nat) -> Real:
    return 0 if few(k, p, q, r, s) < 2 or lab(p) + lab(q) + lab(r) + lab(s) != 128 else (
        sp4(k, j, p, q, r, s) + rt * (sp4(k, j, p, r, q, s) - sp4(k, j, r, q, p, s)) - (sp4(k, j, q, r, p, s) + sp4(k, j, r, p, q, s)) / 2) / 12

def ten(k: Nat, j: Nat, p: Nat, q: Nat, r: Nat, s: Nat) -> Real:
    return prd(0, k, j, p, q, r, s) + prd(1, k, j, p, r, q, s) + prd(2, k, j, q, r, p, s) + spY(k, j, p, q, r, s)

@table(NN0)
def bw(p: Nat) -> Real:
    return beta - 2 * occ(p)

def fres(j: Nat, p: Nat, q: Nat, r: Nat, s: Nat) -> Real:
    return ten(1, 0, p, q, r, s) if j == 0 else ten(1, j, p, q, r, s) - (bw(p) + bw(q) + bw(r) + bw(s)) * ten(0, 0, p, q, r, s)

def dterm(k: Nat, j: Nat, p: Nat, q: Nat, r: Nat, s: Nat) -> Real:
    return (fres(j, p, q, r, s) ** 2 / (omg(p) + omg(q) + omg(r) + omg(s)) if k == 0 else ten(1, 0, p, q, r, s) * ten(0, j, p, q, r, s) if k == 1 else
            ten(0, j, p, q, r, s) ** 2 if k == 2 else (bw(p) + bw(q) + bw(r) + bw(s)) * ten(0, 0, p, q, r, s) ** 2 if j == 0 else ten(0, 0, p, q, r, s) * ten(0, 1, p, q, r, s))

def dwt(k: Nat, j: Nat, p: Nat, q: Nat, r: Nat, s: Nat) -> Real:
    return 0 if p < s else dterm(k, j, p, q, r, s) / (1 + (1 if q == p else 0) + (1 if r == p else 0) + (1 if s == p else 0))

@table(4, 2, NN0, NN0)
def drow(k: Nat, j: Nat, p: Nat, q: Nat) -> Real:
    return 0 if p < q else sum(0 if p < r else sum(dwt(k, j, p, q, r, idx(lb(lab(p) + lab(q) + lab(r)), i)) for i in range(nM(mag(lb(lab(p) + lab(q) + lab(r)))))) for r in range(NN0))

@table(4, 2)
def dsum(k: Nat, j: Nat) -> Real:
    return 4 * sum(drow(k, j, p, q) for p in range(NN0) for q in range(NN0))

# The defect of the one-electron lower bound.
def zt(j: Nat, p: Nat, q: Nat, r: Nat, s: Nat) -> Real:
    return Om(0, j, p, q, r, s) + Om(1, j, r, s, p, q)

def zY(j: Nat, p: Nat, q: Nat, r: Nat, s: Nat) -> Real:
    return (zt(j, p, q, r, s) + rt * (zt(j, p, r, q, s) - zt(j, p, s, r, q)) - (zt(j, p, s, q, r) + zt(j, p, r, s, q)) / 2) / 3

def hterm(k: Nat, j: Nat, p: Nat, q: Nat, r: Nat, s: Nat) -> Real:
    return 0 if NS <= s or k == 0 and few(0, p, q, r, s) < 2 else (ob1(1, j, p, q, r, s) * zY(j, p, q, r, s) + ob3(1, j, p, q, r, s) * zY(j, r, s, p, q) if k == 0 else
                                             (ob1(1, 0, p, q, r, s) + ob3(1, 0, p, q, r, s)) * ten(0, j, p, q, r, s))

@table(2, 2, NN0, NN0)
def hcol(k: Nat, j: Nat, r: Nat, s: Nat) -> Real:
    return sum(hterm(k, j, pp(blk(r, s), i), pq(blk(r, s), i), r, s) for i in range(npr(blk(r, s))))

@table(2, 2)
def hsum(k: Nat, j: Nat) -> Real:
    return sum(hcol(k, j, r, s) for r in range(NN0) for s in range(NN0))

# The defect of the lower bound on the repulsion, for each pair of spectators.
def yt(j: Nat, p: Nat, q: Nat, r: Nat, s: Nat) -> Real:
    return 6 * ten(0, j, p, q, r, s) - (sum(own(a, p, q) * St(j, a, r, s) for a in range(6)) if lab(p) + lab(q) == 64 else 0)

def tmaj(p: Nat) -> Real: ...

assert psd(NN0, lambda p, q: kd(p, q) * tmaj(p) - om(1, p, q)) and all(0 <= tmaj(p) for p in range(NN0))

@table(NN0, NN0)
def lowc(p: Nat, q: Nat) -> Real:
    return sqrt(sum(1 / gsh(g) / 2 * (XG(g, p, q) ** 2 + XG(g, q, p) ** 2) for g in range(NG)))

@table(129)
def lowb(b: Nat) -> Real:
    return sum(lowc(pp(b, i), pq(b, i)) for i in range(npr(b)))

@table(NN0, NN0)
def maj(p: Nat, q: Nat) -> Real:
    return (tmaj(p) + tmaj(q)) / 4 + 2 + lowb(lab(p) + lab(q)) * lowc(p, q)

def colR(j: Nat, k: Nat, r: Nat, s: Nat) -> Real:
    b = blk(r, s)
    z = xoff(k, r, s)
    return sum(xv(xoff(j, r, s) + i) * (Vx(1, b, i, i, xv(z + i)) + 2 * sum(Vx(1, b, i, l, xv(z + l)) for l in range(i)) if j == k else
                                        sum(Vx(1, b, i, l, xv(z + l)) for l in range(xlen(k, r, s)))) for i in range(xlen(j, r, s)))

@table(NN0, NN0, 3)
def colRt(r: Nat, s: Nat, k: Nat) -> Real:
    return colR(k // 2, min(k, 1), r, s) if s <= r else 0

def colf(k: Nat, j: Nat, r: Nat, s: Nat) -> Real:
    b = blk(r, s)
    n = xlen(j, r, s)
    z = xoff(j, r, s)
    @table(n)
    def y(i: Nat) -> Real:
        return yt(0 if k == 3 else j, pp(b, i), pq(b, i), r, s)
    return (sum(y(i) * (Vx(0, b, i, i, y(i)) + 2 * sum(Vx(0, b, i, l, y(l)) for l in range(i))) for i in range(n))
            - 2 * sum(xv(z + i) * y(i) for i in range(n)) + colRt(r, s, 2 * j) if k == 0 else
            sum(0 if i < n else maj(pp(b, i), pq(b, i)) * yt(j, pp(b, i), pq(b, i), r, s) ** 2 for i in range(npr(b))) if k == 1 else
            sum(1 / gsh(g) / 2 * (sum(y(i) * XG(g, pp(b, i), pq(b, i)) - xv(z + i) * rXm(g, pp(b, i), pq(b, i)) for i in range(n)) ** 2
                                  + sum(y(i) * XG(g, pq(b, i), pp(b, i)) - xv(z + i) * rXm(g, pq(b, i), pp(b, i)) for i in range(n)) ** 2)
                if gbk(g) == b else 0 for g in range(NG)) if k == 2 else
            sum(xv(z + i) * y(i) for i in range(n)) - colRt(r, s, j))

@table(NN0, 4, 2, NN0)
def colt(r: Nat, k: Nat, j: Nat, s: Nat) -> Real:
    return colf(k, j, r, s) if s <= r else 0

# The tail, over all spectators (k = 0) or those outside the first NO.
@table(2, 2)
def eT(k: Nat, j: Nat) -> Real:
    return sqrt(sum(sum((sqrt(colt(max(r, s), 0, j, min(r, s))) + sqrt(colt(max(r, s), 1, j, min(r, s)))) ** 2 for r in range(NN0))
                    if k * NO <= s else 0 for s in range(NN0)))

@table(2)
def lowT(j: Nat) -> Real:
    return sqrt(sum((sqrt(colt(max(r, s), 2, j, min(r, s))) + sqrt(colt(max(r, s), 1, j, min(r, s)))) ** 2 for r in range(NN0) for s in range(NN0)))

# ---------- The parts of the trial functions outside the products of orbitals ----------

@table(2, 2, 6, 6)
def sS(j: Nat, k: Nat, a: Nat, b: Nat) -> Real:
    return sum(St(j, a, p, q) * St(k, b, p, q) for p in range(NN0) for q in range(NN0))

def sN(j: Nat, a: Nat) -> Real:
    return sqrt(sS(j, j, a, a))

@table(2, 6)
def sD(j: Nat, a: Nat) -> Real:
    return sum(sum(Hk(1, p, r) * St(j, a, r, q) for r in range(NN0)) * St(j, a, p, q) for p in range(NN0) for q in range(NN0))

@table(2, 6)
def sT(j: Nat, a: Nat) -> Real:
    return sum(St(j, a, p, q) * sum(om(1, p, r) * St(j, a, r, q) for r in range(NN0)) for p in range(NN0) for q in range(NN0))

@table(2, 6, NG)
def sX(j: Nat, a: Nat, g: Nat) -> Real:
    return sum(XG(g, p, q) * St(j, a, p, q) for p in range(NN0) for q in range(NN0))

@table(2, 6)
def sV(j: Nat, a: Nat) -> Real:
    @table(npr(64))
    def y(i: Nat) -> Real:
        return St(j, a, pp(64, i), pq(64, i))
    return sum(y(i) * (Vx(0, 64, i, i, y(i)) + 2 * sum(Vx(0, 64, i, l, y(l)) for l in range(i))) for i in range(npr(64)))

def esp(j: Nat) -> Real:
    return sum(sqrt(sV(j, a) - sum(sX(j, a, g) ** 2 for g in range(NG))) * wn(a, 0) for a in range(6))

def bS(a: Nat, p: Nat, q: Nat) -> Real:
    return (2 * beta + bw(p) + bw(q)) * St(0, a, p, q)

@table(2, 6, NN0, NN0)
def fW0(j: Nat, a: Nat, p: Nat, q: Nat) -> Real:
    return sum(Ls(0, p, r) * St(j, a, r, q) for r in range(NN0)) + sum(sX(j, a, g) * XG(g, p, q) for g in range(NG)) / 2

@table(2, 6, NN0, NN0)
def fW(j: Nat, a: Nat, p: Nat, q: Nat) -> Real:
    return eS(j, a, p, q) + (2 * eps - EE) * St(j, a, p, q) + (fW0(j, a, p, q) + sg(a) * fW0(j, a, q, p)) - j * bS(a, p, q)

@table(2, 6, 6)
def fF(j: Nat, a: Nat, b: Nat) -> Real:
    return sum(fW(j, a, p, q) * fW(j, b, p, q) for p in range(NN0) for q in range(NN0))

def Rd(a: Nat, p: Nat) -> Real:
    return Rw(a, mag(lab(p)), rad(p), rad(p))

def bet(k: Nat, a: Nat) -> Real:
    return (sqrt(rA(a, k)) if k < 5 else sqrt(rT(a) / 2) if k == 5 else bN(a) if k == 6 else
            sqrt(sum(occ(p) ** 2 * Rd(a, p) for p in range(NN0))) if k == 7 else wn(a, 0) if k == 8 else sqrt(wt(a, 0) / 2) if k == 9 else bV(a))

@table(2, 10)
def gbd(j: Nat, k: Nat) -> Real:
    return sum(sqrt(sum(abs(sS(j, j, a, b)) * (kd(min(odd(bs(a)), 1), t) * bet(k, a) * (kd(min(odd(bs(b)), 1), t) * bet(k, b)))
                        for a in range(6) for b in range(6))) for t in range(2)) * sqrt(1 / 2)

def Sl(j: Nat, a: Nat, p: Nat, q: Nat) -> Real:
    return 0 if p < 2 and q < 2 else St(j, a, p, q)

# The same for the identity, with the help of the Pauli principle.
@table(2, 10)
def gbn(j: Nat, k: Nat) -> Real:
    return (sqrt(sum(abs(sS(j, j, a, b)) * (bet(k, a) * bet(k, b)) for a in range(6) for b in range(6))) / 2
            + sum(abs(bet(k, a)) * sqrt(sum(Sl(j, a, p, q) * Sl(j, a, p, q) for p in range(NN0) for q in range(NN0))) for a in range(6)) * sqrt(1 / 2))

# The same, for norms that mostly count the pairs whose spectators are in the occupied orbitals.
@table(2, 11)
def gbl(j: Nat, k: Nat) -> Real:
    return sqrt(sqrt(sum(abs(sS(j, j, a, b)) * (bet(k, a) * bet(k, b)) for a in range(6) for b in range(6))) ** 2
                + 16 * sum(abs(bet(k, a)) * sqrt(sum(Sl(j, a, p, q) * Sl(j, a, p, q) for p in range(NN0) for q in range(NN0))) for a in range(6)) ** 2)

# Contractions that pass through one electron of an outside part.
def FF(k: Nat, i: Nat, a: Nat, p: Nat, q: Nat) -> Real:
    return cx(a, k) * XG(i, p, q) + cx(a, 1 - k) * XG(i, q, p) if k < 2 else St(k - 2, i, p, q) if k < 4 else bS(i, p, q)

def tau(k: Nat, i: Nat, j: Nat, a: Nat, s: Nat) -> Real:
    l = min((gbk(i) if k < 2 else 64) + lab(s) - 64, 64)
    m = mag(l)
    @table(nM(m))
    def v(x: Nat) -> Real:
        return sum(0 if NS <= idx(64 - lab(s), y) and live(0, j, a) == 0 else FF(k, i, a, idx(l, x), idx(64 - lab(s), y)) * St(j, a, idx(64 - lab(s), y), s)
                   for y in range(nM(mag(64 - lab(s)))))
    return 0 if NS <= s and live(0, j, a) == 0 else sum(v(x) * sum(v(y) * Rw(a, m, x, y) for y in range(nM(m))) for x in range(nM(m)))

@table(2, NG)
def lowA1(j: Nat, g: Nat) -> Real:
    return sum(sum(sqrt(tau(k, g, j, a, s)) for a in range(6)) ** 2 for k in range(2) for s in range(NN0))

def lowA(j: Nat) -> Real:
    return sqrt(sum(1 / gsh(g) / 2 * lowA1(j, g) for g in range(NG)))

@table(3, 6)
def exch(k: Nat, b: Nat) -> Real:
    return 2 * sum(abs(cx(a, 0) + cx(a, 1) * sg(b)) * sqrt(sum(tau(k + 2, b, 0, a, s) for s in range(NN0))) for a in range(6))

# The repulsion between an outside part and its spectators.
@table(2, NN0)
def eA1(j: Nat, s: Nat) -> Real:
    def v(a: Nat, p: Nat) -> Real:
        return 0 if p < 2 else St(j, a, p, s)
    return sum((abs(cx(a, 0)) + abs(cx(a, 1))) * (sum(abs(St(j, a, o, s)) * jw(a, o) for o in range(2)) + wn(a, 0) * sqrt(
        sum(v(a, p) * sum(v(a, q) * om(1, p, q) for q in range(NN0)) for p in range(NN0)) / 4 + 2 * sum(v(a, p) * v(a, p) for p in range(NN0)))) for a in range(6))

@table(2, 2)
def eA(k: Nat, j: Nat) -> Real:
    return sqrt(sum(eA1(j, s) ** 2 if k * NO <= s else 0 for s in range(NN0)))

@table(2)
def eB(j: Nat) -> Real:
    return sqrt(sum(sum((abs(cx(a, 0)) + abs(cx(a, 1))) * (sqrt(sT(j, a) / 4 + 2 * sS(j, j, a, a)) * sqrt(Rd(a, s))) for a in range(6)) ** 2 for s in range(NO)))

@table(2)
def eV0(j: Nat) -> Real:
    return sqrt(show(eT(0, j)) ** 2 + 2 * show(eA(0, j)) ** 2 + 2 * eA(0, j) * (show(eB(j)) + show(eA(1, j))) + 4 * (eT(0, j) * eB(j) + show(eT(1, j)) * eA(0, j)))

@table(2)
def eV(j: Nat) -> Real:
    return show((eV0(j) + show(esp(j))) / sqrt(6))

# The residuals, as multiples of the norms for the low repulsion, the orbital energies, the one-electron defect,
# the kinetic energy, the attraction, the identity, the double excitations and the identity on pairs.
@table(2, 8)
def res(j: Nat, i: Nat) -> Real:
    return show(lowT(j) + 2 * lowA(j) if i == 0 else 2 * sqrt(dsum(0, j)) if i == 1 else
                2 * sqrt(hsum(0, j)) + 2 * sum(sqrt(sD(j, a)) * wn(a, 0) for a in range(6)) if i == 2 else 2 * gbl(j, 5) + gbl(j, 10) / 2 if i == 3 else
                2 * sqrt(sum(ZZ(k) * gbl(j, k) ** 2 for k in range(5))) if i == 4 else
                sqrt(sum(sum(sqrt(Rd(a, o)) * sqrt(fF(j, a, a)) for a in range(6)) ** 2 for o in range(2))) if i == 5 else
                sqrt(sum(abs(fF(j, a, b)) * (wn(a, 0) * wn(b, 0)) for a in range(6) for b in range(6))) if i == 6 else
                gbl(j, 6) + 3 / 2 * gbl(j, 10) + 4 * j * gbl(0, 7)) if j < 2 else res(j - 1, i)

def WK(j: Nat) -> Real:
    return (gbd(j, 9) + sum(sqrt(sT(j, a)) * wn(a, 0) for a in range(6))) / 2

def WS(j: Nat) -> Real:
    return sqrt(4 * sum((sum(abs(St(j, a, y, z)) * sqrt(Rd(a, x)) + abs(cx(a, 0)) * (abs(St(j, a, x, z)) * sqrt(Rd(a, y)))
                             + abs(cx(a, 1)) * (abs(St(j, a, x, y)) * sqrt(Rd(a, z))) for a in range(6)) / 6) ** 2 for x in range(2) for y in range(2) for z in range(2)))

# ---------- The Hamiltonian between the two trial functions ----------

@table(2, 2, 6, 6, NN0, NN0)
def zm1(k: Nat, j: Nat, b: Nat, a: Nat, r: Nat, q: Nat) -> Real:
    return 0 if live(0, k, a) == 0 else sum(St(j, b, r, s) * PB(0, k, a, q, s) if lab(r) + lab(s) == 64 else 0 for s in range(NN0))

@table(2, 6, 6, NN0, NN0)
def zm2(j: Nat, b: Nat, a: Nat, r: Nat, q: Nat) -> Real:
    return sum(St(j, b, r, s) * PM(0, a, 0, q, s) if lab(r) + lab(s) == 64 else 0 for s in range(NN0))

@table(2, 2, 6, 6, NN0, NN0)
def zm3(k: Nat, j: Nat, b: Nat, a: Nat, p: Nat, q: Nat) -> Real:
    return 0 if live(0, k, a) == 0 else sum(PM(0, a, 0, p, r) * zm1(k, j, b, a, r, q) + PB(0, k, a, p, r) * zm2(j, b, a, r, q) if lab(p) + lab(r) == 64 else 0 for r in range(NN0))

@table(2, 2, 6, 6, 2)
def zm0(k: Nat, j: Nat, b: Nat, a: Nat, t: Nat) -> Real:
    return sum(zm1(k, j, b, a, r, r) if t == 0 else zm2(j, b, a, r, r) for r in range(NN0))

# Trial function k, contracted with spectator b of trial function j.
@table(NN0, NN0, 2, 2, 6)
def ZT(p: Nat, q: Nat, k: Nat, j: Nat, b: Nat) -> Real:
    return (sum(0 if live(0, k, a) == 0 else PM(0, a, 0, p, q) * zm0(k, j, b, a, 0) + PB(0, k, a, p, q) * zm0(k, j, b, a, 1)
                + cx(a, 0) * zm3(k, j, b, a, p, q) + cx(a, 1) * zm3(k, j, b, a, q, p) for a in range(6)) / 6
            + sum(0 if few(0, p, q, r, s) < 2 or lab(r) + lab(s) != 64 or (live(0, j, b) == 0 and NS <= max(r, s)) else St(j, b, r, s) * spY(0, k, p, q, r, s)
                  for r in range(NN0) for s in range(NN0))) if k + j < 2 and lab(p) + lab(q) == 64 else 0

@table(2, 6, NN0, NN0)
def yS(j: Nat, b: Nat, p: Nat, q: Nat) -> Real:
    return 6 * ZT(p, q, 0, j, b) - sum(sS(j, 0, b, a) * own(a, p, q) for a in range(6))

@table(2, 6)
def ySn(j: Nat, b: Nat) -> Real:
    return sqrt(sum(yS(j, b, p, q) * sum(om(1, p, r) * yS(j, b, r, q) for r in range(NN0)) for p in range(NN0) for q in range(NN0)) / 4
                + 2 * sum(yS(j, b, p, q) * yS(j, b, p, q) for p in range(NN0) for q in range(NN0)))

@table(6, NN0, NN0)
def Xo(b: Nat, r: Nat, s: Nat) -> Real:
    return sum(own(b, p, q) * Xt(0, p, q, r, s) if lab(p) + lab(q) == 64 else 0 for p in range(NN0) for q in range(NN0)) if lab(r) + lab(s) == 64 else 0

@table(2, 6, 2)
def zd(j: Nat, a: Nat, t: Nat) -> Real:
    return (nn(a, j + 5) + sum(ZT(p, q, j, 0, a) * (ZT(p, q, j, 0, a) - 2 * PM(0, a, j + 5, p, q)) for p in range(NN0) for q in range(NN0)) if t == 0 else
            nt(a, j + 5) + sum(ZT(p, q, j, 0, a) * (sum(om(1, p, r) * ZT(r, q, j, 0, a) + om(1, q, r) * ZT(p, r, j, 0, a) for r in range(NN0))
                                                     - 2 * (PM(1, a, j + 5, p, q) + sg(a) * PM(1, a, j + 5, q, p))) for p in range(NN0) for q in range(NN0)))

@table(2, 6, 5)
def rhoA(j: Nat, a: Nat, i: Nat) -> Real:
    return gm(2, 3, RR(i), a, 13, j + 14)

@table(2, 6)
def rho(j: Nat, a: Nat) -> Real:
    return (gm(1, 1, 0, a, 0, j + 5) - 2 * sum(ZZ(i) * (rhoA(j, a, i) - gm(2, 0, RR(i), a, i + 8, j + 14)) for i in range(5))
            + gm(1, 3, 0, a, 0, j + 5) + gm(1, 3, 0, a, 3, j + 5) - gm(1, 0, 0, a, 4, j + 5) + gm(1, 0, 0, a, 7, j + 5) + gm(1, 0, 0, a, 2, j + 5)
            - sum(PM(0, a, 2, p, q) * PM(0, a, j + 5, p, q) for p in range(NN0) for q in range(NN0)))

def rhoe(j: Nat, a: Nat) -> Real:
    return (sqrt(wt(a, 3) / 4 + 2 * wn(a, 3) ** 2) * sqrt(nt(a, j + 5) / 4 + 2 * nn(a, j + 5)) + (sqrt(rT(a)) * sqrt(zd(j, a, 1))
            + (bV(a) + 2 * sum(ZZ(i) * sqrt(rA(a, i)) for i in range(5))) * sqrt(zd(j, a, 1) / 4 + 2 * zd(j, a, 0)) + bN(a) * sqrt(zd(j, a, 0))))

@table(2)
def hval(j: Nat) -> Real:
    return show((sum(colt(max(r, s), 3, j, min(r, s)) for r in range(NN0) for s in range(NN0))
                 + sum(yS(j, b, p, q) * PM(0, b, 4, p, q) - St(j, b, p, q) * Xo(b, p, q) for b in range(6) for p in range(NN0) for q in range(NN0))) / 6
                + dsum(1, j) + 2 * hsum(1, j) + sum(rho(j, a) for a in range(6)))

@table(2)
def herr(j: Nat) -> Real:
    w = sqrt(WK(j) ** 2 + 10 * gbn(j, 8) ** 2)
    return (show(res(0, 0) * ((eV0(j) + sum(sqrt(sV(j, a)) * wn(a, 0) for a in range(6))) / 4) / 6)
            + show(sum(bV(b) * (ySn(j, b) + 2 * eA(0, 0) * sN(j, b)) + wn(b, 4) * exch(j, b) for b in range(6)) / 6) + show(sum(rhoe(j, a) for a in range(6)))
            + show((res(0, 2) + 0.73 * res(0, 4)) * w + 0.73 * res(0, 3) * WK(j) + (res(0, 5) + res(0, 6) + 0.73 * res(0, 7)) * gbn(j, 8)))

# ---------- The density matrix ----------

def re0(p: Nat, q: Nat, r: Nat, s: Nat) -> Real:
    return real(1) if p == q and r == s and p + r == 1 else real(0)

def ref(p: Nat, q: Nat, r: Nat, s: Nat) -> Real:
    return (re0(p, q, r, s) + (rt - 1 / 2) * re0(p, r, q, s) - (rt + 1 / 2) * re0(q, r, p, s)) * sqrt(1 / 6) if p < 2 and q < 2 and r < 2 and s < 2 else 0

def cor(p: Nat, q: Nat, r: Nat, s: Nat) -> Real:
    return ten(0, 0, p, q, r, s) - ref(p, q, r, s)

corN = show(dsum(2, 0) + sum(cor(p, q, r, s) ** 2 - ten(0, 0, p, q, r, s) ** 2 for p in range(2) for q in range(2) for r in range(2) for s in range(2)))

def cork(k: Nat, p: Nat, o: Nat, x: Nat, y: Nat) -> Real:
    return cor(p, o, x, y) if k == 0 else 0 if x < 2 else cor(p, x, o, y) if k == 1 else 0 if y < 2 else cor(p, x, y, o)

@table(NN0, 3, 2, DI)
def cort(p: Nat, k: Nat, o: Nat, i: Nat) -> Real:
    return cork(k, p, o, pp(blk(p, o), i), pq(blk(p, o), i)) if i < npr(blk(p, o)) else 0

@table(NN0, NN0)
def gam(p: Nat, q: Nat) -> Real:
    return sum(cort(p, k, o, i) * cort(q, k, o, i) for k in range(3) for o in range(2) for i in range(npr(blk(p, o)))) if lab(p) == lab(q) else 0

@table(NN0, NN0)
def gam0(p: Nat, q: Nat) -> Real:
    return sum(ten(0, 0, p, x, y, z) * ten(0, 0, q, x, y, z) - cor(p, x, y, z) * cor(q, x, y, z) for x in range(2) for y in range(2) for z in range(2))

grem = show(corN - sum(gam(p, p) for p in range(NN0)))
epsA = show(4 * (sqrt(sum((gam(p, q) - (kd(p, q) * occ(p) / 4 - gam0(p, q))) ** 2 for p in range(NN0) for q in range(NN0))) + grem))
kap1 = show(sqrt(sqrt(sum(gam(p, q) ** 2 for p in range(NN0) for q in range(NN0))) + grem))
kap2 = show(sqrt(sqrt(sum((0 if p < 2 else gam(p, q)) ** 2 for p in range(NN0) for q in range(NN0))) + grem))

def kapr(o: Nat) -> Real:
    return sqrt(sqrt(sum((gam(p, q) if p == o else 0) ** 2 for p in range(NN0) for q in range(NN0))) + grem)

kap3 = show(sqrt(sum(kapr(o) ** 2 for o in range(2))))
kap0 = show(sum(abs(sum(ref(b, x, y, z) * cor(a, x, y, z) for x in range(2) for y in range(2) for z in range(2))) for a in range(2) for b in range(2)))

@table(6, 6)
def bSS(a: Nat, b: Nat) -> Real:
    return sum(bS(a, p, q) * St(0, b, p, q) for p in range(NN0) for q in range(NN0))

WN = show(gbn(0, 8))
bval = show(dsum(3, 0) + sum(wn(a, 0) ** 2 * bSS(a, a) for a in range(6)) / 6)
berr = show(sum(wn(a, 0) * (exch(2, a) + sum(0 if a == b else wn(b, 0) * abs(bSS(a, b)) for b in range(6))) for a in range(6)) / 6 + 4 * gbn(0, 7) * WN)

# ---------- The conclusion ----------

def fd(k: Nat, i: Nat) -> Real: ...

mu = cs(17)
muN = cs(19)
occT = cs(20)
attN = cs(21)
attO = cs(22)
cO = 128 / 17 * mix * occT + mu * attO
cM = mu * attN + muN
Gs = D1 + D3 / 2 - cO / 8 - cM / 12
Gv = 3 / 128 * cO + 19 / 96 * cM
G1 = Gs - Gv
G2 = G1 + D2 + Gs / 4 + (D3 - 5 / 4 * Gs) / 3

def cw(i: Nat) -> Real:
    return real(6) if i == 0 else real(4) if i == 1 else 4 * (1 - mix) if i == 2 else 128 / 17 * mix * th2 - mu if i == 3 else mu if i == 4 else muN

def chan(x: Real, y: Real) -> Real:
    return sum((x * res(0, i if i < 5 else 7) + y * res(1, i if i < 5 else 7)) ** 2 / cw(i) for i in range(6))

def cD(j: Nat) -> Real:
    return res(j, 6) / sqrt(6)

tiny = 1 / 100000000
ebar = show(1.01 * (eV(0) ** 2 + abs(hval(0)) + herr(0) + chan(1, 0) + res(0, 5) ** 2 / G1 + cD(0) ** 2 / (G2 - G1)) + tiny)
pn = sqrt(corN) + WN
cN = res(0, 5) + ebar * pn
q0 = fd(2, 0)
sW = show(WS(0))
qW = q0 + WN
nlo = dsum(2, 0) - 2 * pn * q0
nhi = dsum(2, 0) + WN ** 2 + 2 * pn * q0 + q0 ** 2

assert all(0 < cw(i) for i in range(6)) and 2 * ebar < G1 and G1 < G2 and 1 <= dsum(2, 0) and 0 < ten(0, 0, 0, 0, 1, 1)
assert 0 < G1 and 1 <= 1.01 * (dsum(2, 0) - pn ** 2) and nhi <= 2 and 0 <= q0
assert cN <= 2 * (G1 - 2 * ebar) * q0 and (eV(0) ** 2 + chan(1, 0) + cD(0) ** 2 / (G2 - G1)) / 4 + tiny + cN * q0 < (G1 - 2 * ebar) * q0 ** 2

Jmid = show(bval + sum(occ(p) ** 2 for p in range(NN0)) - 2 * hval(1))
Jerr = show(berr + 2 * (herr(1) + tiny + eV(1) * eV(0) / 2 + ebar * (abs(show(dsum(3, 1))) + gbn(1, 8) * WN + (sqrt(dsum(2, 1)) + gbn(1, 8)) * q0)))
k0 = show(2 * epsA + 11.4 * (kap3 + qW) * WN + 16 * kap0 * (q0 + sW))
k1 = 8.1225 * (kap3 + qW)
k2 = 9.918 * kap2
b0 = epsA + (8 * kap1 + 4 * qW) * WN
b1 = 8 * kap1 + 4 * qW

# A quadratic form in 1, the singles, two measures of the doubles and the norm, for the lower (k = 0) and upper bound.
def fq(k: Nat, i: Nat, j: Nat) -> Real:
    t = fd(k, 0)
    n = 5 * i + j
    return (fd(k, 1) - (chan(t, 2) + 4 * eV(1) ** 2) / (4 * t) - t * (eV(0) ** 2 / 4 + tiny) - 2 * sW * k0 - (4 * sW ** 2 + b0 ** 2 if k == 0 else 0) if n == 0 else
            -(8 * sW + 2 * k0) if n == 1 else -(2 * sW * k1) if n == 2 else -(t * cD(0) + 2 * cD(1)) if n == 3 else
            -(t * cN + 2 * res(1, 5) + 2 * sW * k2 + (2 * b0 * b1 if k == 0 else 0)) if n == 4 else
            t * Gs - fd(k, 2) + (2 * (Ahi - Avir) - 4 if k == 0 else 4 - 2 * Alo) if n == 6 else -(2 * k1) if n == 7 else -(2 * k2) if n == 9 else
            t * D3 + fd(k, 3) - 5 / 4 * fd(k, 2) + (4 * (Ahi - Avir) if k == 0 else -(4 * Alo)) if n == 12 else t * D2 - fd(k, 3) + fd(k, 2) / 4 if n == 18 else
            fd(k, 2) - t * (Gv + 2 * ebar) + (4 * beta - 8 * Ahi - b1 ** 2 if k == 0 else 8 * Alo - 4 * beta) if n == 24 else 0)

assert all(0 < fd(k, 0) and 0 <= fd(k, 2) and 0 <= fd(k, 3) and psd(5, lambda i, j: fq(k, i, j)) for k in range(2))

Jlo = Jmid - Jerr - fd(0, 1)
Jhi = Jmid + Jerr + fd(1, 1)
Ulo = show(8 - 4 * beta ** 2 / Jlo)
Uhi = show(max(8 - 4 * beta / nlo + Jhi / nlo ** 2, 8 - 4 * beta / nhi + Jhi / nhi ** 2))

assert 0 < Jlo and 0 < nlo
assert all(odd(bs(a)) == 0 for a in range(6))
assert (psd(NN0, lambda p, q: Ls(0, p, q) - Ls(2, p, q)) and psd(NN0, lambda p, q: Ls(1, p, q) - Ls(2, p, q) + kd(p, q) * (0 + occT * goc(p)))
        and psd(NN0, lambda p, q: Ls(0, p, q) + kd(p, q) * (attN + eps + attO * goc(p))) and 0 <= attN + eps)
assert 0 <= cO and 0 <= cM and 0 <= Gs and 5 / 4 * Gs <= D3 and 0 <= D2
assert 0.0673365 < Ulo and Uhi < 0.0857286
```

The certificate's arrays, by value or by size: nA = [74, 31, 16, 7, 2, 0, 0, 0, 0, 0, 0, 0, 0, 0, 0, 0, 0, 0, 0, 0, 0, 0, 0, 0, 0, 0, 0, 0, 0, 0, 0, 0, 0]; nR = [468, 229, 153, 107, 72, 22, 9, 0, 0, 0, 0, 0, 0, 0, 0, 0, 0, 0, 0, 0, 0, 0, 0, 0, 0, 0, 0, 0, 0, 0, 0, 0, 0]; nM = [47, 26, 14, 6, 2, 0, 0, 0, 0, 0, 0, 0, 0, 0, 0, 0, 0, 0, 0, 0, 0, 0, 0, 0, 0, 0, 0, 0, 0, 0, 0, 0, 0]; nO = [86, 55, 34, 18, 9, 3, 2, 0, 0, 0, 0, 0, 0, 0, 0, 0, 0, 0, 0, 0, 0, 0, 0, 0, 0, 0, 0, 0, 0, 0, 0, 0, 0]; pa: 7 × 468; pc: 7 × 468; rawc: 7 × 86 × 468; lab: 143; rad: 143; rawg: 7 × 86 × 86; idx: 65 × 47; wit: 7 × 7 × 86 × 468; Lm: 3 × 5 × 47 × 47; al: 8; wv: 8; ts: 8; gu: 16; gs: 16; rf: 30; zb: 241; zp: 241; nP: 33; nF: 33; nL = [43, 30, 20, 12, 7, 3, 2, 0, 0, 0, 0, 0, 0, 0, 0, 0, 0, 0, 0, 0, 0, 0, 0, 0, 0, 0, 0, 0, 0, 0, 0, 0, 0]; ir: 16 × 700; iz: 16 × 700; fc: 16 × 352 × 700; fy: 16 × 352; fl: 16 × 43 × 352; npr: 129; pp: 129 × 4033; pq: 129 × 4033; ppos: 143 × 143; gbk: 105; glen: 105; gx: 105 × 4033; gsh: 105; omg: 143; gmv: 19 × 3 × 143; gsl: 6 × 6 × 6 × 144; gt: 6 × 6 × 6 × 6; gperm: 143; gy: 2 × 19 × 3 × 105; bs = [0, 1, 2, 3, 0, 1]; src = [0, 1, 2, 3, 0, 1]; odd = [0, 0, 0, 0]; nT = [14847, 4872, 3249, 1]; tm: 4 × 14847 × 5; co: 6 × 13 × 29694; en: 6 × 2; xf: 6 × 5 × 74 × 468; sho: 2 × 468; wal = [[0.25, 2.0], [0.25, 1.5], [0.375, 2.5], [0.375, 2.5]]; wa: 4 × 2 × 3; enc: 3 × 9 × 640 × 640; dec: 3 × 14665 × 3; off: 3 × 100; cpr: 2 × 6 × 6; spd: 2 × 6 × 22 × 22; od: 2 × 22 × 22 × 4033; xlen: 2 × 143 × 143; xoff: 2 × 143 × 143; xraw: 1530121; occ: 143; tmaj: 143; fd: 3 × 4; dim: 26; cs: 23.

The calls to `show` printed:

```text
[0.3722809845027176391553483 +/- 1.23e-21]
[151.9488072760060084144283 +/- 1.37e-23]
[151.9742340756118208588527 +/- 3.47e-23]
[0.07149542062258529513593848 +/- 1.23e-21]
[0.1013439999999999677963436 +/- 8.22e-27]
[1.338179784167930049856115e-7 +/- 3.92e-32]
[7.051982682789593242254691e-8 +/- 6.89e-34]
[7.422960781360808484765659e-8 +/- 4.33e-33]
0
[1.169660376323718791473878e-6 +/- 4.16e-31]
[3.198552973450801481733834e-8 +/- 1.06e-33]
[3.688288416790639730190515e-6 +/- 5.12e-31]
[7.445571720683591398996768e-7 +/- 2.11e-32]
[3.793718600443538026200506e-7 +/- 1.35e-32]
0
[6.604227454848320785467745e-6 +/- 4.84e-32]
[4.668146761272813057474397e-7 +/- 6.00e-33]
[1.239576399956585736977605e-8 +/- 7.52e-33]
[2.468784623892516889019272e-9 +/- 7.63e-34]
[2.453603439181244249146858e-9 +/- 1.73e-34]
…
[5.087733253119168981285917e-5 +/- 1.99e-14]
[9.052184156758490919159867e-5 +/- 4.92e-14]
[0.009554331672484297260557057 +/- 2.24e-28]
[1.405895228883674198548870e-5 +/- 1.26e-28]
[0.0007857285387519546249044169 +/- 6.40e-28]
[0.06696502662229817914462886 +/- 3.26e-27]
[0.04576145843728896116688006 +/- 4.04e-27]
[0.06926177322715980980631642 +/- 2.96e-27]
[6.243939490944309130964004e-9 +/- 3.69e-34]
[0.004641140400333543313073038 +/- 1.58e-26]
[8.478858609018570264967727e-5 +/- 1.02e-27]
[1.415825454632383254038428e-5 +/- 8.70e-18]
[0.003043985146680553106375568 +/- 2.48e-13]
[0.0002598231460338591885849537 +/- 1.14e-17]
[8.075831477290099359662808 +/- 5.58e-25]
[0.002176765221286818364780974 +/- 1.27e-28]
[0.001652925902201154369451174 +/- 1.44e-13]
[0.007719901666050393864017798 +/- 1.16e-24]
[0.06733683696565624368559737 +/- 1.42e-13]
[0.08572831044146073229137103 +/- 1.44e-13]
```

## Proof

Comments that start with `-->` or `/->` are Lean's own output: what is new in the first goal and its hypotheses before the next tactic, apart from very long entries. In them, … is a subterm that hasn't changed since that goal or hypothesis was last shown.

```lean
-- Left out here: 8 repetitive declarations (Facts2, Facts3, Facts4, …, Facts9).
open MeasureTheory
noncomputable section
open Finset ComplexConjugate
namespace QC

/-- A positive semidefinite symmetric bilinear form. -/
structure PF (V : Type*) [AddCommGroup V] [Module ℝ V] where
  f : V → V → ℝ
  symm : ∀ x y, f x y = f y x
  add_l : ∀ x y z, f (x + y) z = f x z + f y z
  smul_l : ∀ (a : ℝ) x y, f (a • x) y = a * f x y
  pos : ∀ x, 0 ≤ f x x

namespace PF
variable {V U : Type*} [AddCommGroup V] [Module ℝ V] [AddCommGroup U] [Module ℝ U] {ι : Type*}
instance : CoeFun (PF V) fun _ => V → V → ℝ := ⟨PF.f⟩
attribute [simp] add_l smul_l
variable (B : PF V)
@[simp] lemma add_r (x y z) : B z (x + y) = B z x + B z y := by simp only [B.symm z, B.add_l]
@[simp] lemma smul_r (a : ℝ) (x z) : B z (a • x) = a * B z x := by simp only [B.symm z, B.smul_l]
@[simp] lemma zero_l (x) : B 0 x = 0 := by have := B.add_l 0 0 x; rw [add_zero] at this; /-> this : B.f 0 x = B.f 0 x + B.f 0 x -/ linarith
@[simp] lemma zero_r (x) : B x 0 = 0 := by rw [B.symm, B.zero_l]
@[simp] lemma neg_l (x y) : B (-x) y = -B x y := by rw [← neg_one_smul ℝ x, B.smul_l]; /-> ⊢ -1 * B.f x y = -B.f x y -/ ring
@[simp] lemma neg_r (x y) : B y (-x) = -B y x := by simp only [B.symm y, B.neg_l]
@[simp] lemma sub_l (x y z) : B (x - y) z = B x z - B y z := by simp [sub_eq_add_neg]
@[simp] lemma sub_r (x y z) : B z (x - y) = B z x - B z y := by simp [sub_eq_add_neg]
@[simp] lemma sum_l (s : Finset ι) (x : ι → V) (z) : B (∑ i ∈ s, x i) z = ∑ i ∈ s, B (x i) z := by
  classical induction s using Finset.induction <;> simp [*]
@[simp] lemma sum_r (s : Finset ι) (x : ι → V) (z) : B z (∑ i ∈ s, x i) = ∑ i ∈ s, B z (x i) := by
  simp only [B.symm z, B.sum_l]
lemma sum_sum {κ : Type*} (s : Finset ι) (t : Finset κ) (x : ι → V) (y : κ → V) :
    B (∑ i ∈ s, x i) (∑ j ∈ t, y j) = ∑ i ∈ s, ∑ j ∈ t, B (x i) (y j) := by
  rw [B.sum_l]; /-> ⊢ ∑ i ∈ s, B.f (x i) (∑ j ∈ t, y j) = ∑ i ∈ s, ∑ j ∈ t, B.f (x i) (y j) -/ simp only [B.sum_r]
def n (x : V) : ℝ := √(B x x)
lemma n0 (x) : 0 ≤ B.n x := Real.sqrt_nonneg _
lemma n_sq (x) : B.n x ^ 2 = B x x := Real.sq_sqrt (B.pos x)
lemma n_le {x} {a : ℝ} (h0 : 0 ≤ a) (h : B x x ≤ a ^ 2) : B.n x ≤ a := Real.sqrt_le_iff.2 ⟨h0, h⟩
lemma n_le_sqrt {x} {a : ℝ} (h : B x x ≤ a) : B.n x ≤ √a := Real.sqrt_le_sqrt h
lemma le_sq {x} {a : ℝ} (h : B.n x ≤ a) : B x x ≤ a ^ 2 := by
  rw [← B.n_sq]; /-> ⊢ B.n x ^ 2 ≤ a ^ 2 -/ exact pow_le_pow_left₀ (B.n0 x) h 2
lemma n_le_of_dual {x} {a : ℝ} (h0 : 0 ≤ a) (h : B x x ≤ a * B.n x) : B.n x ≤ a := by
  rw [← B.n_sq] at h; by_contra! h'; /-> h : B.n x ^ 2 ≤ a * B.n x;  h' : a < B.n x  ⊢ False -/ nlinarith
lemma cs (x y) : |B x y| ≤ B.n x * B.n y := by
  have := discrim_le_zero (a := B x x) (b := 2 * B x y) (c := B y y) fun t => by
    --> t : ℝ  ⊢ 0 ≤ B.f x x * (t * t) + 2 * B.f x y * t + B.f y y
    have := B.pos (t • x + y); simp [B.symm y x] at this; /-> this : 0 ≤ t * (t * B.f x x + B.f x y) + (t * B.f x y + B.f y y) -/ linarith
  --> this : discrim (B.f x x) (2 * B.f x y) (B.f y y) ≤ 0
  rw [n, n, ← Real.sqrt_mul (B.pos x)]; apply Real.abs_le_sqrt; unfold discrim at this; /-> this : (2 * B.f x y) ^ 2 - 4 * B.f x x * B.f y y ≤ 0  ⊢ B.f x y ^ 2 ≤ B.f x x * B.f y y -/ linarith
lemma cs' {x y} {a b : ℝ} (h : B.n x ≤ a) (k : B.n y ≤ b) : |B x y| ≤ a * b :=
  (B.cs x y).trans (mul_le_mul h k (B.n0 _) ((B.n0 _).trans h))
lemma n_add {x y} {a b : ℝ} (h : B.n x ≤ a) (k : B.n y ≤ b) : B.n (x + y) ≤ a + b := by
  apply B.n_le (by linarith [B.n0 x, B.n0 y]); simp [B.symm y x]
  --> ⊢ B.f x x + B.f x y + (B.f x y + B.f y y) ≤ (a + b) ^ 2
  linarith [B.le_sq h, B.le_sq k, le_of_abs_le (B.cs' h k)]
@[simp] lemma n_neg (x) : B.n (-x) = B.n x := by simp [n]
@[simp] lemma n_zero : B.n 0 = 0 := by simp [n]
lemma n_sub {x y} {a b : ℝ} (h : B.n x ≤ a) (k : B.n y ≤ b) : B.n (x - y) ≤ a + b := by
  rw [sub_eq_add_neg]; /-> ⊢ B.n (x + -y) ≤ a + b -/ exact B.n_add h (by simpa)
lemma n_smul (a : ℝ) (x) : B.n (a • x) = |a| * B.n x := by
  rw [n, B.smul_l, B.smul_r, ← mul_assoc, Real.sqrt_mul (mul_self_nonneg a), Real.sqrt_mul_self_eq_abs, n]
lemma n_smul_le (a : ℝ) {x} {b : ℝ} (h : B.n x ≤ b) : B.n (a • x) ≤ |a| * b := by
  rw [n_smul]; /-> ⊢ |a| * B.n x ≤ |a| * b -/ gcongr
lemma n_sum {s : Finset ι} {x : ι → V} {a : ι → ℝ} (h : ∀ i ∈ s, B.n (x i) ≤ a i) :
    B.n (∑ i ∈ s, x i) ≤ ∑ i ∈ s, a i := by
  classical
  induction s using Finset.induction with
  --> h : ∀ i ∈ ∅, B.n (x i) ≤ a i  ⊢ B.n (∑ i ∈ ∅, x i) ≤ ∑ i ∈ ∅, a i
  | empty => simp
  | insert i s hi ih =>
    --> i : ι;  hi : i ∉ s;  ih : (∀ i ∈ s, B.n (x i) ≤ a i) → B.n (∑ i ∈ s, x i) ≤ ∑ i ∈ s, a i
    --> h : ∀ i_1 ∈ insert i s, B.n (x i_1) ≤ a i_1  ⊢ B.n (∑ i ∈ insert i s, x i) ≤ ∑ i ∈ insert i s, a i
    rw [sum_insert hi, sum_insert hi]
    --> ⊢ B.n (x i + ∑ x_1 ∈ s, x x_1) ≤ a i + ∑ x ∈ s, a x
    exact B.n_add (h _ (by simp)) (ih fun j hj => h j (by simp [hj]))
def comp (L : U →ₗ[ℝ] V) : PF U :=
  ⟨fun x y => B (L x) (L y), fun _ _ => B.symm _ _, by simp, by simp, fun _ => B.pos _⟩
lemma comp_apply (L : U →ₗ[ℝ] V) (x y) : B.comp L x y = B (L x) (L y) := rfl
def sum (s : Finset ι) (B : ι → PF V) : PF V :=
  ⟨fun x y => ∑ i ∈ s, B i x y, fun _ _ => sum_congr rfl fun i _ => (B i).symm _ _,
    by simp [sum_add_distrib], by simp [mul_sum], fun _ => sum_nonneg fun i _ => (B i).pos _⟩
lemma sum_apply (s : Finset ι) (B : ι → PF V) (x y) : sum s B x y = ∑ i ∈ s, B i x y := rfl
def plus (C : PF V) : PF V :=
  ⟨fun x y => B x y + C x y, fun x y => by rw [B.symm, C.symm], by intros; simp; ring, by intros; simp; /-> a✝ : ℝ;  x✝ y✝ : V  ⊢ a✝ * B.f x✝ y✝ + a✝ * C.f x✝ y✝ = a✝ * (B.f x✝ y✝ + C.f x✝ y✝) -/ ring,
    fun _ => add_nonneg (B.pos _) (C.pos _)⟩
lemma plus_apply (C : PF V) (x y) : B.plus C x y = B x y + C x y := rfl
def scale (a : ℝ) (h : 0 ≤ a) : PF V :=
  ⟨fun x y => a * B x y, fun x y => by rw [B.symm], by intros; simp; ring, by intros; simp; /-> x✝ y✝ : V  ⊢ a * (a✝ * B.f x✝ y✝) = a✝ * (a * B.f x✝ y✝) -/ ring,
    fun _ => mul_nonneg h (B.pos _)⟩
lemma scale_apply (a h x y) : B.scale a h x y = a * B x y := rfl
/-- The form on families of vectors. -/
def pi (s : Finset ι) : PF (ι → V) := sum s fun i => B.comp (LinearMap.proj i)
lemma pi_apply (s : Finset ι) (x y) : B.pi s x y = ∑ i ∈ s, B (x i) (y i) := rfl
def cx : PF ℂ := ⟨fun x y => (conj x * y).re, by intros; simp; ring, by intros; simp; /-> x✝ y✝ z✝ : ℂ  ⊢ (x✝.re + y✝.re) * z✝.re - (-x✝.im + -y✝.im) * z✝.im = x✝.re * z✝.re + x✝.im * z✝.im + (y✝.re * z✝.re + y✝.im * z✝.im) -/ ring,
  by intros; simp; ring, by intro x; simp; /-> x : ℂ  ⊢ 0 ≤ x.re * x.re + x.im * x.im -/ nlinarith⟩
lemma cx_apply (x y) : cx x y = (conj x * y).re := rfl
end PF

def Psd … (left out)

lemma Psd.cx {n m} (h : Psd n m) (x : ℕ → ℂ) :
    0 ≤ ∑ i ∈ range n, ∑ j ∈ range n, m i j * PF.cx (x i) (x j) := by
  refine (add_nonneg (h fun i => (x i).re) (h fun i => (x i).im)).trans (le_of_eq ?_)
  --> ⊢ ∑ i ∈ range n, ∑ j ∈ range n, (x i).re * m i j * (x j).re + ∑ i ∈ range n, ∑ j ∈ range n, (x i).im * m i j * (x j).im = …
  simp only [← sum_add_distrib]; congr! 2; simp [PF.cx_apply]; /-> a✝¹ : x✝¹ ∈ range n;  a✝ : x✝ ∈ range n  ⊢ (x x✝¹).re * m x✝¹ x✝ * (x x✝).re + (x x✝¹).im * m x✝¹ x✝ * (x x✝).im = m x✝¹ x✝ * ((x x✝¹).re * (x x✝).re + (x x✝¹).im * (x x✝).im) -/ ring

section
variable {E F : Type*} [NormedAddCommGroup E] [NormedSpace ℝ E] [NormedAddCommGroup F] [NormedSpace ℝ F] {ι : Type*}

/-- Continuous functions that decay faster than every exponential. -/
def Dec (f : E → ℂ) : Prop := Continuous f ∧ ∀ a : ℝ, 0 ≤ a → ∃ C, 0 ≤ C ∧ ∀ x, ‖f x‖ ≤ C * Real.exp (-a * ‖x‖)
def Tame (f : E → ℂ) : Prop := Continuous f ∧ ∃ a C : ℝ, 0 ≤ a ∧ 0 ≤ C ∧ ∀ x, ‖f x‖ ≤ C * Real.exp (a * ‖x‖)

lemma Tame.const (c : ℂ) : Tame fun _ : E => c := ⟨continuous_const, 0, ‖c‖, by simp⟩
lemma Dec.tame {f : E → ℂ} (h : Dec f) : Tame f := by
  obtain ⟨C, h0, hC⟩ := h.2 0 le_rfl; /-> C : ℝ;  h0 : 0 ≤ C;  hC : ∀ (x : E), ‖f x‖ ≤ C * Real.exp (-0 * ‖x‖) -/ exact ⟨h.1, 0, C, le_rfl, h0, by simpa using hC⟩
lemma Tame.add {f g : E → ℂ} (h : Tame f) (k : Tame g) : Tame fun x => f x + g x := by
  obtain ⟨h1, a, C, ha, hC, h⟩ := h; obtain ⟨k1, b, K, hb, hK, k⟩ := k
  --> h1 : Continuous f;  a C : ℝ;  ha : 0 ≤ a;  hC : 0 ≤ C;  h : ∀ (x : E), ‖f x‖ ≤ C * Real.exp (a * ‖x‖)
  --> k1 : Continuous g;  b K : ℝ;  hb : 0 ≤ b;  hK : 0 ≤ K;  k : ∀ (x : E), ‖g x‖ ≤ K * Real.exp (b * ‖x‖)
  refine ⟨h1.add k1, a + b, C + K, by positivity, by positivity, fun x => (norm_add_le_of_le (h x) (k x)).trans ?_⟩
  --> x : E  ⊢ C * Real.exp (a * ‖x‖) + K * Real.exp (b * ‖x‖) ≤ (C + K) * Real.exp ((a + b) * ‖x‖)
  rw [add_mul C]; /-> ⊢ C * Real.exp (a * ‖x‖) + K * Real.exp (b * ‖x‖) ≤ C * Real.exp ((a + b) * ‖x‖) + K * Real.exp ((a + b) * ‖x‖) -/ gcongr <;> linarith
lemma Tame.mul {f g : E → ℂ} (h : Tame f) (k : Tame g) : Tame fun x => f x * g x := by
  obtain ⟨h1, a, C, ha, hC, h⟩ := h; obtain ⟨k1, b, K, hb, hK, k⟩ := k
  --> h1 : Continuous f;  a C : ℝ;  ha : 0 ≤ a;  hC : 0 ≤ C;  h : ∀ (x : E), ‖f x‖ ≤ C * Real.exp (a * ‖x‖)
  --> k1 : Continuous g;  b K : ℝ;  hb : 0 ≤ b;  hK : 0 ≤ K;  k : ∀ (x : E), ‖g x‖ ≤ K * Real.exp (b * ‖x‖)
  refine ⟨h1.mul k1, a + b, C * K, by positivity, by positivity, fun x => (norm_mul_le_of_le (h x) (k x)).trans (le_of_eq ?_)⟩
  --> x : E  ⊢ C * Real.exp (a * ‖x‖) * (K * Real.exp (b * ‖x‖)) = C * K * Real.exp ((a + b) * ‖x‖)
  rw [add_mul, Real.exp_add]; /-> ⊢ C * Real.exp (a * ‖x‖) * (K * Real.exp (b * ‖x‖)) = C * K * (Real.exp (a * ‖x‖) * Real.exp (b * ‖x‖)) -/ ring
lemma Tame.sub {f g : E → ℂ} (h : Tame f) (k : Tame g) : Tame fun x => f x - g x := by
  simpa [sub_eq_add_neg] using h.add ((Tame.const (-1)).mul k)
lemma Tame.pow {f : E → ℂ} (h : Tame f) (n : ℕ) : Tame fun x => f x ^ n := by
  induction n with
  --> ⊢ Tame fun x => f x ^ 0
  | zero => simpa using Tame.const 1
  --> ih : Tame fun x => f x ^ n  ⊢ Tame fun x => f x ^ (n + 1)
  | succ n ih => simpa [pow_succ] using ih.mul h
lemma Tame.cj {f : E → ℂ} (h : Tame f) : Tame fun x => conj (f x) :=
  ⟨Complex.continuous_conj.comp h.1, by simpa using h.2⟩
lemma Tame.lin {f : E → ℂ} (h : Continuous f) (a b : ℝ) (ha : 0 ≤ a) (hb : 0 ≤ b) (k : ∀ x, ‖f x‖ ≤ a * ‖x‖ + b) : Tame f :=
  ⟨h, 1, a + b, zero_le_one, by positivity, fun x => (k x).trans (by
    --> ⊢ a * ‖x‖ + b ≤ (a + b) * Real.exp (1 * ‖x‖)
    have := Real.add_one_le_exp ‖x‖; rw [one_mul]; /-> this : ‖x‖ + 1 ≤ Real.exp ‖x‖  ⊢ a * ‖x‖ + b ≤ (a + b) * Real.exp ‖x‖ -/ nlinarith [norm_nonneg x])⟩
lemma Tame.clm (L : E →L[ℝ] ℂ) : Tame fun x => L x :=
  Tame.lin L.continuous ‖L‖ 0 (norm_nonneg _) le_rfl (by simpa using L.le_opNorm)
lemma Tame.dist (L : E →L[ℝ] F) (c : F) : Tame fun x => ((‖L x - c‖ : ℝ) : ℂ) :=
  Tame.lin (by fun_prop) ‖L‖ ‖c‖ (norm_nonneg _) (norm_nonneg _) fun x => by
    --> ⊢ ‖↑‖L x - c‖‖ ≤ ‖L‖ * ‖x‖ + ‖c‖
    simpa using norm_sub_le_of_le (L.le_opNorm x) (le_refl ‖c‖)
lemma Tame.dec {f g : E → ℂ} (h : Tame f) (k : Dec g) : Dec fun x => f x * g x := by
  obtain ⟨h1, a, C, ha, hC, h⟩ := h
  --> h1 : Continuous f;  a C : ℝ;  ha : 0 ≤ a;  hC : 0 ≤ C;  h : ∀ (x : E), ‖f x‖ ≤ C * Real.exp (a * ‖x‖)
  refine ⟨h1.mul k.1, fun b hb => ?_⟩
  --> b : ℝ;  hb : 0 ≤ b  ⊢ ∃ C, 0 ≤ C ∧ ∀ (x : E), ‖(fun x => f x * g x) x‖ ≤ C * Real.exp (-b * ‖x‖)
  obtain ⟨K, hK, k⟩ := k.2 (a + b) (by positivity)
  --> K : ℝ;  hK : 0 ≤ K;  k : ∀ (x : E), ‖g x‖ ≤ K * Real.exp (-(a + b) * ‖x‖)
  refine ⟨C * K, by positivity, fun x => (norm_mul_le_of_le (h x) (k x)).trans (le_of_eq ?_)⟩
  --> x : E  ⊢ C * Real.exp (a * ‖x‖) * (K * Real.exp (-(a + b) * ‖x‖)) = C * K * Real.exp (-b * ‖x‖)
  rw [mul_mul_mul_comm, ← Real.exp_add]; /-> ⊢ C * K * Real.exp (a * ‖x‖ + -(a + b) * ‖x‖) = C * K * Real.exp (-b * ‖x‖) -/ ring_nf
lemma Dec.add {f g : E → ℂ} (h : Dec f) (k : Dec g) : Dec fun x => f x + g x := by
  refine ⟨h.1.add k.1, fun a ha => ?_⟩
  --> a : ℝ;  ha : 0 ≤ a  ⊢ ∃ C, 0 ≤ C ∧ ∀ (x : E), ‖(fun x => f x + g x) x‖ ≤ C * Real.exp (-a * ‖x‖)
  obtain ⟨C, hC, h⟩ := h.2 a ha; obtain ⟨K, hK, k⟩ := k.2 a ha
  --> C : ℝ;  hC : 0 ≤ C;  h : ∀ (x : E), ‖f x‖ ≤ C * Real.exp (-a * ‖x‖);  K : ℝ;  hK : 0 ≤ K
  --> k : ∀ (x : E), ‖g x‖ ≤ K * Real.exp (-a * ‖x‖)
  exact ⟨C + K, by positivity, fun x => (norm_add_le_of_le (h x) (k x)).trans (by linarith)⟩
lemma Dec.cj {f : E → ℂ} (h : Dec f) : Dec fun x => conj (f x) :=
  ⟨Complex.continuous_conj.comp h.1, by simpa using h.2⟩
lemma Dec.comp {f : F → ℂ} (h : Dec f) {g : E → F} (hg : Continuous g) {K : ℝ} (hK : 0 ≤ K)
    (k : ∀ x, ‖x‖ ≤ K * ‖g x‖) : Dec fun x => f (g x) := by
  refine ⟨h.1.comp hg, fun a ha => ?_⟩
  --> a : ℝ;  ha : 0 ≤ a  ⊢ ∃ C, 0 ≤ C ∧ ∀ (x : E), ‖(fun x => f (g x)) x‖ ≤ C * Real.exp (-a * ‖x‖)
  obtain ⟨C, hC, h⟩ := h.2 (a * K) (by positivity)
  --> C : ℝ;  hC : 0 ≤ C;  h : ∀ (x : F), ‖f x‖ ≤ C * Real.exp (-(a * K) * ‖x‖)
  refine ⟨C, hC, fun x => (h _).trans ?_⟩
  --> x : E  ⊢ C * Real.exp (-(a * K) * ‖g x‖) ≤ C * Real.exp (-a * ‖x‖)
  gcongr C * Real.exp ?_; /-> ⊢ -(a * K) * ‖g x‖ ≤ -a * ‖x‖ -/ nlinarith [k x]
lemma Dec.of_compact {f : E → ℂ} (h : Continuous f) (k : HasCompactSupport f) : Dec f := by
  refine ⟨h, fun a _ => ?_⟩
  --> a : ℝ;  x✝ : 0 ≤ a  ⊢ ∃ C, 0 ≤ C ∧ ∀ (x : E), ‖f x‖ ≤ C * Real.exp (-a * ‖x‖)
  obtain ⟨C, hC⟩ := (show Continuous fun x => ‖f x‖ * Real.exp (a * ‖x‖) by fun_prop).bounded_above_of_compact_support k.norm.mul_right
  --> C : ℝ;  hC : ∀ (x : E), ‖‖f x‖ * Real.exp (a * ‖x‖)‖ ≤ C
  refine ⟨C, (norm_nonneg _).trans (hC 0), fun x => ?_⟩
  --> x : E
  rw [neg_mul, Real.exp_neg, le_mul_inv_iff₀ (Real.exp_pos _)]; /-> ⊢ ‖f x‖ * Real.exp (a * ‖x‖) ≤ C -/ exact le_of_abs_le (hC x)

structure D (E : Type*) [NormedAddCommGroup E] where
  f : E → ℂ
  dec : Dec f
instance : CoeFun (D E) fun _ => E → ℂ := ⟨D.f⟩
@[ext] lemma D.ext {f g : D E} (h : ∀ x, f x = g x) : f = g := by
  cases f; cases g; congr; exact funext h
@[fun_prop] lemma D.cont (f : D E) : Continuous f.f := f.dec.1
instance : Zero (D E) := ⟨⟨fun _ => 0, continuous_const, fun _ _ => ⟨0, by simp⟩⟩⟩
instance : Add (D E) := ⟨fun f g => ⟨fun x => f x + g x, f.2.add g.2⟩⟩
instance : Neg (D E) := ⟨fun f => ⟨fun x => -f x, by simpa using (Tame.const (-1)).dec f.2⟩⟩
instance : SMul ℝ (D E) := ⟨fun a f => ⟨fun x => a * f x, (Tame.const _).dec f.2⟩⟩
@[simp] lemma D.zero_ap (x) : (0 : D E) x = 0 := rfl
@[simp] lemma D.add_ap (f g : D E) (x) : (f + g) x = f x + g x := rfl
@[simp] lemma D.neg_ap (f : D E) (x) : (-f) x = -f x := rfl
@[simp] lemma D.smul_ap (a : ℝ) (f : D E) (x) : (a • f) x = a * f x := rfl
instance : AddCommGroup (D E) where
  add_assoc _ _ _ := by ext; simp [add_assoc]
  zero_add _ := by ext; simp
  add_zero _ := by ext; simp
  nsmul := nsmulRec
  zsmul := zsmulRec
  neg_add_cancel _ := by ext; simp
  add_comm _ _ := by ext; simp [add_comm]
instance : Module ℝ (D E) where
  one_smul _ := by ext; simp
  mul_smul _ _ _ := by ext; simp [mul_assoc]
  smul_zero _ := by ext; simp
  smul_add _ _ _ := by ext; simp [mul_add]
  add_smul _ _ _ := by ext; simp [add_mul]
  zero_smul _ := by ext; simp
@[simp] lemma D.sub_ap (f g : D E) (x) : (f - g) x = f x - g x := by simp [sub_eq_add_neg]
@[simp] lemma D.sum_ap (s : Finset ι) (f : ι → D E) (x) : (∑ i ∈ s, f i) x = ∑ i ∈ s, f i x := by
  classical induction s using Finset.induction <;> simp [*]

def mulT (g : E → ℂ) (h : Tame g) : D E →ₗ[ℝ] D E where
  toFun f := ⟨fun x => g x * f x, h.dec f.2⟩
  map_add' _ _ := by ext; /-> x✝ : E  ⊢ { f := fun x => g x * (x✝² + x✝¹).f x, dec := ⋯ }.f x✝ = ({ f := fun x => g x * x✝².f x, dec := ⋯ } + { f := fun x => g x * x✝¹.f x, dec := ⋯ }).f x✝ -/ simp [mul_add]
  map_smul' _ _ := by ext; simp; /-> x✝ : E  ⊢ g x✝ * (↑x✝² * x✝¹.f x✝) = ↑x✝² * (g x✝ * x✝¹.f x✝) -/ ring
@[simp] lemma mulT_ap (g : E → ℂ) (h f x) : mulT g h f x = g x * f x := rfl
def cmul (c : ℂ) : D E →ₗ[ℝ] D E := mulT _ (Tame.const c)
@[simp] lemma cmul_ap (c) (f : D E) (x) : cmul c f x = c * f x := rfl
def cj : D E →ₗ[ℝ] D E where
  toFun f := ⟨fun x => conj (f x), f.2.cj⟩
  map_add' _ _ := by ext; /-> x✝ : E  ⊢ { f := fun x => (starRingEnd ℂ) ((x✝² + x✝¹).f x), dec := ⋯ }.f x✝ = ({ f := fun x => (starRingEnd ℂ) (x✝².f x), dec := ⋯ } + { f := fun x => (starRingEnd ℂ) (x✝¹.f x), dec := ⋯ }).f x✝ -/ simp
  map_smul' _ _ := by ext; /-> x✝ : E  ⊢ { f := fun x => (starRingEnd ℂ) ((x✝² • x✝¹).f x), dec := ⋯ }.f x✝ = ((RingHom.id ℝ) x✝² • { f := fun x => (starRingEnd ℂ) (x✝¹.f x), dec := ⋯ }).f x✝ -/ simp
@[simp] lemma cj_ap (f : D E) (x) : cj f x = conj (f x) := rfl
def pull (L : E ≃L[ℝ] F) : D F →ₗ[ℝ] D E where
  toFun f := ⟨fun x => f (L x), f.2.comp L.continuous (norm_nonneg (L.symm : F →L[ℝ] E)) fun x => by
    --> ⊢ ‖x‖ ≤ ‖↑L.symm‖ * ‖L x‖
    simpa using (L.symm : F →L[ℝ] E).le_opNorm (L x)⟩
  map_add' _ _ := rfl
  map_smul' _ _ := rfl
@[simp] lemma pull_ap (L : E ≃L[ℝ] F) (f x) : pull L f x = f (L x) := rfl

lemma Dec.tens {f : E → ℂ} {g : F → ℂ} (h : Dec f) (k : Dec g) : Dec fun x : E × F => f x.1 * g x.2 := by
  refine ⟨(h.1.comp continuous_fst).mul (k.1.comp continuous_snd), fun a ha => ?_⟩
  --> a : ℝ;  ha : 0 ≤ a
  --> ⊢ ∃ C, 0 ≤ C ∧ ∀ (x : E × F), ‖(fun x => f x.1 * g x.2) x‖ ≤ C * Real.exp (-a * ‖x‖)
  obtain ⟨C, hC, h⟩ := h.2 a ha; obtain ⟨K, hK, k⟩ := k.2 a ha
  --> C : ℝ;  hC : 0 ≤ C;  h : ∀ (x : E), ‖f x‖ ≤ C * Real.exp (-a * ‖x‖);  K : ℝ;  hK : 0 ≤ K
  --> k : ∀ (x : F), ‖g x‖ ≤ K * Real.exp (-a * ‖x‖)
  refine ⟨C * K, by positivity, fun x => (norm_mul_le_of_le (h _) (k _)).trans ?_⟩
  --> x : E × F  ⊢ C * Real.exp (-a * ‖x.1‖) * (K * Real.exp (-a * ‖x.2‖)) ≤ C * K * Real.exp (-a * ‖x‖)
  rw [mul_mul_mul_comm, ← Real.exp_add]; gcongr
  --> ⊢ -a * ‖x.1‖ + -a * ‖x.2‖ ≤ -a * ‖x‖
  have : ‖x‖ ≤ ‖x.1‖ + ‖x.2‖ := by simp [Prod.norm_def]
  nlinarith
def tens (f : D E) (g : D F) : D (E × F) := ⟨fun x => f x.1 * g x.2, f.2.tens g.2⟩
infixl:75 " ⊠ " => tens
@[simp] lemma tens_ap (f : D E) (g : D F) (x) : (f ⊠ g) x = f x.1 * g x.2 := rfl
lemma add_tens (f f' : D E) (g : D F) : (f + f') ⊠ g = f ⊠ g + f' ⊠ g := by ext; simp; /-> x✝ : E × F  ⊢ (f.f x✝.1 + f'.f x✝.1) * g.f x✝.2 = f.f x✝.1 * g.f x✝.2 + f'.f x✝.1 * g.f x✝.2 -/ ring
lemma tens_add (f : D E) (g g' : D F) : f ⊠ (g + g') = f ⊠ g + f ⊠ g' := by ext; simp; /-> x✝ : E × F  ⊢ f.f x✝.1 * (g.f x✝.2 + g'.f x✝.2) = f.f x✝.1 * g.f x✝.2 + f.f x✝.1 * g'.f x✝.2 -/ ring
lemma sub_tens (f f' : D E) (g : D F) : (f - f') ⊠ g = f ⊠ g - f' ⊠ g := by ext; simp; /-> x✝ : E × F  ⊢ (f.f x✝.1 - f'.f x✝.1) * g.f x✝.2 = f.f x✝.1 * g.f x✝.2 - f'.f x✝.1 * g.f x✝.2 -/ ring
lemma tens_sub (f : D E) (g g' : D F) : f ⊠ (g - g') = f ⊠ g - f ⊠ g' := by ext; simp; /-> x✝ : E × F  ⊢ f.f x✝.1 * (g.f x✝.2 - g'.f x✝.2) = f.f x✝.1 * g.f x✝.2 - f.f x✝.1 * g'.f x✝.2 -/ ring
lemma smul_tens (a : ℝ) (f : D E) (g : D F) : (a • f) ⊠ g = a • (f ⊠ g) := by ext; simp; /-> x✝ : E × F  ⊢ ↑a * f.f x✝.1 * g.f x✝.2 = ↑a * (f.f x✝.1 * g.f x✝.2) -/ ring
lemma tens_smul (a : ℝ) (f : D E) (g : D F) : f ⊠ (a • g) = a • (f ⊠ g) := by ext; simp; /-> x✝ : E × F  ⊢ f.f x✝.1 * (↑a * g.f x✝.2) = ↑a * (f.f x✝.1 * g.f x✝.2) -/ ring
lemma sum_tens (s : Finset ι) (f : ι → D E) (g : D F) : (∑ i ∈ s, f i) ⊠ g = ∑ i ∈ s, f i ⊠ g := by
  ext; /-> x✝ : E × F  ⊢ ((∑ i ∈ s, f i) ⊠ g).f x✝ = (∑ i ∈ s, f i ⊠ g).f x✝ -/ simp [sum_mul]
lemma tens_sum (s : Finset ι) (f : D E) (g : ι → D F) : f ⊠ (∑ i ∈ s, g i) = ∑ i ∈ s, f ⊠ g i := by
  ext; /-> x✝ : E × F  ⊢ (f ⊠ ∑ i ∈ s, g i).f x✝ = (∑ i ∈ s, f ⊠ g i).f x✝ -/ simp [mul_sum]
def sl (f : D (E × F)) (y : F) : D E :=
  ⟨fun x => f (x, y), f.2.comp (by fun_prop) zero_le_one (by simp)⟩
@[simp] lemma sl_ap (f : D (E × F)) (y x) : sl f y x = f (x, y) := rfl
def sw : D (E × F) →ₗ[ℝ] D (F × E) := pull (ContinuousLinearEquiv.prodComm ℝ F E)
@[simp] lemma sw_ap (f : D (E × F)) (x) : sw f x = f (x.2, x.1) := rfl
@[simp] lemma sw_sw (f : D (E × F)) : sw (sw f) = f := rfl
lemma sw_tens (f : D E) (g : D F) : sw (f ⊠ g) = g ⊠ f := by ext; /-> x✝ : F × E  ⊢ (sw (f ⊠ g)).f x✝ = (g ⊠ f).f x✝ -/ simp [mul_comm]
lemma Dec.split {f : E × F → ℂ} (h : Dec f) {a b : ℝ} (ha : 0 ≤ a) (hb : 0 ≤ b) :
    ∃ C, 0 ≤ C ∧ ∀ x y, ‖f (x, y)‖ ≤ C * Real.exp (-b * ‖y‖) * Real.exp (-a * ‖x‖) := by
  obtain ⟨C, hC, h⟩ := h.2 (a + b) (by positivity)
  --> C : ℝ;  hC : 0 ≤ C;  h : ∀ (x : E × F), ‖f x‖ ≤ C * Real.exp (-(a + b) * ‖x‖)
  refine ⟨C, hC, fun x y => (h _).trans ?_⟩
  --> x : E;  y : F  ⊢ C * Real.exp (-(a + b) * ‖(x, y)‖) ≤ C * Real.exp (-b * ‖y‖) * Real.exp (-a * ‖x‖)
  rw [mul_assoc, ← Real.exp_add]; gcongr
  --> ⊢ -(a + b) * ‖(x, y)‖ ≤ -b * ‖y‖ + -a * ‖x‖
  have h1 : ‖x‖ ≤ ‖(x, y)‖ := by simp
  have h2 : ‖y‖ ≤ ‖(x, y)‖ := by simp
  nlinarith

/-- Smooth functions whose first derivatives decay. -/
def Sm (E : Type*) [NormedAddCommGroup E] [NormedSpace ℝ E] : Submodule ℝ (D E) where
  carrier := {f | ContDiff ℝ (⊤ : ℕ∞) f.f ∧ ∀ v, ∃ g : D E, ∀ x, HasDerivAt (fun t : ℝ => f (x + t • v)) (g x) 0}
  zero_mem' := ⟨contDiff_const, fun _ => ⟨0, fun _ => hasDerivAt_const _ _⟩⟩
  add_mem' := fun h k => ⟨h.1.add k.1, fun v => by
    --> ⊢ ∃ g, ∀ (x : E), HasDerivAt (fun t => (a✝ + b✝).f (x + t • v)) (g.f x) 0
    obtain ⟨a, ha⟩ := h.2 v; obtain ⟨b, hb⟩ := k.2 v; /-> a : D E;  ha : ∀ (x : E), HasDerivAt (fun t => a✝.f (x + t • v)) (a.f x) 0;  b : D E;  hb : ∀ (x : E), HasDerivAt (fun t => b✝.f (x + t • v)) (b.f x) 0 -/ exact ⟨a + b, fun x => (ha x).add (hb x)⟩⟩
  smul_mem' := fun c _ h => ⟨contDiff_const.mul h.1, fun v => by
    --> ⊢ ∃ g, ∀ (x : E), HasDerivAt (fun t => (c • x✝).f (x + t • v)) (g.f x) 0
    obtain ⟨a, ha⟩ := h.2 v; /-> a : D E;  ha : ∀ (x : E), HasDerivAt (fun t => x✝.f (x + t • v)) (a.f x) 0 -/ exact ⟨c • a, fun x => (ha x).const_mul _⟩⟩

lemma exists_der (v : E) : ∃ L : D E →ₗ[ℝ] D E, ∀ f ∈ Sm E, ∀ x, HasDerivAt (fun t : ℝ => f (x + t • v)) (L f x) 0 := by
  choose g hg using fun f : Sm E => f.2.2 v
  --> g : ↥(Sm E) → D E
  --> hg : ∀ (f : ↥(Sm E)) (x : E), HasDerivAt (fun t => (↑f).f (x + t • v)) ((g f).f x) 0
  obtain ⟨L, hL⟩ := LinearMap.exists_extend (K := ℝ) (p := Sm E)
    ⟨⟨g, fun a b => D.ext fun x => (hg _ x).unique ((hg a x).add (hg b x))⟩,
      fun c a => D.ext fun x => (hg _ x).unique ((hg a x).const_mul _)⟩
  --> L : D E →ₗ[ℝ] D E;  hL : L ∘ₗ (Sm E).subtype = { toFun := g, map_add' := ⋯, map_smul' := ⋯ }
  refine ⟨L, fun f hf x => ?_⟩
  --> f : D E;  hf : f ∈ Sm E;  x : E
  have : L f = g ⟨f, hf⟩ := LinearMap.congr_fun hL ⟨f, hf⟩
  rw [this]; /-> ⊢ HasDerivAt (fun t => f.f (x + t • v)) ((g ⟨f, hf⟩).f x) 0 -/ exact hg ⟨f, hf⟩ x
def der (v : E) : D E →ₗ[ℝ] D E := (exists_der v).choose
lemma der_spec {f : D E} (h : f ∈ Sm E) (v x) : HasDerivAt (fun t : ℝ => f (x + t • v)) (der v f x) 0 :=
  (exists_der v).choose_spec f h x
lemma der_fderiv {f : D E} (h : f ∈ Sm E) (v x) : der v f x = fderiv ℝ f.f x v :=
  (der_spec h v x).unique ((h.1.differentiable (by simp) x).hasFDerivAt.hasLineDerivAt v)
lemma sm_of {f : D E} (g : E → D E) (h : ContDiff ℝ (⊤ : ℕ∞) f.f)
    (k : ∀ v x, HasDerivAt (fun t : ℝ => f (x + t • v)) (g v x) 0) : f ∈ Sm E ∧ ∀ v, der v f = g v :=
  have s : f ∈ Sm E := ⟨h, fun v => ⟨g v, k v⟩⟩
  ⟨s, fun v => D.ext fun x => (der_spec s v x).unique (k v x)⟩
lemma sm_pull (L : E ≃L[ℝ] F) {f : D F} (h : f ∈ Sm F) :
    pull L f ∈ Sm E ∧ ∀ v, der v (pull L f) = pull L (der (L v) f) :=
  sm_of _ (h.1.comp L.contDiff) fun v x => by simpa using der_spec h (L v) (L x)
lemma sm_sw {f : D (E × F)} (h : f ∈ Sm _) : sw f ∈ Sm _ := (sm_pull _ h).1
lemma sm_cmul (c : ℂ) {f : D E} (h : f ∈ Sm E) : cmul c f ∈ Sm E ∧ ∀ v, der v (cmul c f) = cmul c (der v f) :=
  sm_of _ (contDiff_const.mul h.1) fun v x => (der_spec h v x).const_mul c
lemma sm_tens {f : D E} {g : D F} (h : f ∈ Sm E) (k : g ∈ Sm F) :
    f ⊠ g ∈ Sm _ ∧ ∀ v, der v (f ⊠ g) = der v.1 f ⊠ g + f ⊠ der v.2 g :=
  sm_of _ ((h.1.comp contDiff_fst).mul (k.1.comp contDiff_snd)) fun v x => by
    --> ⊢ HasDerivAt (fun t => (f ⊠ g).f (x + t • v)) (((der v.1) f ⊠ g + f ⊠ (der v.2) g).f x) 0
    simpa using (der_spec h v.1 x.1).fun_mul (der_spec k v.2 x.2)
lemma sm_sl {f : D (E × F)} (h : f ∈ Sm _) (y : F) : sl f y ∈ Sm E ∧ ∀ v, der v (sl f y) = sl (der (v, 0) f) y :=
  sm_of _ (h.1.comp (contDiff_id.prodMk contDiff_const)) fun v x => by simpa using der_spec h (v, 0) (x, y)
lemma exists_smP : ∃ L : D E →ₗ[ℝ] D E, (∀ f, L f ∈ Sm E) ∧ ∀ f ∈ Sm E, L f = f := by
  obtain ⟨L, hL⟩ := LinearMap.exists_extend (K := ℝ) (p := Sm E) LinearMap.id
  --> L : D E →ₗ[ℝ] ↥(Sm E);  hL : L ∘ₗ (Sm E).subtype = LinearMap.id
  exact ⟨(Sm E).subtype ∘ₗ L, fun f => (L f).2, fun f hf => congrArg Subtype.val (LinearMap.congr_fun hL ⟨f, hf⟩)⟩
end

end QC
end

open MeasureTheory
noncomputable section
open Finset ComplexConjugate
namespace QC
section
variable {E F : Type*} [NormedAddCommGroup E] [NormedSpace ℝ E] [NormedAddCommGroup F] [NormedSpace ℝ F] {ι : Type*}
  [MeasureSpace E] [FiniteDimensional ℝ E] [BorelSpace E] [(volume : Measure E).IsAddHaarMeasure]
  [MeasureSpace F] [FiniteDimensional ℝ F] [BorelSpace F] [(volume : Measure F).IsAddHaarMeasure]

instance : (volume : Measure (E × F)).IsAddHaarMeasure := Measure.prod.instIsAddHaarMeasure _ _

lemma int_exp : Integrable fun x : E => Real.exp (-1 * ‖x‖) := by
  set n := Module.finrank ℝ E + 1
  refine ((integrable_one_add_norm (E := E) (μ := volume) (r := n) (by simp [n])).const_mul (n.factorial * Real.exp 1)).mono'
    (by fun_prop) (.of_forall fun x => ?_)
  --> x : E  ⊢ ‖Real.exp (-1 * ‖x‖)‖ ≤ ↑n.factorial * Real.exp 1 * (1 + ‖x‖) ^ (-↑n)
  have := Real.pow_div_factorial_le_exp (1 + ‖x‖) (by positivity) n
  --> this : (1 + ‖x‖) ^ n / ↑n.factorial ≤ Real.exp (1 + ‖x‖)
  rw [div_le_iff₀ (by positivity), Real.exp_add] at this
  --> this : (1 + ‖x‖) ^ n ≤ Real.exp 1 * Real.exp ‖x‖ * ↑n.factorial
  rw [Real.rpow_neg (by positivity), Real.rpow_natCast, Real.norm_of_nonneg (by positivity), neg_one_mul, Real.exp_neg]
  --> ⊢ (Real.exp ‖x‖)⁻¹ ≤ ↑n.factorial * Real.exp 1 * ((1 + ‖x‖) ^ n)⁻¹
  field_simp; /-> ⊢ (1 + ‖x‖) ^ n ≤ Real.exp ‖x‖ * ↑n.factorial * Real.exp 1 -/ linarith
lemma Dec.int {f : E → ℂ} (h : Dec f) : Integrable f := by
  obtain ⟨C, -, hC⟩ := h.2 1 zero_le_one
  --> C : ℝ;  hC : ∀ (x : E), ‖f x‖ ≤ C * Real.exp (-1 * ‖x‖)
  exact (int_exp.const_mul C).mono' h.1.aestronglyMeasurable (.of_forall hC)

structure Wt (E : Type*) [NormedAddCommGroup E] [MeasureSpace E] where
  w : E → ℝ
  pos : ∀ x, 0 ≤ w x
  meas : Measurable w
  int : ∃ a : ℝ, 0 ≤ a ∧ Integrable fun x => w x * Real.exp (-a * ‖x‖)

def Wt.tame (w : E → ℝ) (h : ∀ x, 0 ≤ w x) (k : Tame fun x => (w x : ℂ)) : Wt E :=
  have c : Continuous w := Complex.continuous_re.comp k.1
  ⟨w, h, c.measurable, by
    --> ⊢ ∃ a, 0 ≤ a ∧ Integrable (fun x => w x * Real.exp (-a * ‖x‖)) volume
    obtain ⟨a, C, ha, hC, k⟩ := k.2
    --> a C : ℝ;  ha : 0 ≤ a;  hC : 0 ≤ C;  k : ∀ (x : E), ‖(fun x => ↑(w x)) x‖ ≤ C * Real.exp (a * ‖x‖)
    refine ⟨a + 1, by positivity, (int_exp.const_mul C).mono' (by fun_prop) (.of_forall fun x => ?_)⟩
    --> x : E  ⊢ ‖w x * Real.exp (-(a + 1) * ‖x‖)‖ ≤ C * Real.exp (-1 * ‖x‖)
    have := k x
    --> this : ‖(fun x => ↑(w x)) x‖ ≤ C * Real.exp (a * ‖x‖)
    rw [Complex.norm_real] at this
    --> this : ‖w x‖ ≤ C * Real.exp (a * ‖x‖)
    refine (norm_mul_le_of_le this le_rfl).trans (le_of_eq ?_)
    --> ⊢ C * Real.exp (a * ‖x‖) * ‖Real.exp (-(a + 1) * ‖x‖)‖ = C * Real.exp (-1 * ‖x‖)
    rw [Real.norm_of_nonneg (by positivity), mul_assoc, ← Real.exp_add]; /-> ⊢ C * Real.exp (a * ‖x‖ + -(a + 1) * ‖x‖) = C * Real.exp (-1 * ‖x‖) -/ ring_nf⟩
def W1 : Wt E := Wt.tame (fun _ => 1) (by simp) (Tame.const _)
def Wt.fst (W : Wt E) : Wt (E × F) := ⟨fun x => W.w x.1, fun _ => W.pos _, W.meas.comp measurable_fst, by
  --> ⊢ ∃ a, 0 ≤ a ∧ Integrable (fun x => W.w x.1 * Real.exp (-a * ‖x‖)) volume
  obtain ⟨a, ha, h⟩ := W.int
  --> a : ℝ;  ha : 0 ≤ a;  h : Integrable (fun x => W.w x * Real.exp (-a * ‖x‖)) volume
  have := W.meas
  --> this : Measurable W.w
  refine ⟨a + 1, by positivity, (h.mul_prod (int_exp (E := F))).mono' (by fun_prop) (.of_forall fun x => ?_)⟩
  --> x : E × F
  --> ⊢ ‖W.w x.1 * Real.exp (-(a + 1) * ‖x‖)‖ ≤ W.w x.1 * Real.exp (-a * ‖x.1‖) * Real.exp (-1 * ‖x.2‖)
  have := W.pos x.1
  --> this : 0 ≤ W.w x.1
  rw [Real.norm_of_nonneg (by positivity), mul_assoc, ← Real.exp_add]; gcongr
  --> ⊢ -(a + 1) * ‖x‖ ≤ -a * ‖x.1‖ + -1 * ‖x.2‖
  nlinarith [norm_fst_le x, norm_snd_le x]⟩
def Wt.comp (W : Wt F) (L : E ≃L[ℝ] F) (m : MeasurePreserving L) : Wt E :=
  ⟨fun x => W.w (L x), fun _ => W.pos _, W.meas.comp m.measurable, by
  --> ⊢ ∃ a, 0 ≤ a ∧ Integrable (fun x => W.w (L x) * Real.exp (-a * ‖x‖)) volume
  obtain ⟨a, ha, h⟩ := W.int
  --> a : ℝ;  ha : 0 ≤ a;  h : Integrable (fun x => W.w x * Real.exp (-a * ‖x‖)) volume
  have := W.meas
  --> this : Measurable W.w
  refine ⟨a * ‖(L : E →L[ℝ] F)‖, by positivity, (m.integrable_comp_of_integrable h).mono' ((W.meas.comp m.measurable).mul (by fun_prop)).aestronglyMeasurable (.of_forall fun x => ?_)⟩
  --> x : E  ⊢ ‖W.w (L x) * Real.exp (-(a * ‖↑L‖) * ‖x‖)‖ ≤ ((fun x => W.w x * Real.exp (-a * ‖x‖)) ∘ ⇑L) x
  have := W.pos (L x)
  --> this : 0 ≤ W.w (L x)
  rw [Real.norm_of_nonneg (by positivity), Function.comp]; gcongr _ * Real.exp ?_
  --> ⊢ -(a * ‖↑L‖) * ‖x‖ ≤ -a * ‖L x‖
  have : ‖L x‖ ≤ _ := (L : E →L[ℝ] F).le_opNorm x
  --> this : ‖L x‖ ≤ ‖↑L‖ * ‖x‖
  nlinarith⟩
@[simp] lemma Wt.tame_w (w : E → ℝ) (h k) : (Wt.tame w h k).w = w := rfl
@[simp] lemma W1_w (x : E) : W1.w x = 1 := rfl
@[simp] lemma Wt.fst_w (W : Wt E) (x : E × F) : W.fst.w x = W.w x.1 := rfl
@[simp] lemma Wt.comp_w (W : Wt F) (L : E ≃L[ℝ] F) (m x) : (W.comp L m).w x = W.w (L x) := rfl
lemma Wt.integ (W : Wt E) {f : E → ℂ} (h : Dec f) : Integrable fun x => (W.w x : ℂ) * f x := by
  obtain ⟨a, ha, k⟩ := W.int
  --> a : ℝ;  ha : 0 ≤ a;  k : Integrable (fun x => W.w x * Real.exp (-a * ‖x‖)) volume
  obtain ⟨C, -, hC⟩ := h.2 a ha
  --> C : ℝ;  hC : ∀ (x : E), ‖f x‖ ≤ C * Real.exp (-a * ‖x‖)
  have := W.meas; have := h.1
  --> this✝ : Measurable W.w;  this : Continuous f
  refine (k.const_mul C).mono' (by fun_prop) (.of_forall fun x => ?_)
  --> x : E  ⊢ ‖↑(W.w x) * f x‖ ≤ C * (W.w x * Real.exp (-a * ‖x‖))
  rw [norm_mul, Complex.norm_of_nonneg (W.pos x)]; /-> ⊢ W.w x * ‖f x‖ ≤ C * (W.w x * Real.exp (-a * ‖x‖)) -/ nlinarith [hC x, W.pos x]
lemma D.dec2 (f g : D E) : Dec fun x => conj (f x) * g x := f.2.tame.cj.dec g.2

def Wt.ip (W : Wt E) (f g : D E) : ℂ := ∫ x, (W.w x : ℂ) * (conj (f x) * g x)
namespace Wt
variable (W : Wt E)
lemma ip_conj (f g) : conj (W.ip f g) = W.ip g f := by
  rw [ip, ← integral_conj]; congr 1; ext x; /-> x : E  ⊢ (starRingEnd ℂ) (↑(W.w x) * ((starRingEnd ℂ) (f.f x) * g.f x)) = ↑(W.w x) * ((starRingEnd ℂ) (g.f x) * f.f x) -/ simp [mul_comm]
@[simp] lemma ip_add_r (f g h) : W.ip f (g + h) = W.ip f g + W.ip f h := by
  simp only [ip, D.add_ap, mul_add]; /-> ⊢ ∫ (x : E), ↑(W.w x) * ((starRingEnd ℂ) (f.f x) * g.f x) + ↑(W.w x) * ((starRingEnd ℂ) (f.f x) * h.f x) = (∫ (x : E), ↑(W.w x) * ((starRingEnd ℂ) (f.f x) * g.f x)) + ∫ (x : E), ↑(W.w x) * ((starRingEnd ℂ) (f.f x) * h.f x) -/ exact integral_add (W.integ (f.dec2 g)) (W.integ (f.dec2 h))
@[simp] lemma ip_cmul_r (c f g) : W.ip f (cmul c g) = c * W.ip f g := by
  simp only [ip, ← integral_const_mul]; congr 1; ext x; simp; /-> x : E  ⊢ ↑(W.w x) * ((starRingEnd ℂ) (f.f x) * (c * g.f x)) = c * (↑(W.w x) * ((starRingEnd ℂ) (f.f x) * g.f x)) -/ ring
@[simp] lemma ip_smul_r (c : ℝ) (f g) : W.ip f (c • g) = c * W.ip f g := W.ip_cmul_r c f g
@[simp] lemma ip_zero_r (f) : W.ip f 0 = 0 := by simp [ip]
@[simp] lemma ip_sub_r (f g h) : W.ip f (g - h) = W.ip f g - W.ip f h := by
  rw [eq_sub_iff_add_eq, ← ip_add_r]; /-> ⊢ W.ip f (g - h + h) = W.ip f g -/ simp
@[simp] lemma ip_sum_r (s : Finset ι) (f) (g : ι → D E) : W.ip f (∑ i ∈ s, g i) = ∑ i ∈ s, W.ip f (g i) := by
  classical induction s using Finset.induction <;> simp [*]
@[simp] lemma ip_add_l (f g h) : W.ip (g + h) f = W.ip g f + W.ip h f := by rw [← ip_conj]; /-> ⊢ (starRingEnd ℂ) (W.ip f (g + h)) = W.ip g f + W.ip h f -/ simp [ip_conj]
@[simp] lemma ip_sub_l (f g h) : W.ip (g - h) f = W.ip g f - W.ip h f := by rw [← ip_conj]; /-> ⊢ (starRingEnd ℂ) (W.ip f (g - h)) = W.ip g f - W.ip h f -/ simp [ip_conj]
@[simp] lemma ip_zero_l (f) : W.ip 0 f = 0 := by simp [ip]
@[simp] lemma ip_cmul_l (c f g) : W.ip (cmul c g) f = conj c * W.ip g f := by rw [← ip_conj]; /-> ⊢ (starRingEnd ℂ) (W.ip f ((cmul c) g)) = (starRingEnd ℂ) c * W.ip g f -/ simp [ip_conj]
@[simp] lemma ip_smul_l (c : ℝ) (f g) : W.ip (c • g) f = c * W.ip g f := by rw [← ip_conj]; /-> ⊢ (starRingEnd ℂ) (W.ip f (c • g)) = ↑c * W.ip g f -/ simp [ip_conj]
@[simp] lemma ip_sum_l (s : Finset ι) (f) (g : ι → D E) : W.ip (∑ i ∈ s, g i) f = ∑ i ∈ s, W.ip (g i) f := by
  rw [← ip_conj]; /-> ⊢ (starRingEnd ℂ) (W.ip f (∑ i ∈ s, g i)) = ∑ i ∈ s, W.ip (g i) f -/ simp [ip_conj]
lemma ip_sums {κ : Type*} (s : Finset ι) (t : Finset κ) (a : ι → ℝ) (b : κ → ℝ) (f : ι → D E) (g : κ → D E) (m : ι → κ → ℝ)
    (h : ∀ i ∈ s, ∀ j ∈ t, W.ip (f i) (g j) = m i j) :
    W.ip (∑ i ∈ s, a i • f i) (∑ j ∈ t, b j • g j) = (∑ i ∈ s, a i * ∑ j ∈ t, b j * m i j : ℝ) := by
  rw [ip_sum_l]; push_cast; refine sum_congr rfl fun i hi => ?_
  --> i : ι;  hi : i ∈ s  ⊢ W.ip (a i • f i) (∑ j ∈ t, b j • g j) = ↑(a i) * ∑ x ∈ t, ↑(b x) * ↑(m i x)
  rw [ip_smul_l, ip_sum_r]; congr 1; refine sum_congr rfl fun j hj => ?_
  --> j : κ;  hj : j ∈ t  ⊢ W.ip (f i) (b j • g j) = ↑(b j) * ↑(m i j)
  rw [ip_smul_r, h i hi j hj]
lemma re_ip (f g : D E) : (W.ip f g).re = ∫ x, W.w x * PF.cx (f x) (g x) := by
  rw [ip, ← RCLike.re_to_complex, ← integral_re (W.integ (f.dec2 g))]; /-> ⊢ ∫ (x : E), RCLike.re (↑(W.w x) * ((starRingEnd ℂ) (f.f x) * g.f x)) = … -/ simp [PF.cx_apply]
lemma int_cx (f g : D E) : Integrable fun x => W.w x * PF.cx (f x) (g x) := by
  simpa [PF.cx_apply] using (W.integ (f.dec2 g)).re
def pf : PF (D E) := ⟨fun f g => (W.ip f g).re, fun f g => by rw [← ip_conj, Complex.conj_re], by simp, by simp,
  fun f => by rw [re_ip]; /-> ⊢ 0 ≤ ∫ (x : E), W.w x * PF.cx.f (f.f x) (f.f x) -/ exact integral_nonneg fun x => mul_nonneg (W.pos x) (PF.cx.pos _)⟩
lemma pf_ip (f g) : W.pf f g = (W.ip f g).re := rfl
lemma pf_of {f g} {r : ℝ} (h : W.ip f g = r) : W.pf f g = r := by rw [pf_ip, h]; /-> ⊢ (↑r).re = r -/ rfl
lemma pf_int (f g) : W.pf f g = ∫ x, W.w x * PF.cx (f x) (g x) := W.re_ip f g
lemma ip_self (f) : W.ip f f = W.pf f f := (Complex.conj_eq_iff_re.1 (W.ip_conj f f)).symm
end Wt
lemma cx_self (z : ℂ) : PF.cx z z = ‖z‖ ^ 2 := by simp [PF.cx_apply, Complex.sq_norm, Complex.normSq_apply]
lemma cx_n (z : ℂ) : PF.cx.n z = ‖z‖ := by simp [PF.n, cx_self]

notation "IP" => Wt.ip W1
notation "NN" => Wt.pf W1
lemma IP_eq (f g : D E) : IP f g = ∫ x, conj (f x) * g x := by simp [Wt.ip]
lemma NN_int (f g : D E) : NN f g = ∫ x, PF.cx (f x) (g x) := by simp [Wt.pf_int]
lemma NN_integ (f g : D E) : Integrable fun x => PF.cx (f x) (g x) := by simpa using W1.int_cx f g
@[simp] lemma W1_fst : (W1 : Wt E).fst = (W1 : Wt (E × F)) := rfl

lemma Psd.fn {n m} (h : Psd n m) (x : ℕ → D E) : 0 ≤ ∑ i ∈ range n, ∑ j ∈ range n, m i j * NN (x i) (x j) := by
  simp only [NN_int, ← integral_const_mul, ← sum_product']
  --> ⊢ 0 ≤ ∑ x_1 ∈ range n ×ˢ range n, ∫ (a : E), m x_1.1 x_1.2 * PF.cx.f ((x x_1.1).f a) ((x x_1.2).f a)
  rw [← integral_finsetSum _ fun i _ => (NN_integ _ _).const_mul _]
  --> ⊢ 0 ≤ ∫ (a : E), ∑ i ∈ range n ×ˢ range n, m i.1 i.2 * PF.cx.f ((x i.1).f a) ((x i.2).f a)
  exact integral_nonneg fun y => by simpa [sum_product] using h.cx fun i => x i y

lemma Wt.ip_tens (W : Wt E) (f f' : D E) (g g' : D F) : W.fst.ip (f ⊠ g) (f' ⊠ g') = W.ip f f' * IP g g' := by
  simp only [Wt.ip]; rw [← integral_prod_mul]; congr 1; ext x; simp; /-> x : E × F  ⊢ ↑(W.w x.1) * ((starRingEnd ℂ) (f.f x.1) * (starRingEnd ℂ) (g.f x.2) * (f'.f x.1 * g'.f x.2)) = ↑(W.w x.1) * ((starRingEnd ℂ) (f.f x.1) * f'.f x.1) * ((starRingEnd ℂ) (g.f x.2) * g'.f x.2) -/ ring
lemma IP_tens (f f' : D E) (g g' : D F) : IP (f ⊠ g) (f' ⊠ g') = IP f f' * IP g g' := W1.ip_tens f f' g g'
lemma Wt.pf_tens (W : Wt E) (f f' : D E) {g g' : D F} {r : ℝ} (h : IP g g' = r) :
    W.fst.pf (f ⊠ g) (f' ⊠ g') = W.pf f f' * r := by simp [Wt.pf_ip, Wt.ip_tens, h]
lemma Wt.n_tens (W : Wt E) (f : D E) (g : D F) : W.fst.pf.n (f ⊠ g) = W.pf.n f * (NN).n g := by
  rw [PF.n, W.pf_tens _ _ (W1.ip_self g), Real.sqrt_mul (PF.pos _ _)]; /-> ⊢ √(W.pf.f f f) * √(NN.f g g) = W.pf.n f * NN.n g -/ rfl
lemma NN_n_tens (f : D E) (g : D F) : (NN).n (f ⊠ g) = (NN).n f * (NN).n g := W1.n_tens f g
lemma Wt.ip_pull (W : Wt F) (W' : Wt E) (L : E ≃L[ℝ] F) (m : MeasurePreserving L) (h : ∀ x, W'.w x = W.w (L x)) (f g) :
    W'.ip (pull L f) (pull L g) = W.ip f g := by
  simp only [Wt.ip, h, pull_ap]
  --> ⊢ ∫ (x : E), ↑(W.w (L x)) * ((starRingEnd ℂ) (f.f (L x)) * g.f (L x)) = ∫ (x : F), ↑(W.w x) * ((starRingEnd ℂ) (f.f x) * g.f x)
  exact m.integral_comp L.toHomeomorph.measurableEmbedding fun x => (W.w x : ℂ) * (conj (f x) * g x)
lemma IP_pull (L : E ≃L[ℝ] F) (m : MeasurePreserving L) (f g) : IP (pull L f) (pull L g) = IP f g :=
  Wt.ip_pull _ _ L m (fun _ => rfl) f g
lemma IP_sw (f g : D (E × F)) : IP (sw f) (sw g) = IP f g := IP_pull _ Measure.measurePreserving_swap f g
lemma NN_sw (f g : D (E × F)) : NN (sw f) (sw g) = NN f g := by simp [Wt.pf_ip, IP_sw]
lemma Wt.ip_cj (W : Wt E) (f g) : W.ip (cj f) (cj g) = W.ip g f := by simp [Wt.ip, mul_comm]
lemma IP_le (f g : D E) : ‖IP f g‖ ≤ (NN).n f * (NN).n g := by
  have h := le_of_abs_le ((NN).cs (cmul (IP f g) f) g)
  --> h : NN.f ((cmul (IP f g)) f) g ≤ NN.n ((cmul (IP f g)) f) * NN.n g
  have k : (NN).n (cmul (IP f g) f) = ‖IP f g‖ * (NN).n f := by
    rw [← cx_n, PF.n, PF.n, PF.n, ← Real.sqrt_mul (PF.pos _ _), Wt.pf_ip, Wt.ip_cmul_l, Wt.ip_cmul_r, Wt.ip_self,
      ← mul_assoc, Complex.re_mul_ofReal]; /-> ⊢ √(((starRingEnd ℂ) (IP f g) * IP f g).re * NN.f f f) = √(PF.cx.f (IP f g) (IP f g) * NN.f f f) -/ rfl
  rw [k, Wt.pf_ip, Wt.ip_cmul_l, ← PF.cx_apply] at h
  --> h : PF.cx.f (IP f g) (IP f g) ≤ ‖IP f g‖ * NN.n f * NN.n g
  rw [← cx_n] at h ⊢
  --> h : PF.cx.f (IP f g) (IP f g) ≤ PF.cx.n (IP f g) * NN.n f * NN.n g
  --> ⊢ PF.cx.n (IP f g) ≤ NN.n f * NN.n g
  exact PF.n_le_of_dual _ (mul_nonneg (PF.n0 _ _) (PF.n0 _ _)) (by linarith)

def invol (f : E → E) (h : IsLinearMap ℝ f) (k : Function.Involutive f) : E ≃L[ℝ] E :=
  (LinearEquiv.ofInvolutive (h.mk' f) k).toContinuousLinearEquiv
@[simp] lemma invol_ap (f : E → E) (h k x) : invol f h k x = f x := rfl
lemma invol_mp (f : E → E) (h k) : MeasurePreserving (invol f h k) := by
  have d : LinearMap.det (h.mk' f) * LinearMap.det (h.mk' f) = 1 := by
    rw [← LinearMap.det_comp, show h.mk' f ∘ₗ h.mk' f = LinearMap.id from LinearMap.ext k, LinearMap.det_id]
  refine ⟨(invol f h k).continuous.measurable, ?_⟩
  --> ⊢ Measure.map (⇑(invol f h k)) volume = volume
  change Measure.map (h.mk' f) _ = _
  --> ⊢ Measure.map (⇑(IsLinearMap.mk' f h)) volume = volume
  rw [Measure.map_linearMap_addHaar_eq_smul_addHaar _ (left_ne_zero_of_mul_eq_one d)]
  --> ⊢ ENNReal.ofReal |(LinearMap.det (IsLinearMap.mk' f h))⁻¹| • volume = volume
  rcases mul_self_eq_one_iff.1 d with d | d <;> simp [d]

lemma Dec.marg {f : E × F → ℂ} (h : Dec f) : Dec fun y => ∫ x, f (x, y) := by
  have := h.1
  --> this : Continuous f
  refine ⟨?_, fun a ha => ?_⟩
  --> ⊢ Continuous fun y => ∫ (x : E), f (x, y)
  · obtain ⟨C, -, hC⟩ := h.split zero_le_one le_rfl
    --> C : ℝ;  hC : ∀ (x : E) (y : F), ‖f (x, y)‖ ≤ C * Real.exp (-0 * ‖y‖) * Real.exp (-1 * ‖x‖)
    exact continuous_of_dominated (fun y => by fun_prop) (fun y => .of_forall fun x => by simpa using hC x y)
      (int_exp.const_mul C) (.of_forall fun x => by fun_prop)
  --> a : ℝ;  ha : 0 ≤ a
  --> ⊢ ∃ C, 0 ≤ C ∧ ∀ (x : F), ‖(fun y => ∫ (x : E), f (x, y)) x‖ ≤ C * Real.exp (-a * ‖x‖)
  · obtain ⟨C, h0, hC⟩ := h.split zero_le_one ha
    --> C : ℝ;  h0 : 0 ≤ C
    --> hC : ∀ (x : E) (y : F), ‖f (x, y)‖ ≤ C * Real.exp (-a * ‖y‖) * Real.exp (-1 * ‖x‖)
    refine ⟨C * ∫ x : E, Real.exp (-1 * ‖x‖), by positivity, fun y => ?_⟩
    --> y : F
    --> ⊢ ‖(fun y => ∫ (x : E), f (x, y)) y‖ ≤ (C * ∫ (x : E), Real.exp (-1 * ‖x‖)) * Real.exp (-a * ‖y‖)
    refine (norm_integral_le_of_norm_le (int_exp.const_mul _) (.of_forall fun x => hC x y)).trans ?_
    --> ⊢ ∫ (x : E), C * Real.exp (-a * ‖y‖) * Real.exp (-1 * ‖x‖) ≤ …
    rw [integral_const_mul]; /-> ⊢ C * Real.exp (-a * ‖y‖) * ∫ (a : E), Real.exp (-1 * ‖a‖) ≤ … -/ linarith
/-- Contraction of the first factor. -/
def ctr (g : D E) : D (E × F) →ₗ[ℝ] D F where
  toFun f := ⟨fun y => IP g (sl f y), by
    --> ⊢ Dec fun y => IP g (sl f y)
    obtain ⟨C, h0, hC⟩ := g.2.2 0 le_rfl
    --> C : ℝ;  h0 : 0 ≤ C;  hC : ∀ (x : E), ‖g.f x‖ ≤ C * Real.exp (-0 * ‖x‖)
    simpa [IP_eq] using ((Tame.lin (f := fun x : E × F => conj (g x.1)) (by fun_prop) 0 C le_rfl h0
      fun x => by simpa using hC x.1).dec f.2).marg⟩
  map_add' f f' := D.ext fun y => W1.ip_add_r g (sl f y) (sl f' y)
  map_smul' c f := D.ext fun y => W1.ip_smul_r c g (sl f y)
lemma ctr_sl (g : D E) (f : D (E × F)) (y) : ctr g f y = IP g (sl f y) := rfl
lemma ctr_ap (g : D E) (f : D (E × F)) (y) : ctr g f y = ∫ x, conj (g x) * f (x, y) := IP_eq _ _
def ctr2 (h : D F) : D (E × F) →ₗ[ℝ] D E := ctr h ∘ₗ sw
lemma ctr2_eq (h : D F) (f : D (E × F)) : ctr2 h f = ctr h (sw f) := rfl
lemma ctr2_ap (h : D F) (f : D (E × F)) (x) : ctr2 h f x = ∫ y, conj (h y) * f (x, y) := ctr_ap h (sw f) x
lemma ctr_add (g g' : D E) (f : D (E × F)) : ctr (g + g') f = ctr g f + ctr g' f := by ext; /-> x✝ : F  ⊢ ((ctr (g + g')) f).f x✝ = ((ctr g) f + (ctr g') f).f x✝ -/ simp [ctr_sl]
lemma ctr_sub (g g' : D E) (f : D (E × F)) : ctr (g - g') f = ctr g f - ctr g' f := by ext; /-> x✝ : F  ⊢ ((ctr (g - g')) f).f x✝ = ((ctr g) f - (ctr g') f).f x✝ -/ simp [ctr_sl]
lemma ctr_smul (a : ℝ) (g : D E) (f : D (E × F)) : ctr (a • g) f = a • ctr g f := by ext; /-> x✝ : F  ⊢ ((ctr (a • g)) f).f x✝ = (a • (ctr g) f).f x✝ -/ simp [ctr_sl]
lemma ctr_sum (s : Finset ι) (g : ι → D E) (f : D (E × F)) : ctr (∑ i ∈ s, g i) f = ∑ i ∈ s, ctr (g i) f := by
  ext; /-> x✝ : F  ⊢ ((ctr (∑ i ∈ s, g i)) f).f x✝ = (∑ i ∈ s, (ctr (g i)) f).f x✝ -/ simp [ctr_sl]
lemma ctr_tens (g f : D E) (h : D F) : ctr g (f ⊠ h) = cmul (IP g f) h := by
  ext y; /-> y : F  ⊢ ((ctr g) (f ⊠ h)).f y = ((cmul (IP g f)) h).f y -/ simp [ctr_ap, IP_eq, ← integral_mul_const, mul_assoc]
lemma ctr2_tens (g h : D F) (f : D E) : ctr2 g (f ⊠ h) = cmul (IP g h) f := by rw [ctr2_eq, sw_tens, ctr_tens]
lemma cmul_real (a : ℝ) (f : D E) : cmul a f = a • f := rfl
@[simp] lemma cmul_zero (f : D E) : cmul 0 f = 0 := by ext; /-> x✝ : E  ⊢ ((cmul 0) f).f x✝ = D.f 0 x✝ -/ simp
@[simp] lemma cmul_one (f : D E) : cmul 1 f = f := by ext; /-> x✝ : E  ⊢ ((cmul 1) f).f x✝ = f.f x✝ -/ simp
lemma Wt.ip_ctr2 (W : Wt E) (g : D E) (h : D F) (f) : W.fst.ip (g ⊠ h) f = W.ip g (ctr2 h f) := by
  refine (integral_prod _ (W.fst.integ ((g ⊠ h).dec2 f))).trans ?_
  --> ⊢ ∫ (x : E) (y : F), ↑(W.fst.w (x, y)) * ((starRingEnd ℂ) ((g ⊠ h).f (x, y)) * f.f (x, y)) = W.ip g ((ctr2 h) f)
  simp only [Wt.ip, ctr2_ap, ← integral_const_mul]; congr 1; ext x; congr 1; ext y; /-> x : E;  y : F  ⊢ … = ↑(W.w x) * ((starRingEnd ℂ) (g.f x) * ((starRingEnd ℂ) (h.f y) * f.f (x, y))) -/ simp [mul_assoc]
lemma Wt.pf_ctr2 (W : Wt E) (g : D E) (h : D F) (f) : W.fst.pf (g ⊠ h) f = W.pf g (ctr2 h f) := by
  simp only [Wt.pf_ip, W.ip_ctr2]
lemma IP_ctr2 (g : D E) (h : D F) (f) : IP (g ⊠ h) f = IP g (ctr2 h f) := W1.ip_ctr2 g h f
lemma IP_ctr (g : D E) (h : D F) (f) : IP (g ⊠ h) f = IP h (ctr g f) := by
  rw [← IP_sw, sw_tens, IP_ctr2]; /-> ⊢ IP h ((ctr2 g) (sw f)) = IP h ((ctr g) f) -/ rfl
lemma NN_ctr2 (g : D E) (h : D F) (f) : NN (g ⊠ h) f = NN g (ctr2 h f) := W1.pf_ctr2 g h f
lemma NN_ctr (g : D E) (h : D F) (f) : NN (g ⊠ h) f = NN h (ctr g f) := by simp only [Wt.pf_ip, IP_ctr]
lemma ctr_le (g : D E) (f : D (E × F)) : (NN).n (ctr g f) ≤ (NN).n g * (NN).n f := by
  refine PF.n_le_of_dual _ (mul_nonneg (PF.n0 _ _) (PF.n0 _ _)) ?_
  --> ⊢ NN.f ((ctr g) f) ((ctr g) f) ≤ NN.n g * NN.n f * NN.n ((ctr g) f)
  have := le_of_abs_le ((NN).cs (g ⊠ ctr g f) f)
  --> this : NN.f (g ⊠ (ctr g) f) f ≤ NN.n (g ⊠ (ctr g) f) * NN.n f
  rw [NN_ctr, NN_n_tens] at this; /-> this : NN.f ((ctr g) f) ((ctr g) f) ≤ NN.n g * NN.n ((ctr g) f) * NN.n f -/ linarith

/-- Contractions with a family are bounded by the Frobenius norm of its Gram matrix. -/
lemma ctr_frob (s : Finset ι) (g : ι → D E) (m : ι → ι → ℝ) (h : ∀ i ∈ s, ∀ j ∈ s, IP (g i) (g j) = m i j) (f : D (E × F)) :
    ∑ i ∈ s, NN (ctr (g i) f) (ctr (g i) f) ≤ √(∑ i ∈ s, ∑ j ∈ s, m i j ^ 2) * NN f f := by
  set A := ∑ i ∈ s, NN (ctr (g i) f) (ctr (g i) f) with hA
  --> ⊢ A ≤ √(∑ i ∈ s, ∑ j ∈ s, m i j ^ 2) * NN.f f f
  have A0 : 0 ≤ A := sum_nonneg fun _ _ => PF.pos _ _
  set z := ∑ i ∈ s, g i ⊠ ctr (g i) f
  have h1 : NN z f = A := by simp only [z, PF.sum_l, NN_ctr, A]
  have h2 : NN z z ≤ √(∑ i ∈ s, ∑ j ∈ s, m i j ^ 2) * A := by
    have : NN z z = ∑ i ∈ s ×ˢ s, m i.1 i.2 * NN (ctr (g i.1) f) (ctr (g i.2) f) := by
      rw [PF.sum_sum, sum_product]; refine sum_congr rfl fun i hi => sum_congr rfl fun j hj => ?_
      --> i : ι;  hi : i ∈ s;  j : ι;  hj : j ∈ s
      --> ⊢ NN.f (g i ⊠ (ctr (g i)) f) (g j ⊠ (ctr (g j)) f) = m (i, j).1 (i, j).2 * NN.f ((ctr (g (i, j).1)) f) ((ctr (g (i, j).2)) f)
      simp [Wt.pf_ip, IP_tens, h i hi j hj]
    rw [this]; refine (Real.sum_mul_le_sqrt_mul_sqrt _ _ _).trans ?_
    --> ⊢ √(∑ i ∈ s ×ˢ s, m i.1 i.2 ^ 2) * √(∑ i ∈ s ×ˢ s, NN.f ((ctr (g i.1)) f) ((ctr (g i.2)) f) ^ 2) ≤ √(∑ i ∈ s, ∑ j ∈ s, m i j ^ 2) * A
    simp only [sum_product]; gcongr
    --> ⊢ √(∑ x ∈ s, ∑ x_1 ∈ s, NN.f ((ctr (g x)) f) ((ctr (g x_1)) f) ^ 2) ≤ A
    refine Real.sqrt_le_iff.2 ⟨A0, ?_⟩
    --> ⊢ ∑ x ∈ s, ∑ x_1 ∈ s, NN.f ((ctr (g x)) f) ((ctr (g x_1)) f) ^ 2 ≤ A ^ 2
    rw [sq A, sum_mul_sum]; gcongr with i _ j
    --> i : ι;  a✝¹ : i ∈ s;  j : ι;  a✝ : j ∈ s
    --> ⊢ NN.f ((ctr (g i)) f) ((ctr (g j)) f) ^ 2 ≤ NN.f ((ctr (g i)) f) ((ctr (g i)) f) * NN.f ((ctr (g j)) f) ((ctr (g j)) f)
    rw [← PF.n_sq, ← PF.n_sq, ← mul_pow, ← sq_abs]; gcongr; /-> ⊢ |NN.f ((ctr (g i)) f) ((ctr (g j)) f)| ≤ NN.n ((ctr (g i)) f) * NN.n ((ctr (g j)) f) -/ exact PF.cs _ _ _
  have h3 := pow_le_pow_left₀ (abs_nonneg _) ((NN).cs z f) 2
  --> h3 : |NN.f z f| ^ 2 ≤ (NN.n z * NN.n f) ^ 2
  rw [h1, sq_abs, mul_pow, PF.n_sq, PF.n_sq] at h3
  --> h3 : A ^ 2 ≤ NN.f z z * NN.f f f
  rcases A0.eq_or_lt with e | e
  --> e : 0 = A
  · rw [← e]; /-> ⊢ 0 ≤ √(∑ i ∈ s, ∑ j ∈ s, m i j ^ 2) * NN.f f f -/ exact mul_nonneg (Real.sqrt_nonneg _) (PF.pos _ _)
  --> e : 0 < A
  · refine le_of_mul_le_mul_right ?_ e; /-> ⊢ A * A ≤ √(∑ i ∈ s, ∑ j ∈ s, m i j ^ 2) * NN.f f f * A -/ nlinarith [(NN).pos f]

/-- A quantity on a product is the integral of one on its slices. -/
def Lift (q : F → ℝ) (r : ℝ) : Prop := Integrable q ∧ ∫ y, q y = r
lemma Lift.add {q q' : F → ℝ} {r r'} (h : Lift q r) (k : Lift q' r') : Lift (fun y => q y + q' y) (r + r') :=
  ⟨h.1.add k.1, by rw [integral_add h.1 k.1, h.2, k.2]⟩
lemma Lift.sub {q q' : F → ℝ} {r r'} (h : Lift q r) (k : Lift q' r') : Lift (fun y => q y - q' y) (r - r') :=
  ⟨h.1.sub k.1, by rw [integral_sub h.1 k.1, h.2, k.2]⟩
lemma Lift.mul {q : F → ℝ} {r} (h : Lift q r) (a : ℝ) : Lift (fun y => a * q y) (a * r) :=
  ⟨h.1.const_mul a, by rw [integral_const_mul, h.2]⟩
lemma Lift.sum (s : Finset ι) {q : ι → F → ℝ} {r : ι → ℝ} (h : ∀ i ∈ s, Lift (q i) (r i)) :
    Lift (fun y => ∑ i ∈ s, q i y) (∑ i ∈ s, r i) :=
  ⟨integrable_finsetSum _ fun i hi => (h i hi).1, by
    --> ⊢ ∫ (y : F), (fun y => ∑ i ∈ s, q i y) y = ∑ i ∈ s, r i
    rw [integral_finsetSum _ fun i hi => (h i hi).1]; /-> ⊢ ∑ i ∈ s, ∫ (a : F), q i a = ∑ i ∈ s, r i -/ exact sum_congr rfl fun i hi => (h i hi).2⟩
lemma Lift.le {q q' : F → ℝ} {r r'} (h : Lift q r) (k : Lift q' r') (l : ∀ y, q y ≤ q' y) : r ≤ r' := by
  rw [← h.2, ← k.2]; /-> ⊢ ∫ (y : F), q y ≤ ∫ (y : F), q' y -/ exact integral_mono h.1 k.1 l
lemma Lift.le_ae {q q' : F → ℝ} {r r'} (h : Lift q r) (k : Lift q' r') (l : ∀ᵐ y, q y ≤ q' y) : r ≤ r' := by
  rw [← h.2, ← k.2]; exact integral_mono_ae h.1 k.1 l
lemma Lift.eq {q q' : F → ℝ} {r r'} (h : Lift q r) (k : Lift q' r') (l : ∀ y, q y = q' y) : r = r' := by
  rw [← h.2, ← k.2]; /-> ⊢ ∫ (y : F), q y = ∫ (y : F), q' y -/ simp only [l]
lemma Wt.lift (W : Wt F) (f g) : Lift (fun x => W.w x * PF.cx (f.f x) (g.f x)) (W.pf f g) :=
  ⟨W.int_cx f g, (W.pf_int f g).symm⟩
lemma NN_lift (f g : D F) : Lift (fun x => PF.cx (f x) (g x)) (NN f g) := by simpa using W1.lift f g
lemma Wt.lift_sl (W : Wt E) (f g : D (E × F)) : Lift (fun y => W.pf (sl f y) (sl g y)) (W.fst.pf f g) := by
  simp only [Wt.pf_int]
  --> ⊢ Lift (fun y => ∫ (x : E), W.w x * PF.cx.f ((sl f y).f x) ((sl g y).f x)) (∫ (x : E × F), W.fst.w x * PF.cx.f (f.f x) (g.f x))
  exact ⟨(W.fst.int_cx f g).integral_prod_right, (integral_prod_symm _ (W.fst.int_cx f g)).symm⟩

lemma int_der {f g : E → ℂ} (h : Dec f) (k : Dec g) (v : E) (d : ∀ x, HasDerivAt (fun t : ℝ => f (x + t • v)) (g x) 0) :
    ∫ x, g x = 0 := …  -- left out, as it's much like another proof
lemma ibp {f : D E} (h : f ∈ Sm E) {g g' : D E} {v : E} (d : ∀ x, HasDerivAt (fun t : ℝ => g (x + t • v)) (g' x) 0) :
    IP g (der v f) = -IP g' f := by
  have := int_der (g.dec2 f) ((g'.dec2 f).add (g.dec2 (der v f))) v fun x => by
    --> x : E
    --> ⊢ HasDerivAt (fun t => (starRingEnd ℂ) (g.f (x + t • v)) * f.f (x + t • v)) ((starRingEnd ℂ) (g'.f x) * f.f x + (starRingEnd ℂ) (g.f x) * ((der v) f).f x) 0
    simpa using (d x).star.fun_mul (der_spec h v x)
  --> this : ∫ (x : E), (starRingEnd ℂ) (g'.f x) * f.f x + (starRingEnd ℂ) (g.f x) * ((der v) f).f x = 0
  rw [integral_add (D.dec2 _ _).int (D.dec2 _ _).int] at this
  --> this : (∫ (a : E), (starRingEnd ℂ) (g'.f a) * f.f a) + ∫ (a : E), (starRingEnd ℂ) (g.f a) * ((der v) f).f a = 0
  simp only [IP_eq]; /-> ⊢ ∫ (x : E), (starRingEnd ℂ) (g.f x) * ((der v) f).f x = -∫ (x : E), (starRingEnd ℂ) (g'.f x) * f.f x -/ linear_combination this

/-- Cutting off. -/
structure Cut (E : Type*) [NormedAddCommGroup E] [NormedSpace ℝ E] where
  c : E → ℝ
  sm : ContDiff ℝ (⊤ : ℕ∞) c
  cs : HasCompactSupport c
@[fun_prop] lemma Cut.cont (χ : Cut E) : Continuous χ.c := χ.sm.continuous
def Cut.d (χ : Cut E) (v : E) : Cut E :=
  ⟨fun x => fderiv ℝ χ.c x v, (χ.sm.fderiv_right (by simp)).clm_apply contDiff_const, χ.cs.fderiv_apply ℝ v⟩
def Cut.ap (χ : Cut E) (t : ℝ) (f : D E) : D E := mulT (fun x => χ.c (t • x)) (by
  --> ⊢ Tame fun x => ↑(χ.c (t • x))
  obtain ⟨C, hC⟩ := χ.cont.bounded_above_of_compact_support χ.cs
  --> C : ℝ;  hC : ∀ (x : E), ‖χ.c x‖ ≤ C
  exact Tame.lin (by fun_prop) 0 C le_rfl ((norm_nonneg _).trans (hC 0)) fun x => by simpa using hC _) f
@[simp] lemma Cut.ap_ap (χ : Cut E) (t f x) : χ.ap t f x = χ.c (t • x) * f x := rfl
lemma Cut.ap_sm (χ : Cut E) (t : ℝ) {f : D E} (h : f ∈ Sm E) :
    χ.ap t f ∈ Sm E ∧ ∀ v, der v (χ.ap t f) = t • (χ.d v).ap t f + χ.ap t (der v f) :=
  sm_of _ ((Complex.ofRealCLM.contDiff.comp (χ.sm.comp (contDiff_const_smul t))).mul h.1) fun v x => by
    --> ⊢ HasDerivAt (fun t_1 => (χ.ap t f).f (x + t_1 • v)) ((t • (χ.d v).ap t f + χ.ap t ((der v) f)).f x) 0
    have k : HasDerivAt _ _ _ := (χ.sm.differentiable (by simp) (t • x)).hasFDerivAt.hasLineDerivAt (t • v)
    --> k : HasDerivAt (fun t_1 => χ.c (t • x + t_1 • t • v)) ((fderiv ℝ χ.c (t • x)) (t • v)) 0
    simpa [Cut.d, smul_comm t, mul_assoc] using k.ofReal_comp.fun_mul (der_spec h v x)
lemma Cut.ap_cs (χ : Cut E) {t : ℝ} (h : t ≠ 0) (f : D E) : HasCompactSupport (χ.ap t f).f :=
  ((χ.cs.comp_smul h).comp_left Complex.ofReal_zero).mul_right
lemma Cut.cont_int (χ : Cut E) {f : E → ℂ} (h : Integrable f) : Continuous fun t : ℝ => ∫ x, χ.c (t • x) * f x := by
  obtain ⟨C, hC⟩ := χ.cont.bounded_above_of_compact_support χ.cs
  --> C : ℝ;  hC : ∀ (x : E), ‖χ.c x‖ ≤ C
  exact continuous_of_dominated (fun t => (Continuous.aestronglyMeasurable (by fun_prop)).mul h.1)
    (fun t => .of_forall fun x => norm_mul_le_of_le (by simpa using hC _) le_rfl) (h.norm.const_mul C)
    (.of_forall fun x => by fun_prop)
@[fun_prop] lemma Cut.cont_pf (χ χ' : Cut E) (W : Wt E) (f g : D E) : Continuous fun t => W.pf (χ.ap t f) (χ'.ap t g) := by
  refine Complex.continuous_re.comp ((Cut.cont_int ⟨_, χ.sm.mul χ'.sm, χ.cs.mul_right⟩ (W.integ (f.dec2 g))).congr fun t => ?_)
  --> t : ℝ
  --> ⊢ ∫ (x : E), ↑({ c := fun x => χ.c x * χ'.c x, sm := ⋯, cs := ⋯ }.c (t • x)) * (↑(W.w x) * ((starRingEnd ℂ) (f.f x) * g.f x)) = W.ip (χ.ap t f) (χ'.ap t g)
  rw [Wt.ip]; congr 1; ext x; simp; /-> x : E  ⊢ ↑(χ.c (t • x)) * ↑(χ'.c (t • x)) * … = ↑(W.w x) * (↑(χ.c (t • x)) * (starRingEnd ℂ) (f.f x) * (↑(χ'.c (t • x)) * g.f x)) -/ ring
@[fun_prop] lemma Cut.cont_ip (χ : Cut E) (f g : D E) : Continuous fun t => IP f (χ.ap t g) := by
  refine (χ.cont_int (f.dec2 g).int).congr fun t => ?_
  --> t : ℝ  ⊢ ∫ (x : E), ↑(χ.c (t • x)) * ((starRingEnd ℂ) (f.f x) * g.f x) = IP f (χ.ap t g)
  rw [IP_eq]; congr 1; ext x; simp; /-> x : E  ⊢ ↑(χ.c (t • x)) * ((starRingEnd ℂ) (f.f x) * g.f x) = (starRingEnd ℂ) (f.f x) * (↑(χ.c (t • x)) * g.f x) -/ ring
def Cts (q : D E → ℝ) : Prop := ∀ (χ : Cut E), ∀ f ∈ Sm E, Continuous fun t => q (χ.ap t f)
lemma cts_der (v : E) : Cts fun f => NN (der v f) (der v f) := fun χ f h => by
  --> ⊢ Continuous fun t => (fun f => NN.f ((der v) f) ((der v) f)) (χ.ap t f)
  simp only [(χ.ap_sm _ h).2, PF.add_l, PF.add_r, PF.smul_l, PF.smul_r]
  --> ⊢ Continuous fun t => t * (t * NN.f ((χ.d v).ap t f) ((χ.d v).ap t f) + NN.f (χ.ap t ((der v) f)) ((χ.d v).ap t f)) + (t * NN.f ((χ.d v).ap t f) (χ.ap t ((der v) f)) + NN.f (χ.ap t ((der v) f)) (χ.ap t ((der v) f)))
  have := fun χ χ' f g => Cut.cont_pf χ χ' (W1 : Wt E) f g
  --> this : ∀ (χ χ' : Cut E) (f g : D E), Continuous fun t => NN.f (χ.ap t f) (χ'.ap t g)
  repeat first | apply this | apply Continuous.add | apply Continuous.mul | exact continuous_id
lemma Wt.cts (W : Wt E) : Cts fun f => W.pf f f := fun χ f _ => χ.cont_pf χ W f f
lemma Cts.pull {q : D E → ℝ} (h : Cts q) (L : E ≃L[ℝ] F) : Cts fun f => q (pull L f) := fun χ f hf =>
  (h ⟨_, χ.sm.comp L.contDiff, χ.cs.comp_homeomorph L.toHomeomorph⟩ _ (sm_pull L hf).1).congr fun t => by
    --> ⊢ q ({ c := χ.c ∘ ⇑L, sm := ⋯, cs := ⋯ }.ap t ((QC.pull L) f)) = (fun f => q ((QC.pull L) f)) (χ.ap t f)
    congr 1; ext x; /-> x : E  ⊢ ({ c := χ.c ∘ ⇑L, sm := ⋯, cs := ⋯ }.ap t ((QC.pull L) f)).f x = ((QC.pull L) (χ.ap t f)).f x -/ simp
lemma Cts.add {q r : D E → ℝ} (h : Cts q) (k : Cts r) : Cts fun f => q f + r f := fun χ f s => (h χ f s).add (k χ f s)
lemma Cts.sub {q r : D E → ℝ} (h : Cts q) (k : Cts r) : Cts fun f => q f - r f := fun χ f s => (h χ f s).sub (k χ f s)
lemma Cts.mul {q : D E → ℝ} (h : Cts q) (a : ℝ) : Cts fun f => a * q f := fun χ f s => continuous_const.mul (h χ f s)
lemma Cts.sum (s : Finset ι) {q : ι → D E → ℝ} (h : ∀ i, Cts (q i)) : Cts fun f => ∑ i ∈ s, q i f :=
  fun χ f k => continuous_finsetSum _ fun i _ => h i χ f k
lemma Cts.lim {q : D E → ℝ} (h : Cts q) (χ : Cut E) (h1 : χ.c 0 = 1) {f} (s : f ∈ Sm E)
    (k : ∀ t, t ≠ 0 → 0 ≤ q (χ.ap t f)) : 0 ≤ q f := by
  rw [show f = χ.ap 0 f by ext; /-> x✝ : E  ⊢ f.f x✝ = (χ.ap 0 f).f x✝ -/ simp [h1]]
  --> ⊢ 0 ≤ q (χ.ap 0 f)
  exact ge_of_tendsto ((h χ f s).continuousWithinAt (s := {0}ᶜ) (x := 0)) (eventually_nhdsWithin_of_forall k)
lemma exists_cut : ∃ χ : Cut E, χ.c 0 = 1 :=
  let b : ContDiffBump (0 : E) := default
  ⟨⟨b, b.contDiff, b.hasCompactSupport⟩, b.one_of_mem_closedBall (by simp [b.rIn_pos.le])⟩

/-- The kinetic energy of the particle whose displacements are given by `j`. -/
def ax (k : Fin 3) : Space := EuclideanSpace.single k 1
def kin (j : Space → E) : PF (D E) := (PF.sum univ fun k => (NN).comp (der (j (ax k)))).scale (1 / 2) (by norm_num)
lemma kin_ap (j : Space → E) (f g) : kin j f g = 1 / 2 * ∑ k, NN (der (j (ax k)) f) (der (j (ax k)) g) := rfl
lemma kin_cts (j : Space → E) : Cts fun f => kin j f f := by
  simp only [kin_ap]; /-> ⊢ Cts fun f => 1 / 2 * ∑ k, NN.f ((der (j (ax k))) f) ((der (j (ax k))) f) -/ exact (Cts.sum _ fun k => cts_der (j (ax k))).mul _
lemma kin_pull (L : E ≃L[ℝ] F) (m : MeasurePreserving L) (j : Space → E) {f g} (h : f ∈ Sm F) (k : g ∈ Sm F) :
    kin j (pull L f) (pull L g) = kin (fun x => L (j x)) f g := by
  simp only [kin_ap, (sm_pull L h).2, (sm_pull L k).2, Wt.pf_ip, IP_pull L m]
lemma der_zero {f : D E} (h : f ∈ Sm E) : der 0 f = 0 := by ext; /-> x✝ : E  ⊢ ((der 0) f).f x✝ = D.f 0 x✝ -/ simp [der_fderiv h]
lemma der_fst {f : D E} {g : D F} (h : f ∈ Sm E) (k : g ∈ Sm F) (v) : der (v, 0) (f ⊠ g) = der v f ⊠ g := by
  ext; /-> x✝ : E × F  ⊢ ((der (v, 0)) (f ⊠ g)).f x✝ = ((der v) f ⊠ g).f x✝ -/ simp [(sm_tens h k).2, der_zero k]
lemma kin_tens (j : Space → E) {f f' : D E} {g g' : D F} (h : f ∈ Sm E) (h' : f' ∈ Sm E) (k : g ∈ Sm F) (k' : g' ∈ Sm F)
    {r : ℝ} (e : IP g g' = r) : kin (fun x => (j x, 0)) (f ⊠ g) (f' ⊠ g') = kin j f f' * r := by
  simp only [kin_ap, der_fst h k, der_fst h' k', mul_assoc, sum_mul, ← W1.pf_tens _ _ e, W1_fst]
lemma kin_lift (j : Space → E) {f : D (E × F)} (h : f ∈ Sm _) :
    Lift (fun y => kin j (sl f y) (sl f y)) (kin (fun x => (j x, 0)) f f) := by
  simp only [kin_ap, (sm_sl h _).2]
  --> ⊢ Lift (fun y => 1 / 2 * ∑ x, NN.f (sl ((der (j (ax x), 0)) f) y) (sl ((der (j (ax x), 0)) f) y)) (1 / 2 * ∑ k, NN.f ((der (j (ax k), 0)) f) ((der (j (ax k), 0)) f))
  exact (Lift.sum _ fun k _ => W1.lift_sl _ _).mul _
end

lemma nsq (x : Space) : ‖x‖ ^ 2 = x 0 ^ 2 + x 1 ^ 2 + x 2 ^ 2 := by
  simp [EuclideanSpace.norm_sq_eq, Fin.sum_univ_three]
def invD (c : Space) (n : ℕ) (h : n ≤ 2) : Wt Space := ⟨fun x => ‖x - c‖⁻¹ ^ n, fun x => by positivity, by fun_prop, by
  --> ⊢ ∃ a, 0 ≤ a ∧ Integrable (fun x => ‖x - c‖⁻¹ ^ n * Real.exp (-a * ‖x‖)) volume
  have i : IntegrableOn (fun x : Space => ‖x‖⁻¹ ^ n) (Metric.ball 0 1) :=
    integrableOn_ball_of_norm_le_rpow (C := 1) (α := n) (by simp) (by simp; norm_cast; /-> ⊢ n < 3 -/ omega)
      (.of_forall fun x => by simp) (by fun_prop)
  refine ⟨1, zero_le_one, (((i.integrable_indicator measurableSet_ball).comp_sub_right c).add int_exp).mono'
    (by fun_prop) (.of_forall fun x => ?_)⟩
  --> x : Space
  --> ⊢ ‖‖x - c‖⁻¹ ^ n * Real.exp (-1 * ‖x‖)‖ ≤ ((fun t => (Metric.ball 0 1).indicator (fun x => ‖x‖⁻¹ ^ n) (t - c)) + fun x => Real.exp (-1 * ‖x‖)) x
  rw [Real.norm_of_nonneg (by positivity)]
  --> ⊢ ‖x - c‖⁻¹ ^ n * Real.exp (-1 * ‖x‖) ≤ …
  simp only [Pi.add_apply, Set.indicator, mem_ball_zero_iff]
  --> ⊢ ‖x - c‖⁻¹ ^ n * Real.exp (-1 * ‖x‖) ≤ (if ‖x - c‖ < 1 then ‖x - c‖⁻¹ ^ n else 0) + Real.exp (-1 * ‖x‖)
  split_ifs with k
  --> k : ‖x - c‖ < 1  ⊢ ‖x - c‖⁻¹ ^ n * Real.exp (-1 * ‖x‖) ≤ ‖x - c‖⁻¹ ^ n + Real.exp (-1 * ‖x‖)
  · exact (mul_le_of_le_one_right (by positivity) (by simp)).trans (le_add_of_nonneg_right (by positivity))
  --> k : ¬‖x - c‖ < 1  ⊢ ‖x - c‖⁻¹ ^ n * Real.exp (-1 * ‖x‖) ≤ 0 + Real.exp (-1 * ‖x‖)
  · rw [zero_add]; /-> ⊢ ‖x - c‖⁻¹ ^ n * Real.exp (-1 * ‖x‖) ≤ Real.exp (-1 * ‖x‖) -/ exact mul_le_of_le_one_left (by positivity) (pow_le_one₀ (by positivity) (inv_le_one_of_one_le₀ (not_lt.1 k)))⟩
def cou (c : Space) : Wt Space := invD c 1 (by norm_num)
@[simp] lemma cou_w (c x) : (cou c).w x = ‖x - c‖⁻¹ := pow_one _
def T1 : PF (D Space) := kin fun x => x

lemma hardy_gen {u : D Space} (hu : u ∈ Sm _) (c : Space) (l : ℝ) (m : ℕ) (hm : m ≤ 1) (hl : 0 ≤ l) :
    (2 - m) * l * (invD c (m + 1) (by omega)).pf u u ≤ 2 * T1 u u + l ^ 2 * (invD c (2 * m) (by omega)).pf u u := by
  let q (e : ℝ) (x : Space) := (√(‖x - c‖ ^ 2 + e))⁻¹
  have q0 (e x) : 0 ≤ q e x := by positivity
  have lim (n) (h : n ≤ 2) : Filter.Tendsto (fun e => ∫ x, q e x ^ n * PF.cx (u x) (u x)) (nhdsWithin 0 (Set.Ioi 0))
      (nhds ((invD c n h).pf u u)) := by
    rw [Wt.pf_int]
    --> ⊢ Filter.Tendsto … (nhdsWithin 0 (Set.Ioi 0)) (nhds (∫ (x : Space), (invD c n h).w x * PF.cx.f (u.f x) (u.f x)))
    refine tendsto_integral_filter_of_dominated_convergence _ (.of_forall fun e => ?_)
      (eventually_nhdsWithin_of_forall fun e (he : 0 < e) => ?_) ((invD c n h).int_cx u u) ?_
    --> e : ℝ  ⊢ AEStronglyMeasurable (fun x => q e x ^ n * PF.cx.f (u.f x) (u.f x)) volume
    · simp only [cx_self]; /-> ⊢ AEStronglyMeasurable (fun x => q e x ^ n * ‖u.f x‖ ^ 2) volume -/ exact Measurable.aestronglyMeasurable (by fun_prop)
    --> e : ℝ;  he : 0 < e
    --> ⊢ ∀ᵐ (a : Space), ‖q e a ^ n * PF.cx.f (u.f a) (u.f a)‖ ≤ (invD c n h).w a * PF.cx.f (u.f a) (u.f a)
    all_goals filter_upwards [Measure.ae_ne volume c] with x hx; have hx := norm_sub_pos_iff.2 hx
    --> x : Space;  hx✝ : x ≠ c;  hx : 0 < ‖x - c‖
    --> ⊢ ‖q e x ^ n * PF.cx.f (u.f x) (u.f x)‖ ≤ (invD c n h).w x * PF.cx.f (u.f x) (u.f x)
    · have := PF.cx.pos (u x)
      --> this : 0 ≤ PF.cx.f (u.f x) (u.f x)
      rw [Real.norm_of_nonneg (by positivity)]; simp only [invD, q]; gcongr
      --> ⊢ ‖x - c‖ ≤ √(‖x - c‖ ^ 2 + e)
      exact Real.le_sqrt_of_sq_le (by linarith)
    --> x : Space;  hx✝ : x ≠ c;  hx : 0 < ‖x - c‖
    --> ⊢ Filter.Tendsto (fun n_1 => q n_1 x ^ n * PF.cx.f (u.f x) (u.f x)) (nhdsWithin 0 (Set.Ioi 0)) (nhds ((invD c n h).w x * PF.cx.f (u.f x) (u.f x)))
    · have : ContinuousAt (fun e => q e x) 0 := ContinuousAt.inv₀ (by fun_prop) (by positivity)
      simpa [q, invD] using ((this.pow n).mul_const (PF.cx (u x) (u x))).mono_left nhdsWithin_le_nhds
  refine le_of_tendsto_of_tendsto ((lim _ _).const_mul _) (((lim _ _).const_mul _).const_add _)
    (eventually_nhdsWithin_of_forall fun e (he : 0 < e) => ?_)
  --> e : ℝ;  he : 0 < e
  --> ⊢ (fun x => (2 - ↑m) * l * ∫ (x_1 : Space), q x x_1 ^ (m + 1) * PF.cx.f (u.f x_1) (u.f x_1)) e ≤ (fun x => 2 * T1.f u u + l ^ 2 * ∫ (x_1 : Space), q x x_1 ^ (2 * m) * PF.cx.f (u.f x_1) (u.f x_1)) e
  have tq : Tame fun x => (q e x : ℂ) := Tame.lin (Complex.continuous_ofReal.comp (Continuous.inv₀ (by fun_prop) fun x => by positivity))
    0 (√e)⁻¹ le_rfl (by positivity) fun x => by
      --> x : Space  ⊢ ‖↑(q e x)‖ ≤ 0 * ‖x‖ + (√e)⁻¹
      rw [Complex.norm_of_nonneg (q0 _ _), zero_mul, zero_add]; simp only [q]; gcongr; /-> ⊢ e ≤ ‖x - c‖ ^ 2 + e -/ simp
  have ty (k) : Tame fun x : Space => ((x k : ℂ) - c k) :=
    (Tame.clm (Complex.ofRealCLM.comp (EuclideanSpace.proj k))).sub (.const _)
  let g (k : Fin 3) (x : Space) := l * ((x k - c k) * q e x ^ (m + 1))
  let g' (k : Fin 3) (x : Space) := l * (q e x ^ (m + 1) - (m + 1) * (x k - c k) ^ 2 * q e x ^ (m + 3))
  have tg (k) : Tame fun x => (g k x : ℂ) := by simp only [g]; push_cast; /-> ⊢ Tame fun x => ↑l * ((↑(x.ofLp k) - ↑(c.ofLp k)) * ↑(q e x) ^ (m + 1)) -/ exact (Tame.const _).mul ((ty k).mul (tq.pow _))
  have tg' (k) : Tame fun x => (g' k x : ℂ) := by
    simp only [g']; push_cast; /-> ⊢ Tame fun x => ↑l * (↑(q e x) ^ (m + 1) - (↑m + 1) * (↑(x.ofLp k) - ↑(c.ofLp k)) ^ 2 * ↑(q e x) ^ (m + 3)) -/ exact (Tame.const _).mul ((tq.pow _).sub (((Tame.const _).mul ((ty k).pow _)).mul (tq.pow _)))
  have dg (k x) : HasDerivAt (fun t : ℝ => g k (x + t • ax k)) (g' k x) 0 := by
    have d1 : HasDerivAt (fun t : ℝ => ‖x + t • ax k - c‖ ^ 2 + e) (2 * (x k - c k)) 0 := by
      simpa [ax, EuclideanSpace.inner_single_right] using
        ((((hasDerivAt_id (0 : ℝ)).smul_const (ax k)).const_add x).sub_const c).norm_sq
    have d2 : HasDerivAt (fun t : ℝ => (x + t • ax k) k - c k) 1 0 := by simpa [ax] using ((hasDerivAt_id' (0 : ℝ)).const_add (x k)).sub_const (c k)
    refine ((d2.fun_mul (((d1.sqrt (by positivity)).fun_inv (by positivity)).fun_pow (m + 1))).const_mul l).congr_deriv ?_
    --> ⊢ l * (1 * (√(‖x + 0 • ax k - c‖ ^ 2 + e))⁻¹ ^ (m + 1) + ((x + 0 • ax k).ofLp k - c.ofLp k) * (↑(m + 1) * (√(‖x + 0 • ax k - c‖ ^ 2 + e))⁻¹ ^ (m + 1 - 1) * (-(2 * (x.ofLp k - c.ofLp k) / (2 * √(‖x + 0 • ax k - c‖ ^ 2 + e))) / √(‖x + 0 • ax k - c‖ ^ 2 + e) ^ 2))) = g' k x
    simp only [g', q, zero_smul, add_zero, Nat.add_sub_cancel]; push_cast; /-> ⊢ l * (1 * (√(‖x - c‖ ^ 2 + e))⁻¹ ^ (m + 1) + (x.ofLp k - c.ofLp k) * ((↑m + 1) * (√(‖x - c‖ ^ 2 + e))⁻¹ ^ m * (-(2 * (x.ofLp k - c.ofLp k) / (2 * √(‖x - c‖ ^ 2 + e))) / √(‖x - c‖ ^ 2 + e) ^ 2))) = l * ((√(‖x - c‖ ^ 2 + e))⁻¹ ^ (m + 1) - (↑m + 1) * (x.ofLp k - c.ofLp k) ^ 2 * (√(‖x - c‖ ^ 2 + e))⁻¹ ^ (m + 3)) -/ ring
  have key (k) : NN (mulT _ (tg' k) u) u - NN (mulT _ (tg k) u) (mulT _ (tg k) u) ≤ NN (der (ax k) u) (der (ax k) u) := by
    have h1 := congrArg Complex.re (ibp hu (g := mulT _ (tg k) u) (g' := mulT _ (tg' k) u + mulT _ (tg k) (der (ax k) u)) (v := ax k)
      fun x => by simpa using (dg k x).ofReal_comp.fun_mul (der_spec hu (ax k) x))
    --> h1 : (IP ((mulT (fun x => ↑(g k x)) ⋯) u) ((der (ax k)) u)).re = (-IP ((mulT (fun x => ↑(g' k x)) ⋯) u + (mulT (fun x => ↑(g k x)) ⋯) ((der (ax k)) u)) u).re
    have h2 : NN (mulT _ (tg k) (der (ax k) u)) u = NN (der (ax k) u) (mulT _ (tg k) u) := by
      simp only [Wt.pf_ip, IP_eq]; congr 2; ext x; simp; /-> x : Space  ⊢ ↑(g k x) * (starRingEnd ℂ) (((der (ax k)) u).f x) * u.f x = (starRingEnd ℂ) (((der (ax k)) u).f x) * (↑(g k x) * u.f x) -/ ring
    --> h2 : NN.f ((mulT (fun x => ↑(g k x)) ⋯) ((der (ax k)) u)) u = NN.f ((der (ax k)) u) ((mulT (fun x => ↑(g k x)) ⋯) u)
    have h3 := (NN).pos (der (ax k) u + mulT _ (tg k) u)
    --> h3 : 0 ≤ NN.f ((der (ax k)) u + (mulT (fun x => ↑(g k x)) ⋯) u) ((der (ax k)) u + (mulT (fun x => ↑(g k x)) ⋯) u)
    rw [Complex.neg_re, ← Wt.pf_ip, ← Wt.pf_ip] at h1
    --> h1 : NN.f ((mulT (fun x => ↑(g k x)) ⋯) u) ((der (ax k)) u) = -NN.f … u
    simp only [PF.add_l, PF.add_r] at h1 h3; /-> h1 : … = -(NN.f ((mulT (fun x => ↑(g' k x)) ⋯) u) u + NN.f ((mulT (fun x => ↑(g k x)) ⋯) ((der (ax k)) u)) u);  h3 : 0 ≤ NN.f ((der (ax k)) u) ((der (ax k)) u) + NN.f ((mulT (fun x => ↑(g k x)) ⋯) u) ((der (ax k)) u) + (NN.f ((der (ax k)) u) ((mulT (fun x => ↑(g k x)) ⋯) u) + NN.f ((mulT (fun x => ↑(g k x)) ⋯) u) ((mulT (fun x => ↑(g k x)) ⋯) u)) -/ linarith
  --> key : ∀ (k : Fin 3), NN.f ((mulT (fun x => ↑(g' k x)) ⋯) u) u - NN.f ((mulT (fun x => ↑(g k x)) ⋯) u) ((mulT (fun x => ↑(g k x)) ⋯) u) ≤ NN.f ((der (ax k)) u) ((der (ax k)) u)
  have L (n) : Lift (fun x => q e x ^ n * PF.cx (u x) (u x)) (∫ x, q e x ^ n * PF.cx (u x) (u x)) :=
    ⟨(Wt.tame (fun x => q e x ^ n) (fun x => by positivity) (by simpa using tq.pow n)).int_cx u u, rfl⟩
  have h1 := Lift.le (((L (m + 1)).mul ((2 - m) * l)).sub ((L (2 * m)).mul (l ^ 2)))
    (Lift.sum univ fun k _ => (NN_lift (mulT _ (tg' k) u) u).sub (NN_lift (mulT _ (tg k) u) (mulT _ (tg k) u))) fun x => by
      --> x : Space
      --> ⊢ (2 - ↑m) * l * (q e x ^ (m + 1) * PF.cx.f (u.f x) (u.f x)) - l ^ 2 * (q e x ^ (2 * m) * PF.cx.f (u.f x) (u.f x)) ≤ ∑ i, (PF.cx.f (((mulT (fun x => ↑(g' i x)) ⋯) u).f x) (u.f x) - PF.cx.f (((mulT (fun x => ↑(g i x)) ⋯) u).f x) (((mulT (fun x => ↑(g i x)) ⋯) u).f x))
      simp only [mulT_ap, ← Complex.real_smul, PF.smul_l, PF.smul_r, Fin.sum_univ_three, g, g']
      have a : 0 ≤ 1 - ‖x - c‖ ^ 2 * q e x ^ 2 := by
        simp only [q, inv_pow]; rw [Real.sq_sqrt (by positivity), sub_nonneg, mul_inv_le_iff₀ (by positivity)]; /-> ⊢ ‖x - c‖ ^ 2 ≤ 1 * (‖x - c‖ ^ 2 + e) -/ linarith
      have := PF.cx.pos (u x)
      --> this : 0 ≤ PF.cx.f (u.f x) (u.f x)  ⊢ (long)
      have b : 0 ≤ ((m + 1) * l * q e x ^ (m + 1) + l ^ 2 * q e x ^ (2 * m)) * PF.cx (u x) (u x) := by positivity
      have := mul_nonneg a b
      --> this : 0 ≤ (1 - ‖x - c‖ ^ 2 * q e x ^ 2) * (((↑m + 1) * l * q e x ^ (m + 1) + l ^ 2 * q e x ^ (2 * m)) * PF.cx.f (u.f x) (u.f x))
      --> ⊢ (long)
      simp only [nsq, PiLp.sub_apply] at this
      --> this : 0 ≤ (1 - ((x.ofLp 0 - c.ofLp 0) ^ 2 + (x.ofLp 1 - c.ofLp 1) ^ 2 + (x.ofLp 2 - c.ofLp 2) ^ 2) * q e x ^ 2) * …
      --> ⊢ (long)
      generalize q e x = Q at *
      --> Q : ℝ;  a : 0 ≤ 1 - ‖x - c‖ ^ 2 * Q ^ 2
      --> b : 0 ≤ ((↑m + 1) * l * Q ^ (m + 1) + l ^ 2 * Q ^ (2 * m)) * PF.cx.f (u.f x) (u.f x)
      --> this : 0 ≤ (1 - … * Q ^ 2) * (((↑m + 1) * l * Q ^ (m + 1) + l ^ 2 * Q ^ (2 * m)) * PF.cx.f (u.f x) (u.f x))
      --> ⊢ (long)
      linear_combination this
  --> h1 : ((2 - ↑m) * l * ∫ (x : Space), q e x ^ (m + 1) * PF.cx.f (u.f x) (u.f x)) - l ^ 2 * ∫ (x : Space), q e x ^ (2 * m) * PF.cx.f (u.f x) (u.f x) ≤ ∑ i, (NN.f ((mulT (fun x => ↑(g' i x)) ⋯) u) u - NN.f ((mulT (fun x => ↑(g i x)) ⋯) u) ((mulT (fun x => ↑(g i x)) ⋯) u))
  have h2 := sum_le_sum (s := univ) fun k _ => key k
  --> h2 : ∑ i, (NN.f ((mulT (fun x => ↑(g' i x)) ⋯) u) u - NN.f ((mulT (fun x => ↑(g i x)) ⋯) u) ((mulT (fun x => ↑(g i x)) ⋯) u)) ≤ ∑ i, NN.f ((der (ax i)) u) ((der (ax i)) u)
  simp only [T1, kin_ap]; /-> ⊢ (2 - ↑m) * l * ∫ (x : Space), q e x ^ (m + 1) * PF.cx.f (u.f x) (u.f x) ≤ 2 * (1 / 2 * ∑ k, NN.f ((der (ax k)) u) ((der (ax k)) u)) + l ^ 2 * ∫ (x : Space), q e x ^ (2 * m) * PF.cx.f (u.f x) (u.f x) -/ linarith
lemma kato {u : D Space} (hu : u ∈ Sm _) (c : Space) {l : ℝ} (hl : 0 ≤ l) :
    2 * l * (cou c).pf u u ≤ 2 * T1 u u + l ^ 2 * NN u u := by
  have := hardy_gen hu c l 0 (by simp) hl
  --> this : (2 - ↑0) * l * (invD c (0 + 1) ⋯).pf.f u u ≤ 2 * T1.f u u + l ^ 2 * (invD c (2 * 0) ⋯).pf.f u u
  rwa [Nat.cast_zero, sub_zero, show (invD c (2 * 0) (by simp)).pf u u = NN u u by simp [Wt.pf_int, invD]] at this
lemma hardy {u : D Space} (hu : u ∈ Sm _) (c : Space) : (invD c 2 le_rfl).pf u u ≤ 8 * T1 u u := by
  have := hardy_gen hu c (1 / 2) 1 le_rfl (by norm_num)
  --> this : (2 - ↑1) * (1 / 2) * (invD c (1 + 1) ⋯).pf.f u u ≤ 2 * T1.f u u + (1 / 2) ^ 2 * (invD c (2 * 1) ⋯).pf.f u u
  norm_num at this; /-> this : 1 / 2 * (invD c 2 ⋯).pf.f u u ≤ 2 * T1.f u u + 1 / 4 * (invD c 2 ⋯).pf.f u u -/ linarith
end QC
end

open MeasureTheory
noncomputable section
open Finset ComplexConjugate
namespace QC
open Numerics Real
section
variable {E F : Type*} [NormedAddCommGroup E] [NormedSpace ℝ E] [NormedAddCommGroup F] [NormedSpace ℝ F] {ι : Type*}
  [MeasureSpace E] [FiniteDimensional ℝ E] [BorelSpace E] [(volume : Measure E).IsAddHaarMeasure]
  [MeasureSpace F] [FiniteDimensional ℝ F] [BorelSpace F] [(volume : Measure F).IsAddHaarMeasure]

/-- A distance, whose inverse is a weight. -/
structure Pot (E : Type*) [NormedAddCommGroup E] [MeasureSpace E] where
  r : E → ℝ
  tame : Tame fun x => (r x : ℂ)
  W : Wt E
  hW : ∀ x, W.w x = (r x)⁻¹
  ne : ∀ᵐ x, 0 < r x
lemma Pot.pos (P : Pot E) (x) : 0 ≤ P.r x := inv_nonneg.1 (P.hW x ▸ P.W.pos x)
def Pot.R (P : Pot E) : Wt E := Wt.tame P.r P.pos P.tame
def Pot.op (P : Pot E) (o : ℕ) : Wt E := if o = 0 then P.W else P.R
def Pot.mul (P : Pot E) : D E →ₗ[ℝ] D E := mulT _ P.tame
@[simp] lemma Pot.mul_ap (P : Pot E) (f x) : P.mul f x = P.r x * f x := rfl
lemma Pot.W_mul (P : Pot E) (f g) : P.W.pf (P.mul f) g = NN f g := by
  simp only [Wt.pf_ip, Wt.ip]; congr 1; apply integral_congr_ae; filter_upwards [P.ne] with x h
  --> x : E;  h : 0 < P.r x
  --> ⊢ ↑(P.W.w x) * ((starRingEnd ℂ) ((P.mul f).f x) * g.f x) = ↑(W1.w x) * ((starRingEnd ℂ) (f.f x) * g.f x)
  have : (P.r x : ℂ) ≠ 0 := by simp [h.ne']
  simp [P.hW]; /-> ⊢ (↑(P.r x))⁻¹ * (↑(P.r x) * (starRingEnd ℂ) (f.f x) * g.f x) = (starRingEnd ℂ) (f.f x) * g.f x -/ field_simp
lemma Pot.W_mul' (P : Pot E) (f g) : P.W.pf g (P.mul f) = NN g f := by rw [PF.symm, P.W_mul, PF.symm]
lemma Pot.N_mul (P : Pot E) (f g) : NN (P.mul f) g = P.R.pf f g := by
  simp only [Wt.pf_ip, Wt.ip]; congr 2; ext x; /-> x : E  ⊢ ↑(W1.w x) * ((starRingEnd ℂ) ((P.mul f).f x) * g.f x) = ↑(P.R.w x) * ((starRingEnd ℂ) (f.f x) * g.f x) -/ simp [Pot.R, mul_assoc]
lemma Pot.N_mul' (P : Pot E) (f g) : NN g (P.mul f) = P.R.pf g f := by rw [PF.symm, P.N_mul, PF.symm]
lemma Pot.baz (P : Pot E) (y u) : P.W.pf (y - P.mul u) (y - P.mul u) = P.W.pf y y - 2 * NN y u + P.R.pf u u := by
  simp only [PF.sub_l, PF.sub_r, P.W_mul, P.W_mul', P.N_mul, P.N_mul', (NN).symm u y]; /-> ⊢ P.W.pf.f y y - NN.f y u - (NN.f y u - P.R.pf.f u u) = P.W.pf.f y y - 2 * NN.f y u + P.R.pf.f u u -/ ring
def Pot.fst (P : Pot E) : Pot (E × F) := ⟨fun x => P.r x.1, by
  --> ⊢ Tame fun x => ↑(P.r x.1)
  obtain ⟨c, a, C, ha, hC, h⟩ := P.tame
  --> c : Continuous fun x => ↑(P.r x);  a C : ℝ;  ha : 0 ≤ a;  hC : 0 ≤ C
  --> h : ∀ (x : E), ‖(fun x => ↑(P.r x)) x‖ ≤ C * rexp (a * ‖x‖)
  refine ⟨c.comp continuous_fst, a, C, ha, hC, fun x => (h x.1).trans ?_⟩
  --> x : E × F  ⊢ C * rexp (a * ‖x.1‖) ≤ C * rexp (a * ‖x‖)
  gcongr; exact norm_fst_le x, P.W.fst, fun _ => P.hW _, Measure.quasiMeasurePreserving_fst.ae P.ne⟩
lemma Pot.mul_tens (P : Pot E) (f : D E) (g : D F) : P.fst.mul (f ⊠ g) = P.mul f ⊠ g := by
  ext x; /-> x : E × F  ⊢ (P.fst.mul (f ⊠ g)).f x = (P.mul f ⊠ g).f x -/ exact (mul_assoc _ _ _).symm

/-- Integrals over the unit interval. -/
def UI (f : ℝ → ℝ) (r : ℝ) : Prop := IntegrableOn f (Set.Ioo 0 1) ∧ ∫ t in Set.Ioo 0 1, f t = r
lemma UI.congr {f g r s} (h : UI f r) (k : ∀ t, 0 < t → t < 1 → f t = g t) (e : r = s) : UI g s :=
  ⟨h.1.congr_fun (fun t ht => k t ht.1 ht.2) measurableSet_Ioo, by
    --> ⊢ ∫ (t : ℝ) in Set.Ioo 0 1, g t = s
    rw [← e, ← h.2]; /-> ⊢ ∫ (t : ℝ) in Set.Ioo 0 1, g t = ∫ (t : ℝ) in Set.Ioo 0 1, f t -/ exact (setIntegral_congr_fun measurableSet_Ioo fun t ht => k t ht.1 ht.2).symm⟩
lemma UI.add {f g r s} (h : UI f r) (k : UI g s) : UI (fun t => f t + g t) (r + s) :=
  ⟨h.1.add k.1, by rw [integral_add h.1 k.1, h.2, k.2]⟩
lemma UI.mul {f r} (h : UI f r) (a : ℝ) : UI (fun t => a * f t) (a * r) :=
  ⟨h.1.const_mul a, by rw [integral_const_mul, h.2]⟩
lemma UI.boys (n x) : UI (fun t => t ^ (2 * n) * exp (-x * t ^ 2)) (boys n x) :=
  ⟨(Continuous.integrableOn_Icc (by fun_prop)).mono_set Set.Ioo_subset_Icc_self, by
    --> ⊢ ∫ (t : ℝ) in Set.Ioo 0 1, (fun t => t ^ (2 * n) * rexp (-x * t ^ 2)) t = Numerics.boys n x
    rw [Numerics.boys, intervalIntegral.integral_of_le zero_le_one, integral_Ioc_eq_integral_Ioo]⟩
lemma boys_rec (n : ℕ) (x) : (2 * n + 1) * boys n x = 2 * x * boys (n + 1) x + exp (-x) := …  -- left out, as it's much like another proof
lemma btop_eq (n x) : btop n x = boys n x := by
  unfold btop; dsimp only; split_ifs with h h0
  --> h : x * 3000.1 < ↑(n * n * n + 1)  ⊢ boys n x = boys n x
  · rfl
  --> h : ¬x * 3000.1 < ↑(n * n * n + 1);  h0 : n = 0  ⊢ bup n x 0 (erf √x * √π / (√x + √x)) = boys n x
  all_goals
    have x0 : 0 < x := by
      have : (0 : ℝ) < (n * n * n + 1 : ℕ) := by positivity
      linarith
    have s0 : 0 < √x := by positivity
    have e : erf (√x) * √π / (√x + √x) = boys 0 x := by
      have := intervalIntegral.integral_comp_mul_left (a := 0) (b := 1) (fun t => exp (-t ^ 2)) s0.ne'
      simp only [mul_pow, sq_sqrt x0.le, mul_zero, mul_one, smul_eq_mul] at this
      simp only [Numerics.boys, Numerics.erf, mul_zero, pow_zero, one_mul, neg_mul, this]; field_simp; ring
    rw [e]
  --> x0 : 0 < x;  s0 : 0 < √x;  e : erf √x * √π / (√x + √x) = boys 0 x  ⊢ bup n x 0 (boys 0 x) = boys n x
  · subst h0; rw [bup]; /-> h : ¬x * 3000.1 < ↑(0 * 0 * 0 + 1)  ⊢ (if 0 = 0 then boys 0 x else (↑(2 * (0 - 1) + 1) * bup (0 - 1) x 0 (boys 0 x) - 0) / (x + x)) = boys 0 x -/ simp
  --> h0 : ¬n = 0;  x0 : 0 < x;  s0 : 0 < √x;  e : erf √x * √π / (√x + √x) = boys 0 x
  --> ⊢ bup n x (rexp (-x)) (boys 0 x) = boys n x
  · clear h h0
    induction n with
    --> ⊢ bup 0 x (rexp (-x)) (boys 0 x) = boys 0 x
    | zero => rw [bup]; /-> ⊢ (if 0 = 0 then boys 0 x else (↑(2 * (0 - 1) + 1) * bup (0 - 1) x (rexp (-x)) (boys 0 x) - rexp (-x)) / (x + x)) = boys 0 x -/ simp
    --> ih : bup n x (rexp (-x)) (boys 0 x) = boys n x
    --> ⊢ bup (n + 1) x (rexp (-x)) (boys 0 x) = boys (n + 1) x
    | succ n ih => rw [bup]; simp [ih, boys_rec n x]; field_simp; /-> ⊢ 2 * boys (n + 1) x = boys (n + 1) x * (1 + 1) -/ ring
lemma bdown_eq (k n x) : bdown k n x (exp (-x)) (boys (n + k) x) = boys n x := by
  induction k generalizing n with
  --> ⊢ bdown 0 n x (rexp (-x)) (boys (n + 0) x) = boys n x
  | zero => rw [bdown]; /-> ⊢ (if 0 = 0 then boys (n + 0) x else ((x + x) * bdown (0 - 1) (n + 1) x (rexp (-x)) (boys (n + 0) x) + rexp (-x)) / ↑(2 * n + 1)) = boys n x -/ simp
  | succ k ih =>
    --> ih : ∀ (n : ℕ), bdown k n x (rexp (-x)) (boys (n + k) x) = boys n x
    --> ⊢ bdown (k + 1) n x (rexp (-x)) (boys (n + (k + 1)) x) = boys n x
    rw [bdown, if_neg (by simp), Nat.add_sub_cancel, show n + (k + 1) = n + 1 + k by omega, ih, div_eq_iff (by positivity)]
    --> ⊢ (x + x) * boys (n + 1) x + rexp (-x) = boys n x * ↑(2 * n + 1)
    push_cast; /-> ⊢ (x + x) * boys (n + 1) x + rexp (-x) = boys n x * (2 * ↑n + 1) -/ linarith [boys_rec n x]

lemma UI.subst {g : ℝ → ℝ} {r : ℝ} (h : ∫ u in Set.Ioi 0, g u = r) (hr : r ≠ 0) :
    UI (fun t => g (t / √(1 - t ^ 2)) / √(1 - t ^ 2) ^ 3) r := by
  have p (t : ℝ) (ht : t ∈ Set.Ioo (0 : ℝ) 1) : 0 < 1 - t ^ 2 := by nlinarith [ht.1, ht.2]
  have im : (fun t : ℝ => t / √(1 - t ^ 2)) '' Set.Ioo 0 1 = Set.Ioi 0 := by
    ext u; constructor
    --> u : ℝ  ⊢ u ∈ (fun t => t / √(1 - t ^ 2)) '' Set.Ioo 0 1 → u ∈ Set.Ioi 0
    · rintro ⟨t, ht, rfl⟩; /-> t : ℝ;  ht : t ∈ Set.Ioo 0 1  ⊢ (fun t => t / √(1 - t ^ 2)) t ∈ Set.Ioi 0 -/ exact div_pos ht.1 (sqrt_pos.2 (p t ht))
    --> u : ℝ  ⊢ u ∈ Set.Ioi 0 → u ∈ (fun t => t / √(1 - t ^ 2)) '' Set.Ioo 0 1
    · intro (hu : 0 < u)
      --> hu : 0 < u
      refine ⟨sin (arctan u), ?_, by simp only [← cos_sq', sqrt_sq (cos_arctan_pos u).le, ← tan_eq_sin_div_cos, tan_arctan]⟩
      --> ⊢ sin (arctan u) ∈ Set.Ioo 0 1
      rw [sin_arctan]; /-> ⊢ u / √(1 + u ^ 2) ∈ Set.Ioo 0 1 -/ exact ⟨by positivity, (div_lt_one (by positivity)).2 (lt_sqrt_of_sq_lt (by linarith))⟩
  rw [← im, integral_image_eq_integral_abs_deriv_smul measurableSet_Ioo (f' := fun t => (√(1 - t ^ 2) ^ 3)⁻¹)] at h
  --> h : ∫ (x : ℝ) in Set.Ioo 0 1, |(√(1 - x ^ 2) ^ 3)⁻¹| • g (x / √(1 - x ^ 2)) = r
  · have e : ∫ t in Set.Ioo 0 1, g (t / √(1 - t ^ 2)) / √(1 - t ^ 2) ^ 3 = r := by
      rw [← h]; congr 1; ext t; rw [abs_of_nonneg (by positivity), smul_eq_mul]; /-> t : ℝ  ⊢ g (t / √(1 - t ^ 2)) / √(1 - t ^ 2) ^ 3 = (√(1 - t ^ 2) ^ 3)⁻¹ * g (t / √(1 - t ^ 2)) -/ ring
    exact ⟨Integrable.of_integral_ne_zero (e ▸ hr), e⟩
  --> h : ∫ (u : ℝ) in (fun t => t / √(1 - t ^ 2)) '' Set.Ioo 0 1, g u = r
  --> ⊢ ∀ x ∈ Set.Ioo 0 1, HasDerivWithinAt (fun t => t / √(1 - t ^ 2)) (√(1 - x ^ 2) ^ 3)⁻¹ (Set.Ioo 0 1) x
  · intro t ht
    --> t : ℝ;  ht : t ∈ Set.Ioo 0 1
    --> ⊢ HasDerivWithinAt (fun t => t / √(1 - t ^ 2)) (√(1 - t ^ 2) ^ 3)⁻¹ (Set.Ioo 0 1) t
    have := p t ht
    --> this : 0 < 1 - t ^ 2
    refine (((hasDerivAt_id' t).fun_div (((hasDerivAt_pow 2 t).const_sub 1).sqrt this.ne') (by positivity)).congr_deriv ?_).hasDerivWithinAt
    --> ⊢ (1 * √(1 - t ^ 2) - t * (-(↑2 * t ^ (2 - 1)) / (2 * √(1 - t ^ 2)))) / √(1 - t ^ 2) ^ 2 = (√(1 - t ^ 2) ^ 3)⁻¹
    simp only [Nat.cast_ofNat, Nat.add_one_sub_one, pow_one]; field_simp; rw [sq_sqrt this.le]; /-> ⊢ 1 - t ^ 2 - -t ^ 2 = 1 -/ ring
  --> h : ∫ (u : ℝ) in (fun t => t / √(1 - t ^ 2)) '' Set.Ioo 0 1, g u = r
  --> ⊢ Set.InjOn (fun t => t / √(1 - t ^ 2)) (Set.Ioo 0 1)
  · refine StrictMonoOn.injOn fun a ha b hb hab => ?_
    --> a : ℝ;  ha : a ∈ Set.Ioo 0 1;  b : ℝ;  hb : b ∈ Set.Ioo 0 1;  hab : a < b
    --> ⊢ a / √(1 - a ^ 2) < b / √(1 - b ^ 2)
    have := p b hb
    --> this : 0 < 1 - b ^ 2
    exact div_lt_div₀ hab (sqrt_le_sqrt (by nlinarith [ha.1])) hb.1.le (by positivity)
lemma cont_div_id {h : ℝ → ℝ} (c : Continuous h) (d : HasDerivAt h 0 0) (z : h 0 = 0) : Continuous fun t => h t / t := by
  refine continuous_iff_continuousAt.2 fun t => ?_
  --> t : ℝ  ⊢ ContinuousAt (fun t => h t / t) t
  rcases eq_or_ne t 0 with rfl | k
  --> ⊢ ContinuousAt (fun t => h t / t) 0
  · rw [← continuousWithinAt_compl_self, ContinuousWithinAt]
    --> ⊢ Filter.Tendsto (fun t => h t / t) (nhdsWithin 0 {0}ᶜ) (nhds (h 0 / 0))
    simpa [z, div_eq_inv_mul] using d.tendsto_slope_zero
  --> k : t ≠ 0
  · exact c.continuousAt.div continuousAt_id k
lemma hasDeriv_gint (k u : ℝ) : HasDerivAt (fun u => ∫ v in (0 : ℝ)..u, exp (-k * v ^ 2)) (exp (-k * u ^ 2)) u :=
  (Continuous.integral_hasStrictDerivAt (f := fun v => exp (-k * v ^ 2)) (by fun_prop) 0 u).hasDerivAt
lemma cont_gint (k : ℝ) : Continuous fun u => ∫ v in (0 : ℝ)..u, exp (-k * v ^ 2) :=
  continuous_iff_continuousAt.2 fun u => (hasDeriv_gint k u).continuousAt
lemma int_r {k : ℝ} (hk : 0 < k) : ∫ u in Set.Ioi 0, (1 - exp (-k * u ^ 2)) / u ^ 2 = k * √(π / k) := …  -- left out, as it's proved elsewhere

/-- The kernel that turns Gaussians into `1/r` or `r`. -/
def ker (o : ℕ) (t a b : ℝ) : ℝ := if o = 0 then b / √(1 - t ^ 2) ^ 3 else (a - b) / (t ^ 2 * √(1 - t ^ 2))
lemma ker_int (o : ℕ) {s r : ℝ} (hs : 0 < s) (hr : 0 < r) :
    UI (fun t => opre o s * ker o t 1 (exp (-(t ^ 2 / (s * (1 - t ^ 2))) * r ^ 2))) (if o = 0 then r⁻¹ else r) := by
  have hk : 0 < r ^ 2 / s := by positivity
  have e : √(π / (r ^ 2 / s)) = √(π * s) / r := by rw [div_div_eq_mul_div, sqrt_div (by positivity), sqrt_sq hr.le]
  have p (t : ℝ) (h : 0 < t) (k : t < 1) : 0 < 1 - t ^ 2 := by nlinarith
  have x (t : ℝ) (h : 0 < t) (k : t < 1) : -(r ^ 2 / s) * (t / √(1 - t ^ 2)) ^ 2 = -(t ^ 2 / (s * (1 - t ^ 2))) * r ^ 2 := by
    have := p t h k
    --> this : 0 < 1 - t ^ 2
    rw [div_pow, sq_sqrt this.le]; /-> ⊢ -(r ^ 2 / s) * (t ^ 2 / (1 - t ^ 2)) = -(t ^ 2 / (s * (1 - t ^ 2))) * r ^ 2 -/ field_simp
  unfold ker opre; split_ifs
  --> h✝ : o = 0
  --> ⊢ UI (fun t => 2 / √(π * s) * (rexp (-(t ^ 2 / (s * (1 - t ^ 2))) * r ^ 2) / √(1 - t ^ 2) ^ 3)) r⁻¹
  · refine ((UI.subst (integral_gaussian_Ioi (r ^ 2 / s)) (by positivity)).mul (2 / √(π * s))).congr (fun t h k => by rw [x t h k]) ?_
    --> ⊢ 2 / √(π * s) * (√(π / (r ^ 2 / s)) / 2) = r⁻¹
    rw [e]; /-> ⊢ 2 / √(π * s) * (√(π * s) / r / 2) = r⁻¹ -/ field_simp
  --> h✝ : ¬o = 0
  --> ⊢ UI (fun t => s / √(π * s) * ((1 - rexp (-(t ^ 2 / (s * (1 - t ^ 2))) * r ^ 2)) / (t ^ 2 * √(1 - t ^ 2)))) r
  · refine ((UI.subst (int_r hk) (by positivity)).mul (s / √(π * s))).congr (fun t h k => ?_) ?_
    --> t : ℝ;  h : 0 < t;  k : t < 1
    --> ⊢ s / √(π * s) * ((1 - rexp (-(r ^ 2 / s) * (t / √(1 - t ^ 2)) ^ 2)) / (t / √(1 - t ^ 2)) ^ 2 / √(1 - t ^ 2) ^ 3) = …
    · have := p t h k
      --> this : 0 < 1 - t ^ 2
      rw [x t h k]; /-> ⊢ s / √(π * s) * (… / (t / √(1 - t ^ 2)) ^ 2 / √(1 - t ^ 2) ^ 3) = s / √(π * s) * ((1 - rexp (-(t ^ 2 / (s * (1 - t ^ 2))) * r ^ 2)) / (t ^ 2 * √(1 - t ^ 2))) -/ field_simp
    --> ⊢ s / √(π * s) * (r ^ 2 / s * √(π / (r ^ 2 / s))) = r
    · rw [e]; /-> ⊢ s / √(π * s) * (r ^ 2 / s * (√(π * s) / r)) = r -/ field_simp
def Rep (o : ℕ) (x : ℝ) (f : ℝ → ℝ) (v : ℝ) : Prop :=
  UI (fun t => ker o t (f 0) (√(1 - t ^ 2) ^ 3 * exp (-x * t ^ 2) * f (t ^ 2))) v
lemma Rep.mul {o x f v} (h : Rep o x f v) (a : ℝ) : Rep o x (fun t => a * f t) (a * v) :=
  (UI.mul h a).congr (fun t _ _ => by unfold ker; split_ifs <;> ring) rfl
lemma Rep.sum {o x} (s : Finset ι) {f : ι → ℝ → ℝ} {v : ι → ℝ} (h : ∀ i ∈ s, Rep o x (f i) (v i)) :
    Rep o x (fun t => ∑ i ∈ s, f i t) (∑ i ∈ s, v i) := by
  classical
  induction s using Finset.induction with
  --> h : ∀ i ∈ ∅, Rep o x (f i) (v i)  ⊢ Rep o x (fun t => ∑ i ∈ ∅, f i t) (∑ i ∈ ∅, v i)
  | empty => simp [Rep, ker, UI]
  | insert i s hi ih =>
    --> i : ι;  hi : i ∉ s
    --> ih : (∀ i ∈ s, Rep o x (f i) (v i)) → Rep o x (fun t => ∑ i ∈ s, f i t) (∑ i ∈ s, v i)
    --> h : ∀ i_1 ∈ insert i s, Rep o x (f i_1) (v i_1)
    --> ⊢ Rep o x (fun t => ∑ i ∈ insert i s, f i t) (∑ i ∈ insert i s, v i)
    simp only [sum_insert hi]
    --> ⊢ Rep o x (fun t => f i t + ∑ i ∈ s, f i t) (v i + ∑ i ∈ s, v i)
    exact (UI.add (h i (by simp)) (ih fun j hj => h j (by simp [hj]))).congr (fun t _ _ => by unfold ker; split_ifs <;> ring) rfl
lemma Rep.pow (o n : ℕ) (x : ℝ) : Rep o x (fun t => t ^ n) (bop o n x (exp (-x)) (boys n x)) := by
  have p (t : ℝ) (h : 0 < t) (k : t < 1) : 0 < 1 - t ^ 2 := by nlinarith
  unfold Rep ker bop; split_ifs
  --> h✝ : o = 0
  --> ⊢ UI (fun t => √(1 - t ^ 2) ^ 3 * rexp (-x * t ^ 2) * (fun t => t ^ n) (t ^ 2) / √(1 - t ^ 2) ^ 3) (boys n x)
  · exact (UI.boys n x).congr (fun t h k => by have := p t h k; field_simp; ring) rfl
  --> h✝ : ¬o = 0
  --> ⊢ UI (fun t => ((fun t => t ^ n) 0 - √(1 - t ^ 2) ^ 3 * rexp (-x * t ^ 2) * (fun t => t ^ n) (t ^ 2)) / (t ^ 2 * √(1 - t ^ 2))) (boys n x - ((x + x) * boys n x + rexp (-x)) / (↑(2 * n) - 1))
  cases n with
  | succ n =>
    --> ⊢ UI (fun t => ((fun t => t ^ (n + 1)) 0 - … * (fun t => t ^ (n + 1)) (t ^ 2)) / (t ^ 2 * √(1 - t ^ 2))) (boys (n + 1) x - ((x + x) * boys (n + 1) x + rexp (-x)) / (↑(2 * (n + 1)) - 1))
    refine ((UI.boys (n + 1) x).add ((UI.boys n x).mul (-1))).congr (fun t h k => ?_) ?_
    --> t : ℝ;  h : 0 < t;  k : t < 1
    --> ⊢ t ^ (2 * (n + 1)) * rexp (-x * t ^ 2) + -1 * (t ^ (2 * n) * rexp (-x * t ^ 2)) = …
    · have := p t h k
      --> this : 0 < 1 - t ^ 2
      rw [pow_succ _ 2, sq_sqrt this.le]; simp only [zero_pow n.succ_ne_zero]; field_simp; /-> ⊢ t ^ 2 * rexp (-(x * t ^ 2)) * (t ^ (2 * (n + 1)) + -t ^ (2 * n)) * √(1 - t ^ 2) = 0 - rexp (-(x * t ^ 2)) * (1 - t ^ 2) * √(1 - t ^ 2) * (t ^ 2) ^ (n + 1) -/ ring
    --> ⊢ boys (n + 1) x + -1 * boys n x = boys (n + 1) x - …
    · rw [← two_mul, ← boys_rec, show ((2 * (n + 1) : ℕ) : ℝ) - 1 = 2 * n + 1 by push_cast; ring]; field_simp; /-> ⊢ boys (n + 1) x + -boys n x = boys (n + 1) x - boys n x -/ ring
  | zero =>
    --> ⊢ UI (fun t => ((fun t => t ^ 0) 0 - … * (fun t => t ^ 0) (t ^ 2)) / (t ^ 2 * √(1 - t ^ 2))) (boys 0 x - ((x + x) * boys 0 x + rexp (-x)) / (↑(2 * 0) - 1))
    let G (t : ℝ) := (exp (-x * t ^ 2) - √(1 - t ^ 2)) / t
    have d (t : ℝ) (h : 0 < 1 - t ^ 2) := (((hasDerivAt_pow 2 t).const_mul (-x)).exp).fun_sub (((hasDerivAt_pow 2 t).const_sub 1).sqrt h.ne')
    --> d : ∀ (t : ℝ), 0 < 1 - t ^ 2 → HasDerivAt (fun i => rexp (-x * i ^ 2) - √(1 - i ^ 2)) (rexp (-x * t ^ 2) * (-x * (↑2 * t ^ (2 - 1))) - -(↑2 * t ^ (2 - 1)) / (2 * √(1 - t ^ 2))) t
    have c : Continuous G := cont_div_id (by fun_prop) ((d 0 (by simp)).congr_deriv (by simp)) (by simp)
    let g (t : ℝ) := (1 / √(1 - t ^ 2) - exp (-x * t ^ 2)) / t ^ 2 - x * exp (-x * t ^ 2)
    have dG (t : ℝ) (ht : t ∈ Set.Ioo (0 : ℝ) 1) : HasDerivAt (fun t => G t + x * ∫ v in (0 : ℝ)..t, exp (-x * v ^ 2)) (g t) t := by
      have := p t ht.1 ht.2
      --> this : 0 < 1 - t ^ 2
      have t0 := ht.1
      --> t0 : 0 < t
      refine (((d t this).fun_div (hasDerivAt_id' t) t0.ne').fun_add ((hasDeriv_gint x t).const_mul x)).congr_deriv ?_
      --> ⊢ ((rexp (-x * t ^ 2) * (-x * (↑2 * t ^ (2 - 1))) - -(↑2 * t ^ (2 - 1)) / (2 * √(1 - t ^ 2))) * t - (rexp (-x * t ^ 2) - √(1 - t ^ 2)) * 1) / t ^ 2 + x * rexp (-x * t ^ 2) = g t
      simp only [g, Nat.cast_ofNat, Nat.add_one_sub_one, pow_one]
      --> ⊢ ((rexp (-x * t ^ 2) * (-x * (2 * t)) - -(2 * t) / (2 * √(1 - t ^ 2))) * t - …) / t ^ 2 + x * rexp (-x * t ^ 2) = (1 / √(1 - t ^ 2) - rexp (-x * t ^ 2)) / t ^ 2 - x * rexp (-x * t ^ 2)
      have s := sq_sqrt this.le
      --> s : √(1 - t ^ 2) ^ 2 = 1 - t ^ 2
      have s0 : 0 < √(1 - t ^ 2) := by positivity
      generalize √(1 - t ^ 2) = S at *; generalize exp (-x * t ^ 2) = e
      --> S : ℝ;  s : S ^ 2 = 1 - t ^ 2;  s0 : 0 < S;  e : ℝ
      --> ⊢ ((e * (-x * (2 * t)) - -(2 * t) / (2 * S)) * t - (e - S) * 1) / t ^ 2 + x * e = (1 / S - e) / t ^ 2 - x * e
      field_simp; /-> ⊢ t ^ 2 * (-(e * x * 2 * S) - -1) - S * (e - S) + e * x * t ^ 2 * S = 1 - e * S - e * x * t ^ 2 * S -/ linarith
    have cG := (c.add ((continuous_const (y := x)).mul (cont_gint x))).continuousOn (s := Set.Icc 0 1)
    --> cG : ContinuousOn (G + (fun x_1 => x) * fun u => ∫ (v : ℝ) in 0..u, rexp (-x * v ^ 2)) (Set.Icc 0 1)
    have i := intervalIntegral.integrableOn_deriv_of_nonneg cG dG fun t ht => by
      --> t : ℝ;  ht : t ∈ Set.Ioo 0 1  ⊢ 0 ≤ g t
      have := p t ht.1 ht.2
      --> this : 0 < 1 - t ^ 2
      have t0 := ht.1
      --> t0 : 0 < t
      have a : 1 ≤ 1 / √(1 - t ^ 2) := one_le_one_div (by positivity) (sqrt_le_one.2 (by nlinarith))
      have b := mul_le_mul_of_nonneg_right (add_one_le_exp (x * t ^ 2)) (exp_pos (-x * t ^ 2)).le
      --> b : (x * t ^ 2 + 1) * rexp (-x * t ^ 2) ≤ rexp (x * t ^ 2) * rexp (-x * t ^ 2)
      rw [← exp_add, show x * t ^ 2 + -x * t ^ 2 = 0 by ring, exp_zero] at b
      --> b : (x * t ^ 2 + 1) * rexp (-x * t ^ 2) ≤ 1
      simp only [g]; rw [sub_nonneg, le_div_iff₀ (by positivity)]; /-> ⊢ x * rexp (-x * t ^ 2) * t ^ 2 ≤ 1 / √(1 - t ^ 2) - rexp (-x * t ^ 2) -/ linarith
    --> i : IntegrableOn g (Set.Ioc 0 1) volume
    have v := intervalIntegral.integral_eq_sub_of_hasDerivAt_of_le zero_le_one cG dG
      ((intervalIntegrable_iff_integrableOn_Ioc_of_le zero_le_one).2 i)
    --> v : ∫ (y : ℝ) in 0..1, g y = (G + (fun x_1 => x) * fun u => ∫ (v : ℝ) in 0..u, rexp (-x * v ^ 2)) 1 - (G + (fun x_1 => x) * fun u => ∫ (v : ℝ) in 0..u, rexp (-x * v ^ 2)) 0
    rw [intervalIntegral.integral_of_le zero_le_one, integral_Ioc_eq_integral_Ioo] at v
    --> v : ∫ (t : ℝ) in Set.Ioo 0 1, g t ∂volume = …
    refine (UI.add ⟨i.mono_set Set.Ioo_subset_Ioc_self, v⟩ ((UI.boys 0 x).mul (x + 1))).congr (fun t h k => ?_) ?_
    --> t : ℝ;  h : 0 < t;  k : t < 1  ⊢ g t + (x + 1) * (t ^ (2 * 0) * rexp (-x * t ^ 2)) = …
    · have := p t h k
      --> this : 0 < 1 - t ^ 2
      rw [pow_succ _ 2, sq_sqrt this.le]; simp only [g, pow_zero, mul_zero]; field_simp; /-> ⊢ 1 - √(1 - t ^ 2) * rexp (-(t ^ 2 * x)) - t ^ 2 * √(1 - t ^ 2) * x * rexp (-(t ^ 2 * x)) + t ^ 2 * √(1 - t ^ 2) * rexp (-(t ^ 2 * x)) * (x + 1) = 1 - (1 - t ^ 2) * √(1 - t ^ 2) * rexp (-(t ^ 2 * x)) -/ ring
    --> ⊢ (G + (fun x_1 => x) * fun u => ∫ (v : ℝ) in 0..u, rexp (-x * v ^ 2)) 1 - (G + (fun x_1 => x) * fun u => ∫ (v : ℝ) in 0..u, rexp (-x * v ^ 2)) 0 + (x + 1) * boys 0 x = boys 0 x - …
    · simp [G, Numerics.boys]; /-> ⊢ (rexp (-x) + x * ∫ (v : ℝ) in 0..1, rexp (-(x * v ^ 2))) + (x + 1) * ∫ (v : ℝ) in 0..1, rexp (-(x * v ^ 2)) = (∫ (v : ℝ) in 0..1, rexp (-(x * v ^ 2))) - (((x + x) * ∫ (v : ℝ) in 0..1, rexp (-(x * v ^ 2))) + rexp (-x)) / -1 -/ ring

/-- From Gaussian moments to the moments of `1/r` and `r`. -/
lemma Pot.int_op (P : Pot E) (o : ℕ) {f : E → ℂ} (hf : Dec f) {s x v : ℝ} (hs : 0 < s) {p : ℝ → ℝ} (hp : Rep o x p v)
    (h : ∀ τ : ℝ, 0 ≤ τ → τ < 1 → ∫ y, (exp (-(τ / (s * (1 - τ))) * P.r y ^ 2) : ℝ) * f y = (√(1 - τ) ^ 3 * exp (-x * τ) * p τ : ℝ)) :
    ∫ y, ((P.op o).w y : ℂ) * f y = (opre o s * v : ℝ) := by
  let K (y : E) (t : ℝ) := opre o s * ker o t 1 (exp (-(t ^ 2 / (s * (1 - t ^ 2))) * P.r y ^ 2))
  have cr : Continuous P.r := Complex.continuous_re.comp P.tame.1
  have cf := hf.1
  --> cf : Continuous f
  have hK : ∀ᵐ y, UI (K y) ((P.op o).w y) := by
    filter_upwards [P.ne] with y hy
    --> y : E;  hy : 0 < P.r y
    convert ker_int o hs hy using 1; unfold Pot.op; split_ifs; /-> h✝ : o = 0  ⊢ P.W.w y = (P.r y)⁻¹ -/ exacts [P.hW y, rfl]
  have le1 (y) (t : ℝ) (ht : t ∈ Set.Ioo (0 : ℝ) 1) : exp (-(t ^ 2 / (s * (1 - t ^ 2))) * P.r y ^ 2) ≤ 1 := by
    have : 0 < 1 - t ^ 2 := by nlinarith [ht.1, ht.2]
    rw [exp_le_one_iff, neg_mul, neg_nonpos]; /-> ⊢ 0 ≤ t ^ 2 / (s * (1 - t ^ 2)) * P.r y ^ 2 -/ positivity
  have K0 (y) (t : ℝ) (ht : t ∈ Set.Ioo (0 : ℝ) 1) : 0 ≤ K y t := by
    have := sub_nonneg.2 (le1 y t ht)
    --> this : 0 ≤ 1 - rexp (-(t ^ 2 / (s * (1 - t ^ 2))) * P.r y ^ 2)
    simp only [K, ker, opre]; /-> ⊢ 0 ≤ (if o = 0 then 2 / √(π * s) else s / √(π * s)) * if o = 0 then rexp (-(t ^ 2 / (s * (1 - t ^ 2))) * P.r y ^ 2) / √(1 - t ^ 2) ^ 3 else (1 - rexp (-(t ^ 2 / (s * (1 - t ^ 2))) * P.r y ^ 2)) / (t ^ 2 * √(1 - t ^ 2)) -/ split_ifs <;> positivity
  have i : Integrable (Function.uncurry fun y t => (K y t : ℂ) * f y) (volume.prod (volume.restrict (Set.Ioo 0 1))) := by
    refine (integrable_prod_iff ?_).2 ⟨?_, ((P.op o).integ hf).norm.congr ?_⟩
    --> ⊢ AEStronglyMeasurable … …
    · apply Measurable.aestronglyMeasurable; simp only [K, ker, Function.uncurry_def]; /-> ⊢ Measurable fun p => ↑(opre o s * if o = 0 then rexp (-(p.2 ^ 2 / (s * (1 - p.2 ^ 2))) * P.r p.1 ^ 2) / √(1 - p.2 ^ 2) ^ 3 else (1 - rexp (-(p.2 ^ 2 / (s * (1 - p.2 ^ 2))) * P.r p.1 ^ 2)) / (p.2 ^ 2 * √(1 - p.2 ^ 2))) * f p.1 -/ split_ifs <;> fun_prop
    --> ⊢ ∀ᵐ (x : E), Integrable (fun y => Function.uncurry (fun y t => ↑(K y t) * f y) (x, y)) (volume.restrict (Set.Ioo 0 1))
    all_goals filter_upwards [hK] with y hy
    --> y : E;  hy : UI (K y) ((P.op o).w y)
    --> ⊢ Integrable (fun y_1 => Function.uncurry (fun y t => ↑(K y t) * f y) (y, y_1)) (volume.restrict (Set.Ioo 0 1))
    · exact (Integrable.ofReal hy.1).mul_const (f y)
    --> y : E;  hy : UI (K y) ((P.op o).w y)
    --> ⊢ ‖↑((P.op o).w y) * f y‖ = ∫ (y_1 : ℝ) in Set.Ioo 0 1, ‖Function.uncurry (fun y t => ↑(K y t) * f y) (y, y_1)‖
    · rw [norm_mul, Complex.norm_of_nonneg (Wt.pos _ _), ← hy.2, ← integral_mul_const]
      --> ⊢ ∫ (a : ℝ) in Set.Ioo 0 1, K y a * ‖f y‖ = …
      exact setIntegral_congr_fun measurableSet_Ioo fun t ht => by simp [abs_of_nonneg (K0 y t ht)]
  calc _ = ∫ y, ∫ t in Set.Ioo 0 1, (K y t : ℂ) * f y := integral_congr_ae (by
        --> ⊢ (fun a => ↑((P.op o).w a) * f a) =ᵐ[volume] fun y => ∫ (t : ℝ) in Set.Ioo 0 1, ↑(K y t) * f y
        filter_upwards [hK] with y hy; /-> y : E;  hy : UI (K y) ((P.op o).w y)  ⊢ ↑((P.op o).w y) * f y = ∫ (t : ℝ) in Set.Ioo 0 1, ↑(K y t) * f y -/ rw [integral_mul_const, integral_complex_ofReal, hy.2])
    _ = _ := by
      rw [integral_integral_swap i, ← (UI.mul hp (opre o s)).2, ← integral_complex_ofReal]
      --> ⊢ ∫ (y : ℝ) in Set.Ioo 0 1, ∫ (x : E), ↑(K x y) * f x = ∫ (x_1 : ℝ) in Set.Ioo 0 1, ↑(opre o s * ker o x_1 (p 0) (√(1 - x_1 ^ 2) ^ 3 * rexp (-x * x_1 ^ 2) * p (x_1 ^ 2)))
      refine setIntegral_congr_fun measurableSet_Ioo fun t ht => ?_
      --> t : ℝ;  ht : t ∈ Set.Ioo 0 1
      --> ⊢ ∫ (x : E), ↑(K x t) * f x = ↑(opre o s * ker o t (p 0) (√(1 - t ^ 2) ^ 3 * rexp (-x * t ^ 2) * p (t ^ 2)))
      have h0 : ∫ y, f y = p 0 := by simpa using h 0 le_rfl one_pos
      have lin (a b) : opre o s * ker o t a b = opre o s * ker o t 1 0 * a + opre o s * ker o t 0 1 * b := by
        unfold ker; /-> ⊢ (opre o s * if o = 0 then b / √(1 - t ^ 2) ^ 3 else (a - b) / (t ^ 2 * √(1 - t ^ 2))) = (opre o s * if o = 0 then 0 / √(1 - t ^ 2) ^ 3 else (1 - 0) / (t ^ 2 * √(1 - t ^ 2))) * a + (opre o s * if o = 0 then 1 / √(1 - t ^ 2) ^ 3 else (0 - 1) / (t ^ 2 * √(1 - t ^ 2))) * b -/ split_ifs <;> ring
      have e (y) : (K y t : ℂ) * f y = (opre o s * ker o t 1 0 : ℝ) * f y +
          (opre o s * ker o t 0 1 : ℝ) * ((exp (-(t ^ 2 / (s * (1 - t ^ 2))) * P.r y ^ 2) : ℝ) * f y) := by
        simp only [K]; rw [lin]; push_cast; /-> ⊢ (↑(opre o s) * ↑(ker o t 1 0) * 1 + ↑(opre o s) * ↑(ker o t 0 1) * Complex.exp (-(↑t ^ 2 / (↑s * (1 - ↑t ^ 2))) * ↑(P.r y) ^ 2)) * f y = ↑(opre o s) * ↑(ker o t 1 0) * f y + ↑(opre o s) * ↑(ker o t 0 1) * (Complex.exp (-(↑t ^ 2 / (↑s * (1 - ↑t ^ 2))) * ↑(P.r y) ^ 2) * f y) -/ ring
      simp only [e]
      --> ⊢ ∫ (x : E), ↑(opre o s * ker o t 1 0) * f x + ↑(opre o s * ker o t 0 1) * (↑(rexp (-(t ^ 2 / (s * (1 - t ^ 2))) * P.r x ^ 2)) * f x) = …
      rw [integral_add (hf.int.const_mul _) (Integrable.const_mul (hf.int.bdd_mul (c := 1) (by fun_prop) (.of_forall fun y => by
        --> y : E  ⊢ ‖↑(rexp (-(t ^ 2 / (s * (1 - t ^ 2))) * P.r y ^ 2))‖ ≤ 1
        rw [Complex.norm_of_nonneg (exp_pos _).le]; exact le1 y t ht)) _), integral_const_mul, integral_const_mul, h0,
        h _ (sq_nonneg t) (by nlinarith [ht.1, ht.2]), lin (p 0)]
      --> ⊢ ↑(opre o s * ker o t 1 0) * ↑(p 0) + ↑(opre o s * ker o t 0 1) * ↑… = ↑(opre o s * ker o t 1 0 * p 0 + opre o s * ker o t 0 1 * (√(1 - t ^ 2) ^ 3 * rexp (-x * t ^ 2) * p (t ^ 2)))
      push_cast; /-> ⊢ ↑(opre o s) * ↑(ker o t 1 0) * ↑(p 0) + ↑(opre o s) * ↑(ker o t 0 1) * (↑√(1 - t ^ 2) ^ 3 * Complex.exp (-↑x * ↑t ^ 2) * ↑(p (t ^ 2))) = ↑(opre o s) * ↑(ker o t 1 0) * ↑(p 0) + ↑(opre o s) * ↑(ker o t 0 1) * (↑√(1 - t ^ 2) ^ 3 * Complex.exp (-↑x * ↑t ^ 2) * ↑(p (t ^ 2))) -/ rfl

lemma Dec.gauss {Q : E → ℝ} (c : Continuous Q) {k : ℝ} (hk : 0 < k) (z : E) (h : ∀ x, k * ‖x - z‖ ^ 2 ≤ Q x) :
    Dec fun x => (exp (-Q x) : ℂ) := by
  refine ⟨by fun_prop, fun a ha => ⟨exp (a * ‖z‖ + k * (a / (2 * k)) ^ 2), (exp_pos _).le, fun x => ?_⟩⟩
  --> a : ℝ;  ha : 0 ≤ a;  x : E
  --> ⊢ ‖(fun x => ↑(rexp (-Q x))) x‖ ≤ rexp (a * ‖z‖ + k * (a / (2 * k)) ^ 2) * rexp (-a * ‖x‖)
  rw [Complex.norm_of_nonneg (exp_pos _).le, ← exp_add]; gcongr
  --> ⊢ -Q x ≤ a * ‖z‖ + k * (a / (2 * k)) ^ 2 + -a * ‖x‖
  have e : 2 * k * (a / (2 * k)) * ‖x - z‖ = a * ‖x - z‖ := by field_simp
  nlinarith [h x, mul_nonneg hk.le (sq_nonneg (‖x - z‖ - a / (2 * k))), mul_le_mul_of_nonneg_left (norm_le_insert' x z) ha]

lemma hasDeriv_quad (a b c : ℝ) : HasDerivAt (fun t : ℝ => a + t * b + t ^ 2 * c) b 0 :=
  ((((hasDerivAt_id' (0 : ℝ)).mul_const b).const_add a).fun_add ((hasDerivAt_pow 2 (0 : ℝ)).mul_const c)).congr_deriv (by simp)
lemma hasDeriv_lin (a b : ℝ) : HasDerivAt (fun t : ℝ => a + t * b) b 0 :=
  (((hasDerivAt_id' (0 : ℝ)).mul_const b).const_add a).congr_deriv (by simp)

/-- The derivatives of a power of a linear form times a Gaussian. -/
lemma gauss_der (w : E →L[ℝ] ℂ) (m : ℕ) {Q Q2 : E → ℝ} {Q1 : E → E → ℝ} (hd : Dec fun x => (exp (-Q x) : ℂ))
    (hQ : ContDiff ℝ (⊤ : ℕ∞) Q) (h1 : ∀ x v (t : ℝ), Q (x + t • v) = Q x + t * Q1 v x + t ^ 2 * Q2 v)
    (h2 : ∀ x v (t : ℝ), Q1 v (x + t • v) = Q1 v x + t * (2 * Q2 v)) (tq : ∀ v, Tame fun x => (Q1 v x : ℂ))
    (f : D E) (hf : ∀ x, f x = w x ^ m * exp (-Q x)) :
    f ∈ Sm E ∧ ∀ (j : Space → E) (g : D E), (∀ x, g x = -(1 / 2) * exp (-Q x) * ∑ k,
      (m * (m - 1 : ℕ) * w (j (ax k)) ^ 2 * w x ^ (m - 1 - 1) - 2 * m * w (j (ax k)) * Q1 (j (ax k)) x * w x ^ (m - 1) +
        (Q1 (j (ax k)) x ^ 2 - 2 * Q2 (j (ax k))) * w x ^ m)) → ∀ u ∈ Sm E, kin j f u = NN g u := by
  have dw (n : ℕ) (x v) : HasDerivAt (fun t : ℝ => w (x + t • v) ^ n) (n * w x ^ (n - 1) * w v) 0 := by
    have : HasDerivAt _ _ _ := (w.hasFDerivAt (x := x)).hasLineDerivAt v
    --> this : HasDerivAt (fun t => w (x + t • v)) (w v) 0
    exact (this.fun_pow n).congr_deriv (by simp)
  have de (x v) : HasDerivAt (fun t : ℝ => (exp (-Q (x + t • v)) : ℂ)) (exp (-Q x) * -Q1 v x) 0 := by
    simp only [h1]; /-> ⊢ HasDerivAt (fun t => ↑(rexp (-(Q x + t * Q1 v x + t ^ 2 * Q2 v)))) (↑(rexp (-Q x)) * -↑(Q1 v x)) 0 -/ exact (hasDeriv_quad _ _ _).fun_neg.exp.ofReal_comp.congr_deriv (by simp)
  have dq (x v) : HasDerivAt (fun t : ℝ => (Q1 v (x + t • v) : ℂ)) (2 * Q2 v : ℝ) 0 := by
    simp only [h2]; /-> ⊢ HasDerivAt (fun t => ↑(Q1 v x + t * (2 * Q2 v))) (↑(2 * Q2 v)) 0 -/ exact (hasDeriv_lin _ _).ofReal_comp
  have tw := Tame.clm w
  --> tw : Tame fun x => w x
  let f1 (v : E) : D E := mulT (fun x => m * w v * w x ^ (m - 1) - Q1 v x * w x ^ m)
    (((Tame.const _).mul (tw.pow _)).sub ((tq v).mul (tw.pow _))) ⟨_, hd⟩
  let f2 (v : E) : D E := mulT (fun x => m * (m - 1 : ℕ) * w v ^ 2 * w x ^ (m - 1 - 1) - 2 * m * w v * Q1 v x * w x ^ (m - 1) +
      (Q1 v x ^ 2 - 2 * Q2 v) * w x ^ m) ((((Tame.const _).mul (tw.pow _)).sub (((Tame.const _).mul (tq v)).mul (tw.pow _))).add
      ((((tq v).pow _).sub (.const _)).mul (tw.pow _))) ⟨_, hd⟩
  obtain ⟨s, d⟩ := sm_of (f := f) f1 (by
    --> ⊢ ContDiff ℝ (↑⊤) f.f
    rw [funext hf]; exact (w.contDiff.pow m).mul (Complex.ofRealCLM.contDiff.comp hQ.neg.exp)) fun v x => by
    --> v x : E  ⊢ HasDerivAt (fun t => f.f (x + t • v)) ((f1 v).f x) 0
    simp only [hf]; refine ((dw m x v).fun_mul (de x v)).congr_deriv ?_
    --> ⊢ ↑m * w x ^ (m - 1) * w v * ↑(rexp (-Q (x + 0 • v))) + w (x + 0 • v) ^ m * (↑(rexp (-Q x)) * -↑(Q1 v x)) = (f1 v).f x
    simp only [f1, mulT_ap, zero_smul, add_zero]; /-> ⊢ ↑m * w x ^ (m - 1) * w v * ↑(rexp (-Q x)) + w x ^ m * (↑(rexp (-Q x)) * -↑(Q1 v x)) = (↑m * w v * w x ^ (m - 1) - ↑(Q1 v x) * w x ^ m) * ↑(rexp (-Q x)) -/ ring
  --> s : f ∈ Sm E;  d : ∀ (v : E), (der v) f = f1 v
  refine ⟨s, fun j g hg u hu => ?_⟩
  --> j : Space → E;  g : D E
  --> hg : ∀ (x : E), g.f x = -(1 / 2) * ↑(rexp (-Q x)) * ∑ k, (↑m * ↑(m - 1) * w (j (ax k)) ^ 2 * w x ^ (m - 1 - 1) - 2 * ↑m * w (j (ax k)) * ↑(Q1 (j (ax k)) x) * w x ^ (m - 1) + (↑(Q1 (j (ax k)) x) ^ 2 - 2 * ↑(Q2 (j (ax k)))) * w x ^ m)
  --> u : D E;  hu : u ∈ Sm E
  have e (v) : NN (f1 v) (der v u) = -NN (f2 v) u := congrArg Complex.re (ibp hu (g := f1 v) (g' := f2 v) fun x => by
    --> v x : E  ⊢ HasDerivAt (fun t => (f1 v).f (x + t • v)) ((f2 v).f x) 0
    refine ((((dw (m - 1) x v).const_mul (m * w v)).fun_sub ((dq x v).fun_mul (dw m x v))).fun_mul (de x v)).congr_deriv ?_
    --> ⊢ (↑m * w v * (↑(m - 1) * w x ^ (m - 1 - 1) * w v) - (↑(2 * Q2 v) * w (x + 0 • v) ^ m + ↑(Q1 v (x + 0 • v)) * (↑m * w x ^ (m - 1) * w v))) * ↑(rexp (-Q (x + 0 • v))) + (↑m * w v * w (x + 0 • v) ^ (m - 1) - ↑(Q1 v (x + 0 • v)) * w (x + 0 • v) ^ m) * (↑(rexp (-Q x)) * -↑(Q1 v x)) = (f2 v).f x
    simp only [f2, mulT_ap, zero_smul, add_zero]; push_cast; /-> ⊢ (… - (2 * ↑(Q2 v) * w x ^ m + ↑(Q1 v x) * (↑m * w x ^ (m - 1) * w v))) * Complex.exp (-↑(Q x)) + (↑m * w v * w x ^ (m - 1) - ↑(Q1 v x) * w x ^ m) * (Complex.exp (-↑(Q x)) * -↑(Q1 v x)) = (↑m * ↑(m - 1) * w v ^ 2 * w x ^ (m - 1 - 1) - 2 * ↑m * w v * ↑(Q1 v x) * w x ^ (m - 1) + (↑(Q1 v x) ^ 2 - 2 * ↑(Q2 v)) * w x ^ m) * Complex.exp (-↑(Q x)) -/ ring)
  rw [show g = (-(1 / 2) : ℝ) • ∑ k, f2 (j (ax k)) by
    ext x; simp only [hg, D.smul_ap, D.sum_ap, f2, mulT_ap, ← sum_mul]; push_cast; /-> x : E  ⊢ (long) -/ ring]
  --> ⊢ (kin j).f f u = NN.f (-(1 / 2) • ∑ k, f2 (j (ax k))) u
  simp [kin_ap, d, e]

def HI (f : E → ℂ) (r : ℂ) : Prop := Integrable f ∧ ∫ x, f x = r
lemma HI.congr {f g : E → ℂ} {r s} (h : HI f r) (k : ∀ x, f x = g x) (e : r = s) : HI g s := by rwa [← funext k, ← e]
lemma HI.add {f g : E → ℂ} {r s} (h : HI f r) (k : HI g s) : HI (fun t => f t + g t) (r + s) :=
  ⟨h.1.add k.1, by rw [integral_add h.1 k.1, h.2, k.2]⟩
lemma HI.mul {f : E → ℂ} {r} (h : HI f r) (a : ℂ) : HI (fun t => a * f t) (a * r) :=
  ⟨h.1.const_mul a, by rw [integral_const_mul, h.2]⟩
lemma HI.sum (s : Finset ι) {q : ι → E → ℂ} {r : ι → ℂ} (h : ∀ i ∈ s, HI (q i) (r i)) :
    HI (fun y => ∑ i ∈ s, q i y) (∑ i ∈ s, r i) :=
  ⟨integrable_finsetSum _ fun i hi => (h i hi).1, by
    --> ⊢ ∫ (x : E), (fun y => ∑ i ∈ s, q i y) x = ∑ i ∈ s, r i
    rw [integral_finsetSum _ fun i hi => (h i hi).1]; /-> ⊢ ∑ i ∈ s, ∫ (a : E), q i a = ∑ i ∈ s, r i -/ exact sum_congr rfl fun i hi => (h i hi).2⟩
/-- Stein's identity. -/
lemma stein {g : E → ℂ} (hg : Dec g) (v : E) {L p p' : E → ℝ} (tL : Tame fun x => (L x : ℂ)) (tp : Tame fun x => (p x : ℂ))
    (tp' : Tame fun x => (p' x : ℂ)) (dg : ∀ x, HasDerivAt (fun t : ℝ => g (x + t • v)) (-2 * L x * g x) 0)
    (dp : ∀ x, HasDerivAt (fun t : ℝ => p (x + t • v)) (p' x) 0) :
    HI (fun x => ((p' x : ℂ) - 2 * L x * p x) * g x) 0 :=
  have d := (tp'.sub (((Tame.const 2).mul tL).mul tp)).dec hg
  ⟨d.int, int_der (tp.dec hg) d v fun x => ((dp x).ofReal_comp.fun_mul (dg x)).congr_deriv (by simp; /-> ⊢ ↑(p' x) * g x + -(↑(p x) * (2 * ↑(L x) * g x)) = (↑(p' x) - 2 * ↑(L x) * ↑(p x)) * g x -/ ring)⟩
end

lemma gaussC {A : ℝ} (h : 0 < A) (a b : ℕ) :
    HI (fun w : ℂ => w ^ a * conj w ^ b * exp (-(A * ‖w‖ ^ 2))) (if a = b then ovr a A else 0) := by
  have t : Tame fun w : ℂ => w := Tame.clm (.id ℝ ℂ)
  refine ⟨(((t.pow a).mul (t.cj.pow b)).dec (Dec.gauss (by fun_prop) h 0 (by simp))).int, ?_⟩
  --> ⊢ ∫ (x : ℂ), … x = if a = b then ↑(ovr a A) else 0
  split_ifs with e
  --> e : a = b
  --> ⊢ ∫ (x : ℂ), (fun w => w ^ a * (starRingEnd ℂ) w ^ b * ↑(rexp (-(A * ‖w‖ ^ 2)))) x = ↑(ovr a A)
  · subst e
    --> ⊢ ∫ (x : ℂ), (fun w => w ^ a * (starRingEnd ℂ) w ^ a * ↑(rexp (-(A * ‖w‖ ^ 2)))) x = ↑(ovr a A)
    have := Complex.integral_rpow_mul_exp_neg_mul_rpow (p := 2) (q := (2 * a : ℕ)) one_le_two
      (lt_of_lt_of_le (by norm_num) (Nat.cast_nonneg _)) h
    --> this : ∫ (x : ℂ), ‖x‖ ^ ↑(2 * a) * rexp (-A * ‖x‖ ^ 2) = 2 * π / 2 * A ^ (-(↑(2 * a) + 2) / 2) * Gamma ((↑(2 * a) + 2) / 2)
    rw [show (((2 * a : ℕ) : ℝ) + 2) / 2 = a + 1 by push_cast; ring, Gamma_nat_eq_factorial,
      show -(((2 * a : ℕ) : ℝ) + 2) / 2 = -((a + 1 : ℕ) : ℝ) by push_cast; ring, rpow_neg h.le] at this
    --> this : ∫ (x : ℂ), ‖x‖ ^ ↑(2 * a) * rexp (-A * ‖x‖ ^ 2) = 2 * π / 2 * (A ^ ↑(a + 1))⁻¹ * ↑a.factorial
    simp only [rpow_natCast, rpow_two, neg_mul] at this
    --> this : ∫ (x : ℂ), ‖x‖ ^ (2 * a) * rexp (-(A * ‖x‖ ^ 2)) = 2 * π / 2 * (A ^ (a + 1))⁻¹ * ↑a.factorial
    simp only [← mul_pow, Complex.mul_conj', ← pow_mul]; norm_cast
    --> ⊢ ∫ (x : ℂ), ‖x‖ ^ (2 * a) * rexp (-(A * ‖x‖ ^ 2)) = ovr a A
    rw [this, ovr]; /-> ⊢ 2 * π / 2 * (A ^ (a + 1))⁻¹ * ↑a.factorial = π * ↑a.factorial / A ^ (a + 1) -/ ring
  --> e : ¬a = b  ⊢ ∫ (x : ℂ), (fun w => w ^ a * (starRingEnd ℂ) w ^ b * ↑(rexp (-(A * ‖w‖ ^ 2)))) x = 0
  · let u := Circle.exp (π / (a - b))
    have k := (rotation u).measurePreserving.integral_comp (rotation u).toHomeomorph.measurableEmbedding
      fun w : ℂ => w ^ a * conj w ^ b * exp (-(A * ‖w‖ ^ 2))
    --> k : ∫ (x : ℂ), (rotation u) x ^ a * (starRingEnd ℂ) ((rotation u) x) ^ b * ↑(rexp (-(A * ‖(rotation u) x‖ ^ 2))) ∂volume = ∫ (y : ℂ), y ^ a * (starRingEnd ℂ) y ^ b * ↑(rexp (-(A * ‖y‖ ^ 2))) ∂volume
    have m : (u : ℂ) ^ a * conj (u : ℂ) ^ b = -1 := by
      have : (a : ℂ) - b ≠ 0 := by simp [sub_eq_zero, e]
      simp only [u, Circle.coe_exp, ← Complex.exp_conj, ← Complex.exp_nat_mul, ← Complex.exp_add]
      --> ⊢ Complex.exp (↑a * (↑(π / (↑a - ↑b)) * Complex.I) + ↑b * (starRingEnd ℂ) (↑(π / (↑a - ↑b)) * Complex.I)) = -1
      rw [← Complex.exp_pi_mul_I]; congr 1; simp; field_simp; /-> ⊢ ↑a + -↑b = ↑a - ↑b -/ ring
    simp only [LinearIsometryEquiv.norm_map] at k
    --> k : ∫ (x : ℂ), … * ↑(rexp (-(A * ‖x‖ ^ 2))) ∂volume = …
    have m' (x y : ℂ) : (u : ℂ) ^ a * x * (conj (u : ℂ) ^ b * y) = -(x * y) := by linear_combination x * y * m
    simp only [rotation_apply, map_mul, mul_pow, m', neg_mul, integral_neg] at k
    --> k : -∫ (a_1 : ℂ), a_1 ^ a * (starRingEnd ℂ) a_1 ^ b * ↑(rexp (-(A * ‖a_1‖ ^ 2))) ∂volume = …
    linear_combination -k / 2
lemma gaussC' {B : ℝ} (h : 0 < B) (c d : ℕ) (μ : ℂ) :
    ∫ w : ℂ, w ^ c * conj w ^ d * exp (-(B * ‖w - μ‖ ^ 2)) =
      ∑ j ∈ range (c + 1), c.choose j * d.choose j * μ ^ (c - j) * conj μ ^ (d - j) * ovr j B := by
  rw [← integral_add_right_eq_self _ μ]
  --> ⊢ ∫ (x : ℂ), (x + μ) ^ c * (starRingEnd ℂ) (x + μ) ^ d * ↑(rexp (-(B * ‖x + μ - μ‖ ^ 2))) ∂volume = …
  refine ((HI.sum (range (c + 1)) fun j _ => HI.sum (range (d + 1)) fun k _ =>
    (gaussC h j k).mul (c.choose j * d.choose k * μ ^ (c - j) * conj μ ^ (d - k))).congr (fun w => ?_) ?_).2
  --> w : ℂ
  --> ⊢ ∑ i ∈ range (c + 1), ∑ i_1 ∈ range (d + 1), ↑(c.choose i) * ↑(d.choose i_1) * μ ^ (c - i) * (starRingEnd ℂ) μ ^ (d - i_1) * (w ^ i * (starRingEnd ℂ) w ^ i_1 * ↑(rexp (-(B * ‖w‖ ^ 2)))) = (w + μ) ^ c * (starRingEnd ℂ) (w + μ) ^ d * ↑(rexp (-(B * ‖w + μ - μ‖ ^ 2)))
  · rw [add_sub_cancel_right, map_add, add_pow, add_pow, sum_mul_sum]; simp only [sum_mul]; congr! 2; /-> a✝¹ : x✝¹ ∈ range (c + 1);  a✝ : x✝ ∈ range (d + 1)  ⊢ ↑(c.choose x✝¹) * ↑(d.choose x✝) * μ ^ (c - x✝¹) * (starRingEnd ℂ) μ ^ (d - x✝) * (w ^ x✝¹ * (starRingEnd ℂ) w ^ x✝ * ↑(rexp (-(B * ‖w‖ ^ 2)))) = w ^ x✝¹ * μ ^ (c - x✝¹) * ↑(c.choose x✝¹) * ((starRingEnd ℂ) w ^ x✝ * (starRingEnd ℂ) μ ^ (d - x✝) * ↑(d.choose x✝)) * ↑(rexp (-(B * ‖w‖ ^ 2))) -/ ring
  --> ⊢ (∑ i ∈ range (c + 1), ∑ i_1 ∈ range (d + 1), ↑(c.choose i) * ↑(d.choose i_1) * μ ^ (c - i) * (starRingEnd ℂ) μ ^ (d - i_1) * if i = i_1 then ↑(ovr i B) else 0) = …
  · refine sum_congr rfl fun j _ => ?_
    --> j : ℕ;  x✝ : j ∈ range (c + 1)
    --> ⊢ (∑ i ∈ range (d + 1), ↑(c.choose j) * ↑(d.choose i) * μ ^ (c - j) * (starRingEnd ℂ) μ ^ (d - i) * if j = i then ↑(ovr j B) else 0) = …
    simp only [mul_ite, mul_zero, sum_ite_eq]; split_ifs with k
    --> k : j ∈ range (d + 1)
    --> ⊢ … = ↑(c.choose j) * ↑(d.choose j) * μ ^ (c - j) * (starRingEnd ℂ) μ ^ (d - j) * ↑(ovr j B)
    · rfl
    --> k : j ∉ range (d + 1)
    --> ⊢ 0 = ↑(c.choose j) * ↑(d.choose j) * μ ^ (c - j) * (starRingEnd ℂ) μ ^ (d - j) * ↑(ovr j B)
    · rw [Nat.choose_eq_zero_of_lt (n := d) (by simpa using k)]; /-> ⊢ 0 = ↑(c.choose j) * ↑0 * μ ^ (c - j) * (starRingEnd ℂ) μ ^ (d - j) * ↑(ovr j B) -/ simp
lemma gaussR (B μ : ℝ) : ∫ z : ℝ, (exp (-(B * (z - μ) ^ 2)) : ℂ) = √(π / B) := by
  rw [integral_complex_ofReal, integral_sub_right_eq_self (fun z => exp (-(B * z ^ 2))), ← integral_gaussian]; /-> ⊢ ↑(∫ (x : ℝ), rexp (-(B * x ^ 2)) ∂volume) = ↑(∫ (x : ℝ), rexp (-B * x ^ 2)) -/ simp

def wq (x : Space) : ℂ := x 0 + Complex.I * x 1
def zc (c : ℝ) : Space := !₂[0, 0, c]
@[simp] lemma zc0 (c) : zc c 0 = 0 := rfl
@[simp] lemma zc1 (c) : zc c 1 = 0 := rfl
@[simp] lemma zc2 (c) : zc c 2 = c := rfl
@[simp] lemma wq_re (x) : (wq x).re = x 0 := by simp [wq]
@[simp] lemma wq_im (x) : (wq x).im = x 1 := by simp [wq]
lemma cnsq (z : ℂ) : ‖z‖ ^ 2 = z.re ^ 2 + z.im ^ 2 := by rw [Complex.sq_norm, Complex.normSq_apply]; ring
lemma wq_mul (x) : wq x * conj (wq x) = x 0 ^ 2 + x 1 ^ 2 := by
  rw [Complex.mul_conj']; norm_cast; /-> ⊢ ‖wq x‖ ^ 2 = x.ofLp 0 ^ 2 + x.ofLp 1 ^ 2 -/ simp [cnsq]
lemma int_split (f : ℂ → ℂ) (g : ℝ → ℂ) : ∫ x : Space, f (wq x) * g (x 2) = (∫ w, f w) * ∫ z, g z := by
  have m1 := EuclideanSpace.volume_preserving_symm_measurableEquiv_toLp (Fin 3)
  have m2 := volume_preserving_piFinSuccAbove (fun _ : Fin 3 => ℝ) 2
  rw [← (Complex.volume_preserving_equiv_pi.symm _).integral_comp' f, mul_comm, ← integral_prod_mul]
  refine Eq.trans ?_ ((m1.trans m2).integral_comp' _)
  congr 1; ext x; rw [mul_comm, wq, mul_comm Complex.I]; rfl
/-- The basic one-electron integral. -/
lemma gauss1 {A : ℝ} (h : 0 < A) (B ν : ℝ) (c d : ℕ) (μ : ℂ) (K : ℝ) {Q : Space → ℝ}
    (hQ : ∀ x, Q x = A * ((x 0 - μ.re) ^ 2 + (x 1 - μ.im) ^ 2) + B * (x 2 - ν) ^ 2 + K) :
    ∫ x, wq x ^ c * conj (wq x) ^ d * exp (-Q x) =
      (∑ j ∈ range (c + 1), c.choose j * d.choose j * μ ^ (c - j) * conj μ ^ (d - j) * ovr j A) * √(π / B) * exp (-K) := by
  rw [← gaussC' h, ← gaussR B ν, ← int_split, ← integral_mul_const]; congr 1; ext x
  --> x : Space
  --> ⊢ … = wq x ^ c * (starRingEnd ℂ) (wq x) ^ d * ↑(rexp (-(A * ‖wq x - μ‖ ^ 2))) * ↑(rexp (-(B * (x.ofLp 2 - ν) ^ 2))) * ↑(rexp (-K))
  simp only [hQ, neg_add, exp_add, cnsq, Complex.sub_re, Complex.sub_im, wq_re, wq_im, Complex.ofReal_mul]; /-> ⊢ … * (↑(rexp (-(A * ((x.ofLp 0 - μ.re) ^ 2 + (x.ofLp 1 - μ.im) ^ 2)))) * ↑(rexp (-(B * (x.ofLp 2 - ν) ^ 2))) * ↑(rexp (-K))) = … * ↑(rexp (-(A * ((x.ofLp 0 - μ.re) ^ 2 + (x.ofLp 1 - μ.im) ^ 2)))) * ↑(rexp (-(B * (x.ofLp 2 - ν) ^ 2))) * ↑(rexp (-K)) -/ ring
lemma gauss0 {A : ℝ} (h : 0 < A) (B ν : ℝ) (c d : ℕ) (K : ℝ) {Q : Space → ℝ}
    (hQ : ∀ x, Q x = A * (x 0 ^ 2 + x 1 ^ 2) + B * (x 2 - ν) ^ 2 + K) :
    ∫ x, wq x ^ c * conj (wq x) ^ d * exp (-Q x) = (if c = d then (ovr c A : ℂ) else 0) * √(π / B) * exp (-K) := by
  rw [← (gaussC h c d).2, ← gaussR B ν, ← int_split, ← integral_mul_const]; congr 1; ext x
  --> x : Space
  --> ⊢ … = wq x ^ c * (starRingEnd ℂ) (wq x) ^ d * ↑(rexp (-(A * ‖wq x‖ ^ 2))) * ↑(rexp (-(B * (x.ofLp 2 - ν) ^ 2))) * ↑(rexp (-K))
  simp only [hQ, neg_add, exp_add, cnsq, wq_re, wq_im, Complex.ofReal_mul]; /-> ⊢ … * (↑(rexp (-(A * (x.ofLp 0 ^ 2 + x.ofLp 1 ^ 2)))) * ↑(rexp (-(B * (x.ofLp 2 - ν) ^ 2))) * ↑(rexp (-K))) = … * ↑(rexp (-(A * (x.ofLp 0 ^ 2 + x.ofLp 1 ^ 2)))) * ↑(rexp (-(B * (x.ofLp 2 - ν) ^ 2))) * ↑(rexp (-K)) -/ ring
end QC
end

open MeasureTheory
noncomputable section
open Finset ComplexConjugate
set_option maxRecDepth 10000
set_option maxHeartbeats 600000
namespace QC
open Numerics Real
abbrev X2 := Space × Space
lemma tame1 (k) : Tame fun x : Space => (x k : ℂ) := Tame.clm (Complex.ofRealCLM.comp (EuclideanSpace.proj k))
lemma tame2 (k) : Tame fun x : X2 => (x.1 k : ℂ) :=
  Tame.clm ((Complex.ofRealCLM.comp (EuclideanSpace.proj k)).comp (.fst ℝ Space Space))
lemma tame3 (k) : Tame fun x : X2 => (x.2 k : ℂ) :=
  Tame.clm ((Complex.ofRealCLM.comp (EuclideanSpace.proj k)).comp (.snd ℝ Space Space))
macro "tame" : tactic => `(tactic| (push_cast; repeat' with_reducible first
  | exact Tame.const _ | exact tame1 _ | exact tame2 _ | exact tame3 _
  | apply Tame.add | apply Tame.sub | apply Tame.mul | apply Tame.pow))
@[simp] lemma ax_ap (k j) : ax k j = if j = k then 1 else 0 := by simp [ax]

/-- The label `l` stands for the magnetic quantum number `l - 32`. -/
def mg (l : ℕ) := l - 32 + (32 - l)
def mono (l : ℕ) (x : Space) : ℂ := wq x ^ (l - 32) * conj (wq x) ^ (32 - l)
lemma mono_eq (l) : ∃ σ : ℂ, σ ^ 2 = -1 ∧ ∀ x, mono l x = (x 0 + σ * x 1) ^ mg l := by
  rcases le_total 32 l with h | h
  --> h : 32 ≤ l
  · exact ⟨.I, by simp, fun x => by simp [mono, mg, Nat.sub_eq_zero_of_le h, wq]⟩
  --> h : l ≤ 32
  · exact ⟨-.I, by simp, fun x => by simp [mono, mg, Nat.sub_eq_zero_of_le h, wq]⟩
lemma tame_wq : Tame wq := by unfold wq; /-> ⊢ Tame fun x => ↑(x.ofLp 0) + Complex.I * ↑(x.ofLp 1) -/ exact (tame1 0).add ((Tame.const _).mul (tame1 1))
def Q1 (a b c : ℝ) (x : Space) := a * (x 0 ^ 2 + x 1 ^ 2) + b * (x 2 - c) ^ 2
lemma Q1_dec {a b : ℝ} (ha : 0 < a) (hb : 0 < b) (c) : Dec fun x => (exp (-Q1 a b c x) : ℂ) :=
  Dec.gauss (by unfold Q1; fun_prop) (lt_min ha hb) (zc c) fun x => by
    --> ⊢ min a b * ‖x - zc c‖ ^ 2 ≤ Q1 a b c x
    simp only [nsq, PiLp.sub_apply, zc0, zc1, zc2, sub_zero, Q1]; rw [mul_add]; /-> ⊢ min a b * (x.ofLp 0 ^ 2 + x.ofLp 1 ^ 2) + min a b * (x.ofLp 2 - c) ^ 2 ≤ a * (x.ofLp 0 ^ 2 + x.ofLp 1 ^ 2) + b * (x.ofLp 2 - c) ^ 2 -/ gcongr <;> simp
def g1 (l : ℕ) (a b c : ℝ) : D Space := if h : 0 < a ∧ 0 < b then
  ⟨fun x => mono l x * exp (-Q1 a b c x), ((tame_wq.pow _).mul (tame_wq.cj.pow _)).dec (Q1_dec h.1 h.2 c)⟩ else 0
lemma g1_ap {a b : ℝ} (ha : 0 < a) (hb : 0 < b) (l c x) : g1 l a b c x = mono l x * exp (-Q1 a b c x) := by
  rw [g1, dif_pos ⟨ha, hb⟩]
def tg1 (l : ℕ) (a b c : ℝ) : D Space :=
  mulT (fun x : Space => (2 * a * (mg l + 1) - 2 * a ^ 2 * (x 0 ^ 2 + x 1 ^ 2) + b - 2 * b ^ 2 * (x 2 - c) ^ 2 : ℝ)) (by tame) (g1 l a b c)
lemma g1_lap {a b : ℝ} (ha : 0 < a) (hb : 0 < b) (l c) :
    g1 l a b c ∈ Sm _ ∧ ∀ u ∈ Sm _, T1 (g1 l a b c) u = NN (tg1 l a b c) u := by
  obtain ⟨σ, s, hm⟩ := mono_eq l
  --> σ : ℂ;  s : σ ^ 2 = -1;  hm : ∀ (x : Space), mono l x = (↑(x.ofLp 0) + σ * ↑(x.ofLp 1)) ^ mg l
  obtain ⟨w, hw⟩ : ∃ w : Space →L[ℝ] ℂ, ∀ x, w x = x 0 + σ * x 1 :=
    ⟨Complex.ofRealCLM.comp (EuclideanSpace.proj 0) + σ • Complex.ofRealCLM.comp (EuclideanSpace.proj 1), fun _ => rfl⟩
  have := gauss_der w (mg l) (Q2 := Q1 a b 0) (Q1 := fun v x => 2 * (a * (v 0 * x 0 + v 1 * x 1) + b * v 2 * (x 2 - c)))
    (Q1_dec ha hb c) (by unfold Q1; fun_prop) (by intros; simp [Q1]; ring) (by intros; simp [Q1]; ring) (fun v => by tame)
    (g1 l a b c) fun x => by rw [g1_ap ha hb, hm, hw]
  refine ⟨this.1, this.2 _ _ fun x => ?_⟩
  --> x : Space  ⊢ (long)
  simp only [tg1, mulT_ap, g1_ap ha hb, hm, hw]
  generalize exp (-Q1 a b c x) = e
  --> e : ℝ  ⊢ (long)
  rcases mg l with _ | m
  · simp [Fin.sum_univ_three, Q1]; /-> ⊢ (2 * ↑a - 2 * ↑a ^ 2 * (↑(x.ofLp 0) ^ 2 + ↑(x.ofLp 1) ^ 2) + ↑b - 2 * ↑b ^ 2 * (↑(x.ofLp 2) - ↑c) ^ 2) * ↑e = -(2⁻¹ * ↑e * ((2 * (↑a * ↑(x.ofLp 0))) ^ 2 + (2 * (↑a * ↑(x.ofLp 1))) ^ 2 + (2 * (↑b * (↑(x.ofLp 2) - ↑c))) ^ 2 - (2 * ↑a + 2 * ↑a + 2 * ↑b))) -/ ring
  --> m : ℕ  ⊢ (long)
  · simp only [Nat.add_sub_cancel, pow_succ _ m]
    generalize ((x 0 : ℂ) + σ * x 1) ^ m = W; generalize ((x 0 : ℂ) + σ * x 1) ^ (m - 1) = W'
    --> W W' : ℂ  ⊢ (long)
    simp [Fin.sum_univ_three, Q1, s]; ring
lemma tame_gw (g h : ℝ) : Tame fun x : Space => (exp (-(|g| * ‖x - zc h‖ ^ 2)) : ℂ) :=
  Tame.lin (by fun_prop) 0 1 le_rfl zero_le_one fun x => by rw [Complex.norm_of_nonneg (exp_pos _).le]; simp; /-> ⊢ 0 ≤ |g| * ‖x - zc h‖ ^ 2 -/ positivity
def gW (g h : ℝ) : Wt Space := Wt.tame _ (fun _ => (exp_pos _).le) (tame_gw g h)
lemma gW_w {g : ℝ} (hg : 0 ≤ g) (h x) : (gW g h).w x = exp (-Q1 g g h x) := by
  simp [gW, abs_of_nonneg hg, nsq, Q1]; /-> ⊢ -(g * (x.ofLp 0 ^ 2 + x.ofLp 1 ^ 2 + (x.ofLp 2 - h) ^ 2)) = -(g * (x.ofLp 2 - h) ^ 2) + -(g * (x.ofLp 0 ^ 2 + x.ofLp 1 ^ 2)) -/ ring

lemma ovr_succ (m : ℕ) (a : ℝ) : ovr (m + 1) a = ovr m a * ((m + 1) / a) := by
  simp only [ovr, Nat.factorial_succ]; push_cast; /-> ⊢ π * ((↑m + 1) * ↑m.factorial) / a ^ (m + 1 + 1) = π * ↑m.factorial / a ^ (m + 1) * ((↑m + 1) / a) -/ ring
def dl (i j : ℕ) : ℝ := if i = j then 1 else 0
@[simp] lemma dl_self (i) : dl i i = 1 := if_pos rfl
lemma dl_comm (i j) : dl i j = dl j i := by simp only [dl, eq_comm]
lemma mom0 {A B : ℝ} (hA : 0 < A) (ν K : ℝ) (l l' j : ℕ) {Q : Space → ℝ} (hQ : ∀ x, Q x = Q1 A B ν x + K) :
    ∫ x, conj (mono l x) * mono l' x * (x 0 ^ 2 + x 1 ^ 2) ^ j * exp (-Q x) = (dl l l' * ovr (mg l + j) A * √(π / B) * exp (-K) : ℝ) := by
  refine Eq.trans ?_ ((gauss0 hA B ν (32 - l + (l' - 32) + j) (l - 32 + (32 - l') + j) K hQ).trans ?_)
  --> ⊢ … = ∫ (x : Space), wq x ^ (32 - l + (l' - 32) + j) * (starRingEnd ℂ) (wq x) ^ (l - 32 + (32 - l') + j) * ↑(rexp (-Q x))
  · congr 1; ext x; rw [← wq_mul]; simp only [mono, map_mul, map_pow, Complex.conj_conj]; /-> x : Space  ⊢ (starRingEnd ℂ) (wq x) ^ (l - 32) * wq x ^ (32 - l) * (wq x ^ (l' - 32) * (starRingEnd ℂ) (wq x) ^ (32 - l')) * (wq x * (starRingEnd ℂ) (wq x)) ^ j * ↑(rexp (-Q x)) = … -/ ring
  --> ⊢ (if 32 - l + (l' - 32) + j = l - 32 + (32 - l') + j then ↑(ovr (32 - l + (l' - 32) + j) A) else 0) * ↑√(π / B) * ↑(rexp (-K)) = …
  · by_cases e : l = l'
    --> e : l = l'
    · subst e; /-> ⊢ (if 32 - l + (l - 32) + j = l - 32 + (32 - l) + j then ↑(ovr (32 - l + (l - 32) + j) A) else 0) * ↑√(π / B) * ↑(rexp (-K)) = ↑(dl l l * ovr (mg l + j) A * √(π / B) * rexp (-K)) -/ simp [mg, add_comm (32 - l)]
    --> e : ¬l = l'
    · rw [if_neg (by omega)]; /-> ⊢ 0 * ↑√(π / B) * ↑(rexp (-K)) = ↑(dl l l' * ovr (mg l + j) A * √(π / B) * rexp (-K)) -/ simp [dl, e]
lemma mom1 {A B : ℝ} (hA : 0 < A) (hB : 0 < B) (ν : ℝ) (l l' : ℕ) (u0 u1 u2 u3 v0 v1 v2 v3 : ℝ) :
    HI (fun x => conj (mono l x) * mono l' x * exp (-Q1 A B ν x) *
      ((u0 + u1 * (x 0 ^ 2 + x 1 ^ 2) + u2 * (x 2 - ν) + u3 * (x 2 - ν) ^ 2) * (v0 + v1 * (x 0 ^ 2 + x 1 ^ 2) + v2 * (x 2 - ν) + v3 * (x 2 - ν) ^ 2)))
      (dl l l' * ovr (mg l) A * √(π / B) * ((u0 + u1 * (mg l + 1) / A + u3 / (2 * B)) * (v0 + v1 * (mg l + 1) / A + v3 / (2 * B)) +
        u1 * v1 * (mg l + 1) / A ^ 2 + u2 * v2 / (2 * B) + u3 * v3 / (2 * B ^ 2)) : ℝ) := by
  let g (j : ℕ) (x : Space) := conj (mono l x) * mono l' x * (x 0 ^ 2 + x 1 ^ 2) ^ j * exp (-Q1 A B ν x)
  have tm (l) : Tame (mono l) := (tame_wq.pow _).mul (tame_wq.cj.pow _)
  have dg (j) : Dec (g j) := (((tm l).cj.mul (tm l')).mul ((((tame1 0).pow 2).add ((tame1 1).pow 2)).pow j)).dec (Q1_dec hA hB ν)
  have B0 : (B : ℂ) ≠ 0 := by simp [hB.ne']
  have step (j k : ℕ) {r} (h : HI (fun x : Space => (x 2 - ν) ^ (k - 1) * g j x) r) :
      HI (fun x : Space => (x 2 - ν) ^ (k + 1) * g j x) (k / (2 * B) * r) := by
    refine (((stein (dg j) (ax 2) (L := fun x => B * (x 2 - ν)) (p := fun x => (x 2 - ν) ^ k) (p' := fun x => k * (x 2 - ν) ^ (k - 1))
      (by tame) (by tame) (by tame) (fun x => ?_) fun x => ?_).mul (-1 / (2 * B))).add (h.mul (k / (2 * B)))).congr
      (fun x => by push_cast; field_simp; ring) (by ring)
    --> x : Space  ⊢ HasDerivAt (fun t => g j (x + t • ax 2)) (-2 * ↑(B * (x.ofLp 2 - ν)) * g j x) 0
    · have e (t : ℝ) : Q1 A B ν (x + t • ax 2) = Q1 A B ν x + t * (2 * B * (x 2 - ν)) + t ^ 2 * B := by simp [Q1]; /-> ⊢ A * (x.ofLp 0 ^ 2 + x.ofLp 1 ^ 2) + B * (x.ofLp 2 + t - ν) ^ 2 = A * (x.ofLp 0 ^ 2 + x.ofLp 1 ^ 2) + B * (x.ofLp 2 - ν) ^ 2 + t * (2 * B * (x.ofLp 2 - ν)) + t ^ 2 * B -/ ring
      have e' (t : ℝ) : g j (x + t • ax 2) = conj (mono l x) * mono l' x * (x 0 ^ 2 + x 1 ^ 2) ^ j * exp (-Q1 A B ν (x + t • ax 2)) := by
        simp [g, mono, wq]
      simp only [e', e]
      --> ⊢ HasDerivAt (fun t => (starRingEnd ℂ) (mono l x) * mono l' x * (↑(x.ofLp 0) ^ 2 + ↑(x.ofLp 1) ^ 2) ^ j * ↑(rexp (-(Q1 A B ν x + t * (2 * B * (x.ofLp 2 - ν)) + t ^ 2 * B)))) … 0
      exact ((hasDeriv_quad _ _ _).fun_neg.exp.ofReal_comp.const_mul _).congr_deriv (by simp [g]; /-> ⊢ … * (Complex.exp (-↑(Q1 A B ν x)) * (2 * ↑B * (↑(x.ofLp 2) - ↑ν))) = 2 * (↑B * (↑(x.ofLp 2) - ↑ν)) * ((starRingEnd ℂ) (mono l x) * mono l' x * (↑(x.ofLp 0) ^ 2 + ↑(x.ofLp 1) ^ 2) ^ j * Complex.exp (-↑(Q1 A B ν x))) -/ ring)
    --> x : Space  ⊢ HasDerivAt (fun t => ((x + t • ax 2).ofLp 2 - ν) ^ k) (↑k * (x.ofLp 2 - ν) ^ (k - 1)) 0
    · exact (((hasDeriv_lin (x 2) (ax 2 2)).sub_const ν).fun_pow k).congr_deriv (by simp)
  have m0 (j) : HI (fun x : Space => (x 2 - ν) ^ 0 * g j x) (dl l l' * ovr (mg l + j) A * √(π / B) : ℝ) :=
    HI.congr ⟨(dg j).int, mom0 hA ν 0 l l' j fun _ => (add_zero _).symm⟩ (by simp) (by simp)
  have m1 (j) := step j 0 (m0 j)
  --> m1 : ∀ (j : ℕ), HI (fun x => (↑(x.ofLp 2) - ↑ν) ^ (0 + 1) * g j x) (↑0 / (2 * ↑B) * ↑(dl l l' * ovr (mg l + j) A * √(π / B)))
  have m2 (j) := step j 1 (m0 j)
  --> m2 : ∀ (j : ℕ), HI (fun x => (↑(x.ofLp 2) - ↑ν) ^ (1 + 1) * g j x) (↑1 / (2 * ↑B) * ↑(dl l l' * ovr (mg l + j) A * √(π / B)))
  refine ((((((((((m0 0).mul (u0 * v0)).add ((m0 1).mul (u0 * v1 + u1 * v0))).add ((m0 2).mul (u1 * v1))).add
    ((m1 0).mul (u0 * v2 + u2 * v0))).add ((m1 1).mul (u1 * v2 + u2 * v1))).add ((m2 0).mul (u0 * v3 + u2 * v2 + u3 * v0))).add
    ((m2 1).mul (u1 * v3 + u3 * v1))).add ((step 0 2 (m1 0)).mul (u2 * v3 + u3 * v2))).add ((step 0 3 (m2 0)).mul (u3 * v3))).congr
    (fun x => ?_) ?_
  --> x : Space  ⊢ (long)
  · simp only [g]; generalize (x 2 : ℂ) - ν = z; generalize (x 0 : ℂ) ^ 2 + x 1 ^ 2 = r; /-> z r : ℂ  ⊢ (long) -/ ring
  · simp only [ovr_succ, Nat.add_zero]; push_cast; ring
lemma Q1_sum {b e g : ℝ} (p : 0 < b + e + g) (a c d f h : ℝ) (x) : Q1 a b c x + Q1 d e f x + Q1 g g h x =
    Q1 (a + d + g) (b + e + g) (c + shz b c e f g h) x + (b * e * (c - f) ^ 2 + g * (b * (c - h) ^ 2 + e * (f - h) ^ 2)) / (b + e + g) := by
  simp only [Q1, shz]; field_simp; /-> ⊢ (a * (x.ofLp 0 ^ 2 + x.ofLp 1 ^ 2) + b * (x.ofLp 2 - c) ^ 2 + ((x.ofLp 0 ^ 2 + x.ofLp 1 ^ 2) * d + e * (x.ofLp 2 - f) ^ 2) + g * (x.ofLp 0 ^ 2 + x.ofLp 1 ^ 2 + (x.ofLp 2 - h) ^ 2)) * (b + e + g) = (x.ofLp 0 ^ 2 + x.ofLp 1 ^ 2) * (a + d + g) * (b + e + g) + (x.ofLp 2 * (b + e + g) - (c * (b + e + g) + (e * (f - c) + g * (h - c)))) ^ 2 + … -/ ring
section
variable {a b d e g : ℝ} (ha : 0 < a) (hb : 0 < b) (hd : 0 < d) (he : 0 < e)
include ha hb hd he
lemma ip_g1_gen (hg : 0 ≤ g) (l l' : ℕ) (c f h s t s' t' : ℝ) :
    (gW g h).ip (s • g1 l a b c + t • tg1 l a b c) (s' • g1 l' d e f + t' • tg1 l' d e f) =
      (dl l l' * (ovr (mg l) (a + d + g) * ovz b c e f g h *
        ((s + t * (knr (mg l) a (a + d + g) + knz b c e f g h)) *
          (s' + t' * (knr (mg l') d (a + d + g) + 2 * d ^ 2 * ((mg l' : ℝ) - mg l) / (a + d + g) +
            e - e * e * (1 / (b + e + g) + 2 * (c + shz b c e f g h - f) ^ 2))) +
          t * t' * (4 * (mg l + 1) * (a * d / (a + d + g)) ^ 2 + (b * e) ^ 2 *
            (2 / (b + e + g) ^ 2 + 8 * shz b c e f g h * (c + shz b c e f g h - f) / (b + e + g))))) : ℝ) := by
  have p : 0 < b + e + g := by positivity
  have q := Q1_sum p a c d f h
  --> q : ∀ (x : Space), Q1 a b c x + Q1 d e f x + Q1 g g h x = Q1 (a + d + g) (b + e + g) (c + shz b c e f g h) x + (b * e * (c - f) ^ 2 + g * (b * (c - h) ^ 2 + e * (f - h) ^ 2)) / (b + e + g)
  simp only [ovz, knz, knr, neg_div]
  --> ⊢ … = ↑(dl l l' * (ovr (mg l) (a + d + g) * (√(π / (b + e + g)) * rexp (-((b * e * (c - f) ^ 2 + g * (b * (c - h) ^ 2 + e * (f - h) ^ 2)) / (b + e + g)))) * ((s + t * (↑(2 * (mg l + 1)) * a * (1 - a / (a + d + g)) + (b - b * b * (1 / (b + e + g) + 2 * shz b c e f g h ^ 2)))) * (s' + t' * (↑(2 * (mg l' + 1)) * d * (1 - d / (a + d + g)) + … + e - …)) + …)))
  generalize (b * e * (c - f) ^ 2 + g * (b * (c - h) ^ 2 + e * (f - h) ^ 2)) / (b + e + g) = K at q ⊢
  --> K : ℝ
  --> q : ∀ (x : Space), Q1 a b c x + Q1 d e f x + Q1 g g h x = Q1 (a + d + g) (b + e + g) (c + shz b c e f g h) x + K
  --> ⊢ … = ↑(dl l l' * (ovr (mg l) (a + d + g) * (√(π / (b + e + g)) * rexp (-K)) * …))
  generalize shz b c e f g h = y at q ⊢
  --> y : ℝ
  --> q : ∀ (x : Space), Q1 a b c x + Q1 d e f x + Q1 g g h x = Q1 (a + d + g) (b + e + g) (c + y) x + K
  --> ⊢ … = ↑(dl l l' * (… * ((s + t * (… + (b - b * b * (1 / (b + e + g) + 2 * y ^ 2)))) * (s' + t' * (… - e * e * (1 / (b + e + g) + 2 * (c + y - f) ^ 2))) + t * t' * (… + (b * e) ^ 2 * (2 / (b + e + g) ^ 2 + 8 * y * (c + y - f) / (b + e + g))))))
  refine (((mom1 (A := a + d + g) (by positivity) p (c + y) l l'
    (s + t * (2 * a * (mg l + 1) + b - 2 * b ^ 2 * y ^ 2)) (-2 * t * a ^ 2) (-4 * t * b ^ 2 * y) (-2 * t * b ^ 2)
    (s' + t' * (2 * d * (mg l' + 1) + e - 2 * e ^ 2 * (c + y - f) ^ 2)) (-2 * t' * d ^ 2) (-4 * t' * e ^ 2 * (c + y - f)) (-2 * t' * e ^ 2)).mul
    (exp (-K))).congr (fun x => ?_) ?_).2
  --> x : Space  ⊢ (long)
  · have E : (exp (-K) : ℂ) * exp (-Q1 (a + d + g) (b + e + g) (c + y) x) = exp (-Q1 a b c x) * exp (-Q1 d e f x) * exp (-Q1 g g h x) := by
      norm_cast; simp only [← exp_add]; congr 1; /-> ⊢ -K + -Q1 (a + d + g) (b + e + g) (c + y) x = -Q1 a b c x + -Q1 d e f x + -Q1 g g h x -/ linarith [q x]
    have G (A B M M' k e0 e1 e2 e3 A' B' : ℂ) (h : k * e0 = e1 * e2 * e3) (h1 : A * M * e1 = A') (h2 : B * M' * e2 = B') :
        k * (M * M' * e0 * (A * B)) = e3 * (A' * B') := by rw [← h1, ← h2]; /-> ⊢ k * (M * M' * e0 * (A * B)) = e3 * (A * M * e1 * (B * M' * e2)) -/ linear_combination M * M' * A * B * h
    rw [gW_w hg]; apply G _ _ _ _ _ _ _ _ _ _ _ E
    --> ⊢ (↑(s + t * (2 * a * (↑(mg l) + 1) + b - 2 * b ^ 2 * y ^ 2)) + ↑(-2 * t * a ^ 2) * (↑(x.ofLp 0) ^ 2 + ↑(x.ofLp 1) ^ 2) + ↑(-4 * t * b ^ 2 * y) * (↑(x.ofLp 2) - ↑(c + y)) + ↑(-2 * t * b ^ 2) * (↑(x.ofLp 2) - ↑(c + y)) ^ 2) * (starRingEnd ℂ) (mono l x) * ↑(rexp (-Q1 a b c x)) = (starRingEnd ℂ) ((s • g1 l a b c + t • tg1 l a b c).f x)
    all_goals simp only [D.add_ap, D.smul_ap, tg1, mulT_ap, g1_ap ha hb, g1_ap hd he, map_add, map_mul, Complex.conj_ofReal]; push_cast; ring
  · rw [← Complex.ofReal_mul]; congr 1; generalize a + d + g = A; generalize b + e + g = B; generalize c + y - f = y'
    --> A B y' : ℝ  ⊢ (long)
    push_cast; ring
lemma ip_gg (hg : 0 ≤ g) (l l' c f h) : (gW g h).ip (g1 l a b c) (g1 l' d e f) =
    (dl l l' * (ovr (mg l) (a + d + g) * ovz b c e f g h) : ℝ) := by
  simpa only [one_smul, zero_smul, add_zero, zero_mul, mul_one] using ip_g1_gen ha hb hd he hg l l' c f h 1 0 1 0
lemma ip_tg (hg : 0 ≤ g) (l l' c f h) : (gW g h).ip (tg1 l a b c) (g1 l' d e f) =
    (dl l l' * (ovr (mg l) (a + d + g) * ovz b c e f g h * (knr (mg l) a (a + d + g) + knz b c e f g h)) : ℝ) := by
  simpa only [one_smul, zero_smul, add_zero, zero_add, zero_mul, mul_one, one_mul] using ip_g1_gen ha hb hd he hg l l' c f h 0 1 1 0
omit ha hb hd he in
lemma gW_zero (f g) : (gW 0 0).ip f g = IP f g := by simp [Wt.ip, gW]
lemma IP_gg (l l' c f) : IP (g1 l a b c) (g1 l' d e f) = (dl l l' * (ovr (mg l) (a + d) * ovz b c e f 0 0) : ℝ) := by
  rw [← gW_zero, ip_gg ha hb hd he le_rfl, add_zero]
lemma IP_tg (l l' c f) : IP (tg1 l a b c) (g1 l' d e f) =
    (dl l l' * (ovr (mg l) (a + d) * ovz b c e f 0 0 * (knr (mg l) a (a + d) + knz b c e f 0 0)) : ℝ) := by
  rw [← gW_zero, ip_tg ha hb hd he le_rfl, add_zero]
lemma IP_tt (l l' c f) : IP (tg1 l a b c) (tg1 l' d e f) = (dl l l' * (ovr (mg l) (a + d) * ovz b c e f 0 0 *
    ((knr (mg l) a (a + d) + knz b c e f 0 0) * (knr (mg l) d (a + d) + knz e f b c 0 0) + kncov (mg l) a b c d e f)) : ℝ) := by
  have := ip_g1_gen ha hb hd he le_rfl l l' c f 0 0 1 0 1
  rw [zero_smul, zero_smul, one_smul, one_smul, zero_add, zero_add, gW_zero] at this
  rw [this, Complex.ofReal_inj]; clear this; by_cases h : l = l'
  --> h : l = l'  ⊢ (long)
  · subst h; simp only [add_zero, knz, kncov, shz]; refine congrArg _ (congrArg _ ?_)
    generalize knr (mg l) a (a + d) = A; generalize knr (mg l) d (a + d) = B; push_cast; field_simp; /-> A B : ℝ  ⊢ (long) -/ ring
  --> h : ¬l = l'  ⊢ (long)
  · rw [show dl l l' = 0 from if_neg h, zero_mul, zero_mul]
end

def pot1 (y : Space) : Pot Space := ⟨fun x => ‖x - y‖, Tame.dist (.id ℝ _) y, cou y, cou_w y,
  (Measure.ae_ne volume y).mono fun _ h => norm_sub_pos_iff.2 h⟩
lemma sqrt_three {x : ℝ} (h : 0 ≤ x) : √x ^ 3 = x * √x := by rw [pow_succ, sq_sqrt h]
lemma ip_cou (o : ℕ) {a d : ℝ} (ha : 0 < a) (hd : 0 < d) (l l' : ℕ) (c f : ℝ) (y : Space) (hy : (y 0 = 0 ∧ y 1 = 0) ∨ (l = 32 ∧ l' = 32)) :
    ((pot1 y).op o).ip (g1 l a a c) (g1 l' d d f) = (dl l l' * (ovr (mg l) (a + d) * ovz a c d f 0 0 * (opre o (1 / (a + d)) *
      ∑ i ∈ range (mg l + 1), (mg l).choose i * (-1) ^ i * bop o i ((a + d) * ‖zc (c + shz a c d f 0 0) - y‖ ^ 2) (exp (-((a + d) * ‖zc (c + shz a c d f 0 0) - y‖ ^ 2)))
        (boys i ((a + d) * ‖zc (c + shz a c d f 0 0) - y‖ ^ 2)))) : ℝ) := by
  have p0 : 0 < a + d := by positivity
  have q := Q1_sum (b := a) (e := d) (g := 0) (by positivity) a c d f 0
  --> q : ∀ (x : Space), Q1 a a c x + Q1 d d f x + Q1 0 0 0 x = Q1 (a + d + 0) (a + d + 0) (c + shz a c d f 0 0) x + (a * d * (c - f) ^ 2 + 0 * (a * (c - 0) ^ 2 + d * (f - 0) ^ 2)) / (a + d + 0)
  simp only [ovz, neg_div]
  --> ⊢ … = ↑(dl l l' * (ovr (mg l) (a + d) * (√(π / (a + d + 0)) * rexp (-((a * d * (c - f) ^ 2 + 0 * (a * (c - 0) ^ 2 + d * (f - 0) ^ 2)) / (a + d + 0)))) * …))
  generalize (a * d * (c - f) ^ 2 + 0 * (a * (c - 0) ^ 2 + d * (f - 0) ^ 2)) / (a + d + 0) = K at q ⊢
  --> K : ℝ
  --> q : ∀ (x : Space), Q1 a a c x + Q1 d d f x + Q1 0 0 0 x = Q1 (a + d + 0) (a + d + 0) (c + shz a c d f 0 0) x + K
  --> ⊢ … = ↑(dl l l' * (ovr (mg l) (a + d) * (√(π / (a + d + 0)) * rexp (-K)) * …))
  generalize c + shz a c d f 0 0 = P at q ⊢
  --> P : ℝ;  q : ∀ (x : Space), Q1 a a c x + Q1 d d f x + Q1 0 0 0 x = Q1 (a + d + 0) (a + d + 0) P x + K
  --> ⊢ … = ↑(dl l l' * (… * (opre o (1 / (a + d)) * ∑ i ∈ range (mg l + 1), ↑((mg l).choose i) * (-1) ^ i * bop o i ((a + d) * ‖zc P - y‖ ^ 2) (rexp (-((a + d) * ‖zc P - y‖ ^ 2))) (boys i ((a + d) * ‖zc P - y‖ ^ 2)))))
  simp only [add_zero] at q ⊢
  --> q : ∀ (x : Space), Q1 a a c x + Q1 d d f x + Q1 0 0 0 x = Q1 (a + d) (a + d) P x + K
  --> ⊢ … = ↑(dl l l' * (ovr (mg l) (a + d) * (√(π / (a + d)) * rexp (-K)) * …))
  generalize a + d = p at *
  --> p : ℝ;  p0 : 0 < p;  q : ∀ (x : Space), Q1 a a c x + Q1 d d f x + Q1 0 0 0 x = Q1 p p P x + K
  --> ⊢ … = ↑(dl l l' * (ovr (mg l) p * (√(π / p) * rexp (-K)) * (opre o (1 / p) * ∑ i ∈ range (mg l + 1), ↑((mg l).choose i) * (-1) ^ i * bop o i (p * ‖zc P - y‖ ^ 2) (rexp (-(p * ‖zc P - y‖ ^ 2))) (boys i (p * ‖zc P - y‖ ^ 2)))))
  refine ((pot1 y).int_op o (D.dec2 _ _) (s := 1 / p) (by positivity) ((Rep.sum (range (mg l + 1)) fun i _ =>
    (Rep.pow o i (p * ‖zc P - y‖ ^ 2)).mul ((mg l).choose i * (-1) ^ i)).mul (dl l l' * ovr (mg l) p * √(π / p) * exp (-K)))
    fun τ t0 t1 => ?_).trans (by congr 1; /-> ⊢ opre o (1 / p) * (dl l l' * ovr (mg l) p * √(π / p) * rexp (-K) * …) = dl l l' * (ovr (mg l) p * (√(π / p) * rexp (-K)) * (opre o (1 / p) * ∑ i ∈ range (mg l + 1), ↑((mg l).choose i) * (-1) ^ i * bop o i (p * ‖zc P - y‖ ^ 2) (rexp (-(p * ‖zc P - y‖ ^ 2))) (boys i (p * ‖zc P - y‖ ^ 2)))) -/ ring)
  --> τ : ℝ;  t0 : 0 ≤ τ;  t1 : τ < 1
  --> ⊢ ∫ (y_1 : Space), ↑(rexp (-(τ / (1 / p * (1 - τ))) * (pot1 y).r y_1 ^ 2)) * ((starRingEnd ℂ) ((g1 l a a c).f y_1) * (g1 l' d d f).f y_1) = ↑(√(1 - τ) ^ 3 * rexp (-(p * ‖zc P - y‖ ^ 2) * τ) * (dl l l' * ovr (mg l) p * √(π / p) * rexp (-K) * ∑ i ∈ range (mg l + 1), ↑((mg l).choose i) * (-1) ^ i * τ ^ i))
  have t1 : 0 < 1 - τ := by linarith
  have b : ∑ i ∈ range (mg l + 1), (mg l).choose i * (-1) ^ i * τ ^ i = (1 - τ) ^ mg l := by
    rw [← neg_add_eq_sub, add_pow]; congr! 1; /-> a✝ : x✝ ∈ range (mg l + 1)  ⊢ ↑((mg l).choose x✝) * (-1) ^ x✝ * τ ^ x✝ = (-τ) ^ x✝ * 1 ^ (mg l - x✝) * ↑((mg l).choose x✝) -/ ring
  let Q (x : Space) := Q1 p p P x + K + τ / (1 / p * (1 - τ)) * ‖x - y‖ ^ 2
  have e (x) : (exp (-(τ / (1 / p * (1 - τ))) * (pot1 y).r x ^ 2) : ℝ) * (conj (g1 l a a c x) * g1 l' d d f x) =
      conj (mono l x) * mono l' x * (x 0 ^ 2 + x 1 ^ 2) ^ 0 * exp (-Q x) := by
    simp only [Q, ← q, show Q1 0 0 0 x = 0 by simp [Q1], add_zero, neg_add, exp_add, g1_ap ha ha, g1_ap hd hd, map_mul,
      Complex.conj_ofReal, Complex.ofReal_mul, neg_mul, pot1]; /-> ⊢ ↑(rexp (-(τ / (1 / p * (1 - τ)) * ‖x - y‖ ^ 2))) * ((starRingEnd ℂ) (mono l x) * ↑(rexp (-Q1 a a c x)) * (mono l' x * ↑(rexp (-Q1 d d f x)))) = … * (↑(rexp (-Q1 a a c x)) * ↑(rexp (-Q1 d d f x)) * ↑(rexp (-(τ / (1 / p * (1 - τ)) * ‖x - y‖ ^ 2)))) -/ ring
  have v : ∫ x, conj (mono l x) * mono l' x * (x 0 ^ 2 + x 1 ^ 2) ^ 0 * exp (-Q x) =
      (dl l l' * ovr (mg l + 0) (p / (1 - τ)) * √(π / (p / (1 - τ))) * exp (-(K + p * ‖zc P - y‖ ^ 2 * τ)) : ℝ) := by
    rcases hy with ⟨h0, h1⟩ | ⟨rfl, rfl⟩
    --> h0 : y.ofLp 0 = 0;  h1 : y.ofLp 1 = 0
    · exact mom0 (by positivity) (P + τ * (y 2 - P)) _ _ _ _ fun x => by simp [Q, Q1, nsq, h0, h1]; field_simp; /-> x : Space  ⊢ (p * (x.ofLp 0 ^ 2 + x.ofLp 1 ^ 2 + (x.ofLp 2 - P) ^ 2) + K) * (1 - τ) + p * τ * (x.ofLp 0 ^ 2 + x.ofLp 1 ^ 2 + (x.ofLp 2 - y.ofLp 2) ^ 2) = p * (x.ofLp 0 ^ 2 + x.ofLp 1 ^ 2 + (x.ofLp 2 - (P + τ * (y.ofLp 2 - P))) ^ 2) + (1 - τ) * (K + p * τ * (P - y.ofLp 2) ^ 2) -/ ring
    --> b : ∑ i ∈ range (mg 32 + 1), ↑((mg 32).choose i) * (-1) ^ i * τ ^ i = (1 - τ) ^ mg 32
    --> e : ∀ (x : Space), … * ((starRingEnd ℂ) ((g1 32 a a c).f x) * (g1 32 d d f).f x) = (starRingEnd ℂ) (mono 32 x) * mono 32 x * … * ↑(rexp (-Q x))
    --> ⊢ ∫ (x : Space), (starRingEnd ℂ) (mono 32 x) * mono 32 x * … * ↑(rexp (-Q x)) = ↑(dl 32 32 * ovr (mg 32 + 0) (p / (1 - τ)) * √(π / (p / (1 - τ))) * …)
    · refine Eq.trans ?_ ((gauss1 (A := p / (1 - τ)) (by positivity) (p / (1 - τ)) (P + τ * (y 2 - P)) 0 0 (τ * wq y)
        (K + p * ‖zc P - y‖ ^ 2 * τ) (Q := Q) fun x => by simp [Q, Q1, nsq]; field_simp; ring).trans ?_)
      --> ⊢ … = ∫ (x : Space), wq x ^ 0 * (starRingEnd ℂ) (wq x) ^ 0 * ↑(rexp (-Q x))
      · congr 1; ext x; /-> x : Space  ⊢ (starRingEnd ℂ) (mono 32 x) * mono 32 x * (↑(x.ofLp 0) ^ 2 + ↑(x.ofLp 1) ^ 2) ^ 0 * ↑(rexp (-Q x)) = wq x ^ 0 * (starRingEnd ℂ) (wq x) ^ 0 * ↑(rexp (-Q x)) -/ simp [mono]
      --> ⊢ (∑ j ∈ range (0 + 1), ↑(Nat.choose 0 j) * ↑(Nat.choose 0 j) * (↑τ * wq y) ^ (0 - j) * (starRingEnd ℂ) (↑τ * wq y) ^ (0 - j) * ↑(ovr j (p / (1 - τ)))) * ↑√(π / (p / (1 - τ))) * ↑(rexp (-(K + p * ‖zc P - y‖ ^ 2 * τ))) = …
      · simp [mg]
  simp only [e, b]; rw [v]; congr 1
  --> ⊢ dl l l' * ovr (mg l + 0) (p / (1 - τ)) * √(π / (p / (1 - τ))) * rexp (-(K + p * ‖zc P - y‖ ^ 2 * τ)) = … * (… * (1 - τ) ^ mg l)
  rw [div_div_eq_mul_div, mul_div_right_comm, sqrt_mul' _ t1.le, sqrt_three t1.le]
  --> ⊢ … * (√(π / p) * √(1 - τ)) * … = (1 - τ) * √(1 - τ) * rexp (-(p * ‖zc P - y‖ ^ 2) * τ) * …
  simp only [ovr, neg_add, exp_add, neg_mul, add_zero, div_pow]; generalize 1 - τ = s at *; field_simp; /-> s : ℝ;  t1 : 0 < s;  b : ∑ i ∈ range (mg l + 1), ↑((mg l).choose i) * (-1) ^ i * τ ^ i = s ^ mg l;  e : ∀ (x : Space), ↑(rexp (-(τ / (1 / p * s)) * (pot1 y).r x ^ 2)) * … = …;  v : … = ↑(dl l l' * ovr (mg l + 0) (p / s) * √(π / (p / s)) * …)  ⊢ dl l l' * s ^ (mg l + 1) = dl l l' * s * s ^ mg l -/ ring
lemma newton {a d : ℝ} (ha : 0 < a) (hd : 0 < d) (c : ℝ) (y : Space) :
    (cou y).pf (g1 32 a a c) (g1 32 d d c) * ‖y - zc c‖ ≤ NN (g1 32 a a c) (g1 32 d d c) := by
  rw [(cou y).pf_of (ip_cou 0 ha hd 32 32 c c y (.inr ⟨rfl, rfl⟩)), Wt.pf_of _ (IP_gg ha ha hd hd 32 32 c c)]
  --> ⊢ dl 32 32 * (ovr (mg 32) (a + d) * ovz a c d c 0 0 * (opre 0 (1 / (a + d)) * ∑ i ∈ range (mg 32 + 1), ↑((mg 32).choose i) * (-1) ^ i * bop 0 i ((a + d) * ‖zc (c + shz a c d c 0 0) - y‖ ^ 2) (rexp (-((a + d) * ‖zc (c + shz a c d c 0 0) - y‖ ^ 2))) (boys i ((a + d) * ‖zc (c + shz a c d c 0 0) - y‖ ^ 2)))) * ‖y - zc c‖ ≤ dl 32 32 * (ovr (mg 32) (a + d) * ovz a c d c 0 0)
  simp only [dl_self, one_mul]; rw [mul_assoc]
  --> ⊢ … * (… * ‖y - zc c‖) ≤ ovr (mg 32) (a + d) * ovz a c d c 0 0
  refine mul_le_of_le_one_right (by simp only [ovr, ovz]; positivity) ?_
  --> ⊢ … * ‖y - zc c‖ ≤ 1
  simp [mg, shz, opre, bop, norm_sub_rev (zc c), -one_div, -sqrt_mul, -sqrt_mul']
  --> ⊢ 2 / √(π * (1 / (a + d))) * boys 0 ((a + d) * ‖y - zc c‖ ^ 2) * ‖y - zc c‖ ≤ 1
  have p0 : 0 < a + d := by positivity
  have r0 := norm_nonneg (y - zc c)
  --> r0 : 0 ≤ ‖y - zc c‖
  generalize ‖y - zc c‖ = r at *; generalize a + d = p at *
  --> r : ℝ;  r0 : 0 ≤ r;  p : ℝ;  p0 : 0 < p  ⊢ 2 / √(π * (1 / p)) * boys 0 (p * r ^ 2) * r ≤ 1
  have : boys 0 (p * r ^ 2) * r ≤ √(π / p) / 2 := by
    rw [← integral_gaussian_Ioi]
    --> ⊢ boys 0 (p * r ^ 2) * r ≤ ∫ (x : ℝ) in Set.Ioi 0, rexp (-p * x ^ 2)
    have := intervalIntegral.smul_integral_comp_mul_left (a := 0) (b := 1) (fun t => exp (-p * t ^ 2)) r
    --> this : r • ∫ (x : ℝ) in 0..1, rexp (-p * (r * x) ^ 2) = ∫ (x : ℝ) in r * 0..r * 1, rexp (-p * x ^ 2)
    rw [mul_zero, mul_one, intervalIntegral.integral_of_le r0] at this
    --> this : r • ∫ (x : ℝ) in 0..1, rexp (-p * (r * x) ^ 2) = ∫ (x : ℝ) in Set.Ioc 0 r, rexp (-p * x ^ 2) ∂volume
    refine le_trans (le_of_eq ?_) (this.le.trans (setIntegral_mono_set (integrable_exp_neg_mul_sq p0).integrableOn
      (.of_forall fun _ => (exp_pos _).le) (.of_forall fun _ h => h.1)))
    --> ⊢ boys 0 (p * r ^ 2) * r = r • ∫ (x : ℝ) in 0..1, rexp (-p * (r * x) ^ 2)
    simp [Numerics.boys, mul_pow, mul_assoc, mul_comm r]; left; congr 1; ext t; /-> t : ℝ  ⊢ rexp (-(p * (r ^ 2 * t ^ 2))) = rexp (-(p * (t ^ 2 * r ^ 2))) -/ ring_nf
  rw [mul_assoc, mul_one_div]; refine (mul_le_mul_of_nonneg_left this (by positivity)).trans (le_of_eq ?_); /-> ⊢ 2 / √(π / p) * (√(π / p) / 2) = 1 -/ field_simp

def Q2 (a b c s t : ℝ) (x : X2) := a * (x.1 0 ^ 2 + x.1 1 ^ 2 + (x.1 2 - s) ^ 2) + b * (x.2 0 ^ 2 + x.2 1 ^ 2 + (x.2 2 - t) ^ 2) +
  2 * c * (x.1 0 * x.2 0 + x.1 1 * x.2 1 + (x.1 2 - s) * (x.2 2 - t))
def Ok (a b c : ℝ) := 0 < a ∧ 0 < b ∧ 0 < a * b - c * c
lemma Ok.add' {a b c d e f : ℝ} (h : Ok a b c) (hd : 0 ≤ d) (he : 0 ≤ e) (k : 0 ≤ d * e - f * f) : Ok (a + d) (b + e) (c + f) := by
  obtain ⟨ha, hb, h⟩ := h
  --> ha : 0 < a;  hb : 0 < b;  h : 0 < a * b - c * c
  refine ⟨by positivity, by positivity, ?_⟩
  --> ⊢ 0 < (a + d) * (b + e) - (c + f) * (c + f)
  have : 2 * c * f ≤ a * e + b * d := le_of_sq_le_sq (by
    --> ⊢ (2 * c * f) ^ 2 ≤ (a * e + b * d) ^ 2
    nlinarith [sq_nonneg (a * e - b * d), mul_nonneg h.le (mul_nonneg hd he), mul_nonneg k (mul_self_nonneg c)]) (by positivity)
  linarith
lemma Ok.add {a b c d e f : ℝ} (h : Ok a b c) (k : Ok d e f) : Ok (a + d) (b + e) (c + f) := h.add' k.1.le k.2.1.le k.2.2.le
lemma Q2_dec {a b c : ℝ} (h : Ok a b c) (s t) : Dec fun x => (exp (-Q2 a b c s t x) : ℂ) := by
  obtain ⟨ha, hb, h⟩ := h
  --> ha : 0 < a;  hb : 0 < b;  h : 0 < a * b - c * c
  refine Dec.gauss (by unfold Q2; fun_prop) (k := (a * b - c * c) / (a + b)) (by positivity) (zc s, zc t) fun x => ?_
  --> x : X2  ⊢ (a * b - c * c) / (a + b) * ‖x - (zc s, zc t)‖ ^ 2 ≤ Q2 a b c s t x
  have e (u v : ℝ) : (a * b - c * c) / (a + b) * (u ^ 2 + v ^ 2) ≤ a * u ^ 2 + b * v ^ 2 + 2 * c * u * v := by
    rw [div_mul_eq_mul_div, div_le_iff₀ (by positivity)]; /-> ⊢ (a * b - c * c) * (u ^ 2 + v ^ 2) ≤ (a * u ^ 2 + b * v ^ 2 + 2 * c * u * v) * (a + b) -/ linarith [sq_nonneg (a * u + c * v), sq_nonneg (c * u + b * v)]
  have n : ‖x - (zc s, zc t)‖ ^ 2 ≤ ‖x.1 - zc s‖ ^ 2 + ‖x.2 - zc t‖ ^ 2 := by
    rw [Prod.norm_def]; /-> ⊢ max ‖(x - (zc s, zc t)).1‖ ‖(x - (zc s, zc t)).2‖ ^ 2 ≤ ‖x.1 - zc s‖ ^ 2 + ‖x.2 - zc t‖ ^ 2 -/ rcases max_choice ‖(x - (zc s, zc t)).1‖ ‖(x - (zc s, zc t)).2‖ with e | e <;> rw [e] <;> simp
  refine (mul_le_mul_of_nonneg_left n (by positivity)).trans ?_
  --> ⊢ (a * b - c * c) / (a + b) * (‖x.1 - zc s‖ ^ 2 + ‖x.2 - zc t‖ ^ 2) ≤ Q2 a b c s t x
  simp only [nsq, PiLp.sub_apply, zc0, zc1, zc2, sub_zero, Q2]
  --> ⊢ (a * b - c * c) / (a + b) * (x.1.ofLp 0 ^ 2 + x.1.ofLp 1 ^ 2 + (x.1.ofLp 2 - s) ^ 2 + (x.2.ofLp 0 ^ 2 + x.2.ofLp 1 ^ 2 + (x.2.ofLp 2 - t) ^ 2)) ≤ a * (x.1.ofLp 0 ^ 2 + x.1.ofLp 1 ^ 2 + (x.1.ofLp 2 - s) ^ 2) + b * (x.2.ofLp 0 ^ 2 + x.2.ofLp 1 ^ 2 + (x.2.ofLp 2 - t) ^ 2) + 2 * c * (x.1.ofLp 0 * x.2.ofLp 0 + x.1.ofLp 1 * x.2.ofLp 1 + (x.1.ofLp 2 - s) * (x.2.ofLp 2 - t))
  linarith [e (x.1 0) (x.2 0), e (x.1 1) (x.2 1), e (x.1 2 - s) (x.2 2 - t)]
def g2 (a b c s t : ℝ) : D X2 := open Classical in if h : Ok a b c then ⟨_, Q2_dec h s t⟩ else 0
lemma g2_ap {a b c : ℝ} (h : Ok a b c) (s t x) : g2 a b c s t x = exp (-Q2 a b c s t x) := by rw [g2, dif_pos h]
def lf (s t l1 l2 : ℝ) (k : Fin 3) (x : X2) := l1 * (x.1 k - zc s k) + l2 * (x.2 k - zc t k)
def sqf (s t l1 l2 d : ℝ) (x : X2) := lf s t l1 l2 0 x ^ 2 + lf s t l1 l2 1 x ^ 2 + (lf s t l1 l2 2 x + d) ^ 2
def tg2 (a b c s t : ℝ) : D X2 :=
  mulT (fun x => (3 * (a + b) - 2 * (sqf s t a c 0 x + sqf s t c b 0 x) : ℝ)) (by unfold sqf lf; tame) (g2 a b c s t)
def Ta : PF (D X2) := kin fun x => (x, 0)
def Tb : PF (D X2) := kin fun x => (0, x)
def T2 := Ta.plus Tb
lemma g2_lap {a b c : ℝ} (h : Ok a b c) (s t) : g2 a b c s t ∈ Sm _ ∧ ∀ u ∈ Sm _, T2 (g2 a b c s t) u = NN (tg2 a b c s t) u := by
  have := gauss_der 0 0 (Q2 := Q2 a b c 0 0) (Q1 := fun v x => 2 * ∑ k, (v.1 k * lf s t a c k x + v.2 k * lf s t c b k x))
    (Q2_dec h s t) (by unfold Q2; fun_prop) (by intros; simp [Q2, lf, Fin.sum_univ_three]; /-> x✝ v✝ : X2  ⊢ (long) -/ ring)
    (by intros; simp [Q2, lf, Fin.sum_univ_three]; ring) (fun v => by simp only [Fin.sum_univ_three, lf]; /-> v : X2  ⊢ (long) -/ tame)
    (g2 a b c s t) fun x => by simp [g2_ap h]
  refine ⟨this.1, fun u hu => ?_⟩
  --> u : D X2;  hu : u ∈ Sm X2
  rw [T2, PF.plus_apply, Ta, Tb, this.2 _ (mulT (fun x => (3 * a - 2 * sqf s t a c 0 x : ℝ)) (by unfold sqf lf; tame) (g2 a b c s t)) _ u hu,
    this.2 _ (mulT (fun x => (3 * b - 2 * sqf s t c b 0 x : ℝ)) (by unfold sqf lf; tame) (g2 a b c s t)) _ u hu, ← PF.add_l]
  --> ⊢ NN.f ((mulT (fun x => ↑(3 * a - 2 * sqf s t a c 0 x)) ⋯) (g2 a b c s t) + (mulT (fun x => ↑(3 * b - 2 * sqf s t c b 0 x)) ⋯) (g2 a b c s t)) u = NN.f (tg2 a b c s t) u
  · congr 1; ext x; simp [tg2]; /-> x : X2  ⊢ (3 * ↑a - 2 * ↑(sqf s t a c 0 x)) * (g2 a b c s t).f x + (3 * ↑b - 2 * ↑(sqf s t c b 0 x)) * (g2 a b c s t).f x = (3 * (↑a + ↑b) - 2 * (↑(sqf s t a c 0 x) + ↑(sqf s t c b 0 x))) * (g2 a b c s t).f x -/ ring
  all_goals
    intro x; rw [mulT_ap, g2_ap h]; generalize exp (-Q2 a b c s t x) = e
    simp [Fin.sum_univ_three, Q2, sqf]; ring

def mon2 (a b c d : ℕ) (x : X2) := wq x.1 ^ a * conj (wq x.1) ^ b * (wq x.2 ^ c * conj (wq x.2) ^ d)
lemma mon2_tame (a b c d) : Tame (mon2 a b c d) :=
  have h : Tame fun x : X2 => wq x.1 := (tame2 0).add ((Tame.const _).mul (tame2 1))
  have k : Tame fun x : X2 => wq x.2 := (tame3 0).add ((Tame.const _).mul (tame3 1))
  ((h.pow a).mul (h.cj.pow b)).mul ((k.pow c).mul (k.cj.pow d))
def wk (a b c d : ℕ) (x y z : ℝ) : ℝ := dl (a + c) (b + d) * ∑ j ∈ range (c + 1),
  c.choose j * d.choose j * j.factorial * (a + (c - j)).factorial * (x ^ j * y ^ (c - j + (d - j)) * z ^ (a - d))
lemma gauss2 {A B C : ℝ} (h : Ok A B C) (s t : ℝ) {a b c d : ℕ} (k : a + c = b + d → d ≤ a) {D : ℝ} (hD : A * B - C * C = D) :
    HI (fun x => mon2 a b c d x * exp (-Q2 A B C s t x)) (π ^ 3 / (D * √D) * wk a b c d (1 / D) (-C / D) (B / D) : ℝ) := by
  have i := ((mon2_tame a b c d).dec (Q2_dec h s t)).int
  --> i : Integrable (fun x => mon2 a b c d x * ↑(rexp (-Q2 A B C s t x))) volume
  obtain ⟨hA, hB, D0⟩ := h; rw [hD] at D0
  --> hA : 0 < A;  hB : 0 < B;  D0 : 0 < D
  have A0 : 0 < D / B := by positivity
  refine ⟨i, (integral_prod _ i).trans ((HI.sum (range (c + 1)) fun j _ =>
    HI.mul ⟨(((tame_wq.pow (a + (c - j))).mul (tame_wq.cj.pow (b + (d - j)))).dec (Q1_dec A0 A0 s)).int,
      gauss0 A0 (D / B) s _ _ 0 fun _ => (add_zero _).symm⟩
      (c.choose j * d.choose j * (-C / B) ^ (c - j + (d - j)) * ovr j B * √(π / B) : ℝ)).congr (fun x => ?_) ?_).2⟩
  --> x : Space
  --> ⊢ ∑ i ∈ range (c + 1), ↑(↑(c.choose i) * ↑(d.choose i) * (-C / B) ^ (c - i + (d - i)) * ovr i B * √(π / B)) * (wq x ^ (a + (c - i)) * (starRingEnd ℂ) (wq x) ^ (b + (d - i)) * ↑(rexp (-Q1 (D / B) (D / B) s x))) = ∫ (y : Space), mon2 a b c d (x, y) * ↑(rexp (-Q2 A B C s t (x, y)))
  · simp only [mon2, mul_assoc (wq x ^ a * _), integral_const_mul]
    --> ⊢ … = wq x ^ a * (starRingEnd ℂ) (wq x) ^ b * ∫ (a : Space), wq a ^ c * (starRingEnd ℂ) (wq a) ^ d * ↑(rexp (-Q2 A B C s t (x, a)))
    rw [gauss1 hB B (t - C / B * (x 2 - s)) c d ((-C / B : ℝ) * wq x) (Q1 (D / B) (D / B) s x)
      fun y => by simp only [Complex.re_ofReal_mul, Complex.im_ofReal_mul, wq_re, wq_im, Q1, Q2, ← hD]; field_simp; /-> y : Space  ⊢ B * (A * (x.ofLp 0 ^ 2 + x.ofLp 1 ^ 2 + (x.ofLp 2 - s) ^ 2) + B * (y.ofLp 0 ^ 2 + y.ofLp 1 ^ 2 + (y.ofLp 2 - t) ^ 2) + 2 * C * (x.ofLp 0 * y.ofLp 0 + x.ofLp 1 * y.ofLp 1 + (x.ofLp 2 - s) * (y.ofLp 2 - t))) = (B * y.ofLp 0 - -(x.ofLp 0 * C)) ^ 2 + (B * y.ofLp 1 - -(x.ofLp 1 * C)) ^ 2 + (B * y.ofLp 2 - (B * t - (x.ofLp 2 - s) * C)) ^ 2 + (x.ofLp 0 ^ 2 + x.ofLp 1 ^ 2 + (x.ofLp 2 - s) ^ 2) * (A * B - C ^ 2) -/ ring]
    --> ⊢ … = … * ((∑ j ∈ range (c + 1), ↑(c.choose j) * ↑(d.choose j) * (↑(-C / B) * wq x) ^ (c - j) * (starRingEnd ℂ) (↑(-C / B) * wq x) ^ (d - j) * ↑(ovr j B)) * ↑√(π / B) * ↑(rexp (-Q1 (D / B) (D / B) s x)))
    generalize -C / B = κ
    --> κ : ℝ
    --> ⊢ ∑ i ∈ range (c + 1), ↑(↑(c.choose i) * ↑(d.choose i) * κ ^ (c - i + (d - i)) * ovr i B * √(π / B)) * … = … * ((∑ j ∈ range (c + 1), ↑(c.choose j) * ↑(d.choose j) * (↑κ * wq x) ^ (c - j) * (starRingEnd ℂ) (↑κ * wq x) ^ (d - j) * ↑(ovr j B)) * ↑√(π / B) * ↑(rexp (-Q1 (D / B) (D / B) s x)))
    simp only [sum_mul, mul_sum, map_mul, Complex.conj_ofReal]; congr! 1; push_cast; /-> a✝ : x✝ ∈ range (c + 1)  ⊢ ↑(c.choose x✝) * ↑(d.choose x✝) * ↑κ ^ (c - x✝ + (d - x✝)) * ↑(ovr x✝ B) * ↑√(π / B) * (wq x ^ (a + (c - x✝)) * (starRingEnd ℂ) (wq x) ^ (b + (d - x✝)) * Complex.exp (-↑(Q1 (D / B) (D / B) s x))) = … * (↑(c.choose x✝) * ↑(d.choose x✝) * (↑κ * wq x) ^ (c - x✝) * (↑κ * (starRingEnd ℂ) (wq x)) ^ (d - x✝) * ↑(ovr x✝ B) * ↑√(π / B) * Complex.exp (-↑(Q1 (D / B) (D / B) s x))) -/ ring
  --> ⊢ ∑ i ∈ range (c + 1), ↑(↑(c.choose i) * ↑(d.choose i) * (-C / B) ^ (c - i + (d - i)) * ovr i B * √(π / B)) * ((if a + (c - i) = b + (d - i) then ↑(ovr (a + (c - i)) (D / B)) else 0) * ↑√(π / (D / B)) * ↑(rexp (-0))) = …
  · simp only [wk, mul_sum]; rw [Complex.ofReal_sum]; refine sum_congr rfl fun j hj => ?_
    --> j : ℕ;  hj : j ∈ range (c + 1)
    --> ⊢ ↑(↑(c.choose j) * ↑(d.choose j) * (-C / B) ^ (c - j + (d - j)) * ovr j B * √(π / B)) * ((if a + (c - j) = b + (d - j) then ↑(ovr (a + (c - j)) (D / B)) else 0) * ↑√(π / (D / B)) * ↑(rexp (-0))) = ↑(π ^ 3 / (D * √D) * (dl (a + c) (b + d) * (↑(c.choose j) * ↑(d.choose j) * ↑j.factorial * ↑(a + (c - j)).factorial * ((1 / D) ^ j * (-C / D) ^ (c - j + (d - j)) * (B / D) ^ (a - d)))))
    have hj := mem_range.1 hj
    --> hj : j < c + 1
    rcases lt_or_ge d j with l | l
    --> l : d < j
    · simp [Nat.choose_eq_zero_of_lt l]
    --> l : j ≤ d
    by_cases e : a + c = b + d
    swap
    --> e : ¬a + c = b + d
    · rw [if_neg (by omega)]; /-> ⊢ … * (0 * ↑√(π / (D / B)) * ↑(rexp (-0))) = … -/ simp [dl, e]
    --> e : a + c = b + d
    rw [if_pos (by omega), e, dl_self, neg_zero, exp_zero]; simp only [← Complex.ofReal_mul]; congr 1
    --> ⊢ … * √(π / B) * (ovr (a + (c - j)) (D / B) * √(π / (D / B)) * 1) = π ^ 3 / (D * √D) * (1 * …)
    have sq : √(π / (D / B)) = π / √D / √(π / B) := by
      rw [eq_div_iff (by positivity), ← sqrt_mul (by positivity), show π / (D / B) * (π / B) = π ^ 2 / D by field_simp,
        sqrt_div (by positivity), sqrt_sq pi_pos.le]
    simp only [ovr, sq]; generalize ((a + (c - j)).factorial : ℝ) = f
    --> f : ℝ
    --> ⊢ … * (π * ↑j.factorial / B ^ (j + 1)) * √(π / B) * (π * f / (D / B) ^ (a + (c - j) + 1) * (π / √D / √(π / B)) * 1) = π ^ 3 / (D * √D) * (1 * (… * f * …))
    rw [show a + (c - j) + 1 = (a - d) + (c - j + (d - j)) + j + 1 by have := k e; /-> this : d ≤ a -/ omega]
    --> ⊢ … * (π * f / (D / B) ^ (a - d + (c - j + (d - j)) + j + 1) * (π / √D / √(π / B)) * 1) = …
    generalize c - j + (d - j) = n; generalize a - d = m; generalize -C = C'
    --> n m : ℕ;  C' : ℝ
    --> ⊢ ↑(c.choose j) * ↑(d.choose j) * (C' / B) ^ n * (π * ↑j.factorial / B ^ (j + 1)) * √(π / B) * (π * f / (D / B) ^ (m + n + j + 1) * (π / √D / √(π / B)) * 1) = π ^ 3 / (D * √D) * (1 * (… * ((1 / D) ^ j * (C' / D) ^ n * (B / D) ^ m)))
    simp only [div_pow, one_pow]; field_simp; /-> ⊢ ↑(c.choose j) * ↑(d.choose j) * C' ^ n * f * B ^ (m + n + j + 1) * D * D ^ j * D ^ n * D ^ m = ↑(c.choose j) * ↑(d.choose j) * C' ^ n * B ^ n * B ^ (j + 1) * f * D ^ (m + n + j + 1) * B ^ m -/ ring
lemma Q2_sum {a b c s t d e f u v m1 m2 : ℝ} (h1 : (a + d) * m1 + (c + f) * m2 = d * (u - s) + f * (v - t))
    (h2 : (c + f) * m1 + (b + e) * m2 = f * (u - s) + e * (v - t)) (x) : Q2 a b c s t x + Q2 d e f u v x =
      ((a * m1 + c * m2) * (u - s) + (c * m1 + b * m2) * (v - t)) + Q2 (a + d) (b + e) (c + f) (s + m1) (t + m2) x := by
  unfold Q2; linear_combination (2 * (x.1 2 - s) - m1 - (u - s)) * h1 + (2 * (x.2 2 - t) - m2 - (v - t)) * h2
lemma solve2 {A B C D : ℝ} (hD : A * B - C * C = D) (h : 0 < D) (u v : ℝ) :
    A * ((B * u - C * v) / D) + C * ((A * v - C * u) / D) = u ∧ C * ((B * u - C * v) / D) + B * ((A * v - C * u) / D) = v := by
  constructor <;> field_simp <;> rw [← hD] <;> ring
lemma cexp_mul (a b : ℝ) : (exp (-a) : ℂ) * exp (-b) = exp (-(a + b)) := by rw [neg_add, exp_add, Complex.ofReal_mul]

lemma gauss2_pot (P : Pot X2) {l z : ℝ} (hP : ∀ x, P.r x ^ 2 = Q2 1 (l ^ 2) l z 0 x) (o : ℕ) {A B C : ℝ} (h : Ok A B C) (s t : ℝ)
    {a b c d : ℕ} (k : a + c = b + d → d ≤ a) {D σ v : ℝ} (hD : A * B - C * C = D) (hσ : qf A B C 1 l 1 l / D = σ)
    (r : Rep o ((s + l * t - z) ^ 2 / σ) (fun τ => wk a b c d ((1 - τ) / D) (-(C * (1 - τ) + l * τ / σ) / D) ((B * (1 - τ) + l ^ 2 * τ / σ) / D)) v) :
    ∫ x, ((P.op o).w x : ℂ) * (mon2 a b c d x * exp (-Q2 A B C s t x)) = (opre o σ * (π ^ 3 / (D * √D) * v) : ℝ) := by
  have D0 : 0 < D := hD ▸ h.2.2
  have s0 : 0 < σ := by
    rw [← hσ, qf]; refine div_pos ?_ D0; /-> ⊢ 0 < 1 * (B * 1 - C * l) + l * (A * l - C * 1) -/ nlinarith [h.1, sq_nonneg (A * l - C)]
  refine P.int_op o ((mon2_tame a b c d).dec (Q2_dec h s t)) s0 (r.mul _) fun τ t0 t1 => ?_
  --> τ : ℝ;  t0 : 0 ≤ τ;  t1 : τ < 1
  --> ⊢ ∫ (y : X2), ↑(rexp (-(τ / (σ * (1 - τ))) * P.r y ^ 2)) * (mon2 a b c d y * ↑(rexp (-Q2 A B C s t y))) = ↑(√(1 - τ) ^ 3 * rexp (-((s + l * t - z) ^ 2 / σ) * τ) * (π ^ 3 / (D * √D) * wk a b c d ((1 - τ) / D) (-(C * (1 - τ) + l * τ / σ) / D) ((B * (1 - τ) + l ^ 2 * τ / σ) / D)))
  have t1 : 0 < 1 - τ := by linarith
  obtain ⟨e1, e2⟩ := solve2 hD D0 1 l
  --> e1 : A * ((B * 1 - C * l) / D) + C * ((A * l - C * 1) / D) = 1
  --> e2 : C * ((B * 1 - C * l) / D) + B * ((A * l - C * 1) / D) = l
  have e3 : (B * 1 - C * l) / D + l * ((A * l - C * 1) / D) = σ := by rw [← hσ, qf]; /-> ⊢ (B * 1 - C * l) / D + l * ((A * l - C * 1) / D) = (1 * (B * 1 - C * l) + l * (A * l - C * 1)) / D -/ ring
  generalize (B * 1 - C * l) / D = v1 at *; generalize (A * l - C * 1) / D = v2 at *
  --> v1 v2 : ℝ;  e1 : A * v1 + C * v2 = 1;  e2 : C * v1 + B * v2 = l;  e3 : v1 + l * v2 = σ
  rw [div_eq_iff D0.ne', qf] at hσ
  --> hσ : 1 * (B * 1 - C * l) + l * (A * l - C * 1) = σ * D
  set U := τ / (σ * (1 - τ)) with hU
  --> ⊢ ∫ (y : X2), ↑(rexp (-U * P.r y ^ 2)) * … = …
  have U0 : 0 ≤ U := by positivity
  set y := s + l * t - z with hy
  --> ⊢ … = ↑(√(1 - τ) ^ 3 * rexp (-(y ^ 2 / σ) * τ) * …)
  obtain ⟨κ, e4, e5⟩ : ∃ κ, κ * (1 + U * σ) = -U * y ∧ -κ * y = y ^ 2 / σ * τ := ⟨-τ * y / σ, by rw [hU]; field_simp; ring, by ring⟩
  have q := Q2_sum (a := A) (b := B) (c := C) (s := s) (t := t) (d := U) (e := U * l ^ 2) (f := U * l) (u := z) (v := 0) (m1 := κ * v1) (m2 := κ * v2)
    (by linear_combination κ * e1 + κ * U * e3 + e4) (by linear_combination κ * e2 + κ * U * l * e3 + l * e4)
  --> q : ∀ (x : X2), Q2 A B C s t x + Q2 U (U * l ^ 2) (U * l) z 0 x = (A * (κ * v1) + C * (κ * v2)) * (z - s) + (C * (κ * v1) + B * (κ * v2)) * (0 - t) + Q2 (A + U) (B + U * l ^ 2) (C + U * l) (s + κ * v1) (t + κ * v2) x
  refine (((gauss2 (h.add' (d := U) (e := U * l ^ 2) (f := U * l) U0 (by positivity) (by linarith)) (s + κ * v1) (t + κ * v2) k (D := D / (1 - τ)) ?_).mul
    (exp (-(y ^ 2 / σ * τ)))).congr (fun x => ?_) ?_).2
  --> ⊢ (A + U) * (B + U * l ^ 2) - (C + U * l) * (C + U * l) = D / (1 - τ)
  · rw [show D / (1 - τ) = D + U * (σ * D) by rw [hU]; field_simp; ring, ← hσ, ← hD]; /-> ⊢ … = A * B - C * C + U * (1 * (B * 1 - C * l) + l * (A * l - C * 1)) -/ ring
  --> x : X2
  --> ⊢ ↑(rexp (-(y ^ 2 / σ * τ))) * (mon2 a b c d x * ↑(rexp (-Q2 (A + U) (B + U * l ^ 2) (C + U * l) (s + κ * v1) (t + κ * v2) x))) = ↑(rexp (-U * P.r x ^ 2)) * (mon2 a b c d x * ↑(rexp (-Q2 A B C s t x)))
  · rw [neg_mul, mul_left_comm, cexp_mul, mul_left_comm _ (mon2 a b c d x), cexp_mul, hP]; congr 4
    --> ⊢ y ^ 2 / σ * τ + … = U * Q2 1 (l ^ 2) l z 0 x + Q2 A B C s t x
    have : Q2 U (U * l ^ 2) (U * l) z 0 x = U * Q2 1 (l ^ 2) l z 0 x := by unfold Q2; ring
    linear_combination this - q x - e5 - κ * (z - s) * e1 + κ * t * e2
  --> ⊢ ↑(rexp (-(y ^ 2 / σ * τ))) * ↑(π ^ 3 / (D / (1 - τ) * √(D / (1 - τ))) * wk a b c d (1 / (D / (1 - τ))) (-(C + U * l) / (D / (1 - τ))) ((B + U * l ^ 2) / (D / (1 - τ)))) = …
  · rw [← Complex.ofReal_mul, ← mul_assoc, ← mul_assoc]; congr 2
    --> ⊢ rexp (-(y ^ 2 / σ * τ)) * (π ^ 3 / (D / (1 - τ) * √(D / (1 - τ)))) = … * (π ^ 3 / (D * √D))
    · rw [sqrt_three t1.le, sqrt_div D0.le, neg_mul]; /-> ⊢ rexp (-(y ^ 2 / σ * τ)) * (π ^ 3 / (D / (1 - τ) * (√D / √(1 - τ)))) = (1 - τ) * √(1 - τ) * rexp (-(y ^ 2 / σ * τ)) * (π ^ 3 / (D * √D)) -/ field_simp
    --> ⊢ wk a b c d (1 / (D / (1 - τ))) (-(C + U * l) / (D / (1 - τ))) ((B + U * l ^ 2) / (D / (1 - τ))) = wk a b c d ((1 - τ) / D) (-(C * (1 - τ) + l * τ / σ) / D) ((B * (1 - τ) + l ^ 2 * τ / σ) / D)
    · congr 1 <;> (try rw [hU]) <;> field_simp

lemma stein2 {A B C D : ℝ} (h : Ok A B C) (hD : A * B - C * C = D) (s t l1 l2 : ℝ) (k : Fin 3) (a b c d : ℕ)
    (hk : k = 2 ∨ (a = 0 ∧ b = 0 ∧ c = 0 ∧ d = 0)) {p p' : X2 → ℝ} (tp : Tame fun x => (p x : ℂ)) (tp' : Tame fun x => (p' x : ℂ))
    (dp : ∀ v : X2, (∀ k1 k2 j x (τ : ℝ), lf s t k1 k2 j (x + τ • v) = lf s t k1 k2 j x + τ * (ax k j * (qf A B C k1 k2 l1 l2 / D))) →
      ∀ x, HasDerivAt (fun τ : ℝ => p (x + τ • v)) (p' x) 0) :
    HI (fun x => ((p' x : ℂ) - 2 * lf s t l1 l2 k x * p x) * (mon2 a b c d x * exp (-Q2 A B C s t x))) 0 := by
  obtain ⟨e1, e2⟩ := solve2 hD (hD ▸ h.2.2) l1 l2
  --> e1 : A * ((B * l1 - C * l2) / D) + C * ((A * l2 - C * l1) / D) = l1
  --> e2 : C * ((B * l1 - C * l2) / D) + B * ((A * l2 - C * l1) / D) = l2
  refine stein ((mon2_tame a b c d).dec (Q2_dec h s t)) (((B * l1 - C * l2) / D) • ax k, ((A * l2 - C * l1) / D) • ax k)
    (by unfold lf; tame) tp tp' (fun x => ?_) (dp _ (by intros; simp [lf, qf, -ax_ap]; /-> x✝ : X2  ⊢ k1✝ * (x✝.1.ofLp j✝ + τ✝ * ((B * l1 - C * l2) / D * (ax k).ofLp j✝) - (zc s).ofLp j✝) + k2✝ * (x✝.2.ofLp j✝ + τ✝ * ((A * l2 - C * l1) / D * (ax k).ofLp j✝) - (zc t).ofLp j✝) = k1✝ * (x✝.1.ofLp j✝ - (zc s).ofLp j✝) + k2✝ * (x✝.2.ofLp j✝ - (zc t).ofLp j✝) + τ✝ * ((ax k).ofLp j✝ * ((k1✝ * (B * l1 - C * l2) + k2✝ * (A * l2 - C * l1)) / D)) -/ ring))
  --> x : X2
  --> ⊢ HasDerivAt (fun t_1 => mon2 a b c d (x + t_1 • (((B * l1 - C * l2) / D) • ax k, ((A * l2 - C * l1) / D) • ax k)) * ↑(rexp (-Q2 A B C s t (x + t_1 • (((B * l1 - C * l2) / D) • ax k, ((A * l2 - C * l1) / D) • ax k))))) (-2 * ↑(lf s t l1 l2 k x) * …) 0
  generalize (B * l1 - C * l2) / D = v1 at *; generalize (A * l2 - C * l1) / D = v2 at *
  --> v1 v2 : ℝ;  e1 : A * v1 + C * v2 = l1;  e2 : C * v1 + B * v2 = l2
  --> ⊢ HasDerivAt (fun t_1 => mon2 a b c d (x + t_1 • (v1 • ax k, v2 • ax k)) * ↑(rexp (-Q2 A B C s t (x + t_1 • (v1 • ax k, v2 • ax k))))) … 0
  have e (τ : ℝ) : Q2 A B C s t (x + τ • (v1 • ax k, v2 • ax k)) = Q2 A B C s t x + τ * (2 * lf s t l1 l2 k x) + τ ^ 2 * (v1 * l1 + v2 * l2) := by
    rw [← e1, ← e2]; /-> ⊢ … = Q2 A B C s t x + τ * (2 * lf s t (A * v1 + C * v2) (C * v1 + B * v2) k x) + τ ^ 2 * (v1 * (A * v1 + C * v2) + v2 * (C * v1 + B * v2)) -/ fin_cases k <;> simp [Q2, lf] <;> ring
  have e' (τ : ℝ) : mon2 a b c d (x + τ • (v1 • ax k, v2 • ax k)) = mon2 a b c d x := by
    rcases hk with rfl | ⟨rfl, rfl, rfl, rfl⟩ <;> simp [mon2, wq]
  simp only [e, e']
  --> ⊢ HasDerivAt (fun t_1 => mon2 a b c d x * ↑(rexp (-(Q2 A B C s t x + t_1 * (2 * lf s t l1 l2 k x) + t_1 ^ 2 * (v1 * l1 + v2 * l2))))) … 0
  exact ((hasDeriv_quad _ _ _).fun_neg.exp.ofReal_comp.const_mul _).congr_deriv (by simp; /-> ⊢ mon2 a b c d x * (Complex.exp (-↑(Q2 A B C s t x)) * (2 * ↑(lf s t l1 l2 k x))) = 2 * ↑(lf s t l1 l2 k x) * (mon2 a b c d x * Complex.exp (-↑(Q2 A B C s t x))) -/ ring)
lemma mom2 {A B C D : ℝ} (h : Ok A B C) (hD : A * B - C * C = D) (s t l1 l2 k1 k2 α β : ℝ) (k : Fin 3) {a b c d : ℕ}
    (hk : k = 2 ∨ (a = 0 ∧ b = 0 ∧ c = 0 ∧ d = 0)) {S : ℂ} (hS : HI (fun x => mon2 a b c d x * exp (-Q2 A B C s t x)) S) :
    HI (fun x => ((lf s t l1 l2 k x + α) * (lf s t k1 k2 k x + β) : ℝ) * (mon2 a b c d x * exp (-Q2 A B C s t x)))
      ((qf A B C k1 k2 l1 l2 / D / 2 + α * β : ℝ) * S) :=
  ((((stein2 h hD s t l1 l2 k a b c d hk (p := fun x => lf s t k1 k2 k x + β) (p' := fun _ => qf A B C k1 k2 l1 l2 / D)
    (by unfold lf; tame) (.const _) fun v hv x => by simp only [hv]; exact ((hasDeriv_lin _ _).add_const β).congr_deriv (by simp)).mul (-1 / 2)).add
    ((stein2 h hD s t k1 k2 k a b c d hk (p := fun _ => α) (p' := fun _ => 0) (.const _) (.const _) fun _ _ _ => hasDerivAt_const _ _).mul (-1 / 2))).add
    (hS.mul (qf A B C k1 k2 l1 l2 / D / 2 + α * β : ℝ))).congr (fun x => by push_cast; ring) (by ring)
lemma mom_sq {A B C D : ℝ} (h : Ok A B C) (hD : A * B - C * C = D) {s t : ℝ} {S : ℂ}
    (hS : HI (fun x => mon2 0 0 0 0 x * exp (-Q2 A B C s t x)) S) (l1 l2 d : ℝ) :
    HI (fun x => sqf s t l1 l2 d x * (mon2 0 0 0 0 x * exp (-Q2 A B C s t x))) ((3 / 2 * (qf A B C l1 l2 l1 l2 / D) + d ^ 2 : ℝ) * S) :=
  have m (k α) := mom2 h hD s t l1 l2 l1 l2 α α k (.inr (by simp)) hS
  (((m 0 0).add (m 1 0)).add (m 2 d)).congr (fun x => by unfold sqf; push_cast; ring) (by push_cast; /-> ⊢ (↑(qf A B C l1 l2 l1 l2) / ↑D / 2 + 0 * 0) * S + (↑(qf A B C l1 l2 l1 l2) / ↑D / 2 + 0 * 0) * S + (↑(qf A B C l1 l2 l1 l2) / ↑D / 2 + ↑d * ↑d) * S = (3 / 2 * (↑(qf A B C l1 l2 l1 l2) / ↑D) + ↑d ^ 2) * S -/ ring)
lemma mom_sq2 {A B C D : ℝ} (h : Ok A B C) (hD : A * B - C * C = D) {s t : ℝ} {S : ℂ}
    (hS : HI (fun x => mon2 0 0 0 0 x * exp (-Q2 A B C s t x)) S) (k1 k2 e l1 l2 d : ℝ) :
    HI (fun x => sqf s t k1 k2 e x * sqf s t l1 l2 d x * (mon2 0 0 0 0 x * exp (-Q2 A B C s t x)))
      (((3 / 2 * (qf A B C k1 k2 k1 k2 / D) + e ^ 2) * (3 / 2 * (qf A B C l1 l2 l1 l2 / D) + d ^ 2) +
        cov (qf A B C k1 k2 l1 l2 / D) (e * d) / 4 : ℝ) * S) := by
  have m (k) := ((stein2 h hD s t l1 l2 k 0 0 0 0 (.inr (by simp)) (p := fun x => (lf s t l1 l2 k x + 2 * zc d k) * sqf s t k1 k2 e x)
    (p' := fun x => qf A B C l1 l2 l1 l2 / D * sqf s t k1 k2 e x + 2 * (qf A B C k1 k2 l1 l2 / D) * ((lf s t l1 l2 k x + 2 * zc d k) * (lf s t k1 k2 k x + zc e k)))
    (by unfold sqf lf; tame) (by unfold sqf lf; tame) fun v hv x => by
      --> k : Fin 3;  v : X2
      --> hv : ∀ (k1 k2 : ℝ) (j : Fin 3) (x : X2) (τ : ℝ), lf s t k1 k2 j (x + τ • v) = lf s t k1 k2 j x + τ * ((ax k).ofLp j * (qf A B C k1 k2 l1 l2 / D))
      --> x : X2
      --> ⊢ HasDerivAt (fun τ => (lf s t l1 l2 k (x + τ • v) + 2 * (zc d).ofLp k) * sqf s t k1 k2 e (x + τ • v)) (qf A B C l1 l2 l1 l2 / D * sqf s t k1 k2 e x + 2 * (qf A B C k1 k2 l1 l2 / D) * ((lf s t l1 l2 k x + 2 * (zc d).ofLp k) * (lf s t k1 k2 k x + (zc e).ofLp k))) 0
      simp only [sqf, hv]
      refine (((hasDeriv_lin _ _).add_const _).fun_mul ((((hasDeriv_lin _ _).fun_pow 2).fun_add ((hasDeriv_lin _ _).fun_pow 2)).fun_add
        (((hasDeriv_lin _ _).add_const e).fun_pow 2))).congr_deriv ?_
      fin_cases k <;> simp <;> ring).mul (-1 / 2)).add
    ((mom2 h hD s t l1 l2 k1 k2 (2 * zc d k) (zc e k) k (.inr (by simp)) hS).mul (qf A B C k1 k2 l1 l2 / D))
  refine ((((m 0).add (m 1)).add (m 2)).add ((mom_sq h hD hS k1 k2 e).mul (3 / 2 * (qf A B C l1 l2 l1 l2 / D) + d ^ 2))).congr (fun x => ?_) ?_
  --> x : X2  ⊢ (long)
  · generalize sqf s t k1 k2 e x = H; simp only [zc0, zc1, zc2, sqf]; push_cast; /-> H : ℝ  ⊢ (long) -/ ring
  · simp only [zc0, zc1, zc2, cov]; push_cast; ring

lemma el2_spec {a b c d e f : ℝ} (h : Ok a b c) (k : Ok d e f) (s t u v l z : ℝ) :
    IP (g2 a b c s t) (g2 d e f u v) = (π ^ 3 * el2 0 l z a b c s t d e f u v : ℝ) ∧
    IP (tg2 a b c s t) (g2 d e f u v) = (π ^ 3 * el2 1 l z a b c s t d e f u v : ℝ) ∧
    IP (tg2 a b c s t) (tg2 d e f u v) = (π ^ 3 * el2 2 l z a b c s t d e f u v : ℝ) ∧
    ∀ P : Pot X2, (∀ x, P.r x ^ 2 = Q2 1 (l ^ 2) l z 0 x) → ∀ o,
      (P.op o).ip (g2 a b c s t) (g2 d e f u v) = (π ^ 3 * el2 (o + 3) l z a b c s t d e f u v : ℝ) := by
  have ok := h.add k
  --> ok : Ok (a + d) (b + e) (c + f)
  unfold el2; dsimp only
  generalize hD : (a + d) * (b + e) - (c + f) * (c + f) = D
  --> D : ℝ;  hD : (a + d) * (b + e) - (c + f) * (c + f) = D  ⊢ (long)
  obtain ⟨e1, e2⟩ := solve2 hD (hD ▸ ok.2.2) (d * (u - s) + f * (v - t)) (f * (u - s) + e * (v - t))
  --> e1 : (a + d) * (((b + e) * (d * (u - s) + f * (v - t)) - (c + f) * (f * (u - s) + e * (v - t))) / D) + (c + f) * (((a + d) * (f * (u - s) + e * (v - t)) - (c + f) * (d * (u - s) + f * (v - t))) / D) = d * (u - s) + f * (v - t)
  --> e2 : (c + f) * (((b + e) * (d * (u - s) + f * (v - t)) - (c + f) * (f * (u - s) + e * (v - t))) / D) + (b + e) * (((a + d) * (f * (u - s) + e * (v - t)) - (c + f) * (d * (u - s) + f * (v - t))) / D) = f * (u - s) + e * (v - t)
  --> ⊢ (long)
  generalize ((b + e) * (d * (u - s) + f * (v - t)) - (c + f) * (f * (u - s) + e * (v - t))) / D = m1 at *
  --> m1 : ℝ;  e1 : (a + d) * m1 + … = d * (u - s) + f * (v - t)
  --> e2 : (c + f) * m1 + … = f * (u - s) + e * (v - t)  ⊢ (long)
  generalize ((a + d) * (f * (u - s) + e * (v - t)) - (c + f) * (d * (u - s) + f * (v - t))) / D = m2 at *
  --> m2 : ℝ;  e1 : (a + d) * m1 + (c + f) * m2 = d * (u - s) + f * (v - t)
  --> e2 : (c + f) * m1 + (b + e) * m2 = f * (u - s) + e * (v - t)  ⊢ (long)
  have q := Q2_sum e1 e2
  --> q : ∀ (x : X2), Q2 a b c s t x + Q2 d e f u v x = (a * m1 + c * m2) * (u - s) + (c * m1 + b * m2) * (v - t) + Q2 (a + d) (b + e) (c + f) (s + m1) (t + m2) x
  --> ⊢ (long)
  generalize (a * m1 + c * m2) * (u - s) + (c * m1 + b * m2) * (v - t) = K at *
  --> K : ℝ
  --> q : ∀ (x : X2), Q2 a b c s t x + Q2 d e f u v x = K + Q2 (a + d) (b + e) (c + f) (s + m1) (t + m2) x
  --> ⊢ (long)
  have s1 (x) : sqf s t a c 0 x = sqf (s + m1) (t + m2) a c (a * m1 + c * m2) x := by simp [sqf, lf]; /-> ⊢ (a * (x.1.ofLp 2 - s) + c * (x.2.ofLp 2 - t)) ^ 2 = (a * (x.1.ofLp 2 - (s + m1)) + c * (x.2.ofLp 2 - (t + m2)) + (a * m1 + c * m2)) ^ 2 -/ ring
  have s2 (x) : sqf s t c b 0 x = sqf (s + m1) (t + m2) c b (c * m1 + b * m2) x := by simp [sqf, lf]; /-> ⊢ (c * (x.1.ofLp 2 - s) + b * (x.2.ofLp 2 - t)) ^ 2 = (c * (x.1.ofLp 2 - (s + m1)) + b * (x.2.ofLp 2 - (t + m2)) + (c * m1 + b * m2)) ^ 2 -/ ring
  have s3 (x) : sqf u v d f 0 x = sqf (s + m1) (t + m2) d f (-(a * m1 + c * m2)) x := by
    simp only [sqf, lf, zc0, zc1, zc2]; congr 2; /-> ⊢ d * (x.1.ofLp 2 - u) + f * (x.2.ofLp 2 - v) + 0 = d * (x.1.ofLp 2 - (s + m1)) + f * (x.2.ofLp 2 - (t + m2)) + -(a * m1 + c * m2) -/ linear_combination e1
  have s4 (x) : sqf u v f e 0 x = sqf (s + m1) (t + m2) f e (-(c * m1 + b * m2)) x := by
    simp only [sqf, lf, zc0, zc1, zc2]; congr 2; /-> ⊢ f * (x.1.ofLp 2 - u) + e * (x.2.ofLp 2 - v) + 0 = f * (x.1.ofLp 2 - (s + m1)) + e * (x.2.ofLp 2 - (t + m2)) + -(c * m1 + b * m2) -/ linear_combination e2
  clear e1 e2
  generalize a * m1 + c * m2 = y1 at *; generalize c * m1 + b * m2 = y2 at *
  --> y1 : ℝ;  s1 : ∀ (x : X2), sqf s t a c 0 x = sqf (s + m1) (t + m2) a c y1 x
  --> s3 : ∀ (x : X2), sqf u v d f 0 x = sqf (s + m1) (t + m2) d f (-y1) x;  y2 : ℝ
  --> s2 : ∀ (x : X2), sqf s t c b 0 x = sqf (s + m1) (t + m2) c b y2 x
  --> s4 : ∀ (x : X2), sqf u v f e 0 x = sqf (s + m1) (t + m2) f e (-y2) x  ⊢ (long)
  generalize s + m1 = s' at *; generalize t + m2 = t' at *
  --> s' t' : ℝ;  q : ∀ (x : X2), Q2 a b c s t x + Q2 d e f u v x = K + Q2 (a + d) (b + e) (c + f) s' t' x
  --> s1 : ∀ (x : X2), sqf s t a c 0 x = sqf s' t' a c y1 x
  --> s3 : ∀ (x : X2), sqf u v d f 0 x = sqf s' t' d f (-y1) x
  --> s2 : ∀ (x : X2), sqf s t c b 0 x = sqf s' t' c b y2 x
  --> s4 : ∀ (x : X2), sqf u v f e 0 x = sqf s' t' f e (-y2) x  ⊢ (long)
  have pr (x) : conj (g2 a b c s t x) * g2 d e f u v x = exp (-K) * (mon2 0 0 0 0 x * exp (-Q2 (a + d) (b + e) (c + f) s' t' x)) := by
    rw [g2_ap h, g2_ap k, Complex.conj_ofReal, cexp_mul, q, ← cexp_mul]; /-> ⊢ ↑(rexp (-K)) * … = ↑(rexp (-K)) * (mon2 0 0 0 0 x * ↑(rexp (-Q2 (a + d) (b + e) (c + f) s' t' x))) -/ simp [mon2]
  have w0 (x y z) : wk 0 0 0 0 x y z = 1 := by simp [wk]
  have S := gauss2 ok s' t' (a := 0) (b := 0) (c := 0) (d := 0) (by simp) hD
  --> S : HI (fun x => mon2 0 0 0 0 x * ↑(rexp (-Q2 (a + d) (b + e) (c + f) s' t' x))) ↑(π ^ 3 / (D * √D) * wk 0 0 0 0 (1 / D) (-(c + f) / D) ((b + e) / D))
  --> ⊢ (long)
  rw [w0] at S
  --> S : HI (fun x => mon2 0 0 0 0 x * ↑(rexp (-Q2 (a + d) (b + e) (c + f) s' t' x))) ↑(π ^ 3 / (D * √D) * 1)
  --> ⊢ (long)
  have M := mom_sq ok hD S
  --> M : ∀ (l1 l2 d_1 : ℝ), HI (fun x => ↑(sqf s' t' l1 l2 d_1 x) * (mon2 0 0 0 0 x * ↑(rexp (-Q2 (a + d) (b + e) (c + f) s' t' x)))) (↑(3 / 2 * (qf (a + d) (b + e) (c + f) l1 l2 l1 l2 / D) + d_1 ^ 2) * ↑(π ^ 3 / (D * √D) * 1))
  --> ⊢ (long)
  have M2 := mom_sq2 ok hD S
  --> M2 : ∀ (k1 k2 e_1 l1 l2 d_1 : ℝ), HI (fun x => ↑(sqf s' t' k1 k2 e_1 x) * ↑(sqf s' t' l1 l2 d_1 x) * (mon2 0 0 0 0 x * ↑(rexp (-Q2 (a + d) (b + e) (c + f) s' t' x)))) (↑((3 / 2 * (qf (a + d) (b + e) (c + f) k1 k2 k1 k2 / D) + e_1 ^ 2) * (3 / 2 * (qf (a + d) (b + e) (c + f) l1 l2 l1 l2 / D) + d_1 ^ 2) + cov (qf (a + d) (b + e) (c + f) k1 k2 l1 l2 / D) (e_1 * d_1) / 4) * ↑(π ^ 3 / (D * √D) * 1))
  --> ⊢ (long)
  have Ma := (M a c y1).add (M c b y2)
  --> Ma : HI (fun t => ↑(sqf s' t' a c y1 t) * (mon2 0 0 0 0 t * ↑(rexp (-Q2 (a + d) (b + e) (c + f) s' t' t))) + ↑(sqf s' t' c b y2 t) * (mon2 0 0 0 0 t * ↑(rexp (-Q2 (a + d) (b + e) (c + f) s' t' t)))) (↑(3 / 2 * (qf (a + d) (b + e) (c + f) a c a c / D) + y1 ^ 2) * ↑(π ^ 3 / (D * √D) * 1) + ↑(3 / 2 * (qf (a + d) (b + e) (c + f) c b c b / D) + y2 ^ 2) * ↑(π ^ 3 / (D * √D) * 1))
  --> ⊢ (long)
  refine ⟨?_, ?_, ?_, fun P hP o => ?_⟩
  · rw [IP_eq]; exact ((S.mul (exp (-K))).congr (fun x => (pr x).symm) (by simp; ring)).2
  · rw [IP_eq]; refine ((((S.mul (3 * (a + b))).add (Ma.mul (-2))).mul (exp (-K))).congr (fun x => ?_) ?_).2
    --> x : X2
    --> ⊢ ↑(rexp (-K)) * (3 * (↑a + ↑b) * (mon2 0 0 0 0 x * ↑(rexp (-Q2 (a + d) (b + e) (c + f) s' t' x))) + -2 * (↑(sqf s' t' a c y1 x) * (mon2 0 0 0 0 x * ↑(rexp (-Q2 (a + d) (b + e) (c + f) s' t' x))) + ↑(sqf s' t' c b y2 x) * (mon2 0 0 0 0 x * ↑(rexp (-Q2 (a + d) (b + e) (c + f) s' t' x))))) = (starRingEnd ℂ) ((tg2 a b c s t).f x) * (g2 d e f u v).f x
    · simp only [tg2, mulT_ap, map_mul, Complex.conj_ofReal, mul_assoc, pr, s1, s2]; push_cast; ring
    · simp [kin1]; ring
  · rw [IP_eq]; refine ((((((S.mul (9 * (a + b) * (d + e))).add (Ma.mul (-6 * (d + e)))).add (((M d f (-y1)).add (M f e (-y2))).mul (-6 * (a + b)))).add
      (((((M2 a c y1 d f (-y1)).add (M2 a c y1 f e (-y2))).add (M2 c b y2 d f (-y1))).add (M2 c b y2 f e (-y2))).mul 4)).mul (exp (-K))).congr (fun x => ?_) ?_).2
    --> x : X2  ⊢ (long)
    · simp only [tg2, mulT_ap, map_mul, Complex.conj_ofReal, mul_mul_mul_comm _ (conj (g2 a b c s t x)), pr, s1, s2, s3, s4]; push_cast; ring
    · simp [kin1]; ring
  --> P : Pot X2;  hP : ∀ (x : X2), P.r x ^ 2 = Q2 1 (l ^ 2) l z 0 x;  o : ℕ  ⊢ (long)
  · simp only [Wt.ip, pr, mul_left_comm _ (exp (-K) : ℂ), integral_const_mul]
    rw [gauss2_pot P hP o ok s' t' (by simp) hD rfl (by simpa only [w0, pow_zero] using Rep.pow o 0 _), ← Complex.ofReal_mul]
    congr 1; simp [pot0, btop_eq, bop]; split_ifs <;> ring

lemma pr2_spec {a b c d e : ℝ} (h : Ok a b c) (hd : 0 < d) (he : 0 < e) (s t u v : ℝ) (l l' : ℕ) :
    IP (g1 l d d u ⊠ g1 l' e e v) (g2 a b c s t) = (dl (l + l') 64 * ((mg l).factorial * π ^ 3 * pr2 0 (mg l) a b c s t d e u v) : ℝ) ∧
    IP (tg1 l d d u ⊠ g1 l' e e v) (g2 a b c s t) = (dl (l + l') 64 * ((mg l).factorial * π ^ 3 * pr2 1 (mg l) a b c s t d e u v) : ℝ) := by
  have ok := h.add' (f := 0) hd.le he.le (by nlinarith)
  --> ok : Ok (a + d) (b + e) (c + 0)
  rw [add_zero] at ok
  --> ok : Ok (a + d) (b + e) c
  unfold pr2; dsimp only
  generalize hD : (a + d) * (b + e) - c * c = D
  --> D : ℝ;  hD : (a + d) * (b + e) - c * c = D  ⊢ (long)
  obtain ⟨e1, e2⟩ := solve2 hD (hD ▸ ok.2.2) (d * (u - s)) (e * (v - t))
  --> e1 : (a + d) * (((b + e) * (d * (u - s)) - c * (e * (v - t))) / D) + c * (((a + d) * (e * (v - t)) - c * (d * (u - s))) / D) = d * (u - s)
  --> e2 : c * (((b + e) * (d * (u - s)) - c * (e * (v - t))) / D) + (b + e) * (((a + d) * (e * (v - t)) - c * (d * (u - s))) / D) = e * (v - t)
  --> ⊢ (long)
  have ex : ((c * (u - s) + b * (v - t)) * (c * (d * (u - s)) - (a + d) * (e * (v - t))) - (a * (u - s) + c * (v - t)) * ((b + e) * (d * (u - s)) - c * (e * (v - t)))) / D =
      -((a * (((b + e) * (d * (u - s)) - c * (e * (v - t))) / D) + c * (((a + d) * (e * (v - t)) - c * (d * (u - s))) / D)) * (u - s) +
        (c * (((b + e) * (d * (u - s)) - c * (e * (v - t))) / D) + b * (((a + d) * (e * (v - t)) - c * (d * (u - s))) / D)) * (v - t)) := by ring
  rw [ex, mul_div_assoc d (_ - _)]; clear ex
  generalize ((b + e) * (d * (u - s)) - c * (e * (v - t))) / D = m1 at *
  --> m1 : ℝ;  e1 : (a + d) * m1 + c * (((a + d) * (e * (v - t)) - c * (d * (u - s))) / D) = d * (u - s)
  --> e2 : c * m1 + (b + e) * (((a + d) * (e * (v - t)) - c * (d * (u - s))) / D) = e * (v - t)  ⊢ (long)
  generalize ((a + d) * (e * (v - t)) - c * (d * (u - s))) / D = m2 at *
  --> m2 : ℝ;  e1 : (a + d) * m1 + c * m2 = d * (u - s);  e2 : c * m1 + (b + e) * m2 = e * (v - t)
  --> ⊢ (long)
  have q := Q2_sum (a := a) (b := b) (c := c) (s := s) (t := t) (d := d) (e := e) (f := 0) (u := u) (v := v) (m1 := m1) (m2 := m2)
    (by linear_combination e1) (by linear_combination e2)
  --> q : ∀ (x : X2), Q2 a b c s t x + Q2 d e 0 u v x = (a * m1 + c * m2) * (u - s) + (c * m1 + b * m2) * (v - t) + Q2 (a + d) (b + e) (c + 0) (s + m1) (t + m2) x
  --> ⊢ (long)
  rw [add_zero] at q
  --> q : ∀ (x : X2), Q2 a b c s t x + Q2 d e 0 u v x = … + Q2 (a + d) (b + e) c (s + m1) (t + m2) x
  --> ⊢ (long)
  generalize (a * m1 + c * m2) * (u - s) + (c * m1 + b * m2) * (v - t) = K at *
  --> K : ℝ;  q : ∀ (x : X2), Q2 a b c s t x + Q2 d e 0 u v x = K + Q2 (a + d) (b + e) c (s + m1) (t + m2) x
  --> ⊢ (long)
  have pr (x : X2) : conj (g1 l d d u x.1) * (conj (g1 l' e e v x.2) * g2 a b c s t x) =
      exp (-K) * (mon2 (32 - l) (l - 32) (32 - l') (l' - 32) x * exp (-Q2 (a + d) (b + e) c (s + m1) (t + m2) x)) := by
    rw [mul_left_comm (exp (-K) : ℂ), cexp_mul, ← q, show Q2 d e 0 u v x = Q1 d d u x.1 + Q1 e e v x.2 by unfold Q2 Q1; /-> ⊢ d * (x.1.ofLp 0 ^ 2 + x.1.ofLp 1 ^ 2 + (x.1.ofLp 2 - u) ^ 2) + e * (x.2.ofLp 0 ^ 2 + x.2.ofLp 1 ^ 2 + (x.2.ofLp 2 - v) ^ 2) + 2 * 0 * (x.1.ofLp 0 * x.2.ofLp 0 + x.1.ofLp 1 * x.2.ofLp 1 + (x.1.ofLp 2 - u) * (x.2.ofLp 2 - v)) = d * (x.1.ofLp 0 ^ 2 + x.1.ofLp 1 ^ 2) + d * (x.1.ofLp 2 - u) ^ 2 + (e * (x.2.ofLp 0 ^ 2 + x.2.ofLp 1 ^ 2) + e * (x.2.ofLp 2 - v) ^ 2) -/ ring]
    --> ⊢ … = … * ↑(rexp (-(Q2 a b c s t x + (Q1 d d u x.1 + Q1 e e v x.2))))
    simp only [← cexp_mul, g2_ap h, g1_ap hd hd, g1_ap he he, map_mul, Complex.conj_ofReal, mono, mon2, map_pow, Complex.conj_conj]; /-> ⊢ (starRingEnd ℂ) (wq x.1) ^ (l - 32) * wq x.1 ^ (32 - l) * ↑(rexp (-Q1 d d u x.1)) * ((starRingEnd ℂ) (wq x.2) ^ (l' - 32) * wq x.2 ^ (32 - l') * ↑(rexp (-Q1 e e v x.2)) * ↑(rexp (-Q2 a b c s t x))) = wq x.1 ^ (32 - l) * (starRingEnd ℂ) (wq x.1) ^ (l - 32) * (wq x.2 ^ (32 - l') * (starRingEnd ℂ) (wq x.2) ^ (l' - 32)) * (↑(rexp (-Q2 a b c s t x)) * (↑(rexp (-Q1 d d u x.1)) * ↑(rexp (-Q1 e e v x.2)))) -/ ring
  have w (j : ℕ) (x y z) : wk (32 - l + j) (l - 32 + j) (32 - l') (l' - 32) x y z = dl (l + l') 64 * ((mg l + j).factorial * y ^ mg l * z ^ j) := by
    by_cases e : l + l' = 64
    --> he : 0 < e✝;  ok : Ok (a + d) (b + e✝) c;  hD : (a + d) * (b + e✝) - c * c = D
    --> e2 : c * m1 + (b + e✝) * m2 = e✝ * (v - t)
    --> q : ∀ (x : X2), Q2 a b c s t x + Q2 d e✝ 0 u v x = K + Q2 (a + d) (b + e✝) c (s + m1) (t + m2) x
    --> pr : ∀ (x : X2), … * ((starRingEnd ℂ) ((g1 l' e✝ e✝ v).f x.2) * (g2 a b c s t).f x) = ↑(rexp (-K)) * (… * ↑(rexp (-Q2 (a + d) (b + e✝) c (s + m1) (t + m2) x)))
    --> e : l + l' = 64
    · rw [wk, dl, if_pos (by omega), e, dl_self, sum_eq_single 0]
      --> ⊢ 1 * (↑((32 - l').choose 0) * ↑((l' - 32).choose 0) * ↑(Nat.factorial 0) * ↑(32 - l + j + (32 - l' - 0)).factorial * (x ^ 0 * y ^ (32 - l' - 0 + (l' - 32 - 0)) * z ^ (32 - l + j - (l' - 32)))) = 1 * …
      · rw [show 32 - l + j + (32 - l' - 0) = mg l + j by unfold mg; omega, show 32 - l' - 0 + (l' - 32 - 0) = mg l by unfold mg; /-> ⊢ 32 - l' - 0 + (l' - 32 - 0) = l - 32 + (32 - l) -/ omega,
          show 32 - l + j - (l' - 32) = j by omega]; /-> ⊢ 1 * (… * ↑(mg l + j).factorial * (x ^ 0 * y ^ mg l * z ^ j)) = … -/ simp [mul_assoc]
      --> ⊢ ∀ b ∈ range (32 - l' + 1), b ≠ 0 → ↑((32 - l').choose b) * ↑((l' - 32).choose b) * ↑b.factorial * ↑(32 - l + j + (32 - l' - b)).factorial * (x ^ b * y ^ (32 - l' - b + (l' - 32 - b)) * z ^ (32 - l + j - (l' - 32))) = 0
      · intro i hi h0; rw [Nat.choose_eq_zero_of_lt (n := l' - 32) (by have := mem_range.1 hi; omega)]; /-> i : ℕ;  hi : i ∈ range (32 - l' + 1);  h0 : i ≠ 0  ⊢ ↑((32 - l').choose i) * ↑0 * ↑i.factorial * ↑(32 - l + j + (32 - l' - i)).factorial * (x ^ i * y ^ (32 - l' - i + (l' - 32 - i)) * z ^ (32 - l + j - (l' - 32))) = 0 -/ simp
      --> ⊢ 0 ∉ range (32 - l' + 1) → ↑((32 - l').choose 0) * ↑((l' - 32).choose 0) * ↑(Nat.factorial 0) * ↑(32 - l + j + (32 - l' - 0)).factorial * (x ^ 0 * y ^ (32 - l' - 0 + (l' - 32 - 0)) * z ^ (32 - l + j - (l' - 32))) = 0
      · simp
    --> he : 0 < e✝;  ok : Ok (a + d) (b + e✝) c;  hD : (a + d) * (b + e✝) - c * c = D
    --> e2 : c * m1 + (b + e✝) * m2 = e✝ * (v - t)
    --> q : ∀ (x : X2), Q2 a b c s t x + Q2 d e✝ 0 u v x = K + Q2 (a + d) (b + e✝) c (s + m1) (t + m2) x
    --> pr : ∀ (x : X2), … * ((starRingEnd ℂ) ((g1 l' e✝ e✝ v).f x.2) * (g2 a b c s t).f x) = ↑(rexp (-K)) * (… * ↑(rexp (-Q2 (a + d) (b + e✝) c (s + m1) (t + m2) x)))
    --> e : ¬l + l' = 64
    · rw [wk, dl, if_neg (by omega)]; /-> ⊢ 0 * ∑ j_1 ∈ range (32 - l' + 1), ↑((32 - l').choose j_1) * ↑((l' - 32).choose j_1) * ↑j_1.factorial * ↑(32 - l + j + (32 - l' - j_1)).factorial * (x ^ j_1 * y ^ (32 - l' - j_1 + (l' - 32 - j_1)) * z ^ (32 - l + j - (l' - 32))) = … -/ simp [dl, e]
  have S (j : ℕ) := gauss2 ok (s + m1) (t + m2) (a := 32 - l + j) (b := l - 32 + j) (c := 32 - l') (d := l' - 32) (by omega) hD
  --> S : ∀ (j : ℕ), HI (fun x => mon2 (32 - l + j) (l - 32 + j) (32 - l') (l' - 32) x * ↑(rexp (-Q2 (a + d) (b + e) c (s + m1) (t + m2) x))) ↑(π ^ 3 / (D * √D) * wk (32 - l + j) (l - 32 + j) (32 - l') (l' - 32) (1 / D) (-c / D) ((b + e) / D))
  --> ⊢ (long)
  simp only [w] at S
  --> S : ∀ (j : ℕ), HI … ↑(π ^ 3 / (D * √D) * (dl (l + l') 64 * (↑(mg l + j).factorial * (-c / D) ^ mg l * ((b + e) / D) ^ j)))
  --> ⊢ (long)
  have S0 := S 0
  --> S0 : HI (fun x => mon2 (32 - l + 0) (l - 32 + 0) (32 - l') (l' - 32) x * ↑(rexp (-Q2 (a + d) (b + e) c (s + m1) (t + m2) x))) ↑(π ^ 3 / (D * √D) * (dl (l + l') 64 * (↑(mg l + 0).factorial * (-c / D) ^ mg l * ((b + e) / D) ^ 0)))
  --> ⊢ (long)
  simp only [add_zero] at S0
  --> S0 : HI (fun x => mon2 (32 - l) (l - 32) (32 - l') (l' - 32) x * …) ↑(π ^ 3 / (D * √D) * (dl (l + l') 64 * (↑(mg l).factorial * (-c / D) ^ mg l * ((b + e) / D) ^ 0)))
  --> ⊢ (long)
  have it (x y : ℝ) : (if mg l = 0 then x else x * y ^ mg l) = x * y ^ mg l := by split_ifs with h <;> simp [*]
  simp only [IP_eq, it]; constructor
  --> ⊢ ∫ (x : Space × Space), (starRingEnd ℂ) ((g1 l d d u ⊠ g1 l' e e v).f x) * (g2 a b c s t).f x = ↑(dl (l + l') 64 * (↑(mg l).factorial * π ^ 3 * if True then rexp (-K) / (D * √D) * (-c / D) ^ mg l else rexp (-K) / (D * √D) * (-c / D) ^ mg l * (d * ↑(2 * mg l + 3) * (1 - d * (b + e) / D) - 2 * (d * m1 - d * (u - s)) ^ 2)))
  · exact ((S0.mul (exp (-K))).congr (fun x => by simp only [tens_ap, map_mul, mul_assoc, pr]) (by simp; ring)).2
  --> ⊢ ∫ (x : Space × Space), (starRingEnd ℂ) ((tg1 l d d u ⊠ g1 l' e e v).f x) * (g2 a b c s t).f x = ↑(dl (l + l') 64 * (↑(mg l).factorial * π ^ 3 * if 1 = 0 then rexp (-K) / (D * √D) * (-c / D) ^ mg l else rexp (-K) / (D * √D) * (-c / D) ^ mg l * (d * ↑(2 * mg l + 3) * (1 - d * (b + e) / D) - 2 * (d * m1 - d * (u - s)) ^ 2)))
  · refine (((((S0.mul (d * (2 * mg l + 3))).add ((S 1).mul (-2 * d ^ 2))).add
      ((mom2 ok hD (s + m1) (t + m2) 1 0 1 0 (s + m1 - u) (s + m1 - u) 2 (.inl rfl) S0).mul (-2 * d ^ 2))).mul (exp (-K))).congr (fun x => ?_) ?_).2
    --> x : X2  ⊢ (long)
    · rw [show mon2 (32 - l + 1) (l - 32 + 1) (32 - l') (l' - 32) x = mon2 (32 - l) (l - 32) (32 - l') (l' - 32) x * (x.1 0 ^ 2 + x.1 1 ^ 2) by
        rw [← wq_mul]; unfold mon2; /-> ⊢ wq x.1 ^ (32 - l + 1) * (starRingEnd ℂ) (wq x.1) ^ (l - 32 + 1) * (wq x.2 ^ (32 - l') * (starRingEnd ℂ) (wq x.2) ^ (l' - 32)) = wq x.1 ^ (32 - l) * (starRingEnd ℂ) (wq x.1) ^ (l - 32) * (wq x.2 ^ (32 - l') * (starRingEnd ℂ) (wq x.2) ^ (l' - 32)) * (wq x.1 * (starRingEnd ℂ) (wq x.1)) -/ ring]
      simp only [tens_ap, tg1, mulT_ap, map_mul, Complex.conj_ofReal, mul_assoc, pr, lf, zc2]; push_cast; ring
    · generalize (-c / D) ^ mg l = Y; simp [qf, Nat.factorial_succ]; /-> Y : ℝ  ⊢ (long) -/ ring

def shear : X2 ≃L[ℝ] X2 := invol (fun x => (x.2 - x.1, x.2))
  ⟨fun _ _ => by simp; abel, fun _ _ => by simp [smul_sub]⟩ (fun _ => by simp)
@[simp] lemma shear_ap (x) : shear x = (x.2 - x.1, x.2) := rfl
lemma shear_mp : MeasurePreserving shear := invol_mp _ _ _
def Pee : Pot X2 := ⟨fun x => ‖x.1 - x.2‖, by
  --> ⊢ Tame fun x => ↑‖x.1 - x.2‖
  simpa using Tame.dist (ContinuousLinearMap.fst ℝ Space Space - ContinuousLinearMap.snd ℝ Space Space) (0 : Space),
  (cou 0).fst.comp shear shear_mp, fun x => by simp [norm_sub_rev],
  (shear_mp.quasiMeasurePreserving.ae ((pot1 0).fst (F := Space)).ne).mono fun x h => by
    --> ⊢ 0 < ‖x.1 - x.2‖
    change 0 < ‖x.2 - x.1 - 0‖ at h; rwa [sub_zero, norm_sub_rev] at h⟩
lemma Pee_sq (x) : Pee.r x ^ 2 = Q2 1 ((-1) ^ 2) (-1) 0 0 x := by simp [Pee, nsq, Q2]; /-> ⊢ (x.1.ofLp 0 - x.2.ofLp 0) ^ 2 + (x.1.ofLp 1 - x.2.ofLp 1) ^ 2 + (x.1.ofLp 2 - x.2.ofLp 2) ^ 2 = x.1.ofLp 0 ^ 2 + x.1.ofLp 1 ^ 2 + x.1.ofLp 2 ^ 2 + (x.2.ofLp 0 ^ 2 + x.2.ofLp 1 ^ 2 + x.2.ofLp 2 ^ 2) + -(2 * (x.1.ofLp 0 * x.2.ofLp 0 + x.1.ofLp 1 * x.2.ofLp 1 + x.1.ofLp 2 * x.2.ofLp 2)) -/ ring
lemma Pen_sq (z x) : ((pot1 (zc z)).fst : Pot X2).r x ^ 2 = Q2 1 (0 ^ 2) 0 z 0 x := by simp [Pot.fst, pot1, nsq, Q2]
lemma Pee_sw (o f g) : (Pee.op o).ip (sw f) (sw g) = (Pee.op o).ip f g :=
  Wt.ip_pull _ _ _ Measure.measurePreserving_swap (fun x => by
    --> ⊢ (Pee.op o).w x = (Pee.op o).w ((ContinuousLinearEquiv.prodComm ℝ Space Space) x)
    unfold Pot.op; split_ifs
    --> h✝ : o = 0  ⊢ Pee.W.w x = Pee.W.w ((ContinuousLinearEquiv.prodComm ℝ Space Space) x)
    · rw [Pee.hW, Pee.hW]; /-> ⊢ (Pee.r x)⁻¹ = (Pee.r ((ContinuousLinearEquiv.prodComm ℝ Space Space) x))⁻¹ -/ exact congrArg _ (norm_sub_rev _ _)
    --> h✝ : ¬o = 0  ⊢ Pee.R.w x = Pee.R.w ((ContinuousLinearEquiv.prodComm ℝ Space Space) x)
    · exact norm_sub_rev _ _) f g
lemma eri_int (o : ℕ) {p q : ℝ} (hp : 0 < p) (hq : 0 < q) (s t : ℝ) {dm n1 n2 : ℕ} (h : n2 ≤ n1) :
    ∫ x, ((Pee.op o).w x : ℂ) * (mon2 (n1 + dm) n1 n2 (n2 + dm) x * exp (-Q2 p q 0 s t x)) =
      (π / p * √(π / p) * (π / q * √(π / q)) *
        eri0 o dm n1 n2 p q (p * q / (p + q) * (s - t) ^ 2) (btop (n1 + n2 + dm) (p * q / (p + q) * (s - t) ^ 2)) : ℝ) := by
  have ex : p * q / (p + q) * (s - t) ^ 2 = (s + -1 * t - 0) ^ 2 / ((p + q) / (p * q)) := by field_simp; /-> ⊢ (s - t) ^ 2 = (s + -t - 0) ^ 2 -/ ring
  rw [ex, btop_eq]
  --> ⊢ … = ↑(… * eri0 o dm n1 n2 p q ((s + -1 * t - 0) ^ 2 / ((p + q) / (p * q))) (boys (n1 + n2 + dm) ((s + -1 * t - 0) ^ 2 / ((p + q) / (p * q)))))
  have {v} := gauss2_pot (v := v) Pee Pee_sq o (A := p) (B := q) (C := 0) ⟨hp, hq, by nlinarith⟩ s t (a := n1 + dm) (b := n1) (c := n2) (d := n2 + dm)
    (by omega) (D := p * q) (σ := (p + q) / (p * q))
  generalize (s + -1 * t - 0) ^ 2 / ((p + q) / (p * q)) = x at this ⊢
  --> x : ℝ  ⊢ … = ↑(… * eri0 o dm n1 n2 p q x (boys (n1 + n2 + dm) x))
  have r := Rep.sum (range (n2 + 1)) fun j _ => (Rep.sum (range (j + 1)) fun i _ => Rep.sum (range (n1 - n2 + 1)) fun l _ =>
    (Rep.pow o (2 * (n2 - j) + dm + i + l) x).mul (j.choose i * (-1) ^ i * ((n1 - n2).choose l * (-q / (p + q)) ^ l))).mul
    (wick dm n1 n2 j / ((p + q) ^ (2 * (n2 - j) + dm) * (p * q) ^ j * p ^ (n1 - n2)))
  have rc {f g v} (h : Rep o x f v) (k : ∀ τ, f τ = g τ) : Rep o x g v := funext k ▸ h
  refine (this (by ring) (by simp [qf, add_comm]) (rc r fun τ => ?_)).trans ?_
  --> τ : ℝ  ⊢ (long)
  · rw [wk, dl, if_pos (by omega), one_mul]; refine sum_congr rfl fun j hj => ?_
    --> j : ℕ;  hj : j ∈ range (n2 + 1)  ⊢ (long)
    have hj := mem_range.1 hj
    --> hj : j < n2 + 1  ⊢ (long)
    rw [show n2 - j + (n2 + dm - j) = 2 * (n2 - j) + dm by omega, show n1 + dm - (n2 + dm) = n1 - n2 by omega,
      show -(0 * (1 - τ) + -1 * τ / ((p + q) / (p * q))) / (p * q) = τ / (p + q) by field_simp; /-> ⊢ -(0 * (1 - τ) * (p + q) + -(τ * p * q)) = τ * p * q -/ ring,
      show (q * (1 - τ) + (-1) ^ 2 * τ / ((p + q) / (p * q))) / (p * q) = (-q / (p + q) * τ + 1) / p by field_simp; /-> ⊢ (1 - τ) * (p + q) + τ * p = -(q * τ) + (p + q) -/ ring,
      show 1 - τ = -1 * τ + 1 by ring, wick]
    generalize -q / (p + q) = y; generalize 2 * (n2 - j) + dm = n; generalize p + q = S; generalize (-1 : ℝ) = z
    --> y : ℝ;  n : ℕ;  S z : ℝ  ⊢ (long)
    trans (n2.choose j * (n2 + dm).choose j * j.factorial * (n1 + dm + (n2 - j)).factorial : ℝ) / (S ^ n * (p * q) ^ j * p ^ (n1 - n2)) *
      ((z * τ + 1) ^ j * (y * τ + 1) ^ (n1 - n2) * τ ^ n)
    · congr 1; rw [add_pow, add_pow, sum_mul_sum]; simp only [sum_mul]; congr! 2; /-> a✝¹ : x✝¹ ∈ range (j + 1);  a✝ : x✝ ∈ range (n1 - n2 + 1)  ⊢ ↑(j.choose x✝¹) * z ^ x✝¹ * (↑((n1 - n2).choose x✝) * y ^ x✝) * τ ^ (n + x✝¹ + x✝) = (z * τ) ^ x✝¹ * 1 ^ (j - x✝¹) * ↑(j.choose x✝¹) * ((y * τ) ^ x✝ * 1 ^ (n1 - n2 - x✝) * ↑((n1 - n2).choose x✝)) * τ ^ n -/ ring
    --> ⊢ ↑(n2.choose j) * ↑((n2 + dm).choose j) * ↑j.factorial * ↑(n1 + dm + (n2 - j)).factorial / (S ^ n * (p * q) ^ j * p ^ (n1 - n2)) * ((z * τ + 1) ^ j * (y * τ + 1) ^ (n1 - n2) * τ ^ n) = ↑(n2.choose j) * ↑((n2 + dm).choose j) * ↑j.factorial * ↑(n1 + dm + (n2 - j)).factorial * (((z * τ + 1) / (p * q)) ^ j * (τ / S) ^ n * ((y * τ + 1) / p) ^ (n1 - n2))
    · simp only [div_pow]; /-> ⊢ … = … * ((z * τ + 1) ^ j / (p * q) ^ j * (τ ^ n / S ^ n) * ((y * τ + 1) ^ (n1 - n2) / p ^ (n1 - n2))) -/ ring
  --> ⊢ ↑(opre o ((p + q) / (p * q)) * (π ^ 3 / (p * q * √(p * q)) * ∑ i ∈ range (n2 + 1), wick dm n1 n2 i / ((p + q) ^ (2 * (n2 - i) + dm) * (p * q) ^ i * p ^ (n1 - n2)) * ∑ i_1 ∈ range (i + 1), ∑ i_2 ∈ range (n1 - n2 + 1), ↑(i.choose i_1) * (-1) ^ i_1 * (↑((n1 - n2).choose i_2) * (-q / (p + q)) ^ i_2) * bop o (2 * (n2 - i) + dm + i_1 + i_2) x (rexp (-x)) (boys (2 * (n2 - i) + dm + i_1 + i_2) x))) = …
  · congr 1; unfold eri0; dsimp only
    have e : π / p * √(π / p) * (π / q * √(π / q)) = π ^ 3 / (p * q * √(p * q)) := by
      rw [sqrt_div pi_pos.le, sqrt_div pi_pos.le, sqrt_mul hp.le]; field_simp; /-> ⊢ √π ^ 2 = π -/ exact sq_sqrt pi_pos.le
    rw [e, mul_left_comm]; congr 2; refine sum_congr rfl fun j hj => ?_
    --> j : ℕ;  hj : j ∈ range (n2 + 1)  ⊢ (long)
    congr 1; refine sum_congr rfl fun i hi => sum_congr rfl fun l hl => ?_
    --> i : ℕ;  hi : i ∈ range (j + 1);  l : ℕ;  hl : l ∈ range (n1 - n2 + 1)  ⊢ (long)
    simp only [mem_range] at hi hj hl
    --> hi : i < j + 1;  hj : j < n2 + 1;  hl : l < n1 - n2 + 1  ⊢ (long)
    have b (n) (h : n ≤ n1 + n2 + dm) : bdown (n1 + n2 + dm - n) n x (exp (-x)) (boys (n1 + n2 + dm) x) = boys n x := by
      rw [← bdown_eq (n1 + n2 + dm - n) n, Nat.add_sub_cancel' h]
    rw [b _ (by omega), b _ (by omega)]; split_ifs with k
    --> k : i + l = 0
    --> ⊢ ↑(j.choose i) * (-1) ^ i * (↑((n1 - n2).choose l) * (-q / (p + q)) ^ l) * bop o (2 * (n2 - j) + dm + i + l) x (rexp (-x)) (boys (2 * (n2 - j) + dm + i + l) x) = bop o (2 * (n2 - j) + dm) x (rexp (-x)) (boys (2 * (n2 - j) + dm) x)
    · obtain ⟨rfl, rfl⟩ := Nat.add_eq_zero_iff.1 k; /-> hi : 0 < j + 1;  hl : 0 < n1 - n2 + 1;  k : 0 + 0 = 0  ⊢ ↑(j.choose 0) * (-1) ^ 0 * (↑((n1 - n2).choose 0) * (-q / (p + q)) ^ 0) * bop o (2 * (n2 - j) + dm + 0 + 0) x (rexp (-x)) (boys (2 * (n2 - j) + dm + 0 + 0) x) = … -/ simp
    --> k : ¬i + l = 0
    --> ⊢ ↑(j.choose i) * (-1) ^ i * (↑((n1 - n2).choose l) * (-q / (p + q)) ^ l) * bop o (2 * (n2 - j) + dm + i + l) x (rexp (-x)) (boys (2 * (n2 - j) + dm + i + l) x) = ↑(j.choose i) * (-1) ^ i * (↑((n1 - n2).choose l) * (-q / (p + q)) ^ l) * bop o (2 * (n2 - j) + dm + i + l) x (rexp (-x)) (boys (2 * (n2 - j) + dm + i + l) x)
    · rfl
end QC
end

open MeasureTheory
noncomputable section
open Finset ComplexConjugate
set_option maxRecDepth 10000
set_option maxHeartbeats 600000
namespace QC
open Numerics Real FourierTransform
def FT (f : D Space) (ξ : Space) : ℂ := 𝓕 f.f ξ
def TT (ξ : Space) : ℝ := 2 * π ^ 2 * ‖ξ‖ ^ 2
lemma tame_char (ξ : Space) : Tame fun v : Space => Complex.exp ((-2 * π * inner ℝ v ξ : ℝ) * Complex.I) :=
  Tame.lin (by fun_prop) 0 1 le_rfl zero_le_one fun x => by rw [Complex.norm_exp_ofReal_mul_I]; /-> ⊢ 1 ≤ 0 * ‖x‖ + 1 -/ simp
lemma FT_eq (f ξ) : FT f ξ = ∫ v, Complex.exp ((-2 * π * inner ℝ v ξ : ℝ) * Complex.I) * f v := Real.fourier_eq' _ _
lemma FT_add (f g ξ) : FT (f + g) ξ = FT f ξ + FT g ξ := by
  simp only [FT_eq, D.add_ap, mul_add]; /-> ⊢ ∫ (v : Space), Complex.exp (↑(-2 * π * inner ℝ v ξ) * Complex.I) * f.f v + Complex.exp (↑(-2 * π * inner ℝ v ξ) * Complex.I) * g.f v = (∫ (v : Space), Complex.exp (↑(-2 * π * inner ℝ v ξ) * Complex.I) * f.f v) + ∫ (v : Space), Complex.exp (↑(-2 * π * inner ℝ v ξ) * Complex.I) * g.f v -/ exact integral_add ((tame_char ξ).dec f.2).int ((tame_char ξ).dec g.2).int
lemma FT_smul (a : ℝ) (f ξ) : FT (a • f) ξ = a • FT f ξ := by
  simp only [FT_eq, D.smul_ap, mul_left_comm _ (a : ℂ), integral_const_mul, Complex.real_smul]
lemma D.mem (f : D Space) : MemLp f.f 2 :=
  (memLp_two_iff_integrable_sq_norm f.cont.aestronglyMeasurable).2 (by simpa only [cx_self] using NN_integ f f)
lemma FT_ae (f : D Space) : ((𝓕 (f.mem.toLp _) : Lp ℂ 2 (volume : Measure Space)) : Space → ℂ) =ᵐ[volume] FT f := by
  have c : Continuous (FT f) := VectorFourier.fourierIntegral_continuous continuous_fourierChar continuous_inner f.2.int
  refine ae_eq_of_integral_contDiff_smul_eq ((Lp.memLp _).locallyIntegrable one_le_two) c.locallyIntegrable fun g h k => ?_
  --> g : Space → ℝ;  h : ContDiff ℝ (↑⊤) g;  k : HasCompactSupport g
  --> ⊢ ∫ (x : Space), g x • ↑↑(𝓕 (MemLp.toLp f.f ⋯)) x = ∫ (x : Space), g x • FT f x
  let G : SchwartzMap Space ℂ := (k.comp_left Complex.ofReal_zero).toSchwartzMap (Complex.ofRealCLM.contDiff.comp h)
  have := congrArg (· G) (Lp.fourier_toTemperedDistribution_eq (f.mem.toLp _))
  --> this : (𝓕 (Lp.toTemperedDistribution (MemLp.toLp f.f ⋯))) G = (Lp.toTemperedDistribution (𝓕 (MemLp.toLp f.f ⋯))) G
  simp only [TemperedDistribution.fourier_apply, Lp.toTemperedDistribution_apply] at this
  --> this : ∫ (x : Space), (𝓕 G) x • ↑↑(MemLp.toLp f.f ⋯) x = ∫ (x : Space), G x • ↑↑(𝓕 (MemLp.toLp f.f ⋯)) x
  refine this.symm.trans ?_
  --> ⊢ ∫ (x : Space), (𝓕 G) x • ↑↑(MemLp.toLp f.f ⋯) x = ∫ (x : Space), g x • FT f x
  have e := VectorFourier.integral_fourierIntegral_smul_eq_flip (L := innerₗ Space) continuous_fourierChar continuous_inner (G.integrable (μ := volume)) f.2.int
  --> e : ∫ (ξ : Space), VectorFourier.fourierIntegral 𝐞 volume (innerₗ Space) (⇑G) ξ • f.f ξ ∂volume = ∫ (x : Space), G x • VectorFourier.fourierIntegral 𝐞 volume (innerₗ Space).flip f.f x ∂volume
  rw [flip_innerₗ] at e
  --> e : … = ∫ (x : Space), G x • VectorFourier.fourierIntegral 𝐞 volume (innerₗ Space) f.f x ∂volume
  refine Eq.trans (integral_congr_ae ?_) e
  --> ⊢ (fun x => (𝓕 G) x • ↑↑(MemLp.toLp f.f ⋯) x) =ᵐ[volume] fun a => VectorFourier.fourierIntegral 𝐞 volume (innerₗ Space) (⇑G) a • f.f a
  filter_upwards [f.mem.coeFn_toLp] with x hx; rw [hx]; /-> x : Space;  hx : ↑↑(MemLp.toLp f.f ⋯) x = f.f x  ⊢ (𝓕 G) x • f.f x = VectorFourier.fourierIntegral 𝐞 volume (innerₗ Space) (⇑G) x • f.f x -/ rfl
lemma planch (f g : D Space) : Lift (fun ξ => PF.cx (FT f ξ) (FT g ξ)) (NN f g) := by
  have h (a b : Lp ℂ 2 (volume : Measure Space)) {f g : Space → ℂ} (h : a =ᵐ[volume] f) (k : b =ᵐ[volume] g) :
      Lift (fun x => PF.cx (f x) (g x)) (inner ℂ a b).re := by
    have e : (fun x => RCLike.re (inner ℂ (a x) (b x))) =ᵐ[volume] fun x => PF.cx (f x) (g x) := by
      filter_upwards [h, k] with x h k; rw [h, k, RCLike.inner_apply']; /-> x : Space;  h : ↑↑a x = f x;  k : ↑↑b x = g x  ⊢ RCLike.re ((starRingEnd ℂ) (f x) * g x) = PF.cx.f (f x) (g x) -/ rfl
    exact ⟨(L2.integrable_inner (𝕜 := ℂ) a b).re.congr e, by rw [← integral_congr_ae e, integral_re (L2.integrable_inner a b)]; /-> ⊢ RCLike.re (∫ (x : Space), inner ℂ (↑↑a x) (↑↑b x)) = (inner ℂ a b).re -/ rfl⟩
  have := h _ _ (FT_ae f) (FT_ae g)
  --> this : Lift (fun x => PF.cx.f (FT f x) (FT g x)) (inner ℂ (𝓕 (MemLp.toLp f.f ⋯)) (𝓕 (MemLp.toLp g.f ⋯))).re
  rwa [Lp.inner_fourier_eq, (h _ _ f.mem.coeFn_toLp g.mem.coeFn_toLp).eq (NN_lift f g) fun _ => rfl] at this
lemma planchT {u : D Space} (h : u ∈ Sm _) : Lift (fun ξ => TT ξ * PF.cx (FT u ξ) (FT u ξ)) (T1 u u) := by
  have d (v ξ) : FT (der v u) ξ = -((-2 * π * inner ℝ v ξ : ℝ) * Complex.I) * FT u ξ := by
    have a := (Tame.const ((-2 * π * inner ℝ v ξ : ℝ) * Complex.I)).dec ((tame_char ξ).dec u.2)
    --> a : Dec fun x => ↑(-2 * π * inner ℝ v ξ) * Complex.I * (Complex.exp (↑(-2 * π * inner ℝ x ξ) * Complex.I) * u.f x)
    have b := (tame_char ξ).dec (der v u).2
    --> b : Dec fun x => Complex.exp (↑(-2 * π * inner ℝ x ξ) * Complex.I) * ((der v) u).f x
    have := int_der ((tame_char ξ).dec u.2) (a.add b) v fun x => by
      --> x : Space
      --> ⊢ HasDerivAt (fun t => Complex.exp (↑(-2 * π * inner ℝ (x + t • v) ξ) * Complex.I) * u.f (x + t • v)) (↑(-2 * π * inner ℝ v ξ) * Complex.I * (Complex.exp (↑(-2 * π * inner ℝ x ξ) * Complex.I) * u.f x) + Complex.exp (↑(-2 * π * inner ℝ x ξ) * Complex.I) * ((der v) u).f x) 0
      simp only [inner_add_left, real_inner_smul_left]
      --> ⊢ HasDerivAt (fun t => Complex.exp (↑(-2 * π * (inner ℝ x ξ + t * inner ℝ v ξ)) * Complex.I) * u.f (x + t • v)) … 0
      exact ((((hasDeriv_lin _ _).const_mul _).ofReal_comp.mul_const _).cexp.fun_mul (der_spec h v x)).congr_deriv (by simp; /-> ⊢ Complex.exp (-(2 * ↑π * ↑(inner ℝ x ξ) * Complex.I)) * (2 * ↑π * ↑(inner ℝ v ξ) * Complex.I) * u.f x = 2 * ↑π * ↑(inner ℝ v ξ) * Complex.I * (Complex.exp (-(2 * ↑π * ↑(inner ℝ x ξ) * Complex.I)) * u.f x) -/ ring)
    --> this : ∫ (x : Space), ↑(-2 * π * inner ℝ v ξ) * Complex.I * (Complex.exp (↑(-2 * π * inner ℝ x ξ) * Complex.I) * u.f x) + Complex.exp (↑(-2 * π * inner ℝ x ξ) * Complex.I) * ((der v) u).f x = 0
    rw [integral_add a.int b.int, integral_const_mul, ← FT_eq, ← FT_eq] at this; /-> this : ↑(-2 * π * inner ℝ v ξ) * Complex.I * FT u ξ + FT ((der v) u) ξ = 0 -/ linear_combination this
  have := (Lift.sum univ fun k _ => planch (der (ax k) u) (der (ax k) u)).mul (1 / 2)
  --> this : Lift (fun y => 1 / 2 * ∑ i, PF.cx.f (FT ((der (ax i)) u) y) (FT ((der (ax i)) u) y)) (1 / 2 * ∑ i, NN.f ((der (ax i)) u) ((der (ax i)) u))
  rw [T1, kin_ap]; convert this using 2 with ξ
  --> ξ : Space
  --> ⊢ TT ξ * PF.cx.f (FT u ξ) (FT u ξ) = 1 / 2 * ∑ i, PF.cx.f (FT ((der (ax i)) u) ξ) (FT ((der (ax i)) u) ξ)
  simp [d, PF.cx_apply, TT, nsq, Fin.sum_univ_three, ax, EuclideanSpace.inner_single_left]; ring

def gk (s : ℝ) : D Space := kpre s • g1 32 s⁻¹ s⁻¹ 0
lemma gk_ap {s : ℝ} (h : 0 < s) (x) : gk s x = kpre s * exp (-(‖x‖ ^ 2 / s)) := by
  rw [gk, D.smul_ap, g1_ap (inv_pos.2 h) (inv_pos.2 h), show mono 32 x = 1 by simp [mono], one_mul, nsq, Q1]; congr 4; /-> ⊢ s⁻¹ * (x.ofLp 0 ^ 2 + x.ofLp 1 ^ 2) + s⁻¹ * (x.ofLp 2 - 0) ^ 2 = (x.ofLp 0 ^ 2 + x.ofLp 1 ^ 2 + x.ofLp 2 ^ 2) / s -/ ring
lemma dec_conv (f g : D Space) : Dec fun p : X2 => f (p.2 - p.1) * g p.1 :=
  (f ⊠ g).2.comp (g := fun p : X2 => (p.2 - p.1, p.1)) (by fun_prop) zero_le_two fun p => by
    --> ⊢ ‖p‖ ≤ 2 * ‖(p.2 - p.1, p.1)‖
    have := norm_le_insert' p.2 p.1
    --> this : ‖p.2‖ ≤ ‖p.1‖ + ‖p.2 - p.1‖
    simp only [Prod.norm_def]
    --> ⊢ max ‖p.1‖ ‖p.2‖ ≤ 2 * max ‖p.2 - p.1‖ ‖p.1‖
    apply max_le <;> linarith [le_max_left ‖p.2 - p.1‖ ‖p.1‖, le_max_right ‖p.2 - p.1‖ ‖p.1‖, norm_nonneg p.1]
def conv (f : D Space) : D Space →ₗ[ℝ] D Space where
  toFun u := ⟨fun x => ∫ y, f (x - y) * u y, (dec_conv f u).marg⟩
  map_add' u v := D.ext fun x => by
    --> ⊢ { f := fun x => ∫ (y : Space), f.f (x - y) * (u + v).f y, dec := ⋯ }.f x = ({ f := fun x => ∫ (y : Space), f.f (x - y) * u.f y, dec := ⋯ } + { f := fun x => ∫ (y : Space), f.f (x - y) * v.f y, dec := ⋯ }).f x
    simp only [D.add_ap, mul_add]; /-> ⊢ ∫ (y : Space), f.f (x - y) * u.f y + f.f (x - y) * v.f y = (∫ (y : Space), f.f (x - y) * u.f y) + ∫ (y : Space), f.f (x - y) * v.f y -/ exact integral_add (sl ⟨_, dec_conv f u⟩ x).2.int (sl ⟨_, dec_conv f v⟩ x).2.int
  map_smul' a u := D.ext fun x => by simp [mul_left_comm _ (a : ℂ), integral_const_mul]
/-- The heat flow. -/
def hk (s : ℝ) : D Space →ₗ[ℝ] D Space := if 0 < s then conv (gk s) else .id
@[simp] lemma hk_zero (u) : hk 0 u = u := by simp [hk]
lemma hk_ap {s : ℝ} (h : 0 < s) (u x) : hk s u x = ∫ y, gk s (x - y) * u y := by rw [hk, if_pos h]; /-> ⊢ ((conv (gk s)) u).f x = ∫ (y : Space), (gk s).f (x - y) * u.f y -/ rfl
lemma hk_cmul (s c u) : hk s (cmul c u) = cmul c (hk s u) := by
  by_cases h : 0 < s
  --> h : 0 < s
  · ext x; /-> x : Space  ⊢ ((hk s) ((cmul c) u)).f x = ((cmul c) ((hk s) u)).f x -/ simp [hk_ap h, mul_left_comm _ c, integral_const_mul]
  --> h : ¬0 < s
  · simp [hk, h]
lemma FT_hk {s : ℝ} (h : 0 ≤ s) (u ξ) : FT (hk s u) ξ = exp (-(s / 2 * TT ξ)) • FT u ξ := by
  rcases h.eq_or_lt with rfl | h
  --> h : 0 ≤ 0  ⊢ FT ((hk 0) u) ξ = rexp (-(0 / 2 * TT ξ)) • FT u ξ
  · simp
  --> h : 0 < s
  have e : (hk s u).f = convolution u.f (gk s).f (ContinuousLinearMap.mul ℂ ℂ) := by
    ext x; /-> x : Space  ⊢ ((hk s) u).f x = MeasureTheory.convolution u.f (gk s).f (ContinuousLinearMap.mul ℂ ℂ) volume x -/ simp [hk_ap h, convolution_def, mul_comm]
  rw [FT, e, fourier_mul_convolution_eq u.2.int (gk s).2.int, mul_comm, ← FT, ← FT, Complex.real_smul]; congr 1
  --> ⊢ FT (gk s) ξ = ↑(rexp (-(s / 2 * TT ξ)))
  have g : (g1 32 s⁻¹ s⁻¹ 0).f = fun v : Space => Complex.exp (-(s⁻¹ : ℝ) * ‖v‖ ^ 2) := by
    ext x; rw [g1_ap (inv_pos.2 h) (inv_pos.2 h), show mono 32 x = 1 by simp [mono], one_mul]; norm_cast; rw [nsq, Q1]; /-> x : Space  ⊢ rexp (-(s⁻¹ * (x.ofLp 0 ^ 2 + x.ofLp 1 ^ 2) + s⁻¹ * (x.ofLp 2 - 0) ^ 2)) = rexp (-s⁻¹ * (x.ofLp 0 ^ 2 + x.ofLp 1 ^ 2 + x.ofLp 2 ^ 2)) -/ ring_nf
  rw [gk, FT_smul, FT, g, fourier_gaussian_innerProductSpace (by rw [Complex.ofReal_re]; /-> ⊢ 0 < s⁻¹ -/ positivity),
    show (Module.finrank ℝ Space / 2 : ℂ) = (1 + 1 / 2 : ℝ) by simp; norm_num, ← Complex.ofReal_div,
    ← Complex.ofReal_cpow (by positivity), rpow_add (by positivity), rpow_one, ← sqrt_eq_rpow, Complex.real_smul]
  --> ⊢ ↑(kpre s) * (↑(π / s⁻¹ * √(π / s⁻¹)) * Complex.exp (-↑π ^ 2 * ↑‖ξ‖ ^ 2 / ↑s⁻¹)) = ↑(rexp (-(s / 2 * TT ξ)))
  norm_cast; rw [kpre, div_inv_eq_mul, ← mul_assoc, one_div_mul_cancel (by positivity), one_mul, TT]; congr 1; /-> ⊢ -π ^ 2 * ‖ξ‖ ^ 2 / s⁻¹ = -(s / 2 * (2 * π ^ 2 * ‖ξ‖ ^ 2)) -/ field_simp
lemma hk_sa (s f g) : IP (hk s f) g = IP f (hk s g) := by
  by_cases h : 0 < s
  swap; /-> h : ¬0 < s -/ · simp [hk, h]
  --> h : 0 < s
  have r (f g) : NN (hk s f) g = NN f (hk s g) := (planch _ _).eq (planch _ _) fun ξ => by
    --> ξ : Space  ⊢ PF.cx.f (FT ((hk s) f) ξ) (FT g ξ) = PF.cx.f (FT f ξ) (FT ((hk s) g) ξ)
    simp only [FT_hk h.le, PF.smul_l, PF.smul_r]
  refine Complex.ext (r f g) ?_
  --> ⊢ (IP ((hk s) f) g).im = (IP f ((hk s) g)).im
  simpa [Wt.pf_ip, hk_cmul] using r f (cmul .I g)
lemma hk_g1 {s a b : ℝ} (h : 0 ≤ s) (ha : 0 < a) (hb : 0 < b) (l c) :
    hk s (g1 l a b c) = ((1 + a * s) ^ (mg l + 1) * √(1 + b * s))⁻¹ • g1 l (a / (1 + a * s)) (b / (1 + b * s)) c := by
  rcases h.eq_or_lt with rfl | h
  --> h : 0 ≤ 0
  --> ⊢ (hk 0) (g1 l a b c) = ((1 + a * 0) ^ (mg l + 1) * √(1 + b * 0))⁻¹ • g1 l (a / (1 + a * 0)) (b / (1 + b * 0)) c
  · simp
  --> h : 0 < s
  ext x
  --> x : Space  ⊢ ((hk s) (g1 l a b c)).f x = (… • …).f x
  have := gauss1 (A := (1 + a * s) / s) (by positivity) ((1 + b * s) / s) ((x 2 + b * s * c) / (1 + b * s)) (l - 32) (32 - l)
    (((1 + a * s)⁻¹ : ℝ) * wq x) (Q1 (a / (1 + a * s)) (b / (1 + b * s)) c x) (Q := fun y => ‖x - y‖ ^ 2 / s + Q1 a b c y) fun y => by
      --> y : Space
      --> ⊢ ‖x - y‖ ^ 2 / s + Q1 a b c y = (1 + a * s) / s * ((y.ofLp 0 - (↑(1 + a * s)⁻¹ * wq x).re) ^ 2 + (y.ofLp 1 - (↑(1 + a * s)⁻¹ * wq x).im) ^ 2) + (1 + b * s) / s * (y.ofLp 2 - (x.ofLp 2 + b * s * c) / (1 + b * s)) ^ 2 + Q1 (a / (1 + a * s)) (b / (1 + b * s)) c x
      simp only [Complex.re_ofReal_mul, Complex.im_ofReal_mul, wq_re, wq_im, Q1, nsq, PiLp.sub_apply]; field_simp; ring
  --> this : ∫ (x_1 : Space), wq x_1 ^ (l - 32) * (starRingEnd ℂ) (wq x_1) ^ (32 - l) * ↑(rexp (-(‖x - x_1‖ ^ 2 / s + Q1 a b c x_1))) = (∑ j ∈ range (l - 32 + 1), ↑((l - 32).choose j) * ↑((32 - l).choose j) * (↑(1 + a * s)⁻¹ * wq x) ^ (l - 32 - j) * (starRingEnd ℂ) (↑(1 + a * s)⁻¹ * wq x) ^ (32 - l - j) * ↑(ovr j ((1 + a * s) / s))) * ↑√(π / ((1 + b * s) / s)) * ↑(rexp (-Q1 (a / (1 + a * s)) (b / (1 + b * s)) c x))
  rw [sum_eq_single 0 (fun i hi h0 => by rw [Nat.choose_eq_zero_of_lt (n := 32 - l) (by have := mem_range.1 hi; omega)]; simp) (by simp)] at this
  --> this : … = ↑((l - 32).choose 0) * ↑((32 - l).choose 0) * (↑(1 + a * s)⁻¹ * wq x) ^ (l - 32 - 0) * … ^ (32 - l - 0) * ↑(ovr 0 ((1 + a * s) / s)) * ↑√(π / ((1 + b * s) / s)) * …
  rw [hk_ap h, D.smul_ap, g1_ap (by positivity) (by positivity)]
  --> ⊢ ∫ (y : Space), (gk s).f (x - y) * (g1 l a b c).f y = ↑… * (mono l x * ↑(rexp (-Q1 (a / (1 + a * s)) (b / (1 + b * s)) c x)))
  refine Eq.trans ?_ ((congrArg ((kpre s : ℂ) * ·) this).trans ?_)
  --> ⊢ … = ↑(kpre s) * ∫ (x_1 : Space), wq x_1 ^ (l - 32) * (starRingEnd ℂ) (wq x_1) ^ (32 - l) * ↑(rexp (-(‖x - x_1‖ ^ 2 / s + Q1 a b c x_1)))
  · simp only [← integral_const_mul, gk_ap h, g1_ap ha hb, ← cexp_mul, mono]; congr 1; ext y; /-> y : Space  ⊢ ↑(kpre s) * ↑(rexp (-(‖x - y‖ ^ 2 / s))) * (wq y ^ (l - 32) * (starRingEnd ℂ) (wq y) ^ (32 - l) * ↑(rexp (-Q1 a b c y))) = ↑(kpre s) * (wq y ^ (l - 32) * (starRingEnd ℂ) (wq y) ^ (32 - l) * (↑(rexp (-(‖x - y‖ ^ 2 / s))) * ↑(rexp (-Q1 a b c y)))) -/ ring
  --> ⊢ ↑(kpre s) * (↑((l - 32).choose 0) * ↑((32 - l).choose 0) * (↑(1 + a * s)⁻¹ * wq x) ^ (l - 32 - 0) * (starRingEnd ℂ) (↑(1 + a * s)⁻¹ * wq x) ^ (32 - l - 0) * ↑(ovr 0 ((1 + a * s) / s)) * ↑√(π / ((1 + b * s) / s)) * …) = ↑((1 + a * s) ^ (mg l + 1) * √(1 + b * s))⁻¹ * (mono l x * ↑(rexp (-Q1 (a / (1 + a * s)) (b / (1 + b * s)) c x)))
  · have e : ((1 + a * s) ^ (mg l + 1) * √(1 + b * s))⁻¹ = kpre s * ovr 0 ((1 + a * s) / s) * √(π / ((1 + b * s) / s)) * (1 + a * s)⁻¹ ^ mg l := by
      rw [div_div_eq_mul_div, sqrt_div (by positivity), kpre, ovr, inv_pow, pow_succ]; simp [-sqrt_mul, -sqrt_mul']; /-> ⊢ (√(1 + b * s))⁻¹ * ((1 + a * s)⁻¹ * ((1 + a * s) ^ mg l)⁻¹) = (√(π * s))⁻¹ * (s⁻¹ * π⁻¹) * (π / ((1 + a * s) / s)) * (√(π * s) / √(1 + b * s)) * ((1 + a * s) ^ mg l)⁻¹ -/ field_simp
    rw [e]; generalize (1 + a * s)⁻¹ = k
    --> k : ℝ
    --> ⊢ ↑(kpre s) * (… * (↑k * wq x) ^ (l - 32 - 0) * (starRingEnd ℂ) (↑k * wq x) ^ (32 - l - 0) * ↑(ovr 0 ((1 + a * s) / s)) * ↑√(π / ((1 + b * s) / s)) * …) = ↑(kpre s * ovr 0 ((1 + a * s) / s) * √(π / ((1 + b * s) / s)) * k ^ mg l) * …
    simp only [Nat.choose_zero_right, Nat.sub_zero, map_mul, Complex.conj_ofReal, mono, mg, Complex.ofReal_mul, Complex.ofReal_pow]; /-> ⊢ ↑(kpre s) * (↑1 * ↑1 * (↑k * wq x) ^ (l - 32) * (↑k * (starRingEnd ℂ) (wq x)) ^ (32 - l) * ↑(ovr 0 ((1 + a * s) / s)) * ↑√(π / ((1 + b * s) / s)) * …) = ↑(kpre s) * ↑(ovr 0 ((1 + a * s) / s)) * ↑√(π / ((1 + b * s) / s)) * ↑k ^ (l - 32 + (32 - l)) * (wq x ^ (l - 32) * (starRingEnd ℂ) (wq x) ^ (32 - l) * …) -/ ring
lemma ip_hh {a b d e g s t : ℝ} (ha : 0 < a) (hb : 0 < b) (hd : 0 < d) (he : 0 < e) (hg : 0 ≤ g) (hs : 0 ≤ s) (ht : 0 ≤ t) (l l' c f h) :
    (gW g h).ip (hk s (g1 l a b c)) (hk t (g1 l' d e f)) = (dl l l' *
      (ovr (mg l) (a / (1 + a * s) + d / (1 + d * t) + g) / ((1 + a * s) ^ (mg l + 1) * (1 + d * t) ^ (mg l + 1)) *
        (ovz (b / (1 + b * s)) c (e / (1 + e * t)) f g h / (√(1 + b * s) * √(1 + e * t)))) : ℝ) := by
  rw [hk_g1 hs ha hb, hk_g1 ht hd he, Wt.ip_smul_l, Wt.ip_smul_r, ip_gg (by positivity) (by positivity) (by positivity) (by positivity) hg]
  --> ⊢ ↑((1 + a * s) ^ (mg l + 1) * √(1 + b * s))⁻¹ * (↑((1 + d * t) ^ (mg l' + 1) * √(1 + e * t))⁻¹ * ↑(dl l l' * (… * …))) = ↑(dl l l' * (ovr (mg l) (a / (1 + a * s) + d / (1 + d * t) + g) / ((1 + a * s) ^ (mg l + 1) * (1 + d * t) ^ (mg l + 1)) * (ovz (b / (1 + b * s)) c (e / (1 + e * t)) f g h / (√(1 + b * s) * √(1 + e * t)))))
  simp only [← Complex.ofReal_mul, Complex.ofReal_inj, div_eq_mul_inv, mul_inv]
  by_cases k : l = l'
  --> k : l = l'  ⊢ (long)
  · subst k; ring
  --> k : ¬l = l'  ⊢ (long)
  · simp [dl, k]

def kk (g h s t : ℝ) : D X2 := kpre (s + t + g * s * t) •
  g2 ((1 + g * t) / (s + t + g * s * t)) ((1 + g * s) / (s + t + g * s * t)) (-1 / (s + t + g * s * t)) h h
lemma kk_ok {g s t : ℝ} (hg : 0 < g) (hs : 0 ≤ s) (ht : 0 ≤ t) (h : 0 < s + t) :
    Ok ((1 + g * t) / (s + t + g * s * t)) ((1 + g * s) / (s + t + g * s * t)) (-1 / (s + t + g * s * t)) := by
  have p : 0 < s + t + g * s * t := by positivity
  refine ⟨by positivity, by positivity, (div_pos hg p).trans_eq ?_⟩
  --> ⊢ g / (s + t + g * s * t) = (1 + g * t) / (s + t + g * s * t) * ((1 + g * s) / (s + t + g * s * t)) - -1 / (s + t + g * s * t) * (-1 / (s + t + g * s * t))
  generalize e : s + t + g * s * t = d at *; field_simp; rw [← e]; /-> d : ℝ;  e : s + t + g * s * t = d;  p : 0 < d  ⊢ g * (s + t + g * s * t) = (1 + g * t) * (1 + g * s) - 1 -/ ring
lemma kk_spec' {g s t : ℝ} (hg : 0 < g) (hs : 0 ≤ s) (ht : 0 < t) (h u v) :
    IP (u ⊠ cj v) (kk g h s t) = (gW g h).ip (hk s u) (hk t v) := by
  have k0 (x y) : kk g h 0 t (x, y) = (gW g h).w x * gk t (x - y) := by
    rw [kk, D.smul_ap, g2_ap (kk_ok hg le_rfl ht.le (by simpa)), gk_ap ht, gW_w hg.le, mul_left_comm, cexp_mul]
    --> ⊢ ↑(kpre (0 + t + g * 0 * t)) * ↑(rexp (-Q2 ((1 + g * t) / (0 + t + g * 0 * t)) ((1 + g * 0) / (0 + t + g * 0 * t)) (-1 / (0 + t + g * 0 * t)) h h (x, y))) = ↑(kpre t) * ↑(rexp (-(Q1 g g h x + ‖x - y‖ ^ 2 / t)))
    simp only [mul_zero, zero_mul, add_zero, zero_add]; congr 4; simp only [Q1, Q2, nsq, PiLp.sub_apply]; field_simp; /-> ⊢ (1 + g * t) * (x.ofLp 0 ^ 2 + x.ofLp 1 ^ 2 + (x.ofLp 2 - h) ^ 2) + (y.ofLp 0 ^ 2 + y.ofLp 1 ^ 2 + (y.ofLp 2 - h) ^ 2) + -(2 * (x.ofLp 0 * y.ofLp 0 + x.ofLp 1 * y.ofLp 1 + (x.ofLp 2 - h) * (y.ofLp 2 - h))) = g * t * (x.ofLp 0 ^ 2 + x.ofLp 1 ^ 2 + (x.ofLp 2 - h) ^ 2) + ((x.ofLp 0 - y.ofLp 0) ^ 2 + (x.ofLp 1 - y.ofLp 1) ^ 2 + (x.ofLp 2 - y.ofLp 2) ^ 2) -/ ring
  have k1 (y) : hk s (sl (kk g h 0 t) y) = sl (kk g h s t) y := by
    rcases hs.eq_or_lt with rfl | hs
    --> hs : 0 ≤ 0  ⊢ (hk 0) (sl (kk g h 0 t) y) = sl (kk g h 0 t) y
    · simp
    --> hs : 0 < s
    ext x
    --> x : Space  ⊢ ((hk s) (sl (kk g h 0 t) y)).f x = (sl (kk g h s t) y).f x
    have := gauss1 (A := (s + t + g * s * t) / (s * t)) (by positivity) ((s + t + g * s * t) / (s * t))
      ((t * x 2 + s * y 2 + g * s * t * h) / (s + t + g * s * t)) 0 0
      ⟨(t * x 0 + s * y 0) / (s + t + g * s * t), (t * x 1 + s * y 1) / (s + t + g * s * t)⟩
      (Q2 ((1 + g * t) / (s + t + g * s * t)) ((1 + g * s) / (s + t + g * s * t)) (-1 / (s + t + g * s * t)) h h (x, y))
      (Q := fun z => ‖x - z‖ ^ 2 / s + Q1 g g h z + ‖z - y‖ ^ 2 / t) fun z => by
        --> z : Space  ⊢ (long)
        simp only [Q1, Q2, nsq, PiLp.sub_apply]; field_simp; ring
    simp only [hk_ap hs, sl_ap, k0]
    --> ⊢ ∫ (y_1 : Space), (gk s).f (x - y_1) * (↑((gW g h).w y_1) * (gk t).f (y_1 - y)) = (kk g h s t).f (x, y)
    rw [kk, D.smul_ap, g2_ap (kk_ok hg hs.le ht.le (by positivity))]
    --> ⊢ … = ↑(kpre (s + t + g * s * t)) * ↑(rexp (-Q2 ((1 + g * t) / (s + t + g * s * t)) ((1 + g * s) / (s + t + g * s * t)) (-1 / (s + t + g * s * t)) h h (x, y)))
    refine Eq.trans ?_ ((congrArg ((kpre s * kpre t : ℂ) * ·) this).trans ?_)
    --> ⊢ … = ↑(kpre s) * ↑(kpre t) * ∫ (x_1 : Space), wq x_1 ^ 0 * (starRingEnd ℂ) (wq x_1) ^ 0 * ↑(rexp (-(‖x - x_1‖ ^ 2 / s + Q1 g g h x_1 + ‖x_1 - y‖ ^ 2 / t)))
    · simp only [← integral_const_mul, gk_ap hs, gk_ap ht, gW_w hg.le, ← cexp_mul]; congr 1; ext y; /-> ⊢ ↑(kpre s) * ↑(rexp (-(‖x - y‖ ^ 2 / s))) * (↑(rexp (-Q1 g g h y)) * (↑(kpre t) * ↑(rexp (-(‖y - y✝‖ ^ 2 / t))))) = ↑(kpre s) * ↑(kpre t) * (wq y ^ 0 * (starRingEnd ℂ) (wq y) ^ 0 * (↑(rexp (-(‖x - y‖ ^ 2 / s))) * ↑(rexp (-Q1 g g h y)) * ↑(rexp (-(‖y - y✝‖ ^ 2 / t))))) -/ ring
    · have p : 0 < s + t + g * s * t := by positivity
      generalize s + t + g * s * t = d at *
      --> d : ℝ;  p : 0 < d  ⊢ (long)
      have e : kpre d = kpre s * kpre t * ovr 0 (d / (s * t)) * √(π / (d / (s * t))) := by
        simp only [kpre, ovr, sqrt_div pi_pos.le, sqrt_div p.le, sqrt_mul pi_pos.le, sqrt_mul hs.le]; simp; /-> ⊢ (√d)⁻¹ * (√π)⁻¹ * (d⁻¹ * π⁻¹) = (√s)⁻¹ * (√π)⁻¹ * (s⁻¹ * π⁻¹) * ((√t)⁻¹ * (√π)⁻¹ * (t⁻¹ * π⁻¹)) * (π / (d / (s * t))) * (√π / (√d / (√s * √t))) -/ field_simp
      rw [e]; simp; /-> ⊢ ↑(kpre s) * ↑(kpre t) * (↑(ovr 0 (d / (s * t))) * ↑√(π / (d / (s * t))) * Complex.exp (-↑(Q2 ((1 + g * t) / d) ((1 + g * s) / d) (-1 / d) h h (x, y)))) = ↑(kpre s) * ↑(kpre t) * ↑(ovr 0 (d / (s * t))) * ↑√(π / (d / (s * t))) * Complex.exp (-↑(Q2 ((1 + g * t) / d) ((1 + g * s) / d) (-1 / d) h h (x, y))) -/ ring
  trans IP (hk s u ⊠ cj v) (kk g h 0 t)
  --> ⊢ IP (u ⊠ cj v) (kk g h s t) = IP ((hk s) u ⊠ cj v) (kk g h 0 t)
  · rw [IP_ctr, IP_ctr]; congr 1; ext y; /-> y : Space  ⊢ ((ctr u) (kk g h s t)).f y = ((ctr ((hk s) u)) (kk g h 0 t)).f y -/ rw [ctr_sl, ctr_sl, hk_sa, k1]
  --> ⊢ IP ((hk s) u ⊠ cj v) (kk g h 0 t) = (gW g h).ip ((hk s) u) ((hk t) v)
  · rw [IP_ctr2, IP_eq, Wt.ip]; congr 1; ext x
    --> x : Space
    --> ⊢ (starRingEnd ℂ) (((hk s) u).f x) * ((ctr2 (cj v)) (kk g h 0 t)).f x = ↑((gW g h).w x) * ((starRingEnd ℂ) (((hk s) u).f x) * ((hk t) v).f x)
    simp only [ctr2_ap, hk_ap ht, k0, ← integral_const_mul, cj_ap, Complex.conj_conj]; congr 1; ext y; /-> y : Space  ⊢ (starRingEnd ℂ) (((hk s) u).f x) * (v.f y * (↑((gW g h).w x) * (gk t).f (x - y))) = ↑((gW g h).w x) * ((starRingEnd ℂ) (((hk s) u).f x) * ((gk t).f (x - y) * v.f y)) -/ ring
lemma kk_spec {g s t : ℝ} (hg : 0 < g) (hs : 0 ≤ s) (ht : 0 ≤ t) (p : 0 < s + t) (h u v) :
    IP (u ⊠ cj v) (kk g h s t) = (gW g h).ip (hk s u) (hk t v) := by
  by_cases k : 0 < t
  --> k : 0 < t
  · exact kk_spec' hg hs k h u v
  --> k : ¬0 < t
  rw [← Wt.ip_conj (gW g h), ← kk_spec' hg ht (by linarith), Wt.ip_conj, ← IP_sw, ← Wt.ip_cj]; congr 1 <;> ext x
  --> x : Space × Space  ⊢ (cj (sw (kk g h s t))).f x = (kk g h t s).f x
  · simp only [cj_ap, sw_ap, kk, D.smul_ap, g2_ap (kk_ok hg hs ht p), g2_ap (kk_ok hg ht hs (by linarith)), map_mul, Complex.conj_ofReal]
    --> ⊢ ↑(kpre (s + t + g * s * t)) * ↑(rexp (-Q2 ((1 + g * t) / (s + t + g * s * t)) ((1 + g * s) / (s + t + g * s * t)) (-1 / (s + t + g * s * t)) h h (x.2, x.1))) = ↑(kpre (t + s + g * t * s)) * ↑(rexp (-Q2 ((1 + g * s) / (t + s + g * t * s)) ((1 + g * t) / (t + s + g * t * s)) (-1 / (t + s + g * t * s)) h h x))
    rw [show t + s + g * t * s = s + t + g * s * t by ring]; congr 4; unfold Q2; ring
  --> x : Space × Space  ⊢ (cj (sw (u ⊠ cj v))).f x = (v ⊠ cj u).f x
  · simp [mul_comm]

section
variable {E : Type*} [NormedAddCommGroup E] [NormedSpace ℝ E] {ι : Type*}
  [MeasureSpace E] [FiniteDimensional ℝ E] [BorelSpace E] [(volume : Measure E).IsAddHaarMeasure]
def ipL (e : D E) : D E →ₗ[ℝ] ℂ := ⟨⟨fun f => IP e f, by simp⟩, by simp⟩
/-- The form of a finite-rank operator. -/
def frk (s : Finset ι) (e : ι → D E) : PF (D E) := PF.sum s fun i => PF.cx.comp (ipL (e i))
lemma frk_ap (s : Finset ι) (e : ι → D E) (f g) : frk s e f g = ∑ i ∈ s, PF.cx (IP (e i) f) (IP (e i) g) := rfl
def ON (s : Finset ι) (e : ι → D E) : Prop := (∀ i ∈ s, IP (e i) (e i) = 1) ∧ ∀ i ∈ s, ∀ j ∈ s, i ≠ j → IP (e i) (e j) = 0
def prj (s : Finset ι) (e : ι → D E) (f : D E) := ∑ i ∈ s, cmul (IP (e i) f) (e i)
lemma NN_prj (s : Finset ι) (e : ι → D E) (f g) : NN (prj s e f) g = frk s e f g := by
  simp only [prj, Wt.pf_ip, Wt.ip_sum_l, Wt.ip_cmul_l, Complex.re_sum]; /-> ⊢ ∑ i ∈ s, ((starRingEnd ℂ) (IP (e i) f) * IP (e i) g).re = (frk s e).f f g -/ rfl
lemma ON.ip_prj {s : Finset ι} {e : ι → D E} (h : ON s e) (f) {i} (hi : i ∈ s) : IP (e i) (prj s e f) = IP (e i) f := by
  rw [prj, Wt.ip_sum_r, sum_eq_single i (fun j hj k => by simp [h.2 i hi j hj k.symm]) (fun k => (k hi).elim)]; /-> ⊢ IP (e i) ((cmul (IP (e i) f)) (e i)) = IP (e i) f -/ simp [h.1 i hi]
lemma ON.prj_prj {s : Finset ι} {e : ι → D E} (h : ON s e) (f g) : NN (prj s e f) (prj s e g) = frk s e f g := by
  rw [NN_prj, frk_ap, frk_ap]; /-> ⊢ ∑ i ∈ s, PF.cx.f (IP (e i) f) (IP (e i) (prj s e g)) = ∑ i ∈ s, PF.cx.f (IP (e i) f) (IP (e i) g) -/ exact sum_congr rfl fun i hi => by rw [h.ip_prj g hi]
lemma ON.perp {s : Finset ι} {e : ι → D E} (h : ON s e) (f g) : NN (f - prj s e f) (g - prj s e g) = NN f g - frk s e f g := by
  simp only [PF.sub_l, PF.sub_r, h.prj_prj]; rw [(NN).symm f (prj s e g), NN_prj, NN_prj, (frk s e).symm g]; /-> ⊢ NN.f f g - (frk s e).f f g - ((frk s e).f f g - (frk s e).f f g) = NN.f f g - (frk s e).f f g -/ ring
lemma ON.bessel {s : Finset ι} {e : ι → D E} (h : ON s e) (f) : frk s e f f ≤ NN f f := by
  linarith [h.perp f f, (NN).pos (f - prj s e f)]
lemma cx_IP_le (f g : D E) : PF.cx (IP f g) (IP f g) ≤ NN f f * NN g g := by
  rw [cx_self, ← PF.n_sq, ← PF.n_sq, ← mul_pow]; gcongr; /-> ⊢ ‖IP f g‖ ≤ NN.n f * NN.n g -/ exact IP_le f g
lemma PF.amgm {V : Type*} [AddCommGroup V] [Module ℝ V] (B : PF V) (x y) {t : ℝ} (h : 0 < t) :
    0 ≤ 1 / t * B x x + 2 * B x y + t * B y y := by
  refine (div_nonneg (B.pos (x + t • y)) h.le).trans_eq ?_
  --> ⊢ B.f (x + t • y) (x + t • y) / t = 1 / t * B.f x x + 2 * B.f x y + t * B.f y y
  simp [B.symm y x]; field_simp; /-> ⊢ B.f x x + t * B.f x y + t * (B.f x y + t * B.f y y) = B.f x x + t * B.f x y * 2 + t ^ 2 * B.f y y -/ ring
end
lemma grid (g : ℕ → ℝ) (n : ℕ) {x : ℝ} (h : g 0 ≤ x) : ∃ k ≤ n, g k ≤ x ∧ (k = n ∨ x ≤ g (k + 1)) := by
  induction n with
  --> ⊢ ∃ k ≤ 0, g k ≤ x ∧ (k = 0 ∨ x ≤ g (k + 1))
  | zero => exact ⟨0, le_rfl, h, .inl rfl⟩
  | succ n ih =>
    --> ih : ∃ k ≤ n, g k ≤ x ∧ (k = n ∨ x ≤ g (k + 1))  ⊢ ∃ k ≤ n + 1, g k ≤ x ∧ (k = n + 1 ∨ x ≤ g (k + 1))
    obtain ⟨k, a, b, rfl | c⟩ := ih
    --> k : ℕ;  b : g k ≤ x;  a : k ≤ k  ⊢ ∃ k_1 ≤ k + 1, g k_1 ≤ x ∧ (k_1 = k + 1 ∨ x ≤ g (k_1 + 1))
    · rcases le_total x (g (k + 1)) with c | c
      --> c : x ≤ g (k + 1)
      exacts [⟨k, by omega, b, .inr c⟩, ⟨k + 1, le_rfl, c, .inl rfl⟩]
    --> k : ℕ;  a : k ≤ n;  b : g k ≤ x;  c : x ≤ g (k + 1)
    · exact ⟨k, by omega, b, .inr c⟩
lemma sum_lt {M : Type*} [AddCommMonoid M] {n : ℕ} {f g : ℕ → M} (h : ∀ i < n, f i = g i) :
    ∑ i ∈ range n, f i = ∑ i ∈ range n, g i := sum_congr rfl fun i hi => h i (mem_range.1 hi)
lemma sum_lt_le {n : ℕ} {f g : ℕ → ℝ} (h : ∀ i < n, f i ≤ g i) :
    ∑ i ∈ range n, f i ≤ ∑ i ∈ range n, g i := sum_le_sum fun i hi => h i (mem_range.1 hi)
lemma sum_dl {n i : ℕ} (h : i < n) (f : ℕ → ℝ) : ∑ j ∈ range n, dl i j * f j = f i := by simp [dl, h]
lemma sum_dl' {n i : ℕ} (h : i < n) (f : ℕ → ℝ) : ∑ j ∈ range n, f j * dl i j = f i := by simp [dl, h]
lemma sum_cut {M : Type*} [AddCommMonoid M] {n k : ℕ} (h : k ≤ n) {f : ℕ → M} (z : ∀ i < n, ¬i < k → f i = 0) :
    ∑ i ∈ range n, f i = ∑ i ∈ range k, f i :=
  (sum_subset (range_subset_range.2 h) fun i a b => z i (mem_range.1 a) (by simpa using b)).symm
end QC
end

open MeasureTheory
noncomputable section
open Finset ComplexConjugate
set_option maxRecDepth 10000
set_option maxHeartbeats 600000
namespace QC
open Numerics Real
@[simp] lemma mag_eq (l) : mag l = mg l := rfl
@[simp] lemma kd_eq (i j) : kd i j = dl i j := rfl
lemma mg_lt {l} (h : l < 65) : mg l < 33 := by unfold mg; /-> ⊢ l - 32 + (32 - l) < 33 -/ omega
lemma ZZ_pos (k) : 0 ≤ ZZ k := by unfold ZZ; /-> ⊢ 0 ≤ if k = 0 then 4 else if k = 1 then 2 else 1 -/ split_ifs <;> norm_num
lemma ZZ_sum : ∑ k ∈ range 5, ZZ k = 9 := by simp [ZZ, sum_range_succ]; /-> ⊢ 4 + 2 + 1 + 1 + 1 = 9 -/ norm_num
def nuc (k : ℕ) : Pot Space := pot1 (zc (RR k))
def V1 : PF (D Space) := PF.sum (range 5) fun k => (nuc k).W.pf.scale _ (ZZ_pos k)
lemma V1_ap (f g) : V1 f g = ∑ k ∈ range 5, ZZ k * (nuc k).W.pf f g := rfl

lemma gram_schmidt {V : Type*} [AddCommGroup V] [Module ℝ V] (B : PF V) (v : ℕ → V) (n b m : ℕ)
    (g : ∀ j < n, ∀ k < n, B (v j) (v k) = gram b m j k) (p : ∀ j < n, 0 < gsW b m j j) :
    ∀ j < n, ∀ k < n, B (∑ i ∈ range n, gsC b m j i • v i) (∑ i ∈ range n, gsC b m k i • v i) = dl j k := by
  obtain ⟨u, hu⟩ : ∃ u : ℕ → V, ∀ j, u j = ∑ i ∈ range n, gsT b m j i • v i := ⟨_, fun _ => rfl⟩
  have r (j) (h : j < n) : u j = v j - ∑ k ∈ range j, (gsW b m k j / gsW b m k k) • u k := by
    simp only [hu, smul_sum, smul_smul]; rw [sum_comm]
    --> ⊢ ∑ i ∈ range n, gsT b m j i • v i = v j - ∑ y ∈ range n, ∑ x ∈ range j, (gsW b m x j / gsW b m x x * gsT b m x y) • v y
    simp only [gsT.eq_1 b m j, sub_smul, sum_sub_distrib, sum_smul]; /-> ⊢ ∑ x ∈ range n, kd j x • v x - ∑ x ∈ range n, ∑ i ∈ range j, (gsW b m i j / gsW b m i i * gsT b m i x) • v x = … -/ simp [dl, h]
  have w (j) : j < n → ∀ i < n, B (u j) (v i) = gsW b m j i := by
    induction j using Nat.strong_induction_on with | _ j ih =>
    --> ih : ∀ m_1 < j, m_1 < n → ∀ i < n, B.f (u m_1) (v i) = gsW b m m_1 i
    intro h i hi
    --> h : j < n;  i : ℕ;  hi : i < n
    rw [r j h, gsW, PF.sub_l, PF.sum_l, g j h i hi]; congr 1
    --> ⊢ ∑ i_1 ∈ range j, B.f ((gsW b m i_1 j / gsW b m i_1 i_1) • u i_1) (v i) = ∑ k ∈ range j, gsW b m k j / gsW b m k k * gsW b m k i
    exact sum_lt fun k hk => by rw [PF.smul_l, ih k hk (by omega) i hi]
  have o (j) : j < n → ∀ k ≤ j, B (u k) (u j) = dl k j * gsW b m k k := by
    induction j using Nat.strong_induction_on with | _ j ih =>
    --> ih : ∀ m_1 < j, m_1 < n → ∀ k ≤ m_1, B.f (u k) (u m_1) = dl k m_1 * gsW b m k k
    intro h
    --> h : j < n
    have z (k) (hk : k < j) : B (u k) (u j) = 0 := by
      have e (i) (hi : i < j) : B (u k) ((gsW b m i j / gsW b m i i) • u i) = dl k i * gsW b m i j := by
        have := p i (by omega)
        --> this : 0 < gsW b m i i
        rw [PF.smul_r]; rcases le_or_gt i k with l | l
        --> l : i ≤ k  ⊢ gsW b m i j / gsW b m i i * B.f (u k) (u i) = dl k i * gsW b m i j
        · rw [B.symm, ih k hk (by omega) i l, dl_comm]; /-> ⊢ gsW b m i j / gsW b m i i * (dl k i * gsW b m i i) = dl k i * gsW b m i j -/ field_simp
        --> l : k < i  ⊢ gsW b m i j / gsW b m i i * B.f (u k) (u i) = dl k i * gsW b m i j
        · rw [ih i hi (by omega) k l.le]; /-> ⊢ gsW b m i j / gsW b m i i * (dl k i * gsW b m k k) = dl k i * gsW b m i j -/ simp [dl, l.ne]
      rw [r j h, PF.sub_r, PF.sum_r, sum_lt e, sum_dl hk, w k (by omega) j h, sub_self]
    intro k hk; rcases hk.eq_or_lt with rfl | l
    --> k : ℕ;  ih : ∀ m_1 < k, m_1 < n → ∀ k ≤ m_1, B.f (u k) (u m_1) = dl k m_1 * gsW b m k k;  h : k < n
    --> z : ∀ k_1 < k, B.f (u k_1) (u k) = 0;  hk : k ≤ k  ⊢ B.f (u k) (u k) = dl k k * gsW b m k k
    · nth_rw 1 [r k h]
      --> ⊢ B.f (v k - ∑ k_1 ∈ range k, (gsW b m k_1 k / gsW b m k_1 k_1) • u k_1) (u k) = dl k k * gsW b m k k
      rw [PF.sub_l, PF.sum_l, sum_eq_zero fun i hi => by simp [z i (mem_range.1 hi)], B.symm, w k h k h]; /-> ⊢ gsW b m k k - 0 = dl k k * gsW b m k k -/ simp
    --> k : ℕ;  hk : k ≤ j;  l : k < j
    · simp [z k l, dl, l.ne]
  intro j hj k hk
  --> j : ℕ;  hj : j < n;  k : ℕ;  hk : k < n
  simp only [gsC, div_eq_inv_mul, mul_smul, ← smul_sum, ← hu, PF.smul_l, PF.smul_r]
  --> ⊢ (√(gsW b m k k))⁻¹ * ((√(gsW b m j j))⁻¹ * B.f (u j) (u k)) = dl j k
  rcases lt_trichotomy j k with l | rfl | l
  --> l : j < k
  · simp [o k hk j l.le, dl, l.ne]
  --> hk : j < n  ⊢ (√(gsW b m j j))⁻¹ * ((√(gsW b m j j))⁻¹ * B.f (u j) (u j)) = dl j j
  · have := p j hj
    --> this : 0 < gsW b m j j
    rw [o j hj j le_rfl]; field_simp; /-> ⊢ gsW b m j j = √(gsW b m j j) ^ 2 -/ rw [sq_sqrt this.le]
  --> l : k < j
  · rw [B.symm]; /-> ⊢ (√(gsW b m k k))⁻¹ * ((√(gsW b m j j))⁻¹ * B.f (u k) (u j)) = dl j k -/ simp [o j hj k l.le, dl, l.ne, l.ne']

def prim (l i : ℕ) := g1 l (pa (mg l) i) (pa (mg l) i) (pc (mg l) i)
def tprim (l i : ℕ) := tg1 l (pa (mg l) i) (pa (mg l) i) (pc (mg l) i)
def cmb (c : ℕ → ℕ → ℕ → ℝ) (l j : ℕ) := ∑ i ∈ range (nR (mg l)), c (mg l) j i • prim l i
def tcmb (c : ℕ → ℕ → ℕ → ℝ) (l j : ℕ) := ∑ i ∈ range (nR (mg l)), c (mg l) j i • tprim l i
def bil (o : ℕ) (c d : ℕ → ℕ → ℕ → ℝ) (m j k : ℕ) := ∑ i ∈ range (nR m), c m j i * ∑ a ∈ range (nR m), d m k a * el1 o m i a
def orb := cmb CO
def mo (p : ℕ) := orb (lab p) (rad p)

lemma ip_blocks (W : Wt Space) (l l' : ℕ) (n n' : ℕ → ℕ) (c : ℕ → ℝ) (d : ℕ → ℕ → ℝ) (f g : ℕ → D Space) (M : ℕ → ℕ → ℕ → ℝ)
    (h : ∀ i < n (mg l), ∀ a < n' (mg l'), W.ip (f i) (g a) = (dl l l' * M (mg l') i a : ℝ)) :
    W.ip (∑ i ∈ range (n (mg l)), c i • f i) (∑ a ∈ range (n' (mg l')), d (mg l') a • g a) =
      (dl l l' * ∑ i ∈ range (n (mg l)), c i * ∑ a ∈ range (n' (mg l)), d (mg l) a * M (mg l) i a : ℝ) := by
  rw [W.ip_sums _ _ _ _ _ _ _ fun i hi a ha => h i (mem_range.1 hi) a (mem_range.1 ha)]
  --> ⊢ ↑(∑ i ∈ range (n (mg l)), c i * ∑ j ∈ range (n' (mg l')), d (mg l') j * (dl l l' * M (mg l') i j)) = …
  by_cases e : l = l'
  --> e : l = l'
  · subst e; /-> h : ∀ i < n (mg l), ∀ a < n' (mg l), W.ip (f i) (g a) = ↑(dl l l * M (mg l) i a)  ⊢ ↑(∑ i ∈ range (n (mg l)), c i * ∑ j ∈ range (n' (mg l)), d (mg l) j * (dl l l * M (mg l) i j)) = ↑(dl l l * …) -/ simp only [dl_self, one_mul]
  --> e : ¬l = l'
  · simp [dl, e]

variable [F2 : Fact Facts2] {l l' : ℕ}
lemma pa_pos (h : l < 65) {i} (k : i < nR (mg l)) : 0 < pa (mg l) i := (F2.out.1 _ (mg_lt h)).2.2 i k
lemma nM_le (h : l < 65) : nM (mg l) ≤ nO (mg l) := (F2.out.1 _ (mg_lt h)).2.1
lemma nA_le (h : l < 65) : nA (mg l) ≤ nR (mg l) := (F2.out.1 _ (mg_lt h)).1
lemma lab_lt {p} (h : p < NN0) : lab p < 65 := (F2.out.2.1.2 p h).1
lemma rad_lt {p} (h : p < NN0) : rad p < nM (mg (lab p)) := (F2.out.2.1.2 p h).2.1
lemma idx_lab {p} (h : p < NN0) : idx (lab p) (rad p) = p := (F2.out.2.1.2 p h).2.2
lemma idx_spec (h : l < 65) {j} (k : j < nM (mg l)) : idx l j < NN0 ∧ lab (idx l j) = l ∧ rad (idx l j) = j := F2.out.2.2.1 l h j k
lemma three_le : 3 ≤ NN0 := F2.out.2.1.1
lemma sum_flat {M : Type*} [AddCommMonoid M] (f : ℕ → M) :
    ∑ p ∈ range NN0, f p = ∑ l ∈ range 65, ∑ j ∈ range (nM (mg l)), f (idx l j) := by
  rw [sum_sigma']
  --> ⊢ ∑ p ∈ range NN0, f p = ∑ x ∈ (range 65).sigma fun l => range (nM (mg l)), f (idx x.fst x.snd)
  refine sum_nbij' (fun p => ⟨lab p, rad p⟩) (fun x => idx x.1 x.2) ?_ ?_ ?_ ?_ ?_ <;> simp only [mem_sigma, mem_range]
  --> ⊢ ∀ a < NN0, lab a < 65 ∧ rad a < nM (mg (lab a))
  · exact fun p h => ⟨lab_lt h, rad_lt h⟩
  --> ⊢ ∀ (a : (_ : ℕ) × ℕ), a.fst < 65 ∧ a.snd < nM (mg a.fst) → idx a.fst a.snd < NN0
  · exact fun x h => (idx_spec h.1 h.2).1
  --> ⊢ ∀ a < NN0, idx (lab a) (rad a) = a
  · exact fun p h => idx_lab h
  --> ⊢ ∀ (a : (_ : ℕ) × ℕ), a.fst < 65 ∧ a.snd < nM (mg a.fst) → ⟨lab (idx a.fst a.snd), rad (idx a.fst a.snd)⟩ = a
  · exact fun x h => by simp [idx_spec h.1 h.2]
  --> ⊢ ∀ a < NN0, f a = f (idx (lab a) (rad a))
  · exact fun p h => by rw [idx_lab h]
lemma sum_lab {M : Type*} [AddCommMonoid M] (h : l < 65) {f : ℕ → M} (z : ∀ p < NN0, lab p ≠ l → f p = 0) :
    ∑ p ∈ range NN0, f p = ∑ j ∈ range (nM (mg l)), f (idx l j) := by
  rw [sum_flat]; refine sum_eq_single_of_mem l (mem_range.2 h) fun k hk e => sum_eq_zero fun j hj => ?_
  --> k : ℕ;  hk : k ∈ range 65;  e : k ≠ l;  j : ℕ;  hj : j ∈ range (nM (mg k))  ⊢ f (idx k j) = 0
  have := idx_spec (mem_range.1 hk) (mem_range.1 hj)
  --> this : idx k j < NN0 ∧ lab (idx k j) = k ∧ rad (idx k j) = j
  exact z _ this.1 (by rwa [this.2.1])
lemma sum_dl_lab (h : l < 65) (f : ℕ → ℕ → ℝ) :
    ∑ p ∈ range NN0, dl l (lab p) * f (lab p) (rad p) = ∑ j ∈ range (nM (mg l)), f l j := by
  rw [sum_lab h fun p _ e => by simp [dl, e.symm]]; /-> ⊢ ∑ j ∈ range (nM (mg l)), dl l (lab (idx l j)) * f (lab (idx l j)) (rad (idx l j)) = ∑ j ∈ range (nM (mg l)), f l j -/ exact sum_lt fun j k => by simp [idx_spec h k]
lemma dl_flat {p q} (h : p < NN0) (k : q < NN0) : dl (lab p) (lab q) * dl (rad p) (rad q) = dl p q := by
  have := idx_lab h; have := idx_lab k; unfold dl; /-> this✝ : idx (lab p) (rad p) = p;  this : idx (lab q) (rad q) = q  ⊢ ((if lab p = lab q then 1 else 0) * if rad p = rad q then 1 else 0) = if p = q then 1 else 0 -/ grind

lemma cmb_lap (h : l < 65) (c j) : cmb c l j ∈ Sm _ ∧ ∀ u ∈ Sm _, T1 (cmb c l j) u = NN (tcmb c l j) u := by
  have (i) (k : i ∈ range (nR (mg l))) := g1_lap (pa_pos h (mem_range.1 k)) (pa_pos h (mem_range.1 k)) l (pc (mg l) i)
  --> this : ∀ i ∈ range (nR (mg l)), g1 l (pa (mg l) i) (pa (mg l) i) (pc (mg l) i) ∈ Sm Space ∧ ∀ u ∈ Sm Space, T1.f (g1 l (pa (mg l) i) (pa (mg l) i) (pc (mg l) i)) u = NN.f (tg1 l (pa (mg l) i) (pa (mg l) i) (pc (mg l) i)) u
  refine ⟨sum_mem fun i k => Submodule.smul_mem _ _ (this i k).1, fun u hu => ?_⟩
  --> u : D Space;  hu : u ∈ Sm Space
  simp only [cmb, tcmb, PF.sum_l, PF.smul_l]; /-> ⊢ ∑ x ∈ range (nR (mg l)), c (mg l) j x * T1.f (prim l x) u = ∑ x ∈ range (nR (mg l)), c (mg l) j x * NN.f (tprim l x) u -/ exact sum_congr rfl fun i k => congrArg _ ((this i k).2 u hu)
section
variable (h : l < 65) (h' : l' < 65) (c d : ℕ → ℕ → ℕ → ℝ) (j k : ℕ)
include h h'
lemma cmb_S : IP (cmb c l j) (cmb d l' k) = (dl l l' * bil 0 c d (mg l) j k : ℝ) := by
  refine (ip_blocks W1 l l' nR nR _ (d · k) _ _ (fun m i a => el1f 0 (mg l) (pa (mg l) i) (pc (mg l) i) (pa m a) (pc m a)) fun i hi a ha => ?_).trans ?_
  --> i : ℕ;  hi : i < nR (mg l);  a : ℕ;  ha : a < nR (mg l')
  --> ⊢ IP (prim l i) (prim l' a) = ↑(dl l l' * el1f 0 (mg l) (pa (mg l) i) (pc (mg l) i) (pa (mg l') a) (pc (mg l') a))
  · rw [prim, prim, IP_gg (pa_pos h hi) (pa_pos h hi) (pa_pos h' ha) (pa_pos h' ha), el1f, if_pos rfl, mul_one]
  --> ⊢ ↑(dl l l' * ∑ i ∈ range (nR (mg l)), c (mg l) j i * ∑ a ∈ range (nR (mg l)), d (mg l) k a * el1f 0 (mg l) (pa (mg l) i) (pc (mg l) i) (pa (mg l) a) (pc (mg l) a)) = ↑(dl l l' * bil 0 c d (mg l) j k)
  · congr 2; /-> ⊢ … = bil 0 c d (mg l) j k -/ exact sum_lt fun i hi => congrArg _ (sum_lt fun a ha => by rw [el1, if_pos ⟨hi, ha⟩])
lemma cmb_T : IP (tcmb c l j) (cmb d l' k) = (dl l l' * bil 1 c d (mg l) j k : ℝ) := by
  refine (ip_blocks W1 l l' nR nR _ (d · k) _ _ (fun m i a => el1f 1 (mg l) (pa (mg l) i) (pc (mg l) i) (pa m a) (pc m a)) fun i hi a ha => ?_).trans ?_
  --> i : ℕ;  hi : i < nR (mg l);  a : ℕ;  ha : a < nR (mg l')
  --> ⊢ IP (tprim l i) (prim l' a) = ↑(dl l l' * el1f 1 (mg l) (pa (mg l) i) (pc (mg l) i) (pa (mg l') a) (pc (mg l') a))
  · exact IP_tg (pa_pos h hi) (pa_pos h hi) (pa_pos h' ha) (pa_pos h' ha) ..
  --> ⊢ ↑(dl l l' * ∑ i ∈ range (nR (mg l)), c (mg l) j i * ∑ a ∈ range (nR (mg l)), d (mg l) k a * el1f 1 (mg l) (pa (mg l) i) (pc (mg l) i) (pa (mg l) a) (pc (mg l) a)) = ↑(dl l l' * bil 1 c d (mg l) j k)
  · congr 2; /-> ⊢ … = bil 1 c d (mg l) j k -/ exact sum_lt fun i hi => congrArg _ (sum_lt fun a ha => by rw [el1, if_pos ⟨hi, ha⟩])
lemma cmb_TT : IP (tcmb c l j) (tcmb d l' k) = (dl l l' * bil 2 c d (mg l) j k : ℝ) := …  -- left out, as it's much like another proof
def elN (o A m : ℕ) (a c d f : ℝ) := ovr m (a + d) * ovz a c d f 0 0 * nuc1 o m (a + d) ((a + d) * (c + shz a c d f 0 0 - RR A) ^ 2)
lemma cmb_op (o A) : ((nuc A).op o).ip (cmb c l j) (cmb d l' k) = (dl l l' * ∑ i ∈ range (nR (mg l)), c (mg l) j i *
    ∑ a ∈ range (nR (mg l)), d (mg l) k a * elN o A (mg l) (pa (mg l) i) (pc (mg l) i) (pa (mg l) a) (pc (mg l) a) : ℝ) := by
  refine ip_blocks _ l l' nR nR _ (d · k) _ _ (fun m i a => elN o A (mg l) (pa (mg l) i) (pc (mg l) i) (pa m a) (pc m a)) fun i hi a ha => ?_
  --> i : ℕ;  hi : i < nR (mg l);  a : ℕ;  ha : a < nR (mg l')
  --> ⊢ ((nuc A).op o).ip (prim l i) (prim l' a) = ↑(dl l l' * elN o A (mg l) (pa (mg l) i) (pc (mg l) i) (pa (mg l') a) (pc (mg l') a))
  rw [nuc, prim, prim, ip_cou o (pa_pos h hi) (pa_pos h' ha) _ _ _ _ _ (.inl ⟨rfl, rfl⟩)]
  have (x y : ℝ) : ‖zc x - zc y‖ ^ 2 = (x - y) ^ 2 := by simp [nsq]
  simp only [this, elN, nuc1, btop_eq]
lemma cmb_R (A) : (nuc A).R.ip (cmb c l j) (cmb d l' k) = (dl l l' * bil (A + 4) c d (mg l) j k : ℝ) := by
  refine (cmb_op h h' c d j k 1 A).trans ?_
  --> ⊢ ↑(dl l l' * ∑ i ∈ range (nR (mg l)), c (mg l) j i * ∑ a ∈ range (nR (mg l)), d (mg l) k a * elN 1 A (mg l) (pa (mg l) i) (pc (mg l) i) (pa (mg l) a) (pc (mg l) a)) = …
  congr 2; /-> ⊢ … = bil (A + 4) c d (mg l) j k -/ exact sum_lt fun i hi => congrArg _ (sum_lt fun a ha => by rw [el1, if_pos ⟨hi, ha⟩]; /-> i : ℕ;  hi : i < nR (mg l);  a : ℕ;  ha : a < nR (mg l)  ⊢ … = d (mg l) k a * el1f (A + 4) (mg l) (pa (mg l) i) (pc (mg l) i) (pa (mg l) a) (pc (mg l) a) -/ simp [el1f, elN])
lemma cmb_V : ∑ A ∈ range 5, ZZ A * (nuc A).W.ip (cmb c l j) (cmb d l' k) = (dl l l' * bil 3 c d (mg l) j k : ℝ) := by
  have e (A) : (nuc A).W = (nuc A).op 0 := rfl
  simp only [e, cmb_op h h']; norm_cast
  --> ⊢ ∑ i ∈ range 5, ZZ i * (dl l l' * ∑ i_1 ∈ range (nR (mg l)), c (mg l) j i_1 * ∑ a ∈ range (nR (mg l)), d (mg l) k a * elN 0 i (mg l) (pa (mg l) i_1) (pc (mg l) i_1) (pa (mg l) a) (pc (mg l) a)) = dl l l' * bil 3 c d (mg l) j k
  simp only [bil, mul_sum]; rw [sum_comm]; refine sum_lt fun i hi => ?_
  --> i : ℕ;  hi : i < nR (mg l)
  --> ⊢ ∑ x ∈ range 5, ∑ i_1 ∈ range (nR (mg l)), ZZ x * (dl l l' * (c (mg l) j i * (d (mg l) k i_1 * elN 0 x (mg l) (pa (mg l) i) (pc (mg l) i) (pa (mg l) i_1) (pc (mg l) i_1)))) = ∑ i_1 ∈ range (nR (mg l)), dl l l' * (c (mg l) j i * (d (mg l) k i_1 * el1 3 (mg l) i i_1))
  rw [sum_comm]; refine sum_lt fun a ha => ?_
  --> a : ℕ;  ha : a < nR (mg l)
  --> ⊢ ∑ x ∈ range 5, ZZ x * (dl l l' * (c (mg l) j i * (d (mg l) k a * elN 0 x (mg l) (pa (mg l) i) (pc (mg l) i) (pa (mg l) a) (pc (mg l) a)))) = dl l l' * (c (mg l) j i * (d (mg l) k a * el1 3 (mg l) i a))
  rw [el1, if_pos ⟨hi, ha⟩]; simp [el1f, elN, mul_sum]; congr! 1; /-> a✝ : x✝ ∈ range 5  ⊢ (long) -/ ring
end
lemma orb_on (h : l < 65) (h' : l' < 65) {j k} (hj : j < nO (mg l)) (hk : k < nO (mg l')) :
    IP (orb l j) (orb l' k) = (dl l l' * dl j k : ℝ) := by
  rw [orb, cmb_S h h']; congr 1
  --> ⊢ dl l l' * bil 0 CO CO (mg l) j k = dl l l' * dl j k
  by_cases e : l = l'
  swap; /-> e : ¬l = l' -/ · simp [dl, e]
  --> e : l = l'
  subst e
  --> h' : l < 65;  hk : k < nO (mg l)  ⊢ dl l l * bil 0 CO CO (mg l) j k = dl l l * dl j k
  have := gram_schmidt NN (cmb rawc l) (nO (mg l)) 0 (mg l) (fun j _ k _ => by rw [W1.pf_of (cmb_S h h ..), dl_self, one_mul]; /-> hj : j✝ < nO (mg l);  hk : k✝ < nO (mg l)  ⊢ bil 0 rawc rawc (mg l) j k = gram 0 (mg l) j k -/ rfl)
    (F2.out.2.2.2.1 _ (mg_lt h)).1 j hj k hk
  --> this : NN.f (∑ i ∈ range (nO (mg l)), gsC 0 (mg l) j i • cmb rawc l i) (∑ i ∈ range (nO (mg l)), gsC 0 (mg l) k i • cmb rawc l i) = dl j k
  have e (j) : ∑ i ∈ range (nO (mg l)), gsC 0 (mg l) j i • cmb rawc l i = cmb CO l j := by
    simp only [cmb, CO, smul_sum, sum_smul, smul_smul]; /-> ⊢ ∑ i ∈ range (nO (mg l)), ∑ x ∈ range (nR (mg l)), (gsC 0 (mg l) j i * rawc (mg l) i x) • prim l x = ∑ i ∈ range (nR (mg l)), ∑ i_1 ∈ range (nO (mg l)), (gsC 0 (mg l) j i_1 * rawc (mg l) i_1 i) • prim l i -/ exact sum_comm
  rw [e, e, W1.pf_of (cmb_S h h ..)] at this; rw [this]; /-> this : dl l l * bil 0 CO CO (mg l) j k = dl j k  ⊢ dl j k = dl l l * dl j k -/ simp
lemma mo_on {p q} (h : p < NN0) (k : q < NN0) : IP (mo p) (mo q) = dl p q := by
  rw [mo, mo, orb_on (lab_lt h) (lab_lt k) ((rad_lt h).trans_le (nM_le (lab_lt h))) ((rad_lt k).trans_le (nM_le (lab_lt k))), dl_flat h k]
lemma mo_sm {p} (h : p < NN0) : mo p ∈ Sm _ := (cmb_lap (lab_lt h) ..).1
lemma orb_ao (h : l < 65) {j} (k : j < nM (mg l)) : orb l j = ∑ i ∈ range (nA (mg l)), CO (mg l) j i • prim l i :=
  sum_cut (nA_le h) fun i a b => by rw [(F2.out.2.2.2.2.1 _ (mg_lt h) j k i a).resolve_left b, zero_smul]
lemma torb_ao (h : l < 65) {j} (k : j < nM (mg l)) : tcmb CO l j = ∑ i ∈ range (nA (mg l)), CO (mg l) j i • tprim l i :=
  sum_cut (nA_le h) fun i a b => by rw [(F2.out.2.2.2.2.1 _ (mg_lt h) j k i a).resolve_left b, zero_smul]
end QC
end

open MeasureTheory
noncomputable section
open Finset ComplexConjugate
set_option maxRecDepth 10000
set_option maxHeartbeats 600000
namespace QC
open Numerics Real
/-- Families indexed by a label and a radial index. -/
def ix (n : ℕ → ℕ) : Finset ((_ : ℕ) × ℕ) := (range 65).sigma fun l => range (n (mg l))
lemma mem_ix {n i} : i ∈ ix n ↔ i.1 < 65 ∧ i.2 < n (mg i.1) := by simp [ix]
def lc (n : ℕ → ℕ) (x : ℕ → ℕ → ℂ) (f : ℕ → ℕ → D Space) := ∑ i ∈ ix n, cmul (x i.1 i.2) (f i.1 i.2)
def qq (n : ℕ → ℕ) (x : ℕ → ℕ → ℂ) (M : ℕ → ℕ → ℕ → ℝ) :=
  ∑ l ∈ range 65, ∑ j ∈ range (n (mg l)), ∑ k ∈ range (n (mg l)), M (mg l) j k * PF.cx (x l j) (x l k)
lemma sum_ix_dl (n : ℕ → ℕ) {l} (h : l < 65) (f : ℕ → ℕ → ℝ) : ∑ i ∈ ix n, dl l i.1 * f i.1 i.2 = ∑ k ∈ range (n (mg l)), f l k := by
  simp only [ix, sum_sigma, ← mul_sum, sum_dl h]
section
variable {n : ℕ → ℕ} {x : ℕ → ℕ → ℂ}
lemma qq_of {z : ℕ → ℕ → ℕ → ℕ → ℂ} (M : ℕ → ℕ → ℕ → ℝ) (h : ∀ l < 65, ∀ l' < 65, ∀ j k, z l j l' k = (dl l l' * M (mg l) j k : ℝ)) :
    (∑ i ∈ ix n, ∑ a ∈ ix n, z i.1 i.2 a.1 a.2 * (conj (x i.1 i.2) * x a.1 a.2)).re = qq n x M := by
  rw [qq, sum_sigma' (range 65), ← ix, Complex.re_sum]; refine sum_congr rfl fun i hi => ?_
  --> i : (_ : ℕ) × ℕ;  hi : i ∈ ix n
  --> ⊢ (∑ a ∈ ix n, …).re = ∑ k ∈ range (n (mg i.fst)), M (mg i.fst) i.snd k * PF.cx.f (x i.fst i.snd) (x i.fst k)
  have hi := (mem_ix.1 hi).1
  --> hi : i.fst < 65
  rw [← sum_ix_dl n hi fun l k => M (mg i.1) i.2 k * PF.cx (x i.1 i.2) (x l k), Complex.re_sum]
  --> ⊢ ∑ i_1 ∈ ix n, (z i.fst i.snd i_1.fst i_1.snd * ((starRingEnd ℂ) (x i.fst i.snd) * x i_1.fst i_1.snd)).re = ∑ i_1 ∈ ix n, dl i.fst i_1.fst * (M (mg i.fst) i.snd i_1.snd * PF.cx.f (x i.fst i.snd) (x i_1.fst i_1.snd))
  exact sum_congr rfl fun a ha => by rw [h _ hi _ (mem_ix.1 ha).1, Complex.re_ofReal_mul, mul_assoc]; /-> a : (_ : ℕ) × ℕ;  ha : a ∈ ix n  ⊢ dl i.fst a.fst * (M (mg i.fst) i.snd a.snd * ((starRingEnd ℂ) (x i.fst i.snd) * x a.fst a.snd).re) = dl i.fst a.fst * (M (mg i.fst) i.snd a.snd * PF.cx.f (x i.fst i.snd) (x a.fst a.snd)) -/ rfl
lemma ip_lc (W : Wt Space) (f g) : W.ip (lc n x f) (lc n x g) =
    ∑ i ∈ ix n, ∑ a ∈ ix n, W.ip (f i.1 i.2) (g a.1 a.2) * (conj (x i.1 i.2) * x a.1 a.2) := by
  rw [lc, W.ip_sum_l]; simp only [lc, W.ip_sum_r]; congr! 2; simp; /-> x✝¹ : (_ : ℕ) × ℕ;  a✝¹ : x✝¹ ∈ ix n;  x✝ : (_ : ℕ) × ℕ;  a✝ : x✝ ∈ ix n  ⊢ x x✝.fst x✝.snd * ((starRingEnd ℂ) (x x✝¹.fst x✝¹.snd) * W.ip (f x✝¹.fst x✝¹.snd) (g x✝.fst x✝.snd)) = W.ip (f x✝¹.fst x✝¹.snd) (g x✝.fst x✝.snd) * ((starRingEnd ℂ) (x x✝¹.fst x✝¹.snd) * x x✝.fst x✝.snd) -/ ring
lemma pf_lc (W : Wt Space) {f g} (M : ℕ → ℕ → ℕ → ℝ) (h : ∀ l < 65, ∀ l' < 65, ∀ j k, W.ip (f l j) (g l' k) = (dl l l' * M (mg l) j k : ℝ)) :
    W.pf (lc n x f) (lc n x g) = qq n x M := by rw [W.pf_ip, ip_lc]; /-> ⊢ (∑ i ∈ ix n, ∑ a ∈ ix n, W.ip (f i.fst i.snd) (g a.fst a.snd) * ((starRingEnd ℂ) (x i.fst i.snd) * x a.fst a.snd)).re = qq n x M -/ exact qq_of M h
lemma qq_add (M N) : qq n x (fun m j k => M m j k + N m j k) = qq n x M + qq n x N := by simp only [qq, add_mul, sum_add_distrib]
lemma qq_sub (M N) : qq n x (fun m j k => M m j k - N m j k) = qq n x M - qq n x N := by simp only [qq, sub_mul, sum_sub_distrib]
lemma qq_mul (a : ℝ) (M) : qq n x (fun m j k => a * M m j k) = a * qq n x M := by simp only [qq, mul_sum, mul_assoc]
lemma qq_sum (s : Finset ℕ) (M : ℕ → ℕ → ℕ → ℕ → ℝ) : qq n x (fun m j k => ∑ a ∈ s, M a m j k) = ∑ a ∈ s, qq n x (M a) := by
  induction s using Finset.induction with
  --> ⊢ (qq n x fun m j k => ∑ a ∈ ∅, M a m j k) = ∑ a ∈ ∅, qq n x (M a)
  | empty => simp [qq]
  --> a : ℕ;  h : a ∉ s;  ih : (qq n x fun m j k => ∑ a ∈ s, M a m j k) = ∑ a ∈ s, qq n x (M a)
  --> ⊢ (qq n x fun m j k => ∑ a ∈ insert a s, M a m j k) = ∑ a ∈ insert a s, qq n x (M a)
  | insert a s h ih => simp only [sum_insert h, qq_add, ih]
lemma qq_congr {M N} (h : ∀ m, ∀ j < n m, ∀ k < n m, M m j k = N m j k) : qq n x M = qq n x N :=
  sum_lt fun _ _ => sum_lt fun j a => sum_lt fun k b => by rw [h _ j a k b]
lemma qq_pos {M} (h : ∀ m < 33, psd (n m) (M m)) : 0 ≤ qq n x M :=
  sum_nonneg fun _ hl => Psd.cx (h _ (mg_lt (mem_range.1 hl))) _
lemma qq_fac (n' : ℕ → ℕ) (B C : ℕ → ℕ → ℕ → ℝ) : ∑ i ∈ ix n', PF.cx (∑ j ∈ range (n (mg i.1)), B (mg i.1) i.2 j • x i.1 j)
    (∑ j ∈ range (n (mg i.1)), C (mg i.1) i.2 j • x i.1 j) = qq n x fun m j k => ∑ i ∈ range (n' m), B m i j * C m i k := by
  rw [ix, sum_sigma]; refine sum_lt fun l _ => ?_
  --> l : ℕ;  x✝ : l < 65
  --> ⊢ ∑ s ∈ range (n' (mg l)), PF.cx.f (∑ j ∈ range (n (mg ⟨l, s⟩.fst)), B (mg ⟨l, s⟩.fst) ⟨l, s⟩.snd j • x ⟨l, s⟩.fst j) (∑ j ∈ range (n (mg ⟨l, s⟩.fst)), C (mg ⟨l, s⟩.fst) ⟨l, s⟩.snd j • x ⟨l, s⟩.fst j) = ∑ j ∈ range (n (mg l)), ∑ k ∈ range (n (mg l)), (fun m j k => …) (mg l) j k * PF.cx.f (x l j) (x l k)
  simp only [PF.sum_sum]; rw [sum_comm]; refine sum_lt fun j _ => ?_
  --> j : ℕ;  x✝ : j < n (mg l)
  --> ⊢ ∑ x_1 ∈ range (n' (mg l)), ∑ j_1 ∈ range (n (mg l)), PF.cx.f (B (mg l) x_1 j • x l j) (C (mg l) x_1 j_1 • x l j_1) = ∑ x_1 ∈ range (n (mg l)), (∑ i ∈ range (n' (mg l)), B (mg l) i j * C (mg l) i x_1) * PF.cx.f (x l j) (x l x_1)
  rw [sum_comm]; refine sum_lt fun k _ => ?_
  --> k : ℕ;  x✝ : k < n (mg l)
  --> ⊢ ∑ x_1 ∈ range (n' (mg l)), PF.cx.f (B (mg l) x_1 j • x l j) (C (mg l) x_1 k • x l k) = (∑ i ∈ range (n' (mg l)), B (mg l) i j * C (mg l) i k) * PF.cx.f (x l j) (x l k)
  rw [sum_mul]; refine sum_lt fun i _ => ?_
  --> i : ℕ;  x✝ : i < n' (mg l)
  --> ⊢ PF.cx.f (B (mg l) i j • x l j) (C (mg l) i k • x l k) = B (mg l) i j * C (mg l) i k * PF.cx.f (x l j) (x l k)
  rw [PF.smul_l, PF.smul_r, mul_assoc]
lemma ip_one_lc {e : D Space} {l} (hl : l < 65) {f} (B : ℕ → ℝ) (h : ∀ l' < 65, ∀ j < n (mg l'), IP e (f l' j) = (dl l l' * B j : ℝ)) :
    IP e (lc n x f) = ∑ j ∈ range (n (mg l)), B j • x l j := by
  simp only [lc, Wt.ip_sum_r, Wt.ip_cmul_r, ix, sum_sigma]
  --> ⊢ ∑ x_1 ∈ range 65, ∑ x_2 ∈ range (n (mg x_1)), x x_1 x_2 * IP e (f x_1 x_2) = ∑ j ∈ range (n (mg l)), B j • x l j
  rw [sum_eq_single_of_mem l (mem_range.2 hl) fun k a e => sum_eq_zero fun j b => by simp [h k (mem_range.1 a) j (mem_range.1 b), dl, e.symm]]
  --> ⊢ ∑ x_1 ∈ range (n (mg l)), x l x_1 * IP e (f l x_1) = ∑ j ∈ range (n (mg l)), B j • x l j
  exact sum_lt fun j b => by simp [h l hl j b, mul_comm]
end

variable [F3 : Fact Facts3] {l l' : ℕ}
lemma eta_pos : 0 < eta := F3.out.1.1
lemma nu_pos : 0 < nu := F3.out.1.2.1
lemma al_pos {s} (h : s < 8) : 0 < al s := (F3.out.1.2.2.2 s h).1
lemma wv_pos {s} (h : s < 8) : 0 ≤ wv s := (F3.out.1.2.2.2 s h).2.1
lemma ts_pos {s} (h : s < 8) : 0 < ts s := (F3.out.1.2.2.2 s h).2.2
lemma hs_pos {s} (h : s < 8) (i) : 0 ≤ hs s i := by have := ts_pos h; unfold hs; /-> this : 0 < ts s  ⊢ 0 ≤ 2 * ts s * ↑i -/ positivity
lemma hs_pos' {s i j} (h : s < 8) (k : i + j ≠ 0) : 0 < hs s i + hs s j := by
  have := ts_pos h; unfold hs; rw [← mul_add, ← Nat.cast_add]; /-> this : 0 < ts s  ⊢ 0 < 2 * ts s * ↑(i + j) -/ positivity
lemma inv_le_gauss {r : ℝ} (h : 0 < r) : r⁻¹ ≤ ctail + eta * r⁻¹ ^ 2 + ∑ s ∈ range 8, wv s * exp (-(al s * r ^ 2)) := by
  have e0 := eta_pos
  --> e0 : 0 < eta
  have g0 (k) : 0 < rg k := by unfold rg; /-> ⊢ 0 < eta * rexp (↑k / 3000) -/ positivity
  have c1 := F3.out.1.2.2.1
  --> c1 : 1 ≤ ctail * rg 26000
  have c0 : 0 < ctail := by nlinarith [g0 26000]
  have s0 : 0 ≤ ∑ s ∈ range 8, wv s * exp (-(al s * r ^ 2)) := sum_nonneg fun s k => mul_nonneg (wv_pos (mem_range.1 k)) (exp_pos _).le
  rcases le_total r eta with l | l
  --> l : r ≤ eta
  · have : r⁻¹ ≤ eta * r⁻¹ ^ 2 := by field_simp; /-> ⊢ r ≤ eta -/ exact l
    linarith
  --> l : eta ≤ r
  obtain ⟨k, a, b, c⟩ := grid rg 26000 (x := r) (by simpa [rg])
  --> k : ℕ;  a : k ≤ 26000;  b : rg k ≤ r;  c : k = 26000 ∨ r ≤ rg (k + 1)
  rcases a.eq_or_lt with rfl | a
  --> a : 26000 ≤ 26000;  b : rg 26000 ≤ r;  c : 26000 = 26000 ∨ r ≤ rg (26000 + 1)
  · have : r⁻¹ ≤ ctail := by field_simp; /-> ⊢ 1 ≤ r * ctail -/ nlinarith
    have : 0 ≤ eta * r⁻¹ ^ 2 := by positivity
    linarith
  --> a : k < 26000
  have c := c.resolve_left a.ne
  --> c : r ≤ rg (k + 1)
  refine le_trans (by rw [one_div]; exact inv_anti₀ (g0 k) b) ((F3.out.2.1 k a).trans ?_)
  --> ⊢ ctail + eta / rg (k + 1) ^ 2 + ∑ s ∈ range 8, wv s * rexp (-(al s * rg (k + 1) ^ 2)) ≤ …
  rw [inv_pow, ← div_eq_mul_inv]; gcongr with s k
  --> a✝ : k✝ ≤ 26000;  b : rg k✝ ≤ r;  c✝ : k✝ = 26000 ∨ r ≤ rg (k✝ + 1);  a : k✝ < 26000
  --> c : r ≤ rg (k✝ + 1);  s : ℕ;  k : s ∈ range 8  ⊢ 0 ≤ wv s
  exacts [wv_pos (mem_range.1 k), (al_pos (mem_range.1 k)).le]
def Wl (s : ℕ) : PF (D Space) := PF.sum (range 5) fun k => (gW (al s) (RR k)).pf.scale _ (ZZ_pos k)
lemma Wl_ap (s f g) : Wl s f g = ∑ k ∈ range 5, ZZ k * (gW (al s) (RR k)).pf f g := rfl
lemma V1_le {u} (hu : u ∈ Sm _) : V1 u u ≤ 9 * (ctail * NN u u + eta * (8 * T1 u u)) + ∑ s ∈ range 8, wv s * Wl s u u := by
  simp only [Wl_ap, mul_sum, mul_left_comm (wv _)]
  --> ⊢ V1.f u u ≤ … + ∑ s ∈ range 8, ∑ x ∈ range 5, ZZ x * (wv s * (gW (al s) (RR x)).pf.f u u)
  rw [sum_comm, ← ZZ_sum, sum_mul, ← sum_add_distrib, V1_ap]; refine sum_lt_le fun k _ => ?_
  --> k : ℕ;  x✝ : k < 5
  --> ⊢ ZZ k * (nuc k).W.pf.f u u ≤ ZZ k * … + ∑ x ∈ range 8, ZZ k * (wv x * (gW (al x) (RR k)).pf.f u u)
  rw [← mul_sum, ← mul_add]; refine mul_le_mul_of_nonneg_left ?_ (ZZ_pos k)
  --> ⊢ (nuc k).W.pf.f u u ≤ ctail * NN.f u u + eta * (8 * T1.f u u) + ∑ i ∈ range 8, wv i * (gW (al i) (RR k)).pf.f u u
  have := ((nuc k).W.lift u u).le_ae ((((NN_lift u u).mul ctail).add (((invD (zc (RR k)) 2 le_rfl).lift u u).mul eta)).add
    (Lift.sum (range 8) fun s _ => ((gW (al s) (RR k)).lift u u).mul (wv s))) ((nuc k).ne.mono fun x h => by
      --> x : Space;  h : 0 < (nuc k).r x
      --> ⊢ (nuc k).W.w x * PF.cx.f (u.f x) (u.f x) ≤ ctail * PF.cx.f (u.f x) (u.f x) + eta * ((invD (zc (RR k)) 2 ⋯).w x * PF.cx.f (u.f x) (u.f x)) + ∑ i ∈ range 8, wv i * ((gW (al i) (RR k)).w x * PF.cx.f (u.f x) (u.f x))
      rw [(nuc k).hW]; refine (mul_le_mul_of_nonneg_right (inv_le_gauss h) (PF.pos _ _)).trans_eq ?_
      --> ⊢ (ctail + eta * ((nuc k).r x)⁻¹ ^ 2 + ∑ s ∈ range 8, wv s * rexp (-(al s * (nuc k).r x ^ 2))) * PF.cx.f (u.f x) (u.f x) = …
      simp only [add_mul, sum_mul, mul_assoc]; congr 1
      --> ⊢ ∑ x_1 ∈ range 8, wv x_1 * (rexp (-(al x_1 * (nuc k).r x ^ 2)) * PF.cx.f (u.f x) (u.f x)) = …
      exact sum_lt fun s k => by simp [gW, abs_of_pos (al_pos k), nuc, pot1])
  --> this : (nuc k).W.pf.f u u ≤ ctail * NN.f u u + eta * (invD (zc (RR k)) 2 ⋯).pf.f u u + ∑ i ∈ range 8, wv i * (gW (al i) (RR k)).pf.f u u
  linarith [mul_le_mul_of_nonneg_left (hardy hu (zc (RR k))) eta_pos.le]
lemma Wl_le {s} (h : s < 8) (u) : Wl s u u ≤ mx s * NN u u := by
  refine (Lift.sum (range 5) fun k _ => ((gW (al s) (RR k)).lift u u).mul (ZZ k)).le ((NN_lift u u).mul _) fun x => ?_
  --> x : Space
  --> ⊢ ∑ i ∈ range 5, ZZ i * ((gW (al s) (RR i)).w x * PF.cx.f (u.f x) (u.f x)) ≤ mx s * PF.cx.f (u.f x) (u.f x)
  simp only [← mul_assoc, ← sum_mul]; refine mul_le_mul_of_nonneg_right (le_sqrt_of_sq_le ?_) (PF.pos _ _)
  --> ⊢ (∑ i ∈ range 5, ZZ i * (gW (al s) (RR i)).w x) ^ 2 ≤ ∑ a ∈ range 5, ∑ b ∈ range 5, ZZ a * ZZ b * rexp (-(al s * (RR a - RR b) ^ 2 / 2))
  rw [sq, sum_mul_sum]; refine sum_lt_le fun a _ => sum_lt_le fun b _ => ?_
  --> a : ℕ;  x✝¹ : a < 5;  b : ℕ;  x✝ : b < 5
  --> ⊢ ZZ a * (gW (al s) (RR a)).w x * (ZZ b * (gW (al s) (RR b)).w x) ≤ …
  have p := al_pos h; have := ZZ_pos a; have := ZZ_pos b
  --> p : 0 < al s;  this✝ : 0 ≤ ZZ a;  this : 0 ≤ ZZ b
  rw [mul_mul_mul_comm, gW_w p.le, gW_w p.le, ← exp_add]; gcongr
  --> ⊢ -Q1 (al s) (al s) (RR a) x + -Q1 (al s) (al s) (RR b) x ≤ -(al s * (RR a - RR b) ^ 2 / 2)
  have : 0 ≤ al s * (x 0 ^ 2 + x 1 ^ 2 + (x 2 - (RR a + RR b) / 2) ^ 2) := by positivity
  unfold Q1; /-> ⊢ -(al s * (x.ofLp 0 ^ 2 + x.ofLp 1 ^ 2) + al s * (x.ofLp 2 - RR a) ^ 2) + -(al s * (x.ofLp 0 ^ 2 + x.ofLp 1 ^ 2) + al s * (x.ofLp 2 - RR b) ^ 2) ≤ -(al s * (RR a - RR b) ^ 2 / 2) -/ linarith
def hp (s : ℕ) (u : D Space) := ∑ i ∈ range 4, ((3 : ℕ).choose i * (-1) ^ i : ℝ) • hk (hs s i) u
def mul1 (T : ℝ) := theta * T + gam1 - ∑ s ∈ range 8, (1 + nu) * wv s * mx s * (1 - exp (-(ts s * T))) ^ 6
lemma mul1_spec {T : ℝ} (h : 0 ≤ T) : 0 < mul1 T ∧ 1 ≤ mul1 T * ∑ t ∈ range 16, gu t * exp (-(gs t * T)) := by
  obtain ⟨k, a, b, c⟩ := grid tg 60000 (x := T) (by simpa [tg])
  --> k : ℕ;  a : k ≤ 60000;  b : tg k ≤ T;  c : k = 60000 ∨ T ≤ tg (k + 1)
  obtain ⟨m0, m1⟩ := F3.out.2.2.2.1 k (by omega)
  --> m0 : 0 < mlow k
  --> m1 : 1 ≤ mlow k * ∑ t ∈ range 16, min (gu t * rexp (-(gs t * tg k))) (gu t * if k = 60000 ∧ gs t ≠ 0 then 0 else rexp (-(gs t * tg (k + 1))))
  obtain ⟨t0, g0⟩ := F3.out.2.2.1
  --> t0 : 0 ≤ theta;  g0 : ∀ t < 16, 0 ≤ gs t
  have l : mlow k ≤ mul1 T := by
    unfold mlow mul1; refine sub_le_sub (by gcongr) (sum_lt_le fun s hs => ?_)
    --> s : ℕ;  hs : s < 8
    --> ⊢ (1 + nu) * wv s * mx s * (1 - rexp (-(ts s * T))) ^ 6 ≤ (1 + nu) * wv s * mx s * (if k = 60000 then 1 else 1 - rexp (-(ts s * tg (k + 1)))) ^ 6
    have := nu_pos; have := wv_pos hs; have := ts_pos hs
    --> this✝¹ : 0 < nu;  this✝ : 0 ≤ wv s;  this : 0 < ts s
    refine mul_le_mul_of_nonneg_left (pow_le_pow_left₀ (by simp; positivity) ?_ 6) (by unfold mx; /-> ⊢ 0 ≤ (1 + nu) * wv s * √(∑ a ∈ range 5, ∑ b ∈ range 5, ZZ a * ZZ b * rexp (-(al s * (RR a - RR b) ^ 2 / 2))) -/ positivity)
    --> ⊢ 1 - rexp (-(ts s * T)) ≤ if k = 60000 then 1 else 1 - rexp (-(ts s * tg (k + 1)))
    split_ifs with e
    --> e : k = 60000  ⊢ 1 - rexp (-(ts s * T)) ≤ 1
    · simp [(exp_pos _).le]
    --> e : ¬k = 60000  ⊢ 1 - rexp (-(ts s * T)) ≤ 1 - rexp (-(ts s * tg (k + 1)))
    · gcongr; /-> ⊢ T ≤ tg (k + 1) -/ exact c.resolve_left e
  refine ⟨m0.trans_le l, m1.trans (mul_le_mul l (sum_lt_le fun t ht => ?_) (by nlinarith) (by linarith))⟩
  --> t : ℕ;  ht : t < 16
  --> ⊢ min (gu t * rexp (-(gs t * tg k))) (gu t * if k = 60000 ∧ gs t ≠ 0 then 0 else rexp (-(gs t * tg (k + 1)))) ≤ gu t * rexp (-(gs t * T))
  have g0 := g0 t ht
  --> g0 : 0 ≤ gs t
  rcases le_total 0 (gu t) with u | u
  --> u : 0 ≤ gu t
  · refine (min_le_right _ _).trans (mul_le_mul_of_nonneg_left ?_ u); split_ifs with e
    --> e : k = 60000 ∧ gs t ≠ 0  ⊢ 0 ≤ rexp (-(gs t * T))
    · positivity
    --> e : ¬(k = 60000 ∧ gs t ≠ 0)  ⊢ rexp (-(gs t * tg (k + 1))) ≤ rexp (-(gs t * T))
    · rcases c with c | c
      --> c : k = 60000
      · simp [show gs t = 0 by tauto]
      --> c : T ≤ tg (k + 1)
      · gcongr
  --> u : gu t ≤ 0
  · exact (min_le_left _ _).trans (mul_le_mul_of_nonpos_left (by gcongr) u)
lemma high_le {u} (hu : u ∈ Sm _) (f) : ∑ s ∈ range 8, (1 + nu) * wv s * Wl s (hp s u) (hp s u) ≤
    theta * T1 u u + gam1 * NN u u - 2 * NN f u + ∑ t ∈ range 16, gu t * NN (hk (gs t) f) (hk (gs t) f) := by
  refine le_trans (sum_lt_le fun s h => ?_) ((Lift.sum (range 8) fun s _ => (planch (hp s u) (hp s u)).mul ((1 + nu) * wv s * mx s)).le
    (((((planchT hu).mul theta).add ((planch u u).mul gam1)).sub ((planch f u).mul 2)).add
    (Lift.sum (range 16) fun t _ => (planch (hk (gs t) f) (hk (gs t) f)).mul (gu t))) fun ξ => ?_)
  --> s : ℕ;  h : s < 8
  --> ⊢ (1 + nu) * wv s * (Wl s).f (hp s u) (hp s u) ≤ (1 + nu) * wv s * mx s * NN.f (hp s u) (hp s u)
  · have := nu_pos; have := wv_pos h
    --> this✝ : 0 < nu;  this : 0 ≤ wv s
    rw [mul_assoc _ (mx s)]; gcongr; /-> ⊢ (Wl s).f (hp s u) (hp s u) ≤ mx s * NN.f (hp s u) (hp s u) -/ exact Wl_le h _
  --> ξ : Space
  --> ⊢ ∑ i ∈ range 8, (1 + nu) * wv i * mx i * PF.cx.f (FT (hp i u) ξ) (FT (hp i u) ξ) ≤ theta * (TT ξ * PF.cx.f (FT u ξ) (FT u ξ)) + gam1 * PF.cx.f (FT u ξ) (FT u ξ) - 2 * PF.cx.f (FT f ξ) (FT u ξ) + ∑ i ∈ range 16, gu i * PF.cx.f (FT ((hk (gs i)) f) ξ) (FT ((hk (gs i)) f) ξ)
  obtain ⟨m0, m1⟩ := mul1_spec (T := TT ξ) (by unfold TT; /-> ⊢ 0 ≤ 2 * π ^ 2 * ‖ξ‖ ^ 2 -/ positivity)
  --> m0 : 0 < mul1 (TT ξ);  m1 : 1 ≤ mul1 (TT ξ) * ∑ t ∈ range 16, gu t * rexp (-(gs t * TT ξ))
  rw [sum_lt (n := 8) (g := fun s => (1 + nu) * wv s * mx s * (1 - exp (-(ts s * TT ξ))) ^ 6 * PF.cx (FT u ξ) (FT u ξ)),
    sum_lt (n := 16) (g := fun t => gu t * exp (-(gs t * TT ξ)) * PF.cx (FT f ξ) (FT f ξ)), ← sum_mul, ← sum_mul]
  --> ⊢ (∑ i ∈ range 8, (1 + nu) * wv i * mx i * (1 - rexp (-(ts i * TT ξ))) ^ 6) * PF.cx.f (FT u ξ) (FT u ξ) ≤ … + (∑ i ∈ range 16, gu i * rexp (-(gs i * TT ξ))) * PF.cx.f (FT f ξ) (FT f ξ)
  · have := PF.cx.amgm (FT f ξ) (-FT u ξ) m0
    --> this : 0 ≤ 1 / mul1 (TT ξ) * PF.cx.f (FT f ξ) (FT f ξ) + 2 * PF.cx.f (FT f ξ) (-FT u ξ) + mul1 (TT ξ) * PF.cx.f (-FT u ξ) (-FT u ξ)
    simp only [PF.neg_l, PF.neg_r] at this
    --> this : 0 ≤ … + 2 * -PF.cx.f (FT f ξ) (FT u ξ) + mul1 (TT ξ) * - -PF.cx.f (FT u ξ) (FT u ξ)
    have k := mul_le_mul_of_nonneg_right ((div_le_iff₀' m0).2 m1) (PF.cx.pos (FT f ξ))
    --> k : 1 / mul1 (TT ξ) * PF.cx.f (FT f ξ) (FT f ξ) ≤ (∑ t ∈ range 16, gu t * rexp (-(gs t * TT ξ))) * PF.cx.f (FT f ξ) (FT f ξ)
    generalize 1 / mul1 (TT ξ) = z at *; unfold mul1 at this; /-> z : ℝ;  this : 0 ≤ z * PF.cx.f (FT f ξ) (FT f ξ) + 2 * -PF.cx.f (FT f ξ) (FT u ξ) + (theta * TT ξ + gam1 - ∑ s ∈ range 8, (1 + nu) * wv s * mx s * (1 - rexp (-(ts s * TT ξ))) ^ 6) * - -PF.cx.f (FT u ξ) (FT u ξ);  k : z * PF.cx.f (FT f ξ) (FT f ξ) ≤ (∑ t ∈ range 16, gu t * rexp (-(gs t * TT ξ))) * PF.cx.f (FT f ξ) (FT f ξ) -/ linarith
  --> ⊢ ∀ i < 16, … = gu i * rexp (-(gs i * TT ξ)) * PF.cx.f (FT f ξ) (FT f ξ)
  · intro t h; simp only [FT_hk (F3.out.2.2.1.2 t h), PF.smul_l, PF.smul_r]
    --> t : ℕ;  h : t < 16
    --> ⊢ gu t * (rexp (-(gs t / 2 * TT ξ)) * (rexp (-(gs t / 2 * TT ξ)) * PF.cx.f (FT f ξ) (FT f ξ))) = gu t * rexp (-(gs t * TT ξ)) * PF.cx.f (FT f ξ) (FT f ξ)
    rw [← mul_assoc (exp _), ← exp_add]; /-> ⊢ gu t * (rexp (-(gs t / 2 * TT ξ) + -(gs t / 2 * TT ξ)) * PF.cx.f (FT f ξ) (FT f ξ)) = … -/ ring_nf
  --> ⊢ ∀ i < 8, … = (1 + nu) * wv i * mx i * (1 - rexp (-(ts i * TT ξ))) ^ 6 * PF.cx.f (FT u ξ) (FT u ξ)
  · intro s h
    --> s : ℕ;  h : s < 8
    --> ⊢ (1 + nu) * wv s * mx s * PF.cx.f (FT (hp s u) ξ) (FT (hp s u) ξ) = (1 + nu) * wv s * mx s * (1 - rexp (-(ts s * TT ξ))) ^ 6 * PF.cx.f (FT u ξ) (FT u ξ)
    have e (i : ℕ) : exp (-(hs s i / 2 * TT ξ)) = exp (-(ts s * TT ξ)) ^ i := by rw [← exp_nat_mul, hs]; /-> ⊢ rexp (-(2 * ts s * ↑i / 2 * TT ξ)) = rexp (↑i * -(ts s * TT ξ)) -/ ring_nf
    simp only [hp, sum_range_succ, sum_range_zero, zero_add, FT_add, FT_smul, FT_hk (hs_pos h _), e, PF.smul_l, PF.smul_r, PF.add_l, PF.add_r]
    norm_num [Nat.choose]; ring
def kap : D X2 := ∑ s ∈ range 8, ∑ i ∈ range 4, ∑ j ∈ range 4, ∑ a ∈ range 5, (kc s i j * ZZ a) • kk (al s) (RR a) (hs s i) (hs s j)
lemma kap_ip (u v) : IP (u ⊠ cj v) kap = ∑ s ∈ range 8, ∑ i ∈ range 4, ∑ j ∈ range 4, ∑ a ∈ range 5,
    (kc s i j * ZZ a : ℝ) * (gW (al s) (RR a)).ip (hk (hs s i) u) (hk (hs s j) v) := by
  simp only [kap, Wt.ip_sum_r, Wt.ip_smul_r]
  --> ⊢ ∑ x ∈ range 8, ∑ x_1 ∈ range 4, ∑ x_2 ∈ range 4, ∑ x_3 ∈ range 5, ↑(kc x x_1 x_2 * ZZ x_3) * IP (u ⊠ cj v) (kk (al x) (RR x_3) (hs x x_1) (hs x x_2)) = …
  refine sum_lt fun s h => sum_lt fun i _ => sum_lt fun j _ => sum_lt fun a _ => ?_
  --> s : ℕ;  h : s < 8;  i : ℕ;  x✝² : i < 4;  j : ℕ;  x✝¹ : j < 4;  a : ℕ;  x✝ : a < 5
  --> ⊢ ↑(kc s i j * ZZ a) * IP (u ⊠ cj v) (kk (al s) (RR a) (hs s i) (hs s j)) = …
  by_cases e : i + j = 0
  --> e : i + j = 0
  · rw [kc, if_pos e]; /-> ⊢ ↑(0 * ZZ a) * … = ↑(0 * ZZ a) * … -/ simp
  --> e : ¬i + j = 0
  · rw [kk_spec (al_pos h) (hs_pos h i) (hs_pos h j) (hs_pos' h e)]
lemma kap_low (u) : ∑ s ∈ range 8, (1 + nu) * wv s * Wl s (hp s u) (hp s u) + NN (u ⊠ cj u) kap = (1 + nu) * ∑ s ∈ range 8, wv s * Wl s u u := by
  rw [Wt.pf_ip, kap_ip]; simp only [Complex.re_sum, Complex.re_ofReal_mul, ← Wt.pf_ip, mul_assoc (kc _ _ _), ← mul_sum, ← Wl_ap]
  --> ⊢ … + ∑ x ∈ range 8, ∑ x_1 ∈ range 4, ∑ i ∈ range 4, kc x x_1 i * (Wl x).f ((hk (hs x x_1)) u) ((hk (hs x i)) u) = …
  rw [← sum_add_distrib, mul_sum]; refine sum_lt fun s _ => ?_
  --> s : ℕ;  x✝ : s < 8
  --> ⊢ … + ∑ x ∈ range 4, ∑ i ∈ range 4, kc s x i * (Wl s).f ((hk (hs s x)) u) ((hk (hs s i)) u) = (1 + nu) * (wv s * (Wl s).f u u)
  simp [hp, sum_range_succ, kc, show hs s 0 = 0 by simp [hs], Nat.choose]; ring
lemma kap_norm : NN kap kap = ktot := by
  nth_rw 1 [kap]; simp only [PF.sum_l]; simp only [kap, PF.sum_r]
  --> ⊢ ∑ x ∈ range 8, ∑ x_1 ∈ range 4, ∑ x_2 ∈ range 4, ∑ i ∈ range 5, ∑ x_3 ∈ range 8, ∑ x_4 ∈ range 4, ∑ x_5 ∈ range 4, ∑ i_1 ∈ range 5, NN.f ((kc x x_1 x_2 * ZZ i) • kk (al x) (RR i) (hs x x_1) (hs x x_2)) ((kc x_3 x_4 x_5 * ZZ i_1) • kk (al x_3) (RR i_1) (hs x_3 x_4) (hs x_3 x_5)) = ktot
  refine sum_lt fun s h => sum_lt fun i _ => sum_lt fun j _ => sum_lt fun a _ => sum_lt fun t h' => sum_lt fun k _ => sum_lt fun l _ => sum_lt fun b _ => ?_
  --> s : ℕ;  h : s < 8;  i : ℕ;  x✝⁵ : i < 4;  j : ℕ;  x✝⁴ : j < 4;  a : ℕ;  x✝³ : a < 5;  t : ℕ
  --> h' : t < 8;  k : ℕ;  x✝² : k < 4;  l : ℕ;  x✝¹ : l < 4;  b : ℕ;  x✝ : b < 5
  --> ⊢ NN.f ((kc s i j * ZZ a) • kk (al s) (RR a) (hs s i) (hs s j)) ((kc t k l * ZZ b) • kk (al t) (RR b) (hs t k) (hs t l)) = if i + j = 0 ∨ k + l = 0 then 0 else kc s i j * ZZ a * (kc t k l * ZZ b) * kov (al s) (RR a) (hs s i) (hs s j) (al t) (RR b) (hs t k) (hs t l)
  split_ifs with e
  --> e : i + j = 0 ∨ k + l = 0
  --> ⊢ NN.f ((kc s i j * ZZ a) • kk (al s) (RR a) (hs s i) (hs s j)) ((kc t k l * ZZ b) • kk (al t) (RR b) (hs t k) (hs t l)) = 0
  · rcases e with e | e <;> simp only [kc, if_pos e, zero_mul, zero_smul, PF.zero_l, PF.zero_r]
  --> e : ¬(i + j = 0 ∨ k + l = 0)
  --> ⊢ NN.f ((kc s i j * ZZ a) • kk (al s) (RR a) (hs s i) (hs s j)) ((kc t k l * ZZ b) • kk (al t) (RR b) (hs t k) (hs t l)) = kc s i j * ZZ a * (kc t k l * ZZ b) * kov (al s) (RR a) (hs s i) (hs s j) (al t) (RR b) (hs t k) (hs t l)
  rw [not_or] at e
  --> e : ¬i + j = 0 ∧ ¬k + l = 0
  simp only [kk, PF.smul_l, PF.smul_r, kov, kde, W1.pf_of (el2_spec (kk_ok (al_pos h) (hs_pos h i) (hs_pos h j) (hs_pos' h e.1))
    (kk_ok (al_pos h') (hs_pos h' k) (hs_pos h' l) (hs_pos' h' e.2)) _ _ _ _ 0 0).1]; ring
lemma kap_conj (u v) : conj (IP (u ⊠ cj v) kap) = IP (v ⊠ cj u) kap := by
  simp only [kap_ip, map_sum, map_mul, Complex.conj_ofReal, Wt.ip_conj]; refine sum_lt fun s _ => ?_
  --> s : ℕ;  x✝ : s < 8
  --> ⊢ ∑ x ∈ range 4, ∑ x_1 ∈ range 4, ∑ x_2 ∈ range 5, ↑(kc s x x_1 * ZZ x_2) * (gW (al s) (RR x_2)).ip ((hk (hs s x_1)) v) ((hk (hs s x)) u) = ∑ i ∈ range 4, ∑ j ∈ range 4, ∑ a ∈ range 5, ↑(kc s i j * ZZ a) * (gW (al s) (RR a)).ip ((hk (hs s i)) v) ((hk (hs s j)) u)
  rw [sum_comm]; refine sum_lt fun i _ => sum_lt fun j _ => ?_
  --> i : ℕ;  x✝¹ : i < 4;  j : ℕ;  x✝ : j < 4
  --> ⊢ ∑ x ∈ range 5, ↑(kc s j i * ZZ x) * (gW (al s) (RR x)).ip ((hk (hs s i)) v) ((hk (hs s j)) u) = …
  rw [kc, kc, add_comm i, mul_right_comm]
def fp (l i : ℕ) := g1 l (rf (ir (mg l) i)) (zb (iz (mg l) i)) (zp (iz (mg l) i))
def fam (l j : ℕ) := ∑ i ∈ range (nP (mg l)), fc (mg l) j i • fp l i
lemma fp_pos (h : l < 65) {i} (k : i < nP (mg l)) : 0 < rf (ir (mg l) i) ∧ 0 < zb (iz (mg l) i) := F3.out.2.2.2.2.1 _ (mg_lt h) i k
def fm' (o m j k : ℕ) := ∑ i ∈ range (nP m), fc m j i * ∑ a ∈ range (nP m), fc m k a * fe o m i a
lemma fm_eq (o m) : ∀ j < nF m, ∀ k < nF m, fm' o m j k = fm o m j k := fun j a k b => by
  --> ⊢ fm' o m j k = fm o m j k
  rw [fm, if_pos ⟨a, b⟩]; /-> ⊢ fm' o m j k = ∑ i ∈ range (nP m), fc m j i * fh o m k i -/ exact sum_lt fun i c => by rw [fh, if_pos ⟨b, c⟩]
lemma fam_gen (o j k) {z : ℕ → ℕ → ℂ} (h : ∀ i < nP (mg l), ∀ a < nP (mg l'), ∃ r : ℝ, z i a = (dl l l' * r : ℝ) ∧ (l = l' → r = fe o (mg l) i a)) :
    ∑ i ∈ range (nP (mg l)), fc (mg l) j i * ∑ a ∈ range (nP (mg l')), fc (mg l') k a * z i a = (dl l l' * fm' o (mg l) j k : ℝ) := by
  by_cases e : l = l'
  --> e : l = l'
  · subst e; rw [dl_self, one_mul, fm']; push_cast; refine sum_lt fun i hi => congrArg _ (sum_lt fun a ha => ?_)
    --> h : ∀ i < nP (mg l), ∀ a < nP (mg l), ∃ r, z i a = ↑(dl l l * r) ∧ (l = l → r = fe o (mg l) i a)
    --> i : ℕ;  hi : i < nP (mg l);  a : ℕ;  ha : a < nP (mg l)
    --> ⊢ ↑(fc (mg l) k a) * z i a = ↑(fc (mg l) k a) * ↑(fe o (mg l) i a)
    obtain ⟨r, a, b⟩ := h i hi a ha; /-> ha : a✝ < nP (mg l);  r : ℝ;  a : z i a✝ = ↑(dl l l * r);  b : l = l → r = fe o (mg l) i a✝  ⊢ ↑(fc (mg l) k a✝) * z i a✝ = ↑(fc (mg l) k a✝) * ↑(fe o (mg l) i a✝) -/ simp [a, b]
  --> e : ¬l = l'
  · rw [dl, if_neg e, zero_mul]; refine sum_eq_zero fun i hi => mul_eq_zero_of_right _ (sum_eq_zero fun a ha => ?_)
    --> i : ℕ;  hi : i ∈ range (nP (mg l));  a : ℕ;  ha : a ∈ range (nP (mg l'))
    --> ⊢ ↑(fc (mg l') k a) * z i a = 0
    obtain ⟨r, a, b⟩ := h i (mem_range.1 hi) a (mem_range.1 ha); /-> ha : a✝ ∈ range (nP (mg l'));  r : ℝ;  a : z i a✝ = ↑(dl l l' * r);  b : l = l' → r = fe o (mg l) i a✝  ⊢ ↑(fc (mg l') k a✝) * z i a✝ = 0 -/ simp [a, dl, e]
lemma fam_S (h : l < 65) (h' : l' < 65) (j k) : IP (fam l j) (fam l' k) = (dl l l' * fm' 0 (mg l) j k : ℝ) := by
  rw [fam]; simp only [Wt.ip_sum_l, Wt.ip_smul_l]; simp only [fam, Wt.ip_sum_r, Wt.ip_smul_r]
  --> ⊢ ∑ x ∈ range (nP (mg l)), ↑(fc (mg l) j x) * ∑ x_1 ∈ range (nP (mg l')), ↑(fc (mg l') k x_1) * IP (fp l x) (fp l' x_1) = ↑(dl l l' * fm' 0 (mg l) j k)
  refine fam_gen _ _ _ fun i a c b => ⟨_, IP_gg (fp_pos h a).1 (fp_pos h a).2 (fp_pos h' b).1 (fp_pos h' b).2 .., ?_⟩
  --> i : ℕ;  a : i < nP (mg l);  c : ℕ;  b : c < nP (mg l')
  --> ⊢ l = l' → ovr (mg l) (rf (ir (mg l) i) + rf (ir (mg l') c)) * ovz (zb (iz (mg l) i)) (zp (iz (mg l) i)) (zb (iz (mg l') c)) (zp (iz (mg l') c)) 0 0 = fe 0 (mg l) i c
  rintro rfl; /-> h' : l < 65;  b : c < nP (mg l)  ⊢ ovr (mg l) (rf (ir (mg l) i) + rf (ir (mg l) c)) * ovz (zb (iz (mg l) i)) (zp (iz (mg l) i)) (zb (iz (mg l) c)) (zp (iz (mg l) c)) 0 0 = fe 0 (mg l) i c -/ simp [fe, a, b]
lemma fam_G (h : l < 65) (h' : l' < 65) (j k) :
    ∑ t ∈ range 16, gu t * IP (hk (gs t) (fam l j)) (hk (gs t) (fam l' k)) = (dl l l' * fm' 2 (mg l) j k : ℝ) := by
  rw [← fam_gen 2 j k (z := fun i a => ∑ t ∈ range 16, gu t * IP (hk (gs t) (fp l i)) (hk (gs t) (fp l' a))) fun i a c b =>
    ⟨∑ t ∈ range 16, gR (mg l) (ir (mg l) i) (ir (mg l') c) t * gZ (iz (mg l) i) (iz (mg l') c) t, ?_, by rintro rfl; /-> i : ℕ;  a : i < nP (mg l);  c : ℕ;  h' : l < 65;  b : c < nP (mg l)  ⊢ ∑ t ∈ range 16, gR (mg l) (ir (mg l) i) (ir (mg l) c) t * gZ (iz (mg l) i) (iz (mg l) c) t = fe 2 (mg l) i c -/ simp [fe, a, b]⟩]
  --> ⊢ … = ∑ i ∈ range (nP (mg l)), ↑(fc (mg l) j i) * ∑ a ∈ range (nP (mg l')), ↑(fc (mg l') k a) * ∑ t ∈ range 16, ↑(gu t) * IP ((hk (gs t)) (fp l i)) ((hk (gs t)) (fp l' a))
  · rw [fam]; simp only [map_sum, map_smul, Wt.ip_sum_l, Wt.ip_smul_l]; simp only [fam, map_sum, map_smul, Wt.ip_sum_r, Wt.ip_smul_r, mul_sum]
    --> ⊢ ∑ x ∈ range 16, ∑ x_1 ∈ range (nP (mg l)), ∑ i ∈ range (nP (mg l')), ↑(gu x) * (↑(fc (mg l) j x_1) * (↑(fc (mg l') k i) * IP ((hk (gs x)) (fp l x_1)) ((hk (gs x)) (fp l' i)))) = ∑ x ∈ range (nP (mg l)), ∑ x_1 ∈ range (nP (mg l')), ∑ i ∈ range 16, ↑(fc (mg l) j x) * (↑(fc (mg l') k x_1) * (↑(gu i) * IP ((hk (gs i)) (fp l x)) ((hk (gs i)) (fp l' x_1))))
    rw [sum_comm]; refine sum_lt fun i _ => ?_
    --> i : ℕ;  x✝ : i < nP (mg l)
    --> ⊢ ∑ x ∈ range 16, ∑ i_1 ∈ range (nP (mg l')), ↑(gu x) * (↑(fc (mg l) j i) * (↑(fc (mg l') k i_1) * IP ((hk (gs x)) (fp l i)) ((hk (gs x)) (fp l' i_1)))) = ∑ x ∈ range (nP (mg l')), ∑ i_1 ∈ range 16, ↑(fc (mg l) j i) * (↑(fc (mg l') k x) * (↑(gu i_1) * IP ((hk (gs i_1)) (fp l i)) ((hk (gs i_1)) (fp l' x))))
    rw [sum_comm]; congr! 2; /-> a✝¹ : x✝¹ ∈ range (nP (mg l'));  a✝ : x✝ ∈ range 16  ⊢ ↑(gu x✝) * (↑(fc (mg l) j i) * (↑(fc (mg l') k x✝¹) * IP ((hk (gs x✝)) (fp l i)) ((hk (gs x✝)) (fp l' x✝¹)))) = ↑(fc (mg l) j i) * (↑(fc (mg l') k x✝¹) * (↑(gu x✝) * IP ((hk (gs x✝)) (fp l i)) ((hk (gs x✝)) (fp l' x✝¹)))) -/ ring
  --> i : ℕ;  a : i < nP (mg l);  c : ℕ;  b : c < nP (mg l')
  --> ⊢ ∑ t ∈ range 16, ↑(gu t) * IP ((hk (gs t)) (fp l i)) ((hk (gs t)) (fp l' c)) = ↑(dl l l' * ∑ t ∈ range 16, gR (mg l) (ir (mg l) i) (ir (mg l') c) t * gZ (iz (mg l) i) (iz (mg l') c) t)
  · rw [mul_sum, Complex.ofReal_sum]; refine sum_lt fun t ht => ?_
    --> t : ℕ;  ht : t < 16  ⊢ … = ↑(dl l l' * (… * gZ (iz (mg l) i) (iz (mg l') c) t))
    have g := F3.out.2.2.1.2 t ht
    --> g : 0 ≤ gs t
    rw [← gW_zero, fp, fp, ip_hh (fp_pos h a).1 (fp_pos h a).2 (fp_pos h' b).1 (fp_pos h' b).2 le_rfl g g, ← hr, ← hz, gR, gZ]; push_cast; /-> ⊢ ↑(gu t) * (↑(dl l l') * (↑(hr (mg l) (rf (ir (mg l) i)) (rf (ir (mg l') c)) 0 (gs t) (gs t)) * ↑(hz (zb (iz (mg l) i)) (zp (iz (mg l) i)) (zb (iz (mg l') c)) (zp (iz (mg l') c)) 0 0 (gs t) (gs t)))) = ↑(dl l l') * (↑(gu t) * ↑(hr (mg l) (rf (ir (mg l) i)) (rf (ir (mg l') c)) 0 (gs t) (gs t)) * ↑(hz (zb (iz (mg l) i)) (zp (iz (mg l) i)) (zb (iz (mg l') c)) (zp (iz (mg l') c)) 0 0 (gs t) (gs t))) -/ ring
lemma kap_g1 {a b c d} (h : 0 < rf a ∧ 0 < zb c) (k : 0 < rf b ∧ 0 < zb d) (l l') :
    IP (g1 l (rf a) (zb c) (zp c) ⊠ cj (g1 l' (rf b) (zb d) (zp d))) kap =
      (dl l l' * if d ≤ c then kel (mg l) a b c d else kel (mg l') b a d c : ℝ) := by
  have main {a b c d} (h : 0 < rf a ∧ 0 < zb c) (k : 0 < rf b ∧ 0 < zb d) (l l') (e : d ≤ c) :
      IP (g1 l (rf a) (zb c) (zp c) ⊠ cj (g1 l' (rf b) (zb d) (zp d))) kap = (dl l l' * kel (mg l) a b c d : ℝ) := by
    simp only [kap_ip, kel, kZ, if_pos e, mul_sum, Complex.ofReal_sum]
    --> ⊢ ∑ s ∈ range 8, ∑ i ∈ range 4, ∑ j ∈ range 4, ∑ a_1 ∈ range 5, ↑(kc s i j * ZZ a_1) * (gW (al s) (RR a_1)).ip ((hk (hs s i)) (g1 l (rf a) (zb c) (zp c))) ((hk (hs s j)) (g1 l' (rf b) (zb d) (zp d))) = ∑ x ∈ range 8, ∑ x_1 ∈ range 4, ∑ x_2 ∈ range 4, ∑ i ∈ range 5, ↑(dl l l' * (kR (mg l) a b x x_1 x_2 * (ZZ i * hz (zb c) (zp c) (zb d) (zp d) (al x) (RR i) (hs x x_1) (hs x x_2))))
    refine sum_lt fun s hs => sum_lt fun i _ => sum_lt fun j _ => sum_lt fun a _ => ?_
    --> h✝ : 0 < rf a✝¹ ∧ 0 < zb c✝;  h : 0 < rf a✝ ∧ 0 < zb c;  s : ℕ;  hs : s < 8;  i : ℕ;  x✝² : i < 4
    --> j : ℕ;  x✝¹ : j < 4;  x✝ : a < 5
    --> ⊢ ↑(kc s i j * ZZ a) * (gW (al s) (RR a)).ip ((hk (Numerics.hs s i)) (g1 l (rf a✝) (zb c) (zp c))) ((hk (Numerics.hs s j)) (g1 l' (rf b) (zb d) (zp d))) = ↑(dl l l' * (kR (mg l) a✝ b s i j * (ZZ a * hz (zb c) (zp c) (zb d) (zp d) (al s) (RR a) (Numerics.hs s i) (Numerics.hs s j))))
    rw [ip_hh h.1 h.2 k.1 k.2 (al_pos hs).le (hs_pos hs i) (hs_pos hs j), ← hr, ← hz, kR]; push_cast; /-> ⊢ ↑(kc s i j) * ↑(ZZ a) * (↑(dl l l') * (↑(hr (mg l) (rf a✝) (rf b) (al s) (Numerics.hs s i) (Numerics.hs s j)) * ↑(hz (zb c) (zp c) (zb d) (zp d) (al s) (RR a) (Numerics.hs s i) (Numerics.hs s j)))) = ↑(dl l l') * (↑(kc s i j) * ↑(hr (mg l) (rf a✝) (rf b) (al s) (Numerics.hs s i) (Numerics.hs s j)) * (↑(ZZ a) * ↑(hz (zb c) (zp c) (zb d) (zp d) (al s) (RR a) (Numerics.hs s i) (Numerics.hs s j)))) -/ ring
  split_ifs with e
  --> e : d ≤ c
  --> ⊢ IP (g1 l (rf a) (zb c) (zp c) ⊠ cj (g1 l' (rf b) (zb d) (zp d))) kap = ↑(dl l l' * kel (mg l) a b c d)
  · exact main h k l l' e
  --> e : ¬d ≤ c
  --> ⊢ IP (g1 l (rf a) (zb c) (zp c) ⊠ cj (g1 l' (rf b) (zb d) (zp d))) kap = ↑(dl l l' * kel (mg l') b a d c)
  · rw [← kap_conj, main k h l' l (by omega), Complex.conj_ofReal, dl_comm]
lemma fam_K (h : l < 65) (h' : l' < 65) (j k) : IP (fam l j ⊠ cj (fam l' k)) kap = (dl l l' * fm' 1 (mg l) j k : ℝ) := by
  rw [fam]; simp only [sum_tens, smul_tens, Wt.ip_sum_l, Wt.ip_smul_l]
  --> ⊢ ∑ x ∈ range (nP (mg l)), ↑(fc (mg l) j x) * IP (fp l x ⊠ cj (fam l' k)) kap = ↑(dl l l' * fm' 1 (mg l) j k)
  simp only [fam, map_sum, map_smul, tens_sum, tens_smul, Wt.ip_sum_l, Wt.ip_smul_l]
  --> ⊢ ∑ x ∈ range (nP (mg l)), ↑(fc (mg l) j x) * ∑ x_1 ∈ range (nP (mg l')), ↑(fc (mg l') k x_1) * IP (fp l x ⊠ cj (fp l' x_1)) kap = ↑(dl l l' * fm' 1 (mg l) j k)
  refine fam_gen _ _ _ fun i a c b => ⟨_, kap_g1 (fp_pos h a) (fp_pos h' b) .., ?_⟩
  --> i : ℕ;  a : i < nP (mg l);  c : ℕ;  b : c < nP (mg l')
  --> ⊢ l = l' → (if iz (mg l') c ≤ iz (mg l) i then kel (mg l) (ir (mg l) i) (ir (mg l') c) (iz (mg l) i) (iz (mg l') c) else kel (mg l') (ir (mg l') c) (ir (mg l) i) (iz (mg l') c) (iz (mg l) i)) = fe 1 (mg l) i c
  rintro rfl; /-> h' : l < 65;  b : c < nP (mg l)  ⊢ (if iz (mg l) c ≤ iz (mg l) i then kel (mg l) (ir (mg l) i) (ir (mg l) c) (iz (mg l) i) (iz (mg l) c) else kel (mg l) (ir (mg l) c) (ir (mg l) i) (iz (mg l) c) (iz (mg l) i)) = fe 1 (mg l) i c -/ simp [fe, a, b]
lemma kap_le (u) : NN (u ⊠ cj u) kap ≤ krem * NN u u + qq nF (fun l j => IP (fam l j) u) (fm 1) := by
  let K := ∑ l ∈ range 65, ∑ j ∈ range (nF (mg l)), ∑ k ∈ range (nF (mg l)), fm 1 (mg l) j k • (fam l j ⊠ cj (fam l k))
  have a : NN (u ⊠ cj u) K = qq nF (fun l j => IP (fam l j) u) (fm 1) := by
    simp only [K, PF.sum_r, PF.smul_r, qq]; /-> ⊢ ∑ x ∈ range 65, ∑ x_1 ∈ range (nF (mg x)), ∑ x_2 ∈ range (nF (mg x)), fm 1 (mg x) x_1 x_2 * NN.f (u ⊠ cj u) (fam x x_1 ⊠ cj (fam x x_2)) = ∑ x ∈ range 65, ∑ x_1 ∈ range (nF (mg x)), ∑ x_2 ∈ range (nF (mg x)), fm 1 (mg x) x_1 x_2 * PF.cx.f (IP (fam x x_1) u) (IP (fam x x_2) u) -/ simp only [Wt.pf_ip, IP_tens, Wt.ip_cj, PF.cx_apply, Wt.ip_conj]
  have b : (NN).n (kap - K) = krem := by
    rw [PF.n, krem, show NN (kap - K) (kap - K) = NN kap kap + NN K (K - (2 : ℝ) • kap) by
      simp only [PF.sub_l, PF.sub_r, PF.smul_r, (NN).symm kap K]; ring, kap_norm]; congr 2
    --> ⊢ NN.f K (K - 2 • kap) = ∑ l ∈ range 65, ∑ j ∈ range (nF (mag l)), ∑ k ∈ range (nF (mag l)), fm 1 (mag l) j k * (fsks (mag l) j k - 2 * fm 1 (mag l) j k)
    conv_lhs => arg 2; simp only [K]
    --> ⊢ NN.f (∑ l ∈ range 65, ∑ j ∈ range (nF (mg l)), ∑ k ∈ range (nF (mg l)), fm 1 (mg l) j k • fam l j ⊠ cj (fam l k)) (K - 2 • kap) = …
    simp only [PF.sum_l, PF.smul_l]; refine sum_lt fun l h => sum_lt fun j hj => sum_lt fun k hk => ?_
    --> l : ℕ;  h : l < 65;  j : ℕ;  hj : j < nF (mg l);  k : ℕ;  hk : k < nF (mg l)
    --> ⊢ fm 1 (mg l) j k * NN.f (fam l j ⊠ cj (fam l k)) (K - 2 • kap) = …
    rw [mag_eq, PF.sub_r, PF.smul_r, W1.pf_of (fam_K h h j k), dl_self, one_mul, fm_eq _ _ _ hj _ hk, fsks, if_pos ⟨hj, hk⟩]; congr 2
    --> ⊢ NN.f (fam l j ⊠ cj (fam l k)) K = ∑ i ∈ range (nF (mg l)), fm 0 (mg l) j i * fks (mg l) i k
    simp only [K, PF.sum_r, PF.smul_r]; simp only [Wt.pf_ip, IP_tens, Wt.ip_cj]
    --> ⊢ ∑ x ∈ range 65, ∑ x_1 ∈ range (nF (mg x)), ∑ x_2 ∈ range (nF (mg x)), fm 1 (mg x) x_1 x_2 * (IP (fam l j) (fam x x_1) * IP (fam x x_2) (fam l k)).re = …
    rw [sum_eq_single_of_mem l (mem_range.2 h) fun l' a e => by simp [fam_S h (mem_range.1 a), dl, e.symm]]
    --> ⊢ ∑ x ∈ range (nF (mg l)), ∑ x_1 ∈ range (nF (mg l)), fm 1 (mg l) x x_1 * (IP (fam l j) (fam l x) * IP (fam l x_1) (fam l k)).re = …
    refine sum_lt fun j' hj' => ?_
    --> j' : ℕ;  hj' : j' < nF (mg l)
    --> ⊢ ∑ x ∈ range (nF (mg l)), fm 1 (mg l) j' x * (IP (fam l j) (fam l j') * IP (fam l x) (fam l k)).re = fm 0 (mg l) j j' * fks (mg l) j' k
    rw [fks, if_pos ⟨hj', hk⟩, mul_sum]; refine sum_lt fun k' hk' => ?_
    --> k' : ℕ;  hk' : k' < nF (mg l)
    --> ⊢ fm 1 (mg l) j' k' * (IP (fam l j) (fam l j') * IP (fam l k') (fam l k)).re = fm 0 (mg l) j j' * (fm 1 (mg l) j' k' * fm 0 (mg l) k' k)
    simp [fam_S h h, fm_eq _ _ _ hj _ hj', fm_eq _ _ _ hk' _ hk]; /-> ⊢ fm 1 (mg l) j' k' * (fm 0 (mg l) j j' * fm 0 (mg l) k' k) = … -/ ring
  have := le_of_abs_le ((NN).cs (u ⊠ cj u) (kap - K))
  --> this : NN.f (u ⊠ cj u) (kap - K) ≤ NN.n (u ⊠ cj u) * NN.n (kap - K)
  rw [b, PF.sub_r, a, NN_n_tens, show (NN).n (cj u) = (NN).n u by simp only [PF.n, Wt.pf_ip, Wt.ip_cj], ← sq, PF.n_sq] at this
  --> this : NN.f (u ⊠ cj u) kap - qq nF (fun l j => IP (fam l j) u) (fm 1) ≤ NN.f u u * krem
  linarith
def exc (i : (_ : ℕ) × ℕ) := ∑ j ∈ range (nF (mg i.1)), fl (mg i.1) i.2 j • fam i.1 j
lemma stage1 {u} (hu : u ∈ Sm _) : (1 + nu) * V1 u u ≤
    (1 - th1) * T1 u u + (9 * (1 + nu) * ctail + gam1 + krem) * NN u u + frk (ix nL) exc u u := by
  set x := fun l j => IP (fam l j) u with hx
  have p := qq_pos (x := x) F3.out.2.2.2.2.2.1
  --> p : 0 ≤ qq nF x fun m j k => 2 * fy m j * kd j k - fy m j * fy m k * fm 2 m j k - fm 1 m j k + ∑ i ∈ range (nL m), fl m i j * fl m i k
  simp only [qq_add, qq_sub, mul_assoc (2 : ℝ), qq_mul] at p
  --> p : 0 ≤ ((2 * qq nF x fun m j k => fy m j * kd j k) - qq nF x fun m j k => fy m j * fy m k * fm 2 m j k) - qq nF x (fm 1) + qq nF x fun m j k => …
  have a : frk (ix nL) exc u u = qq nF x fun m j k => ∑ i ∈ range (nL m), fl m i j * fl m i k := by
    rw [← qq_fac, frk_ap]; /-> ⊢ ∑ i ∈ ix nL, PF.cx.f (IP (exc i) u) (IP (exc i) u) = ∑ i ∈ ix nL, PF.cx.f (∑ j ∈ range (nF (mg i.fst)), fl (mg i.fst) i.snd j • x i.fst j) (∑ j ∈ range (nF (mg i.fst)), fl (mg i.fst) i.snd j • x i.fst j) -/ simp only [exc, Wt.ip_sum_l, Wt.ip_smul_l, Complex.real_smul, x]
  let f := lc nF x fun l j => fy (mg l) j • fam l j
  have b : NN f u = qq nF x fun m j k => fy m j * kd j k := by
    simp only [f, lc, PF.sum_l, ix, sum_sigma]; refine sum_lt fun l _ => sum_lt fun j h => ?_
    --> l : ℕ;  x✝ : l < 65;  j : ℕ;  h : j < nF (mg l)
    --> ⊢ NN.f ((cmul (x l j)) (fy (mg l) j • fam l j)) u = ∑ k ∈ range (nF (mg l)), (fun m j k => fy m j * kd j k) (mg l) j k * PF.cx.f (x l j) (x l k)
    simp [dl, h, Wt.pf_ip, PF.cx_apply, x]
  have c : ∑ t ∈ range 16, gu t * NN (hk (gs t) f) (hk (gs t) f) = qq nF x fun m j k => fy m j * fy m k * fm 2 m j k := by
    rw [← qq_congr (M := fun m j k => fy m j * fy m k * fm' 2 m j k) fun m j a k b => by rw [fm_eq 2 m j a k b],
      ← qq_of (z := fun l j l' k => fy (mg l) j * fy (mg l') k * ∑ t ∈ range 16, gu t * IP (hk (gs t) (fam l j)) (hk (gs t) (fam l' k)))]
    --> ⊢ … = (∑ i ∈ ix nF, ∑ a ∈ ix nF, (↑(fy (mg i.fst) i.snd) * ↑(fy (mg a.fst) a.snd) * ∑ t ∈ range 16, ↑(gu t) * IP ((hk (gs t)) (fam i.fst i.snd)) ((hk (gs t)) (fam a.fst a.snd))) * ((starRingEnd ℂ) (x i.fst i.snd) * x a.fst a.snd)).re
    · have e (s) : hk s f = lc nF x fun l j => fy (mg l) j • hk s (fam l j) := by simp only [f, lc, map_sum, hk_cmul, map_smul]
      simp only [Wt.pf_ip, ← Complex.re_ofReal_mul, ← Complex.re_sum, e, ip_lc, mul_sum, sum_mul]; congr 1
      rw [sum_comm]; refine sum_congr rfl fun i _ => ?_
      --> i : (_ : ℕ) × ℕ;  x✝ : i ∈ ix nF  ⊢ (long)
      rw [sum_comm]; congr! 2; simp; ring
    --> ⊢ ∀ l < 65, ∀ l' < 65, ∀ (j k : ℕ), ↑(fy (mg l) j) * ↑(fy (mg l') k) * ∑ t ∈ range 16, ↑(gu t) * IP ((hk (gs t)) (fam l j)) ((hk (gs t)) (fam l' k)) = ↑(dl l l' * (fy (mg l) j * fy (mg l) k * fm' 2 (mg l) j k))
    · intro l h l' h' j k; rw [fam_G h h']; /-> l : ℕ;  h : l < 65;  l' : ℕ;  h' : l' < 65;  j k : ℕ  ⊢ ↑(fy (mg l) j) * ↑(fy (mg l') k) * ↑(dl l l' * fm' 2 (mg l) j k) = … -/ by_cases e : l = l' <;> simp [dl, e]
  have := mul_le_mul_of_nonneg_left (V1_le hu) (show 0 ≤ 1 + nu by linarith [nu_pos])
  --> this : (1 + nu) * V1.f u u ≤ (1 + nu) * (9 * (ctail * NN.f u u + eta * (8 * T1.f u u)) + ∑ s ∈ range 8, wv s * (Wl s).f u u)
  unfold th1; /-> ⊢ (1 + nu) * V1.f u u ≤ (1 - (1 - theta - 72 * (1 + nu) * eta)) * T1.f u u + … + (frk (ix nL) exc).f u u -/ linarith [high_le hu f, kap_low u, kap_le u]

variable [F2 : Fact Facts2]
def orbs (i : (_ : ℕ) × ℕ) := orb i.1 i.2
lemma orbs_on : ON (ix nO) orbs := by
  refine ⟨fun i a => ?_, fun i a j b e => ?_⟩
  --> i : (_ : ℕ) × ℕ;  a : i ∈ ix nO  ⊢ IP (orbs i) (orbs i) = 1
  · rw [mem_ix] at a; /-> a : i.fst < 65 ∧ i.snd < nO (mg i.fst) -/ simpa [orbs] using orb_on a.1 a.1 a.2 a.2
  --> i : (_ : ℕ) × ℕ;  a : i ∈ ix nO;  j : (_ : ℕ) × ℕ;  b : j ∈ ix nO;  e : i ≠ j
  --> ⊢ IP (orbs i) (orbs j) = 0
  · rw [mem_ix] at a b; rw [orbs, orbs, orb_on a.1 b.1 a.2 b.2]; cases i; cases j; simp_all [dl]; /-> fst✝¹ snd✝¹ fst✝ snd✝ : ℕ;  a : fst✝¹ < 65 ∧ snd✝¹ < nO (mg fst✝¹);  b : fst✝ < 65 ∧ snd✝ < nO (mg fst✝);  e : fst✝¹ = fst✝ → ¬snd✝¹ = snd✝  ⊢ snd✝¹ = snd✝ → ¬fst✝¹ = fst✝ -/ tauto
def PP := frk (ix nO) orbs
lemma exc_le (u) : frk (ix nL) exc u u ≤ 5 * fin * PP u u + 5 / 4 * (fall - fin) * NN u u := by
  have a : fin = ∑ i ∈ ix nL, PP (exc i) (exc i) := by
    rw [ix, sum_sigma]; refine sum_lt fun l h => sum_lt fun k _ => ?_
    --> l : ℕ;  h : l < 65;  k : ℕ;  x✝ : k < nL (mag l)
    --> ⊢ ∑ j ∈ range (nO (mag l)), (∑ a ∈ range (nR (mag l)), CO (mag l) j a * fxl (mag l) k a) ^ 2 = PP.f (exc ⟨l, k⟩) (exc ⟨l, k⟩)
    rw [mag_eq, ← sum_ix_dl nO h fun l j => (∑ a ∈ range (nR (mg l)), CO (mg l) j a * fxl (mg l) k a) ^ 2, PP, frk_ap]
    --> ⊢ ∑ i ∈ ix nO, dl l i.fst * (∑ a ∈ range (nR (mg i.fst)), CO (mg i.fst) i.snd a * fxl (mg i.fst) k a) ^ 2 = ∑ i ∈ ix nO, PF.cx.f (IP (orbs i) (exc ⟨l, k⟩)) (IP (orbs i) (exc ⟨l, k⟩))
    refine sum_congr rfl fun i hi => ?_
    --> i : (_ : ℕ) × ℕ;  hi : i ∈ ix nO
    --> ⊢ dl l i.fst * (∑ a ∈ range (nR (mg i.fst)), CO (mg i.fst) i.snd a * fxl (mg i.fst) k a) ^ 2 = PF.cx.f (IP (orbs i) (exc ⟨l, k⟩)) (IP (orbs i) (exc ⟨l, k⟩))
    have hi := (mem_ix.1 hi).1
    --> hi : i.fst < 65
    rw [show exc ⟨l, k⟩ = ∑ i ∈ range (nP (mg l)), flc (mg l) k i • fp l i by
      simp only [exc, fam, flc, smul_sum, sum_smul, smul_smul]; exact sum_comm, orbs, orb, cmb,
      ip_blocks W1 i.1 l nR nP _ (flc · k) (prim i.1) (fp l) (fun m a b => ovr (mg i.1) (pa (mg i.1) a + rf (ir m b)) * ovz (pa (mg i.1) a) (pc (mg i.1) a) (zb (iz m b)) (zp (iz m b)) 0 0)
        fun a ha b hb => IP_gg (pa_pos hi ha) (pa_pos hi ha) (fp_pos h hb).1 (fp_pos h hb).2 .., cx_self, Complex.norm_real, norm_eq_abs, sq_abs, dl_comm]
    --> ⊢ dl i.fst l * … = (dl i.fst l * ∑ i_1 ∈ range (nR (mg i.fst)), CO (mg i.fst) i.snd i_1 * ∑ a ∈ range (nP (mg i.fst)), flc (mg i.fst) k a * (ovr (mg i.fst) (pa (mg i.fst) i_1 + rf (ir (mg i.fst) a)) * ovz (pa (mg i.fst) i_1) (pc (mg i.fst) i_1) (zb (iz (mg i.fst) a)) (zp (iz (mg i.fst) a)) 0 0)) ^ 2
    unfold dl; /-> ⊢ (if i.fst = l then 1 else 0) * … = ((if i.fst = l then 1 else 0) * …) ^ 2 -/ split_ifs <;> simp [fxl, fx]
  have b : fall = ∑ i ∈ ix nL, NN (exc i) (exc i) := by
    rw [ix, sum_sigma]; refine sum_lt fun l h => sum_lt fun k _ => (W1.pf_of (W1.ip_sums _ _ _ _ _ _ _ fun i a j b => ?_)).symm
    --> l : ℕ;  h : l < 65;  k : ℕ;  x✝ : k < nL (mag l);  i : ℕ;  a : i ∈ range (nF (mag l));  j : ℕ
    --> b : j ∈ range (nF (mag l))  ⊢ IP (fam ⟨l, k⟩.fst i) (fam ⟨l, k⟩.fst j) = ↑(fm 0 (mag l) i j)
    rw [fam_S h h, dl_self, one_mul, fm_eq _ (mg l) _ (mem_range.1 a) _ (mem_range.1 b)]; /-> ⊢ ↑(fm 0 (mg l) i j) = ↑(fm 0 (mag l) i j) -/ rfl
  rw [a, b, ← sum_sub_distrib]; simp only [mul_sum, sum_mul, ← sum_add_distrib]; rw [frk_ap]; refine sum_le_sum fun i _ => ?_
  --> i : (_ : ℕ) × ℕ;  x✝ : i ∈ ix nL
  --> ⊢ PF.cx.f (IP (exc i) u) (IP (exc i) u) ≤ 5 * PP.f (exc i) (exc i) * PP.f u u + 5 / 4 * (NN.f (exc i) (exc i) - PP.f (exc i) (exc i)) * NN.f u u
  generalize exc i = f
  --> f : D Space
  --> ⊢ PF.cx.f (IP f u) (IP f u) ≤ 5 * PP.f f f * PP.f u u + 5 / 4 * (NN.f f f - PP.f f f) * NN.f u u
  have h1 := cx_IP_le (f - prj (ix nO) orbs f) u
  --> h1 : PF.cx.f (IP (f - prj (ix nO) orbs f) u) (IP (f - prj (ix nO) orbs f) u) ≤ NN.f (f - prj (ix nO) orbs f) (f - prj (ix nO) orbs f) * NN.f u u
  have h2 := cx_IP_le (prj (ix nO) orbs f) (prj (ix nO) orbs u)
  --> h2 : PF.cx.f (IP (prj (ix nO) orbs f) (prj (ix nO) orbs u)) (IP (prj (ix nO) orbs f) (prj (ix nO) orbs u)) ≤ NN.f (prj (ix nO) orbs f) (prj (ix nO) orbs f) * NN.f (prj (ix nO) orbs u) (prj (ix nO) orbs u)
  rw [orbs_on.perp, Wt.ip_sub_l] at h1
  --> h1 : PF.cx.f (IP f u - IP (prj (ix nO) orbs f) u) (IP f u - IP (prj (ix nO) orbs f) u) ≤ (NN.f f f - (frk (ix nO) orbs).f f f) * NN.f u u
  rw [orbs_on.prj_prj, orbs_on.prj_prj, show IP (prj (ix nO) orbs f) (prj (ix nO) orbs u) = IP (prj (ix nO) orbs f) u by
    rw [prj]; simp only [Wt.ip_sum_l, Wt.ip_cmul_l]; exact sum_congr rfl fun i h => by rw [orbs_on.ip_prj u h]] at h2
  --> h2 : PF.cx.f (IP (prj (ix nO) orbs f) u) (IP (prj (ix nO) orbs f) u) ≤ (frk (ix nO) orbs).f f f * (frk (ix nO) orbs).f u u
  generalize IP (prj (ix nO) orbs f) u = y at *
  --> y : ℂ;  h1 : PF.cx.f (IP f u - y) (IP f u - y) ≤ (NN.f f f - (frk (ix nO) orbs).f f f) * NN.f u u
  --> h2 : PF.cx.f y y ≤ (frk (ix nO) orbs).f f f * (frk (ix nO) orbs).f u u
  have h3 := PF.cx.pos (IP f u - (5 : ℝ) • y)
  --> h3 : 0 ≤ PF.cx.f (IP f u - 5 • y) (IP f u - 5 • y)
  simp only [PF.sub_l, PF.sub_r, PF.smul_l, PF.smul_r] at h1 h3; unfold PP; /-> h1 : PF.cx.f (IP f u) (IP f u) - PF.cx.f y (IP f u) - (PF.cx.f (IP f u) y - PF.cx.f y y) ≤ …;  h3 : 0 ≤ PF.cx.f (IP f u) (IP f u) - 5 * PF.cx.f y (IP f u) - 5 * (PF.cx.f (IP f u) y - 5 * PF.cx.f y y)  ⊢ PF.cx.f (IP f u) (IP f u) ≤ 5 * (frk (ix nO) orbs).f f f * (frk (ix nO) orbs).f u u + 5 / 4 * (NN.f f f - (frk (ix nO) orbs).f f f) * NN.f u u -/ linarith
lemma crude {u} (hu : u ∈ Sm _) : th1 * T1 u u + nu * V1 u u + gam2 * NN u u - 5 * fin * PP u u ≤ T1 u u - V1 u u - eps * NN u u := by
  unfold gam2; /-> ⊢ th1 * T1.f u u + nu * V1.f u u + (-eps - (9 * (1 + nu) * ctail + gam1 + krem + 5 / 4 * (fall - fin))) * NN.f u u - 5 * fin * PP.f u u ≤ … -/ linarith [stage1 hu, exc_le u]

lemma lc_lap (x c) : lc nO x (cmb c) ∈ Sm _ ∧ ∀ u ∈ Sm _, T1 (lc nO x (cmb c)) u = NN (lc nO x (tcmb c)) u := by
  refine ⟨sum_mem fun i h => (sm_cmul _ (cmb_lap (mem_ix.1 h).1 ..).1).1, fun u hu => ?_⟩
  --> u : D Space;  hu : u ∈ Sm Space
  simp only [lc, PF.sum_l]; refine sum_congr rfl fun i h => ?_
  --> i : (_ : ℕ) × ℕ;  h : i ∈ ix nO
  --> ⊢ T1.f ((cmul (x i.fst i.snd)) (cmb c i.fst i.snd)) u = NN.f ((cmul (x i.fst i.snd)) (tcmb c i.fst i.snd)) u
  obtain ⟨s, e⟩ := cmb_lap (mem_ix.1 h).1 c i.2
  --> s : cmb c i.fst i.snd ∈ Sm Space
  --> e : ∀ u ∈ Sm Space, T1.f (cmb c i.fst i.snd) u = NN.f (tcmb c i.fst i.snd) u
  simpa only [T1, kin_ap, (sm_cmul _ hu).2, (sm_cmul _ s).2, Wt.pf_ip, Wt.ip_cmul_l, Wt.ip_cmul_r] using e _ (sm_cmul (conj (x i.1 i.2)) hu).1
lemma bil_wb {o b m k} (h : used o b = 1) (hk : k < nO m) (a j) : bil o (wc a) (wc b) m j k = wb o a b m j k :=
  sum_lt fun i hi => by rw [wh, if_pos ⟨h, hk, hi⟩]
lemma lehmann {u} (hu : u ∈ Sm _) {t : ℝ} (ht : t < th1) :
    qq nO (fun l j => IP (orb l j) u) (leh t) ≤ (1 - t) * T1 u u - V1 u u - eps * NN u u := by
  set x := fun l j => IP (orb l j) u with hx
  --> ⊢ qq nO x (leh t) ≤ (1 - t) * T1.f u u - V1.f u u - eps * NN.f u u
  obtain ⟨w, hw⟩ : ∃ w : ℕ → D Space, ∀ a, w a = lc nO x (cmb (wc a)) := ⟨_, fun _ => rfl⟩
  obtain ⟨z, hz⟩ : ∃ z : ℕ → D Space, ∀ a, z a = lc nO x (tcmb (wc a)) := ⟨_, fun _ => rfl⟩
  have sm (a) : w a ∈ Sm _ := hw a ▸ (lc_lap ..).1
  --> sm : ∀ (a : ℕ), w a ∈ Sm Space
  have lap (a) : ∀ v ∈ Sm _, T1 (w a) v = NN (z a) v := hw a ▸ hz a ▸ (lc_lap ..).2
  --> lap : ∀ (a : ℕ), ∀ v ∈ Sm Space, T1.f (w a) v = NN.f (z a) v
  have cg {o b} (h : used o b = 1) (a) : qq nO x (bil o (wc a) (wc b)) = qq nO x (wb o a b) := qq_congr fun m j _ k hk => bil_wb h hk a j
  have eS (a b) (h : used 0 b = 1) : qq nO x (wb 0 a b) = NN (w a) (w b) := by
    rw [← cg h, hw, hw, pf_lc W1 _ fun l h l' h' j k => cmb_S h h' ..]
  have eT (a b) (h : used 1 b = 1) : qq nO x (wb 1 a b) = T1 (w a) (w b) := by
    rw [← cg h, lap _ _ (sm _), hz, hw, pf_lc W1 _ fun l h l' h' j k => cmb_T h h' ..]
  have eTT : qq nO x (wb 2 1 1) = NN (z 1) (z 1) := by rw [← cg rfl, hz, pf_lc W1 _ fun l h l' h' j k => cmb_TT h h' ..]
  have eR (A) : qq nO x (wb (A + 4) (A + 2) (A + 2)) = (nuc A).R.pf (w (A + 2)) (w (A + 2)) := by
    rw [← cg (by simp [used]), hw, pf_lc _ _ fun l h l' h' j k => cmb_R h h' ..]
  have eV : qq nO x (wb 3 0 0) = V1 (w 0) (w 0) := by
    rw [← cg rfl, ← qq_of _ fun l h l' h' j k => cmb_V h h' (wc 0) (wc 0) j k]
    --> ⊢ (∑ i ∈ ix nO, ∑ a ∈ ix nO, (∑ A ∈ range 5, ↑(ZZ A) * (nuc A).W.ip (cmb (wc 0) i.fst i.snd) (cmb (wc 0) a.fst a.snd)) * ((starRingEnd ℂ) (x i.fst i.snd) * x a.fst a.snd)).re = V1.f (w 0) (w 0)
    simp only [V1_ap, Wt.pf_ip, ← Complex.re_ofReal_mul, ← Complex.re_sum, hw, ip_lc, mul_sum, sum_mul, mul_assoc]; congr 1
    --> ⊢ ∑ x_1 ∈ ix nO, ∑ x_2 ∈ ix nO, ∑ x_3 ∈ range 5, ↑(ZZ x_3) * ((nuc x_3).W.ip (cmb (wc 0) x_1.fst x_1.snd) (cmb (wc 0) x_2.fst x_2.snd) * ((starRingEnd ℂ) (x x_1.fst x_1.snd) * x x_2.fst x_2.snd)) = ∑ i ∈ range 5, ∑ x_1 ∈ ix nO, ∑ i_1 ∈ ix nO, ↑(ZZ i) * ((nuc i).W.ip (cmb (wc 0) x_1.fst x_1.snd) (cmb (wc 0) i_1.fst i_1.snd) * ((starRingEnd ℂ) (x x_1.fst x_1.snd) * x i_1.fst i_1.snd))
    rw [sum_comm (s := range 5)]; /-> ⊢ … = ∑ y ∈ ix nO, ∑ x_1 ∈ range 5, ∑ i ∈ ix nO, ↑(ZZ x_1) * ((nuc x_1).W.ip (cmb (wc 0) y.fst y.snd) (cmb (wc 0) i.fst i.snd) * ((starRingEnd ℂ) (x y.fst y.snd) * x i.fst i.snd)) -/ exact sum_congr rfl fun i _ => sum_comm
  have e7 : w 7 = eps • w 0 + ∑ A ∈ range 5, ZZ A • w (A + 2) := by
    have e (l j) : cmb (wc 7) l j = eps • cmb (wc 0) l j + ∑ A ∈ range 5, ZZ A • cmb (wc (A + 2)) l j := by
      simp [cmb, wc, sum_range_succ, add_smul, sum_add_distrib, smul_sum, mul_smul]
    simp only [hw, lc, e, map_add, map_sum, map_smul, sum_add_distrib, smul_sum]; /-> ⊢ ∑ x_1 ∈ ix nO, eps • (cmul (x x_1.fst x_1.snd)) (cmb (wc 0) x_1.fst x_1.snd) + ∑ x_1 ∈ ix nO, ∑ x_2 ∈ range 5, ZZ x_2 • (cmul (x x_1.fst x_1.snd)) (cmb (wc (x_2 + 2)) x_1.fst x_1.snd) = ∑ x_1 ∈ ix nO, eps • (cmul (x x_1.fst x_1.snd)) (cmb (wc 0) x_1.fst x_1.snd) + ∑ x_1 ∈ range 5, ∑ x_2 ∈ ix nO, ZZ x_1 • (cmul (x x_2.fst x_2.snd)) (cmb (wc (x_1 + 2)) x_2.fst x_2.snd) -/ rw [sum_comm]
  have c8 : orb = cmb (wc 8) := rfl
  have pw (b) (h : used 0 b = 1) {l} (hl : l < 65) (i) : IP (orb l i) (w b) = ∑ j ∈ range (nO (mg l)), wb 0 8 b (mg l) i j • x l j := by
    rw [hw, c8, ip_one_lc hl _ fun l' h' j _ => cmb_S hl h' (wc 8) (wc b) i j]; /-> ⊢ ∑ j ∈ range (nO (mg l)), bil 0 (wc 8) (wc b) (mg l) i j • x l j = … -/ exact sum_lt fun j k => by rw [bil_wb h k]
  have pB (i) (h : i ∈ ix nO) : IP (orbs i) (u - w 0) = ∑ j ∈ range (nO (mg i.1)), wB (mg i.1) i.2 j • x i.1 j := by
    rw [mem_ix] at h; simp only [wB, sub_smul, sum_sub_distrib, ← pw 0 rfl h.1]; /-> h : i.fst < 65 ∧ i.snd < nO (mg i.fst)  ⊢ IP (orbs i) (u - w 0) = ∑ x_1 ∈ range (nO (mg i.fst)), kd i.snd x_1 • x i.fst x_1 - IP (orb i.fst i.snd) (w 0) -/ simp [dl, h.2, x, orbs, -Complex.real_smul]
  have pX (i) (h : i ∈ ix nO) : IP (orbs i) (z 1 - w 7) = ∑ j ∈ range (nO (mg i.1)), wX (mg i.1) i.2 j • x i.1 j := by
    rw [mem_ix] at h; simp only [wX, sub_smul, sum_sub_distrib, ← pw 7 rfl h.1, Wt.ip_sub_r, orbs]; congr 1
    --> h : i.fst < 65 ∧ i.snd < nO (mg i.fst)
    --> ⊢ IP (orb i.fst i.snd) (z 1) = ∑ x_1 ∈ range (nO (mg i.fst)), wb 1 8 1 (mg i.fst) i.snd x_1 • x i.fst x_1
    trans IP (tcmb (wc 8) i.1 i.2) (w 1)
    --> ⊢ IP (orb i.fst i.snd) (z 1) = IP (tcmb (wc 8) i.fst i.snd) (w 1)
    · obtain ⟨s, e⟩ := cmb_lap h.1 (wc 8) i.2
      --> s : cmb (wc 8) i.fst i.snd ∈ Sm Space
      --> e : ∀ u ∈ Sm Space, T1.f (cmb (wc 8) i.fst i.snd) u = NN.f (tcmb (wc 8) i.fst i.snd) u
      have r (c) : NN (cmul (conj c) (orb i.1 i.2)) (z 1) = NN (tcmb (wc 8) i.1 i.2) (cmul c (w 1)) := by
        rw [← e _ (sm_cmul c (sm 1)).1, PF.symm, c8, ← lap _ _ (sm_cmul _ s).1, PF.symm]
        --> ⊢ T1.f ((cmul ((starRingEnd ℂ) c)) (cmb (wc 8) i.fst i.snd)) (w 1) = T1.f (cmb (wc 8) i.fst i.snd) ((cmul c) (w 1))
        simp only [T1, kin_ap, (sm_cmul _ (sm 1)).2, (sm_cmul _ s).2, Wt.pf_ip, Wt.ip_cmul_l, Wt.ip_cmul_r, Complex.conj_conj]
      exact Complex.ext (by simpa [Wt.pf_ip] using r 1) (by simpa [Wt.pf_ip] using r .I)
    --> ⊢ IP (tcmb (wc 8) i.fst i.snd) (w 1) = …
    · rw [hw, ip_one_lc h.1 _ fun l' h' j _ => cmb_T h.1 h' (wc 8) (wc 1) i.2 j]; /-> ⊢ ∑ j ∈ range (nO (mg i.fst)), bil 1 (wc 8) (wc 1) (mg i.fst) i.snd j • x i.fst j = … -/ exact sum_lt fun j k => by rw [bil_wb rfl k]
  have eXB : qq nO x (fun m j k => ∑ i ∈ range (nO m), wX m i j * wB m i k) = PP (z 1 - w 7) (u - w 0) := by
    rw [← qq_fac, PP, frk_ap]; /-> ⊢ ∑ i ∈ ix nO, PF.cx.f (∑ j ∈ range (nO (mg i.fst)), wX (mg i.fst) i.snd j • x i.fst j) (∑ j ∈ range (nO (mg i.fst)), wB (mg i.fst) i.snd j • x i.fst j) = ∑ i ∈ ix nO, PF.cx.f (IP (orbs i) (z 1 - w 7)) (IP (orbs i) (u - w 0)) -/ exact sum_congr rfl fun i h => by rw [pB i h, pX i h]
  have eBB : qq nO x (fun m j k => ∑ i ∈ range (nO m), wB m i j * wB m i k) = PP (u - w 0) (u - w 0) := by
    rw [← qq_fac, PP, frk_ap]; /-> ⊢ ∑ i ∈ ix nO, PF.cx.f (∑ j ∈ range (nO (mg i.fst)), wB (mg i.fst) i.snd j • x i.fst j) (∑ j ∈ range (nO (mg i.fst)), wB (mg i.fst) i.snd j • x i.fst j) = ∑ i ∈ ix nO, PF.cx.f (IP (orbs i) (u - w 0)) (IP (orbs i) (u - w 0)) -/ exact sum_congr rfl fun i h => by rw [pB i h]
  have eXX : qq nO x (fun m j k => ∑ i ∈ range (nO m), wX m i j * wX m i k) = PP (z 1 - w 7) (z 1 - w 7) := by
    rw [← qq_fac, PP, frk_ap]; /-> ⊢ ∑ i ∈ ix nO, PF.cx.f (∑ j ∈ range (nO (mg i.fst)), wX (mg i.fst) i.snd j • x i.fst j) (∑ j ∈ range (nO (mg i.fst)), wX (mg i.fst) i.snd j • x i.fst j) = ∑ i ∈ ix nO, PF.cx.f (IP (orbs i) (z 1 - w 7)) (IP (orbs i) (z 1 - w 7)) -/ exact sum_congr rfl fun i h => by rw [pX i h]
  unfold leh; simp only [qq_add, qq_sub, qq_mul, eXB, eBB, eXX]
  simp only [qq_sum, qq_sub, qq_mul, eS _ 0 rfl, eS _ 7 rfl, eT _ 0 rfl, eT _ 1 rfl, eTT, eR, eV]
  obtain ⟨v, hv, rfl⟩ : ∃ v ∈ Sm _, u = v + w 0 := ⟨u - w 0, sub_mem hu (sm 0), by simp⟩
  --> v : D Space;  hv : v ∈ Sm Space;  hu : v + w 0 ∈ Sm Space;  hx : x = fun l j => IP (orb l j) (v + w 0)
  --> pB : ∀ i ∈ ix nO, IP (orbs i) (v + w 0 - w 0) = ∑ j ∈ range (nO (mg i.fst)), wB (mg i.fst) i.snd j • x i.fst j
  --> eXB : (qq nO x fun m j k => ∑ i ∈ range (nO m), wX m i j * wB m i k) = PP.f (z 1 - w 7) (v + w 0 - w 0)
  --> eBB : (qq nO x fun m j k => ∑ i ∈ range (nO m), wB m i j * wB m i k) = PP.f (v + w 0 - w 0) (v + w 0 - w 0)
  --> ⊢ (long)
  rw [add_sub_cancel_right]
  have g0 := F3.out.2.2.2.2.2.2.1.1
  --> g0 : 0 < gam2  ⊢ (long)
  have a1 := T1.amgm ((1 - t) • w 0 - w 1) v (sub_pos.2 ht)
  --> a1 : 0 ≤ 1 / (th1 - t) * T1.f ((1 - t) • w 0 - w 1) ((1 - t) • w 0 - w 1) + 2 * T1.f ((1 - t) • w 0 - w 1) v + (th1 - t) * T1.f v v
  --> ⊢ (long)
  have a2 := sum_nonneg (s := range 5) fun A _ => mul_nonneg (ZZ_pos A) ((nuc A).W.pf.amgm (w 0 - (nuc A).mul (w (A + 2))) (-v) nu_pos)
  --> a2 : 0 ≤ ∑ i ∈ range 5, ZZ i * (1 / nu * (nuc i).W.pf.f (w 0 - (nuc i).mul (w (i + 2))) (w 0 - (nuc i).mul (w (i + 2))) + 2 * (nuc i).W.pf.f (w 0 - (nuc i).mul (w (i + 2))) (-v) + nu * (nuc i).W.pf.f (-v) (-v))
  --> ⊢ (long)
  have a3 := (NN).amgm (z 1 - w 7 - prj (ix nO) orbs (z 1 - w 7)) (v - prj (ix nO) orbs v) g0
  --> a3 : 0 ≤ 1 / gam2 * NN.f (z 1 - w 7 - prj (ix nO) orbs (z 1 - w 7)) (z 1 - w 7 - prj (ix nO) orbs (z 1 - w 7)) + 2 * NN.f (z 1 - w 7 - prj (ix nO) orbs (z 1 - w 7)) (v - prj (ix nO) orbs v) + gam2 * NN.f (v - prj (ix nO) orbs v) (v - prj (ix nO) orbs v)
  --> ⊢ (long)
  have a4 := congrArg (NN · v) e7
  --> a4 : NN.f (w 7) v = NN.f (eps • w 0 + ∑ A ∈ range 5, ZZ A • w (A + 2)) v  ⊢ (long)
  have a5 := crude hv
  --> a5 : th1 * T1.f v v + nu * V1.f v v + gam2 * NN.f v v - 5 * fin * PP.f v v ≤ T1.f v v - V1.f v v - eps * NN.f v v
  --> ⊢ (long)
  have a6 := mul_nonneg g0.le (PP.pos v)
  --> a6 : 0 ≤ gam2 * PP.f v v  ⊢ (long)
  simp only [Pot.baz, PF.neg_l, PF.neg_r] at a2; simp only [orbs_on.perp] at a3; rw [← PP] at a3
  --> a2 : 0 ≤ ∑ x ∈ range 5, ZZ x * (1 / nu * ((nuc x).W.pf.f (w 0) (w 0) - 2 * NN.f (w 0) (w (x + 2)) + (nuc x).R.pf.f (w (x + 2)) (w (x + 2))) + 2 * -(nuc x).W.pf.f (w 0 - (nuc x).mul (w (x + 2))) v + nu * - -(nuc x).W.pf.f v v)
  --> a3 : 0 ≤ 1 / gam2 * (NN.f (z 1 - w 7) (z 1 - w 7) - PP.f (z 1 - w 7) (z 1 - w 7)) + 2 * (NN.f (z 1 - w 7) v - PP.f (z 1 - w 7) v) + gam2 * (NN.f v v - PP.f v v)
  --> ⊢ (long)
  generalize PP (z 1 - w 7) (z 1 - w 7) = p1 at *; generalize PP (z 1 - w 7) v = p2 at *
  --> p1 : ℝ;  eXX : (qq nO x fun m j k => ∑ i ∈ range (nO m), wX m i j * wX m i k) = p1;  p2 : ℝ
  --> a3 : 0 ≤ 1 / gam2 * (NN.f (z 1 - w 7) (z 1 - w 7) - p1) + 2 * (NN.f (z 1 - w 7) v - p2) + gam2 * (NN.f v v - PP.f v v)
  --> ⊢ (long)
  simp only [PF.sub_l, PF.sub_r, PF.add_l, PF.add_r, PF.smul_l, PF.smul_r, PF.sum_l, Pot.W_mul, PF.symm _ v (w 0), (NN).symm (w 7) (z 1),
    T1.symm (w 7), T1.symm (w 1) (w 0), ← lap _ _ hv, ← lap _ _ (sm _), (NN).symm (w 0) (w (_ + 2))] at a1 a2 a3 a4 ⊢
  --> a1 : 0 ≤ 1 / (th1 - t) * ((1 - t) * ((1 - t) * T1.f (w 0) (w 0) - T1.f (w 0) (w 1)) - ((1 - t) * T1.f (w 0) (w 1) - T1.f (w 1) (w 1))) + 2 * ((1 - t) * T1.f (w 0) v - T1.f (w 1) v) + (th1 - t) * T1.f v v
  --> a2 : 0 ≤ ∑ x ∈ range 5, ZZ x * (1 / nu * ((nuc x).W.pf.f (w 0) (w 0) - 2 * NN.f (w (x + 2)) (w 0) + …) + 2 * -((nuc x).W.pf.f (w 0) v - NN.f (w (x + 2)) v) + nu * - -(nuc x).W.pf.f v v)
  --> a3 : 0 ≤ 1 / gam2 * (NN.f (z 1) (z 1) - T1.f (w 1) (w 7) - (T1.f (w 1) (w 7) - NN.f (w 7) (w 7)) - p1) + 2 * (T1.f (w 1) v - NN.f (w 7) v - p2) + gam2 * (NN.f v v - PP.f v v)
  --> a4 : NN.f (w 7) v = eps * NN.f (w 0) v + ∑ x ∈ range 5, ZZ x * NN.f (w (x + 2)) v  ⊢ (long)
  simp only [V1_ap, sum_range_succ, sum_range_zero] at a2 a4 a5 ⊢
  --> a4 : NN.f (w 7) v = eps * NN.f (w 0) v + (0 + ZZ 0 * NN.f (w (0 + 2)) v + ZZ 1 * NN.f (w (1 + 2)) v + ZZ 2 * NN.f (w (2 + 2)) v + ZZ 3 * NN.f (w (3 + 2)) v + ZZ 4 * NN.f (w (4 + 2)) v)
  --> a5 : th1 * T1.f v v + nu * (0 + ZZ 0 * (nuc 0).W.pf.f v v + ZZ 1 * (nuc 1).W.pf.f v v + ZZ 2 * (nuc 2).W.pf.f v v + ZZ 3 * (nuc 3).W.pf.f v v + ZZ 4 * (nuc 4).W.pf.f v v) + gam2 * NN.f v v - 5 * fin * PP.f v v ≤ T1.f v v - (0 + ZZ 0 * (nuc 0).W.pf.f v v + ZZ 1 * (nuc 1).W.pf.f v v + ZZ 2 * (nuc 2).W.pf.f v v + ZZ 3 * (nuc 3).W.pf.f v v + ZZ 4 * (nuc 4).W.pf.f v v) - eps * NN.f v v
  --> ⊢ (long)
  linarith
/-- The matrix of the lower bound, less `eps`. -/
def LL (t p q : ℕ) := dl (lab p) (lab q) * Lm t (mg (lab p)) (rad p) (rad q)
theorem one_body {u} (hu : u ∈ Sm _) {t : ℕ} (ht : t < 2) :
    eps * NN u u + ∑ p ∈ range NN0, ∑ q ∈ range NN0, LL t p q * PF.cx (IP (mo p) u) (IP (mo q) u) ≤ (1 - t * th2) * T1 u u - V1 u u := by
  obtain ⟨⟨-, a, b⟩, c, -⟩ := F3.out.2.2.2.2.2.2
  --> a : 0 < th2;  b : th2 < th1
  --> c : ∀ t < 2, ∀ m < 33, psd (nO m) fun j k => leh (↑t * th2) m j k - if j < nM m ∧ k < nM m then Lm t m j k else 0
  have h := lehmann hu (t := t * th2) (by interval_cases t <;> simp <;> linarith)
  --> h : qq nO (fun l j => IP (orb l j) u) (leh (↑t * th2)) ≤ (1 - ↑t * th2) * T1.f u u - V1.f u u - eps * NN.f u u
  have k := qq_pos (x := fun l j => IP (orb l j) u) (c t ht)
  --> k : 0 ≤ qq nO (fun l j => IP (orb l j) u) fun m j k => leh (↑t * th2) m j k - if j < nM m ∧ k < nM m then Lm t m j k else 0
  rw [qq_sub] at k
  --> k : 0 ≤ qq nO (fun l j => IP (orb l j) u) (leh (↑t * th2)) - qq nO (fun l j => IP (orb l j) u) fun m j k => …
  suffices ∑ p ∈ range NN0, ∑ q ∈ range NN0, LL t p q * PF.cx (IP (mo p) u) (IP (mo q) u) =
    qq nO (fun l j => IP (orb l j) u) fun m j k => if j < nM m ∧ k < nM m then Lm t m j k else 0 by linarith
  rw [sum_flat]; refine sum_lt fun l h => ?_
  --> l : ℕ;  h : l < 65
  --> ⊢ ∑ j ∈ range (nM (mg l)), ∑ q ∈ range NN0, LL t (idx l j) q * PF.cx.f (IP (mo (idx l j)) u) (IP (mo q) u) = ∑ j ∈ range (nO (mg l)), ∑ k ∈ range (nO (mg l)), (fun m j k => …) (mg l) j k * PF.cx.f ((fun l j => IP (orb l j) u) l j) ((fun l j => IP (orb l j) u) l k)
  rw [sum_cut (nM_le h) fun j _ e => by simp [e]]; refine sum_lt fun j hj => ?_
  --> j : ℕ;  hj : j < nM (mg l)
  --> ⊢ ∑ q ∈ range NN0, LL t (idx l j) q * PF.cx.f (IP (mo (idx l j)) u) (IP (mo q) u) = ∑ k ∈ range (nO (mg l)), (fun m j k => if j < nM m ∧ k < nM m then Lm t m j k else 0) (mg l) j k * PF.cx.f ((fun l j => IP (orb l j) u) l j) ((fun l j => IP (orb l j) u) l k)
  rw [sum_cut (nM_le h) fun j _ e => by simp [e]]
  --> ⊢ … = ∑ i ∈ range (nM (mg l)), … (mg l) j i * PF.cx.f ((fun l j => IP (orb l j) u) l j) ((fun l j => IP (orb l j) u) l i)
  simp only [LL, mo, (idx_spec h hj).2, mul_assoc]
  --> ⊢ ∑ x ∈ range NN0, dl l (lab x) * (Lm t (mg l) j (rad x) * PF.cx.f (IP (orb l j) u) (IP (orb (lab x) (rad x)) u)) = ∑ x ∈ range (nM (mg l)), (if j < nM (mg l) ∧ x < nM (mg l) then Lm t (mg l) j x else 0) * PF.cx.f (IP (orb l j) u) (IP (orb l x) u)
  rw [sum_dl_lab h fun l' k => Lm t (mg l) j k * PF.cx (IP (orb l j) u) (IP (orb l' k) u)]
  --> ⊢ ∑ j_1 ∈ range (nM (mg l)), Lm t (mg l) j j_1 * PF.cx.f (IP (orb l j) u) (IP (orb l j_1) u) = …
  exact sum_lt fun k hk => by rw [if_pos ⟨hj, hk⟩]
end QC
end

open MeasureTheory
noncomputable section
open Finset ComplexConjugate
set_option autoImplicit false
namespace QC
open Numerics Real
abbrev X4 := X2 × X2
abbrev X3 := Space × X2
instance : BorelSpace X2 := inferInstance
instance : FiniteDimensional ℝ X2 := inferInstance
instance haar2 : (volume : Measure X2).IsAddHaarMeasure := inferInstance
instance : BorelSpace X3 := inferInstance
instance : FiniteDimensional ℝ X3 := inferInstance
instance haar3 : (volume : Measure X3).IsAddHaarMeasure := Measure.prod.instIsAddHaarMeasure _ _
instance : BorelSpace X4 := inferInstance
instance : FiniteDimensional ℝ X4 := inferInstance
instance haar4 : (volume : Measure X4).IsAddHaarMeasure := Measure.prod.instIsAddHaarMeasure _ _
instance haar13 : (volume : Measure (Space × X3)).IsAddHaarMeasure := Measure.prod.instIsAddHaarMeasure _ _
def Lt : X4 ≃L[ℝ] X4 := invol (fun x => ((x.1.2, x.1.1), x.2)) ⟨fun _ _ => rfl, fun _ _ => rfl⟩ fun _ => rfl
def Lc : X4 ≃L[ℝ] X4 := invol (fun x => ((x.1.1, x.2.1), (x.1.2, x.2.2))) ⟨fun _ _ => rfl, fun _ _ => rfl⟩ fun _ => rfl
def Lu : X4 ≃L[ℝ] X4 := invol (fun x => (x.1, (x.2.2, x.2.1))) ⟨fun _ _ => rfl, fun _ _ => rfl⟩ fun _ => rfl
def Lw : X4 ≃L[ℝ] X4 := invol (fun x => (x.2, x.1)) ⟨fun _ _ => rfl, fun _ _ => rfl⟩ fun _ => rfl
@[simp] lemma Lt_ap (x) : Lt x = ((x.1.2, x.1.1), x.2) := rfl
@[simp] lemma Lc_ap (x) : Lc x = ((x.1.1, x.2.1), (x.1.2, x.2.2)) := rfl
@[simp] lemma Lu_ap (x) : Lu x = (x.1, (x.2.2, x.2.1)) := rfl
@[simp] lemma Lw_ap (x) : Lw x = (x.2, x.1) := rfl
lemma Lt_mp : MeasurePreserving Lt := invol_mp _ _ _
lemma Lc_mp : MeasurePreserving Lc := invol_mp _ _ _
lemma Lu_mp : MeasurePreserving Lu := invol_mp _ _ _
lemma Lw_mp : MeasurePreserving Lw := invol_mp _ _ _
def pt : D X4 →ₗ[ℝ] D X4 := pull Lt
def px : D X4 →ₗ[ℝ] D X4 := pull Lc
def pu : D X4 →ₗ[ℝ] D X4 := pull Lu
def pw : D X4 →ₗ[ℝ] D X4 := pull Lw
@[simp] lemma pt_ap (f a b z) : pt f ((a, b), z) = f ((b, a), z) := rfl
@[simp] lemma px_ap (f a b c d) : px f ((a, b), (c, d)) = f ((a, c), (b, d)) := rfl
@[simp] lemma pu_ap (f z c d) : pu f (z, (c, d)) = f (z, (d, c)) := rfl
@[simp] lemma pw_ap (f y z) : pw f (y, z) = f (z, y) := rfl
lemma ext4 {f g : D X4} (h : ∀ a b c d, f ((a, b), (c, d)) = g ((a, b), (c, d))) : f = g := D.ext fun _ => h ..
@[simp] lemma pt_pt (f) : pt (pt f) = f := rfl
@[simp] lemma px_px (f) : px (px f) = f := rfl
@[simp] lemma pu_pu (f) : pu (pu f) = f := rfl
@[simp] lemma pw_pw (f) : pw (pw f) = f := rfl
lemma pu_pt (f) : pu (pt f) = pt (pu f) := rfl
lemma pw_pt (f) : pw (pt f) = pu (pw f) := rfl
lemma pw_pu (f) : pw (pu f) = pt (pw f) := rfl
lemma pt_tens (f g : D X2) : pt (f ⊠ g) = sw f ⊠ g := rfl
lemma pu_tens (f g : D X2) : pu (f ⊠ g) = f ⊠ sw g := rfl
lemma pw_tens (f g : D X2) : pw (f ⊠ g) = g ⊠ f := sw_tens f g
lemma sm_pt {f} (h : f ∈ Sm _) : pt f ∈ Sm _ := (sm_pull _ h).1
lemma sm_px {f} (h : f ∈ Sm _) : px f ∈ Sm _ := (sm_pull _ h).1
lemma sm_pu {f} (h : f ∈ Sm _) : pu f ∈ Sm _ := (sm_pull _ h).1
lemma sm_pw {f} (h : f ∈ Sm _) : pw f ∈ Sm _ := (sm_pull _ h).1
macro "smooth" : tactic => `(tactic| (repeat' with_reducible first
  | assumption | apply sm_pt | apply sm_px | apply sm_pu | apply sm_pw | apply sm_sw
  | apply Submodule.add_mem | apply Submodule.sub_mem | apply Submodule.smul_mem | apply Submodule.neg_mem))

def ca : ℝ := √3 / 2
lemma ca_sq : ca ^ 2 = 3 / 4 := by rw [ca, div_pow, sq_sqrt] <;> norm_num
lemma ca_sq' : (ca : ℂ) ^ 2 = 3 / 4 := by norm_cast; rw [ca_sq]; /-> ⊢ ↑(3 / 4) = 3 / 4 -/ norm_num
/-- One row of the two-dimensional representation of the permutations, which describes singlets. -/
def Sing : Submodule ℝ (D X4) where
  carrier := {f | pu f = pt f ∧ pw f = f ∧ px f = ca • f - (1 / 2 : ℝ) • pt f}
  zero_mem' := by simp
  add_mem' := by rintro f g ⟨a, b, c⟩ ⟨d, e, h⟩; simp only [Set.mem_setOf_eq, map_add, a, b, c, d, e, h, true_and]; /-> f g : D X4;  a : pu f = pt f;  b : pw f = f;  c : px f = ca • f - (1 / 2) • pt f;  d : pu g = pt g;  e : pw g = g;  h : px g = ca • g - (1 / 2) • pt g  ⊢ ca • f - (1 / 2) • pt f + (ca • g - (1 / 2) • pt g) = ca • (f + g) - (1 / 2) • (pt f + pt g) -/ module
  smul_mem' := by rintro r f ⟨a, b, c⟩; simp only [Set.mem_setOf_eq, map_smul, a, b, c, true_and]; /-> r : ℝ;  f : D X4;  a : pu f = pt f;  b : pw f = f;  c : px f = ca • f - (1 / 2) • pt f  ⊢ r • (ca • f - (1 / 2) • pt f) = ca • r • f - (1 / 2) • r • pt f -/ module
lemma Sing.rel {f} (h : f ∈ Sing) : pu f = pt f ∧ pw f = f ∧ px f = ca • f - (1 / 2 : ℝ) • pt f ∧
    pu (pt f) = f ∧ pw (pt f) = pt f ∧ px (pt f) = -(1 / 2 : ℝ) • f - ca • pt f := by
  obtain ⟨a, b, c⟩ := h
  --> a : pu f = pt f;  b : pw f = f;  c : px f = ca • f - (1 / 2) • pt f
  refine ⟨a, b, c, by rw [pu_pt, a, pt_pt], by rw [pw_pt, b, a], ?_⟩
  --> ⊢ px (pt f) = -(1 / 2) • f - ca • pt f
  have := congrArg px c
  --> this : px (px f) = px (ca • f - (1 / 2) • pt f)
  rw [px_px, map_sub, map_smul, map_smul, c] at this
  --> this : f = ca • (ca • f - (1 / 2) • pt f) - (1 / 2) • px (pt f)
  linear_combination (norm := module) (2 : ℝ) • this + (2 * ca_sq) • f
def sg4 : D X4 →ₗ[ℝ] D X4 := .id + pt ∘ₗ pu + pw + pt ∘ₗ pu ∘ₗ pw
def YY : D X4 →ₗ[ℝ] D X4 := ((1 / 12 : ℝ) • (.id + ca • (px - pt ∘ₗ px ∘ₗ pt) - (1 / 2 : ℝ) • (pt ∘ₗ px + px ∘ₗ pt))) ∘ₗ sg4
lemma sg4_eq (f) : sg4 f = f + pt (pu f) + pw f + pt (pu (pw f)) := rfl
lemma YY_eq (f) : YY f = (1 / 12 : ℝ) • (sg4 f + ca • (px (sg4 f) - pt (px (pt (sg4 f)))) - (1 / 2 : ℝ) • (pt (px (sg4 f)) + px (pt (sg4 f)))) := rfl
lemma sm_YY {f} (h : f ∈ Sm _) : YY f ∈ Sm _ := by
  have : sg4 f ∈ Sm _ := by rw [sg4_eq]; /-> ⊢ f + pt (pu f) + pw f + pt (pu (pw f)) ∈ Sm X4 -/ smooth
  --> this : sg4 f ∈ Sm X4
  rw [YY_eq]; /-> ⊢ (1 / 12) • (sg4 f + ca • (px (sg4 f) - pt (px (pt (sg4 f)))) - (1 / 2) • (pt (px (sg4 f)) + px (pt (sg4 f)))) ∈ Sm X4 -/ smooth
lemma YY_sing (f) : YY f ∈ Sing := by
  refine ⟨ext4 fun a b c d => ?_, ext4 fun a b c d => ?_, ext4 fun a b c d => ?_⟩ <;>
    simp only [YY_eq, sg4_eq, D.add_ap, D.sub_ap, D.smul_ap, pt_ap, px_ap, pu_ap, pw_ap] <;> push_cast
  --> a b c d : Space  ⊢ (long)
  · ring
  --> a b c d : Space  ⊢ (long)
  · ring
  --> a b c d : Space  ⊢ (long)
  · ring_nf; rw [ca_sq']; ring
structure Inv (B : PF (D X4)) : Prop where
  t : ∀ f g, B (pt f) (pt g) = B f g
  x : ∀ f g, B (px f) (px g) = B f g
  w : ∀ f g, B (pw f) (pw g) = B f g
namespace Inv
variable {B C : PF (D X4)} (h : Inv B)
include h
lemma u (f g) : B (pu f) (pu g) = B f g := (h.w (pt (pw f)) (pt (pw g))).trans (by rw [h.t, h.w])
lemma adj (f g) : B (pt f) g = B f (pt g) ∧ B (px f) g = B f (px g) ∧ B (pu f) g = B f (pu g) ∧ B (pw f) g = B f (pw g) :=
  ⟨h.t f (pt g), h.x f (px g), h.u f (pu g), h.w f (pw g)⟩
lemma mir (f) {d} (s : d ∈ Sing) : B (pt (pu f)) d = B f d := by simp only [h.adj, Sing.rel s]
lemma flip (f) {d} (s : d ∈ Sing) : B (pw f) d = B f d := by simp only [h.adj, Sing.rel s]
lemma Y (f) {d} (s : d ∈ Sing) : B (YY f) d = B f d := by
  have a : B (sg4 f) d = 4 * B f d ∧ B (sg4 f) (pt d) = 4 * B f (pt d) := by
    simp only [sg4_eq, PF.add_l, h.adj, Sing.rel s, pt_pt]; /-> ⊢ B.f f d + B.f f d + B.f f d + B.f f d = 4 * B.f f d ∧ B.f f (pt d) + B.f f (pt d) + B.f f (pt d) + B.f f (pt d) = 4 * B.f f (pt d) -/ constructor <;> ring
  rw [YY_eq]; simp only [PF.add_l, PF.sub_l, PF.smul_l, h.adj]
  --> ⊢ 1 / 12 * (B.f (sg4 f) d + ca * (B.f (sg4 f) (px d) - B.f (sg4 f) (pt (px (pt d)))) - 1 / 2 * (B.f (sg4 f) (px (pt d)) + B.f (sg4 f) (pt (px d)))) = B.f f d
  simp only [Sing.rel s, map_sub, map_smul, pt_pt, PF.sub_r, PF.smul_r, a]
  --> ⊢ 1 / 12 * (4 * B.f f d + ca * (ca * (4 * B.f f d) - 1 / 2 * (4 * B.f f (pt d)) - (-(1 / 2) * (4 * B.f f (pt d)) - ca * (4 * B.f f d))) - 1 / 2 * (-(1 / 2) * (4 * B.f f d) - ca * (4 * B.f f (pt d)) + (ca * (4 * B.f f (pt d)) - 1 / 2 * (4 * B.f f d)))) = B.f f d
  linear_combination 2 / 3 * B f d * ca_sq
lemma perp {d e} (s : d ∈ Sing) (t : e ∈ Sing) : B d (pt e) = 0 := by
  have := h.x d e
  --> this : B.f (px d) (px e) = B.f d e
  simp only [Sing.rel s, Sing.rel t, PF.sub_l, PF.sub_r, PF.smul_l, PF.smul_r, h.adj, pt_pt] at this
  --> this : ca * (ca * B.f d e - 1 / 2 * B.f d (pt e)) - 1 / 2 * (ca * B.f d (pt e) - 1 / 2 * B.f d e) = B.f d e
  linear_combination -4 / 3 * ca * this + 4 / 3 * (ca * B d e - B d (pt e)) * ca_sq
lemma plus (k : Inv C) : Inv (B.plus C) := by constructor <;> simp [PF.plus_apply, h.t, h.x, h.w, k.t, k.x, k.w]
lemma scale (a ha) : Inv (B.scale a ha) := by constructor <;> simp [PF.scale_apply, h.t, h.x, h.w]
end Inv
lemma inv_NN : Inv NN := ⟨fun f g => congrArg Complex.re (IP_pull _ Lt_mp f g), fun f g => congrArg Complex.re (IP_pull _ Lc_mp f g),
  fun f g => congrArg Complex.re (IP_pull _ Lw_mp f g)⟩
structure Inv3 (B : PF (D X4)) : Prop where
  x : ∀ f g, B (px f) (px g) = B f g
  u : ∀ f g, B (pu f) (pu g) = B f g
def tot (B : PF (D X4)) : PF (D X4) := ((B.plus (B.comp (pt ∘ₗ pu))).plus (B.comp pw)).plus (B.comp (pt ∘ₗ pu ∘ₗ pw))
def tri (B : PF (D X4)) : PF (D X4) := (B.plus (B.comp px)).plus (B.comp (px ∘ₗ pu))
lemma tot_ap (B : PF (D X4)) (f g) :
    tot B f g = B f g + B (pt (pu f)) (pt (pu g)) + B (pw f) (pw g) + B (pt (pu (pw f))) (pt (pu (pw g))) := rfl
lemma tri_ap (B : PF (D X4)) (f g) : tri B f g = B f g + B (px f) (px g) + B (px (pu f)) (px (pu g)) := rfl
lemma Inv3.tot {B} (h : Inv3 B) : Inv (tot B) := by
  have a (f) : pt (pu (px f)) = px (pw f) := rfl
  have b (f) : pw (px f) = px (pt (pu f)) := rfl
  have c (f g) : B (pt (pu f)) (pt (pu g)) = B (pt f) (pt g) := h.u (pt f) (pt g)
  constructor <;> intro f g <;> simp only [tot_ap, a, b] <;> simp only [pw_pt, pw_pu, pu_pt, pt_pt, pu_pu, pw_pw, h.x, h.u, c] <;> ring
lemma inv3_tri {B : PF (D X4)} (h : ∀ f g, B (pu f) (pu g) = B f g) : Inv3 (tri B) := by
  have a (f) : px (pu (px f)) = pu (px (pu f)) := rfl
  constructor <;> intro f g <;> simp only [tri_ap, a, h, px_px, pu_pu] <;> ring
lemma tot_sing (B : PF (D X4)) {d e} (s : d ∈ Sing) (t : e ∈ Sing) : tot B d e = 4 * B d e := by
  simp only [tot_ap, Sing.rel s, Sing.rel t, pt_pt]; /-> ⊢ B.f d e + B.f d e + B.f d e + B.f d e = 4 * B.f d e -/ ring
lemma tot_sing' (B : PF (D X4)) (f) {e} (t : e ∈ Sing) : tot B f e = B (sg4 f) e := by
  simp only [tot_ap, Sing.rel t, pt_pt, sg4_eq, PF.add_l]
lemma Inv3.Y {B} (h : Inv3 B) (f) {d} (s : d ∈ Sing) : 4 * B (YY f) d = B (sg4 f) d := by
  rw [← tot_sing B (YY_sing f) s, h.tot.Y f s, tot_sing' B f s]
lemma tri_sing {B : PF (D X4)} (h : ∀ f g, B (pt f) (pt g) = B f g) {d e} (s : d ∈ Sing) (t : e ∈ Sing) : tri B d e = 3 * B d e := by
  simp only [tri_ap, Sing.rel s, Sing.rel t, PF.sub_l, PF.sub_r, PF.smul_l, PF.smul_r, h]
  --> ⊢ B.f d e + (ca * (ca * B.f d e - 1 / 2 * B.f (pt d) e) - 1 / 2 * (ca * B.f d (pt e) - 1 / 2 * B.f d e)) + (-(1 / 2) * (-(1 / 2) * B.f d e - ca * B.f (pt d) e) - ca * (-(1 / 2) * B.f d (pt e) - ca * B.f d e)) = 3 * B.f d e
  linear_combination 2 * B d e * ca_sq
def sym3 (B : PF (D X4)) : PF (D X4) := tri ((B.plus (B.comp pu)).scale (1 / 6) (by norm_num))
lemma sym3_inv (B) : Inv3 (sym3 B) := inv3_tri fun f g => by simp [PF.scale_apply, PF.plus_apply, PF.comp_apply, add_comm]
lemma sym3_eq {B : PF (D X4)} (x : ∀ f g, f ∈ Sm _ → g ∈ Sm _ → B (px f) (px g) = B f g)
    (u : ∀ f g, f ∈ Sm _ → g ∈ Sm _ → B (pu f) (pu g) = B f g) {f g} (hf : f ∈ Sm _) (hg : g ∈ Sm _) : sym3 B f g = B f g := by
  simp (disch := smooth) only [sym3, tri_ap, PF.scale_apply, PF.plus_apply, PF.comp_apply, x, u]; /-> ⊢ 1 / 6 * (B.f f g + B.f f g) + 1 / 6 * (B.f f g + B.f f g) + 1 / 6 * (B.f f g + B.f f g) = B.f f g -/ ring

def La : (Space × X3) ≃L[ℝ] X4 := (ContinuousLinearEquiv.prodAssoc ℝ Space Space X2).symm
@[simp] lemma La_ap (x) : La x = ((x.1, x.2.1), x.2.2) := rfl
lemma La_mp : MeasurePreserving La := (volume_preserving_prodAssoc (α₁ := Space) (β₁ := Space) (γ₁ := X2)).symm _
def asc : D X4 →ₗ[ℝ] D (Space × X3) := pull La
def dsc : D (Space × X3) →ₗ[ℝ] D X4 := pull La.symm
@[simp] lemma asc_ap (f x) : asc f x = f ((x.1, x.2.1), x.2.2) := rfl
@[simp] lemma dsc_ap (f x) : dsc f x = f (x.1.1, x.1.2, x.2) := rfl
@[simp] lemma asc_dsc (f) : asc (dsc f) = f := rfl
lemma asc_tens (a b : D Space) (w : D X2) : asc (a ⊠ b ⊠ w) = a ⊠ (b ⊠ w) := by ext; /-> x✝ : Space × X3  ⊢ (asc (a ⊠ b ⊠ w)).f x✝ = (a ⊠ (b ⊠ w)).f x✝ -/ simp [mul_assoc]
lemma IP_asc (f g) : IP (asc f) (asc g) = IP f g := IP_pull _ La_mp f g
lemma NN_asc (f g) : NN (asc f) (asc g) = NN f g := congrArg Complex.re (IP_asc f g)
lemma W_asc (W : Wt Space) (f g) : W.fst.pf (asc f) (asc g) = W.fst.fst.pf f g := congrArg Complex.re (Wt.ip_pull W.fst.fst W.fst La La_mp (fun _ => by simp) f g)
def c1 (g : D Space) : D X4 →ₗ[ℝ] D X3 := ctr g ∘ₗ asc
lemma c1_eq (g f) : c1 g f = ctr g (asc f) := rfl
lemma c1_ap (g f y) : c1 g f y = ∫ x, conj (g x) * f ((x, y.1), y.2) := ctr_ap ..
def Mc : X3 ≃L[ℝ] X3 := invol (fun x => (x.2.1, x.1, x.2.2)) ⟨fun _ _ => rfl, fun _ _ => rfl⟩ fun _ => rfl
def Mu : X3 ≃L[ℝ] X3 := invol (fun x => (x.1, x.2.2, x.2.1)) ⟨fun _ _ => rfl, fun _ _ => rfl⟩ fun _ => rfl
lemma Mc_mp : MeasurePreserving Mc := invol_mp _ _ _
lemma Mu_mp : MeasurePreserving Mu := invol_mp _ _ _
lemma c1_px (a b f g) : NN (c1 a (px f)) (c1 b (px g)) = NN (c1 a f) (c1 b g) := congrArg Complex.re (IP_pull _ Mc_mp (c1 a f) (c1 b g))
lemma c1_pu (a b f g) : NN (c1 a (pu f)) (c1 b (pu g)) = NN (c1 a f) (c1 b g) := congrArg Complex.re (IP_pull _ Mu_mp (c1 a f) (c1 b g))

def K0 : PF (D X4) := kin fun x => ((x, 0), 0)
def K1 := sym3 K0
lemma K1_eq {f g} (hf : f ∈ Sm _) (hg : g ∈ Sm _) : K1 f g = K0 f g :=
  sym3_eq (fun _ _ a b => by simp only [K0, px, kin_pull Lc Lc_mp _ a b, Lc_ap, Prod.fst_zero, Prod.snd_zero, Prod.mk_zero_zero])
    (fun _ _ a b => by simp only [K0, pu, kin_pull Lu Lu_mp _ a b, Lu_ap, Prod.fst_zero, Prod.snd_zero, Prod.mk_zero_zero]) hf hg
lemma K1_inv : Inv3 K1 := sym3_inv _
def A1 : PF (D X4) := PF.sum (range 5) fun k => (nuc k).W.fst.fst.pf.scale _ (ZZ_pos k)
lemma A1_ap (f g) : A1 f g = ∑ k ∈ range 5, ZZ k * (nuc k).W.fst.fst.pf f g := rfl
lemma W_inv (W : Wt Space) : Inv3 W.fst.fst.pf :=
  ⟨fun f g => congrArg Complex.re (Wt.ip_pull W.fst.fst W.fst.fst Lc Lc_mp (fun _ => by simp) f g),
    fun f g => congrArg Complex.re (Wt.ip_pull W.fst.fst W.fst.fst Lu Lu_mp (fun _ => by simp) f g)⟩
lemma A1_inv : Inv3 A1 := ⟨fun f g => by simp only [A1_ap, (W_inv _).x], fun f g => by simp only [A1_ap, (W_inv _).u]⟩
def P4 : Pot X4 := Pee.fst
def V4 : PF (D X4) := P4.W.pf
lemma V4_t (f g) : V4 (pt f) (pt g) = V4 f g := congrArg Complex.re (Wt.ip_pull _ _ _ Lt_mp (fun x => by
  --> ⊢ P4.W.w x = P4.W.w (Lt x)
  rw [P4.hW, P4.hW]; exact congrArg _ (norm_sub_rev _ _)) f g)
lemma V4_u (f g) : V4 (pu f) (pu g) = V4 f g := congrArg Complex.re (Wt.ip_pull _ _ _ Lu_mp (fun _ => rfl) f g)
def HP : PF (D X4) := (tot K1).plus ((tot (tri V4)).scale (1 / 2) (by norm_num))
lemma HP_inv : Inv HP := K1_inv.tot.plus ((inv3_tri V4_u).tot.scale _ _)
/-- The electronic Hamiltonian, less `E`. -/
def HH (E : ℝ) (f g : D X4) := HP f g - tot A1 f g - E * NN f g
lemma HH_sing (E) {d e} (s : d ∈ Sing) (t : e ∈ Sing) : HH E d e = 4 * (K1 d e - A1 d e) + 6 * V4 d e - E * NN d e := by
  simp only [HH, HP, PF.plus_apply, PF.scale_apply, tot_sing _ s t, tri_sing V4_t s t]; /-> ⊢ 4 * K1.f d e + 1 / 2 * (4 * (3 * V4.f d e)) - 4 * A1.f d e - E * NN.f d e = … -/ ring
lemma HH_symm (E f g) : HH E f g = HH E g f := by simp only [HH, PF.symm _ f g]
lemma lift1 {f} (h : f ∈ Sm _) : (∀ y, sl (asc f) y ∈ Sm _) ∧ Lift (fun y => T1 (sl (asc f) y) (sl (asc f) y)) (K1 f f) ∧
    Lift (fun y => V1 (sl (asc f) y) (sl (asc f) y)) (A1 f f) ∧ Lift (fun y => NN (sl (asc f) y) (sl (asc f) y)) (NN f f) := by
  have s : asc f ∈ Sm _ := (sm_pull _ h).1
  --> s : asc f ∈ Sm (Space × X3)
  refine ⟨fun y => (sm_sl s y).1, ?_, ?_, NN_asc f f ▸ W1.lift_sl _ _⟩
  --> ⊢ Lift (fun y => T1.f (sl (asc f) y) (sl (asc f) y)) (K1.f f f)
  · rw [K1_eq h h, show K0 f f = kin (fun x => (x, 0)) (asc f) (asc f) by
      simp only [K0, asc, kin_pull La La_mp _ h h, La_ap, Prod.fst_zero, Prod.snd_zero]]
    --> ⊢ Lift (fun y => T1.f (sl (asc f) y) (sl (asc f) y)) ((kin fun x => (x, 0)).f (asc f) (asc f))
    exact kin_lift (fun x => x) s
  --> ⊢ Lift (fun y => V1.f (sl (asc f) y) (sl (asc f) y)) (A1.f f f)
  · simp only [A1_ap, V1_ap, ← W_asc]; /-> ⊢ Lift (fun y => ∑ k ∈ range 5, ZZ k * (nuc k).W.pf.f (sl (asc f) y) (sl (asc f) y)) (∑ x ∈ range 5, ZZ x * (nuc x).W.fst.pf.f (asc f) (asc f)) -/ exact Lift.sum _ fun k _ => (Wt.lift_sl _ _ _).mul _
def cf (e : ℕ → D Space) (f : D X4) (p q r s : ℕ) := IP (e p ⊠ e q ⊠ (e r ⊠ e s)) f
section
variable (e : ℕ → D Space) (f g : D X4) (p q r s : ℕ)
lemma IP_pt (a b : D Space) (w : D X2) : IP (a ⊠ b ⊠ w) (pt f) = IP (b ⊠ a ⊠ w) f := by
  rw [← sw_tens b, ← pt_tens]; /-> ⊢ IP (pt (b ⊠ a ⊠ w)) (pt f) = IP (b ⊠ a ⊠ w) f -/ exact IP_pull _ Lt_mp _ _
lemma IP_pu (a b : D Space) (w : D X2) : IP (w ⊠ (a ⊠ b)) (pu f) = IP (w ⊠ (b ⊠ a)) f := by
  rw [← sw_tens b, ← pu_tens]; /-> ⊢ IP (pu (w ⊠ (b ⊠ a))) (pu f) = IP (w ⊠ (b ⊠ a)) f -/ exact IP_pull _ Lu_mp _ _
lemma IP_pw (v w : D X2) : IP (v ⊠ w) (pw f) = IP (w ⊠ v) f := by rw [← pw_tens w]; /-> ⊢ IP (pw (w ⊠ v)) (pw f) = IP (w ⊠ v) f -/ exact IP_pull _ Lw_mp _ _
lemma px_tens (a b c d : D Space) : px (a ⊠ b ⊠ (c ⊠ d)) = a ⊠ c ⊠ (b ⊠ d) := ext4 (by intros; simp; /-> a✝ b✝ c✝ d✝ : Space  ⊢ a.f a✝ * b.f c✝ * (c.f b✝ * d.f d✝) = a.f a✝ * c.f b✝ * (b.f c✝ * d.f d✝) -/ ring)
lemma IP_px (a b c d : D Space) : IP (a ⊠ b ⊠ (c ⊠ d)) (px f) = IP (a ⊠ c ⊠ (b ⊠ d)) f := by
  rw [← px_tens a c]; /-> ⊢ IP (px (a ⊠ c ⊠ (b ⊠ d))) (px f) = IP (a ⊠ c ⊠ (b ⊠ d)) f -/ exact IP_pull _ Lc_mp _ _
@[simp] lemma cf_pt : cf e (pt f) p q r s = cf e f q p r s := IP_pt ..
@[simp] lemma cf_pu : cf e (pu f) p q r s = cf e f p q s r := IP_pu ..
@[simp] lemma cf_pw : cf e (pw f) p q r s = cf e f r s p q := IP_pw ..
@[simp] lemma cf_px : cf e (px f) p q r s = cf e f p r q s := IP_px ..
@[simp] lemma cf_add : cf e (f + g) p q r s = cf e f p q r s + cf e g p q r s := Wt.ip_add_r ..
@[simp] lemma cf_sub : cf e (f - g) p q r s = cf e f p q r s - cf e g p q r s := Wt.ip_sub_r ..
@[simp] lemma cf_smul (a : ℝ) : cf e (a • f) p q r s = a * cf e f p q r s := Wt.ip_smul_r ..
end
def Anti (f : D X4) := pt f = (-1 : ℝ) • f ∧ pu f = (-1 : ℝ) • f
def NoRef (e : ℕ → D Space) (f : D X4) := ∀ p < 2, ∀ q < 2, ∀ r < 2, ∀ s < 2, cf e f p q r s = 0
end QC
end

open MeasureTheory
noncomputable section
open Finset ComplexConjugate
set_option autoImplicit false
namespace QC
open Real
def totq (q : D X4 → ℝ) (f : D X4) := q f + q (pt (pu f)) + q (pw f) + q (pt (pu (pw f)))
def triq (q : D X4 → ℝ) (f : D X4) := q f + q (px f) + q (px (pu f))
def vq (n : ℕ) (A : ℕ → ℕ → ℝ) (x : ℕ → D X4) := ∑ p ∈ range n, ∑ q ∈ range n, A p q * NN (x p) (x q)
def th (e : ℕ → D Space) (f : D X4) (a b c : ℕ) : D Space := ctr2 (e a ⊠ (e b ⊠ e c)) (asc f)
lemma IP_th (e f a b c g) : IP g (th e f a b c) = IP (g ⊠ e a ⊠ (e b ⊠ e c)) f := by rw [th, ← IP_ctr2, ← asc_tens, IP_asc]
def O1 (e : ℕ → D Space) : PF (D X4) := PF.sum (range 2) fun a => (NN).comp (c1 (e a))
lemma O1_ap (e f g) : O1 e f g = ∑ a ∈ range 2, NN (c1 (e a) f) (c1 (e a) g) := rfl
def S1 (e : ℕ → D Space) (f : D X4) := ∑ a ∈ range 2, ∑ b ∈ range 2, ∑ c ∈ range 2, NN (th e f a b c) (th e f a b c)
def cls (p : ℕ) := min p 3 + min (p + 1 - max 3 Numerics.NN0) 1 + min (p + 1 - max 3 (Numerics.dim 25)) 1
lemma cls_lt (p) : cls p < 6 := by unfold cls; /-> ⊢ min p 3 + min (p + 1 - max 3 Numerics.NN0) 1 + min (p + 1 - max 3 (Numerics.dim 25)) 1 < 6 -/ omega

structure ONB where
  M : ℕ
  e : ℕ → D Space
  big : 3 ≤ M
  on : ∀ p < M, ∀ q < M, IP (e p) (e q) = dl p q
namespace ONB
variable (B : ONB)
def us (p : ℕ) (f : Space → ℂ) (x : Space) : ℂ := if p < B.M then B.e 0 x * ∫ y, conj (B.e p y) * f y else
  f x - ∑ q ∈ range B.M, B.e q x * ∫ y, conj (B.e q y) * f y
def R1 (a b : D Space) : D X4 →ₗ[ℝ] D X4 := ⟨⟨fun f => dsc (a ⊠ c1 b f), by simp [tens_add]⟩, by simp [tens_smul]⟩
lemma R1_ap (a b f x y z) : R1 a b f ((x, y), z) = a x * ∫ t, conj (b t) * f ((t, y), z) := congrArg (a x * ·) (c1_ap b f (y, z))
def u1 (p : ℕ) : D X4 →ₗ[ℝ] D X4 := if p < B.M then R1 (B.e 0) (B.e p) else .id - ∑ q ∈ range B.M, R1 (B.e q) (B.e q)
def u2 (p : ℕ) (f : D X4) := pt (B.u1 p (pt f))
def u3 (p : ℕ) (f : D X4) := px (B.u2 p (px f))
def u4 (p : ℕ) (f : D X4) := pu (B.u3 p (pu f))
lemma u1_ap (p f x y z) : B.u1 p f ((x, y), z) = B.us p (fun t => f ((t, y), z)) x := by
  unfold u1 us; /-> ⊢ ((if p < B.M then R1 (B.e 0) (B.e p) else LinearMap.id - ∑ q ∈ range B.M, R1 (B.e q) (B.e q)) f).f ((x, y), z) = if p < B.M then (B.e 0).f x * ∫ (y_1 : Space), (starRingEnd ℂ) ((B.e p).f y_1) * (fun t => f.f ((t, y), z)) y_1 else (fun t => f.f ((t, y), z)) x - ∑ q ∈ range B.M, (B.e q).f x * ∫ (y_1 : Space), (starRingEnd ℂ) ((B.e q).f y_1) * (fun t => f.f ((t, y), z)) y_1 -/ split_ifs <;> simp [R1_ap]
lemma R1_R1 (a b c d f) : R1 a b (pt (R1 c d (pt f))) = a ⊠ c ⊠ ctr (b ⊠ d) f := ext4 fun x y z w => by
  --> ⊢ ((R1 a b) (pt ((R1 c d) (pt f)))).f ((x, y), z, w) = (a ⊠ c ⊠ (ctr (b ⊠ d)) f).f ((x, y), z, w)
  simp only [R1_ap, pt_ap, tens_ap, ctr_sl, IP_ctr2]
  --> ⊢ a.f x * ∫ (t : Space), (starRingEnd ℂ) (b.f t) * (c.f y * ∫ (t_1 : Space), (starRingEnd ℂ) (d.f t_1) * f.f ((t, t_1), z, w)) = a.f x * c.f y * IP b ((ctr2 d) (sl f (z, w)))
  simp only [IP_eq, ctr2_ap, sl_ap, mul_left_comm _ (c y), integral_const_mul]; /-> ⊢ c.f y * (a.f x * ∫ (a : Space), (starRingEnd ℂ) (b.f a) * ∫ (t : Space), (starRingEnd ℂ) (d.f t) * f.f ((a, t), z, w)) = a.f x * c.f y * ∫ (x : Space), (starRingEnd ℂ) (b.f x) * ∫ (y : Space), (starRingEnd ℂ) (d.f y) * f.f ((x, y), z, w) -/ ring
lemma u12 (p q f) : B.u1 p (B.u2 q f) = B.u2 q (B.u1 p f) := by
  have h (a b c d f) : R1 a b (pt (R1 c d (pt f))) = pt (R1 c d (pt (R1 a b f))) := by
    rw [R1_R1, ← pt_pt f, R1_R1, pt_tens, sw_tens]; congr 1; ext z
    --> z : X2  ⊢ ((ctr (b ⊠ d)) (pt (pt f))).f z = ((ctr (d ⊠ b)) (pt f)).f z
    rw [ctr_sl, ctr_sl, ← IP_sw, sw_tens]; /-> ⊢ IP (d ⊠ b) (sw (sl (pt (pt f)) z)) = IP (d ⊠ b) (sl (pt f) z) -/ rfl
  have this (a b f) : R1 a b (B.u2 q f) = B.u2 q (R1 a b f) := by unfold u2 u1; /-> ⊢ (R1 a b) (pt ((if q < B.M then R1 (B.e 0) (B.e q) else LinearMap.id - ∑ q ∈ range B.M, R1 (B.e q) (B.e q)) (pt f))) = pt ((if q < B.M then R1 (B.e 0) (B.e q) else LinearMap.id - ∑ q ∈ range B.M, R1 (B.e q) (B.e q)) (pt ((R1 a b) f))) -/ split_ifs <;> simp [h]
  conv_lhs => rw [u1]
  --> ⊢ (if p < B.M then R1 (B.e 0) (B.e p) else LinearMap.id - ∑ q ∈ range B.M, R1 (B.e q) (B.e q)) (B.u2 q f) = B.u2 q ((B.u1 p) f)
  conv_rhs => rw [u1]
  --> ⊢ … = B.u2 q ((if p < B.M then R1 (B.e 0) (B.e p) else LinearMap.id - ∑ q ∈ range B.M, R1 (B.e q) (B.e q)) f)
  split_ifs <;> simp [this]; /-> h✝ : ¬p < B.M  ⊢ B.u2 q f - ∑ x ∈ range B.M, B.u2 q ((R1 (B.e x) (B.e x)) f) = B.u2 q (f - ∑ c ∈ range B.M, (R1 (B.e c) (B.e c)) f) -/ simp [u2]
lemma perm_u (p f) : (pt (B.u1 p f) = B.u2 p (pt f) ∧ pt (B.u2 p f) = B.u1 p (pt f) ∧ pt (B.u3 p f) = B.u3 p (pt f) ∧ pt (B.u4 p f) = B.u4 p (pt f)) ∧
    (px (B.u1 p f) = B.u1 p (px f) ∧ px (B.u2 p f) = B.u3 p (px f) ∧ px (B.u3 p f) = B.u2 p (px f) ∧ px (B.u4 p f) = B.u4 p (px f)) ∧
    pu (B.u1 p f) = B.u1 p (pu f) ∧ pu (B.u2 p f) = B.u2 p (pu f) ∧ pu (B.u3 p f) = B.u4 p (pu f) ∧ pu (B.u4 p f) = B.u3 p (pu f) := by
  refine ⟨⟨?_, ?_, ?_, ?_⟩, ⟨?_, ?_, ?_, ?_⟩, ?_, ?_, ?_, ?_⟩ <;> refine ext4 fun a b c d => ?_ <;>
    simp only [u4, u3, u2, pt_ap, px_ap, pu_ap, u1_ap]
lemma u23 (p q f) : B.u2 p (B.u3 q f) = B.u3 q (B.u2 p f) := by
  simpa only [perm_u, px_px, pt_pt] using congrArg (fun f => pt (px f)) (B.u12 p q (px (pt f)))
lemma u34 (p q f) : B.u3 p (B.u4 q f) = B.u4 q (B.u3 p f) := by
  simpa only [perm_u, px_px, pu_pu] using congrArg (fun f => px (pu f)) (B.u23 p q (pu (px f)))
def k (f : D X4) (p q r s : ℕ) := B.u4 s (B.u3 r (B.u2 q (B.u1 p f)))
lemma k_pt (f p q r s) : B.k (pt f) p q r s = pt (B.k f q p r s) := by simp only [k, perm_u, u12]
lemma k_px (f p q r s) : B.k (px f) p q r s = px (B.k f p r q s) := by simp only [k, perm_u, u23]
lemma k_pu (f p q r s) : B.k (pu f) p q r s = pu (B.k f p q s r) := by simp only [k, perm_u, u34]
lemma e0 : IP (B.e 0) (B.e 0) = 1 := by have := B.big; /-> this : 3 ≤ B.M -/ simpa using B.on 0 (by omega) 0 (by omega)
lemma NN_R1 (a b f g) : NN (R1 a b f) g = NN (c1 b f) (c1 a g) := by rw [← NN_asc]; /-> ⊢ NN.f (asc ((R1 a b) f)) (asc g) = NN.f ((c1 b) f) ((c1 a) g) -/ exact NN_ctr a (c1 b f) (asc g)
lemma c1_R1 (a b c f) : c1 c (R1 a b f) = cmul (IP c a) (c1 b f) := ctr_tens c a (c1 b f)
lemma u1_NN {p q} (hp : p < B.M) (hq : q < B.M) (f g) : NN (B.u1 p f) (B.u1 q g) = NN (c1 (B.e p) f) (c1 (B.e q) g) := by
  rw [u1, u1, if_pos hp, if_pos hq, NN_R1, c1_R1, e0, cmul_one]
lemma par1 (f g) : ∑ p ∈ range (B.M + 1), NN (B.u1 p f) (B.u1 p g) = NN f g := by
  rw [sum_range_succ, sum_lt fun p h => B.u1_NN h h f g]
  --> ⊢ ∑ i ∈ range B.M, NN.f ((c1 (B.e i)) f) ((c1 (B.e i)) g) + NN.f ((B.u1 B.M) f) ((B.u1 B.M) g) = NN.f f g
  have e (f) : B.u1 B.M f = f - ∑ q ∈ range B.M, R1 (B.e q) (B.e q) f := by simp [u1]
  rw [e f, PF.sub_l, PF.sum_l, sum_eq_zero (f := fun q => NN (R1 _ _ f) _), e]
  --> ⊢ … + (NN.f f (g - ∑ q ∈ range B.M, (R1 (B.e q) (B.e q)) g) - 0) = NN.f f g
  · simp only [PF.sub_r, PF.sum_r, (NN).symm f (R1 _ _ _), NN_R1, (NN).symm (c1 _ g)]; /-> ⊢ … + (NN.f f g - ∑ i ∈ range B.M, NN.f ((c1 (B.e i)) f) ((c1 (B.e i)) g) - 0) = NN.f f g -/ ring
  --> ⊢ ∀ x ∈ range B.M, NN.f ((R1 (B.e x) (B.e x)) f) ((B.u1 B.M) g) = 0
  · intro p h; rw [mem_range] at h
    --> p : ℕ;  h : p < B.M  ⊢ NN.f ((R1 (B.e p) (B.e p)) f) ((B.u1 B.M) g) = 0
    rw [NN_R1, e, map_sub, map_sum, sum_lt fun q k => by rw [c1_R1, B.on p h q k, cmul_real]]; /-> ⊢ NN.f ((c1 (B.e p)) f) ((c1 (B.e p)) g - ∑ i ∈ range B.M, dl p i • (c1 (B.e i)) g) = 0 -/ simp [dl, h]
lemma par2 (f g) : ∑ p ∈ range (B.M + 1), NN (B.u2 p f) (B.u2 p g) = NN f g := by simp only [u2, inv_NN.t, par1]
lemma par3 (f g) : ∑ p ∈ range (B.M + 1), NN (B.u3 p f) (B.u3 p g) = NN f g := by simp only [u3, inv_NN.x, par2]
lemma par4 (f g) : ∑ p ∈ range (B.M + 1), NN (B.u4 p f) (B.u4 p g) = NN f g := by simp only [u4, inv_NN.u, par3]
def s3 (w : ℕ → ℕ → ℕ → ℝ) := ∑ q ∈ range (B.M + 1), ∑ r ∈ range (B.M + 1), ∑ s ∈ range (B.M + 1), w q r s
lemma s3_sum (n) (w : ℕ → ℕ → ℕ → ℕ → ℝ) : B.s3 (fun q r s => ∑ p ∈ range n, w p q r s) = ∑ p ∈ range n, B.s3 (w p) := by
  induction n with
  --> ⊢ (B.s3 fun q r s => ∑ p ∈ range 0, w p q r s) = ∑ p ∈ range 0, B.s3 (w p)
  | zero => simp [s3]
  --> ih : (B.s3 fun q r s => ∑ p ∈ range n, w p q r s) = ∑ p ∈ range n, B.s3 (w p)
  --> ⊢ (B.s3 fun q r s => ∑ p ∈ range (n + 1), w p q r s) = ∑ p ∈ range (n + 1), B.s3 (w p)
  | succ n ih => simp only [sum_range_succ _ n, ← ih]; /-> ⊢ (B.s3 fun q r s => ∑ p ∈ range n, w p q r s + w n q r s) = (B.s3 fun q r s => ∑ p ∈ range n, w p q r s) + B.s3 (w n) -/ simp only [s3, sum_add_distrib]
def avg (w : ℕ → ℕ → ℕ → ℕ → ℝ) (f : D X4) :=
  ∑ p ∈ range (B.M + 1), B.s3 fun q r s => w (cls p) (cls q) (cls r) (cls s) * NN (B.k f p q r s) (B.k f p q r s)
lemma avg_pt (w f) : B.avg w (pt f) = B.avg (fun p q r s => w q p r s) f := by
  simp only [avg, s3, k_pt, inv_NN.t]; /-> ⊢ ∑ p ∈ range (B.M + 1), ∑ x ∈ range (B.M + 1), ∑ x_1 ∈ range (B.M + 1), ∑ x_2 ∈ range (B.M + 1), w (cls p) (cls x) (cls x_1) (cls x_2) * NN.f (B.k f x p x_1 x_2) (B.k f x p x_1 x_2) = ∑ p ∈ range (B.M + 1), ∑ x ∈ range (B.M + 1), ∑ x_1 ∈ range (B.M + 1), ∑ x_2 ∈ range (B.M + 1), w (cls x) (cls p) (cls x_1) (cls x_2) * NN.f (B.k f p x x_1 x_2) (B.k f p x x_1 x_2) -/ exact sum_comm
lemma avg_px (w f) : B.avg w (px f) = B.avg (fun p q r s => w p r q s) f := by
  simp only [avg, s3, k_px, inv_NN.x]; /-> ⊢ ∑ p ∈ range (B.M + 1), ∑ x ∈ range (B.M + 1), ∑ x_1 ∈ range (B.M + 1), ∑ x_2 ∈ range (B.M + 1), w (cls p) (cls x) (cls x_1) (cls x_2) * NN.f (B.k f p x_1 x x_2) (B.k f p x_1 x x_2) = ∑ p ∈ range (B.M + 1), ∑ x ∈ range (B.M + 1), ∑ x_1 ∈ range (B.M + 1), ∑ x_2 ∈ range (B.M + 1), w (cls p) (cls x_1) (cls x) (cls x_2) * NN.f (B.k f p x x_1 x_2) (B.k f p x x_1 x_2) -/ exact sum_lt fun _ _ => sum_comm
lemma avg_pu (w f) : B.avg w (pu f) = B.avg (fun p q r s => w p q s r) f := by
  simp only [avg, s3, k_pu, inv_NN.u]; /-> ⊢ ∑ p ∈ range (B.M + 1), ∑ x ∈ range (B.M + 1), ∑ x_1 ∈ range (B.M + 1), ∑ x_2 ∈ range (B.M + 1), w (cls p) (cls x) (cls x_1) (cls x_2) * NN.f (B.k f p x x_2 x_1) (B.k f p x x_2 x_1) = ∑ p ∈ range (B.M + 1), ∑ x ∈ range (B.M + 1), ∑ x_1 ∈ range (B.M + 1), ∑ x_2 ∈ range (B.M + 1), w (cls p) (cls x) (cls x_2) (cls x_1) * NN.f (B.k f p x x_1 x_2) (B.k f p x x_1 x_2) -/ exact sum_lt fun _ _ => sum_lt fun _ _ => sum_comm
lemma avg_pw (w f) : B.avg w (pw f) = B.avg (fun p q r s => w r s p q) f := by
  rw [show pw f = px (pt (pu (px f))) from rfl, avg_px, avg_pt, avg_pu, avg_px]
lemma avg_add (v w f) : B.avg v f + B.avg w f = B.avg (fun p q r s => v p q r s + w p q r s) f := by
  simp only [avg, s3, add_mul, sum_add_distrib]
lemma avg_mul (a w f) : a * B.avg w f = B.avg (fun p q r s => a * w p q r s) f := by simp only [avg, s3, mul_sum, mul_assoc]
def oc (p : ℕ) : ℝ := if p < 2 then 1 else 0
lemma oc_cls (p) : oc (cls p) = oc p := by unfold oc cls; /-> ⊢ (if min p 3 + min (p + 1 - max 3 Numerics.NN0) 1 + min (p + 1 - max 3 (Numerics.dim 25)) 1 < 2 then 1 else 0) = if p < 2 then 1 else 0 -/ grind
lemma sum_oc (w : ℕ → ℝ) : ∑ p ∈ range (B.M + 1), oc p * w p = ∑ p ∈ range 2, w p := by
  rw [sum_cut (k := 2) (by have := B.big; omega) fun i _ h => by rw [oc, if_neg h, zero_mul]]; /-> ⊢ ∑ i ∈ range 2, oc i * w i = ∑ p ∈ range 2, w p -/ simp [sum_range_succ, oc]
lemma avg_N (f) : NN f f = B.avg (fun _ _ _ _ => 1) f := by simp only [avg, s3, k, one_mul, par4, par3, par2, par1]
lemma O1_u (f) : O1 B.e f f = ∑ p ∈ range (B.M + 1), oc p * NN (B.u1 p f) (B.u1 p f) := by
  have := B.big; rw [sum_oc]; /-> this : 3 ≤ B.M  ⊢ (O1 B.e).f f f = ∑ p ∈ range 2, NN.f ((B.u1 p) f) ((B.u1 p) f) -/ exact sum_lt fun p h => (B.u1_NN (by omega) (by omega) f f).symm
lemma avg_O (f) : O1 B.e f f = B.avg (fun p _ _ _ => oc p) f := by simp only [avg, s3, k, ← mul_sum, par4, par3, par2, oc_cls, O1_u]
lemma sum_th (f) {a b c} (ha : a < 2) (hb : b < 2) (hc : c < 2) :
    ∑ p ∈ range (B.M + 1), NN (B.k f p a b c) (B.k f p a b c) = NN (th B.e f a b c) (th B.e f a b c) := by
  have := B.big
  --> this : 3 ≤ B.M
  have u13 (p q f) : B.u3 q (B.u1 p f) = B.u1 p (B.u3 q f) := by simpa only [perm_u, px_px] using congrArg px (B.u12 p q (px f)).symm
  have u14 (p q f) : B.u4 q (B.u1 p f) = B.u1 p (B.u4 q f) := by simpa only [perm_u, pu_pu] using congrArg pu (u13 p q (pu f))
  simp only [k, ← u12, u13, u14, par1]
  --> ⊢ NN.f (B.u4 c (B.u3 b (B.u2 a f))) (B.u4 c (B.u3 b (B.u2 a f))) = NN.f (th B.e f a b c) (th B.e f a b c)
  have u24 (p q f) : B.u4 q (B.u2 p f) = B.u2 p (B.u4 q f) := by simpa only [perm_u, pu_pu] using congrArg pu (B.u23 p q (pu f)).symm
  rw [← u23, u24, ← u34, ← NN_asc, show asc (B.u2 a (B.u3 b (B.u4 c f))) = th B.e f a b c ⊠ (B.e 0 ⊠ (B.e 0 ⊠ B.e 0)) from ?_]
  --> ⊢ NN.f (th B.e f a b c ⊠ (B.e 0 ⊠ (B.e 0 ⊠ B.e 0))) (th B.e f a b c ⊠ (B.e 0 ⊠ (B.e 0 ⊠ B.e 0))) = …
  · simp only [Wt.pf_ip, IP_tens, e0, mul_one]
  --> ⊢ asc (B.u2 a (B.u3 b (B.u4 c f))) = th B.e f a b c ⊠ (B.e 0 ⊠ (B.e 0 ⊠ B.e 0))
  ext ⟨x, y, z, w⟩
  --> x y z w : Space
  --> ⊢ (asc (B.u2 a (B.u3 b (B.u4 c f)))).f (x, y, z, w) = (th B.e f a b c ⊠ (B.e 0 ⊠ (B.e 0 ⊠ B.e 0))).f (x, y, z, w)
  simp only [asc_ap, u4, u3, u2, pt_ap, px_ap, pu_ap, u1_ap, tens_ap, us, show a < B.M by omega, show b < B.M by omega, show c < B.M by omega, if_true]
  --> ⊢ (B.e 0).f y * ∫ (y : Space), (starRingEnd ℂ) ((B.e a).f y) * ((B.e 0).f z * ∫ (y_1 : Space), (starRingEnd ℂ) ((B.e b).f y_1) * ((B.e 0).f w * ∫ (y_2 : Space), (starRingEnd ℂ) ((B.e c).f y_2) * f.f ((x, y), y_1, y_2))) = (th B.e f a b c).f x * ((B.e 0).f y * ((B.e 0).f z * (B.e 0).f w))
  rw [th, ctr2_eq, ctr_sl, IP_ctr2, IP_eq]; simp only [ctr2_eq, ctr_sl]; simp only [IP_ctr2]
  --> ⊢ … = (∫ (x_1 : Space), (starRingEnd ℂ) ((B.e a).f x_1) * IP (B.e b) ((ctr2 (B.e c)) (sl (sw (sl (sw (asc f)) x)) x_1))) * …
  simp only [IP_eq, ctr2_ap, sl_ap, sw_ap, asc_ap, mul_left_comm (conj _) (B.e 0 _), integral_const_mul]; /-> ⊢ (B.e 0).f y * ((B.e 0).f z * ((B.e 0).f w * ∫ (a_1 : Space), (starRingEnd ℂ) ((B.e a).f a_1) * ∫ (a : Space), (starRingEnd ℂ) ((B.e b).f a) * ∫ (y : Space), (starRingEnd ℂ) ((B.e c).f y) * f.f ((x, a_1), a, y))) = (∫ (x_1 : Space), (starRingEnd ℂ) ((B.e a).f x_1) * ∫ (x_2 : Space), (starRingEnd ℂ) ((B.e b).f x_2) * ∫ (y : Space), (starRingEnd ℂ) ((B.e c).f y) * f.f ((x, x_1), x_2, y)) * … -/ ring
lemma avg_S (f) : S1 B.e f = B.avg (fun _ q r s => oc q * (oc r * oc s)) f := by
  rw [avg, ← s3_sum]; simp only [s3, oc_cls, mul_assoc, ← mul_sum, sum_oc]
  --> ⊢ S1 B.e f = ∑ p ∈ range 2, ∑ p_1 ∈ range 2, ∑ p_2 ∈ range 2, ∑ i ∈ range (B.M + 1), NN.f (B.k f i p p_1 p_2) (B.k f i p p_1 p_2)
  exact sum_lt fun a ha => sum_lt fun b hb => sum_lt fun c hc => (B.sum_th f ha hb hc).symm
def QQ := B.avg fun p q _ _ => (1 - oc p) * (1 - oc q)
lemma avg_pos {w} (h : ∀ p q r s, 0 ≤ w p q r s) (f) : 0 ≤ B.avg w f :=
  sum_nonneg fun _ _ => sum_nonneg fun _ _ => sum_nonneg fun _ _ => sum_nonneg fun _ _ => mul_nonneg (h ..) (PF.pos _ _)
lemma QQ_pos (f) : 0 ≤ B.QQ f := B.avg_pos (by intros; unfold oc; split_ifs <;> norm_num) f
lemma QQ_form : ∃ Q R : PF (D X4), (∀ f, Q f f = B.QQ f) ∧ (∀ f g, Q (pt f) (pt g) = Q f g) ∧ (∀ f g, NN f g = Q f g + R f g) ∧
    ∀ f, R f f ≤ O1 B.e f f + O1 B.e (pt f) (pt f) := by
  let F (w : ℕ → ℕ → ℝ) (h : ∀ p q, 0 ≤ w p q) : PF (D X4) := PF.sum (range (B.M + 1)) fun p => PF.sum (range (B.M + 1)) fun q =>
    ((NN).comp (pt ∘ₗ B.u1 q ∘ₗ pt ∘ₗ B.u1 p)).scale _ (h p q)
  have e (w h f g) : F w h f g = ∑ p ∈ range (B.M + 1), ∑ q ∈ range (B.M + 1), w p q * NN (B.u2 q (B.u1 p f)) (B.u2 q (B.u1 p g)) := rfl
  have t (p q f) : B.u2 q (B.u1 p (pt f)) = pt (B.u2 p (B.u1 q f)) := by simp only [perm_u, u12]
  refine ⟨F (fun p q => (1 - oc p) * (1 - oc q)) (by intros; unfold oc; /-> p✝ q✝ : ℕ  ⊢ 0 ≤ (1 - if p✝ < 2 then 1 else 0) * (1 - if q✝ < 2 then 1 else 0) -/ split_ifs <;> norm_num),
    F (fun p q => 1 - (1 - oc p) * (1 - oc q)) (by intros; unfold oc; split_ifs <;> norm_num), fun f => ?_, fun f g => ?_, fun f g => ?_, fun f => ?_⟩
  --> f : D X4  ⊢ (F (fun p q => (1 - oc p) * (1 - oc q)) ⋯).f f f = B.QQ f
  · simp only [e, QQ, avg, s3, k, oc_cls, ← mul_sum, par4, par3]
  --> f g : D X4
  --> ⊢ (F (fun p q => (1 - oc p) * (1 - oc q)) ⋯).f (pt f) (pt g) = (F (fun p q => (1 - oc p) * (1 - oc q)) ⋯).f f g
  · simp only [e, t, inv_NN.t]; rw [sum_comm]; congr! 2; /-> x✝¹ : ℕ;  a✝¹ : x✝¹ ∈ range (B.M + 1);  x✝ : ℕ;  a✝ : x✝ ∈ range (B.M + 1)  ⊢ (1 - oc x✝) * (1 - oc x✝¹) * NN.f (B.u2 x✝ ((B.u1 x✝¹) f)) (B.u2 x✝ ((B.u1 x✝¹) g)) = (1 - oc x✝¹) * (1 - oc x✝) * NN.f (B.u2 x✝ ((B.u1 x✝¹) f)) (B.u2 x✝ ((B.u1 x✝¹) g)) -/ ring
  --> f g : D X4
  --> ⊢ NN.f f g = (F (fun p q => (1 - oc p) * (1 - oc q)) ⋯).f f g + (F (fun p q => 1 - (1 - oc p) * (1 - oc q)) ⋯).f f g
  · simp only [e, ← sum_add_distrib, ← add_mul, add_sub_cancel, one_mul, par2, par1]
  --> f : D X4
  --> ⊢ (F (fun p q => 1 - (1 - oc p) * (1 - oc q)) ⋯).f f f ≤ (O1 B.e).f f f + (O1 B.e).f (pt f) (pt f)
  · have o (f) : O1 B.e f f = ∑ p ∈ range (B.M + 1), ∑ q ∈ range (B.M + 1), oc p * NN (B.u2 q (B.u1 p f)) (B.u2 q (B.u1 p f)) := by
      simp only [← mul_sum, par2, O1_u]
    rw [e, o, o]; nth_rw 3 [sum_comm]; simp only [t, inv_NN.t, ← sum_add_distrib, ← add_mul]
    --> ⊢ ∑ p ∈ range (B.M + 1), ∑ q ∈ range (B.M + 1), (1 - (1 - oc p) * (1 - oc q)) * NN.f (B.u2 q ((B.u1 p) f)) (B.u2 q ((B.u1 p) f)) ≤ ∑ x ∈ range (B.M + 1), ∑ x_1 ∈ range (B.M + 1), (oc x + oc x_1) * NN.f (B.u2 x_1 ((B.u1 x) f)) (B.u2 x_1 ((B.u1 x) f))
    refine sum_lt_le fun p _ => sum_lt_le fun q _ => mul_le_mul_of_nonneg_right ?_ (PF.pos _ _)
    --> p : ℕ;  x✝¹ : p < B.M + 1;  q : ℕ;  x✝ : q < B.M + 1  ⊢ 1 - (1 - oc p) * (1 - oc q) ≤ oc p + oc q
    unfold oc; /-> ⊢ 1 - (1 - if p < 2 then 1 else 0) * (1 - if q < 2 then 1 else 0) ≤ (if p < 2 then 1 else 0) + if q < 2 then 1 else 0 -/ split_ifs <;> norm_num
lemma u21 {p q} (hp : p < B.M) (hq : q < B.M) (f) : B.u2 q (B.u1 p f) = B.e 0 ⊠ B.e 0 ⊠ ctr (B.e p ⊠ B.e q) f := by
  rw [← u12, u2, u1, u1, if_pos hp, if_pos hq, R1_R1]

/-- No three electrons share an occupied orbital, and not all four are in occupied ones. -/
def Good (f : D X4) := NoRef B.e f ∧ ∀ g ∈ [f, pt (pu f), pw f, pt (pu (pw f))], ∀ a x, IP (x ⊠ a ⊠ (a ⊠ a)) g = 0
def trp (q r s : ℕ) := q < 2 ∧ r = q ∧ s = q
def bad (p q r s : ℕ) := (p < 2 ∧ q < 2 ∧ r < 2 ∧ s < 2) ∨ trp q r s ∨ trp p s r ∨ trp s p q ∨ trp r q p
lemma avg_le {f} (h : B.Good f) {v w : ℕ → ℕ → ℕ → ℕ → ℝ} (l : ∀ p < 6, ∀ q < 6, ∀ r < 6, ∀ s < 6, bad p q r s ∨ v p q r s ≤ w p q r s) :
    B.avg v f ≤ B.avg w f := by
  have := B.big
  --> this : 3 ≤ B.M
  refine sum_lt_le fun p hp => sum_lt_le fun q hq => sum_lt_le fun r hr => sum_lt_le fun s hs => ?_
  --> p : ℕ;  hp : p < B.M + 1;  q : ℕ;  hq : q < B.M + 1;  r : ℕ;  hr : r < B.M + 1;  s : ℕ
  --> hs : s < B.M + 1
  --> ⊢ (fun q r s => v (cls p) (cls q) (cls r) (cls s) * NN.f (B.k f p q r s) (B.k f p q r s)) q r s ≤ (fun q r s => w (cls p) (cls q) (cls r) (cls s) * NN.f (B.k f p q r s) (B.k f p q r s)) q r s
  rcases l _ (cls_lt p) _ (cls_lt q) _ (cls_lt r) _ (cls_lt s) with b | b
  swap; /-> b : v (cls p) (cls q) (cls r) (cls s) ≤ w (cls p) (cls q) (cls r) (cls s) -/ · exact mul_le_mul_of_nonneg_right b (PF.pos _ _)
  --> b : bad (cls p) (cls q) (cls r) (cls s)
  suffices NN (B.k f p q r s) (B.k f p q r s) ≤ 0 by simp [le_antisymm this (PF.pos _ _)]
  have z (g) (hg : g ∈ [f, pt (pu f), pw f, pt (pu (pw f))]) {p q r s} (hp : p < B.M + 1) (t : trp (cls q) (cls r) (cls s)) :
      NN (B.k g p q r s) (B.k g p q r s) ≤ 0 := by
    obtain ⟨a, rfl, rfl⟩ : q < 2 ∧ q = r ∧ q = s := by unfold trp cls at t; omega
    --> ⊢ NN.f (B.k g p q q q) (B.k g p q q q) ≤ 0
    refine (single_le_sum (f := fun p => NN (B.k g p q q q) (B.k g p q q q)) (fun _ _ => PF.pos _ _) (mem_range.2 hp)).trans ?_
    --> ⊢ ∑ x ∈ range (B.M + 1), NN.f (B.k g x q q q) (B.k g x q q q) ≤ 0
    rw [B.sum_th g a a a, Wt.pf_ip, IP_th, h.2 g hg]; /-> ⊢ Complex.re 0 ≤ 0 -/ rfl
  have e : pw f = px (pt (pu (px f))) := rfl
  rcases b with b | b | b | b | b
  --> b : cls p < 2 ∧ cls q < 2 ∧ cls r < 2 ∧ cls s < 2
  · obtain ⟨a, b, c, d⟩ : p < 2 ∧ q < 2 ∧ r < 2 ∧ s < 2 := by unfold cls at b; /-> b : min p 3 + min (p + 1 - max 3 Numerics.NN0) 1 + min (p + 1 - max 3 (Numerics.dim 25)) 1 < 2 ∧ min q 3 + min (q + 1 - max 3 Numerics.NN0) 1 + min (q + 1 - max 3 (Numerics.dim 25)) 1 < 2 ∧ min r 3 + min (r + 1 - max 3 Numerics.NN0) 1 + min (r + 1 - max 3 (Numerics.dim 25)) 1 < 2 ∧ min s 3 + min (s + 1 - max 3 Numerics.NN0) 1 + min (s + 1 - max 3 (Numerics.dim 25)) 1 < 2 -/ omega
    have w (g) : B.u4 s (B.u3 r g) = pw (B.u2 s (B.u1 r (pw g))) := ext4 fun _ _ _ _ => by simp only [u4, u3, u2, pt_ap, px_ap, pu_ap, pw_ap, u1_ap]
    rw [k, w, inv_NN.w, B.u21 (p := p) (by omega) (by omega), B.u21 (by omega) (by omega), pw_tens, ctr_tens, ← IP_ctr, ← cf, h.1 p a q b r c s d]
    --> ⊢ NN.f (B.e 0 ⊠ B.e 0 ⊠ (cmul 0) (B.e 0 ⊠ B.e 0)) (B.e 0 ⊠ B.e 0 ⊠ (cmul 0) (B.e 0 ⊠ B.e 0)) ≤ 0
    simp [Wt.pf_ip, IP_tens]
  --> b : trp (cls q) (cls r) (cls s)
  · exact z f (by simp) hp b
  --> b : trp (cls p) (cls s) (cls r)
  · simpa only [k_pt, k_pu, inv_NN.t, inv_NN.u] using z (pt (pu f)) (by simp) hq b
  --> b : trp (cls s) (cls p) (cls q)
  · simpa only [e, k_pt, k_pu, k_px, inv_NN.t, inv_NN.u, inv_NN.x] using z (pw f) (by simp) hr b
  --> b : trp (cls r) (cls q) (cls p)
  · simpa only [e, k_pt, k_pu, k_px, inv_NN.t, inv_NN.u, inv_NN.x] using z (pt (pu (pw f))) (by simp) hs b
lemma good_sing {f} (s : f ∈ Sing) (h : NoRef B.e f) : B.Good f := by
  refine ⟨h, fun g hg a x => ?_⟩
  --> g : D X4;  hg : g ∈ [f, pt (pu f), pw f, pt (pu (pw f))];  a x : D Space
  --> ⊢ IP (x ⊠ a ⊠ (a ⊠ a)) g = 0
  obtain rfl : g = f := by simpa [Sing.rel s] using hg
  have h1 := congrArg (IP (x ⊠ a ⊠ (a ⊠ a))) s.1
  --> h1 : IP (x ⊠ a ⊠ (a ⊠ a)) (pu g) = IP (x ⊠ a ⊠ (a ⊠ a)) (pt g)
  have h2 := congrArg (IP (x ⊠ a ⊠ (a ⊠ a))) s.2.2
  --> h2 : IP (x ⊠ a ⊠ (a ⊠ a)) (px g) = IP (x ⊠ a ⊠ (a ⊠ a)) (ca • g - (1 / 2) • pt g)
  rw [IP_pu] at h1; rw [IP_px, Wt.ip_sub_r, Wt.ip_smul_r, Wt.ip_smul_r, ← h1] at h2
  --> h1 : IP (x ⊠ a ⊠ (a ⊠ a)) g = IP (x ⊠ a ⊠ (a ⊠ a)) (pt g)
  --> h2 : IP (x ⊠ a ⊠ (a ⊠ a)) g = ↑ca * IP (x ⊠ a ⊠ (a ⊠ a)) g - ↑(1 / 2) * IP (x ⊠ a ⊠ (a ⊠ a)) g
  push_cast at h2; /-> h2 : IP (x ⊠ a ⊠ (a ⊠ a)) g = ↑ca * IP (x ⊠ a ⊠ (a ⊠ a)) g - 1 / 2 * IP (x ⊠ a ⊠ (a ⊠ a)) g -/ linear_combination (1 + 2 / 3 * ca) * h2 + 2 / 3 * IP (x ⊠ a ⊠ (a ⊠ a)) g * ca_sq'
lemma good_anti {f} (s : Anti f) (h : NoRef B.e f) : B.Good f := by
  refine ⟨h, fun g hg a x => ?_⟩
  --> g : D X4;  hg : g ∈ [f, pt (pu f), pw f, pt (pu (pw f))];  a x : D Space
  --> ⊢ IP (x ⊠ a ⊠ (a ⊠ a)) g = 0
  have : pu g = (-1 : ℝ) • g := by
    have a : pu (pw f) = (-1 : ℝ) • pw f := by rw [← pw_pt, s.1, map_smul]
    have b : pt (pw f) = (-1 : ℝ) • pw f := by rw [← pw_pu, s.2, map_smul]
    simp only [List.mem_cons, List.not_mem_nil, or_false] at hg
    --> hg : g = f ∨ g = pt (pu f) ∨ g = pw f ∨ g = pt (pu (pw f))
    rcases hg with rfl | rfl | rfl | rfl <;> simp [a, b, s.1, s.2]
  have := congrArg (IP (x ⊠ a ⊠ (a ⊠ a))) this
  --> this : IP (x ⊠ a ⊠ (a ⊠ a)) (pu g) = IP (x ⊠ a ⊠ (a ⊠ a)) (-1 • g)
  rw [IP_pu, Wt.ip_smul_r] at this; push_cast at this; /-> this : IP (x ⊠ a ⊠ (a ⊠ a)) g = -1 * IP (x ⊠ a ⊠ (a ⊠ a)) g -/ linear_combination this / 2
lemma masses {f} (h : B.Good f) : totq (S1 B.e) f ≤ NN f f ∧ NN f f ≤ totq (S1 B.e) f + 1 / 2 * totq (triq B.QQ) f ∧
    tot (O1 B.e) f f ≤ 2 * NN f f + totq (S1 B.e) f ∧ 4 * NN f f ≤ tot (O1 B.e) f f + totq (S1 B.e) f + totq (triq B.QQ) f := by
  simp only [totq, triq, tot_ap, avg_S, avg_O, B.avg_N, QQ, avg_pt, avg_pu, avg_pw, avg_px, avg_add, avg_mul]
  refine ⟨?_, ?_, ?_, ?_⟩ <;> refine B.avg_le h fun p _ q _ r _ s _ => ?_ <;>
    by_cases a : p < 2 <;> by_cases b : q < 2 <;> by_cases c : r < 2 <;> by_cases d : s < 2 <;>
    first | exact .inl (.inl ⟨a, b, c, d⟩) | (right; simp only [oc, a, b, c, d, if_true, if_false]; norm_num)
lemma masses2 {f} (h : B.Good f) : 5 * tot (O1 B.e) f f + totq (triq B.QQ) f ≤ 12 * NN f f + 3 * totq (S1 B.e) f ∧
    3 * tot (O1 B.e) f f + totq (triq B.QQ) f + 3 * totq (S1 B.e) f ≤ 12 * NN f f := by
  simp only [totq, triq, tot_ap, avg_S, avg_O, B.avg_N, QQ, avg_pt, avg_pu, avg_pw, avg_px, avg_add, avg_mul]
  constructor <;> refine B.avg_le h fun p _ q _ r _ s _ => ?_ <;>
    by_cases a : p < 2 <;> by_cases b : q < 2 <;> by_cases c : r < 2 <;> by_cases d : s < 2 <;>
    first | exact .inl (.inl ⟨a, b, c, d⟩) | (right; simp only [oc, a, b, c, d, if_true, if_false]; norm_num)

theorem gap (H : ℕ → ℕ → ℝ) (Mx : ℕ → ℕ → ℕ → ℕ → ℕ → ℝ) (t : ℕ → ℕ → ℕ → ℕ → ℝ) (n : ℕ) (c : ℕ → ℝ) (X : ℕ → ℕ → ℕ → ℝ) (E D1 D2 D3 : ℝ)
    (sy : ∀ a b c, Mx a b c = Mx a c b)
    (h1 : ∀ a < 6, ∀ b < 6, ∀ c < 6, Psd (B.M + 1) fun p q => H p q + Mx a b c p q + Mx b a c p q + Mx c a b p q - dl p q * t (cls p) a b c)
    (h2 : ∀ a < 6, ∀ b < 6, ∀ x : ℕ → ℕ → D X4, ∑ q ∈ range (B.M + 1), (vq (B.M + 1) (Mx (cls q) a b) (x · q) + vq (B.M + 1) (Mx (cls q) a b) (x q)) ≤
      ∑ g ∈ range n, c g * NN (∑ p ∈ range B.M, ∑ q ∈ range B.M, X g p q • x p q) (∑ p ∈ range B.M, ∑ q ∈ range B.M, X g p q • x p q))
    (h3 : ∀ p < 6, ∀ q < 6, ∀ r < 6, ∀ s < 6, bad p q r s ∨
      E + D3 * (2 - (oc p + oc q + oc r + oc s) / 2) + (if oc p + oc q + oc r + oc s = 3 then D1 else D2 * ((4 - (oc p + oc q + oc r + oc s)) * (3 - (oc p + oc q + oc r + oc s)) / 2)) ≤
        t p q r s + t q p s r + t r s p q + t s r q p) {f} (h : B.Good f) :
    (E + 2 * D3) * NN f f + -D3 / 2 * tot (O1 B.e) f f + D1 * totq (S1 B.e) f + D2 / 2 * totq (triq B.QQ) f ≤ totq (fun f => vq (B.M + 1) H (B.u1 · f)) f +
      1 / 2 * totq (triq fun f => ∑ g ∈ range n, c g * (NN).n (ctr (∑ p ∈ range B.M, ∑ q ∈ range B.M, X g p q • (B.e p ⊠ B.e q)) f) ^ 2) f := by
  let MF (f : D X4) := B.s3 fun q r s => vq (B.M + 1) (Mx (cls q) (cls r) (cls s)) (B.k f · q r s)
  have mu (f) : MF (pu f) = MF f := by
    simp only [MF, s3, vq, k_pu, inv_NN.u]; exact sum_lt fun _ _ => sum_comm.trans (sum_lt fun _ _ => sum_lt fun _ _ => by rw [sy])
  have i2 (f) : B.avg t f ≤ vq (B.M + 1) H (B.u1 · f) + triq MF f := by
    have a : vq (B.M + 1) H (B.u1 · f) = B.s3 fun q r s => vq (B.M + 1) H (B.k f · q r s) := by
      simp only [vq, s3_sum]; /-> ⊢ ∑ x ∈ range (B.M + 1), ∑ x_1 ∈ range (B.M + 1), H x x_1 * NN.f ((B.u1 x) f) ((B.u1 x_1) f) = ∑ x ∈ range (B.M + 1), ∑ p ∈ range (B.M + 1), B.s3 fun q r s => H x p * NN.f (B.k f x q r s) (B.k f p q r s) -/ simp only [s3, k, ← mul_sum, par4, par3, par2]
    have b (f) : MF (px f) = B.s3 fun q r s => vq (B.M + 1) (Mx (cls r) (cls q) (cls s)) (B.k f · q r s) := by
      simp only [MF, s3, vq, k_px, inv_NN.x]; exact sum_comm
    have c : MF (px (pu f)) = B.s3 fun q r s => vq (B.M + 1) (Mx (cls s) (cls q) (cls r)) (B.k f · q r s) := by
      rw [b]; simp only [s3, vq, k_pu, inv_NN.u]; /-> ⊢ ∑ x ∈ range (B.M + 1), ∑ x_1 ∈ range (B.M + 1), ∑ s ∈ range (B.M + 1), ∑ x_2 ∈ range (B.M + 1), ∑ x_3 ∈ range (B.M + 1), Mx (cls x_1) (cls x) (cls s) x_2 x_3 * NN.f (B.k f x_2 x s x_1) (B.k f x_3 x s x_1) = ∑ x ∈ range (B.M + 1), ∑ x_1 ∈ range (B.M + 1), ∑ s ∈ range (B.M + 1), ∑ x_2 ∈ range (B.M + 1), ∑ x_3 ∈ range (B.M + 1), Mx (cls s) (cls x) (cls x_1) x_2 x_3 * NN.f (B.k f x_2 x x_1 s) (B.k f x_3 x x_1 s) -/ exact sum_lt fun _ _ => sum_comm
    rw [triq, a, c, b, avg, ← s3_sum]; simp only [MF, s3, ← sum_add_distrib]
    refine sum_lt_le fun q _ => sum_lt_le fun r _ => sum_lt_le fun s _ => ?_
    --> q : ℕ;  x✝² : q < B.M + 1;  r : ℕ;  x✝¹ : r < B.M + 1;  s : ℕ;  x✝ : s < B.M + 1
    --> ⊢ ∑ p ∈ range (B.M + 1), t (cls p) (cls q) (cls r) (cls s) * NN.f (B.k f p q r s) (B.k f p q r s) ≤ (vq (B.M + 1) H fun x => B.k f x q r s) + (((vq (B.M + 1) (Mx (cls q) (cls r) (cls s)) fun x => B.k f x q r s) + vq (B.M + 1) (Mx (cls r) (cls q) (cls s)) fun x => B.k f x q r s) + vq (B.M + 1) (Mx (cls s) (cls q) (cls r)) fun x => B.k f x q r s)
    have := (h1 _ (cls_lt q) _ (cls_lt r) _ (cls_lt s)).fn (B.k f · q r s)
    --> this : 0 ≤ ∑ i ∈ range (B.M + 1), ∑ j ∈ range (B.M + 1), (H i j + Mx (cls q) (cls r) (cls s) i j + Mx (cls r) (cls q) (cls s) i j + Mx (cls s) (cls q) (cls r) i j - dl i j * t (cls i) (cls q) (cls r) (cls s)) * NN.f (B.k f i q r s) (B.k f j q r s)
    simp only [add_mul, sub_mul, sum_add_distrib, sum_sub_distrib, mul_assoc] at this
    rw [sum_lt (f := fun p => ∑ _ ∈ _, dl p _ * _) fun p h => sum_dl h _] at this
    unfold vq; linarith
  set VL := fun f : D X4 => ∑ g ∈ range n, c g * (NN).n (ctr (∑ p ∈ range B.M, ∑ q ∈ range B.M, X g p q • (B.e p ⊠ B.e q)) f) ^ 2
  --> ⊢ … ≤ … + 1 / 2 * totq (triq VL) f
  have i1 (f) : MF f + MF (pt f) ≤ VL f := by
    simp only [MF, s3, ← sum_add_distrib]; rw [sum_comm]
    --> ⊢ ∑ y ∈ range (B.M + 1), ∑ x ∈ range (B.M + 1), ∑ x_1 ∈ range (B.M + 1), ((vq (B.M + 1) (Mx (cls x) (cls y) (cls x_1)) fun x_2 => B.k f x_2 x y x_1) + vq (B.M + 1) (Mx (cls x) (cls y) (cls x_1)) fun x_2 => B.k (pt f) x_2 x y x_1) ≤ VL f
    refine (sum_lt_le fun r _ => sum_comm.le.trans (sum_lt_le fun s _ => le_of_eq_of_le ?_ (h2 _ (cls_lt r) _ (cls_lt s) (B.k f · · r s)))).trans (le_of_eq ?_)
    --> r : ℕ;  x✝¹ : r < B.M + 1;  s : ℕ;  x✝ : s < B.M + 1
    --> ⊢ ∑ x ∈ range (B.M + 1), ((vq (B.M + 1) (Mx (cls x) (cls r) (cls s)) fun x_1 => B.k f x_1 x r s) + vq (B.M + 1) (Mx (cls x) (cls r) (cls s)) fun x_1 => B.k (pt f) x_1 x r s) = ∑ q ∈ range (B.M + 1), ((vq (B.M + 1) (Mx (cls q) (cls r) (cls s)) fun x => B.k f x q r s) + vq (B.M + 1) (Mx (cls q) (cls r) (cls s)) fun x2 => B.k f q x2 r s)
    · simp only [vq, k_pt, inv_NN.t]
    --> ⊢ ∑ i ∈ range (B.M + 1), ∑ i_1 ∈ range (B.M + 1), ∑ g ∈ range n, c g * NN.f (∑ p ∈ range B.M, ∑ q ∈ range B.M, X g p q • B.k f p q i i_1) (∑ p ∈ range B.M, ∑ q ∈ range B.M, X g p q • B.k f p q i i_1) = VL f
    rw [sum_lt fun r _ => sum_comm, sum_comm]; refine sum_lt fun g _ => ?_
    --> g : ℕ;  x✝ : g < n
    --> ⊢ ∑ x ∈ range (B.M + 1), ∑ x_1 ∈ range (B.M + 1), c g * NN.f (∑ p ∈ range B.M, ∑ q ∈ range B.M, X g p q • B.k f p q x x_1) (∑ p ∈ range B.M, ∑ q ∈ range B.M, X g p q • B.k f p q x x_1) = c g * NN.n ((ctr (∑ p ∈ range B.M, ∑ q ∈ range B.M, X g p q • B.e p ⊠ B.e q)) f) ^ 2
    simp only [← mul_sum]; congr 1
    --> ⊢ ∑ i ∈ range (B.M + 1), ∑ i_1 ∈ range (B.M + 1), NN.f (∑ p ∈ range B.M, ∑ q ∈ range B.M, X g p q • B.k f p q i i_1) (∑ p ∈ range B.M, ∑ q ∈ range B.M, X g p q • B.k f p q i i_1) = …
    have e (r s) : ∑ p ∈ range B.M, ∑ q ∈ range B.M, X g p q • B.k f p q r s =
        B.u4 s (B.u3 r (B.e 0 ⊠ B.e 0 ⊠ ctr (∑ p ∈ range B.M, ∑ q ∈ range B.M, X g p q • (B.e p ⊠ B.e q)) f)) := by
      rw [sum_lt fun p a => sum_lt fun q b => by rw [k, B.u21 a b]]
      --> ⊢ ∑ i ∈ range B.M, ∑ i_1 ∈ range B.M, X g i i_1 • B.u4 s (B.u3 r (B.e 0 ⊠ B.e 0 ⊠ (ctr (B.e i ⊠ B.e i_1)) f)) = …
      simp only [ctr_sum, ctr_smul, tens_sum, tens_smul, u4, u3, u2, map_sum, map_smul]
    simp only [e, par4, par3, PF.n_sq]; /-> ⊢ NN.f (B.e 0 ⊠ B.e 0 ⊠ … f) (B.e 0 ⊠ B.e 0 ⊠ (ctr (∑ p ∈ range B.M, ∑ q ∈ range B.M, X g p q • B.e p ⊠ B.e q)) f) = NN.f ((ctr (∑ p ∈ range B.M, ∑ q ∈ range B.M, X g p q • B.e p ⊠ B.e q)) f) ((ctr (∑ p ∈ range B.M, ∑ q ∈ range B.M, X g p q • B.e p ⊠ B.e q)) f) -/ simp only [Wt.pf_ip, IP_tens, e0, one_mul]
  have i3 : totq (triq MF) f ≤ 1 / 2 * totq (triq VL) f := by
    have e : totq (triq fun f => MF (pt f)) f = totq (triq MF) f := by
      have a (f) : MF (pt f) = MF (pt (pu f)) := (mu (pt f)).symm
      have b (f) : MF (pt (px f)) = MF (px (pw f)) := mu (px (pw f))
      simp only [totq, triq, b]; simp only [pw_pt, pw_pu, pu_pt, pt_pt, pu_pu, pw_pw, mu, ← a]; /-> ⊢ MF (pt f) + MF (px (pw f)) + MF (px (pt (pw f))) + (MF f + MF (px (pt (pu (pw f)))) + MF (px (pu (pw f)))) + (MF (pt (pw f)) + MF (px f) + MF (px (pt f))) + (MF (pw f) + MF (px (pt (pu f))) + MF (px (pu f))) = MF f + MF (px f) + MF (px (pu f)) + (MF (pt f) + MF (px (pt (pu f))) + MF (px (pt f))) + (MF (pw f) + MF (px (pw f)) + MF (px (pu (pw f)))) + (MF (pt (pw f)) + MF (px (pt (pu (pw f)))) + MF (px (pt (pw f)))) -/ ring
    have : totq (triq fun f => MF f + MF (pt f)) f ≤ totq (triq VL) f := by unfold totq triq; gcongr ?_ + ?_ + ?_ + (?_ + ?_ + ?_) + (?_ + ?_ + ?_) + (?_ + ?_ + ?_) <;> apply i1
    simp only [totq, triq] at *; /-> i2 : ∀ (f : D X4), B.avg t f ≤ (vq (B.M + 1) H fun x => (B.u1 x) f) + (MF f + MF (px f) + MF (px (pu f)))  ⊢ (long) -/ linarith
  trans totq (B.avg t) f
  --> ⊢ … ≤ totq (B.avg t) f
  · simp only [totq, triq, tot_ap, avg_O, avg_S, B.avg_N, QQ, avg_pt, avg_pu, avg_pw, avg_px, avg_add, avg_mul]
    refine B.avg_le h fun p a q b r c s d => or_iff_not_imp_left.2 fun z => le_of_eq_of_le ?_ ((h3 p a q b r c s d).resolve_left z)
    --> h2 : ∀ a < 6, ∀ b < 6, ∀ (x : ℕ → ℕ → D X4), … ≤ ∑ g ∈ range n, c✝ g * …;  p : ℕ;  a : p < 6;  q : ℕ
    --> b : q < 6;  r : ℕ;  c : r < 6;  s : ℕ;  d : s < 6;  z : ¬bad p q r s  ⊢ (long)
    by_cases a : p < 2 <;> by_cases b : q < 2 <;> by_cases c : r < 2 <;> by_cases d : s < 2 <;>
      first | exact (z (.inl ⟨a, b, c, d⟩)).elim | (simp only [oc, a, b, c, d, if_true, if_false] <;> norm_num <;> ring)
  --> ⊢ totq (B.avg t) f ≤ totq (fun f => vq (B.M + 1) H fun x => (B.u1 x) f) f + 1 / 2 * totq (triq VL) f
  · unfold totq at *; linarith [i2 f, i2 (pt (pu f)), i2 (pw f), i2 (pt (pu (pw f)))]
end ONB
end QC
end

open MeasureTheory
noncomputable section
open Finset ComplexConjugate
set_option autoImplicit false
namespace QC
open Real
section
variable {Y : Type*} [NormedAddCommGroup Y] [NormedSpace ℝ Y] [MeasureSpace Y] [FiniteDimensional ℝ Y] [BorelSpace Y]
  [(volume : Measure Y).IsAddHaarMeasure]
lemma dec_gam (f g : D (Space × Y)) : Dec fun p : Y × X2 => cj g (p.2.2, p.1) * f (p.2.1, p.1) :=
  (cj g ⊠ f).2.comp (g := fun p : Y × X2 => ((p.2.2, p.1), (p.2.1, p.1))) (by fun_prop) zero_le_one fun p => by
    --> ⊢ ‖p‖ ≤ 1 * ‖((p.2.2, p.1), p.2.1, p.1)‖
    simp only [Prod.norm_def, one_mul]; /-> ⊢ max ‖p.1‖ (max ‖p.2.1‖ ‖p.2.2‖) ≤ max (max ‖p.2.2‖ ‖p.1‖) (max ‖p.2.1‖ ‖p.1‖) -/ grind
/-- The transition density matrix of the first particle. -/
def Gam (f g : D (Space × Y)) : D X2 := ⟨fun x => IP (sl (sw g) x.2) (sl (sw f) x.1), by simpa [IP_eq] using (dec_gam f g).marg⟩
lemma Gam_ap (f g : D (Space × Y)) (x) : Gam f g x = ∫ y, conj (g (x.2, y)) * f (x.1, y) := IP_eq _ _
lemma Gam_add (f f' g : D (Space × Y)) : Gam (f + f') g = Gam f g + Gam f' g := D.ext fun x => W1.ip_add_r _ (sl (sw f) x.1) (sl (sw f') x.1)
lemma Gam_add' (f f' g : D (Space × Y)) : Gam g (f + f') = Gam g f + Gam g f' := D.ext fun x => W1.ip_add_l _ (sl (sw f) x.2) (sl (sw f') x.2)
lemma Gam_smul (a : ℝ) (f g : D (Space × Y)) : Gam (a • f) g = a • Gam f g := D.ext fun x => W1.ip_smul_r a _ (sl (sw f) x.1)
lemma Gam_smul' (a : ℝ) (f g : D (Space × Y)) : Gam g (a • f) = a • Gam g f := D.ext fun x => W1.ip_smul_l a _ (sl (sw f) x.2)
lemma Gam_sub (f f' g : D (Space × Y)) : Gam (f - f') g = Gam f g - Gam f' g := by rw [eq_sub_iff_add_eq, ← Gam_add]; /-> ⊢ Gam (f - f' + f') g = Gam f g -/ simp
lemma Gam_sub' (f f' g : D (Space × Y)) : Gam g (f - f') = Gam g f - Gam g f' := by rw [eq_sub_iff_add_eq, ← Gam_add']; /-> ⊢ Gam g (f - f' + f') = Gam g f -/ simp
lemma Gam_adj (f g : D (Space × Y)) : Gam g f = cj (sw (Gam f g)) := D.ext fun _ => (W1.ip_conj _ _).symm
lemma Gam_n (f g : D (Space × Y)) : (NN).n (Gam g f) = (NN).n (Gam f g) := by
  rw [Gam_adj f g]; /-> ⊢ NN.n (cj (sw (Gam f g))) = NN.n (Gam f g) -/ simp only [PF.n, Wt.pf_ip, Wt.ip_cj, IP_sw]
lemma Gam_tens (f : D (Space × Y)) (a h) : Gam f (a ⊠ h) = ctr2 h f ⊠ cj a := by
  ext x; simp [Gam_ap, ctr2_ap, ← integral_mul_const]; congr 1; ext y; /-> x : X2;  y : Y  ⊢ (starRingEnd ℂ) (a.f x.2) * (starRingEnd ℂ) (h.f y) * f.f (x.1, y) = (starRingEnd ℂ) (h.f y) * f.f (x.1, y) * (starRingEnd ℂ) (a.f x.2) -/ ring
lemma Gam_tens' (f : D (Space × Y)) (a h) : Gam (a ⊠ h) f = a ⊠ cj (ctr2 h f) := by
  rw [Gam_adj, Gam_tens]; ext; /-> x✝ : Space × Space  ⊢ (cj (sw ((ctr2 h) f ⊠ cj a))).f x✝ = (a ⊠ cj ((ctr2 h) f)).f x✝ -/ simp [mul_comm]
lemma IP_Gam (f g : D (Space × Y)) (a b) : IP (a ⊠ cj b) (Gam f g) = IP (ctr b g) (ctr a f) := by
  rw [IP_ctr, show ctr a (Gam f g) = cj (ctr2 (ctr a f) g) from ?_, Wt.ip_cj, ← Wt.ip_conj, ← IP_ctr2, IP_ctr, Wt.ip_conj]
  --> ⊢ (ctr a) (Gam f g) = cj ((ctr2 ((ctr a) f)) g)
  ext x; rw [cj_ap, ctr2_eq, ctr_sl (ctr a f), Wt.ip_conj, ← IP_ctr, IP_ctr2]; /-> x : Space  ⊢ ((ctr a) (Gam f g)).f x = IP a ((ctr2 (sl (sw g) x)) f) -/ rfl
lemma NN_Gam (f g : D (Space × Y)) (a b) : NN (a ⊠ cj b) (Gam f g) = NN (ctr b g) (ctr a f) := congrArg Complex.re (IP_Gam f g a b)
lemma n_cj (a : D Space) : (NN).n (cj a) = (NN).n a := by simp only [PF.n, Wt.pf_ip, Wt.ip_cj]
lemma Gam_op (f g : D (Space × Y)) {k : ℝ} (k0 : 0 ≤ k) (h : ∀ a, (NN).n (ctr a f) ≤ k * (NN).n a) : (NN).n (Gam f g) ≤ k * (NN).n g := by
  refine PF.n_le _ (mul_nonneg k0 (PF.n0 _ _)) ?_
  --> ⊢ NN.f (Gam f g) (Gam f g) ≤ (k * NN.n g) ^ 2
  rw [mul_pow, PF.n_sq, ← NN_sw g]
  --> ⊢ NN.f (Gam f g) (Gam f g) ≤ k ^ 2 * NN.f (sw g) (sw g)
  refine (W1.lift_sl (Gam f g) (Gam f g)).le ((W1.lift_sl (sw g) (sw g)).mul _) fun x => ?_
  --> x : Space  ⊢ NN.f (sl (Gam f g) x) (sl (Gam f g) x) ≤ k ^ 2 * NN.f (sl (sw g) x) (sl (sw g) x)
  change NN (ctr2 (sl (sw g) x) f) (ctr2 (sl (sw g) x) f) ≤ _
  --> ⊢ NN.f ((ctr2 (sl (sw g) x)) f) ((ctr2 (sl (sw g) x)) f) ≤ k ^ 2 * NN.f (sl (sw g) x) (sl (sw g) x)
  generalize sl (sw g) x = b
  --> b : D Y  ⊢ NN.f ((ctr2 b) f) ((ctr2 b) f) ≤ k ^ 2 * NN.f b b
  rw [← (NN).n_sq b, ← mul_pow]; refine PF.le_sq _ (PF.n_le_of_dual _ (mul_nonneg k0 (PF.n0 _ _)) ?_)
  --> ⊢ NN.f ((ctr2 b) f) ((ctr2 b) f) ≤ k * NN.n b * NN.n ((ctr2 b) f)
  rw [← NN_ctr2, NN_ctr]; /-> ⊢ NN.f b ((ctr ((ctr2 b) f)) f) ≤ k * NN.n b * NN.n ((ctr2 b) f) -/ linarith [le_of_abs_le ((NN).cs' (le_refl ((NN).n b)) (h (ctr2 b f)))]
lemma Gam_le (f g : D (Space × Y)) : (NN).n (Gam f g) ≤ (NN).n f * (NN).n g :=
  Gam_op f g (PF.n0 _ _) fun a => (ctr_le a f).trans_eq (mul_comm _ _)
lemma ctr_op (f : D (Space × Y)) {A : D X2} {k : ℝ} (h : (NN).n (Gam f f - A) ≤ k) {a} (z : NN (a ⊠ cj a) A = 0) :
    (NN).n (ctr a f) ≤ √k * (NN).n a := by
  have := le_of_abs_le ((NN).cs' (NN_n_tens a (cj a)).le h)
  --> this : NN.f (a ⊠ cj a) (Gam f f - A) ≤ NN.n a * NN.n (cj a) * k
  rw [PF.sub_r, z, NN_Gam, n_cj] at this
  --> this : NN.f ((ctr a) f) ((ctr a) f) - 0 ≤ NN.n a * NN.n a * k
  refine PF.n_le _ (mul_nonneg (sqrt_nonneg _) (PF.n0 _ _)) ?_
  --> ⊢ NN.f ((ctr a) f) ((ctr a) f) ≤ (√k * NN.n a) ^ 2
  rw [mul_pow, sq_sqrt ((PF.n0 _ _).trans h)]; /-> ⊢ NN.f ((ctr a) f) ((ctr a) f) ≤ k * NN.n a ^ 2 -/ linarith

variable (e : ℕ → D Space) (h : ℕ → D Y)
def ref0 : D (Space × Y) := e 0 ⊠ h 0 + e 1 ⊠ h 1
/-- The weight of the single excitations. -/
def SS : PF (D (Space × Y)) := (((NN).comp (ctr2 (h 0))).plus ((NN).comp (ctr2 (h 1)))).scale 8 (by norm_num)
lemma SS_ap (f g) : SS h f g = 8 * (NN (ctr2 (h 0) f) (ctr2 (h 0) g) + NN (ctr2 (h 1) f) (ctr2 (h 1) g)) := rfl
def QX (f : D (Space × Y)) := f - (e 0 ⊠ ctr (e 0) f + e 1 ⊠ ctr (e 1) f) - (2 : ℝ) • (ctr2 (h 0) f ⊠ h 0 + ctr2 (h 1) f ⊠ h 1)
lemma QX_add (f g) : QX e h (f + g) = QX e h f + QX e h g := by simp only [QX, map_add, tens_add, add_tens]; /-> ⊢ f + g - (e 0 ⊠ (ctr (e 0)) f + e 0 ⊠ (ctr (e 0)) g + (e 1 ⊠ (ctr (e 1)) f + e 1 ⊠ (ctr (e 1)) g)) - 2 • ((ctr2 (h 0)) f ⊠ h 0 + (ctr2 (h 0)) g ⊠ h 0 + ((ctr2 (h 1)) f ⊠ h 1 + (ctr2 (h 1)) g ⊠ h 1)) = f - (e 0 ⊠ (ctr (e 0)) f + e 1 ⊠ (ctr (e 1)) f) - 2 • ((ctr2 (h 0)) f ⊠ h 0 + (ctr2 (h 1)) f ⊠ h 1) + (g - (e 0 ⊠ (ctr (e 0)) g + e 1 ⊠ (ctr (e 1)) g) - 2 • ((ctr2 (h 0)) g ⊠ h 0 + (ctr2 (h 1)) g ⊠ h 1)) -/ module
variable {e h} (he : ∀ a < 2, ∀ b < 2, IP (e a) (e b) = dl a b) (hh : ∀ a < 2, ∀ b < 2, IP (h a) (h b) = (dl a b / 2 : ℝ))
  {Q : D (Space × Y)} (hQ : ∀ a < 2, ∀ b < 2, IP (e a ⊠ h b) Q = 0)
include he hh hQ in
lemma QX_norm : NN (QX e h Q) (QX e h Q) = NN Q Q - ∑ a ∈ range 2, NN (ctr (e a) Q) (ctr (e a) Q) - SS h Q Q / 4 := by
  have z1 := hQ; have z2 := hQ
  --> z1 z2 : ∀ a < 2, ∀ b < 2, IP (e a ⊠ h b) Q = 0
  simp only [IP_ctr] at z1; simp only [IP_ctr2] at z2
  --> z1 : ∀ a < 2, ∀ b < 2, IP (h b) ((ctr (e a)) Q) = 0
  --> z2 : ∀ a < 2, ∀ b < 2, IP (e a) ((ctr2 (h b)) Q) = 0
  have a (o) (ho : o < 2) : ctr (e o) (QX e h Q) = 0 := by
    simp only [QX, map_sub, map_add, map_smul, ctr_tens, he o ho, z2 o ho, two_pos, one_lt_two]; /-> ⊢ (ctr (e o)) Q - ((cmul ↑(dl o 0)) ((ctr (e 0)) Q) + (cmul ↑(dl o 1)) ((ctr (e 1)) Q)) - 2 • ((cmul 0) (h 0) + (cmul 0) (h 1)) = 0 -/ interval_cases o <;> simp [dl]
  have b (o) (ho : o < 2) : ctr2 (h o) (QX e h Q) = 0 := by
    simp only [QX, map_sub, map_add, map_smul, ctr2_tens, hh o ho, z1 0 two_pos o ho, z1 1 one_lt_two o ho, two_pos, one_lt_two, cmul_real]; /-> ⊢ (ctr2 (h o)) Q - ((cmul 0) (e 0) + (cmul 0) (e 1)) - 2 • ((dl o 0 / 2) • (ctr2 (h 0)) Q + (dl o 1 / 2) • (ctr2 (h 1)) Q) = 0 -/ interval_cases o <;> simp [dl]
  nth_rw 1 [QX]; simp only [PF.sub_l, PF.add_l, PF.smul_l, NN_ctr (e _), NN_ctr2 _ (h _), a, b, two_pos, one_lt_two, PF.zero_r]
  --> ⊢ NN.f Q (QX e h Q) - (0 + 0) - 2 * (0 + 0) = …
  rw [PF.symm, QX]; simp only [PF.sub_l, PF.add_l, PF.smul_l, NN_ctr (e _), NN_ctr2 _ (h _), SS_ap, sum_range_succ, sum_range_zero]; /-> ⊢ NN.f Q Q - (NN.f ((ctr (e 0)) Q) ((ctr (e 0)) Q) + NN.f ((ctr (e 1)) Q) ((ctr (e 1)) Q)) - 2 * (NN.f ((ctr2 (h 0)) Q) ((ctr2 (h 0)) Q) + NN.f ((ctr2 (h 1)) Q) ((ctr2 (h 1)) Q)) - (0 + 0) - 2 * (0 + 0) = NN.f Q Q - (0 + NN.f ((ctr (e 0)) Q) ((ctr (e 0)) Q) + NN.f ((ctr (e 1)) Q) ((ctr (e 1)) Q)) - 8 * (NN.f ((ctr2 (h 0)) Q) ((ctr2 (h 0)) Q) + NN.f ((ctr2 (h 1)) Q) ((ctr2 (h 1)) Q)) / 4 -/ ring
include he hQ in
/-- Single excitations cancel to leading order. -/
theorem gam_expand (P : D (Space × Y)) (A : D X2) (Z : D (Space × Y)) {eA k0 k1 k2 k3 q z x : ℝ} (p1 : 0 ≤ k1) (p2 : 0 ≤ k2) (p3 : 0 ≤ k3) (z0 : 0 ≤ z)
    (hA : (NN).n ((4 : ℝ) • Gam (ref0 e h + P) (ref0 e h + P) - A) ≤ eA) (h0 : ∀ a < 2, ∀ b < 2, ‖IP (e a ⊠ h b) P‖ ≤ k0)
    (h1 : ∀ a, (NN).n (ctr a P) ≤ k1 * (NN).n a) (h2 : ∀ a, (∀ o < 2, IP (e o) a = 0) → (NN).n (ctr a P) ≤ k2 * (NN).n a)
    (hq : (NN).n Q ≤ q) (hx : (NN).n (QX e h Q) ≤ x) (ho : ∑ a ∈ range 2, NN (ctr (e a) Z) (ctr (e a) Z) ≤ z ^ 2)
    (h3 : ∑ a ∈ range 2, NN (ctr (e a) (P + Q)) (ctr (e a) (P + Q)) ≤ k3 ^ 2) (hZ : ∀ o < 2, ∀ a, NN (ctr a P) (ctr (e o) Q) = NN (ctr a P) (ctr (e o) Z)) :
    ∃ c b, |c| ≤ (SS h).n Q * (2 * eA + 11.4 * k3 * x + 11.4 * k2 * z + 16 * k0 * (SS h).n Q) ∧
      0 ≤ b ∧ b ≤ eA + 8 * k1 * q + 4 * q ^ 2 ∧
      (NN).n ((4 : ℝ) • Gam (ref0 e h + P + Q) (ref0 e h + P + Q) - A) ^ 2 = 4 * (SS h).n Q ^ 2 + 2 * c + b ^ 2 := by
  simp only [IP_ctr2] at hQ
  --> hQ : ∀ a < 2, ∀ b < 2, IP (e a) ((ctr2 (h b)) Q) = 0
  have hQ' (a) (ha : a < 2) (b) (hb : b < 2) : IP (ctr2 (h b) Q) (e a) = 0 := by rw [← Wt.ip_conj, hQ a ha b hb, map_zero]
  set D0 := (4 : ℝ) • Gam (ref0 e h + P) (ref0 e h + P) - A + (4 : ℝ) • Gam Q Q with hD0
  set E := (4 : ℝ) • (ctr2 (h 0) Q ⊠ cj (e 0) + ctr2 (h 1) Q ⊠ cj (e 1) + e 0 ⊠ cj (ctr2 (h 0) Q) + e 1 ⊠ cj (ctr2 (h 1) Q)) with hE
  set C := (4 : ℝ) • (Gam Q P + Gam P Q) with hC
  have q0 := (PF.n0 _ _).trans hq
  --> q0 : 0 ≤ q
  have x0 := (PF.n0 _ _).trans hx
  --> x0 : 0 ≤ x
  have p0 := (norm_nonneg _).trans (h0 0 two_pos 0 two_pos)
  --> p0 : 0 ≤ k0
  have s0 := (SS h).n0 Q
  --> s0 : 0 ≤ (SS h).n Q
  have ss := (SS h).n_sq Q
  --> ss : (SS h).n Q ^ 2 = (SS h).f Q Q
  rw [SS_ap] at ss
  --> ss : (SS h).n Q ^ 2 = 8 * (NN.f ((ctr2 (h 0)) Q) ((ctr2 (h 0)) Q) + NN.f ((ctr2 (h 1)) Q) ((ctr2 (h 1)) Q))
  generalize (SS h).n Q = s at *
  --> s : ℝ;  s0 : 0 ≤ s
  --> ss : s ^ 2 = 8 * (NN.f ((ctr2 (h 0)) Q) ((ctr2 (h 0)) Q) + NN.f ((ctr2 (h 1)) Q) ((ctr2 (h 1)) Q))
  --> ⊢ ∃ c b, |c| ≤ s * (… + 16 * k0 * s) ∧ 0 ≤ b ∧ b ≤ eA + 8 * k1 * q + 4 * q ^ 2 ∧ … = 4 * s ^ 2 + 2 * c + b ^ 2
  have nE : NN E E = (2 * s) ^ 2 := by
    simp only [hE, PF.smul_l, PF.smul_r, PF.add_l, PF.add_r, mul_pow, ss]
    simp only [Wt.pf_ip, IP_tens, Wt.ip_cj, he, hQ, hQ', two_pos, one_lt_two]; simp [dl]; /-> ⊢ 4 * (4 * (IP ((ctr2 (h 0)) Q) ((ctr2 (h 0)) Q)).re + 4 * (IP ((ctr2 (h 1)) Q) ((ctr2 (h 1)) Q)).re + 4 * (IP ((ctr2 (h 0)) Q) ((ctr2 (h 0)) Q)).re + 4 * (IP ((ctr2 (h 1)) Q) ((ctr2 (h 1)) Q)).re) = 2 ^ 2 * (8 * ((IP ((ctr2 (h 0)) Q) ((ctr2 (h 0)) Q)).re + (IP ((ctr2 (h 1)) Q) ((ctr2 (h 1)) Q)).re)) -/ ring
  have nD : (NN).n D0 ≤ eA + 4 * q ^ 2 := (PF.n_add _ hA (PF.n_smul_le _ 4 ((Gam_le Q Q).trans (mul_le_mul hq hq (PF.n0 _ _) q0)))).trans_eq (by norm_num; /-> ⊢ q * q = q ^ 2 -/ ring)
  have g := (Gam_op P Q p1 h1).trans (mul_le_mul_of_nonneg_left hq p1)
  --> g : NN.n (Gam P Q) ≤ k1 * q
  refine ⟨NN E D0 + NN E C, (NN).n (D0 + C), ?_, PF.n0 _ _, (PF.n_add _ nD (PF.n_smul_le _ 4 (PF.n_add _ ((Gam_n P Q).trans_le g) g))).trans_eq (by norm_num; ring), ?_⟩
  swap
  --> ⊢ … = 4 * s ^ 2 + 2 * (NN.f E D0 + NN.f E C) + NN.n (D0 + C) ^ 2
  · rw [show (4 : ℝ) • Gam (ref0 e h + P + Q) (ref0 e h + P + Q) - A = E + (D0 + C) by
      rw [hE, hD0, hC]; simp only [← Gam_tens, ← Gam_tens', ref0, Gam_add, Gam_add']; module, ← PF.add_r]
    --> ⊢ NN.n (E + (D0 + C)) ^ 2 = 4 * s ^ 2 + 2 * NN.f E (D0 + C) + NN.n (D0 + C) ^ 2
    generalize D0 + C = Z; simp only [PF.n_sq, PF.add_l, PF.add_r, nE, (NN).symm Z E]; /-> ho : ∑ a ∈ range 2, NN.f ((ctr (e a)) Z✝) ((ctr (e a)) Z✝) ≤ z ^ 2;  hZ : ∀ o < 2, ∀ (a : D Space), NN.f ((ctr a) P) ((ctr (e o)) Q) = NN.f ((ctr a) P) ((ctr (e o)) Z✝);  Z : D X2  ⊢ (2 * s) ^ 2 + NN.f E Z + (NN.f E Z + NN.f Z Z) = 4 * s ^ 2 + 2 * NN.f E Z + NN.f Z Z -/ ring
  --> ⊢ |NN.f E D0 + NN.f E C| ≤ s * (2 * eA + 11.4 * k3 * x + 11.4 * k2 * z + 16 * k0 * s)
  have one (o) (ho : o < 2) : |NN (ctr (e o) (P + Q)) (ctr (ctr2 (h o) Q) Q)| ≤
      (NN).n (ctr2 (h o) Q) * ((NN).n (ctr (e o) (P + Q)) * x + 2 * k0 * ((NN).n (ctr2 (h 0) Q) + (NN).n (ctr2 (h 1) Q))) := by
    have h0' (i) (hi : i < 2) : ‖IP (e o ⊠ h i) (P + Q)‖ ≤ k0 := by rw [Wt.ip_add_r, IP_ctr2 _ _ Q, hQ o ho i hi, add_zero]; /-> ⊢ ‖IP (e o ⊠ h i) P‖ ≤ k0 -/ exact h0 o ho i hi
    generalize P + Q = R at h0' ⊢
    --> R : D (Space × Y);  h0' : ∀ i < 2, ‖IP (e o ⊠ h i) R‖ ≤ k0
    --> ⊢ |NN.f ((ctr (e o)) R) ((ctr ((ctr2 (h o)) Q)) Q)| ≤ NN.n ((ctr2 (h o)) Q) * (NN.n ((ctr (e o)) R) * x + …)
    have a := (NN).cs' (le_refl ((NN).n (ctr (e o) R))) ((ctr_le (ctr2 (h o) Q) _).trans (mul_le_mul_of_nonneg_left hx (PF.n0 _ _)))
    --> a : |NN.f ((ctr (e o)) R) ((ctr ((ctr2 (h o)) Q)) (QX e h Q))| ≤ NN.n ((ctr (e o)) R) * (NN.n ((ctr2 (h o)) Q) * x)
    simp only [QX, map_sub, map_add, map_smul, ctr_tens, hQ', ho, two_pos, one_lt_two, cmul_zero, PF.sub_r, PF.add_r, PF.smul_r, PF.zero_r] at a
    --> a : |NN.f ((ctr (e o)) R) ((ctr ((ctr2 (h o)) Q)) Q) - (0 + 0) - 2 * (NN.f ((ctr (e o)) R) ((cmul (IP ((ctr2 (h o)) Q) ((ctr2 (h 0)) Q))) (h 0)) + NN.f ((ctr (e o)) R) ((cmul (IP ((ctr2 (h o)) Q) ((ctr2 (h 1)) Q))) (h 1)))| ≤ …
    have b (i) (hi : i < 2) : |NN (ctr (e o) R) (cmul (IP (ctr2 (h o) Q) (ctr2 (h i) Q)) (h i))| ≤ (NN).n (ctr2 (h o) Q) * (NN).n (ctr2 (h i) Q) * k0 := by
      rw [PF.symm, Wt.pf_ip, Wt.ip_cmul_l, ← IP_ctr]
      --> ⊢ |((starRingEnd ℂ) … * IP (e o ⊠ h i) R).re| ≤ …
      exact (Complex.abs_re_le_norm _).trans (norm_mul_le_of_le (by simpa using IP_le _ _) (h0' i hi))
    have b0 := b 0 two_pos; have b1 := b 1 one_lt_two
    --> b0 : |NN.f ((ctr (e o)) R) ((cmul (IP ((ctr2 (h o)) Q) ((ctr2 (h 0)) Q))) (h 0))| ≤ NN.n ((ctr2 (h o)) Q) * NN.n ((ctr2 (h 0)) Q) * k0
    --> b1 : |NN.f ((ctr (e o)) R) ((cmul (IP ((ctr2 (h o)) Q) ((ctr2 (h 1)) Q))) (h 1))| ≤ NN.n ((ctr2 (h o)) Q) * NN.n ((ctr2 (h 1)) Q) * k0
    rw [abs_le] at a b0 b1 ⊢; constructor <;> linarith only [a.1, a.2, b0.1, b0.2, b1.1, b1.2]
  have two (o) (ho : o < 2) := (NN).cs' (h2 (ctr2 (h o) Q) fun a ha => hQ a ha o ho) (le_refl ((NN).n (ctr (e o) Z)))
  --> two : ∀ o < 2, |NN.f ((ctr ((ctr2 (h o)) Q)) P) ((ctr (e o)) Z)| ≤ k2 * NN.n ((ctr2 (h o)) Q) * NN.n ((ctr (e o)) Z)
  have EC : NN E ((4 : ℝ) • Gam Q Q) + NN E C = 32 * (NN (ctr (e 0) (P + Q)) (ctr (ctr2 (h 0) Q) Q) + NN (ctr (e 1) (P + Q)) (ctr (ctr2 (h 1) Q) Q) +
      NN (ctr (ctr2 (h 0) Q) P) (ctr (e 0) Z) + NN (ctr (ctr2 (h 1) Q) P) (ctr (e 1) Z)) := by
    rw [← hZ 0 two_pos, ← hZ 1 one_lt_two]
    --> ⊢ NN.f E (4 • Gam Q Q) + NN.f E C = 32 * (… + NN.f ((ctr ((ctr2 (h 0)) Q)) P) ((ctr (e 0)) Q) + NN.f ((ctr ((ctr2 (h 1)) Q)) P) ((ctr (e 1)) Q))
    simp only [hE, hC, map_add, PF.smul_l, PF.smul_r, PF.add_l, PF.add_r, NN_Gam, (NN).symm (ctr _ Q) (ctr _ P), (NN).symm (ctr (ctr2 _ Q) Q) (ctr (e _) Q)]; ring
  have a0 := one 0 two_pos; have a1 := one 1 one_lt_two; have b0 := two 0 two_pos; have b1 := two 1 one_lt_two
  --> a0 : |NN.f ((ctr (e 0)) (P + Q)) ((ctr ((ctr2 (h 0)) Q)) Q)| ≤ NN.n ((ctr2 (h 0)) Q) * (NN.n ((ctr (e 0)) (P + Q)) * x + 2 * k0 * (NN.n ((ctr2 (h 0)) Q) + NN.n ((ctr2 (h 1)) Q)))
  --> a1 : |NN.f ((ctr (e 1)) (P + Q)) ((ctr ((ctr2 (h 1)) Q)) Q)| ≤ NN.n ((ctr2 (h 1)) Q) * (NN.n ((ctr (e 1)) (P + Q)) * x + 2 * k0 * (NN.n ((ctr2 (h 0)) Q) + NN.n ((ctr2 (h 1)) Q)))
  --> b0 : |NN.f ((ctr ((ctr2 (h 0)) Q)) P) ((ctr (e 0)) Z)| ≤ k2 * NN.n ((ctr2 (h 0)) Q) * NN.n ((ctr (e 0)) Z)
  --> b1 : |NN.f ((ctr ((ctr2 (h 1)) Q)) P) ((ctr (e 1)) Z)| ≤ k2 * NN.n ((ctr2 (h 1)) Q) * NN.n ((ctr (e 1)) Z)
  have c := (NN).cs' (PF.n_le _ (by positivity) nE.le) hA
  --> c : |NN.f E (4 • Gam (ref0 e h + P) (ref0 e h + P) - A)| ≤ 2 * s * eA
  simp only [sum_range_succ, sum_range_zero, ← PF.n_sq] at ho ss h3
  --> ho : 0 + NN.n ((ctr (e 0)) Z) ^ 2 + NN.n ((ctr (e 1)) Z) ^ 2 ≤ z ^ 2
  --> ss : s ^ 2 = 8 * (NN.n ((ctr2 (h 0)) Q) ^ 2 + NN.n ((ctr2 (h 1)) Q) ^ 2)
  --> h3 : 0 + NN.n ((ctr (e 0)) (P + Q)) ^ 2 + NN.n ((ctr (e 1)) (P + Q)) ^ 2 ≤ k3 ^ 2
  generalize (NN).n (ctr2 (h 0) Q) = t0 at *; generalize (NN).n (ctr2 (h 1) Q) = t1 at *
  --> t0 : ℝ;  b0 : |NN.f ((ctr ((ctr2 (h 0)) Q)) P) ((ctr (e 0)) Z)| ≤ k2 * t0 * NN.n ((ctr (e 0)) Z)
  --> t1 : ℝ;  b1 : |NN.f ((ctr ((ctr2 (h 1)) Q)) P) ((ctr (e 1)) Z)| ≤ k2 * t1 * NN.n ((ctr (e 1)) Z)
  --> one : ∀ o < 2, … ≤ NN.n ((ctr2 (h o)) Q) * (NN.n ((ctr (e o)) (P + Q)) * x + 2 * k0 * (t0 + t1))
  --> a0 : … ≤ t0 * (NN.n ((ctr (e 0)) (P + Q)) * x + 2 * k0 * (t0 + t1))
  --> a1 : … ≤ t1 * (NN.n ((ctr (e 1)) (P + Q)) * x + 2 * k0 * (t0 + t1))
  --> ss : s ^ 2 = 8 * (t0 ^ 2 + t1 ^ 2)
  have v {c0 c1 q : ℝ} (ho : 0 + c0 ^ 2 + c1 ^ 2 ≤ q ^ 2) (q0 : 0 ≤ q) : t0 * c0 + t1 * c1 ≤ 11.4 / 32 * s * q := le_of_sq_le_sq (by
    --> hq : NN.n Q ≤ q✝;  q0✝ : 0 ≤ q✝;  nD : NN.n D0 ≤ eA + 4 * q✝ ^ 2;  g : NN.n (Gam P Q) ≤ k1 * q✝
    --> c0 c1 : ℝ;  ho : 0 + c0 ^ 2 + c1 ^ 2 ≤ q ^ 2  ⊢ (t0 * c0 + t1 * c1) ^ 2 ≤ (11.4 / 32 * s * q) ^ 2
    nlinarith only [congrArg (· * (c0 ^ 2 + c1 ^ 2)) ss, sq_nonneg (t0 * c1 - t1 * c0), mul_le_mul_of_nonneg_left ho (sq_nonneg s), sq_nonneg (s * q)]) (by positivity)
  have w1 := mul_le_mul_of_nonneg_left (show (t0 + t1) ^ 2 ≤ (s / 2) ^ 2 by linarith only [ss, sq_nonneg (t0 - t1)]) p0
  --> w1 : k0 * (t0 + t1) ^ 2 ≤ k0 * (s / 2) ^ 2
  have w2 := mul_le_mul_of_nonneg_left (v h3 p3) x0
  --> w2 : x * (t0 * NN.n ((ctr (e 0)) (P + Q)) + t1 * NN.n ((ctr (e 1)) (P + Q))) ≤ x * (11.4 / 32 * s * k3)
  have w3 := mul_le_mul_of_nonneg_left (v ho z0) p2
  --> w3 : k2 * (t0 * NN.n ((ctr (e 0)) Z) + t1 * NN.n ((ctr (e 1)) Z)) ≤ k2 * (11.4 / 32 * s * z)
  rw [hD0, PF.add_r, add_assoc, EC]; rw [abs_le] at a0 a1 b0 b1 c ⊢
  --> c : -(2 * s * eA) ≤ … ∧ NN.f E (4 • Gam (ref0 e h + P) (ref0 e h + P) - A) ≤ 2 * s * eA
  --> b0 : -(k2 * t0 * NN.n ((ctr (e 0)) Z)) ≤ … ∧ NN.f ((ctr ((ctr2 (h 0)) Q)) P) ((ctr (e 0)) Z) ≤ k2 * t0 * NN.n ((ctr (e 0)) Z)
  --> b1 : -(k2 * t1 * NN.n ((ctr (e 1)) Z)) ≤ … ∧ NN.f ((ctr ((ctr2 (h 1)) Q)) P) ((ctr (e 1)) Z) ≤ k2 * t1 * NN.n ((ctr (e 1)) Z)
  --> a0 : -(t0 * …) ≤ NN.f ((ctr (e 0)) (P + Q)) ((ctr ((ctr2 (h 0)) Q)) Q) ∧ NN.f ((ctr (e 0)) (P + Q)) ((ctr ((ctr2 (h 0)) Q)) Q) ≤ t0 * (NN.n ((ctr (e 0)) (P + Q)) * x + 2 * k0 * (t0 + t1))
  --> a1 : -(t1 * …) ≤ NN.f ((ctr (e 1)) (P + Q)) ((ctr ((ctr2 (h 1)) Q)) Q) ∧ NN.f ((ctr (e 1)) (P + Q)) ((ctr ((ctr2 (h 1)) Q)) Q) ≤ t1 * (NN.n ((ctr (e 1)) (P + Q)) * x + 2 * k0 * (t0 + t1))
  --> ⊢ (long)
  constructor <;> linarith only [a0.1, a0.2, a1.1, a1.2, b0.1, b0.2, b1.1, b1.2, c.1, c.2, w1, w2, w3]
end

def GG (f g : D X4) := Gam (asc f) (asc g)
lemma GG_px (f g) : GG (px f) (px g) = GG f g := D.ext fun x => IP_pull _ Mc_mp (sl (sw (asc g)) x.2) (sl (sw (asc f)) x.1)
lemma GG_pu (f g) : GG (pu f) (pu g) = GG f g := D.ext fun x => IP_pull _ Mu_mp (sl (sw (asc g)) x.2) (sl (sw (asc f)) x.1)
lemma n_asc (f) : (NN).n (asc f) = (NN).n f := by simp only [PF.n, NN_asc]
lemma GG_sing {f} (s : f ∈ Sing) : GG (f - pt f) (f - pt f) = (2 : ℝ) • GG f f := by
  have a := GG_px f f; have b := GG_pu f f
  --> a : GG (px f) (px f) = GG f f;  b : GG (pu f) (pu f) = GG f f
  simp only [Sing.rel s, GG, map_sub, map_smul, Gam_sub, Gam_sub', Gam_smul, Gam_smul'] at a b ⊢
  --> a : ca • (ca • Gam (asc f) (asc f) - (1 / 2) • Gam (asc (pt f)) (asc f)) - (1 / 2) • (ca • Gam (asc f) (asc (pt f)) - (1 / 2) • Gam (asc (pt f)) (asc (pt f))) = Gam (asc f) (asc f)
  --> b : Gam (asc (pt f)) (asc (pt f)) = Gam (asc f) (asc f)
  --> ⊢ Gam (asc f) (asc f) - Gam (asc (pt f)) (asc f) - (Gam (asc f) (asc (pt f)) - Gam (asc (pt f)) (asc (pt f))) = 2 • Gam (asc f) (asc f)
  ext x; have a := congrArg (·.f x) a; have c := ca_sq'
  --> x : X2;  a : (… - …).f x = (Gam (asc f) (asc f)).f x;  c : ↑ca ^ 2 = 3 / 4
  --> ⊢ (… - …).f x = (2 • Gam (asc f) (asc f)).f x
  simp only [b, D.sub_ap, D.smul_ap] at a ⊢; push_cast at a ⊢
  --> a : ↑ca * (↑ca * (Gam (asc f) (asc f)).f x - 1 / 2 * (Gam (asc (pt f)) (asc f)).f x) - 1 / 2 * (↑ca * (Gam (asc f) (asc (pt f))).f x - 1 / 2 * (Gam (asc f) (asc f)).f x) = (Gam (asc f) (asc f)).f x
  --> ⊢ (Gam (asc f) (asc f)).f x - (Gam (asc (pt f)) (asc f)).f x - ((Gam (asc f) (asc (pt f))).f x - (Gam (asc f) (asc f)).f x) = 2 * (Gam (asc f) (asc f)).f x
  linear_combination 8 / 3 * ca * a + 4 / 3 * (Gam (asc f) (asc (pt f)) x + Gam (asc (pt f)) (asc f) x - 2 * ca * Gam (asc f) (asc f) x) * c
lemma GG_near (f g) : (NN).n (GG (f + g) (f + g) - GG f f) ≤ (NN).n g * (2 * (NN).n f + (NN).n g) := by
  rw [show GG (f + g) (f + g) - GG f f = GG f g + GG g f + GG g g by simp only [GG, map_add, Gam_add, Gam_add']; /-> ⊢ Gam (asc f) (asc f) + Gam (asc g) (asc f) + (Gam (asc f) (asc g) + Gam (asc g) (asc g)) - Gam (asc f) (asc f) = Gam (asc f) (asc g) + Gam (asc g) (asc f) + Gam (asc g) (asc g) -/ abel]
  --> ⊢ NN.n (GG f g + GG g f + GG g g) ≤ NN.n g * (2 * NN.n f + NN.n g)
  exact (PF.n_add _ (PF.n_add _ (Gam_le _ _) (Gam_le _ _)) (Gam_le _ _)).trans_eq (by simp only [n_asc]; /-> ⊢ NN.n f * NN.n g + NN.n g * NN.n f + NN.n g * NN.n g = NN.n g * (2 * NN.n f + NN.n g) -/ ring)
end QC
end

open MeasureTheory
noncomputable section
open Finset ComplexConjugate
set_option autoImplicit false
namespace QC
open Real Numerics
def toF : X4 ≃L[ℝ] (Fin 4 → Space) := LinearEquiv.toContinuousLinearEquiv
  { toFun := fun x => ![x.1.1, x.1.2, x.2.1, x.2.2], invFun := fun x => ((x 0, x 1), (x 2, x 3))
    map_add' := fun _ _ => by simp, map_smul' := fun _ _ => by simp, left_inv := fun _ => rfl
    right_inv := fun x => funext fun i => by fin_cases i <;> rfl }
lemma toF_ap (x) : toF x = ![x.1.1, x.1.2, x.2.1, x.2.2] := rfl
lemma toF_symm (x) : toF.symm x = ((x 0, x 1), (x 2, x 3)) := rfl
lemma int_toF (f : (Fin 4 → Space) → ℝ) : ∫ x, f x = ∫ x, f (toF x) := by
  have i := MeasurePreserving.id (volume : Measure Space)
  --> i : MeasurePreserving id volume volume
  have m : MeasurePreserving toF.symm := La_mp.comp ((i.prod ((i.prod (volume_preserving_finTwoArrow Space)).comp
    (volume_preserving_piFinSuccAbove (fun _ : Fin 3 => Space) 0))).comp (volume_preserving_piFinSuccAbove (fun _ : Fin 4 => Space) 0))
  rw [← m.integral_comp toF.symm.toHomeomorph.measurableEmbedding]; /-> ⊢ ∫ (x : Fin 4 → Space), f x = ∫ (x : Fin 4 → Space), f (toF (toF.symm x)) ∂volume -/ simp
def Dens (B : PF (D X4)) (w : X4 → ℝ) := ∀ f : D X4, Lift (fun x => w x * PF.cx (f x) (f x)) (B f f)
lemma Dens.plus {B C v w} (h : Dens B v) (k : Dens C w) : Dens (B.plus C) fun x => v x + w x := fun f => by
  --> ⊢ Lift (fun x => (fun x => v x + w x) x * PF.cx.f (f.f x) (f.f x)) ((B.plus C).f f f)
  simpa only [add_mul, PF.plus_apply] using (h f).add (k f)
lemma Dens.pull {B w} (h : Dens B w) (L : X4 ≃L[ℝ] X4) (m : MeasurePreserving L) (l : X4 → X4) (e : ∀ x, L x = l x ∧ L (L x) = x) :
    Dens (B.comp (pull L)) fun x => w (l x) := fun f => by
  --> ⊢ Lift (fun x => (fun x => w (l x)) x * PF.cx.f (f.f x) (f.f x)) ((B.comp (QC.pull L)).f f f)
  have h := h (QC.pull L f)
  --> h : Lift (fun x => w x * PF.cx.f (((QC.pull L) f).f x) (((QC.pull L) f).f x)) (B.f ((QC.pull L) f) ((QC.pull L) f))
  have : Lift (fun x => w (L x) * PF.cx (f (L (L x))) (f (L (L x)))) _ :=
    ⟨m.integrable_comp_of_integrable h.1, (m.integral_comp L.toHomeomorph.measurableEmbedding fun x => w x * PF.cx (f (L x)) (f (L x))).trans h.2⟩
  --> this : Lift (fun x => w (L x) * PF.cx.f (f.f (L (L x))) (f.f (L (L x)))) (B.f ((QC.pull L) f) ((QC.pull L) f))
  simp only [(e _).2] at this; /-> this : Lift (fun x => w (L x) * PF.cx.f (f.f x) (f.f x)) (B.f ((QC.pull L) f) ((QC.pull L) f)) -/ simpa only [(e _).1, PF.comp_apply] using this
lemma Dens.tot {B w} (h : Dens B w) : Dens (tot B) fun x => w x + w ((x.1.2, x.1.1), (x.2.2, x.2.1)) + w (x.2, x.1) + w ((x.2.2, x.2.1), (x.1.2, x.1.1)) :=
  have m := (h.pull Lt Lt_mp Lt fun _ => ⟨rfl, rfl⟩).pull Lu Lu_mp Lu fun _ => ⟨rfl, rfl⟩
  ((h.plus m).plus (h.pull Lw Lw_mp Lw fun _ => ⟨rfl, rfl⟩)).plus (m.pull Lw Lw_mp Lw fun _ => ⟨rfl, rfl⟩)
lemma Dens.tri {B w} (h : Dens B w) : Dens (tri B) fun x => w x + w ((x.1.1, x.2.1), (x.1.2, x.2.2)) + w ((x.1.1, x.2.2), (x.1.2, x.2.1)) :=
  have m := h.pull Lc Lc_mp Lc fun _ => ⟨rfl, rfl⟩
  (h.plus m).plus (m.pull Lu Lu_mp Lu fun _ => ⟨rfl, rfl⟩)
abbrev mol := molecule 4 2 nuclei
def E0 := mol.groundEnergy - nuclearRepulsion nuclei
section
variable {ψ : (Fin 4 → Space) → ℝ} {f : D X4} (e : ∀ x, f x = ψ (toF x))
include e
lemma norm_eq : ∫ x, ψ x ^ 2 = NN f f := by simp [int_toF, NN_int, cx_self, e]
lemma pauli_iff : Pauli 2 ψ ↔ Anti f := by
  have a (x) : toF x ∘ Equiv.swap 0 1 = toF (Lt x) := funext fun i => by fin_cases i <;> rfl
  have b (x) : toF x ∘ Equiv.swap 2 3 = toF (Lu x) := funext fun i => by fin_cases i <;> rfl
  have c (L : X4 ≃L[ℝ] X4) : pull L f = (-1 : ℝ) • f ↔ ∀ x, ψ (toF (L x)) = -ψ (toF x) := by
    rw [D.ext_iff]; refine forall_congr' fun x => ?_; rw [neg_one_smul, D.neg_ap, pull_ap, e, e]; /-> x : X4  ⊢ ↑(ψ (toF (L x))) = -↑(ψ (toF x)) ↔ ψ (toF (L x)) = -ψ (toF x) -/ norm_cast
  rw [Anti, pt, pu, c, c]; simp only [← a, ← b]
  --> ⊢ Pauli 2 ψ ↔ (∀ (x : X4), ψ (toF x ∘ ⇑(Equiv.swap 0 1)) = -ψ (toF x)) ∧ ∀ (x : X4), ψ (toF x ∘ ⇑(Equiv.swap 2 3)) = -ψ (toF x)
  refine ⟨fun h => ⟨fun x => h 0 1 (by decide) (by decide) _, fun x => h 2 3 (by decide) (by decide) _⟩, fun h i j n k x => ?_⟩
  --> h : (∀ (x : X4), ψ (toF x ∘ ⇑(Equiv.swap 0 1)) = -ψ (toF x)) ∧ ∀ (x : X4), ψ (toF x ∘ ⇑(Equiv.swap 2 3)) = -ψ (toF x)
  --> i j : Fin 4;  n : i ≠ j;  k : ↑i < 2 ↔ ↑j < 2;  x : Fin 4 → Space  ⊢ ψ (x ∘ ⇑(Equiv.swap i j)) = -ψ x
  obtain ⟨x, rfl⟩ := toF.surjective x
  --> x : X4  ⊢ ψ (toF x ∘ ⇑(Equiv.swap i j)) = -ψ (toF x)
  obtain s | s : Equiv.swap i j = Equiv.swap 0 1 ∨ Equiv.swap i j = Equiv.swap 2 3 := by revert i j; /-> ⊢ ∀ (i j : Fin 4), i ≠ j → (↑i < 2 ↔ ↑j < 2) → Equiv.swap i j = Equiv.swap 0 1 ∨ Equiv.swap i j = Equiv.swap 2 3 -/ decide
  exacts [s ▸ h.1 x, s ▸ h.2 x]
lemma energy_eq (s : f ∈ Sm _) (d : ContDiff ℝ (⊤ : ℕ∞) ψ) : mol.energy ψ = HH (-nuclearRepulsion nuclei) f f := by
  let J (i : Fin 4) (x : Space) := toF.symm (Pi.single i x)
  have k : tot K1 f f = ∑ i, kin (J i) f f := by
    simp (disch := smooth) only [tot_ap, K1_eq, K0]
    --> ⊢ (kin fun x => ((x, 0), 0)).f f f + (kin fun x => ((x, 0), 0)).f (pt (pu f)) (pt (pu f)) + (kin fun x => ((x, 0), 0)).f (pw f) (pw f) + (kin fun x => ((x, 0), 0)).f (pt (pu (pw f))) (pt (pu (pw f))) = ∑ i, (kin (J i)).f f f
    have t (j) {f} (h : f ∈ Sm _) : kin j (pt f) (pt f) = kin (fun x => Lt (j x)) f f := kin_pull Lt Lt_mp j h h
    have u (j) {f} (h : f ∈ Sm _) : kin j (pu f) (pu f) = kin (fun x => Lu (j x)) f f := kin_pull Lu Lu_mp j h h
    have w (j) {f} (h : f ∈ Sm _) : kin j (pw f) (pw f) = kin (fun x => Lw (j x)) f f := kin_pull Lw Lw_mp j h h
    simp (disch := smooth) only [t, u, w, Fin.sum_univ_four]; /-> ⊢ (kin fun x => ((x, 0), 0)).f f f + (kin fun x => Lu (Lt ((x, 0), 0))).f f f + (kin fun x => Lw ((x, 0), 0)).f f f + (kin fun x => Lw (Lu (Lt ((x, 0), 0)))).f f f = (kin (J 0)).f f f + (kin (J 1)).f f f + (kin (J 2)).f f f + (kin (J 3)).f f f -/ simp [J, toF_symm, Prod.mk_zero_zero]
  have dv (v x) : der (toF.symm v) f x = fderiv ℝ ψ (toF x) v := (der_spec s _ x).unique (by
    --> v : Fin 4 → Space;  x : X4
    --> ⊢ HasDerivAt (fun t => f.f (x + t • toF.symm v)) (↑((fderiv ℝ ψ (toF x)) v)) 0
    have : HasDerivAt _ _ _ := (d.differentiable (by simp) (toF x)).hasFDerivAt.hasLineDerivAt v
    --> this : HasDerivAt (fun t => ψ (toF x + t • v)) ((fderiv ℝ ψ (toF x)) v) 0
    simpa [e] using this.ofReal_comp)
  have dA : Dens A1 fun x => ∑ k ∈ range 5, ZZ k * ‖x.1.1 - zc (RR k)‖⁻¹ := fun f => by
    --> e : ∀ (x : X4), f✝.f x = ↑(ψ (toF x));  s : f✝ ∈ Sm X4
    --> k : (tot K1).f f✝ f✝ = ∑ i, (kin (J i)).f f✝ f✝
    --> dv : ∀ (v : Fin 4 → Space) (x : X4), ((der (toF.symm v)) f✝).f x = ↑((fderiv ℝ ψ (toF x)) v)
    --> ⊢ Lift (fun x => (fun x => ∑ k ∈ range 5, ZZ k * ‖x.1.1 - zc (RR k)‖⁻¹) x * PF.cx.f (f.f x) (f.f x)) (A1.f f f)
    simpa [A1_ap, sum_mul, mul_assoc, nuc, pot1] using Lift.sum (range 5) fun k _ => ((nuc k).W.fst.fst.lift f f).mul (ZZ k)
  have dV : Dens V4 fun x => ‖x.1.1 - x.1.2‖⁻¹ := fun f => by have := P4.W.lift f f; simp only [P4.hW] at this; /-> e : ∀ (x : X4), f✝.f x = ↑(ψ (toF x));  s : f✝ ∈ Sm X4;  k : (tot K1).f f✝ f✝ = ∑ i, (kin (J i)).f f✝ f✝;  dv : ∀ (v : Fin 4 → Space) (x : X4), ((der (toF.symm v)) f✝).f x = ↑((fderiv ℝ ψ (toF x)) v);  this : Lift (fun x => (P4.r x)⁻¹ * PF.cx.f (f.f x) (f.f x)) (P4.W.pf.f f f)  ⊢ Lift (fun x => (fun x => ‖x.1.1 - x.1.2‖⁻¹) x * PF.cx.f (f.f x) (f.f x)) (V4.f f f) -/ exact this
  rw [Particles.energy, int_toF, HH, HP, PF.plus_apply, PF.scale_apply, k]; simp only [kin_ap]
  --> ⊢ ∫ (x : X4), kinetic mol.mass ψ (toF x) + mol.potential (toF x) * ψ (toF x) ^ 2 = ∑ i, 1 / 2 * ∑ k, NN.f ((der (J i (ax k))) f) ((der (J i (ax k))) f) + 1 / 2 * (tot (tri V4)).f f f - (tot A1).f f f - -nuclearRepulsion nuclei * NN.f f f
  refine Eq.trans ?_ ((((Lift.sum univ fun i _ => (Lift.sum univ fun k _ => NN_lift _ _).mul _).add ((dV.tri.tot f).mul _)).sub (dA.tot f)).sub ((NN_lift f f).mul _)).2
  congr 1; ext x
  --> x : X4  ⊢ (long)
  simp only [J, dv, e, cx_self, Complex.norm_real, norm_eq_abs, sq_abs, molecule, kinetic, coulomb, ← sum_div, ← mul_sum, ax]
  generalize ∑ i, ∑ k : Fin 3, fderiv ℝ ψ (toF x) (Pi.single i (EuclideanSpace.single k 1)) ^ 2 = K
  --> K : ℝ  ⊢ (long)
  generalize nuclearRepulsion nuclei = R; generalize ψ (toF x) = y
  --> R y : ℝ  ⊢ (long)
  obtain ⟨⟨a, b⟩, c, d⟩ := x
  --> a b c d : Space  ⊢ (long)
  simp [Fin.sum_univ_four, show Iio (0 : Fin 4) = ∅ by decide, show Iio (1 : Fin 4) = {0} by decide, show Iio (2 : Fin 4) = {0, 1} by decide,
    show Iio (3 : Fin 4) = {0, 1, 2} by decide, toF_ap, nuclei, sum_range_succ, ZZ, RR, zc, norm_sub_rev b a, norm_sub_rev c a,
    norm_sub_rev d a, norm_sub_rev c b, norm_sub_rev d b, norm_sub_rev d c]
  ring
omit e in
def gamma (f : D X4) := GG f f + GG (pt (pu f)) (pt (pu f)) + GG (pw f) (pw f) + GG (pt (pu (pw f))) (pt (pu (pw f)))
set_option synthInstance.maxSize 2000 in
set_option synthInstance.maxHeartbeats 200000 in
lemma unpaired_eq : unpaired ψ = 8 - NN (gamma f) (gamma f) := by
  let L : Fin 4 → X4 ≃L[ℝ] X4 := ![.refl ℝ _, Lt.trans Lu, Lw, (Lt.trans Lu).trans Lw]
  have m (i) : MeasurePreserving (La.trans (L i)) := by
    fin_cases i
    --> ⊢ MeasurePreserving (⇑(La.trans (L ((fun i => i) ⟨0, ⋯⟩)))) volume volume
    exacts [La_mp, (Lu_mp.comp Lt_mp).comp La_mp, Lw_mp.comp La_mp, (Lw_mp.comp (Lu_mp.comp Lt_mp)).comp La_mp]
  have a (i x) : toF (L i (La x)) i = x.1 := by fin_cases i <;> rfl
  have b (i x y) : Function.update (toF (L i (La x))) i y = toF (L i (La (y, x.2))) := funext fun j => by fin_cases i <;> fin_cases j <;> rfl
  have c (i) (F : (Fin 4 → Space) → ℝ) : ∫ x, F x = ∫ x, F (toF (L i (La x))) :=
    (int_toF F).trans ((m i).integral_comp (La.trans (L i)).toHomeomorph.measurableEmbedding _).symm
  rw [show gamma f = ∑ i, GG (pull (L i) f) (pull (L i) f) by rw [Fin.sum_univ_four]; rfl, PF.sum_sum, unpaired]
  --> ⊢ 2 * ↑4 - ∑ i, ∑ j, ∫ (x : Fin 4 → Space) (y : Fin 4 → Space), ψ x * ψ y * ψ (Function.update x i (y j)) * ψ (Function.update y j (x i)) = 8 - ∑ i, ∑ j, NN.f (GG ((pull (L i)) f) ((pull (L i)) f)) (GG ((pull (L j)) f) ((pull (L j)) f))
  congr 1; /-> ⊢ 2 * ↑4 = 8 -/ · norm_num
  --> ⊢ ∑ i, ∑ j, ∫ (x : Fin 4 → Space) (y : Fin 4 → Space), ψ x * ψ y * ψ (Function.update x i (y j)) * ψ (Function.update y j (x i)) = ∑ i, ∑ j, NN.f (GG ((pull (L i)) f) ((pull (L i)) f)) (GG ((pull (L j)) f) ((pull (L j)) f))
  refine sum_congr rfl fun i _ => sum_congr rfl fun j _ => (W1.pf_of ?_).symm
  --> i : Fin 4;  x✝¹ : i ∈ univ;  j : Fin 4;  x✝ : j ∈ univ
  --> ⊢ IP … … = ↑(∫ (x : Fin 4 → Space) (y : Fin 4 → Space), ψ x * ψ y * ψ (Function.update x i (y j)) * ψ (Function.update y j (x i)))
  rw [c i]; simp only [c j, a, b, ← integral_complex_ofReal]; push_cast
  --> ⊢ … = ∫ (x : Space × X3) (x_1 : Space × X3), ↑(ψ (toF ((L i) (La x)))) * ↑(ψ (toF ((L j) (La x_1)))) * ↑(ψ (toF ((L i) (La (x_1.1, x.2))))) * ↑(ψ (toF ((L j) (La (x.1, x_1.2)))))
  have r (i x) : (ψ (toF (L i (La x))) : ℂ) = asc (pull (L i) f) x := (e _).symm
  have re (i x) : conj (asc (pull (L i) f) x) = asc (pull (L i) f) x := by rw [← r, Complex.conj_ofReal]
  simp only [r, GG, IP_eq, Gam_ap, ← integral_conj, map_mul, re]
  --> ⊢ ∫ (x : X2), (∫ (y : X3), (asc ((pull (L i)) f)).f (x.2, y) * (asc ((pull (L i)) f)).f (x.1, y)) * ∫ (y : X3), (asc ((pull (L j)) f)).f (x.2, y) * (asc ((pull (L j)) f)).f (x.1, y) = ∫ (x : Space × X3) (x_1 : Space × X3), (asc ((pull (L i)) f)).f x * (asc ((pull (L j)) f)).f x_1 * (asc ((pull (L i)) f)).f (x_1.1, x.2) * (asc ((pull (L j)) f)).f (x.1, x_1.2)
  generalize asc (pull (L i) f) = u; generalize asc (pull (L j) f) = v
  --> u v : D (Space × X3)
  --> ⊢ ∫ (x : X2), (∫ (y : X3), u.f (x.2, y) * u.f (x.1, y)) * ∫ (y : X3), v.f (x.2, y) * v.f (x.1, y) = ∫ (x : Space × X3) (x_1 : Space × X3), u.f x * v.f x_1 * u.f (x_1.1, x.2) * v.f (x.1, x_1.2)
  let S : ((Space × X3) × (Space × X3)) ≃L[ℝ] ((Space × X3) × (Space × X3)) := invol (fun x => ((x.2.1, x.1.2), (x.1.1, x.2.2))) ⟨fun _ _ => rfl, fun _ _ => rfl⟩ fun _ => rfl
  have d : Dec fun p : (Space × X3) × (Space × X3) => u p.2 * v p.1 * u (p.1.1, p.2.2) * v (p.2.1, p.1.2) := by
    convert (v ⊠ u).2.tame.dec (pull S (v ⊠ u)).2 using 2 with p
    --> p : (Space × X3) × Space × X3
    --> ⊢ u.f p.2 * v.f p.1 * u.f (p.1.1, p.2.2) * v.f (p.2.1, p.1.2) = (v ⊠ u).f p * ((pull S) (v ⊠ u)).f p
    change _ = v p.1 * u p.2 * (v (p.2.1, p.1.2) * u (p.1.1, p.2.2)); /-> ⊢ … = v.f p.1 * u.f p.2 * (v.f (p.2.1, p.1.2) * u.f (p.1.1, p.2.2)) -/ ring
  refine (integral_prod _ (by have := ((Gam u (cj u)).2.tame.dec (Gam v (cj v)).2).int; simp only [Gam_ap, cj_ap, Complex.conj_conj] at this; exact this)).trans
    (Eq.trans ?_ (integral_prod _ d.marg.int).symm)
  --> ⊢ ∫ (x : Space) (y : Space), (∫ (y_1 : X3), u.f ((x, y).2, y_1) * u.f ((x, y).1, y_1)) * ∫ (y_1 : X3), v.f ((x, y).2, y_1) * v.f ((x, y).1, y_1) = ∫ (x : Space) (y : X3) (x_1 : Space × X3), u.f (x_1, x, y).2 * v.f (x_1, x, y).1 * u.f ((x_1, x, y).1.1, (x_1, x, y).2.2) * v.f ((x_1, x, y).2.1, (x_1, x, y).1.2)
  congr 1; ext x
  --> x : Space  ⊢ ∫ (y : Space), … = ∫ (y : X3) (x_1 : Space × X3), …
  have d1 := d.comp (g := fun p : X3 × (Space × X3) => (p.2, (x, p.1))) (by fun_prop) zero_le_one fun p => by simp only [Prod.norm_def, one_mul]; /-> p : X3 × Space × X3  ⊢ max (max ‖p.1.1‖ (max ‖p.1.2.1‖ ‖p.1.2.2‖)) (max ‖p.2.1‖ (max ‖p.2.2.1‖ (max ‖p.2.2.2.1‖ ‖p.2.2.2.2‖))) ≤ max (max ‖p.2.1‖ (max ‖p.2.2.1‖ (max ‖p.2.2.2.1‖ ‖p.2.2.2.2‖))) (max ‖x‖ (max ‖p.1.1‖ (max ‖p.1.2.1‖ ‖p.1.2.2‖))) -/ grind
  --> d1 : Dec fun x_1 => u.f (x_1.2, x, x_1.1).2 * v.f (x_1.2, x, x_1.1).1 * u.f ((x_1.2, x, x_1.1).1.1, (x_1.2, x, x_1.1).2.2) * v.f ((x_1.2, x, x_1.1).2.1, (x_1.2, x, x_1.1).1.2)
  refine Eq.trans ?_ ((integral_integral_swap d1.int).trans (integral_prod _ d1.marg.int)).symm
  --> ⊢ … = ∫ (x_1 : Space) (y : X3) (x_2 : X3), u.f ((x_2, x_1, y).2, x, (x_2, x_1, y).1).2 * v.f ((x_2, x_1, y).2, x, (x_2, x_1, y).1).1 * u.f (((x_2, x_1, y).2, x, (x_2, x_1, y).1).1.1, ((x_2, x_1, y).2, x, (x_2, x_1, y).1).2.2) * v.f (((x_2, x_1, y).2, x, (x_2, x_1, y).1).2.1, ((x_2, x_1, y).2, x, (x_2, x_1, y).1).1.2)
  congr 1; ext y; rw [← integral_const_mul]; congr 1; ext z; rw [← integral_mul_const]; congr 1; ext w; simp only []; /-> y : Space;  z w : X3  ⊢ u.f (y, w) * u.f (x, w) * (v.f (y, z) * v.f (x, z)) = u.f (x, w) * v.f (y, z) * u.f (y, w) * v.f (x, z) -/ ring
end
lemma state_lift {ψ} (h : mol.IsState ψ) : ∃ f ∈ Sm X4, Anti f ∧ NN f f = 1 ∧
    mol.energy ψ = HH (-nuclearRepulsion nuclei) f f ∧ unpaired ψ = 8 - NN (gamma f) (gamma f) ∧ HasCompactSupport f.f := by
  have d : ContDiff ℝ (⊤ : ℕ∞) fun x => (ψ (toF x) : ℂ) := Complex.ofRealCLM.contDiff.comp (h.1.comp toF.contDiff)
  have c : HasCompactSupport fun x => (ψ (toF x) : ℂ) := (h.2.1.comp_homeomorph toF.toHomeomorph).comp_left Complex.ofReal_zero
  let f : D X4 := ⟨_, Dec.of_compact d.continuous c⟩
  have s : f ∈ Sm _ := ⟨d, fun v => ⟨⟨_, Dec.of_compact ((d.continuous_fderiv (by simp)).clm_apply continuous_const) (c.fderiv_apply ℝ v)⟩,
    fun x => (d.differentiable (by simp) x).hasFDerivAt.hasLineDerivAt v⟩⟩
  --> s : f ∈ Sm X4
  have e (x) : f x = ψ (toF x) := rfl
  exact ⟨f, s, (pauli_iff e).1 h.2.2.1, norm_eq e ▸ h.2.2.2, energy_eq e s h.1, unpaired_eq e, c⟩
lemma HH_bdd {f} (s : f ∈ Sm _) : 0 ≤ HH (-162) f f := by
  have k {f} (s : f ∈ Sm _) : A1 f f ≤ K1 f f + 81 / 2 * NN f f := by
    obtain ⟨a, b, c, d⟩ := lift1 s
    --> a : ∀ (y : X3), sl (asc f) y ∈ Sm Space
    --> b : Lift (fun y => T1.f (sl (asc f) y) (sl (asc f) y)) (K1.f f f)
    --> c : Lift (fun y => V1.f (sl (asc f) y) (sl (asc f) y)) (A1.f f f)
    --> d : Lift (fun y => NN.f (sl (asc f) y) (sl (asc f) y)) (NN.f f f)
    refine c.le (b.add (d.mul _)) fun y => ?_
    --> y : X3
    --> ⊢ V1.f (sl (asc f) y) (sl (asc f) y) ≤ T1.f (sl (asc f) y) (sl (asc f) y) + 81 / 2 * NN.f (sl (asc f) y) (sl (asc f) y)
    have := sum_lt_le (n := 5) fun k _ => mul_le_mul_of_nonneg_left (kato (a y) (zc (RR k)) (l := 9) (by norm_num)) (ZZ_pos k)
    --> this : ∑ i ∈ range 5, ZZ i * (2 * 9 * (cou (zc (RR i))).pf.f (sl (asc f) y) (sl (asc f) y)) ≤ ∑ i ∈ range 5, ZZ i * (2 * T1.f (sl (asc f) y) (sl (asc f) y) + 9 ^ 2 * NN.f (sl (asc f) y) (sl (asc f) y))
    simp only [mul_left_comm (ZZ _) (2 * 9), ← mul_sum, ← sum_mul, ZZ_sum] at this
    --> this : 2 * 9 * ∑ i ∈ range 5, ZZ i * … ≤ 9 * …
    change _ * V1 _ _ ≤ _ at this; /-> this : 2 * 9 * V1.f (sl (asc f) y) (sl (asc f) y) ≤ … -/ linarith
  have a := k s; have b := k (sm_pt (sm_pu s)); have c := k (sm_pw s); have d := k (sm_pt (sm_pu (sm_pw s)))
  --> a : A1.f f f ≤ K1.f f f + 81 / 2 * NN.f f f
  --> b : A1.f (pt (pu f)) (pt (pu f)) ≤ K1.f (pt (pu f)) (pt (pu f)) + 81 / 2 * NN.f (pt (pu f)) (pt (pu f))
  --> c : A1.f (pw f) (pw f) ≤ K1.f (pw f) (pw f) + 81 / 2 * NN.f (pw f) (pw f)
  --> d : A1.f (pt (pu (pw f))) (pt (pu (pw f))) ≤ K1.f (pt (pu (pw f))) (pt (pu (pw f))) + 81 / 2 * NN.f (pt (pu (pw f))) (pt (pu (pw f)))
  simp only [inv_NN.t, inv_NN.u, inv_NN.w] at b c d
  --> b : A1.f (pt (pu f)) (pt (pu f)) ≤ K1.f (pt (pu f)) (pt (pu f)) + 81 / 2 * NN.f f f
  --> c : A1.f (pw f) (pw f) ≤ K1.f (pw f) (pw f) + 81 / 2 * NN.f f f
  --> d : A1.f (pt (pu (pw f))) (pt (pu (pw f))) ≤ K1.f (pt (pu (pw f))) (pt (pu (pw f))) + 81 / 2 * NN.f f f
  rw [HH, HP, PF.plus_apply, PF.scale_apply, tot_ap K1, tot_ap A1]; /-> ⊢ 0 ≤ K1.f f f + K1.f (pt (pu f)) (pt (pu f)) + K1.f (pw f) (pw f) + K1.f (pt (pu (pw f))) (pt (pu (pw f))) + 1 / 2 * (tot (tri V4)).f f f - (A1.f f f + A1.f (pt (pu f)) (pt (pu f)) + A1.f (pw f) (pw f) + A1.f (pt (pu (pw f))) (pt (pu (pw f)))) - -162 * NN.f f f -/ linarith [(tot (tri V4)).pos f]
lemma state_of {f} (s : f ∈ Sm _) (a : Anti f) (c : HasCompactSupport f.f) (r : cj f = f) (n : 0 < NN f f) :
    ∃ ψ, mol.IsState ψ ∧ mol.energy ψ * NN f f = HH (-nuclearRepulsion nuclei) f f := by
  obtain ⟨t, ht⟩ : ∃ t : ℝ, t ^ 2 * NN f f = 1 := ⟨√(NN f f)⁻¹, by rw [sq_sqrt (by positivity)]; /-> ⊢ (NN.f f f)⁻¹ * NN.f f f = 1 -/ field_simp⟩
  let ψ (x : Fin 4 → Space) := t * (f (toF.symm x)).re
  have e (x) : (t • f) x = ψ (toF x) := by
    simp [ψ, Complex.conj_eq_iff_re.1 (congrArg (·.f x) r)]
  have d : ContDiff ℝ (⊤ : ℕ∞) ψ := contDiff_const.mul (Complex.reCLM.contDiff.comp (s.1.comp toF.symm.contDiff))
  refine ⟨ψ, ⟨d, ((c.comp_homeomorph toF.symm.toHomeomorph).comp_left Complex.zero_re).mul_left,
    (pauli_iff e).2 ⟨by simp [a.1], by simp [a.2]⟩, ?_⟩, ?_⟩
  --> ⊢ ∫ (x : Fin 4 → Space), ψ x ^ 2 = 1
  · rw [norm_eq e]; simp only [PF.smul_l, PF.smul_r]; /-> ⊢ t * (t * NN.f f f) = 1 -/ linarith
  --> ⊢ mol.energy ψ * NN.f f f = HH (-nuclearRepulsion nuclei) f f
  · rw [energy_eq e (by smooth) d]; simp only [HH, PF.smul_l, PF.smul_r]
    --> ⊢ (t * (t * HP.f f f) - t * (t * (tot A1).f f f) - -nuclearRepulsion nuclei * (t * (t * NN.f f f))) * NN.f f f = HP.f f f - (tot A1).f f f - -nuclearRepulsion nuclei * NN.f f f
    linear_combination (HP f f - tot A1 f f + nuclearRepulsion nuclei * NN f f) * ht
lemma zero_of_NN {f : D X4} (h : NN f f ≤ 0) : f = 0 := by
  have := (integral_eq_zero_iff_of_nonneg (fun x => PF.cx.pos (f x)) (NN_integ f f)).1 (NN_int f f ▸ le_antisymm h (PF.pos _ _))
  --> this : (fun x => PF.cx.f (f.f x) (f.f x)) =ᵐ[volume] 0
  simp only [cx_self] at this
  --> this : (fun x => ‖f.f x‖ ^ 2) =ᵐ[volume] 0
  have := (Continuous.ae_eq_iff_eq volume (by fun_prop) continuous_const).1 this
  --> this : (fun x => ‖f.f x‖ ^ 2) = fun x => Real.zero✝
  ext x; /-> x : X4  ⊢ f.f x = D.f 0 x -/ simpa using show ‖f x‖ ^ 2 = 0 from congrFun this x
lemma HH_map (L : D X4 →ₗ[ℝ] D X4) (s : ∀ f ∈ Sm _, L f ∈ Sm _ ∧ ∀ v, der v (L f) = L (der v f))
    (w : ∀ (W : Wt X4) f, W.pf (L f) (L f) = W.pf f f) (p : ∀ (M : X4 ≃L[ℝ] X4) f, pull M (L f) = L (pull M f)) (E) {f} (h : f ∈ Sm _) :
    HH E (L f) (L f) = HH E f f := by
  have k {f} (h : f ∈ Sm _) : K1 (L f) (L f) = K1 f f := by simp only [K1_eq h h, K1_eq (s f h).1 (s f h).1, K0, kin_ap, (s f h).2, w]
  have q (f) : pt (L f) = L (pt f) ∧ px (L f) = L (px f) ∧ pu (L f) = L (pu f) ∧ pw (L f) = L (pw f) := ⟨p _ _, p _ _, p _ _, p _ _⟩
  simp only [HH, HP, PF.plus_apply, PF.scale_apply, tot_ap, tri_ap, q, A1_ap, V4, w]
  simp (disch := smooth) only [k]
lemma HH_pos_cs {f} (s : f ∈ Sm _) (a : Anti f) (c : HasCompactSupport f.f) :
    0 ≤ HH E0 f f ∧ (f ≠ 0 → ∃ ψ, mol.IsState ψ) := by
  have bd : BddBelow (mol.energy '' {ψ | mol.IsState ψ}) := ⟨-162 + nuclearRepulsion nuclei, by
    --> ⊢ -162 + nuclearRepulsion nuclei ∈ lowerBounds (mol.energy '' {ψ | mol.IsState ψ})
    rintro _ ⟨ψ, h, rfl⟩; obtain ⟨f, s, -, n, e, -⟩ := state_lift h
    --> s✝ : f✝ ∈ Sm X4;  a : Anti f✝;  c : HasCompactSupport f✝.f;  ψ : (Fin 4 → Space) → ℝ
    --> h : ψ ∈ {ψ | mol.IsState ψ};  n : NN.f f f = 1;  e : mol.energy ψ = HH (-nuclearRepulsion nuclei) f f
    --> ⊢ -162 + nuclearRepulsion nuclei ≤ mol.energy ψ
    have := HH_bdd s; rw [e]; rw [HH, n] at this ⊢; /-> this : 0 ≤ HP.f f f - (tot A1).f f f - -162 * 1  ⊢ -162 + nuclearRepulsion nuclei ≤ HP.f f f - (tot A1).f f f - -nuclearRepulsion nuclei * 1 -/ linarith⟩
  have sj (f : D X4) (h : f ∈ Sm _) : cj f ∈ Sm _ ∧ ∀ v, der v (cj f) = cj (der v f) :=
    sm_of _ (Complex.conjCLE.contDiff.comp h.1) fun v x => (der_spec h v x).star
  --> sj : ∀ f ∈ Sm X4, cj f ∈ Sm X4 ∧ ∀ (v : X4), (der v) (cj f) = cj ((der v) f)
  have re {f} (s : f ∈ Sm _) (a : Anti f) (c : HasCompactSupport f.f) :
      0 ≤ HH E0 (f + cj f) (f + cj f) ∧ (f + cj f ≠ 0 → ∃ ψ, mol.IsState ψ) := by
    rcases le_or_gt (NN (f + cj f) (f + cj f)) 0 with z | z
    --> z : NN.f (f + cj f) (f + cj f) ≤ 0
    · simp [zero_of_NN z, HH]
    --> z : 0 < NN.f (f + cj f) (f + cj f)
    obtain ⟨ψ, h, e⟩ := state_of (add_mem s (sj f s).1)
      ⟨by rw [map_add, show pt (cj f) = cj (pt f) from rfl, a.1, map_smul, smul_add], by rw [map_add, show pu (cj f) = cj (pu f) from rfl, a.2, map_smul, smul_add]⟩
      (c.add (c.comp_left (map_zero conj))) (by ext; simp [add_comm]) z
    --> ψ : (Fin 4 → Space) → ℝ;  h : mol.IsState ψ
    --> e : mol.energy ψ * NN.f (f + cj f) (f + cj f) = HH (-nuclearRepulsion nuclei) (f + cj f) (f + cj f)
    have := mul_le_mul_of_nonneg_right (csInf_le bd ⟨ψ, h, rfl⟩) z.le
    --> this : sInf (mol.energy '' {ψ | mol.IsState ψ}) * NN.f (f + cj f) (f + cj f) ≤ mol.energy ψ * NN.f (f + cj f) (f + cj f)
    rw [e, HH] at this; /-> this : … ≤ HP.f (f + cj f) (f + cj f) - (tot A1).f (f + cj f) (f + cj f) - -nuclearRepulsion nuclei * NN.f (f + cj f) (f + cj f) -/ exact ⟨by rw [HH, E0, Particles.groundEnergy]; linarith, fun _ => ⟨ψ, h⟩⟩
  have h1 := re s a c
  --> h1 : 0 ≤ HH E0 (f + cj f) (f + cj f) ∧ (f + cj f ≠ 0 → ∃ ψ, mol.IsState ψ)
  have h2 := re (sm_cmul .I s).1 ⟨by rw [show pt (cmul .I f) = cmul .I (pt f) from rfl, a.1, map_smul],
    by rw [show pu (cmul .I f) = cmul .I (pu f) from rfl, a.2, map_smul]⟩ c.mul_left
  --> h2 : 0 ≤ HH E0 ((cmul Complex.I) f + cj ((cmul Complex.I) f)) ((cmul Complex.I) f + cj ((cmul Complex.I) f)) ∧ ((cmul Complex.I) f + cj ((cmul Complex.I) f) ≠ 0 → ∃ ψ, mol.IsState ψ)
  refine ⟨?_, fun n => by
    --> n : f ≠ 0  ⊢ ∃ ψ, mol.IsState ψ
    by_contra k; refine n (D.ext fun x => ?_)
    --> k : ¬∃ ψ, mol.IsState ψ;  x : X4  ⊢ f.f x = D.f 0 x
    have a := congrArg (·.f x) (not_not.1 (mt h1.2 k)); have b := congrArg (·.f x) (not_not.1 (mt h2.2 k))
    --> a : (f + cj f).f x = D.f 0 x;  b : ((cmul Complex.I) f + cj ((cmul Complex.I) f)).f x = D.f 0 x
    simp [Complex.ext_iff] at a b ⊢; /-> a : (f.f x).re = 0;  b : (f.f x).im = 0  ⊢ (f.f x).re = 0 ∧ (f.f x).im = 0 -/ exact ⟨a, b⟩⟩
  --> ⊢ 0 ≤ HH E0 f f
  have h1 := h1.1; have h2 := h2.1
  --> h1 : 0 ≤ HH E0 (f + cj f) (f + cj f)
  --> h2 : 0 ≤ HH E0 ((cmul Complex.I) f + cj ((cmul Complex.I) f)) ((cmul Complex.I) f + cj ((cmul Complex.I) f))
  rw [show cmul .I f + cj (cmul .I f) = cmul .I (f - cj f) by ext; simp; /-> x✝ : X4  ⊢ Complex.I * f.f x✝ + -(Complex.I * (starRingEnd ℂ) (f.f x✝)) = Complex.I * f.f x✝ - Complex.I * (starRingEnd ℂ) (f.f x✝) -/ ring,
    HH_map _ (fun f h => sm_cmul _ h) (fun W f => by simp [Wt.pf_ip]) (fun _ _ => rfl) _ (sub_mem s (sj f s).1)] at h2
  --> h2 : 0 ≤ HH E0 (f - cj f) (f - cj f)
  have h3 := HH_map cj sj (fun W f => by simp [Wt.pf_ip, Wt.ip_cj]) (fun _ _ => rfl) E0 s
  --> h3 : HH E0 (cj f) (cj f) = HH E0 f f
  simp only [HH, PF.add_l, PF.add_r, PF.sub_l, PF.sub_r] at *; linarith
lemma anti_cut {q : D X4 → ℝ} (c : Cts q) {f} (s : f ∈ Sm _) (a : Anti f) (h : ∀ g ∈ Sm _, Anti g → HasCompactSupport g.f → 0 ≤ q g) : 0 ≤ q f := by
  obtain ⟨χ, e⟩ := exists_cut (E := X4)
  --> χ : Cut X4;  e : χ.c 0 = 1
  refine c.lim ⟨fun x => χ.c x * (χ.c (Lt x) * χ.c (Lu x) * χ.c (Lu (Lt x))), χ.sm.mul (((χ.sm.comp Lt.contDiff).mul
    (χ.sm.comp Lu.contDiff)).mul (χ.sm.comp (Lu.contDiff.comp Lt.contDiff))), χ.cs.mul_right⟩ (by simp [e, Prod.mk_zero_zero]) s fun t n =>
    h _ (Cut.ap_sm _ t s).1 ⟨ext4 fun x y z w => ?_, ext4 fun x y z w => ?_⟩ (Cut.ap_cs _ n f)
  --> t : ℝ;  n : t ≠ 0;  x y z w : Space
  --> ⊢ (pt ({ c := fun x => χ.c x * (χ.c (Lt x) * χ.c (Lu x) * χ.c (Lu (Lt x))), sm := ⋯, cs := ⋯ }.ap t f)).f ((x, y), z, w) = (-1 • { c := fun x => χ.c x * (χ.c (Lt x) * χ.c (Lu x) * χ.c (Lu (Lt x))), sm := ⋯, cs := ⋯ }.ap t f).f ((x, y), z, w)
  · have := congrArg (·.f ((x, y), (z, w))) a.1; simp at this; simp [this]; left; /-> this : f.f ((y, x), z, w) = -f.f ((x, y), z, w)  ⊢ ↑(χ.c ((t • y, t • x), t • z, t • w)) * (↑(χ.c ((t • x, t • y), t • z, t • w)) * ↑(χ.c ((t • y, t • x), t • w, t • z)) * ↑(χ.c ((t • x, t • y), t • w, t • z))) = ↑(χ.c ((t • x, t • y), t • z, t • w)) * (↑(χ.c ((t • y, t • x), t • z, t • w)) * ↑(χ.c ((t • x, t • y), t • w, t • z)) * ↑(χ.c ((t • y, t • x), t • w, t • z))) -/ ring
  --> t : ℝ;  n : t ≠ 0;  x y z w : Space
  --> ⊢ (pu ({ c := fun x => χ.c x * (χ.c (Lt x) * χ.c (Lu x) * χ.c (Lu (Lt x))), sm := ⋯, cs := ⋯ }.ap t f)).f ((x, y), z, w) = (-1 • { c := fun x => χ.c x * (χ.c (Lt x) * χ.c (Lu x) * χ.c (Lu (Lt x))), sm := ⋯, cs := ⋯ }.ap t f).f ((x, y), z, w)
  · have := congrArg (·.f ((x, y), (z, w))) a.2; simp at this; simp [this]; left; /-> this : f.f ((x, y), w, z) = -f.f ((x, y), z, w)  ⊢ ↑(χ.c ((t • x, t • y), t • w, t • z)) * (↑(χ.c ((t • y, t • x), t • w, t • z)) * ↑(χ.c ((t • x, t • y), t • z, t • w)) * ↑(χ.c ((t • y, t • x), t • z, t • w))) = ↑(χ.c ((t • x, t • y), t • z, t • w)) * (↑(χ.c ((t • y, t • x), t • z, t • w)) * ↑(χ.c ((t • x, t • y), t • w, t • z)) * ↑(χ.c ((t • y, t • x), t • w, t • z))) -/ ring
lemma HH_pos_anti {f} (s : f ∈ Sm _) (a : Anti f) : 0 ≤ HH E0 f f := by
  have t {B : PF (D X4)} (h : Cts fun f => B f f) : Cts fun f => tot B f f :=
    ((h.add ((h.pull Lt).pull Lu)).add (h.pull Lw)).add (((h.pull Lt).pull Lu).pull Lw)
  have r {B : PF (D X4)} (h : Cts fun f => B f f) : Cts fun f => tri B f f := (h.add (h.pull Lc)).add ((h.pull Lc).pull Lu)
  have k : Cts fun f => K0 f f := kin_cts _
  have k1 : Cts fun f => K1 f f := r (B := (K0.plus (K0.comp pu)).scale (1 / 6) (by norm_num)) ((k.add (k.pull Lu)).mul (1 / 6))
  have a1 : Cts fun f => A1 f f := Cts.sum (range 5) fun k => (nuc k).W.fst.fst.cts.mul (ZZ k)
  exact anti_cut (q := fun f => HH E0 f f) ((((t k1).add ((t (r (B := V4) P4.W.cts)).mul (1 / 2))).sub (t a1)).sub (W1.cts.mul E0)) s a
    fun g s a c => (HH_pos_cs s a c).1
lemma anti_sing {f} (s : f ∈ Sing) : Anti (f - pt f) := by constructor <;> simp [Sing.rel s]
lemma Inv.anti {B} (h : Inv B) {f} (s : f ∈ Sing) : B (f - pt f) (f - pt f) = 2 * B f f := by
  simp only [PF.sub_l, PF.sub_r, h.adj, pt_pt, h.perp s s]; /-> ⊢ B.f f f - 0 - (0 - B.f f f) = 2 * B.f f f -/ ring
lemma HH_pos {f} (s : f ∈ Sm _) (a : f ∈ Sing) : 0 ≤ HH E0 f f := by
  have := HH_pos_anti (f := f - pt f) (by smooth) (anti_sing a)
  --> this : 0 ≤ HH E0 (f - pt f) (f - pt f)
  rw [HH, HP_inv.anti a, A1_inv.tot.anti a, inv_NN.anti a] at this; rw [HH]; /-> this : 0 ≤ 2 * HP.f f f - 2 * (tot A1).f f f - E0 * (2 * NN.f f f)  ⊢ 0 ≤ HP.f f f - (tot A1).f f f - E0 * NN.f f f -/ linarith

lemma cs_YY {f : D X4} (h : HasCompactSupport f.f) : HasCompactSupport (YY f).f := by
  let C : Submodule ℝ (D X4) := ⟨⟨⟨{f | HasCompactSupport f.f}, fun a b => HasCompactSupport.add a b⟩, HasCompactSupport.zero⟩,
    fun c _ a => HasCompactSupport.mul_left (f := fun _ => (c : ℂ)) a⟩
  have p (L : X4 ≃L[ℝ] X4) {f} (a : f ∈ C) : pull L f ∈ C := HasCompactSupport.comp_homeomorph a L.toHomeomorph
  have t {f} (a : f ∈ C) : pt f ∈ C := p _ a
  have x {f} (a : f ∈ C) : px f ∈ C := p _ a
  have u {f} (a : f ∈ C) : pu f ∈ C := p _ a
  have w {f} (a : f ∈ C) : pw f ∈ C := p _ a
  change f ∈ C at h; change YY f ∈ C; clear_value C
  have s : sg4 f ∈ C := by rw [sg4_eq]; /-> ⊢ f + pt (pu f) + pw f + pt (pu (pw f)) ∈ C -/ exact add_mem (add_mem (add_mem h (t (u h))) (w h)) (t (u (w h)))
  rw [YY_eq]; /-> ⊢ (1 / 12) • (sg4 f + ca • (px (sg4 f) - pt (px (pt (sg4 f)))) - (1 / 2) • (pt (px (sg4 f)) + px (pt (sg4 f)))) ∈ C -/ exact C.smul_mem _ (sub_mem (add_mem s (C.smul_mem _ (sub_mem (x s) (t (x (t s)))))) (C.smul_mem _ (add_mem (t (x s)) (x (t s)))))
/-- The reduction to singlets. -/
theorem reduce (e : ℕ → D Space) {g lo hi lo' hi' η : ℝ} (g0 : 0 < g) (η0 : 0 < η) (l : lo' < lo) (u : hi < hi')
    (gap : ∀ f ∈ Sm _, Anti f → NoRef e f → g * NN f f ≤ HH E0 f f) (ne : ∃ f ∈ Sm _, f ∈ Sing ∧ 0 < NN f f)
    (h : ∀ f ∈ Sm X4, HasCompactSupport f.f → f ∈ Sing → 0 < NN f f → HH E0 f f ≤ η * NN f f → 8 - (4 * (NN).n (GG f f) / NN f f) ^ 2 ∈ Set.Icc lo hi) :
    Claim lo' ∧ ¬Claim hi' := by
  have ex : ∃ ψ, mol.IsState ψ := by
    obtain ⟨f, s, a, n⟩ := ne
    --> f : D X4;  s : f ∈ Sm X4;  a : f ∈ Sing;  n : 0 < NN.f f f
    by_contra k
    --> k : ¬∃ ψ, mol.IsState ψ  ⊢ False
    have := anti_cut (W1.cts.mul (-1)) (f := f - pt f) (by smooth) (anti_sing a) fun g s a c => by
      --> g0 : 0 < g✝;  gap : ∀ f ∈ Sm X4, Anti f → NoRef e f → g✝ * NN.f f f ≤ HH E0 f f;  g : D X4
      --> s : g ∈ Sm X4;  a : Anti g;  c : HasCompactSupport g.f  ⊢ 0 ≤ -1 * NN.f g g
      simp [not_not.1 (mt (HH_pos_cs s a c).2 k)]
    --> this : 0 ≤ -1 * NN.f (f - pt f) (f - pt f)
    rw [inv_NN.anti a] at this; /-> this : 0 ≤ -1 * (2 * NN.f f f) -/ linarith
  obtain ⟨τ, t0, t1, t2, t3⟩ : ∃ τ : ℝ, 0 < τ ∧ τ ≤ 1 / 2 ∧ 400 * τ ≤ lo - lo' ∧ 800 * τ ≤ hi' - hi :=
    ⟨min (1 / 2) (min ((lo - lo') / 400) ((hi' - hi) / 800)), by simp [l, u], min_le_left _ _,
      by linarith [min_le_right (1 / 2) (min ((lo - lo') / 400) ((hi' - hi) / 800)), min_le_left ((lo - lo') / 400) ((hi' - hi) / 800)],
      by linarith [min_le_right (1 / 2) (min ((lo - lo') / 400) ((hi' - hi) / 800)), min_le_right ((lo - lo') / 400) ((hi' - hi) / 800)]⟩
  obtain ⟨ε, e0, e1, e2⟩ : ∃ ε : ℝ, 0 < ε ∧ ε ≤ g * τ ^ 2 ∧ ε ≤ η / 2 := ⟨_, by positivity, min_le_left _ _, min_le_right _ _⟩
  have key (ψ) (s : mol.IsState ψ) (en : mol.energy ψ ≤ mol.groundEnergy + ε) : lo - 400 * τ ≤ unpaired ψ ∧ unpaired ψ ≤ hi + 400 * τ := by
    obtain ⟨f, sf, a, n, E, U, cs⟩ := state_lift s
    --> f : D X4;  sf : f ∈ Sm X4;  a : Anti f;  n : NN.f f f = 1
    --> E : mol.energy ψ = HH (-nuclearRepulsion nuclei) f f;  U : unpaired ψ = 8 - NN.f (gamma f) (gamma f)
    --> cs : HasCompactSupport f.f
    have en : HH E0 f f ≤ ε := by rw [E] at en; rw [HH, n] at en ⊢; rw [E0]; /-> en : HP.f f f - (tot A1).f f f - -nuclearRepulsion nuclei * 1 ≤ mol.groundEnergy + ε  ⊢ HP.f f f - (tot A1).f f f - (mol.groundEnergy - nuclearRepulsion nuclei) * 1 ≤ ε -/ linarith
    have y := YY_sing f; have sy := sm_YY sf
    --> y : YY f ∈ Sing;  sy : YY f ∈ Sm X4
    have sp {B} (h : Inv B) : B (f - (YY f - pt (YY f))) (f - (YY f - pt (YY f))) = B f f - 2 * B (YY f) (YY f) := by
      have : B f (YY f - pt (YY f)) = 2 * B (YY f) (YY f) := by rw [PF.sub_r, ← (h.adj _ _).1, a.1, PF.smul_l, h.Y f y]; /-> ⊢ B.f f (YY f) - -1 * B.f f (YY f) = 2 * B.f f (YY f) -/ ring
      have b := h.anti y
      --> b : B.f (YY f - pt (YY f)) (YY f - pt (YY f)) = 2 * B.f (YY f) (YY f)
      generalize YY f - pt (YY f) = z at *; simp only [PF.sub_l, PF.sub_r, B.symm z f]; /-> z : D X4;  this : B.f f z = 2 * B.f (YY f) (YY f);  b : B.f z z = 2 * B.f (YY f) (YY f)  ⊢ B.f f f - B.f f z - (B.f f z - B.f z z) = B.f f f - 2 * B.f (YY f) (YY f) -/ linarith
    have nr : NoRef e (f - (YY f - pt (YY f))) := fun p hp q hq r hr s hs => by
      --> p : ℕ;  hp : p < 2;  q : ℕ;  hq : q < 2;  r : ℕ;  hr : r < 2;  s : ℕ;  hs : s < 2
      --> ⊢ cf e (f - (YY f - pt (YY f))) p q r s = 0
      have a1 (p q r s) := congrArg (cf e · p q r s) a.1
      --> a1 : ∀ (p q r s : ℕ), cf e (pt f) p q r s = cf e (-1 • f) p q r s
      have a2 (p q r s) := congrArg (cf e · p q r s) a.2
      --> a2 : ∀ (p q r s : ℕ), cf e (pu f) p q r s = cf e (-1 • f) p q r s
      simp only [cf_pt, cf_pu, cf_smul] at a1 a2; push_cast at a1 a2
      --> a1 : ∀ (p q r s : ℕ), cf e f q p r s = -1 * cf e f p q r s
      --> a2 : ∀ (p q r s : ℕ), cf e f p q s r = -1 * cf e f p q r s
      have z1 (p r s) : cf e f p p r s = 0 := by linear_combination a1 p p r s / 2
      have z2 (p q r) : cf e f p q r r = 0 := by linear_combination a2 p q r r / 2
      simp only [YY_eq, sg4_eq, cf_pt, cf_pu, cf_px, cf_pw, cf_add, cf_sub, cf_smul]; push_cast
      interval_cases p <;> interval_cases q <;> interval_cases r <;> interval_cases s <;> simp only [z1, z2, a1 0 1, a2 _ _ 0 1] <;> ring
    have g1 := gap (f - (YY f - pt (YY f))) (by smooth) ⟨by rw [map_sub, a.1, (anti_sing y).1]; module, by rw [map_sub, a.2, (anti_sing y).2]; module⟩ nr
    --> g1 : g * NN.f (f - (YY f - pt (YY f))) (f - (YY f - pt (YY f))) ≤ HH E0 (f - (YY f - pt (YY f))) (f - (YY f - pt (YY f)))
    have n1 := sp inv_NN
    --> n1 : NN.f (f - (YY f - pt (YY f))) (f - (YY f - pt (YY f))) = NN.f f f - 2 * NN.f (YY f) (YY f)
    rw [show HH E0 (f - (YY f - pt (YY f))) (f - (YY f - pt (YY f))) = HH E0 f f - 2 * HH E0 (YY f) (YY f) by
      simp only [HH, sp HP_inv, sp A1_inv.tot, sp inv_NN]; ring] at g1
    --> g1 : g * NN.f (f - (YY f - pt (YY f))) (f - (YY f - pt (YY f))) ≤ HH E0 f f - 2 * HH E0 (YY f) (YY f)
    have p := HH_pos sy y
    --> p : 0 ≤ HH E0 (YY f) (YY f)
    replace cs := cs_YY cs
    --> cs : HasCompactSupport (YY f).f
    clear sp nr; generalize YY f = w at *
    --> w : D X4;  y : w ∈ Sing;  sy : w ∈ Sm X4
    --> g1 : g * NN.f (f - (w - pt w)) (f - (w - pt w)) ≤ HH E0 f f - 2 * HH E0 w w
    --> n1 : NN.f (f - (w - pt w)) (f - (w - pt w)) = NN.f f f - 2 * NN.f w w;  p : 0 ≤ HH E0 w w
    --> cs : HasCompactSupport w.f
    obtain ⟨z, rfl⟩ : ∃ z, f = w - pt w + z := ⟨f - (w - pt w), by abel⟩
    rw [add_sub_cancel_left] at g1 n1; rw [n] at n1
    --> g1 : g * NN.f z z ≤ HH E0 (w - pt w + z) (w - pt w + z) - 2 * HH E0 w w
    --> n1 : NN.f z z = 1 - 2 * NN.f w w
    have z0 := (NN).pos z
    --> z0 : 0 ≤ NN.f z z
    have z1 : NN z z ≤ τ ^ 2 := le_of_mul_le_mul_left (by linarith) g0
    have z2 := (NN).n_le t0.le z1
    --> z2 : NN.n z ≤ τ
    have w0 : 1 / 4 ≤ NN w w := by nlinarith
    have m := h w sy cs y (by linarith) (by nlinarith)
    --> m : 8 - (4 * NN.n (GG w w) / NN.f w w) ^ 2 ∈ Set.Icc lo hi
    have near (v : D X4) (hv : NN v v = NN z z) : (NN).n (GG (w - pt w + v) (w - pt w + v) - (2 : ℝ) • GG w w) ≤ 3 * τ := by
      have : (NN).n (w - pt w) ≤ 1 := PF.n_le _ zero_le_one (by rw [inv_NN.anti y]; /-> ⊢ 2 * NN.f w w ≤ 1 ^ 2 -/ linarith)
      rw [← GG_sing y]; refine (GG_near _ _).trans ?_
      --> ⊢ NN.n v * (2 * NN.n (w - pt w) + NN.n v) ≤ 3 * τ
      rw [show (NN).n v = (NN).n z by simp only [PF.n, hv]]; /-> ⊢ NN.n z * (2 * NN.n (w - pt w) + NN.n z) ≤ 3 * τ -/ nlinarith [(NN).n0 z]
    have d : (NN).n (gamma (w - pt w + z) - (8 : ℝ) • GG w w) ≤ 12 * τ := by
      convert PF.n_add _ (PF.n_add _ (PF.n_add _ (near z rfl) (near (pt (pu z)) (by rw [inv_NN.t, inv_NN.u]))) (near (pw z) (inv_NN.w _ _)))
        (near (pt (pu (pw z))) (by rw [inv_NN.t, inv_NN.u, inv_NN.w])) using 1
      --> ⊢ … = NN.n (GG (w - pt w + z) (w - pt w + z) - 2 • GG w w + (GG (w - pt w + pt (pu z)) (w - pt w + pt (pu z)) - 2 • GG w w) + (GG (w - pt w + pw z) (w - pt w + pw z) - 2 • GG w w) + (GG (w - pt w + pt (pu (pw z))) (w - pt w + pt (pu (pw z))) - 2 • GG w w))
      · congr 1; simp only [gamma, map_add, map_sub, Sing.rel y, pt_pt]; /-> ⊢ GG (w - pt w + z) (w - pt w + z) + … + … + … - 8 • GG w w = GG (w - pt w + z) (w - pt w + z) - 2 • GG w w + (GG (w - pt w + pt (pu z)) (w - pt w + pt (pu z)) - 2 • GG w w) + (GG (w - pt w + pw z) (w - pt w + pw z) - 2 • GG w w) + (GG (w - pt w + pt (pu (pw z))) (w - pt w + pt (pu (pw z))) - 2 • GG w w) -/ module
      --> ⊢ 12 * τ = 3 * τ + 3 * τ + 3 * τ + 3 * τ
      · ring
    rw [U, ← PF.n_sq]; generalize gamma (w - pt w + z) = γ at *
    --> γ : D X2;  U : unpaired ψ = 8 - NN.f γ γ;  d : NN.n (γ - 8 • GG w w) ≤ 12 * τ
    --> ⊢ lo - 400 * τ ≤ 8 - NN.n γ ^ 2 ∧ 8 - NN.n γ ^ 2 ≤ hi + 400 * τ
    have d1 := PF.n_add _ d ((NN).n_smul 8 (GG w w)).le
    --> d1 : NN.n (γ - 8 • GG w w + 8 • GG w w) ≤ 12 * τ + |8| * NN.n (GG w w)
    have d2 := PF.n_sub _ (le_refl ((NN).n γ)) d
    --> d2 : NN.n (γ - (γ - 8 • GG w w)) ≤ NN.n γ + 12 * τ
    rw [sub_add_cancel] at d1; rw [sub_sub_cancel, PF.n_smul] at d2; norm_num at d1 d2
    --> d1 : NN.n γ ≤ 12 * τ + 8 * NN.n (GG w w);  d2 : 8 * NN.n (GG w w) ≤ NN.n γ + 12 * τ
    have b : (NN).n (GG w w) ≤ NN w w := (Gam_le _ _).trans_eq (by rw [n_asc, ← sq, PF.n_sq])
    have b0 := (NN).n0 (GG w w); have c0 := (NN).n0 γ
    --> b0 : 0 ≤ NN.n (GG w w);  c0 : 0 ≤ NN.n γ
    have x0 : 0 ≤ 4 * (NN).n (GG w w) / NN w w := by positivity
    have x1 : 4 * (NN).n (GG w w) / NN w w ≤ 4 := by rw [div_le_iff₀ (by linarith)]; /-> ⊢ 4 * NN.n (GG w w) ≤ 4 * NN.f w w -/ linarith
    have x2 : 4 * (NN).n (GG w w) / NN w w * NN w w = 4 * (NN).n (GG w w) := by field_simp
    generalize 4 * (NN).n (GG w w) / NN w w = x at *; generalize (NN).n γ = c at *
    --> x : ℝ;  m : 8 - x ^ 2 ∈ Set.Icc lo hi;  x0 : 0 ≤ x;  x1 : x ≤ 4
    --> x2 : x * NN.f w w = 4 * NN.n (GG w w);  c : ℝ;  d1 : c ≤ 12 * τ + 8 * NN.n (GG w w)
    --> d2 : 8 * NN.n (GG w w) ≤ c + 12 * τ;  c0 : 0 ≤ c
    --> ⊢ lo - 400 * τ ≤ 8 - c ^ 2 ∧ 8 - c ^ 2 ≤ hi + 400 * τ
    have k : 0 ≤ x * NN z z ∧ x * NN z z ≤ 4 * τ := ⟨by positivity, mul_le_mul x1 (by nlinarith only [z1, t0, t1]) z0 (by norm_num)⟩
    rw [n1] at k
    --> k : 0 ≤ x * (1 - 2 * NN.f w w) ∧ x * (1 - 2 * NN.f w w) ≤ 4 * τ
    have k1 : c - x ≤ 16 * τ := by linarith only [k.1, x2, d1, t0]
    have k2 : x - c ≤ 16 * τ := by linarith only [k.2, x2, d2]
    constructor <;> nlinarith only [m.1, m.2, k1, k2, x0, x1, c0, t0, t1]
  have mem : lo - 400 * τ ∈ {a | ∃ ε > 0, ∀ ψ, mol.IsState ψ → mol.energy ψ ≤ mol.groundEnergy + ε → a ≤ unpaired ψ} :=
    ⟨ε, e0, fun ψ a b => (key ψ a b).1⟩
  have ub : ∀ a ∈ {a | ∃ ε > 0, ∀ ψ, mol.IsState ψ → mol.energy ψ ≤ mol.groundEnergy + ε → a ≤ unpaired ψ}, a ≤ hi + 400 * τ := by
    rintro a ⟨δ, d0, k⟩
    --> a δ : ℝ;  d0 : δ > 0
    --> k : ∀ (ψ : (Fin 4 → Space) → ℝ), mol.IsState ψ → mol.energy ψ ≤ mol.groundEnergy + δ → a ≤ unpaired ψ
    obtain ⟨_, ⟨ψ, s, rfl⟩, lt⟩ := exists_lt_of_csInf_lt (Set.Nonempty.image mol.energy (s := {ψ | mol.IsState ψ}) ex) (lt_add_of_pos_right _ (lt_min d0 e0))
    --> ψ : (Fin 4 → Space) → ℝ;  s : ψ ∈ {ψ | mol.IsState ψ}
    --> lt : mol.energy ψ < sInf (mol.energy '' {ψ | mol.IsState ψ}) + min δ ε
    rw [← Particles.groundEnergy] at lt
    --> lt : mol.energy ψ < mol.groundEnergy + min δ ε
    exact (k ψ s (by linarith [min_le_left δ ε])).trans (key ψ s (by linarith [min_le_right δ ε])).2
  have a : _ ≤ quantity := le_csSup ⟨_, ub⟩ mem
  --> a : lo - 400 * τ ≤ quantity
  have b : quantity ≤ _ := csSup_le ⟨_, mem⟩ ub
  --> b : quantity ≤ hi + 400 * τ
  exact ⟨by unfold Claim; linarith, by unfold Claim; /-> ⊢ ¬hi' ≤ quantity -/ linarith⟩
end QC
end

open MeasureTheory
noncomputable section
open Finset ComplexConjugate
set_option autoImplicit false
namespace QC
open Numerics Real
abbrev Mat := ℕ → ℕ → ℝ
abbrev Ten := ℕ → ℕ → ℕ → ℕ → ℝ
notation "𝓜" => Finset.range NN0
lemma sum_half {n : ℕ} (f : ℕ → ℕ → ℝ) (h : ∀ i j, f i j = f j i) :
    ∑ i ∈ range n, ∑ j ∈ range n, f i j = ∑ i ∈ range n, (f i i + 2 * ∑ j ∈ range i, f i j) := by
  induction n with
  | zero => simp
  | succ n ih => rw [sum_range_succ _ n, sum_range_succ (fun i => f i i + _), ← ih]; simp only [sum_range_succ, sum_add_distrib, h _ n]; ring
lemma sum_half' {n : ℕ} (f : ℕ → ℕ → ℝ) (h : ∀ i j, f i j = f j i) :
    ∑ i ∈ range n, ∑ j ∈ range n, f i j = ∑ i ∈ range n, ∑ j ∈ range n, if i < j then 0 else (if j < i then 2 else 1) * f i j := by
  have : ∑ i ∈ range n, ∑ j ∈ range n, (f i j + f i j) = ∑ i ∈ range n, ∑ j ∈ range n,
      ((if i < j then 0 else (if j < i then 2 else 1) * f i j) + if j < i then 0 else (if i < j then 2 else 1) * f j i) := by
    congr! 2 with i _ j; rw [h j i]; /-> i : ℕ;  a✝¹ : i ∈ range n;  j : ℕ;  a✝ : j ∈ range n  ⊢ f i j + f i j = … + if j < i then 0 else (if i < j then 2 else 1) * f i j -/ split_ifs <;> first | omega | ring
  simp only [sum_add_distrib] at this; nth_rw 4 [sum_comm] at this; /-> this : ∑ x ∈ range n, ∑ x_1 ∈ range n, f x x_1 + ∑ x ∈ range n, ∑ x_1 ∈ range n, f x x_1 = (∑ x ∈ range n, ∑ x_1 ∈ range n, if x < x_1 then 0 else (if x_1 < x then 2 else 1) * f x x_1) + ∑ y ∈ range n, ∑ x ∈ range n, if y < x then 0 else (if x < y then 2 else 1) * f y x -/ linarith
lemma sum_two {M : Type*} [AddCommMonoid M] (n : ℕ) (f : ℕ → M) : ∑ k ∈ range (2 * n), f k = ∑ k ∈ range n, (f (2 * k) + f (2 * k + 1)) := …  -- left out, as it's much like another proof
lemma ite_mul_self (a b : ℝ) [Decidable (a = 0)] : (if a = 0 then 0 else a * b) = a * b := by split_ifs with h <;> simp [h]
def dot (A B : Mat) := ∑ p ∈ 𝓜, ∑ q ∈ 𝓜, A p q * B p q
lemma dot_comm (A B) : dot A B = dot B A := by simp only [dot, mul_comm]
def mm (M B : Mat) : Mat := fun p q => ∑ r ∈ 𝓜, M p r * B r q
def trn (B : Mat) : Mat := fun p q => B q p
def emb2 : Mat →ₗ[ℝ] D X2 := ⟨⟨fun B => ∑ p ∈ 𝓜, ∑ q ∈ 𝓜, B p q • (mo p ⊠ mo q), by simp [add_smul, sum_add_distrib]⟩, by simp [mul_smul, smul_sum]⟩
lemma emb2_eq (B) : emb2 B = ∑ p ∈ 𝓜, ∑ q ∈ 𝓜, B p q • (mo p ⊠ mo q) := rfl
lemma emb2_congr {A B : Mat} (h : ∀ p < NN0, ∀ q < NN0, A p q = B p q) : emb2 A = emb2 B :=
  sum_lt fun p a => sum_lt fun q b => by rw [h p a q b]
lemma sw_emb2 (B) : sw (emb2 B) = emb2 (trn B) := by simp only [emb2_eq, map_sum, map_smul, sw_tens]; /-> ⊢ ∑ x ∈ 𝓜, ∑ x_1 ∈ 𝓜, B x x_1 • mo x_1 ⊠ mo x = ∑ p ∈ 𝓜, ∑ q ∈ 𝓜, trn B p q • mo p ⊠ mo q -/ exact sum_comm
def S4 {M : Type*} [AddCommMonoid M] (f : ℕ → ℕ → ℕ → ℕ → M) := ∑ p ∈ 𝓜, ∑ q ∈ 𝓜, ∑ r ∈ 𝓜, ∑ s ∈ 𝓜, f p q r s
section
variable {M : Type*} [AddCommMonoid M] (f : ℕ → ℕ → ℕ → ℕ → M)
lemma S4_t : S4 f = S4 fun p q r s => f q p r s := sum_comm
lemma S4_x : S4 f = S4 fun p q r s => f p r q s := sum_lt fun _ _ => sum_comm
lemma S4_u : S4 f = S4 fun p q r s => f p q s r := sum_lt fun _ _ => sum_lt fun _ _ => sum_comm
lemma S4_w : S4 f = S4 fun p q r s => f r s p q := (S4_x _).trans ((S4_t _).trans ((S4_u _).trans (S4_x _)))
lemma S4_congr {f g : ℕ → ℕ → ℕ → ℕ → M} (h : ∀ p < NN0, ∀ q < NN0, ∀ r < NN0, ∀ s < NN0, f p q r s = g p q r s) : S4 f = S4 g :=
  sum_lt fun p a => sum_lt fun q b => sum_lt fun r c => sum_lt fun s d => h p a q b r c s d
lemma S4_add (g) : S4 (fun p q r s => f p q r s + g p q r s) = S4 f + S4 g := by simp only [S4, sum_add_distrib]
end
lemma S4_mul (a : ℝ) (f : Ten) : S4 (fun p q r s => a * f p q r s) = a * S4 f := by simp only [S4, mul_sum]
def emb4 : Ten →ₗ[ℝ] D X4 := ⟨⟨fun t => S4 fun p q r s => t p q r s • (mo p ⊠ mo q ⊠ (mo r ⊠ mo s)), by simp [add_smul, S4_add]⟩,
  by simp [mul_smul, smul_sum, S4]⟩
lemma emb4_eq (t) : emb4 t = S4 fun p q r s => t p q r s • (mo p ⊠ mo q ⊠ (mo r ⊠ mo s)) := rfl
lemma emb4_congr {t u : Ten} (h : ∀ p < NN0, ∀ q < NN0, ∀ r < NN0, ∀ s < NN0, t p q r s = u p q r s) : emb4 t = emb4 u :=
  S4_congr fun p a q b r c s d => by rw [h p a q b r c s d]
lemma pt_emb4 (t) : pt (emb4 t) = emb4 fun p q r s => t q p r s := by
  rw [emb4_eq, S4_t]; /-> ⊢ pt (S4 fun p q r s => t q p r s • mo q ⊠ mo p ⊠ (mo r ⊠ mo s)) = emb4 fun p q r s => t q p r s -/ simp only [emb4_eq, S4, map_sum, map_smul, pt_tens, sw_tens]
lemma px_emb4 (t) : px (emb4 t) = emb4 fun p q r s => t p r q s := by
  rw [emb4_eq, S4_x]; /-> ⊢ px (S4 fun p q r s => t p r q s • mo p ⊠ mo r ⊠ (mo q ⊠ mo s)) = emb4 fun p q r s => t p r q s -/ simp only [emb4_eq, S4, map_sum, map_smul, px_tens]
lemma pu_emb4 (t) : pu (emb4 t) = emb4 fun p q r s => t p q s r := by
  rw [emb4_eq, S4_u]; /-> ⊢ pu (S4 fun p q r s => t p q s r • mo p ⊠ mo q ⊠ (mo s ⊠ mo r)) = emb4 fun p q r s => t p q s r -/ simp only [emb4_eq, S4, map_sum, map_smul, pu_tens, sw_tens]
lemma pw_emb4 (t) : pw (emb4 t) = emb4 fun p q r s => t r s p q := by
  rw [emb4_eq, S4_w]; /-> ⊢ pw (S4 fun p q r s => t r s p q • mo r ⊠ mo s ⊠ (mo p ⊠ mo q)) = emb4 fun p q r s => t r s p q -/ simp only [emb4_eq, S4, map_sum, map_smul, pw_tens]
lemma emb4_col (t) : emb4 t = ∑ r ∈ 𝓜, ∑ s ∈ 𝓜, emb2 (t · · r s) ⊠ (mo r ⊠ mo s) := by
  rw [emb4_eq, S4_w]; /-> ⊢ (S4 fun p q r s => t r s p q • mo r ⊠ mo s ⊠ (mo p ⊠ mo q)) = … -/ simp only [S4, emb2_eq, sum_tens, smul_tens]
lemma emb_tens (A B) : emb2 A ⊠ emb2 B = emb4 fun p q r s => A p q * B r s := by
  simp only [emb2_eq A, sum_tens, smul_tens]; /-> ⊢ ∑ x ∈ 𝓜, ∑ x_1 ∈ 𝓜, A x x_1 • mo x ⊠ mo x_1 ⊠ emb2 B = emb4 fun p q r s => A p q * B r s -/ simp only [emb2_eq, emb4_eq, S4, tens_sum, tens_smul, smul_sum, mul_smul]
def t4 (t : Ten) : Ten := fun p q r s => t p q r s + t q p s r + t r s p q + t s r q p
def tY (t : Ten) : Ten := fun p q r s => (t4 t p q r s + ca * (t4 t p r q s - t4 t r q p s) - (t4 t q r p s + t4 t r p q s) / 2) / 12
lemma YY_emb4 (t) : YY (emb4 t) = emb4 (tY t) := by
  have : sg4 (emb4 t) = emb4 (t4 t) := by simp only [sg4_eq, pt_emb4, pu_emb4, pw_emb4, ← map_add]; /-> ⊢ emb4 (((t + fun p q r s => t q p s r) + fun p q r s => t r s p q) + fun p q r s => t s r q p) = emb4 (t4 t) -/ rfl
  simp only [YY_eq, this, pt_emb4, px_emb4, ← map_add, ← map_sub, ← map_smul]; congr 1; ext p q r s; simp [tY]; /-> p q r s : ℕ  ⊢ 12⁻¹ * (t4 t p q r s + ca * (t4 t p r q s - t4 t r q p s) - (2⁻¹ * t4 t q r p s + 2⁻¹ * t4 t r p q s)) = (t4 t p q r s + ca * (t4 t p r q s - t4 t r q p s) - (t4 t q r p s + t4 t r p q s) / 2) / 12 -/ ring
/-- The coefficients of a pair function on the products of orbitals. -/
def Co (f : D X2) (B : Mat) := ∀ p < NN0, ∀ q < NN0, IP (mo p ⊠ mo q) f = B p q
lemma ip_emb2 (W : Wt X2) {f} {B : Mat} (h : ∀ p < NN0, ∀ q < NN0, W.ip (mo p ⊠ mo q) f = B p q) (A) : W.ip (emb2 A) f = dot A B := by
  simp only [emb2_eq, dot, Wt.ip_sum_l, Wt.ip_smul_l]; push_cast; /-> ⊢ ∑ x ∈ 𝓜, ∑ x_1 ∈ 𝓜, ↑(A x x_1) * W.ip (mo x ⊠ mo x_1) f = ∑ x ∈ 𝓜, ∑ x_1 ∈ 𝓜, ↑(A x x_1) * ↑(B x x_1) -/ exact sum_lt fun p a => sum_lt fun q b => by rw [h p a q b]
lemma Co.ip {f B} (h : Co f B) (A) : IP (emb2 A) f = dot A B := ip_emb2 W1 h A
lemma Co.ip' {f B} (h : Co f B) (A) : IP f (emb2 A) = dot A B := by rw [← Wt.ip_conj, h.ip, Complex.conj_ofReal]
lemma Co.nn {f B} (h : Co f B) (A) : NN (emb2 A) f = dot A B := W1.pf_of (h.ip A)
lemma Co.nn' {f B} (h : Co f B) (A) : NN f (emb2 A) = dot A B := W1.pf_of (h.ip' A)
@[simp] lemma dot_zero (A) : dot A 0 = 0 := by simp [dot]
lemma Co.perp {w} (h : Co w 0) (f t) : NN (w ⊠ f) (emb4 t) = 0 := by simp [emb4_col, Wt.pf_ip, IP_tens, h.ip']
lemma Co.perp' {w} (h : Co w 0) (f t) : NN (f ⊠ w) (emb4 t) = 0 := by rw [← inv_NN.w, pw_tens, pw_emb4, h.perp]
lemma form_emb2 (B : PF (D X2)) (M : Mat) (h : ∀ p < NN0, ∀ q < NN0, ∀ r < NN0, ∀ s < NN0, B (mo p ⊠ mo q) (mo r ⊠ mo s) = M p r * dl q s) (A C) :
    B (emb2 A) (emb2 C) = dot A (mm M C) := by
  simp only [emb2_eq A, PF.sum_l, PF.smul_l]; simp only [emb2_eq, PF.sum_r, PF.smul_r]
  --> ⊢ ∑ x ∈ 𝓜, ∑ x_1 ∈ 𝓜, A x x_1 * ∑ x_2 ∈ 𝓜, ∑ x_3 ∈ 𝓜, C x_2 x_3 * B.f (mo x ⊠ mo x_1) (mo x_2 ⊠ mo x_3) = dot A (mm M C)
  refine sum_lt fun p a => sum_lt fun q b => congrArg _ (sum_lt fun r c => ?_)
  --> p : ℕ;  a : p < NN0;  q : ℕ;  b : q < NN0;  r : ℕ;  c : r < NN0
  --> ⊢ ∑ x ∈ 𝓜, C r x * B.f (mo p ⊠ mo q) (mo r ⊠ mo x) = M p r * C r q
  rw [← sum_dl' b fun s => M p r * C r s]; /-> ⊢ ∑ x ∈ 𝓜, C r x * B.f (mo p ⊠ mo q) (mo r ⊠ mo x) = ∑ j ∈ 𝓜, M p r * C r j * dl q j -/ exact sum_lt fun s d => by rw [h p a q b r c s d]; /-> s : ℕ;  d : s < NN0  ⊢ C r s * (M p r * dl q s) = M p r * C r s * dl q s -/ ring
lemma Tb_eq {f g} (h : f ∈ Sm _) (k : g ∈ Sm _) : Tb f g = Ta (sw f) (sw g) := by
  rw [Ta, sw, kin_pull _ (by exact Measure.measurePreserving_swap) _ h k, Tb]; /-> ⊢ (kin fun x => (0, x)).f f g = (kin fun x => (ContinuousLinearEquiv.prodComm ℝ Space Space) (x, 0)).f f g -/ simp
lemma T2_ap {f g} (h : f ∈ Sm _) (k : g ∈ Sm _) : T2 f g = Ta f g + Ta (sw f) (sw g) := by rw [← Tb_eq h k]; /-> ⊢ T2.f f g = Ta.f f g + Tb.f f g -/ rfl
lemma lift_var {E F : Type*} [NormedAddCommGroup E] [NormedSpace ℝ E] [NormedAddCommGroup F] [NormedSpace ℝ F]
    [MeasureSpace E] [FiniteDimensional ℝ E] [BorelSpace E] [(volume : Measure E).IsAddHaarMeasure]
    [MeasureSpace F] [FiniteDimensional ℝ F] [BorelSpace F] [(volume : Measure F).IsAddHaarMeasure]
    (W : Wt (E × F)) (V : F → Wt E) (h : ∀ x y, (V y).w x = W.w (x, y)) (f : D (E × F)) :
    Lift (fun y => (V y).pf (sl f y) (sl f y)) (W.pf f f) := by
  simp only [Wt.pf_int, h]; /-> ⊢ Lift (fun y => ∫ (x : E), W.w (x, y) * PF.cx.f ((sl f y).f x) ((sl f y).f x)) (∫ (x : E × F), W.w x * PF.cx.f (f.f x) (f.f x)) -/ exact ⟨(W.int_cx f f).integral_prod_right, (integral_prod_symm _ (W.int_cx f f)).symm⟩
lemma kato1 {u} (h : u ∈ Sm _) (c) : (cou c).pf u u ≤ T1 u u / 4 + 2 * NN u u := by linarith [kato h c (l := 4) (by norm_num)]
lemma kato2 (W : Wt X2) (c : Space → Space) (e : ∀ x y, (cou (c y)).w x = W.w (x, y)) {u} (h : u ∈ Sm _) : W.pf u u ≤ Ta u u / 4 + 2 * NN u u := by
  have := (lift_var W _ e u).le (((kin_lift (fun x => x) h).mul (1 / 4)).add ((W1.lift_sl u u).mul 2)) fun y => by
    --> y : Space
    --> ⊢ (cou (c y)).pf.f (sl u y) (sl u y) ≤ 1 / 4 * (kin fun x => x).f (sl u y) (sl u y) + 2 * NN.f (sl u y) (sl u y)
    have := kato1 (sm_sl h y).1 (c y); rw [T1] at this; /-> this : (cou (c y)).pf.f (sl u y) (sl u y) ≤ (kin fun x => x).f (sl u y) (sl u y) / 4 + 2 * NN.f (sl u y) (sl u y) -/ linarith
  --> this : W.pf.f u u ≤ 1 / 4 * (kin fun x => (x, 0)).f u u + 2 * W1.fst.pf.f u u
  rw [W1_fst] at this; rw [Ta]; /-> this : W.pf.f u u ≤ 1 / 4 * (kin fun x => (x, 0)).f u u + 2 * NN.f u u  ⊢ W.pf.f u u ≤ (kin fun x => (x, 0)).f u u / 4 + 2 * NN.f u u -/ linarith
lemma kato_ee {u} (h : u ∈ Sm _) : Pee.W.pf u u ≤ Ta u u / 4 + 2 * NN u u := kato2 _ id (fun x y => by rw [Pee.hW, cou_w]; rfl) h
lemma lift2 {f} (h : f ∈ Sm _) : Lift (fun y => Ta (sl f y) (sl f y)) (K1 f f) := by rw [K1_eq h h, K0, Ta]; /-> ⊢ Lift (fun y => (kin fun x => (x, 0)).f (sl f y) (sl f y)) ((kin fun x => ((x, 0), 0)).f f f) -/ exact kin_lift (fun x => (x, 0)) h
lemma kato4 {f} (h : f ∈ Sm _) : V4 f f ≤ K1 f f / 4 + 2 * NN f f := by
  have := (Pee.W.lift_sl f f).le (((lift2 h).mul (1 / 4)).add ((W1.lift_sl f f).mul 2)) fun y => by linarith [kato_ee (sm_sl h y).1]
  --> this : Pee.W.fst.pf.f f f ≤ 1 / 4 * K1.f f f + 2 * W1.fst.pf.f f f
  rw [W1_fst] at this; /-> this : Pee.W.fst.pf.f f f ≤ 1 / 4 * K1.f f f + 2 * NN.f f f -/ exact this.trans (by linarith)
lemma K1_tens {f g v w : D X2} (a : f ∈ Sm _) (b : g ∈ Sm _) (c : v ∈ Sm _) (d : w ∈ Sm _) {r : ℝ} (e : IP v w = r) :
    K1 (f ⊠ v) (g ⊠ w) = Ta f g * r := by rw [K1_eq (sm_tens a c).1 (sm_tens b d).1, K0, Ta]; /-> ⊢ (kin fun x => ((x, 0), 0)).f (f ⊠ v) (g ⊠ w) = (kin fun x => (x, 0)).f f g * r -/ exact kin_tens (fun x => (x, 0)) a b c d e
lemma V4_tens (f g : D X2) {v w : D X2} {r : ℝ} (e : IP v w = r) : V4 (f ⊠ v) (g ⊠ w) = Pee.W.pf f g * r := Pee.W.pf_tens f g e
lemma NN_tens (f g : D X2) {v w : D X2} {r : ℝ} (e : IP v w = r) : NN (f ⊠ v) (g ⊠ w) = NN f g * r := W1.pf_tens f g e
lemma V4_cross (A B : D X2) : Lift (fun y : X2 => (cou y.1).fst.pf A A * PF.cx (B y) (B y)) (V4 (px (A ⊠ B)) (px (A ⊠ B))) := by
  have := lift_var (P4.W.comp Lc Lc_mp) (fun y : X2 => (cou y.1).fst) (fun x y => by rw [Wt.comp_w, P4.hW, Wt.fst_w, cou_w]; rfl) (A ⊠ B)
  --> this : Lift (fun y => (cou y.1).fst.pf.f (sl (A ⊠ B) y) (sl (A ⊠ B) y)) ((P4.W.comp Lc Lc_mp).pf.f (A ⊠ B) (A ⊠ B))
  rw [V4, Wt.pf_ip, px, Wt.ip_pull (P4.W.comp Lc Lc_mp) P4.W Lc Lc_mp fun x => by simp, ← Wt.pf_ip]
  --> ⊢ Lift (fun y => (cou y.1).fst.pf.f A A * PF.cx.f (B.f y) (B.f y)) ((P4.W.comp Lc Lc_mp).pf.f (A ⊠ B) (A ⊠ B))
  convert this using 2 with y
  --> y : X2
  --> ⊢ (cou y.1).fst.pf.f A A * PF.cx.f (B.f y) (B.f y) = (cou y.1).fst.pf.f (sl (A ⊠ B) y) (sl (A ⊠ B) y)
  rw [show sl (A ⊠ B) y = cmul (B y) A by ext; simp [mul_comm], Wt.pf_ip _ (cmul _ _), Wt.ip_cmul_l, Wt.ip_cmul_r, Wt.ip_self, ← mul_assoc,
    Complex.re_mul_ofReal, mul_comm]; /-> ⊢ PF.cx.f (B.f y) (B.f y) * (cou y.1).fst.pf.f A A = ((starRingEnd ℂ) (B.f y) * B.f y).re * (cou y.1).fst.pf.f A A -/ rfl
lemma px_mir (A B : D X2) : px (A ⊠ B) = pt (pu (px (B ⊠ A))) := ext4 (by intros; /-> a✝ b✝ c✝ d✝ : Space  ⊢ (px (A ⊠ B)).f ((a✝, b✝), c✝, d✝) = (pt (pu (px (B ⊠ A)))).f ((a✝, b✝), c✝, d✝) -/ simp [mul_comm])
lemma V4_n_t (f) : V4.n (pt f) = V4.n f := by simp only [PF.n, V4_t]
lemma V4_n_u (f) : V4.n (pu f) = V4.n f := by simp only [PF.n, V4_u]
lemma cross_kato {A : D X2} (h : A ∈ Sm _) (B) : V4.n (px (A ⊠ B)) ≤ √(Ta A A / 4 + 2 * NN A A) * (NN).n B := by
  rw [PF.n, PF.n, ← sqrt_mul' _ (PF.pos _ _)]
  --> ⊢ √(V4.f (px (A ⊠ B)) (px (A ⊠ B))) ≤ √((Ta.f A A / 4 + 2 * NN.f A A) * NN.f B B)
  exact sqrt_le_sqrt ((V4_cross A B).le ((NN_lift B B).mul _) fun y => mul_le_mul_of_nonneg_right (kato2 _ (fun _ => y.1) (fun _ _ => rfl) h) (PF.pos _ _))
def fr (M : Mat) (f g : D X4) := ∑ p ∈ 𝓜, ∑ q ∈ 𝓜, M p q * NN (c1 (mo q) f) (c1 (mo p) g)
lemma fr_add (M f f' g) : fr M (f + f') g = fr M f g + fr M f' g := by simp only [fr, map_add, PF.add_l, mul_add, sum_add_distrib]
lemma fr_smul (M) (a : ℝ) (f g) : fr M (a • f) g = a * fr M f g := by simp only [fr, map_smul, PF.smul_l, mul_sum, mul_left_comm]
lemma fr_sum (M) (s : Finset ℕ) (f : ℕ → D X4) (g) : fr M (∑ i ∈ s, f i) g = ∑ i ∈ s, fr M (f i) g := by
  induction s using Finset.induction with
  --> ⊢ fr M (∑ i ∈ ∅, f i) g = ∑ i ∈ ∅, fr M (f i) g
  | empty => simp [fr]
  --> a : ℕ;  h : a ∉ s;  ih : fr M (∑ i ∈ s, f i) g = ∑ i ∈ s, fr M (f i) g
  --> ⊢ fr M (∑ i ∈ insert a s, f i) g = ∑ i ∈ insert a s, fr M (f i) g
  | insert a s h ih => simp only [sum_insert h, fr_add, ih]
lemma fr_diag (w : ℕ → ℝ) (f g) : fr (fun p q => dl p q * w p) f g = ∑ p ∈ 𝓜, w p * NN (c1 (mo p) f) (c1 (mo p) g) :=
  sum_lt fun p h => by simp only [mul_assoc]; /-> ⊢ ∑ x ∈ 𝓜, dl p x * (w p * NN.f ((c1 (mo x)) f) ((c1 (mo p)) g)) = w p * NN.f ((c1 (mo p)) f) ((c1 (mo p)) g) -/ exact sum_dl h _
lemma fr_lift (M f) : Lift (fun y => ∑ p ∈ 𝓜, ∑ q ∈ 𝓜, M p q * PF.cx (IP (mo q) (sl (asc f) y)) (IP (mo p) (sl (asc f) y))) (fr M f f) :=
  Lift.sum _ fun p _ => Lift.sum _ fun q _ => (NN_lift (c1 (mo q) f) (c1 (mo p) f)).mul _
lemma Ls_eq (t p q) : Ls t p q = (LL t p q + LL t q p) / 2 := by
  unfold Ls LL; by_cases h : lab p = lab q
  --> h : lab p = lab q
  --> ⊢ (if lab p = lab q then (Lm t (mag (lab p)) (rad p) (rad q) + Lm t (mag (lab p)) (rad q) (rad p)) / 2 else 0) = (dl (lab p) (lab q) * Lm t (mg (lab p)) (rad p) (rad q) + dl (lab q) (lab p) * Lm t (mg (lab q)) (rad q) (rad p)) / 2
  · simp [h]
  --> h : ¬lab p = lab q
  --> ⊢ (if lab p = lab q then (Lm t (mag (lab p)) (rad p) (rad q) + Lm t (mag (lab p)) (rad q) (rad p)) / 2 else 0) = (dl (lab p) (lab q) * Lm t (mg (lab p)) (rad p) (rad q) + dl (lab q) (lab p) * Lm t (mg (lab q)) (rad q) (rad p)) / 2
  · simp [h, dl, Ne.symm h]
lemma Ls_symm (t p q) : Ls t p q = Ls t q p := by rw [Ls_eq, Ls_eq, add_comm]
def FD (w : ℕ → ℝ) : PF (D X4) := PF.sum 𝓜 fun p => ((NN).comp (c1 (mo p))).scale _ (abs_nonneg (w p))
lemma FD_ap (w f g) : FD w f g = ∑ p ∈ 𝓜, |w p| * NN (c1 (mo p) f) (c1 (mo p) g) := rfl
lemma FD_eq {w : ℕ → ℝ} (h : ∀ p < NN0, 0 ≤ w p) (f g) : FD w f g = fr (fun p q => dl p q * w p) f g := by
  rw [fr_diag, FD_ap]; /-> ⊢ ∑ p ∈ 𝓜, |w p| * NN.f ((c1 (mo p)) f) ((c1 (mo p)) g) = ∑ p ∈ 𝓜, w p * NN.f ((c1 (mo p)) f) ((c1 (mo p)) g) -/ exact sum_lt fun p k => by rw [abs_of_nonneg (h p k)]
/-- Weighted parts of the lower bound on the repulsion. -/
def LW0 (c : ℕ → ℝ) : PF (D X4) := PF.sum (range NG) fun g => ((NN).comp (ctr (emb2 (XG g)))).scale _ (abs_nonneg (c g))
lemma LW0_ap (c f h) : LW0 c f h = ∑ g ∈ range NG, |c g| * NN (ctr (emb2 (XG g)) f) (ctr (emb2 (XG g)) h) := rfl
def LW (c : ℕ → ℝ) : PF (D X4) := ((LW0 c).plus ((LW0 c).comp pt)).scale (1 / 2) (by norm_num)
lemma LW_eq (c f h) : LW c f h = 1 / 2 * (LW0 c f h + LW0 c (pt f) (pt h)) := rfl
lemma LW_t (c f h) : LW c (pt f) (pt h) = LW c f h := by simp only [LW_eq, pt_pt, add_comm]
lemma LW0_u (c f h) : LW0 c (pu f) (pu h) = LW0 c f h := by
  have (g : D X2) (f) : ctr g (pu f) = sw (ctr g f) := rfl
  simp only [LW0_ap, this, NN_sw]
lemma LW_u (c f h) : LW c (pu f) (pu h) = LW c f h := by simp only [LW_eq, ← pu_pt, LW0_u]

variable [F2 : Fact Facts2]
lemma sm_mo2 {p q} (h : p < NN0) (k : q < NN0) : mo p ⊠ mo q ∈ Sm _ := (sm_tens (mo_sm h) (mo_sm k)).1
lemma sm_emb2 (B) : emb2 B ∈ Sm _ := sum_mem fun _ a => sum_mem fun _ b => Submodule.smul_mem _ _ (sm_mo2 (mem_range.1 a) (mem_range.1 b))
lemma sm_emb4 (t) : emb4 t ∈ Sm _ := by
  rw [emb4_col]; /-> ⊢ ∑ r ∈ 𝓜, ∑ s ∈ 𝓜, (emb2 fun x1 x2 => t x1 x2 r s) ⊠ (mo r ⊠ mo s) ∈ Sm X4 -/ exact sum_mem fun _ a => sum_mem fun _ b => (sm_tens (sm_emb2 _) (sm_mo2 (mem_range.1 a) (mem_range.1 b))).1
lemma mo2_on {p q r s} (a : p < NN0) (b : q < NN0) (c : r < NN0) (d : s < NN0) : IP (mo p ⊠ mo q) (mo r ⊠ mo s) = (dl p r * dl q s : ℝ) := by
  rw [IP_tens, mo_on a c, mo_on b d, Complex.ofReal_mul]
lemma co_emb2 (B) : Co (emb2 B) B := fun p a q b => by
  --> ⊢ IP (mo p ⊠ mo q) (emb2 B) = ↑(B p q)
  simp only [emb2_eq, Wt.ip_sum_r, Wt.ip_smul_r]; rw [sum_lt fun r c => sum_lt fun s d => by rw [mo2_on a b c d]]; norm_cast; /-> ⊢ ∑ i ∈ 𝓜, ∑ i_1 ∈ 𝓜, B i i_1 * (dl p i * dl q i_1) = B p q -/ simp [dl, a, b]
lemma NN_emb2 (A B) : NN (emb2 A) (emb2 B) = dot A B := (co_emb2 B).nn A
lemma form_cols (B : PF (D X4)) (b : D X2 → D X2 → ℝ) (h : ∀ f g v w (r : ℝ), IP v w = r → B (f ⊠ v) (g ⊠ w) = b f g * r) (f g : ℕ → ℕ → D X2) :
    B (∑ r ∈ 𝓜, ∑ s ∈ 𝓜, f r s ⊠ (mo r ⊠ mo s)) (∑ r ∈ 𝓜, ∑ s ∈ 𝓜, g r s ⊠ (mo r ⊠ mo s)) = ∑ r ∈ 𝓜, ∑ s ∈ 𝓜, b (f r s) (g r s) := by
  simp only [PF.sum_l]; refine sum_lt fun p a => sum_lt fun q b => ?_
  --> h : ∀ (f g v w : D X2) (r : ℝ), IP v w = ↑r → B.f (f ⊠ v) (g ⊠ w) = b✝ f g * r;  p : ℕ;  a : p < NN0
  --> q : ℕ;  b : q < NN0
  --> ⊢ B.f (f p q ⊠ (mo p ⊠ mo q)) (∑ r ∈ 𝓜, ∑ s ∈ 𝓜, g r s ⊠ (mo r ⊠ mo s)) = b✝ (f p q) (g p q)
  simp only [PF.sum_r]; rw [sum_lt fun r c => sum_lt fun s d => h _ _ _ _ _ (mo2_on a b c d)]; /-> ⊢ ∑ i ∈ 𝓜, ∑ i_1 ∈ 𝓜, b✝ (f p q) (g i i_1) * (dl p i * dl q i_1) = b✝ (f p q) (g p q) -/ simp [dl, a, b]
lemma NN_emb4 (t u) : NN (emb4 t) (emb4 u) = S4 fun p q r s => t p q r s * u p q r s := by
  rw [emb4_col, emb4_col, form_cols NN _ fun f g _ _ _ e => NN_tens f g e, S4_w]; simp only [NN_emb2]; /-> ⊢ (∑ x ∈ 𝓜, ∑ x_1 ∈ 𝓜, dot (fun x1 x2 => t x1 x2 x x_1) fun x1 x2 => u x1 x2 x x_1) = S4 fun p q r s => t r s p q * u r s p q -/ rfl
lemma ctr2_emb4 (B t) : ctr2 (emb2 B) (emb4 t) = emb2 fun p q => dot B (t p q) := by
  rw [emb4_col]; simp only [map_sum, ctr2_tens]
  --> ⊢ ∑ x ∈ 𝓜, ∑ x_1 ∈ 𝓜, (cmul (IP (emb2 B) (mo x ⊠ mo x_1))) (emb2 fun x1 x2 => t x1 x2 x x_1) = emb2 fun p q => dot B (t p q)
  rw [sum_lt fun r a => sum_lt fun s b => by rw [← Wt.ip_conj, co_emb2 B r a s b, Complex.conj_ofReal, cmul_real]]
  --> ⊢ (∑ i ∈ 𝓜, ∑ i_1 ∈ 𝓜, B i i_1 • emb2 fun x1 x2 => t x1 x2 i i_1) = emb2 fun p q => dot B (t p q)
  simp only [← map_smul, ← map_sum]; congr 1; ext p q; /-> p q : ℕ  ⊢ (∑ x ∈ 𝓜, ∑ x_1 ∈ 𝓜, B x x_1 • fun x1 x2 => t x1 x2 x x_1) p q = dot B (t p q) -/ simp [dot]
lemma om_eq (o p q) : om o p q = dl (lab p) (lab q) * bil o CO CO (mg (lab p)) (rad p) (rad q) := by
  unfold om dl; split_ifs
  --> h✝ : lab p = lab q
  --> ⊢ ∑ i ∈ range (nR (mag (lab p))), CO (mag (lab p)) (rad p) i * oh o (mag (lab p)) (rad q) i = 1 * …
  · rw [one_mul]; /-> ⊢ ∑ i ∈ range (nR (mag (lab p))), CO (mag (lab p)) (rad p) i * oh o (mag (lab p)) (rad q) i = bil o CO CO (mg (lab p)) (rad p) (rad q) -/ rfl
  --> h✝ : ¬lab p = lab q  ⊢ 0 = 0 * bil o CO CO (mg (lab p)) (rad p) (rad q)
  · simp
lemma T1_mo {p q} (a : p < NN0) (b : q < NN0) : T1 (mo p) (mo q) = om 1 p q := by
  rw [om_eq]; /-> ⊢ T1.f (mo p) (mo q) = dl (lab p) (lab q) * bil 1 CO CO (mg (lab p)) (rad p) (rad q) -/ exact ((cmb_lap (lab_lt a) ..).2 _ (mo_sm b)).trans (W1.pf_of (cmb_T (lab_lt a) (lab_lt b) ..))
lemma V1_mo {p q} (a : p < NN0) (b : q < NN0) : V1 (mo p) (mo q) = om 3 p q := by
  rw [om_eq]; simpa only [Complex.re_sum, Complex.re_ofReal_mul, Complex.ofReal_re, V1_ap, Wt.pf_ip, mo, orb] using
    congrArg Complex.re (cmb_V (lab_lt a) (lab_lt b) CO CO (rad p) (rad q))
lemma Ta_emb2 (A C) : Ta (emb2 A) (emb2 C) = dot A (mm (om 1) C) := form_emb2 _ _ (fun p a q b r c s d => by
  --> ⊢ Ta.f (mo p ⊠ mo q) (mo r ⊠ mo s) = om 1 p r * dl q s
  rw [← T1_mo a c, Ta, T1]; exact kin_tens (fun x => x) (mo_sm a) (mo_sm c) (mo_sm b) (mo_sm d) (mo_on b d)) A C
lemma T2_emb2 (A C) : T2 (emb2 A) (emb2 C) = dot A fun p q => ∑ r ∈ 𝓜, (om 1 p r * C r q + om 1 q r * C p r) := by
  rw [T2_ap (sm_emb2 _) (sm_emb2 _), sw_emb2, sw_emb2, Ta_emb2, Ta_emb2]; simp only [dot, sum_add_distrib, mul_add]; congr 1; /-> ⊢ ∑ p ∈ 𝓜, ∑ q ∈ 𝓜, trn A p q * mm (om 1) (trn C) p q = ∑ x ∈ 𝓜, ∑ x_1 ∈ 𝓜, A x x_1 * ∑ x_2 ∈ 𝓜, om 1 x_1 x_2 * C x x_2 -/ exact sum_comm
lemma fr_tens (M B w g) : fr M (emb2 B ⊠ w) g = NN (emb2 (mm M B) ⊠ w) g := by
  rw [← NN_asc]; simp only [emb2_eq (mm _ _), sum_tens, smul_tens, map_sum, map_smul, asc_tens, PF.sum_l, PF.smul_l, NN_ctr (mo _) _ (asc g), mm, sum_mul]
  --> ⊢ fr M (emb2 B ⊠ w) g = ∑ x ∈ 𝓜, ∑ x_1 ∈ 𝓜, ∑ i ∈ 𝓜, M x i * B i x_1 * NN.f (mo x_1 ⊠ w) ((ctr (mo x)) (asc g))
  refine sum_lt fun p _ => ?_; rw [sum_comm]; refine sum_lt fun r c => ?_
  --> p : ℕ;  x✝ : p < NN0;  r : ℕ;  c : r < NN0
  --> ⊢ M p r * NN.f ((c1 (mo r)) (emb2 B ⊠ w)) ((c1 (mo p)) g) = ∑ x ∈ 𝓜, M p r * B r x * NN.f (mo x ⊠ w) ((ctr (mo p)) (asc g))
  simp only [mul_assoc, ← mul_sum, c1_eq, emb2_eq, sum_tens, smul_tens, map_sum, map_smul, asc_tens, ctr_tens, PF.sum_l, PF.smul_l]; congr 1
  --> ⊢ ∑ x ∈ 𝓜, ∑ x_1 ∈ 𝓜, B x x_1 * NN.f ((cmul (IP (mo r) (mo x))) (mo x_1 ⊠ w)) ((ctr (mo p)) (asc g)) = ∑ i ∈ 𝓜, B r i * NN.f (mo i ⊠ w) ((ctr (mo p)) (asc g))
  rw [sum_eq_single_of_mem r (mem_range.2 c) fun s d e => by simp [mo_on c (mem_range.1 d), dl, e.symm]]; /-> ⊢ ∑ x ∈ 𝓜, B r x * NN.f ((cmul (IP (mo r) (mo r))) (mo x ⊠ w)) ((ctr (mo p)) (asc g)) = … -/ simp [mo_on c c]
lemma fr_emb4 (M t g) : fr M (emb4 t) g = NN (emb4 fun p q r s => ∑ i ∈ 𝓜, M p i * t i q r s) g := by
  simp only [emb4_col, fr_sum, fr_tens, PF.sum_l]; /-> ⊢ ∑ x ∈ 𝓜, ∑ x_1 ∈ 𝓜, NN.f (emb2 (mm M fun x1 x2 => t x1 x2 x x_1) ⊠ (mo x ⊠ mo x_1)) g = ∑ x ∈ 𝓜, ∑ i ∈ 𝓜, NN.f ((emb2 fun x1 x2 => ∑ i_1 ∈ 𝓜, M x1 i_1 * t i_1 x2 x i) ⊠ (mo x ⊠ mo i)) g -/ rfl
lemma fr_diag4 (w : ℕ → ℝ) {t : Ten} (h : ∀ p q r s, t q p s r = t p q r s ∧ t r s p q = t p q r s) {d} (s : d ∈ Sing) :
    NN (emb4 fun p q r s => (w p + w q + w r + w s) * t p q r s) d = 4 * fr (fun p q => dl p q * w p) (emb4 t) d := by
  rw [fr_emb4, emb4_congr (t := fun p q r s => ∑ i ∈ 𝓜, _) (u := fun p q r s => w p * t p q r s) fun p a _ _ _ _ _ _ => by simp [dl, a]]
  --> ⊢ … = 4 * NN.f (emb4 fun p q r s => w p * t p q r s) d
  trans NN (sg4 (emb4 fun p q r s => w p * t p q r s)) d
  --> ⊢ … = NN.f (sg4 …) d
  · simp only [sg4_eq, pt_emb4, pu_emb4, pw_emb4, ← map_add]; congr 2; ext p q r s
    --> p q r s : ℕ
    --> ⊢ (w p + w q + w r + w s) * t p q r s = ((((fun p q r s => w p * t p q r s) + fun p q r s => w q * t q p s r) + fun p q r s => w r * t r s p q) + fun p q r s => w s * t s r q p) p q r s
    simp only [Pi.add_apply, (h r s p q).1, (h p q r s).1, (h p q r s).2]; /-> ⊢ (w p + w q + w r + w s) * t p q r s = w p * t p q r s + w q * t p q r s + w r * t p q r s + w s * t p q r s -/ ring
  --> ⊢ NN.f (sg4 (emb4 fun p q r s => w p * t p q r s)) d = 4 * NN.f (emb4 fun p q r s => w p * t p q r s) d
  · simp only [sg4_eq, PF.add_l, inv_NN.mir _ s, inv_NN.flip _ s]; /-> ⊢ … + NN.f (emb4 fun p q r s => w p * t p q r s) d + NN.f (emb4 fun p q r s => w p * t p q r s) d + NN.f (emb4 fun p q r s => w p * t p q r s) d = 4 * NN.f (emb4 fun p q r s => w p * t p q r s) d -/ ring

variable [F4 : Fact Facts4]
lemma ppos_spec {p q} (a : p < NN0) (b : q < NN0) :
    ppos p q < npr (lab p + lab q) ∧ pp (lab p + lab q) (ppos p q) = p ∧ pq (lab p + lab q) (ppos p q) = q := F4.out.1 p a q b
lemma pp_spec {b i} (h : b < 129) (k : i < npr b) :
    pp b i < NN0 ∧ pq b i < NN0 ∧ lab (pp b i) + lab (pq b i) = b ∧ ppos (pp b i) (pq b i) = i := F4.out.2.1 b h i k
lemma sum_blk {M : Type*} [AddCommMonoid M] {b n} (h : b < 129) (k : n ≤ npr b) {f : ℕ → ℕ → M}
    (z : ∀ p < NN0, ∀ q < NN0, ¬(lab p + lab q = b ∧ ppos p q < n) → f p q = 0) :
    ∑ p ∈ 𝓜, ∑ q ∈ 𝓜, f p q = ∑ i ∈ range n, f (pp b i) (pq b i) := by
  rw [← sum_product']; symm
  --> ⊢ ∑ i ∈ range n, f (pp b i) (pq b i) = ∑ x ∈ 𝓜 ×ˢ 𝓜, f x.1 x.2
  have s {i} (a : i ∈ range n) := pp_spec h ((mem_range.1 a).trans_le k)
  --> s : ∀ {i : ℕ}, i ∈ range n → pp b i < NN0 ∧ pq b i < NN0 ∧ lab (pp b i) + lab (pq b i) = b ∧ ppos (pp b i) (pq b i) = i
  refine sum_of_injOn (fun i => (pp b i, pq b i)) (fun i a j c e => ?_) (fun i a => by simp [s a]) (fun x a e => ?_) fun _ _ => rfl
  --> i : ℕ;  a : i ∈ ↑(range n);  j : ℕ;  c : j ∈ ↑(range n)
  --> e : (fun i => (pp b i, pq b i)) i = (fun i => (pp b i, pq b i)) j  ⊢ i = j
  · rw [← (s a).2.2.2, ← (s c).2.2.2]; /-> ⊢ ppos (pp b i) (pq b i) = ppos (pp b j) (pq b j) -/ exact congrArg (fun x : ℕ × ℕ => ppos x.1 x.2) e
  --> x : ℕ × ℕ;  a : x ∈ 𝓜 ×ˢ 𝓜;  e : x ∉ (fun i => (pp b i, pq b i)) '' ↑(range n)  ⊢ f x.1 x.2 = 0
  · simp only [mem_product, mem_range] at a
    --> a : x.1 < NN0 ∧ x.2 < NN0
    exact z _ a.1 _ a.2 fun c => e ⟨ppos x.1 x.2, by simpa using c.2, by simp [← c.1, ppos_spec a.1 a.2]⟩
lemma gsh_pos {g} (h : g < NG) : 0 < gsh g := (F4.out.2.2.1 g h).2.2.1
lemma gsh_le {g} (h : g < NG) : gsh g ≤ 1 / 16 := (F4.out.2.2.1 g h).2.2.2
lemma omg_pos {p} (h : p < NN0) : 0 < omg p := F4.out.2.2.2.1.2.2.2.1 p h

variable [F3 : Fact Facts3]
lemma one_body4 {f} (h : f ∈ Sm _) {t : ℕ} (ht : t < 2) : eps * NN f f + fr (Ls t) f f ≤ (1 - t * th2) * K1 f f - A1 f f := by
  obtain ⟨a, b, c, d⟩ := lift1 h
  --> a : ∀ (y : X3), sl (asc f) y ∈ Sm Space
  --> b : Lift (fun y => T1.f (sl (asc f) y) (sl (asc f) y)) (K1.f f f)
  --> c : Lift (fun y => V1.f (sl (asc f) y) (sl (asc f) y)) (A1.f f f)
  --> d : Lift (fun y => NN.f (sl (asc f) y) (sl (asc f) y)) (NN.f f f)
  refine ((d.mul _).add (fr_lift _ f)).le ((b.mul _).sub c) fun y => le_of_eq_of_le ?_ (one_body (a y) ht)
  --> y : X3
  --> ⊢ eps * NN.f (sl (asc f) y) (sl (asc f) y) + ∑ p ∈ 𝓜, ∑ q ∈ 𝓜, Ls t p q * PF.cx.f (IP (mo q) (sl (asc f) y)) (IP (mo p) (sl (asc f) y)) = eps * NN.f (sl (asc f) y) (sl (asc f) y) + ∑ p ∈ 𝓜, ∑ q ∈ 𝓜, LL t p q * PF.cx.f (IP (mo p) (sl (asc f) y)) (IP (mo q) (sl (asc f) y))
  simp only [Ls_eq, div_mul_eq_mul_div, add_mul, ← sum_div, sum_add_distrib]; congr 1
  --> ⊢ (∑ x ∈ 𝓜, ∑ x_1 ∈ 𝓜, LL t x x_1 * PF.cx.f (IP (mo x_1) (sl (asc f) y)) (IP (mo x) (sl (asc f) y)) + ∑ x ∈ 𝓜, ∑ x_1 ∈ 𝓜, LL t x_1 x * PF.cx.f (IP (mo x_1) (sl (asc f) y)) (IP (mo x) (sl (asc f) y))) / 2 = …
  nth_rw 2 [sum_comm]; rw [sum_lt fun p _ => sum_lt fun q _ => by rw [PF.cx.symm]]; /-> ⊢ (∑ i ∈ 𝓜, ∑ i_1 ∈ 𝓜, LL t i i_1 * PF.cx.f (IP (mo i) (sl (asc f) y)) (IP (mo i_1) (sl (asc f) y)) + ∑ y_1 ∈ 𝓜, ∑ x ∈ 𝓜, LL t y_1 x * PF.cx.f (IP (mo y_1) (sl (asc f) y)) (IP (mo x) (sl (asc f) y))) / 2 = … -/ ring
lemma exists_DH : ∃ B : PF (D X4), Inv3 B ∧ ∀ f ∈ Sm _, ∀ g ∈ Sm _, B f g = K1 f g - A1 f g - eps * NN f g - fr (Ls 0) f g := by
  obtain ⟨L, a, b⟩ := exists_smP (E := X4)
  --> L : D X4 →ₗ[ℝ] D X4;  a : ∀ (f : D X4), L f ∈ Sm X4;  b : ∀ f ∈ Sm X4, L f = f
  let B : PF (D X4) := ⟨fun f g => K1 (L f) (L g) - A1 (L f) (L g) - eps * NN (L f) (L g) - fr (Ls 0) (L f) (L g),
    fun f g => by
      --> f g : D X4
      --> ⊢ K1.f (L f) (L g) - A1.f (L f) (L g) - eps * NN.f (L f) (L g) - fr (Ls 0) (L f) (L g) = K1.f (L g) (L f) - A1.f (L g) (L f) - eps * NN.f (L g) (L f) - fr (Ls 0) (L g) (L f)
      simp only [PF.symm _ (L f) (L g)]; congr 1
      --> ⊢ fr (Ls 0) (L f) (L g) = fr (Ls 0) (L g) (L f)
      exact sum_comm.trans (sum_lt fun p _ => sum_lt fun q _ => by rw [Ls_symm, PF.symm]),
    by intros; simp only [map_add, PF.add_l, fr_add]; ring, by intros; simp only [map_smul, PF.smul_l, fr_smul]; /-> a✝ : ℝ;  x✝ y✝ : D X4  ⊢ a✝ * K1.f (L x✝) (L y✝) - a✝ * A1.f (L x✝) (L y✝) - eps * (a✝ * NN.f (L x✝) (L y✝)) - a✝ * fr (Ls 0) (L x✝) (L y✝) = a✝ * (K1.f (L x✝) (L y✝) - A1.f (L x✝) (L y✝) - eps * NN.f (L x✝) (L y✝) - fr (Ls 0) (L x✝) (L y✝)) -/ ring,
    fun f => by have := one_body4 (a f) two_pos; push_cast at this; /-> f : D X4;  this : eps * NN.f (L f) (L f) + fr (Ls 0) (L f) (L f) ≤ (1 - 0 * th2) * K1.f (L f) (L f) - A1.f (L f) (L f)  ⊢ 0 ≤ K1.f (L f) (L f) - A1.f (L f) (L f) - eps * NN.f (L f) (L f) - fr (Ls 0) (L f) (L f) -/ linarith⟩
  have e (f g) (h : f ∈ Sm _) (k : g ∈ Sm _) : B f g = K1 f g - A1 f g - eps * NN f g - fr (Ls 0) f g := by simp only [B, b f h, b g k]
  refine ⟨sym3 B, sym3_inv B, fun f h g k => (sym3_eq (fun f g h k => ?_) (fun f g h k => ?_) h k).trans (e f g h k)⟩
  --> f✝ : D X4;  h✝ : f✝ ∈ Sm X4;  g✝ : D X4;  k✝ : g✝ ∈ Sm X4;  f g : D X4;  h : f ∈ Sm X4;  k : g ∈ Sm X4
  --> ⊢ B.f (px f) (px g) = B.f f g
  · simp only [e f g h k, e _ _ (sm_px h) (sm_px k), K1_inv.x, A1_inv.x, inv_NN.x, fr, c1_px]
  --> f✝ : D X4;  h✝ : f✝ ∈ Sm X4;  g✝ : D X4;  k✝ : g✝ ∈ Sm X4;  f g : D X4;  h : f ∈ Sm X4;  k : g ∈ Sm X4
  --> ⊢ B.f (pu f) (pu g) = B.f f g
  · simp only [e f g h k, e _ _ (sm_pu h) (sm_pu k), K1_inv.u, A1_inv.u, inv_NN.u, fr, c1_pu]
/-- The defect of the one-electron lower bound. -/
def DH : PF (D X4) := exists_DH.choose
lemma DH_inv : Inv3 DH := exists_DH.choose_spec.1
lemma DH_eq {f g} (h : f ∈ Sm _) (k : g ∈ Sm _) : DH f g = K1 f g - A1 f g - eps * NN f g - fr (Ls 0) f g := exists_DH.choose_spec.2 f h g k
lemma DH_le {f} (h : f ∈ Sm _) : DH f f + A1 f f ≤ K1 f f + 10 * NN f f := by
  obtain ⟨-, -, e, -, p⟩ := F4.out.2.2.2.1
  --> e : -10 ≤ eps;  p : psd NN0 fun p q => Ls 0 p q + kd p q * (10 + eps)
  have a := Psd.fn p fun p => c1 (mo p) f
  --> a : 0 ≤ ∑ i ∈ 𝓜, ∑ j ∈ 𝓜, (Ls 0 i j + kd i j * (10 + eps)) * NN.f ((c1 (mo i)) f) ((c1 (mo j)) f)
  rw [sum_lt fun p _ => sum_lt fun q _ => by rw [(NN).symm, add_mul]] at a
  --> a : 0 ≤ ∑ i ∈ 𝓜, ∑ i_1 ∈ 𝓜, (Ls 0 i i_1 * NN.f ((c1 (mo i_1)) f) ((c1 (mo i)) f) + kd i i_1 * (10 + eps) * NN.f ((c1 (mo i_1)) f) ((c1 (mo i)) f))
  simp only [sum_add_distrib] at a
  --> a : 0 ≤ ∑ x ∈ 𝓜, ∑ x_1 ∈ 𝓜, Ls 0 x x_1 * NN.f ((c1 (mo x_1)) f) ((c1 (mo x)) f) + ∑ x ∈ 𝓜, ∑ x_1 ∈ 𝓜, kd x x_1 * (10 + eps) * NN.f ((c1 (mo x_1)) f) ((c1 (mo x)) f)
  change 0 ≤ fr (Ls 0) f f + fr (fun p q => dl p q * (10 + eps)) f f at a
  have b := (Lift.sum 𝓜 fun p _ => NN_lift (c1 (mo p) f) (c1 (mo p) f)).le (lift1 h).2.2.2 fun y =>
    ON.bessel (s := 𝓜) (e := mo) ⟨fun p a => by simpa using mo_on (mem_range.1 a) (mem_range.1 a),
      fun p a q b e => by simpa [dl, e] using mo_on (mem_range.1 a) (mem_range.1 b)⟩ _
  --> b : ∑ i ∈ 𝓜, NN.f ((c1 (mo i)) f) ((c1 (mo i)) f) ≤ NN.f f f
  rw [fr_diag (fun _ => 10 + eps), ← mul_sum] at a; rw [DH_eq h h]; /-> a : 0 ≤ fr (Ls 0) f f + (10 + eps) * ∑ i ∈ 𝓜, NN.f ((c1 (mo i)) f) ((c1 (mo i)) f)  ⊢ K1.f f f - A1.f f f - eps * NN.f f f - fr (Ls 0) f f + A1.f f f ≤ K1.f f f + 10 * NN.f f f -/ nlinarith
lemma DH_tens (A C) {v w : D X2} (a : v ∈ Sm _) (b : w ∈ Sm _) {r : ℝ} (e : IP v w = r) :
    DH (emb2 A ⊠ v) (emb2 C ⊠ w) = dot (mm (fun p q => om 1 p q - om 3 p q - kd p q * eps - Ls 0 p q) A) C * r := by
  have k := form_emb2 (PF.sum (range 5) fun k => (nuc k).W.fst.pf.scale _ (ZZ_pos k)) (om 3) (fun p a q b r c s d => by
    --> e : IP v w = ↑r✝;  p : ℕ;  a : p < NN0;  q : ℕ;  b : q < NN0;  r : ℕ;  c : r < NN0;  s : ℕ
    --> d : s < NN0
    --> ⊢ (PF.sum (range 5) fun k => (nuc k).W.fst.pf.scale (ZZ k) ⋯).f (mo p ⊠ mo q) (mo r ⊠ mo s) = om 3 p r * dl q s
    simp only [PF.sum_apply, PF.scale_apply, Wt.pf_tens _ _ _ (mo_on b d), ← V1_mo a c, V1_ap, sum_mul, mul_assoc]) C A
  --> k : (PF.sum (range 5) fun k => (nuc k).W.fst.pf.scale (ZZ k) ⋯).f (emb2 C) (emb2 A) = dot C (mm (om 3) A)
  rw [PF.symm] at k; simp only [PF.sum_apply, PF.scale_apply] at k
  --> k : ∑ i ∈ range 5, ZZ i * (nuc i).W.fst.pf.f (emb2 A) (emb2 C) = dot C (mm (om 3) A)
  rw [DH_eq (sm_tens (sm_emb2 _) a).1 (sm_tens (sm_emb2 _) b).1, K1_tens (sm_emb2 _) (sm_emb2 _) a b e, fr_tens, NN_tens _ _ e, NN_tens _ _ e, Ta.symm, Ta_emb2]
  --> ⊢ dot C (mm (om 1) A) * r - A1.f (emb2 A ⊠ v) (emb2 C ⊠ w) - eps * (NN.f (emb2 A) (emb2 C) * r) - NN.f (emb2 (mm (Ls 0) A)) (emb2 C) * r = …
  simp only [A1_ap, Wt.pf_tens _ _ _ e, ← mul_assoc, ← sum_mul, k, NN_emb2, ← sub_mul]; congr 1
  --> ⊢ dot C (mm (om 1) A) - dot C (mm (om 3) A) - eps * dot A C - dot (mm (Ls 0) A) C = …
  simp only [dot, mul_sum _ _ eps, ← sum_sub_distrib]; refine sum_lt fun p h => sum_lt fun q _ => ?_
  --> p : ℕ;  h : p < NN0;  q : ℕ;  x✝ : q < NN0
  --> ⊢ C p q * mm (om 1) A p q - C p q * mm (om 3) A p q - eps * (A p q * C p q) - mm (Ls 0) A p q * C p q = mm … A p q * C p q
  simp only [mm, sub_mul, sum_sub_distrib, kd_eq, mul_assoc (dl _ _), sum_dl h]; /-> ⊢ C p q * ∑ r ∈ 𝓜, om 1 p r * A r q - C p q * ∑ r ∈ 𝓜, om 3 p r * A r q - eps * (A p q * C p q) - (∑ r ∈ 𝓜, Ls 0 p r * A r q) * C p q = (∑ x ∈ 𝓜, om 1 p x * A x q) * C p q - (∑ x ∈ 𝓜, om 3 p x * A x q) * C p q - eps * A p q * C p q - (∑ x ∈ 𝓜, Ls 0 p x * A x q) * C p q -/ ring
end QC
end

open MeasureTheory
noncomputable section
open Finset ComplexConjugate
set_option autoImplicit false
namespace QC
open Numerics Real
lemma sg_cases (a) : sg a = 1 ∨ sg a = -1 := by unfold sg; split_ifs <;> simp
lemma sg_sq (a) : sg a * sg a = 1 := by rcases sg_cases a with h | h <;> simp [h]
def gg (a k : ℕ) := g2 (tf (bs a) k 0) (tf (bs a) k 1) (tf (bs a) k 2) (tf (bs a) k 3) (tf (bs a) k 4)
def tgg (a k : ℕ) := tg2 (tf (bs a) k 0) (tf (bs a) k 1) (tf (bs a) k 2) (tf (bs a) k 3) (tf (bs a) k 4)
def bf (m a k : ℕ) := if m = 1 then gg a (2 * k) + sg a • gg a (2 * k + 1) else gg a k
def fn (m a v : ℕ) := ∑ k ∈ range (m * nT (bs a)), cv a v k • bf m a k
def tfn (a : ℕ) := ∑ k ∈ range (nT (bs a)), cv a 1 k • (tgg a (2 * k) + sg a • tgg a (2 * k + 1))
def wf (a v : ℕ) := fn 1 a v - emb2 (PM 0 a v)
lemma fn1 (a v) : fn 1 a v = ∑ k ∈ range (nT (bs a)), cv a v k • (gg a (2 * k) + sg a • gg a (2 * k + 1)) := by simp only [fn, bf, if_true, one_mul]
lemma fn2 (a v) : fn 2 a v = ∑ k ∈ range (2 * nT (bs a)), cv a v k • gg a k := rfl
lemma cv_co {v} (h : v < 13) (k : v ≠ 7) (a i) : cv a v i = co a v i := by rw [cv, if_neg (by omega), if_neg (by omega), if_pos k]
lemma half_odd (k : ℕ) : (2 * k + 1) / 2 = k := by omega
lemma fn_raw {a v w} (h : w < 7) (e : ∀ k, cv a v k = cr a w k) : fn 2 a v = fn 1 a w := by
  rw [fn1, fn2, sum_two]; refine sum_lt fun k _ => ?_
  --> k : ℕ;  x✝ : k < nT (bs a)
  --> ⊢ cv a v (2 * k) • gg a (2 * k) + cv a v (2 * k + 1) • gg a (2 * k + 1) = cv a w k • (gg a (2 * k) + sg a • gg a (2 * k + 1))
  simp [e, cr, half_odd, cv_co (v := w) (by omega) (by omega), smul_smul, mul_comm (sg a)]
lemma fn13 (a) : fn 2 a 13 = fn 1 a 0 := fn_raw (by simp) fun _ => rfl
lemma fn14 (a) {j} (h : j < 2) : fn 2 a (j + 14) = fn 1 a (j + 5) := fn_raw (by omega) fun _ => by simp [cv]
lemma gm_gen (B : PF (D X2)) {m kind z a} (h : ∀ k < m * nT (bs a), ∀ l < m * nT (bs a), B (bf m a k) (bf m a l) = π ^ 3 * eb m kind z a k l) (v w) :
    B (fn m a v) (fn m a w) = gm m kind z a v w := by
  rw [fn, fn, B.sum_sum, gm]; simp only [ite_mul_self]; simp only [mul_sum]
  --> ⊢ ∑ i ∈ range (m * nT (bs a)), ∑ j ∈ range (m * nT (bs a)), B.f (cv a v i • bf m a i) (cv a w j • bf m a j) = ∑ x ∈ range (m * nT (bs a)), ∑ i ∈ range (m * nT (bs a)), π ^ 3 * (cv a v x * if v = w ∧ x < i ∨ cv a w i = 0 then 0 else ↑(if v = w ∧ i < x then 2 else 1) * cv a w i * eb m kind z a x i)
  by_cases e : v = w
  --> e : v = w
  on_goal 1 => subst e; rw [sum_half' _ fun _ _ => B.symm _ _]
  --> ⊢ (∑ i ∈ range (m * nT (bs a)), ∑ j ∈ range (m * nT (bs a)), if i < j then 0 else (if j < i then 2 else 1) * B.f (cv a v i • bf m a i) (cv a v j • bf m a j)) = ∑ x ∈ range (m * nT (bs a)), ∑ i ∈ range (m * nT (bs a)), π ^ 3 * (cv a v x * if v = v ∧ x < i ∨ cv a v i = 0 then 0 else ↑(if v = v ∧ i < x then 2 else 1) * cv a v i * eb m kind z a x i)
  all_goals
    refine sum_lt fun k a' => sum_lt fun l b => ?_
    rw [B.smul_l, B.smul_r, h k a' l b]
  --> k : ℕ;  a' : k < m * nT (bs a);  l : ℕ;  b : l < m * nT (bs a)
  --> ⊢ (if k < l then 0 else (if l < k then 2 else 1) * (cv a v k * (cv a v l * (π ^ 3 * eb m kind z a k l)))) = π ^ 3 * (cv a v k * if v = v ∧ k < l ∨ cv a v l = 0 then 0 else ↑(if v = v ∧ l < k then 2 else 1) * cv a v l * eb m kind z a k l)
  · by_cases x : k < l <;> by_cases y : cv a v l = 0 <;> by_cases z' : l < k <;> simp only [x, y, z', true_and, or_true, or_false, if_true, if_false] <;> push_cast <;> ring
  --> e : ¬v = w;  k : ℕ;  a' : k < m * nT (bs a);  l : ℕ;  b : l < m * nT (bs a)
  --> ⊢ cv a v k * (cv a w l * (π ^ 3 * eb m kind z a k l)) = π ^ 3 * (cv a v k * if v = w ∧ k < l ∨ cv a w l = 0 then 0 else ↑(if v = w ∧ l < k then 2 else 1) * cv a w l * eb m kind z a k l)
  · simp only [e, false_and, false_or, if_false]; split_ifs with y; /-> y : cv a w l = 0  ⊢ cv a v k * (cv a w l * (π ^ 3 * eb m kind z a k l)) = π ^ 3 * (cv a v k * 0) -/ exacts [by simp [y], by push_cast; /-> y : ¬cv a w l = 0  ⊢ cv a v k * (cv a w l * (π ^ 3 * eb m kind z a k l)) = π ^ 3 * (cv a v k * (1 * cv a w l * eb m kind z a k l)) -/ ring]
lemma el3_eq {a b c d e f : ℝ} (h : Ok a b c) (k : Ok d e f) (s t u v c0 c1 c2 : ℝ) :
    el3 c0 c1 c2 (a * b - c * c) (d * e - f * f) a b c s t d e f u v =
      c0 * el2 0 0 0 a b c s t d e f u v + c1 * el2 1 0 0 a b c s t d e f u v + c2 * el2 2 0 0 a b c s t d e f u v := by
  have p := (h.add k).2.2
  --> p : 0 < (a + d) * (b + e) - (c + f) * (c + f)
  unfold el3 el2 kin1; dsimp only
  generalize hD : (a + d) * (b + e) - (c + f) * (c + f) = D at p ⊢
  --> D : ℝ;  hD : (a + d) * (b + e) - (c + f) * (c + f) = D;  p : 0 < D  ⊢ (long)
  generalize u - s = x; generalize v - t = y
  --> x y : ℝ  ⊢ (long)
  generalize ha : 1 / D * (a * b - c * c) * d + 1 / D * (d * e - f * f) * a = ka
  --> ka : ℝ;  ha : 1 / D * (a * b - c * c) * d + 1 / D * (d * e - f * f) * a = ka  ⊢ (long)
  generalize hb : 1 / D * (a * b - c * c) * e + 1 / D * (d * e - f * f) * b = kb
  --> kb : ℝ;  hb : 1 / D * (a * b - c * c) * e + 1 / D * (d * e - f * f) * b = kb  ⊢ (long)
  generalize hc : 1 / D * (a * b - c * c) * f + 1 / D * (d * e - f * f) * c = kx
  --> kx : ℝ;  hc : 1 / D * (a * b - c * c) * f + 1 / D * (d * e - f * f) * c = kx  ⊢ (long)
  have g1 : a * (((b + e) * (d * x + f * y) - (c + f) * (f * x + e * y)) / D) + c * (((a + d) * (f * x + e * y) - (c + f) * (d * x + f * y)) / D) = ka * x + kx * y := by
    rw [← ha, ← hc]; /-> ⊢ … = (1 / D * (a * b - c * c) * d + 1 / D * (d * e - f * f) * a) * x + (1 / D * (a * b - c * c) * f + 1 / D * (d * e - f * f) * c) * y -/ ring
  have g2 : c * (((b + e) * (d * x + f * y) - (c + f) * (f * x + e * y)) / D) + b * (((a + d) * (f * x + e * y) - (c + f) * (d * x + f * y)) / D) = kx * x + kb * y := by
    rw [← hb, ← hc]; /-> ⊢ … = (1 / D * (a * b - c * c) * f + 1 / D * (d * e - f * f) * c) * x + (1 / D * (a * b - c * c) * e + 1 / D * (d * e - f * f) * b) * y -/ ring
  have q : qf (a + d) (b + e) (c + f) a c d f / D = ka ∧ qf (a + d) (b + e) (c + f) a c f e / D = kx ∧
      qf (a + d) (b + e) (c + f) c b d f / D = kx ∧ qf (a + d) (b + e) (c + f) c b f e / D = kb ∧
      3 * (a + b) - 3 * (qf (a + d) (b + e) (c + f) a c a c + qf (a + d) (b + e) (c + f) c b c b) / D = 3 * (ka + kb) ∧
      3 * (d + e) - 3 * (qf (a + d) (b + e) (c + f) d f d f + qf (a + d) (b + e) (c + f) f e f e) / D = 3 * (ka + kb) := by
    rw [← ha, ← hb, ← hc]; unfold qf
    refine ⟨by ring, by ring, by ring, by ring, ?_, ?_⟩ <;> field_simp <;> rw [← hD] <;> ring
  simp only [g1, g2, q]; simp [cov]; ring
lemma lap_fst {E F : Type*} [NormedAddCommGroup E] [NormedSpace ℝ E] [NormedAddCommGroup F] [NormedSpace ℝ F]
    [MeasureSpace E] [FiniteDimensional ℝ E] [BorelSpace E] [(volume : Measure E).IsAddHaarMeasure]
    [MeasureSpace F] [FiniteDimensional ℝ F] [BorelSpace F] [(volume : Measure F).IsAddHaarMeasure]
    {f : D E} {w : D F} {u : D (E × F)} (a : f ∈ Sm _) (b : w ∈ Sm _) (c : u ∈ Sm _) :
    ∃ v : F → D E, (∀ y, v y ∈ Sm _) ∧ (∀ g, Lift (fun y => NN g (v y)) (NN (g ⊠ w) u)) ∧
      ∀ j, Lift (fun y => kin j f (v y)) (kin (fun x => (j x, 0)) (f ⊠ w) u) := by
  have k (g : D E) (u : D (E × F)) : Lift (fun y => NN g (cmul (conj (w y)) (sl u y))) (NN (g ⊠ w) u) := by
    have := W1.lift_sl (g ⊠ w) u
    --> this : Lift (fun y => NN.f (sl (g ⊠ w) y) (sl u y)) (W1.fst.pf.f (g ⊠ w) u)
    rw [W1_fst] at this; convert this using 2 with y
    --> this : Lift (fun y => NN.f (sl (g ⊠ w) y) (sl u y)) (NN.f (g ⊠ w) u);  y : F
    --> ⊢ NN.f g ((cmul ((starRingEnd ℂ) (w.f y))) (sl u y)) = NN.f (sl (g ⊠ w) y) (sl u y)
    rw [show sl (g ⊠ w) y = cmul (w y) g by ext; simp [mul_comm]]; /-> ⊢ NN.f g ((cmul ((starRingEnd ℂ) (w.f y))) (sl u y)) = NN.f ((cmul (w.f y)) g) (sl u y) -/ simp only [Wt.pf_ip, Wt.ip_cmul_l, Wt.ip_cmul_r]
  refine ⟨_, fun y => (sm_cmul _ (sm_sl c y).1).1, fun g => k g u, fun j => ?_⟩
  --> j : Space → E
  --> ⊢ Lift (fun y => (kin j).f f ((cmul ((starRingEnd ℂ) (w.f y))) (sl u y))) ((kin fun x => (j x, 0)).f (f ⊠ w) u)
  simp only [kin_ap, der_fst a b, (sm_cmul _ (sm_sl c _).1).2, (sm_sl c _).2]; /-> ⊢ Lift (fun y => 1 / 2 * ∑ x, NN.f ((der (j (ax x))) f) ((cmul ((starRingEnd ℂ) (w.f y))) (sl ((der (j (ax x), 0)) u) y))) (1 / 2 * ∑ x, NN.f ((der (j (ax x))) f ⊠ w) ((der (j (ax x), 0)) u)) -/ exact (Lift.sum _ fun _ _ => k _ _).mul _
lemma boys_anti {x y : ℝ} (h : x ≤ y) : boys 0 y ≤ boys 0 x :=
  intervalIntegral.integral_mono zero_le_one (Continuous.intervalIntegrable (by fun_prop) _ _) (Continuous.intervalIntegrable (by fun_prop) _ _)
    fun t => by dsimp only; gcongr; simp
lemma jterm_spec {a d : ℝ} (ha : 0 < a) (hd : 0 < d) (c f : ℝ) {k : ℕ} {y : Space} (h : k / 100 ≤ ‖y - zc (RR 0)‖)
    (h' : k = 900 ∨ ‖y - zc (RR 0)‖ ≤ (k + 1 : ℕ) / 100) :
    0 ≤ (cou y).pf (g1 32 a a c) (g1 32 d d f) ∧ (cou y).pf (g1 32 a a c) (g1 32 d d f) ≤ jterm k a c d f := by
  rw [(cou y).pf_of (ip_cou 0 ha hd 32 32 c f y (.inr ⟨rfl, rfl⟩)), jterm]
  simp only [show mg 32 = 0 from rfl, dl_self, one_mul, zero_add, sum_range_one, Nat.choose_self, Nat.cast_one, pow_zero, bop, if_true, btop_eq]
  generalize c + shz a c d f 0 0 = P
  --> P : ℝ
  --> ⊢ 0 ≤ ovr 0 (a + d) * ovz a c d f 0 0 * (opre 0 (1 / (a + d)) * boys 0 ((a + d) * ‖zc P - y‖ ^ 2)) ∧ ovr 0 (a + d) * ovz a c d f 0 0 * (opre 0 (1 / (a + d)) * boys 0 ((a + d) * ‖zc P - y‖ ^ 2)) ≤ ovr 0 (a + d) * ovz a c d f 0 0 * (opre 0 (1 / (a + d)) * boys 0 ((a + d) * max 0 (max (↑k / 100 - |P - RR 0|) (if k = 900 then 0 else |P - RR 0| - ↑(k + 1) / 100)) ^ 2))
  have p1 : 0 ≤ ovr 0 (a + d) * ovz a c d f 0 0 := by unfold ovr ovz; /-> ⊢ 0 ≤ π * ↑(Nat.factorial 0) / (a + d) ^ (0 + 1) * have p := a + d + 0; √(π / p) * rexp (-(a * d * (c - f) ^ 2 + 0 * (a * (c - 0) ^ 2 + d * (f - 0) ^ 2)) / p) -/ positivity
  have p2 : 0 ≤ opre 0 (1 / (a + d)) := by unfold opre; /-> ⊢ 0 ≤ if 0 = 0 then 2 / √(π * (1 / (a + d))) else 1 / (a + d) / √(π * (1 / (a + d))) -/ positivity
  refine ⟨mul_nonneg p1 (mul_nonneg p2 (intervalIntegral.integral_nonneg zero_le_one fun t _ => by simp [(exp_pos _).le])), ?_⟩
  --> ⊢ ovr 0 (a + d) * ovz a c d f 0 0 * (opre 0 (1 / (a + d)) * boys 0 ((a + d) * ‖zc P - y‖ ^ 2)) ≤ ovr 0 (a + d) * ovz a c d f 0 0 * (opre 0 (1 / (a + d)) * boys 0 ((a + d) * max 0 (max (↑k / 100 - |P - RR 0|) (if k = 900 then 0 else |P - RR 0| - ↑(k + 1) / 100)) ^ 2))
  gcongr; apply boys_anti; gcongr
  --> ⊢ max 0 (max (↑k / 100 - |P - RR 0|) (if k = 900 then 0 else |P - RR 0| - ↑(k + 1) / 100)) ≤ ‖zc P - y‖
  have e : |P - RR 0| = ‖zc P - zc (RR 0)‖ := (sq_eq_sq₀ (abs_nonneg _) (norm_nonneg _)).1 (by simp [nsq])
  have t := abs_le.1 (abs_norm_sub_norm_le (zc P - zc (RR 0)) (y - zc (RR 0)))
  --> t : -‖zc P - zc (RR 0) - (y - zc (RR 0))‖ ≤ ‖zc P - zc (RR 0)‖ - ‖y - zc (RR 0)‖ ∧ ‖zc P - zc (RR 0)‖ - ‖y - zc (RR 0)‖ ≤ ‖zc P - zc (RR 0) - (y - zc (RR 0))‖
  rw [sub_sub_sub_cancel_right, ← e] at t
  --> t : -‖zc P - y‖ ≤ |P - RR 0| - ‖y - zc (RR 0)‖ ∧ |P - RR 0| - ‖y - zc (RR 0)‖ ≤ ‖zc P - y‖
  refine max_le (norm_nonneg _) (max_le (by linarith [t.1]) ?_); split_ifs with z
  --> z : k = 900  ⊢ 0 ≤ ‖zc P - y‖
  · exact norm_nonneg _
  --> z : ¬k = 900  ⊢ |P - RR 0| - ↑(k + 1) / 100 ≤ ‖zc P - y‖
  · linarith [t.2, h'.resolve_left z]
lemma ctr_g2 {a b c d : ℝ} (h : Ok a b c) (hd : 0 < d) (s t u : ℝ) {l} (hl : l < 65) : 0 < cq 0 (mg l) a b c s t d u ∧
    ctr (g1 l d d u) (g2 a b c s t) = cq 2 (mg l) a b c s t d u • g1 (64 - l) (cq 0 (mg l) a b c s t d u) (cq 0 (mg l) a b c s t d u) (cq 1 (mg l) a b c s t d u) := by
  have p0 : 0 < a + d := by linarith [h.1]
  have D0 : 0 < (a + d) * b - c * c := by nlinarith [h.2.1, h.2.2]
  simp only [cq, if_true, one_ne_zero, OfNat.ofNat_ne_zero, OfNat.ofNat_ne_one, if_false]
  --> ⊢ 0 < ((a + d) * b - c * c) / (a + d) ∧ (ctr (g1 l d d u)) (g2 a b c s t) = ((-c / (a + d)) ^ mg l * ovr 0 (a + d) * √(π / (a + d)) * rexp (-(d * (u - s) ^ 2 * (a * b - c * c) / ((a + d) * b - c * c)))) • g1 (64 - l) (((a + d) * b - c * c) / (a + d)) (((a + d) * b - c * c) / (a + d)) (t - c * d * (u - s) / ((a + d) * b - c * c))
  generalize hD : (a + d) * b - c * c = D at D0 ⊢
  --> D : ℝ;  hD : (a + d) * b - c * c = D;  D0 : 0 < D
  --> ⊢ 0 < D / (a + d) ∧ (ctr (g1 l d d u)) (g2 a b c s t) = (… * rexp (-(d * (u - s) ^ 2 * (a * b - c * c) / D))) • g1 (64 - l) (D / (a + d)) (D / (a + d)) (t - c * d * (u - s) / D)
  refine ⟨by positivity, QC.D.ext fun y => ?_⟩
  --> y : Space  ⊢ ((ctr (g1 l d d u)) (g2 a b c s t)).f y = (… • …).f y
  have := gauss1 p0 (a + d) ((a * s + d * u - c * (y 2 - t)) / (a + d)) (32 - l) (l - 32) ((-c / (a + d) : ℝ) * wq y)
    (d * (u - s) ^ 2 * (a * b - c * c) / D + Q1 (D / (a + d)) (D / (a + d)) (t - c * d * (u - s) / D) y)
    (Q := fun x => Q1 d d u x + Q2 a b c s t (x, y)) fun x => by
      --> x : Space
      --> ⊢ Q1 d d u x + Q2 a b c s t (x, y) = (a + d) * ((x.ofLp 0 - (↑(-c / (a + d)) * wq y).re) ^ 2 + (x.ofLp 1 - (↑(-c / (a + d)) * wq y).im) ^ 2) + (a + d) * (x.ofLp 2 - (a * s + d * u - c * (y.ofLp 2 - t)) / (a + d)) ^ 2 + (d * (u - s) ^ 2 * (a * b - c * c) / D + Q1 (D / (a + d)) (D / (a + d)) (t - c * d * (u - s) / D) y)
      simp only [Complex.re_ofReal_mul, Complex.im_ofReal_mul, wq_re, wq_im, Q1, Q2]; field_simp; rw [← hD]; ring
  rw [sum_eq_single 0 (fun i hi h0 => by rw [Nat.choose_eq_zero_of_lt (n := l - 32) (by have := mem_range.1 hi; omega)]; simp) (by simp)] at this
  --> this : ∫ (x : Space), wq x ^ (32 - l) * (starRingEnd ℂ) (wq x) ^ (l - 32) * ↑(rexp (-(Q1 d d u x + Q2 a b c s t (x, y)))) = ↑((32 - l).choose 0) * ↑((l - 32).choose 0) * (↑(-c / (a + d)) * wq y) ^ (32 - l - 0) * (starRingEnd ℂ) (↑(-c / (a + d)) * wq y) ^ (l - 32 - 0) * ↑(ovr 0 (a + d)) * ↑√(π / (a + d)) * ↑(rexp (-(d * (u - s) ^ 2 * (a * b - c * c) / D + Q1 (D / (a + d)) (D / (a + d)) (t - c * d * (u - s) / D) y)))
  rw [ctr_ap, QC.D.smul_ap, g1_ap (by positivity) (by positivity) (64 - l)]
  --> ⊢ ∫ (x : Space), (starRingEnd ℂ) ((g1 l d d u).f x) * (g2 a b c s t).f (x, y) = ↑… * (mono (64 - l) y * ↑(rexp (-Q1 (D / (a + d)) (D / (a + d)) (t - c * d * (u - s) / D) y)))
  refine Eq.trans ?_ (this.trans ?_)
  --> ⊢ … = ∫ (x : Space), wq x ^ (32 - l) * (starRingEnd ℂ) (wq x) ^ (l - 32) * ↑(rexp (-(Q1 d d u x + Q2 a b c s t (x, y))))
  · simp only [g1_ap hd hd, g2_ap h, ← cexp_mul, mono, map_mul, map_pow, Complex.conj_conj, Complex.conj_ofReal]; congr 1; ext x; /-> x : Space  ⊢ (starRingEnd ℂ) (wq x) ^ (l - 32) * wq x ^ (32 - l) * ↑(rexp (-Q1 d d u x)) * ↑(rexp (-Q2 a b c s t (x, y))) = … * (↑(rexp (-Q1 d d u x)) * ↑(rexp (-Q2 a b c s t (x, y)))) -/ ring
  · generalize -c / (a + d) = k
    --> k : ℝ
    --> ⊢ ↑((32 - l).choose 0) * ↑((l - 32).choose 0) * (↑k * wq y) ^ (32 - l - 0) * (starRingEnd ℂ) (↑k * wq y) ^ (l - 32 - 0) * ↑(ovr 0 (a + d)) * ↑√(π / (a + d)) * ↑(rexp (-(d * (u - s) ^ 2 * (a * b - c * c) / D + …))) = ↑(k ^ mg l * ovr 0 (a + d) * √(π / (a + d)) * rexp (-(d * (u - s) ^ 2 * (a * b - c * c) / D))) * (mono (64 - l) y * ↑(rexp (-Q1 (D / (a + d)) (D / (a + d)) (t - c * d * (u - s) / D) y)))
    simp only [Nat.choose_zero_right, Nat.sub_zero, map_mul, Complex.conj_ofReal, mono, mg, Complex.ofReal_mul, Complex.ofReal_pow, ← cexp_mul,
      show 64 - l - 32 = 32 - l by omega, show 32 - (64 - l) = l - 32 by omega]; /-> ⊢ ↑1 * ↑1 * (↑k * wq y) ^ (32 - l) * (↑k * (starRingEnd ℂ) (wq y)) ^ (l - 32) * ↑(ovr 0 (a + d)) * ↑√(π / (a + d)) * (↑(rexp …) * …) = ↑k ^ (l - 32 + (32 - l)) * ↑(ovr 0 (a + d)) * ↑√(π / (a + d)) * ↑(rexp (-(d * (u - s) ^ 2 * (a * b - c * c) / D))) * (wq y ^ (32 - l) * (starRingEnd ℂ) (wq y) ^ (l - 32) * ↑(rexp (-Q1 (D / (a + d)) (D / (a + d)) (t - c * d * (u - s) / D) y))) -/ ring
lemma NN_ov1 {a d : ℝ} (ha : 0 < a) (hd : 0 < d) (l c f) : NN (g1 l a a c) (g1 l d d f) = π * (mg l).factorial * √π * ov1 (mg l) a c d f := by
  rw [W1.pf_of (IP_gg ha ha hd hd ..)]; simp only [ov1, ovr, ovz, dl_self, add_zero, zero_mul, sqrt_div pi_pos.le, neg_div, sq]; generalize a + d = p; /-> p : ℝ  ⊢ 1 * (π * ↑(mg l).factorial / p ^ (mg l + 1) * (√π / √p * rexp (-(a * d * ((c - f) * (c - f)) / p)))) = π * ↑(mg l).factorial * √π * (rexp (-(a * d * ((c - f) * (c - f)) / p)) / (p ^ (mg l + 1) * √p)) -/ ring

variable [F5 : Fact Facts5] {a : ℕ} (ha : a < 6)
include ha
lemma gg_ok {k} (h : k < 2 * nT (bs a)) : Ok (tf (bs a) k 0) (tf (bs a) k 1) (tf (bs a) k 2) := by
  obtain ⟨x, y, z⟩ := (F5.out.1 a ha).2.2.2 (k / 2) (by omega)
  --> x : 0 < tm (bs a) (k / 2) 0;  y : 0 < tm (bs a) (k / 2) 1
  --> z : 0 < tm (bs a) (k / 2) 0 * tm (bs a) (k / 2) 1 - tm (bs a) (k / 2) 2 * tm (bs a) (k / 2) 2
  by_cases e : k % 2 = 0 <;> simp [tf, e] <;> exact ⟨by assumption, by assumption, by linarith⟩
lemma gg_sm {k} (h : k < 2 * nT (bs a)) : gg a k ∈ Sm _ := (g2_lap (gg_ok ha h) ..).1
lemma gg_lap {k} (h : k < 2 * nT (bs a)) {u} (s : u ∈ Sm _) : T2 (gg a k) u = NN (tgg a k) u := (g2_lap (gg_ok ha h) ..).2 u s
lemma gg_sw {k} (h : k < nT (bs a)) : gg a (2 * k + 1) = sw (gg a (2 * k)) ∧ tgg a (2 * k + 1) = sw (tgg a (2 * k)) := by
  have e : gg a (2 * k + 1) = sw (gg a (2 * k)) := by
    ext x; rw [sw_ap, gg, gg, g2_ap (gg_ok ha (by omega)), g2_ap (gg_ok ha (by omega))]; congr 3; simp [tf, half_odd, Q2]; /-> x : X2  ⊢ (long) -/ ring
  refine ⟨e, D.ext fun x => ?_⟩
  --> x : X2  ⊢ (tgg a (2 * k + 1)).f x = (sw (tgg a (2 * k))).f x
  simp only [sw_ap, tgg, tg2, mulT_ap]; rw [← gg, ← gg, e, sw_ap]; congr 2; simp [tf, half_odd, sqf, lf]; ring
lemma fn_sm (v) : fn 1 a v ∈ Sm _ := by
  rw [fn1]; refine sum_mem fun k h => ?_; rw [mem_range] at h; /-> k : ℕ;  h : k < nT (bs a)  ⊢ cv a v k • (gg a (2 * k) + sg a • gg a (2 * k + 1)) ∈ Sm X2 -/ smooth <;> exact gg_sm ha (by omega)
lemma fn_sw (v) : sw (fn 1 a v) = sg a • fn 1 a v := by
  rw [fn1, map_sum, smul_sum]; refine sum_lt fun k h => ?_
  --> k : ℕ;  h : k < nT (bs a)
  --> ⊢ sw (cv a v k • (gg a (2 * k) + sg a • gg a (2 * k + 1))) = sg a • cv a v k • (gg a (2 * k) + sg a • gg a (2 * k + 1))
  simp only [gg_sw ha h, map_smul, map_add, sw_sw]; /-> ⊢ cv a v k • (sw (gg a (2 * k)) + sg a • gg a (2 * k)) = sg a • cv a v k • (gg a (2 * k) + sg a • sw (gg a (2 * k))) -/ rcases sg_cases a with e | e <;> rw [e] <;> module
lemma tfn_lap {u} (s : u ∈ Sm _) : T2 (fn 1 a 1) u = NN (tfn a) u := by
  simp only [fn1, tfn, PF.sum_l, PF.smul_l, PF.add_l]; /-> ⊢ ∑ x ∈ range (nT (bs a)), cv a 1 x * (T2.f (gg a (2 * x)) u + sg a * T2.f (gg a (2 * x + 1)) u) = ∑ x ∈ range (nT (bs a)), cv a 1 x * (NN.f (tgg a (2 * x)) u + sg a * NN.f (tgg a (2 * x + 1)) u) -/ exact sum_lt fun k h => by rw [gg_lap ha (by omega) s, gg_lap ha (by omega) s]
lemma gm_one (B : PF (D X2)) (kind) (s : ∀ f ∈ Sm _, ∀ g ∈ Sm _, B (sw f) (sw g) = B f g)
    (h : ∀ k < 2 * nT (bs a), ∀ l < 2 * nT (bs a), B (gg a k) (gg a l) = π ^ 3 * e2 kind (-1) 0 (bs a) k l) (v w) :
    gm 1 kind 0 a v w = B (fn 1 a v) (fn 1 a w) := by
  refine (gm_gen B (fun k x l y => ?_) v w).symm
  --> k : ℕ;  x : k < 1 * nT (bs a);  l : ℕ;  y : l < 1 * nT (bs a)
  --> ⊢ B.f (bf 1 a k) (bf 1 a l) = π ^ 3 * eb 1 kind 0 a k l
  rw [one_mul] at x y
  --> x : k < nT (bs a);  y : l < nT (bs a)
  have a1 := h (2 * k) (by omega) (2 * l) (by omega); have a2 := h (2 * k) (by omega) (2 * l + 1) (by omega)
  --> a1 : B.f (gg a (2 * k)) (gg a (2 * l)) = π ^ 3 * e2 kind (-1) 0 (bs a) (2 * k) (2 * l)
  --> a2 : B.f (gg a (2 * k)) (gg a (2 * l + 1)) = π ^ 3 * e2 kind (-1) 0 (bs a) (2 * k) (2 * l + 1)
  have a3 := s _ (gg_sm ha (k := 2 * k) (by omega)) _ (gg_sm ha (k := 2 * l) (by omega))
  --> a3 : B.f (sw (gg a (2 * k))) (sw (gg a (2 * l))) = B.f (gg a (2 * k)) (gg a (2 * l))
  have a4 := s _ (gg_sm ha (k := 2 * k) (by omega)) _ (gg_sm ha (k := 2 * l + 1) (by omega))
  --> a4 : B.f (sw (gg a (2 * k))) (sw (gg a (2 * l + 1))) = B.f (gg a (2 * k)) (gg a (2 * l + 1))
  simp only [bf, eb, if_true, PF.add_l, PF.add_r, PF.smul_l, PF.smul_r, gg_sw ha x, gg_sw ha y, sw_sw] at a2 a4 ⊢
  --> a2 : B.f (gg a (2 * k)) (sw (gg a (2 * l))) = π ^ 3 * e2 kind (-1) 0 (bs a) (2 * k) (2 * l + 1)
  --> a4 : B.f (sw (gg a (2 * k))) (gg a (2 * l)) = B.f (gg a (2 * k)) (sw (gg a (2 * l)))
  --> ⊢ B.f (gg a (2 * k)) (gg a (2 * l)) + sg a * B.f (sw (gg a (2 * k))) (gg a (2 * l)) + sg a * (B.f (gg a (2 * k)) (sw (gg a (2 * l))) + sg a * B.f (sw (gg a (2 * k))) (sw (gg a (2 * l)))) = π ^ 3 * (2 * (e2 kind (-1) 0 (bs a) (2 * k) (2 * l) + sg a * e2 kind (-1) 0 (bs a) (2 * k) (2 * l + 1)))
  rw [a3, a4, a1, a2]; /-> ⊢ π ^ 3 * … + sg a * (π ^ 3 * …) + sg a * (π ^ 3 * e2 kind (-1) 0 (bs a) (2 * k) (2 * l + 1) + sg a * (π ^ 3 * e2 kind (-1) 0 (bs a) (2 * k) (2 * l))) = π ^ 3 * (2 * (e2 kind (-1) 0 (bs a) (2 * k) (2 * l) + sg a * e2 kind (-1) 0 (bs a) (2 * k) (2 * l + 1))) -/ rcases sg_cases a with e | e <;> rw [e] <;> ring
lemma gm_N (v w) : gm 1 0 0 a v w = NN (fn 1 a v) (fn 1 a w) :=
  gm_one ha _ _ (fun _ _ _ _ => NN_sw _ _) (fun _ x _ y => W1.pf_of (el2_spec (gg_ok ha x) (gg_ok ha y) ..).1) v w
lemma gm_T (v w) : gm 1 1 0 a v w = T2 (fn 1 a v) (fn 1 a w) :=
  gm_one ha _ _ (fun f x g y => by rw [T2_ap x y, T2_ap (sm_sw x) (sm_sw y), sw_sw, sw_sw, add_comm])
    (fun _ x _ y => (gg_lap ha x (gg_sm ha y)).trans (W1.pf_of (el2_spec (gg_ok ha x) (gg_ok ha y) ..).2.1)) v w
lemma gm_op (o v w) : gm 1 (o + 3) 0 a v w = (Pee.op o).pf (fn 1 a v) (fn 1 a w) :=
  gm_one ha _ _ (fun f _ g _ => congrArg Complex.re (Pee_sw o f g)) (fun _ x _ y => Wt.pf_of _ ((el2_spec (gg_ok ha x) (gg_ok ha y) ..).2.2.2 Pee Pee_sq o)) v w
lemma gm_V (v w) : gm 1 3 0 a v w = Pee.W.pf (fn 1 a v) (fn 1 a w) := gm_op ha 0 v w
lemma gm_R (v w) : gm 1 4 0 a v w = Pee.R.pf (fn 1 a v) (fn 1 a w) := gm_op ha 1 v w
omit ha in
def nuc2 (i : ℕ) : Pot X2 := (nuc i).fst
lemma gm_N2 (z v w) : gm 2 0 z a v w = NN (fn 2 a v) (fn 2 a w) :=
  (gm_gen _ (fun _ x _ y => W1.pf_of (el2_spec (gg_ok ha x) (gg_ok ha y) _ _ _ _ 0 z).1) v w).symm
lemma gm_op2 (o i v w) : gm 2 (o + 3) (RR i) a v w = ((nuc2 i).op o).pf (fn 2 a v) (fn 2 a w) :=
  (gm_gen _ (fun _ x _ y => Wt.pf_of _ ((el2_spec (gg_ok ha x) (gg_ok ha y) _ _ _ _ 0 (RR i)).2.2.2 (nuc2 i) (Pen_sq _) o)) v w).symm
lemma gm_A (i v w) : gm 2 3 (RR i) a v w = (nuc2 i).W.pf (fn 2 a v) (fn 2 a w) := gm_op2 ha 0 i v w
omit ha in
def xi (a : ℕ) := fn 1 a 0 - fn 1 a 1
omit ha in
def errA (a i : ℕ) := fn 1 a 0 - (nuc2 i).mul (fn 2 a (i + 8))
omit ha in
def errV (a : ℕ) := fn 1 a 0 + emb2 (PM 0 a 3) - Pee.mul (fn 1 a 4)
omit ha in
def errN (a : ℕ) := tfn a + fn 1 a 7 + wf a 2
lemma xi_sm : xi a ∈ Sm _ := sub_mem (fn_sm ha 0) (fn_sm ha 1)
lemma xi_norm : T2 (xi a) (xi a) = rT a := by
  rw [rT, if_neg (by omega)]; simp only [gm_T ha, xi, PF.sub_l, PF.sub_r, T2.symm (fn 1 a 1) (fn 1 a 0)]; /-> ⊢ T2.f (fn 1 a 0) (fn 1 a 0) - T2.f (fn 1 a 0) (fn 1 a 1) - (T2.f (fn 1 a 0) (fn 1 a 1) - T2.f (fn 1 a 1) (fn 1 a 1)) = T2.f (fn 1 a 0) (fn 1 a 0) - 2 * T2.f (fn 1 a 0) (fn 1 a 1) + T2.f (fn 1 a 1) (fn 1 a 1) -/ ring
lemma errA_norm (i) : (nuc2 i).W.pf.n (errA a i) = √(rA a i) := by
  rw [rA, if_neg (by omega), PF.n, errA, Pot.baz, gm_A ha, gm_N2 ha, fn13, gm_op2 ha 1]; /-> ⊢ √((nuc2 i).W.pf.f (fn 1 a 0) (fn 1 a 0) - 2 * NN.f (fn 1 a 0) (fn 2 a (i + 8)) + (nuc2 i).R.pf.f (fn 2 a (i + 8)) (fn 2 a (i + 8))) = √((nuc2 i).W.pf.f (fn 1 a 0) (fn 1 a 0) - 2 * NN.f (fn 1 a 0) (fn 2 a (i + 8)) + ((nuc2 i).op 1).pf.f (fn 2 a (i + 8)) (fn 2 a (i + 8))) -/ rfl
omit ha in
lemma Ta_half {f} (s : f ∈ Sm _) (p : sw f = sg a • f) : Ta f f = T2 f f / 2 := by
  rw [T2_ap s s, p, PF.smul_l, PF.smul_r, ← mul_assoc, sg_sq]; /-> ⊢ Ta.f f f = (Ta.f f f + 1 * Ta.f f f) / 2 -/ ring
lemma fn7 : fn 1 a 7 = fn 1 a 4 - ∑ i ∈ range 5, ZZ i • (fn 2 a (i + 8) + sg a • sw (fn 2 a (i + 8))) - fn 1 a 2 - en a 0 • fn 1 a 0 - en a 1 • fn 1 (src a) 0 := by
  have e (i) (h : i < 5) : fn 2 a (i + 8) + sg a • sw (fn 2 a (i + 8)) =
      ∑ k ∈ range (nT (bs a)), (co a (i + 8) (2 * k) + sg a * co a (i + 8) (2 * k + 1)) • (gg a (2 * k) + sg a • gg a (2 * k + 1)) := by
    rw [fn2, sum_two, map_sum, smul_sum, ← sum_add_distrib]; refine sum_lt fun k x => ?_
    --> k : ℕ;  x : k < nT (bs a)
    --> ⊢ cv a (i + 8) (2 * k) • gg a (2 * k) + cv a (i + 8) (2 * k + 1) • gg a (2 * k + 1) + sg a • sw (cv a (i + 8) (2 * k) • gg a (2 * k) + cv a (i + 8) (2 * k + 1) • gg a (2 * k + 1)) = …
    simp only [cv_co (v := i + 8) (by omega) (by omega), gg_sw ha x, map_add, map_smul, sw_sw]; /-> ⊢ co a (i + 8) (2 * k) • gg a (2 * k) + co a (i + 8) (2 * k + 1) • sw (gg a (2 * k)) + sg a • (co a (i + 8) (2 * k) • sw (gg a (2 * k)) + co a (i + 8) (2 * k + 1) • gg a (2 * k)) = … • (gg a (2 * k) + sg a • sw (gg a (2 * k))) -/ rcases sg_cases a with e | e <;> rw [e] <;> module
  have b := (F5.out.1 a ha).2.1
  --> b : bs (src a) = bs a
  rw [sum_lt fun i h => by rw [e i h]]
  --> ⊢ fn 1 a 7 = fn 1 a 4 - ∑ i ∈ range 5, ZZ i • ∑ k ∈ range (nT (bs a)), (co a (i + 8) (2 * k) + sg a * co a (i + 8) (2 * k + 1)) • (gg a (2 * k) + sg a • gg a (2 * k + 1)) - fn 1 a 2 - en a 0 • fn 1 a 0 - en a 1 • fn 1 (src a) 0
  simp only [fn1, b, show sg (src a) = sg a by simp only [sg, b], show gg (src a) = gg a by unfold gg; rw [b], smul_sum]
  rw [sum_comm]; simp only [← sum_sub_distrib, smul_smul, ← sum_smul, ← sub_smul]; refine sum_lt fun k h => ?_
  --> k : ℕ;  h : k < nT (bs a)
  --> ⊢ cv a 7 k • … = (cv a 4 k - ∑ i ∈ range 5, ZZ i * (co a (i + 8) (2 * k) + sg a * co a (i + 8) (2 * k + 1)) - cv a 2 k - en a 0 * cv a 0 k - en a 1 * cv (src a) 0 k) • (gg a (2 * k) + sg a • gg a (2 * k + 1))
  congr 1; /-> ⊢ cv a 7 k = … - en a 1 * cv (src a) 0 k -/ simp [cv, h]
lemma rN_eq : NN (tfn a + fn 1 a 7) (tfn a + fn 1 a 7) = rN a := by
  let y (k i : ℕ) := cv a 1 k • tgg a i + cv a 7 k • gg a i
  have one (k l) {i j} (x : i < 2 * nT (bs a)) (z : j < 2 * nT (bs a)) : NN (y k i) (y l j) =
      π ^ 3 * e3 (bs a) i j (cv a 7 k * cv a 7 l) (cv a 1 k * cv a 7 l + cv a 7 k * cv a 1 l) (cv a 1 k * cv a 1 l) := by
    obtain ⟨a0, a1, a2, -⟩ := el2_spec (gg_ok ha x) (gg_ok ha z) (tf (bs a) i 3) (tf (bs a) i 4) (tf (bs a) j 3) (tf (bs a) j 4) 0 0
    --> a0 : IP (g2 (tf (bs a) i 0) (tf (bs a) i 1) (tf (bs a) i 2) (tf (bs a) i 3) (tf (bs a) i 4)) (g2 (tf (bs a) j 0) (tf (bs a) j 1) (tf (bs a) j 2) (tf (bs a) j 3) (tf (bs a) j 4)) = ↑(π ^ 3 * el2 0 0 0 (tf (bs a) i 0) (tf (bs a) i 1) (tf (bs a) i 2) (tf (bs a) i 3) (tf (bs a) i 4) (tf (bs a) j 0) (tf (bs a) j 1) (tf (bs a) j 2) (tf (bs a) j 3) (tf (bs a) j 4))
    --> a1 : IP (tg2 (tf (bs a) i 0) (tf (bs a) i 1) (tf (bs a) i 2) (tf (bs a) i 3) (tf (bs a) i 4)) (g2 (tf (bs a) j 0) (tf (bs a) j 1) (tf (bs a) j 2) (tf (bs a) j 3) (tf (bs a) j 4)) = ↑(π ^ 3 * el2 1 0 0 (tf (bs a) i 0) (tf (bs a) i 1) (tf (bs a) i 2) (tf (bs a) i 3) (tf (bs a) i 4) (tf (bs a) j 0) (tf (bs a) j 1) (tf (bs a) j 2) (tf (bs a) j 3) (tf (bs a) j 4))
    --> a2 : IP (tg2 (tf (bs a) i 0) (tf (bs a) i 1) (tf (bs a) i 2) (tf (bs a) i 3) (tf (bs a) i 4)) (tg2 (tf (bs a) j 0) (tf (bs a) j 1) (tf (bs a) j 2) (tf (bs a) j 3) (tf (bs a) j 4)) = ↑(π ^ 3 * el2 2 0 0 (tf (bs a) i 0) (tf (bs a) i 1) (tf (bs a) i 2) (tf (bs a) i 3) (tf (bs a) i 4) (tf (bs a) j 0) (tf (bs a) j 1) (tf (bs a) j 2) (tf (bs a) j 3) (tf (bs a) j 4))
    simp only [y, PF.add_l, PF.add_r, PF.smul_l, PF.smul_r]
    --> ⊢ cv a 1 l * (cv a 1 k * NN.f (tgg a i) (tgg a j) + cv a 7 k * NN.f (gg a i) (tgg a j)) + cv a 7 l * (cv a 1 k * NN.f (tgg a i) (gg a j) + cv a 7 k * NN.f (gg a i) (gg a j)) = …
    rw [(NN).symm (gg a i) (tgg a j), ← gg_lap ha z (gg_sm ha x), T2.symm, gg_lap ha x (gg_sm ha z), e3, tdet, tdet, el3_eq (gg_ok ha x) (gg_ok ha z)]
    simp only [gg, tgg, W1.pf_of a0, W1.pf_of a1, W1.pf_of a2]; ring
  have two {k l} (x : k < nT (bs a)) (z : l < nT (bs a)) : NN (y k (2 * k) + sg a • y k (2 * k + 1)) (y l (2 * l) + sg a • y l (2 * l + 1)) = 2 * π ^ 3 * ez a k l := by
    have s {k} (x : k < nT (bs a)) : sw (y k (2 * k)) = y k (2 * k + 1) ∧ sw (y k (2 * k + 1)) = y k (2 * k) := by simp [y, gg_sw ha x]
    simp only [PF.add_l, PF.add_r, PF.smul_l, PF.smul_r]; simp only [← NN_sw (y k (2 * k + 1)), s x, s z]
    --> ⊢ NN.f (y k (2 * k)) (y l (2 * l)) + sg a * NN.f (y k (2 * k)) (y l (2 * l + 1)) + sg a * (NN.f (y k (2 * k)) (y l (2 * l + 1)) + sg a * NN.f (y k (2 * k)) (y l (2 * l))) = 2 * π ^ 3 * ez a k l
    rw [one k l (by omega) (by omega), one k l (by omega) (by omega), ez]; rcases sg_cases a with e | e <;> rw [e] <;> ring
  have z {k} (h : cv a 1 k = 0 ∧ cv a 7 k = 0) (i) : y k i = 0 := by simp [y, h]
  rw [show tfn a + fn 1 a 7 = ∑ k ∈ range (nT (bs a)), (y k (2 * k) + sg a • y k (2 * k + 1)) by
    rw [tfn, fn1, ← sum_add_distrib]; exact sum_lt fun k _ => by simp only [y]; module, PF.sum_sum, sum_half _ fun _ _ => PF.symm _ _ _, rN, mul_sum]
  --> ⊢ ∑ i ∈ range (nT (bs a)), (NN.f (y i (2 * i) + sg a • y i (2 * i + 1)) (y i (2 * i) + sg a • y i (2 * i + 1)) + 2 * ∑ j ∈ range i, NN.f (y i (2 * i) + sg a • y i (2 * i + 1)) (y j (2 * j) + sg a • y j (2 * j + 1))) = ∑ i ∈ range (nT (bs a)), 2 * π ^ 3 * rN1 i a
  refine sum_lt fun k x => ?_; rw [rN1]; split_ifs with h
  --> k : ℕ;  x : k < nT (bs a);  h : cv a 1 k = 0 ∧ cv a 7 k = 0
  --> ⊢ NN.f (y k (2 * k) + sg a • y k (2 * k + 1)) (y k (2 * k) + sg a • y k (2 * k + 1)) + 2 * ∑ j ∈ range k, NN.f (y k (2 * k) + sg a • y k (2 * k + 1)) … = 2 * π ^ 3 * 0
  · simp [z h]
  --> k : ℕ;  x : k < nT (bs a);  h : ¬(cv a 1 k = 0 ∧ cv a 7 k = 0)
  --> ⊢ NN.f (y k (2 * k) + sg a • y k (2 * k + 1)) (y k (2 * k) + sg a • y k (2 * k + 1)) + 2 * ∑ j ∈ range k, NN.f (y k (2 * k) + sg a • y k (2 * k + 1)) … = 2 * π ^ 3 * (ez a k k + 2 * ∑ l ∈ range k, if cv a 1 l = 0 ∧ cv a 7 l = 0 then 0 else ez a k l)
  rw [two x x, mul_add, mul_left_comm _ 2, mul_sum _ _ (2 * _)]; congr 2; refine sum_lt fun l w => ?_; split_ifs with h
  --> l : ℕ;  w : l < k;  h : cv a 1 l = 0 ∧ cv a 7 l = 0
  --> ⊢ NN.f (y k (2 * k) + sg a • y k (2 * k + 1)) (y l (2 * l) + sg a • y l (2 * l + 1)) = 2 * π ^ 3 * 0
  · simp [z h]
  --> l : ℕ;  w : l < k;  h : ¬(cv a 1 l = 0 ∧ cv a 7 l = 0)
  --> ⊢ NN.f (y k (2 * k) + sg a • y k (2 * k + 1)) (y l (2 * l) + sg a • y l (2 * l + 1)) = 2 * π ^ 3 * ez a k l
  · exact two x (by omega)
lemma wal_pos {t} (h : t < 2) : 0 ≤ wal (bs a) t := (F5.out.1 a ha).2.2.1 t h
omit ha in
def WW (a t : ℕ) : Wt X2 := (gW (wal (bs a) t) (RR 0)).fst
lemma tw_spec {t k} (ht : t < 2) (h : k < 2 * nT (bs a)) : Ok (tw (bs a) t k 0) (tf (bs a) k 1) (tf (bs a) k 2) ∧ ∀ f, (WW a t).ip f (gg a k) =
    tw (bs a) t k 3 * IP f (g2 (tw (bs a) t k 0) (tf (bs a) k 1) (tf (bs a) k 2) (tw (bs a) t k 1) (tw (bs a) t k 2)) := by
  have ok := gg_ok ha h; have p := wal_pos ha ht
  --> ok : Ok (tf (bs a) k 0) (tf (bs a) k 1) (tf (bs a) k 2);  p : 0 ≤ wal (bs a) t
  simp only [tw, gg, WW, if_true, one_ne_zero, OfNat.ofNat_ne_zero, OfNat.ofNat_ne_one, if_false, Nat.reduceEqDiff]
  generalize tf (bs a) k 0 = A at *; generalize tf (bs a) k 1 = B at *; generalize tf (bs a) k 2 = C at *; generalize wal (bs a) t = g at *
  --> A B C : ℝ;  ok : Ok A B C;  g : ℝ;  p : 0 ≤ g
  --> ⊢ Ok (A + g) B C ∧ ∀ (f : D X2), (gW g (RR 0)).fst.ip f (g2 A B C (tf (bs a) k 3) (tf (bs a) k 4)) = ↑(rexp (-(g * (RR 0 - tf (bs a) k 3) / ((A + g) * B - C * C) * (A * B - C * C) * (RR 0 - tf (bs a) k 3)))) * IP f (g2 (A + g) B C (tf (bs a) k 3 + g * (RR 0 - tf (bs a) k 3) / ((A + g) * B - C * C) * B) (tf (bs a) k 4 + -(g * (RR 0 - tf (bs a) k 3) / ((A + g) * B - C * C)) * C))
  generalize tf (bs a) k 3 = s; generalize tf (bs a) k 4 = u
  --> s u : ℝ
  --> ⊢ Ok (A + g) B C ∧ ∀ (f : D X2), (gW g (RR 0)).fst.ip f (g2 A B C s u) = ↑(rexp (-(g * (RR 0 - s) / ((A + g) * B - C * C) * (A * B - C * C) * (RR 0 - s)))) * IP f (g2 (A + g) B C (s + g * (RR 0 - s) / ((A + g) * B - C * C) * B) (u + -(g * (RR 0 - s) / ((A + g) * B - C * C)) * C))
  have ok' := ok.add' (e := 0) (f := 0) p le_rfl (by simp); rw [add_zero, add_zero] at ok'
  --> ok' : Ok (A + g) B C
  have e := div_mul_cancel₀ (g * (RR 0 - s)) ok'.2.2.ne'
  --> e : g * (RR 0 - s) / ((A + g) * B - C * C) * ((A + g) * B - C * C) = g * (RR 0 - s)
  generalize g * (RR 0 - s) / ((A + g) * B - C * C) = y at *
  --> y : ℝ;  e : y * ((A + g) * B - C * C) = g * (RR 0 - s)
  --> ⊢ Ok (A + g) B C ∧ ∀ (f : D X2), … = ↑(rexp (-(y * (A * B - C * C) * (RR 0 - s)))) * IP f (g2 (A + g) B C (s + y * B) (u + -y * C))
  refine ⟨ok', fun f => ?_⟩
  --> f : D X2
  rw [IP_eq, Wt.ip, ← integral_const_mul]; congr 1; ext x
  --> x : X2
  --> ⊢ ↑((gW g (RR 0)).fst.w x) * ((starRingEnd ℂ) (f.f x) * (g2 A B C s u).f x) = … * ((starRingEnd ℂ) (f.f x) * ….f x)
  rw [Wt.fst_w, gW_w p, g2_ap ok, g2_ap ok', mul_left_comm, cexp_mul, mul_left_comm, cexp_mul]; congr 4
  --> ⊢ Q1 g g (RR 0) x.1 + Q2 A B C s u x = y * (A * B - C * C) * (RR 0 - s) + Q2 (A + g) B C (s + y * B) (u + -y * C) x
  have := Q2_sum (a := A) (b := B) (c := C) (s := s) (t := u) (d := g) (e := 0) (f := 0) (u := RR 0) (v := u) (m1 := y * B) (m2 := -y * C)
    (by linear_combination e) (by ring) x
  --> this : Q2 A B C s u x + Q2 g 0 0 (RR 0) u x = (A * (y * B) + C * (-y * C)) * (RR 0 - s) + (C * (y * B) + B * (-y * C)) * (u - u) + Q2 (A + g) (B + 0) (C + 0) (s + y * B) (u + -y * C) x
  rw [add_zero, add_zero, show Q2 g 0 0 (RR 0) u x = Q1 g g (RR 0) x.1 by unfold Q1 Q2; ring] at this; /-> this : Q2 A B C s u x + Q1 g g (RR 0) x.1 = … + Q2 (A + g) B C (s + y * B) (u + -y * C) x -/ linear_combination this

variable [F2 : Fact Facts2]
lemma PM_gen (W : Wt X2) (u : ℕ → ℕ → D Space) {kind v} (hv : v < 7) (v1 : v ≠ 1) (nd : need kind v 0 = 1 ∧ (kind ≠ 0 → need kind v 1 = 1))
    (h : ∀ l < 65, ∀ l' < 65, ∀ i < nA (mg l), ∀ j < nA (mg l'), ∀ k < 2 * nT (bs a), W.ip (u l i ⊠ prim l' j) (gg a k) =
      (dl (l + l') 64 * ((mg l).factorial * π ^ 3 * pe kind (bs a) k (mg l) i j) : ℝ))
    (sy : kind = 0 → W = W1 ∧ u = prim) {p q} (hp : p < NN0) (hq : q < NN0) :
    W.ip ((∑ i ∈ range (nA (mg (lab p))), CO (mg (lab p)) (rad p) i • u (lab p) i) ⊠ mo q) (fn 1 a v) = PM kind a v p q := by
  have x := lab_lt hp; have y := lab_lt hq
  --> x : lab p < 65;  y : lab q < 65
  simp only [sum_tens, smul_tens, W.ip_sum_l, W.ip_smul_l]; simp only [mo, orb_ao y (rad_lt hq), tens_sum, tens_smul, W.ip_sum_l, W.ip_smul_l]
  --> ⊢ ∑ x ∈ range (nA (mg (lab p))), ↑(CO (mg (lab p)) (rad p) x) * ∑ x_1 ∈ range (nA (mg (lab q))), ↑(CO (mg (lab q)) (rad q) x_1) * W.ip (u (lab p) x ⊠ prim (lab q) x_1) (fn 1 a v) = ↑(PM kind a v p q)
  unfold PM; generalize lab p = l at *; generalize lab q = l' at *
  --> l : ℕ;  x : l < 65;  l' : ℕ;  y : l' < 65
  --> ⊢ ∑ x ∈ range (nA (mg l)), ↑(CO (mg l) (rad p) x) * ∑ x_1 ∈ range (nA (mg l')), ↑(CO (mg l') (rad q) x_1) * W.ip (u l x ⊠ prim l' x_1) (fn 1 a v) = ↑(if l + l' = 64 then kd (l + l') 64 * ph2 (rad p) (rad q) kind a v (mag l) else 0)
  simp only [fn1, W.ip_sum_r, W.ip_smul_r, W.ip_add_r, cv_co (v := v) (by omega) (by omega)]
  --> ⊢ ∑ x ∈ range (nA (mg l)), ↑(CO (mg l) (rad p) x) * ∑ x_1 ∈ range (nA (mg l')), ↑(CO (mg l') (rad q) x_1) * ∑ x_2 ∈ range (nT (bs a)), ↑(co a v x_2) * (W.ip (u l x ⊠ prim l' x_1) (gg a (2 * x_2)) + ↑(sg a) * W.ip (u l x ⊠ prim l' x_1) (gg a (2 * x_2 + 1))) = …
  split_ifs with e
  swap
  --> e : ¬l + l' = 64
  --> ⊢ ∑ x ∈ range (nA (mg l)), ↑(CO (mg l) (rad p) x) * ∑ x_1 ∈ range (nA (mg l')), ↑(CO (mg l') (rad q) x_1) * ∑ x_2 ∈ range (nT (bs a)), ↑(co a v x_2) * (W.ip (u l x ⊠ prim l' x_1) (gg a (2 * x_2)) + ↑(sg a) * W.ip (u l x ⊠ prim l' x_1) (gg a (2 * x_2 + 1))) = ↑0
  · refine sum_eq_zero fun i hi => mul_eq_zero_of_right _ (sum_eq_zero fun j hj => mul_eq_zero_of_right _ (sum_eq_zero fun k hk => ?_))
    --> i : ℕ;  hi : i ∈ range (nA (mg l));  j : ℕ;  hj : j ∈ range (nA (mg l'));  k : ℕ
    --> hk : k ∈ range (nT (bs a))
    --> ⊢ ↑(co a v k) * (W.ip (u l i ⊠ prim l' j) (gg a (2 * k)) + ↑(sg a) * W.ip (u l i ⊠ prim l' j) (gg a (2 * k + 1))) = 0
    rw [mem_range] at hi hj hk; rw [h l x l' y i hi j hj _ (by omega), h l x l' y i hi j hj _ (by omega)]; /-> hi : i < nA (mg l);  hj : j < nA (mg l');  hk : k < nT (bs a)  ⊢ ↑(co a v k) * (↑(dl (l + l') 64 * (↑(mg l).factorial * π ^ 3 * pe kind (bs a) (2 * k) (mg l) i j)) + ↑(sg a) * ↑(dl (l + l') 64 * (↑(mg l).factorial * π ^ 3 * pe kind (bs a) (2 * k + 1) (mg l) i j))) = 0 -/ simp [dl, e]
  --> e : l + l' = 64  ⊢ … = ↑(kd (l + l') 64 * …)
  have m : mg l' = mg l := by unfold mg; /-> ⊢ l' - 32 + (32 - l') = l - 32 + (32 - l) -/ omega
  simp only [e, kd_eq, dl_self, one_mul, ph2, ph1, mag_eq, m, Complex.ofReal_sum, Complex.ofReal_mul]
  --> ⊢ ∑ x ∈ range (nA (mg l)), ↑(CO (mg l) (rad p) x) * ∑ x_1 ∈ range (nA (mg l)), ↑(CO (mg l) (rad q) x_1) * … = ∑ x ∈ range (nA (mg l)), ↑(CO (mg l) (rad p) x) * ∑ x_1 ∈ range (nA (mg l)), ↑(CO (mg l) (rad q) x_1) * ↑(ph x x_1 kind a v 0 (mg l) + sg a * if kind = 0 then ph x_1 x kind a v 0 (mg l) else ph x x_1 kind a v 1 (mg l))
  refine sum_lt fun i hi => congrArg _ (sum_lt fun j hj => congrArg _ ?_)
  --> i : ℕ;  hi : i < nA (mg l);  j : ℕ;  hj : j < nA (mg l)
  --> ⊢ ∑ x ∈ range (nT (bs a)), ↑(co a v x) * (W.ip (u l i ⊠ prim l' j) (gg a (2 * x)) + ↑(sg a) * W.ip (u l i ⊠ prim l' j) (gg a (2 * x + 1))) = ↑(ph i j kind a v 0 (mg l) + sg a * if kind = 0 then ph j i kind a v 0 (mg l) else ph i j kind a v 1 (mg l))
  have E (f) (n : need kind v f = 1) (hf : f < 2) {l1 l2 i j} (x : l1 < 65) (y : l2 < 65) (e : l1 + l2 = 64) (m1 : mg l1 = mg l) (m2 : mg l2 = mg l)
      (hi : i < nA (mg l)) (hj : j < nA (mg l)) :
      ph i j kind a v f (mg l) = ∑ k ∈ range (nT (bs a)), co a v k * W.ip (u l1 i ⊠ prim l2 j) (gg a (2 * k + f)) := by
    rw [ph, if_pos ⟨v1, n, hi, hj⟩]; simp only [ite_mul_self, mul_sum, Complex.ofReal_sum]; refine sum_lt fun k hk => ?_
    --> k : ℕ;  hk : k < nT (bs a)
    --> ⊢ ↑(↑(mg l).factorial * π ^ 3 * (co a v k * pe kind (bs a) (2 * k + f) (mg l) i j)) = …
    rw [h l1 x l2 y i (m1 ▸ hi) j (m2 ▸ hj) _ (by omega), e, m1, dl_self]; push_cast; /-> ⊢ ↑(mg l).factorial * ↑π ^ 3 * (↑(co a v k) * ↑(pe kind (bs a) (2 * k + f) (mg l) i j)) = ↑(co a v k) * (1 * (↑(mg l).factorial * ↑π ^ 3 * ↑(pe kind (bs a) (2 * k + f) (mg l) i j))) -/ ring
  simp only [mul_add, sum_add_distrib, mul_left_comm _ (sg a : ℂ), ← mul_sum]
  --> ⊢ ∑ x ∈ range (nT (bs a)), ↑(co a v x) * … + ↑(sg a) * ∑ i_1 ∈ range (nT (bs a)), ↑(co a v i_1) * W.ip (u l i ⊠ prim l' j) (gg a (2 * i_1 + 1)) = …
  rw [Complex.ofReal_add, Complex.ofReal_mul, E 0 nd.1 two_pos x y e rfl m hi hj]; congr 2; split_ifs with k
  --> k : kind = 0  ⊢ … = ↑(ph j i kind a v 0 (mg l))
  · rw [E 0 nd.1 two_pos y x (by omega) m rfl hj hi]; obtain ⟨rfl, rfl⟩ := sy k
    --> h : ∀ l < 65, ∀ l' < 65, ∀ i < nA (mg l), ∀ j < nA (mg l'), ∀ k < 2 * nT (bs a), IP (prim l i ⊠ prim l' j) (gg a k) = …
    --> sy : kind = 0 → W1 = W1 ∧ prim = prim
    --> E : ∀ (f : ℕ), need kind v f = 1 → f < 2 → ∀ {l1 l2 i j : ℕ}, l1 < 65 → l2 < 65 → l1 + l2 = 64 → mg l1 = mg l → mg l2 = mg l → i < nA (mg l) → j < nA (mg l) → ↑(ph i j kind a v f (mg l)) = ∑ k ∈ range (nT (bs a)), ↑(co a v k) * IP (prim l1 i ⊠ prim l2 j) (gg a (2 * k + f))
    --> ⊢ ∑ i_1 ∈ range (nT (bs a)), ↑(co a v i_1) * IP (prim l i ⊠ prim l' j) (gg a (2 * i_1 + 1)) = ∑ k ∈ range (nT (bs a)), ↑(co a v k) * IP (prim l' j ⊠ prim l i) (gg a (2 * k + 0))
    exact sum_lt fun k hk => by rw [(gg_sw ha hk).1, ← IP_sw, sw_tens, sw_sw, add_zero]
  --> k : ¬kind = 0  ⊢ … = ↑(ph i j kind a v 1 (mg l))
  · rw [E 1 (nd.2 k) one_lt_two x y e rfl m hi hj]
omit ha in
lemma pr2_prim {A B C : ℝ} (ok : Ok A B C) (s t) {l l' i j} (x : l < 65) (y : l' < 65) (hi : i < nA (mg l)) (hj : j < nA (mg l')) :
    IP (prim l i ⊠ prim l' j) (g2 A B C s t) = (dl (l + l') 64 * ((mg l).factorial * π ^ 3 *
      pr2 0 (mg l) A B C s t (pa (mg l) i) (pa (mg l) j) (pc (mg l) i) (pc (mg l) j)) : ℝ) ∧
    IP (tprim l i ⊠ prim l' j) (g2 A B C s t) = (dl (l + l') 64 * ((mg l).factorial * π ^ 3 *
      pr2 1 (mg l) A B C s t (pa (mg l) i) (pa (mg l) j) (pc (mg l) i) (pc (mg l) j)) : ℝ) := by
  simp only [prim, tprim, pr2_spec ok (pa_pos x (hi.trans_le (nA_le x))) (pa_pos y (hj.trans_le (nA_le y)))]
  --> ⊢ ↑(dl (l + l') 64 * (↑(mg l).factorial * π ^ 3 * pr2 0 (mg l) A B C s t (pa (mg l) i) (pa (mg l') j) (pc (mg l) i) (pc (mg l') j))) = … ∧ ↑(dl (l + l') 64 * (↑(mg l).factorial * π ^ 3 * pr2 1 (mg l) A B C s t (pa (mg l) i) (pa (mg l') j) (pc (mg l) i) (pc (mg l') j))) = …
  by_cases e : l + l' = 64
  --> e : l + l' = 64
  · rw [show mg l' = mg l by unfold mg; omega]; /-> ⊢ … = ↑(dl (l + l') 64 * (↑(mg l).factorial * π ^ 3 * pr2 0 (mg l) A B C s t (pa (mg l) i) (pa (mg l) j) (pc (mg l) i) (pc (mg l) j))) ∧ … = ↑(dl (l + l') 64 * (↑(mg l).factorial * π ^ 3 * pr2 1 (mg l) A B C s t (pa (mg l) i) (pa (mg l) j) (pc (mg l) i) (pc (mg l) j))) -/ exact ⟨rfl, rfl⟩
  --> e : ¬l + l' = 64
  · simp [dl, e]
lemma fn_co {v} (hv : v < 7) (v1 : v ≠ 1) : Co (fn 1 a v) (PM 0 a v) := fun p hp q hq => by
  --> ⊢ IP (mo p ⊠ mo q) (fn 1 a v) = ↑(PM 0 a v p q)
  rw [mo, orb_ao (lab_lt hp) (rad_lt hp)]
  --> ⊢ IP ((∑ i ∈ range (nA (mg (lab p))), CO (mg (lab p)) (rad p) i • prim (lab p) i) ⊠ mo q) (fn 1 a v) = ↑(PM 0 a v p q)
  exact PM_gen (kind := 0) ha W1 prim hv v1 (by simp [need]) (fun l x l' y i hi j hj k h => (pr2_prim (gg_ok ha h) _ _ x y hi hj).1) (by simp) hp hq
lemma fn_T {v} (hv : v = 0 ∨ v = 3 ∨ v = 5 ∨ v = 6) (B) : T2 (emb2 B) (fn 1 a v) = dot B fun p q => PM 1 a v p q + sg a * PM 1 a v q p := by
  have k (B) : Ta (emb2 B) (fn 1 a v) = dot B (PM 1 a v) := by
    simp only [emb2_eq, PF.sum_l, PF.smul_l]; refine sum_lt fun p hp => sum_lt fun q hq => congrArg _ ?_
    --> p : ℕ;  hp : p < NN0;  q : ℕ;  hq : q < NN0  ⊢ Ta.f (mo p ⊠ mo q) (fn 1 a v) = PM 1 a v p q
    obtain ⟨w, s, n, t⟩ := lap_fst (mo_sm hp) (mo_sm hq) (fn_sm ha v)
    --> w : Space → D Space;  s : ∀ (y : Space), w y ∈ Sm Space
    --> n : ∀ (g : D Space), Lift (fun y => NN.f g (w y)) (NN.f (g ⊠ mo q) (fn 1 a v))
    --> t : ∀ (j : Space → Space), Lift (fun y => (kin j).f (mo p) (w y)) ((kin fun x => (j x, 0)).f (mo p ⊠ mo q) (fn 1 a v))
    rw [Ta, (t fun x => x).eq (n (tcmb CO (lab p) (rad p))) fun y => (cmb_lap (lab_lt hp) ..).2 _ (s y), torb_ao (lab_lt hp) (rad_lt hp)]
    --> ⊢ NN.f ((∑ i ∈ range (nA (mg (lab p))), CO (mg (lab p)) (rad p) i • tprim (lab p) i) ⊠ mo q) (fn 1 a v) = PM 1 a v p q
    exact W1.pf_of (PM_gen (kind := 1) ha W1 tprim (by omega) (by omega) (by rcases hv with rfl | rfl | rfl | rfl <;> simp [need])
      (fun l x l' y i hi j hj k h => (pr2_prim (gg_ok ha h) _ _ x y hi hj).2) (by simp) hp hq)
  rw [T2_ap (sm_emb2 _) (fn_sm ha v), fn_sw ha, sw_emb2, PF.smul_r, k, k]; simp only [dot, mul_add, sum_add_distrib, mul_sum, trn, mul_left_comm (sg a)]
  --> ⊢ ∑ p ∈ 𝓜, ∑ q ∈ 𝓜, B p q * PM 1 a v p q + ∑ x ∈ 𝓜, ∑ x_1 ∈ 𝓜, B x_1 x * (sg a * PM 1 a v x x_1) = ∑ p ∈ 𝓜, ∑ q ∈ 𝓜, B p q * PM 1 a v p q + ∑ x ∈ 𝓜, ∑ x_1 ∈ 𝓜, B x x_1 * (sg a * PM 1 a v x_1 x)
  congr 1; /-> ⊢ ∑ x ∈ 𝓜, ∑ x_1 ∈ 𝓜, B x_1 x * (sg a * PM 1 a v x x_1) = ∑ x ∈ 𝓜, ∑ x_1 ∈ 𝓜, B x x_1 * (sg a * PM 1 a v x_1 x) -/ exact sum_comm
lemma dist_N {v} (hv : v < 7) (v1 : v ≠ 1) (B) :
    NN (fn 1 a v - emb2 B) (fn 1 a v - emb2 B) = nn a v + ∑ p ∈ 𝓜, ∑ q ∈ 𝓜, B p q * (B p q - 2 * PM 0 a v p q) := by
  simp only [PF.sub_l, PF.sub_r, NN_emb2, (fn_co ha hv v1).nn, (fn_co ha hv v1).nn', nn, if_neg v1, gm_N ha, dot, mul_sub, sum_sub_distrib, mul_left_comm _ (2 : ℝ), ← mul_sum]; /-> ⊢ NN.f (fn 1 a v) (fn 1 a v) - ∑ p ∈ 𝓜, ∑ q ∈ 𝓜, B p q * PM 0 a v p q - (∑ p ∈ 𝓜, ∑ q ∈ 𝓜, B p q * PM 0 a v p q - ∑ p ∈ 𝓜, ∑ q ∈ 𝓜, B p q * B p q) = NN.f (fn 1 a v) (fn 1 a v) + (∑ x ∈ 𝓜, ∑ x_1 ∈ 𝓜, B x x_1 * B x x_1 - 2 * ∑ i ∈ 𝓜, ∑ i_1 ∈ 𝓜, B i i_1 * PM 0 a v i i_1) -/ ring
lemma nt_eq {v} (hv : v = 0 ∨ v = 3 ∨ v = 5 ∨ v = 6) : nt a v = T2 (fn 1 a v) (fn 1 a v) := by
  rw [nt, if_pos (by rcases hv with rfl | rfl | rfl | rfl <;> rfl), gm_T ha]
lemma dist_T {v} (hv : v = 0 ∨ v = 3 ∨ v = 5 ∨ v = 6) (B) : T2 (fn 1 a v - emb2 B) (fn 1 a v - emb2 B) = nt a v + ∑ p ∈ 𝓜, ∑ q ∈ 𝓜,
    B p q * (∑ r ∈ 𝓜, (om 1 p r * B r q + om 1 q r * B p r) - 2 * (PM 1 a v p q + sg a * PM 1 a v q p)) := by
  simp only [PF.sub_l, PF.sub_r, T2_emb2, T2.symm (fn 1 a v) (emb2 B), fn_T ha hv, nt_eq ha hv, dot, mul_sub, sum_sub_distrib, mul_left_comm _ (2 : ℝ), ← mul_sum _ _ (2 : ℝ)]; ring
lemma wf_sm (v) : wf a v ∈ Sm _ := sub_mem (fn_sm ha v) (sm_emb2 _)
lemma wf_co {v} (hv : v < 7) (v1 : v ≠ 1) : Co (wf a v) 0 := fun p x q y => by simp [wf, fn_co ha hv v1 p x q y, co_emb2 _ p x q y]
lemma wf_n {v} (hv : v < 7) (v1 : v ≠ 1) : (NN).n (wf a v) = wn a v := by
  rw [PF.n, wf, dist_N ha hv v1, wn, sub_eq_add_neg (nn a v)]; simp only [← sum_neg_distrib]; congr! 4; /-> a✝¹ : x✝¹ ∈ 𝓜;  a✝ : x✝ ∈ 𝓜  ⊢ PM 0 a v x✝¹ x✝ * (PM 0 a v x✝¹ x✝ - 2 * PM 0 a v x✝¹ x✝) = -(PM 0 a v x✝¹ x✝ * PM 0 a v x✝¹ x✝) -/ ring
lemma wf_T {v} (hv : v = 0 ∨ v = 3) : T2 (wf a v) (wf a v) = wt a v := dist_T ha (by omega) _
lemma PM_sw {v} (hv : v < 7) (v1 : v ≠ 1) {p q} (x : p < NN0) (y : q < NN0) : PM 0 a v q p = sg a * PM 0 a v p q := by
  have := IP_sw (mo q ⊠ mo p) (fn 1 a v)
  --> this : IP (sw (mo q ⊠ mo p)) (sw (fn 1 a v)) = IP (mo q ⊠ mo p) (fn 1 a v)
  rw [sw_tens, fn_sw ha, Wt.ip_smul_r, fn_co ha hv v1 p x q y, fn_co ha hv v1 q y p x] at this; /-> this : ↑(sg a) * ↑(PM 0 a v p q) = ↑(PM 0 a v q p) -/ exact_mod_cast this.symm
omit ha in
lemma emb2_par {B : Mat} (h : ∀ p < NN0, ∀ q < NN0, B q p = sg a * B p q) : sw (emb2 B) = sg a • emb2 B := by
  rw [sw_emb2, ← map_smul]; /-> ⊢ emb2 (trn B) = emb2 (sg a • B) -/ exact emb2_congr h
lemma wf_sw {v} (hv : v < 7) (v1 : v ≠ 1) : sw (wf a v) = sg a • wf a v := by
  rw [wf, map_sub, fn_sw ha, emb2_par fun p x q y => PM_sw ha hv v1 x y, smul_sub]
omit ha in
lemma Ta_le (u) : Ta u u ≤ T2 u u := le_add_of_nonneg_right (Tb.pos u)
lemma wf3_V : Pee.W.pf.n (wf a 3) ≤ √(wt a 3 / 4 + 2 * wn a 3 ^ 2) := by
  rw [← wf_T ha (by simp), ← wf_n ha (by simp) (by simp), PF.n_sq]; /-> ⊢ Pee.W.pf.n (wf a 3) ≤ √(T2.f (wf a 3) (wf a 3) / 4 + 2 * NN.f (wf a 3) (wf a 3)) -/ exact sqrt_le_sqrt (by linarith [kato_ee (wf_sm ha 3), Ta_le (wf a 3)])
lemma errV_norm : Pee.W.pf.n (errV a) ≤ bV a := by
  rw [show errV a = fn 1 a 0 + fn 1 a 3 - Pee.mul (fn 1 a 4) - wf a 3 by unfold errV wf; /-> ⊢ fn 1 a 0 + emb2 (PM 0 a 3) - Pee.mul (fn 1 a 4) = … - (fn 1 a 3 - emb2 (PM 0 a 3)) -/ abel]
  --> ⊢ Pee.W.pf.n (fn 1 a 0 + fn 1 a 3 - Pee.mul (fn 1 a 4) - wf a 3) ≤ bV a
  refine PF.n_sub _ (sqrt_le_sqrt (le_of_eq ?_)) (wf3_V ha)
  --> ⊢ Pee.W.pf.f (fn 1 a 0 + fn 1 a 3 - Pee.mul (fn 1 a 4)) (fn 1 a 0 + fn 1 a 3 - Pee.mul (fn 1 a 4)) = rV a
  rw [Pot.baz, rV, if_neg (by omega)]; simp only [gm_V ha, gm_N ha, gm_R ha, PF.add_l, PF.add_r, Pee.W.pf.symm (fn 1 a 3) (fn 1 a 0)]; ring
lemma errN_norm : (NN).n (errN a) ≤ bN a := PF.n_add _ (sqrt_le_sqrt (rN_eq ha).le) (wf_n ha (by simp) (by simp)).le
lemma wW_eq {t} (ht : t < 2) : (WW a t).pf (wf a 0) (wf a 0) = wW a t := by
  have a1 : (WW a t).pf (fn 1 a 0) (fn 1 a 0) = ww a t := by
    simp only [← fn13, fn2, PF.sum_sum, ww, mul_assoc (cv a 13 _), ite_mul_self]; simp only [mul_sum]; refine sum_lt fun k x => sum_lt fun l y => ?_
    --> k : ℕ;  x : k < 2 * nT (bs a);  l : ℕ;  y : l < 2 * nT (bs a)
    --> ⊢ (WW a t).pf.f (cv a 13 k • gg a k) (cv a 13 l • gg a l) = π ^ 3 * (cv a 13 k * (tw (bs a) t k 3 * (cv a 13 l * el2 0 0 0 (tw (bs a) t k 0) (tf (bs a) k 1) (tf (bs a) k 2) (tw (bs a) t k 1) (tw (bs a) t k 2) (tf (bs a) l 0) (tf (bs a) l 1) (tf (bs a) l 2) (tf (bs a) l 3) (tf (bs a) l 4))))
    rw [PF.symm, PF.smul_l, PF.smul_r, Wt.pf_ip, (tw_spec ha ht x).2, Complex.re_ofReal_mul, ← Wt.pf_ip, PF.symm, gg,
      W1.pf_of (el2_spec (tw_spec ha ht x).1 (gg_ok ha y) _ _ _ _ 0 0).1]; /-> ⊢ cv a 13 l * (cv a 13 k * (tw (bs a) t k 3 * (π ^ 3 * …))) = π ^ 3 * (cv a 13 k * (tw (bs a) t k 3 * (cv a 13 l * el2 0 0 0 (tw (bs a) t k 0) (tf (bs a) k 1) (tf (bs a) k 2) (tw (bs a) t k 1) (tw (bs a) t k 2) (tf (bs a) l 0) (tf (bs a) l 1) (tf (bs a) l 2) (tf (bs a) l 3) (tf (bs a) l 4)))) -/ ring
  have a2 := (WW a t).pf_of (ip_emb2 _ (f := fn 1 a 0) (B := PM (t + 2) a 0) (fun p hp q hq => by
    --> p : ℕ;  hp : p < NN0;  q : ℕ;  hq : q < NN0
    --> ⊢ (WW a t).ip (mo p ⊠ mo q) (fn 1 a 0) = ↑(PM (t + 2) a 0 p q)
    rw [mo, orb_ao (lab_lt hp) (rad_lt hp)]
    --> ⊢ (WW a t).ip ((∑ i ∈ range (nA (mg (lab p))), CO (mg (lab p)) (rad p) i • prim (lab p) i) ⊠ mo q) (fn 1 a 0) = ↑(PM (t + 2) a 0 p q)
    refine PM_gen ha _ prim (by simp) (by simp) (by simp [need]) (fun l x l' y i hi j hj k h => ?_) (by simp) hp hq
    --> l : ℕ;  x : l < 65;  l' : ℕ;  y : l' < 65;  i : ℕ;  hi : i < nA (mg l);  j : ℕ;  hj : j < nA (mg l')
    --> k : ℕ;  h : k < 2 * nT (bs a)
    --> ⊢ (WW a t).ip (prim l i ⊠ prim l' j) (gg a k) = ↑(dl (l + l') 64 * (↑(mg l).factorial * π ^ 3 * pe (t + 2) (bs a) k (mg l) i j))
    rw [(tw_spec ha ht h).2, (pr2_prim (tw_spec ha ht h).1 _ _ x y hi hj).1, pe, if_neg (by omega), Nat.add_sub_cancel]; push_cast; ring) (PM 0 a 0))
  --> a2 : (WW a t).pf.f (emb2 (PM 0 a 0)) (fn 1 a 0) = dot (PM 0 a 0) (PM (t + 2) a 0)
  have a3 := form_emb2 (WW a t).pf (wm (bs a) t) (fun p x q y r z s w => by
    --> p : ℕ;  x : p < NN0;  q : ℕ;  y : q < NN0;  r : ℕ;  z : r < NN0;  s : ℕ;  w : s < NN0
    --> ⊢ (WW a t).pf.f (mo p ⊠ mo q) (mo r ⊠ mo s) = wm (bs a) t p r * dl q s
    have u := lab_lt x; have v := lab_lt z
    --> u : lab p < 65;  v : lab r < 65
    rw [WW, Wt.pf_tens _ _ _ (mo_on y w), mo, mo, orb_ao u (rad_lt x), orb_ao v (rad_lt z), Wt.pf_of _ (ip_blocks _ (lab p) (lab r) nA nA _ (CO · (rad r)) (prim (lab p)) (prim (lab r))
      (fun m i j => ovr (mg (lab p)) (pa (mg (lab p)) i + pa m j + wal (bs a) t) * ovz (pa (mg (lab p)) i) (pc (mg (lab p)) i) (pa m j) (pc m j) (wal (bs a) t) (RR 0))
      fun i hi j hj => have b := pa_pos u (hi.trans_le (nA_le u)); have c := pa_pos v (hj.trans_le (nA_le v)); ip_gg b b c c (wal_pos ha ht) ..)]
    --> ⊢ (dl (lab p) (lab r) * ∑ i ∈ range (nA (mg (lab p))), CO (mg (lab p)) (rad p) i * ∑ a_1 ∈ range (nA (mg (lab p))), CO (mg (lab p)) (rad r) a_1 * (ovr (mg (lab p)) (pa (mg (lab p)) i + pa (mg (lab p)) a_1 + wal (bs a) t) * ovz (pa (mg (lab p)) i) (pc (mg (lab p)) i) (pa (mg (lab p)) a_1) (pc (mg (lab p)) a_1) (wal (bs a) t) (RR 0))) * dl q s = wm (bs a) t p r * dl q s
    unfold wm; congr 1; rw [dl]; split_ifs
    --> h✝ : lab p = lab r
    --> ⊢ 1 * … = ∑ i ∈ range (nA (mag (lab p))), CO (mag (lab p)) (rad p) i * wmh (bs a) t (mag (lab p)) i (rad r)
    · rw [one_mul]; /-> ⊢ ∑ i ∈ range (nA (mg (lab p))), CO (mg (lab p)) (rad p) i * ∑ a_1 ∈ range (nA (mg (lab p))), CO (mg (lab p)) (rad r) a_1 * (ovr (mg (lab p)) (pa (mg (lab p)) i + pa (mg (lab p)) a_1 + wal (bs a) t) * ovz (pa (mg (lab p)) i) (pc (mg (lab p)) i) (pa (mg (lab p)) a_1) (pc (mg (lab p)) a_1) (wal (bs a) t) (RR 0)) = ∑ i ∈ range (nA (mag (lab p))), CO (mag (lab p)) (rad p) i * wmh (bs a) t (mag (lab p)) i (rad r) -/ rfl
    --> h✝ : ¬lab p = lab r
    --> ⊢ 0 * ∑ i ∈ range (nA (mg (lab p))), CO (mg (lab p)) (rad p) i * ∑ a_1 ∈ range (nA (mg (lab p))), CO (mg (lab p)) (rad r) a_1 * (ovr (mg (lab p)) (pa (mg (lab p)) i + pa (mg (lab p)) a_1 + wal (bs a) t) * ovz (pa (mg (lab p)) i) (pc (mg (lab p)) i) (pa (mg (lab p)) a_1) (pc (mg (lab p)) a_1) (wal (bs a) t) (RR 0)) = 0
    · simp) (PM 0 a 0) (PM 0 a 0)
  --> a3 : (WW a t).pf.f (emb2 (PM 0 a 0)) (emb2 (PM 0 a 0)) = dot (PM 0 a 0) (mm (wm (bs a) t) (PM 0 a 0))
  simp only [wf, PF.sub_l, PF.sub_r, PF.symm _ (fn 1 a 0) (emb2 _), a1, a2, a3, wW, dot, mm, mul_sub, sum_sub_distrib, mul_left_comm _ (2 : ℝ), ← mul_sum _ _ (2 : ℝ)]; /-> ⊢ ww a t - ∑ p ∈ 𝓜, ∑ q ∈ 𝓜, PM 0 a 0 p q * PM (t + 2) a 0 p q - (∑ p ∈ 𝓜, ∑ q ∈ 𝓜, PM 0 a 0 p q * PM (t + 2) a 0 p q - ∑ p ∈ 𝓜, ∑ q ∈ 𝓜, PM 0 a 0 p q * ∑ r ∈ 𝓜, wm (bs a) t p r * PM 0 a 0 r q) = ww a t + (∑ x ∈ 𝓜, ∑ x_1 ∈ 𝓜, PM 0 a 0 x x_1 * ∑ r ∈ 𝓜, wm (bs a) t x r * PM 0 a 0 r x_1 - 2 * ∑ i ∈ 𝓜, ∑ i_1 ∈ 𝓜, PM 0 a 0 i i_1 * PM (t + 2) a 0 i i_1) -/ ring
lemma jw_le {o} (ho : o < 2) {e : D Space} (s : e ∈ Sm _) (n : IP e e = (1 : ℝ)) : V4.n (px (wf a 0 ⊠ (mo o ⊠ e))) ≤ jw a o := by
  obtain ⟨lo, gr⟩ := F5.out.2.1 o ho
  --> lo : lab o = 32
  --> gr : ∀ a < 6, ∀ k < 901, jup o k ≤ wa (bs a) o 2 + ∑ t ∈ range 2, min (wa (bs a) o t * rexp (-(wal (bs a) t * (↑k / 100) ^ 2))) (wa (bs a) o t * if k = 900 then 0 else rexp (-(wal (bs a) t * (↑(k + 1) / 100) ^ 2)))
  have x : 32 < 65 := by simp
  rw [px_mir, V4_n_t, V4_n_u, show mo o = cmb (fun _ => sho) 32 o + cmb (fun _ o i => CO 0 (rad o) i - sho o i) 32 o by
    simp only [mo, orb, cmb, lo, ← sum_add_distrib, ← add_smul, add_sub_cancel]; rfl, add_tens, add_tens, map_add]
  --> ⊢ V4.n (px (cmb (fun x => sho) 32 o ⊠ e ⊠ wf a 0) + px (cmb (fun x o i => CO 0 (rad o) i - sho o i) 32 o ⊠ e ⊠ wf a 0)) ≤ jw a o
  refine PF.n_add _ (sqrt_le_sqrt ?_) ((cross_kato (sm_tens (cmb_lap x ..).1 s).1 _).trans_eq ?_)
  --> ⊢ V4.f (px …) (px (cmb (fun x => sho) 32 o ⊠ e ⊠ wf a 0)) ≤ wa (bs a) o 2 * wn a 0 ^ 2 + ∑ t ∈ range 2, wa (bs a) o t * wW a t
  · rw [← wf_n ha (by simp) (by simp), PF.n_sq, ← sum_lt fun t h => congrArg _ (wW_eq ha h)]
    --> ⊢ … ≤ wa (bs a) o 2 * NN.f (wf a 0) (wf a 0) + ∑ i ∈ range 2, wa (bs a) o i * (WW a i).pf.f (wf a 0) (wf a 0)
    refine (V4_cross _ _).le (((NN_lift _ _).mul _).add (Lift.sum _ fun t _ => (Wt.lift _ _ _).mul _)) fun y => ?_
    --> y : X2
    --> ⊢ (cou y.1).fst.pf.f (cmb (fun x => sho) 32 o ⊠ e) (cmb (fun x => sho) 32 o ⊠ e) * PF.cx.f ((wf a 0).f y) ((wf a 0).f y) ≤ wa (bs a) o 2 * PF.cx.f ((wf a 0).f y) ((wf a 0).f y) + ∑ i ∈ range 2, wa (bs a) o i * ((WW a i).w y * PF.cx.f ((wf a 0).f y) ((wf a 0).f y))
    simp only [← mul_assoc, ← sum_mul, ← add_mul]; refine mul_le_mul_of_nonneg_right ?_ (PF.pos _ _)
    --> ⊢ … ≤ wa (bs a) o 2 + ∑ i ∈ range 2, wa (bs a) o i * (WW a i).w y
    obtain ⟨k, k1, k2, k3⟩ := grid (fun k => k / 100) 900 (x := ‖y.1 - zc (RR 0)‖) (by simp)
    --> k : ℕ;  k1 : k ≤ 900;  k2 : ↑k / 100 ≤ ‖y.1 - zc (RR 0)‖
    --> k3 : k = 900 ∨ ‖y.1 - zc (RR 0)‖ ≤ ↑(k + 1) / 100
    refine le_trans ?_ ((gr a ha k (by omega)).trans (add_le_add le_rfl (sum_lt_le fun t ht => ?_)))
    --> ⊢ (cou y.1).fst.pf.f (cmb (fun x => sho) 32 o ⊠ e) (cmb (fun x => sho) 32 o ⊠ e) ≤ jup o k
    · rw [Wt.pf_tens _ _ _ n, mul_one, cmb, PF.sum_sum]; refine sum_lt_le fun i hi => ?_
      --> i : ℕ;  hi : i < nR (mg 32)
      --> ⊢ ∑ j ∈ range (nR (mg 32)), (cou y.1).pf.f (sho o i • prim 32 i) (sho o j • prim 32 j) ≤ if sho o i = 0 then 0 else ∑ j ∈ range (nR 0), if sho o j = 0 then 0 else max 0 (sho o i * sho o j) * jterm k (pa 0 i) (pc 0 i) (pa 0 j) (pc 0 j)
      split_ifs with z; /-> z : sho o i = 0  ⊢ ∑ j ∈ range (nR (mg 32)), (cou y.1).pf.f (sho o i • prim 32 i) (sho o j • prim 32 j) ≤ 0 -/ · simp [z]
      --> z : ¬sho o i = 0
      --> ⊢ ∑ j ∈ range (nR (mg 32)), (cou y.1).pf.f (sho o i • prim 32 i) (sho o j • prim 32 j) ≤ ∑ j ∈ range (nR 0), if sho o j = 0 then 0 else max 0 (sho o i * sho o j) * jterm k (pa 0 i) (pc 0 i) (pa 0 j) (pc 0 j)
      refine sum_lt_le fun j hj => ?_
      --> j : ℕ;  hj : j < nR (mg 32)
      --> ⊢ (cou y.1).pf.f (sho o i • prim 32 i) (sho o j • prim 32 j) ≤ if sho o j = 0 then 0 else max 0 (sho o i * sho o j) * jterm k (pa 0 i) (pc 0 i) (pa 0 j) (pc 0 j)
      split_ifs with z; /-> z : sho o j = 0  ⊢ (cou y.1).pf.f (sho o i • prim 32 i) (sho o j • prim 32 j) ≤ 0 -/ · simp [z]
      --> z : ¬sho o j = 0
      --> ⊢ (cou y.1).pf.f (sho o i • prim 32 i) (sho o j • prim 32 j) ≤ max 0 (sho o i * sho o j) * jterm k (pa 0 i) (pc 0 i) (pa 0 j) (pc 0 j)
      obtain ⟨p, q⟩ := jterm_spec (pa_pos x hi) (pa_pos x hj) (pc 0 i) (pc 0 j) k2 k3
      --> p : 0 ≤ (cou y.1).pf.f (g1 32 (pa (mg 32) i) (pa (mg 32) i) (pc 0 i)) (g1 32 (pa (mg 32) j) (pa (mg 32) j) (pc 0 j))
      --> q : (cou y.1).pf.f (g1 32 (pa (mg 32) i) (pa (mg 32) i) (pc 0 i)) (g1 32 (pa (mg 32) j) (pa (mg 32) j) (pc 0 j)) ≤ jterm k (pa (mg 32) i) (pc 0 i) (pa (mg 32) j) (pc 0 j)
      rw [PF.smul_l, PF.smul_r, ← mul_assoc]; /-> ⊢ sho o i * sho o j * (cou y.1).pf.f (prim 32 i) (prim 32 j) ≤ … -/ exact mul_le_mul (le_max_right _ _) q p (le_max_left _ _)
    --> t : ℕ;  ht : t < 2
    --> ⊢ min (wa (bs a) o t * rexp (-(wal (bs a) t * (↑k / 100) ^ 2))) (wa (bs a) o t * if k = 900 then 0 else rexp (-(wal (bs a) t * (↑(k + 1) / 100) ^ 2))) ≤ wa (bs a) o t * (WW a t).w y
    · have p := wal_pos ha ht
      --> p : 0 ≤ wal (bs a) t
      rw [WW, Wt.fst_w, gW, Wt.tame_w, abs_of_nonneg p]
      --> ⊢ … ≤ wa (bs a) o t * rexp (-(wal (bs a) t * ‖y.1 - zc (RR 0)‖ ^ 2))
      rcases le_total 0 (wa (bs a) o t) with u | u
      --> u : 0 ≤ wa (bs a) o t
      · refine (min_le_right _ _).trans (mul_le_mul_of_nonneg_left ?_ u); split_ifs with e
        --> s : e✝ ∈ Sm Space;  n : IP e✝ e✝ = ↑1;  e : k = 900
        --> ⊢ 0 ≤ rexp (-(wal (bs a) t * ‖y.1 - zc (RR 0)‖ ^ 2))
        · positivity
        --> s : e✝ ∈ Sm Space;  n : IP e✝ e✝ = ↑1;  e : ¬k = 900
        --> ⊢ rexp (-(wal (bs a) t * (↑(k + 1) / 100) ^ 2)) ≤ rexp (-(wal (bs a) t * ‖y.1 - zc (RR 0)‖ ^ 2))
        · gcongr; /-> ⊢ ‖y.1 - zc (RR 0)‖ ≤ ↑(k + 1) / 100 -/ exact k3.resolve_left e
      --> u : wa (bs a) o t ≤ 0
      · exact (min_le_left _ _).trans (mul_le_mul_of_nonpos_left (by gcongr) u)
  --> ⊢ √(Ta.f (… ⊠ e) (cmb (fun x o i => CO 0 (rad o) i - sho o i) 32 o ⊠ e) / 4 + 2 * NN.f (cmb (fun x o i => CO 0 (rad o) i - sho o i) 32 o ⊠ e) (cmb (fun x o i => CO 0 (rad o) i - sho o i) 32 o ⊠ e)) * NN.n (wf a 0) = wn a 0 * √(shd 1 o / 4 + 2 * shd 0 o)
  · have l := cmb_lap x (fun _ o i => CO 0 (rad o) i - sho o i) o
    --> l : cmb (fun x o i => CO 0 (rad o) i - sho o i) 32 o ∈ Sm Space ∧ ∀ u ∈ Sm Space, T1.f (cmb (fun x o i => CO 0 (rad o) i - sho o i) 32 o) u = NN.f (tcmb (fun x o i => CO 0 (rad o) i - sho o i) 32 o) u
    rw [wf_n ha (by simp) (by simp), mul_comm, Ta, kin_tens (fun x => x) l.1 l.1 s s n, ← T1, l.2 _ l.1, ← W1_fst (F := Space), Wt.pf_tens _ _ _ n,
      W1.pf_of (cmb_T x x ..), W1.pf_of (cmb_S x x ..)]; simp only [dl_self, one_mul, mul_one]; /-> ⊢ wn a 0 * √(bil 1 … … (mg 32) o o / 4 + 2 * bil 0 … … (mg 32) o o) = … -/ rfl
lemma xe_eq {l i} (hl : l < 65) (hi : i < nA (mg l)) :
    NN (ctr (prim l i) (wf a 0) - cmb (xf a) (64 - l) i) (ctr (prim l i) (wf a 0) - cmb (xf a) (64 - l) i) = xe i a (mg l) := by
  have hl' : 64 - l < 65 := by omega
  have m : mg (64 - l) = mg l := by unfold mg; /-> ⊢ 64 - l - 32 + (32 - (64 - l)) = l - 32 + (32 - l) -/ omega
  have hr := hi.trans_le (nA_le hl)
  --> hr : i < nR (mg l)
  have a1 : ctr (prim l i) (emb2 (PM 0 a 0)) = ∑ k ∈ range (nM (mg l)), xg1 a (mg l) i k • orb (64 - l) k := by
    have b (l' j) (h : l' < 65) : IP (prim l i) (orb l' j) = (dl l l' * oh 0 (mg l) j i : ℝ) := by
      simpa [cmb, dl, bil, hr, oh, orb, -Wt.ip_sum_r] using cmb_S hl h (fun _ => dl) CO i j
    simp only [emb2_eq, map_sum, map_smul, ctr_tens, xg1, sum_smul]
    --> ⊢ ∑ x ∈ 𝓜, ∑ x_1 ∈ 𝓜, PM 0 a 0 x x_1 • (cmul (IP (prim l i) (mo x))) (mo x_1) = ∑ k ∈ range (nM (mg l)), ∑ i_1 ∈ range (nM (mg l)), (oh 0 (mg l) i_1 i * ph2 i_1 k 0 a 0 (mg l)) • orb (64 - l) k
    rw [sum_comm (s := range (nM _)), sum_lab hl fun p x e => by simp [mo, b _ _ (lab_lt x), dl, e.symm]]
    --> ⊢ ∑ j ∈ range (nM (mg l)), ∑ x ∈ 𝓜, PM 0 a 0 (idx l j) x • (cmul (IP (prim l i) (mo (idx l j)))) (mo x) = ∑ y ∈ range (nM (mg l)), ∑ x ∈ range (nM (mg l)), (oh 0 (mg l) y i * ph2 y x 0 a 0 (mg l)) • orb (64 - l) x
    refine sum_lt fun j x => ?_
    --> j : ℕ;  x : j < nM (mg l)
    --> ⊢ … = ∑ x ∈ range (nM (mg l)), (oh 0 (mg l) j i * ph2 j x 0 a 0 (mg l)) • orb (64 - l) x
    rw [sum_lab hl' fun q y e => by rw [PM, (idx_spec hl x).2.1, if_neg (by omega), zero_smul], m]; refine sum_lt fun k y => ?_
    --> k : ℕ;  y : k < nM (mg l)
    --> ⊢ PM 0 a 0 (idx l j) (idx (64 - l) k) • … (mo (idx (64 - l) k)) = (oh 0 (mg l) j i * ph2 j k 0 a 0 (mg l)) • orb (64 - l) k
    simp only [PM, mo, (idx_spec hl x).2, (idx_spec hl' (m ▸ y)).2, b l j hl, cmul_real, show l + (64 - l) = 64 by omega]; /-> ⊢ (if True then kd 64 64 * ph2 j k 0 a 0 (mag l) else 0) • (dl l l * oh 0 (mg l) j i) • orb (64 - l) k = … -/ simp [smul_smul, mul_comm]
  let t (k c : ℕ) := cq c (mg l) (tf (bs a) k 0) (tf (bs a) k 1) (tf (bs a) k 2) (tf (bs a) k 3) (tf (bs a) k 4) (pa (mg l) i) (pc (mg l) i)
  have a2 {k} (h : k < 2 * nT (bs a)) : 0 < t k 0 ∧ ctr (prim l i) (gg a k) = t k 2 • g1 (64 - l) (t k 0) (t k 0) (t k 1) :=
    ctr_g2 (gg_ok ha h) (pa_pos hl hr) _ _ _ hl
  rw [show ctr (prim l i) (wf a 0) - cmb (xf a) (64 - l) i = ∑ k ∈ range (2 * nT (bs a)), cv a 13 k • ctr (prim l i) (gg a k) - cmb (xd a) (64 - l) i by
    rw [wf, map_sub, a1, ← fn13, fn2, sub_sub]; simp only [map_sum, map_smul, orb, cmb, xd, m, add_smul, sum_add_distrib, sum_smul, smul_sum, smul_smul]
    rw [add_comm, sum_comm]]
  --> ⊢ NN.f (∑ k ∈ range (2 * nT (bs a)), cv a 13 k • (ctr (prim l i)) (gg a k) - cmb (xd a) (64 - l) i) (∑ k ∈ range (2 * nT (bs a)), cv a 13 k • (ctr (prim l i)) (gg a k) - cmb (xd a) (64 - l) i) = xe i a (mg l)
  have e (x y : D Space) : NN (x - y) (x - y) = NN y y + (NN x x - 2 * NN x y) := by simp only [PF.sub_l, PF.sub_r, (NN).symm y x]; /-> ⊢ NN.f x x - NN.f x y - (NN.f x y - NN.f y y) = NN.f y y + (NN.f x x - 2 * NN.f x y) -/ ring
  rw [e, W1.pf_of (cmb_S hl' hl' ..), dl_self, one_mul, m, xe]; dsimp only; rw [if_neg (by omega)]; congr 1
  rw [PF.sum_sum, sum_half _ fun _ _ => PF.symm _ _ _, PF.sum_l, mul_sum, mul_sum, ← sum_sub_distrib]; refine sum_lt fun k x => ?_
  --> k : ℕ;  x : k < 2 * nT (bs a)  ⊢ (long)
  by_cases z : cv a 13 k = 0; /-> z : cv a 13 k = 0  ⊢ (long) -/ · simp [z]
  --> z : ¬cv a 13 k = 0  ⊢ (long)
  simp only [if_neg z, if_true, OfNat.zero_ne_ofNat, OfNat.one_ne_ofNat, if_false, one_mul, mul_sub, mul_add, mul_sum, cmb, PF.sum_r, PF.smul_l, PF.smul_r, (a2 x).2, m]
  congr 1; congr 1
  · rw [NN_ov1 (a2 x).1 (a2 x).1, m]; ring
  · refine sum_lt fun j y => ?_
    --> j : ℕ;  y : j < k  ⊢ (long)
    rw [(a2 (y.trans x)).2, PF.smul_r, NN_ov1 (a2 x).1 (a2 (y.trans x)).1, m]; split_ifs with z
    --> z : cv a 13 j = 0
    --> ⊢ 2 * (cv a 13 j * (cv a 13 k * (t k 2 * (t j 2 * (π * ↑(mg l).factorial * √π * ov1 (mg l) (t k 0) (t k 1) (t j 0) (t j 1)))))) = π * ↑(mg l).factorial * √π * (cv a 13 k * cq 2 (mg l) (tf (bs a) k 0) (tf (bs a) k 1) (tf (bs a) k 2) (tf (bs a) k 3) (tf (bs a) k 4) (pa (mg l) i) (pc (mg l) i) * (2 * 0))
    · simp [z]
    --> z : ¬cv a 13 j = 0  ⊢ (long)
    · ring
  · refine sum_lt fun j y => ?_
    --> j : ℕ;  y : j < nR (mg l)  ⊢ (long)
    rw [prim, m, NN_ov1 (a2 x).1 (pa_pos hl y), m]; split_ifs with z
    --> z : nA (mg l) ≤ j ∧ xd a (mg l) i j = 0
    --> ⊢ 2 * (xd a (mg l) i j * (cv a 13 k * (t k 2 * (π * ↑(mg l).factorial * √π * ov1 (mg l) (t k 0) (t k 1) (pa (mg l) j) (pc (mg l) j))))) = π * ↑(mg l).factorial * √π * (cv a 13 k * cq 2 (mg l) (tf (bs a) k 0) (tf (bs a) k 1) (tf (bs a) k 2) (tf (bs a) k 3) (tf (bs a) k 4) (pa (mg l) i) (pc (mg l) i) * (2 * 0))
    · simp [z.2]
    --> z : ¬(nA (mg l) ≤ j ∧ xd a (mg l) i j = 0)  ⊢ (long)
    · ring
lemma Rw_le {l} (hl : l < 65) (v : ℕ → ℝ) : NN (ctr (∑ j ∈ range (nM (mg l)), v j • orb l j) (wf a 0)) (ctr (∑ j ∈ range (nM (mg l)), v j • orb l j) (wf a 0)) ≤
    ∑ j ∈ range (nM (mg l)), v j * ∑ k ∈ range (nM (mg l)), v k * Rw a (mg l) j k := by
  have hl' : 64 - l < 65 := by omega
  have m : mg (64 - l) = mg l := by unfold mg; omega
  let c (i : ℕ) := ∑ j ∈ range (nM (mg l)), v j * CO (mg l) j i
  let E (i : ℕ) := c i • (ctr (prim l i) (wf a 0) - cmb (xf a) (64 - l) i)
  have e : ctr (∑ j ∈ range (nM (mg l)), v j • orb l j) (wf a 0) = ∑ j ∈ range (nM (mg l)), v j • cmb (xm a) (64 - l) j + ∑ i ∈ range (nA (mg l)), E i := by
    simp only [E, c, sum_smul]; rw [sum_comm, ← sum_add_distrib, ctr_sum]; refine sum_lt fun j x => ?_
    --> j : ℕ;  x : j < nM (mg l)
    --> ⊢ (ctr (v j • orb l j)) (wf a 0) = v j • cmb (xm a) (64 - l) j + ∑ x ∈ range (nA (mg l)), (v j * CO (mg l) j x) • ((ctr (prim l x)) (wf a 0) - cmb (xf a) (64 - l) x)
    simp only [mul_smul, ← smul_sum, ← smul_add, ctr_smul, orb_ao hl x, ctr_sum, smul_sub, sum_sub_distrib]
    --> ⊢ v j • ∑ x ∈ range (nA (mg l)), CO (mg l) j x • (ctr (prim l x)) (wf a 0) = v j • cmb (xm a) (64 - l) j + (v j • ∑ x ∈ range (nA (mg l)), CO (mg l) j x • (ctr (prim l x)) (wf a 0) - v j • ∑ x ∈ range (nA (mg l)), CO (mg l) j x • cmb (xf a) (64 - l) x)
    rw [show cmb (xm a) (64 - l) j = ∑ i ∈ range (nA (mg l)), CO (mg l) j i • cmb (xf a) (64 - l) i by
      simp only [cmb, xm, m, sum_smul, smul_sum, smul_smul]; exact sum_comm]; /-> ⊢ … = v j • ∑ i ∈ range (nA (mg l)), CO (mg l) j i • cmb (xf a) (64 - l) i + … -/ module
  have a1 := W1.pf_of (W1.ip_sums (range (nM (mg l))) (range (nM (mg l))) v v _ _ _ fun j _ k _ => cmb_S hl' hl' (xm a) (xm a) j k)
  --> a1 : NN.f (∑ i ∈ range (nM (mg l)), v i • cmb (xm a) (64 - l) i) (∑ j ∈ range (nM (mg l)), v j • cmb (xm a) (64 - l) j) = ∑ i ∈ range (nM (mg l)), v i * ∑ j ∈ range (nM (mg l)), v j * (dl (64 - l) (64 - l) * bil 0 (xm a) (xm a) (mg (64 - l)) i j)
  have a2 := ((NN).le_sq (PF.n_sum _ (s := range (nA (mg l))) (x := E) fun i _ => le_rfl)).trans sq_sum_le_card_mul_sum_sq
  --> a2 : NN.f (∑ i ∈ range (nA (mg l)), E i) (∑ i ∈ range (nA (mg l)), E i) ≤ ↑(#(range (nA (mg l)))) * ∑ i ∈ range (nA (mg l)), NN.n (E i) ^ 2
  rw [sum_lt (f := fun i => _ ^ 2) fun i x => by rw [PF.n_sq, PF.smul_l, PF.smul_r, xe_eq ha hl x], card_range] at a2
  --> a2 : … ≤ ↑(nA (mg l)) * ∑ i ∈ range (nA (mg l)), c i * (c i * xe i a (mg l))
  have a3 : ∑ j ∈ range (nM (mg l)), v j * ∑ k ∈ range (nM (mg l)), v k * Rw a (mg l) j k =
      5 / 4 * NN (∑ j ∈ range (nM (mg l)), v j • cmb (xm a) (64 - l) j) (∑ j ∈ range (nM (mg l)), v j • cmb (xm a) (64 - l) j) +
        5 * (nA (mg l) * ∑ i ∈ range (nA (mg l)), c i * (c i * xe i a (mg l))) := by
    rw [a1]; simp only [Rw, mul_add, sum_add_distrib]; congr 1
    --> ⊢ ∑ x ∈ range (nM (mg l)), v x * ∑ x_1 ∈ range (nM (mg l)), v x_1 * (5 / 4 * ∑ l_1 ∈ range (nR (mg l)), xm a (mg l) x l_1 * xs a (mg l) x_1 l_1) = 5 / 4 * ∑ i ∈ range (nM (mg l)), v i * ∑ j ∈ range (nM (mg l)), v j * (dl (64 - l) (64 - l) * bil 0 (xm a) (xm a) (mg (64 - l)) i j)
    · simp only [m, dl_self, one_mul, mul_left_comm _ (5 / 4 : ℝ), ← mul_sum]; /-> ⊢ 5 / 4 * ∑ i ∈ range (nM (mg l)), v i * ∑ i_1 ∈ range (nM (mg l)), v i_1 * ∑ l_1 ∈ range (nR (mg l)), xm a (mg l) i l_1 * xs a (mg l) i_1 l_1 = 5 / 4 * ∑ x ∈ range (nM (mg l)), v x * ∑ x_1 ∈ range (nM (mg l)), v x_1 * bil 0 (xm a) (xm a) (mg l) x x_1 -/ rfl
    --> ⊢ ∑ x ∈ range (nM (mg l)), v x * ∑ x_1 ∈ range (nM (mg l)), v x_1 * (↑(5 * nA (mg l)) * ∑ i ∈ range (nA (mg l)), CO (mg l) x i * CO (mg l) x_1 i * xe i a (mg l)) = …
    · simp only [c, mul_sum, sum_mul]; rw [sum_comm (s := range (nA _))]; refine sum_lt fun j _ => ?_
      --> j : ℕ;  x✝ : j < nM (mg l)
      --> ⊢ ∑ x ∈ range (nM (mg l)), ∑ i ∈ range (nA (mg l)), v j * (v x * (↑(5 * nA (mg l)) * (CO (mg l) j i * CO (mg l) x i * xe i a (mg l)))) = ∑ x ∈ range (nA (mg l)), ∑ i ∈ range (nM (mg l)), 5 * (↑(nA (mg l)) * (v i * CO (mg l) i x * (v j * CO (mg l) j x * xe x a (mg l))))
      rw [sum_comm]; congr! 2; push_cast; /-> a✝¹ : x✝¹ ∈ range (nA (mg l));  a✝ : x✝ ∈ range (nM (mg l))  ⊢ v j * (v x✝ * (5 * ↑(nA (mg l)) * (CO (mg l) j x✝¹ * CO (mg l) x✝ x✝¹ * xe x✝¹ a (mg l)))) = 5 * (↑(nA (mg l)) * (v x✝ * CO (mg l) x✝ x✝¹ * (v j * CO (mg l) j x✝¹ * xe x✝¹ a (mg l)))) -/ ring
  rw [a3, e]; generalize ∑ j ∈ range (nM (mg l)), v j • cmb (xm a) (64 - l) j = x; generalize ∑ i ∈ range (nA (mg l)), E i = y at *
  --> x y : D Space
  --> e : (ctr (∑ j ∈ range (nM (mg l)), v j • orb l j)) (wf a 0) = ∑ j ∈ range (nM (mg l)), v j • cmb (xm a) (64 - l) j + y
  --> a2 : NN.f y y ≤ ↑(nA (mg l)) * ∑ i ∈ range (nA (mg l)), c i * (c i * xe i a (mg l))
  --> ⊢ NN.f (x + y) (x + y) ≤ 5 / 4 * NN.f x x + 5 * (↑(nA (mg l)) * ∑ i ∈ range (nA (mg l)), c i * (c i * xe i a (mg l)))
  have := (NN).pos (x - (4 : ℝ) • y)
  --> this : 0 ≤ NN.f (x - 4 • y) (x - 4 • y)
  simp only [PF.add_l, PF.add_r, PF.sub_l, PF.sub_r, PF.smul_l, PF.smul_r] at this ⊢; /-> this : 0 ≤ NN.f x x - 4 * NN.f y x - 4 * (NN.f x y - 4 * NN.f y y)  ⊢ NN.f x x + NN.f y x + (NN.f x y + NN.f y y) ≤ … -/ linarith
lemma Rd_le {p} (h : p < NN0) : NN (ctr (mo p) (wf a 0)) (ctr (mo p) (wf a 0)) ≤ Rw a (mag (lab p)) (rad p) (rad p) := by
  simpa [dl, rad_lt h, mo] using Rw_le ha (lab_lt h) (dl (rad p))
end QC
end

open MeasureTheory
noncomputable section
open Finset ComplexConjugate
set_option autoImplicit false
namespace QC
open Numerics Real ONB
lemma sum_divmod (n : ℕ) (f : ℕ → ℕ → ℝ) : ∑ i ∈ range (n * n), f (i / n) (i % n) = ∑ i ∈ range n ×ˢ range n, f i.1 i.2 := by
  rw [sum_product]; simp only [sum_range]; rw [← Fintype.sum_prod_type']; /-> ⊢ ∑ i, f (↑i / n) (↑i % n) = ∑ x, f ↑x.1 ↑x.2 -/ exact finProdFinEquiv.symm.sum_comp fun x => f x.1 x.2
lemma sum_lt_ite {n k : ℕ} (h : k ≤ n) (f : ℕ → ℝ) : ∑ i ∈ range n, (if i < k then f i else 0) = ∑ i ∈ range k, f i := by
  rw [sum_cut h fun i _ e => if_neg e]; exact sum_lt fun i e => if_pos e
lemma tot_tri_t {B : PF (D X4)} (h : ∀ f g, B (pu f) (pu g) = B f g) (f) : tot (tri (B.comp pt)) f f = tot (tri B) f f := by
  have a (f) : B (pt (pu f)) (pt (pu f)) = B (pt f) (pt f) := h (pt f) (pt f)
  have b (f) : B (pt (px f)) (pt (px f)) = B (px (pw f)) (px (pw f)) := h (px (pw f)) (px (pw f))
  simp only [tot_ap, tri_ap, PF.comp_apply, b]; simp only [pw_pt, pw_pu, pu_pt, pt_pt, pu_pu, pw_pw, h, a]; ring
def ge (p : ℕ) := ∑ q ∈ 𝓜, gU p q • mo q
variable [F2 : Fact Facts2] [F6 : Fact Facts6]
lemma ge_ip (p q) : IP (ge p) (ge q) = (∑ r ∈ 𝓜, gU p r * gU q r : ℝ) := by
  rw [ge, ge, W1.ip_sums _ _ _ _ _ _ _ fun i a j b => mo_on (mem_range.1 a) (mem_range.1 b)]; congr 1
  --> ⊢ ∑ i ∈ 𝓜, gU p i * ∑ j ∈ 𝓜, gU q j * dl i j = ∑ r ∈ 𝓜, gU p r * gU q r
  exact sum_lt fun r h => by rw [sum_dl' h]
lemma gU_on {p q} (a : p < NN0) (b : q < NN0) : ∑ r ∈ 𝓜, gU p r * gU q r = dl p q := by
  obtain ⟨x, i, -⟩ := F6.out.1.2.2 p a
  --> x : gperm p < NN0;  i : ∀ q < NN0, gperm p ≠ gperm q ∨ p = q
  have y := (F6.out.1.2.2 q b).1
  --> y : gperm q < NN0
  rw [show dl p q = dl (gperm p) (gperm q) by have := i q b; unfold dl; grind, ← dl_flat x y]
  --> ⊢ ∑ r ∈ 𝓜, gU p r * gU q r = dl (lab (gperm p)) (lab (gperm q)) * dl (rad (gperm p)) (rad (gperm q))
  by_cases e : lab (gperm q) = lab (gperm p)
  swap
  --> e : ¬lab (gperm q) = lab (gperm p)
  · rw [dl, if_neg (Ne.symm e), zero_mul]; /-> ⊢ ∑ r ∈ 𝓜, gU p r * gU q r = 0 -/ exact sum_eq_zero fun r _ => by unfold gU glab; /-> r : ℕ;  x✝ : r ∈ 𝓜  ⊢ ((if lab (gperm p) = lab r then ∑ k ∈ range (nM (mag (lab r))), gsC 1 (mag (lab r)) (rad (gperm p)) k * rawg (mag (lab r)) k (rad r) else 0) * if lab (gperm q) = lab r then ∑ k ∈ range (nM (mag (lab r))), gsC 1 (mag (lab r)) (rad (gperm q)) k * rawg (mag (lab r)) k (rad r) else 0) = 0 -/ split_ifs <;> simp_all
  --> e : lab (gperm q) = lab (gperm p)
  have hl := lab_lt x
  --> hl : lab (gperm p) < 65
  have k (p) (e : glab p = lab (gperm q)) : ge p = ∑ k ∈ range (nM (mg (glab p))), gsC 1 (mg (glab p)) (rad (gperm p)) k •
      ∑ j ∈ range (nM (mg (glab p))), rawg (mg (glab p)) k j • orb (glab p) j := by
    have hl := e ▸ lab_lt y
    --> hl : glab p < 65
    simp only [smul_sum, smul_smul]; rw [ge, sum_lab hl fun r _ e => by rw [gU, if_neg e.symm, zero_smul], sum_comm]
    --> ⊢ ∑ j ∈ range (nM (mg (glab p))), gU p (idx (glab p) j) • mo (idx (glab p) j) = ∑ y ∈ range (nM (mg (glab p))), ∑ x ∈ range (nM (mg (glab p))), (gsC 1 (mg (glab p)) (rad (gperm p)) x * rawg (mg (glab p)) x y) • orb (glab p) y
    exact sum_lt fun j h => by simp only [gU, mo, (idx_spec hl h).2, if_true, sum_smul, mag_eq]
  rw [← W1.pf_of (ge_ip p q), k p e.symm, k q rfl]; simp only [glab, e, dl_self, one_mul]
  --> ⊢ NN.f (∑ k ∈ range (nM (mg (lab (gperm p)))), gsC 1 (mg (lab (gperm p))) (rad (gperm p)) k • ∑ j ∈ range (nM (mg (lab (gperm p)))), rawg (mg (lab (gperm p))) k j • orb (lab (gperm p)) j) (∑ x ∈ range (nM (mg (lab (gperm p)))), gsC 1 (mg (lab (gperm p))) (rad (gperm q)) x • ∑ x_1 ∈ range (nM (mg (lab (gperm p)))), rawg (mg (lab (gperm p))) x x_1 • orb (lab (gperm p)) x_1) = dl (rad (gperm p)) (rad (gperm q))
  refine gram_schmidt NN _ _ 1 _ (fun j _ k _ => ?_) (F2.out.2.2.2.1 _ (mg_lt hl)).2 _ (rad_lt x) _ (e ▸ rad_lt y)
  --> j : ℕ;  x✝¹ : j < nM (mg (lab (gperm p)));  k : ℕ;  x✝ : k < nM (mg (lab (gperm p)))
  --> ⊢ NN.f (∑ j_1 ∈ range (nM (mg (lab (gperm p)))), rawg (mg (lab (gperm p))) j j_1 • orb (lab (gperm p)) j_1) (∑ j ∈ range (nM (mg (lab (gperm p)))), …) = gram 1 (mg (lab (gperm p))) j k
  rw [W1.pf_of (W1.ip_sums _ _ _ _ _ _ _ fun i a j b => orb_on hl hl ((mem_range.1 a).trans_le (nM_le hl)) ((mem_range.1 b).trans_le (nM_le hl))), gram, if_neg one_ne_zero]
  --> ⊢ ∑ i ∈ range (nM (mg (lab (gperm p)))), rawg (mg (lab (gperm p))) j i * ∑ j ∈ range (nM (mg (lab (gperm p)))), rawg (mg (lab (gperm p))) k j * (dl (lab (gperm p)) (lab (gperm p)) * dl i j) = ∑ i ∈ range (nM (mg (lab (gperm p)))), rawg (mg (lab (gperm p))) j i * rawg (mg (lab (gperm p))) k i
  exact sum_lt fun r h => by simp only [dl_self, one_mul, sum_dl' h]
def GB : ONB := ⟨NN0, ge, three_le, fun p a q b => by rw [ge_ip, gU_on a b]⟩
lemma ge_occ {o} (h : o < 2) : ge o = mo o := by
  rw [ge, sum_lt fun q a => by rw [(F6.out.1.2.2 q a).2.2 o h]]; have := three_le; /-> this : 3 ≤ NN0  ⊢ ∑ i ∈ 𝓜, kd o i • mo i = mo o -/ simp [dl, show o < NN0 by omega]
lemma mo_ge {r} (h : r < NN0) : mo r = ∑ p ∈ 𝓜, gU p r • ge p := by
  let U : Matrix (Fin NN0) (Fin NN0) ℝ := .of fun p q => gU p q
  have : U.transpose * U = 1 := mul_eq_one_comm.1 (by
    --> ⊢ U * U.transpose = 1
    ext p q; have := gU_on p.2 q.2; rw [sum_range] at this; /-> p q : Fin NN0;  this : ∑ i, gU ↑p ↑i * gU ↑q ↑i = dl ↑p ↑q  ⊢ (U * U.transpose) p q = 1 p q -/ simpa [Matrix.mul_apply, Matrix.one_apply, U, dl, Fin.ext_iff] using this)
  simp only [ge, smul_sum, smul_smul]; rw [sum_comm, sum_lt (g := fun q => dl r q • mo q)]
  --> ⊢ mo r = ∑ i ∈ 𝓜, dl r i • mo i
  · simp [dl, h]
  --> ⊢ ∀ i < NN0, ∑ x ∈ 𝓜, (gU x r * gU x i) • mo i = dl r i • mo i
  · intro q k; rw [← sum_smul, sum_range]; congr 1
    --> q : ℕ;  k : q < NN0  ⊢ ∑ i, gU (↑i) r * gU (↑i) q = dl r q
    simpa [Matrix.mul_apply, Matrix.one_apply, U, dl] using congrFun₂ this ⟨r, h⟩ ⟨q, k⟩
lemma pair_clique {u v} (hu : u < 6) (hv : v ≤ u) (x : ℕ → ℕ → D X4) :
    ∑ q ∈ range (NN0 + 1), (vq (NN0 + 1) (gM (cls q) u v) (x · q) + vq (NN0 + 1) (gM (cls q) u v) (x q)) ≤
      ∑ g ∈ range NG, (1 - gsh g) * NN (∑ p ∈ 𝓜, ∑ q ∈ 𝓜, gX p q g • x p q) (∑ p ∈ 𝓜, ∑ q ∈ 𝓜, gX p q g • x p q) ∨ ∃ g < NG, 1 ≤ gsh g := by
  refine or_iff_not_imp_right.2 fun sh => ?_
  --> sh : ¬∃ g < NG, 1 ≤ gsh g
  --> ⊢ ∑ q ∈ range (NN0 + 1), ((vq (NN0 + 1) (gM (cls q) u v) fun x_1 => x x_1 q) + vq (NN0 + 1) (gM (cls q) u v) (x q)) ≤ ∑ g ∈ range NG, (1 - gsh g) * NN.f (∑ p ∈ 𝓜, ∑ q ∈ 𝓜, gX p q g • x p q) (∑ p ∈ 𝓜, ∑ q ∈ 𝓜, gX p q g • x p q)
  obtain ⟨⟨l3, lM, -⟩, -, -, sp, zz, ps, -⟩ := F6.out
  --> l3 : 3 ≤ NL;  lM : NL ≤ NN0
  --> sp : ∀ b < 6, ∀ c < 6, ∀ p < NN0 + 1, ∀ q < NN0 + 1, p < NL ∧ q < NL ∨ 0 < sig b c p q
  --> zz : ∀ a < NL, ∀ b < NL, ∀ p < NN0, ∀ q < NN0, glab p + glab q = glab a + glab b ∨ gZf a b p q = 0
  --> ps : ∀ u < 6, ∀ v < u + 1, psd (NL * NL) fun i j => gK0 (i / NL) (i % NL) (j / NL) (j % NL) + kd i j * sig u v (i / NL) (i % NL) - if i < j then 0 else ↑(if j < i then 2 else 1) * gK1 u v (i / NL) (i % NL) (j / NL) (j % NL)
  replace sp := sp u hu v (by omega)
  --> sp : ∀ p < NN0 + 1, ∀ q < NN0 + 1, p < NL ∧ q < NL ∨ 0 < sig u v p q
  obtain ⟨I, hI⟩ : ∃ I, I = range NL ×ˢ range NL := ⟨_, rfl⟩
  obtain ⟨J, hJ⟩ : ∃ J, J = 𝓜 ×ˢ 𝓜 := ⟨_, rfl⟩
  obtain ⟨n, hn⟩ : ∃ n : ℕ × ℕ → ℕ × ℕ → ℝ, ∀ i j, n i j = NN (x i.1 i.2) (x j.1 j.2) := ⟨_, fun _ _ => rfl⟩
  have sub : I ⊆ J := by rw [hI, hJ]; /-> ⊢ range NL ×ˢ range NL ⊆ 𝓜 ×ˢ 𝓜 -/ gcongr
  have s1 : ∑ q ∈ range (NN0 + 1), (vq (NN0 + 1) (gM (cls q) u v) (x · q) + vq (NN0 + 1) (gM (cls q) u v) (x q)) =
      2 * ∑ i ∈ I, ∑ j ∈ J, (∑ g ∈ range NG, gY i.1 i.2 g * gX j.1 j.2 g - gZf i.1 i.2 j.1 j.2) * n i j -
        ∑ j ∈ range (NN0 + 1) ×ˢ range (NN0 + 1), sig u v j.1 j.2 * n j j := by
    have a (x : ℕ → ℕ → D X4) : ∑ q ∈ range (NN0 + 1), vq (NN0 + 1) (gM (cls q) u v) (x q) =
        ∑ b ∈ range NL, ∑ a ∈ range NL, (if b < 3 then ∑ p ∈ 𝓜, gmv a b p * NN (x b a) (x b p) else 0) -
          ∑ q ∈ range (NN0 + 1), ∑ p ∈ range (NN0 + 1), slack (cls q) u v p * NN (x q p) (x q p) := by
      simp only [vq, gM, sub_mul, sum_sub_distrib]; congr 1
      --> ⊢ ∑ x_1 ∈ range (NN0 + 1), ∑ x_2 ∈ range (NN0 + 1), ∑ x_3 ∈ range (NN0 + 1), (if cls x_1 < 3 ∧ x_2 < NL ∧ x_3 < NN0 then gmv x_2 (cls x_1) x_3 else 0) * NN.f (x x_1 x_2) (x x_1 x_3) = ∑ b ∈ range NL, …
      · simp only [show ∀ q, cls q < 3 ↔ q < 3 by unfold cls; omega, ite_and, ite_mul, zero_mul, sum_ite_irrel, sum_const_zero,
          sum_lt_ite l3, sum_lt_ite (show 3 ≤ NN0 + 1 by omega), sum_lt_ite (show NL ≤ NN0 + 1 by omega), sum_lt_ite (Nat.le_add_right NN0 1)]
        --> ⊢ ∑ i ∈ range 3, ∑ i_1 ∈ range NL, ∑ i_2 ∈ 𝓜, gmv i_1 (cls i) i_2 * NN.f (x i i_1) (x i i_2) = ∑ i ∈ range 3, ∑ x_1 ∈ range NL, ∑ p ∈ 𝓜, gmv x_1 i p * NN.f (x i x_1) (x i p)
        exact sum_lt fun i h => by rw [show cls i = i by unfold cls; /-> i : ℕ;  h : i < 3  ⊢ min i 3 + min (i + 1 - max 3 NN0) 1 + min (i + 1 - max 3 (dim 25)) 1 = i -/ omega]
      --> ⊢ ∑ x_1 ∈ range (NN0 + 1), ∑ x_2 ∈ range (NN0 + 1), ∑ x_3 ∈ range (NN0 + 1), kd x_2 x_3 * slack (cls x_1) u v x_2 * NN.f (x x_1 x_2) (x x_1 x_3) = …
      · exact sum_lt fun q _ => sum_lt fun p h => by simp only [mul_assoc]; /-> hn : ∀ (i j : ℕ × ℕ), n i j = NN.f (x✝¹ i.1 i.2) (x✝¹ j.1 j.2);  q : ℕ;  x✝ : q < NN0 + 1;  p : ℕ;  h : p < NN0 + 1  ⊢ ∑ x_1 ∈ range (NN0 + 1), kd p x_1 * (slack (cls q) u v p * NN.f (x q p) (x q x_1)) = … -/ exact sum_dl h _
    have b (a b p q) : ∑ g ∈ range NG, gY a b g * gX p q g - gZf a b p q =
        ((if b < 3 then dl b q * gmv a b p else 0) + if a < 3 then dl a p * gmv b a q else 0) / 2 := by
      unfold gY gZf gZ0; simp only [one_ne_zero, if_true, if_false, add_mul, sum_add_distrib]; split_ifs <;> simp; /-> h✝¹ : b < 3;  h✝ : a < 3  ⊢ ∑ x ∈ range NG, gy 0 a b x * gX p q x + ∑ x ∈ range NG, gy 1 b a x * gX p q x - (∑ x ∈ range NG, gy 0 a b x * gX p q x - dl b q * gmv a b p / 2 + (∑ x ∈ range NG, gy 1 b a x * gX p q x - dl a p * gmv b a q / 2)) = (dl b q * gmv a b p + dl a p * gmv b a q) / 2 -/ ring
    rw [sum_add_distrib, a x, a fun q p => x p q, sub_add_sub_comm]; congr 1
    --> ⊢ ((∑ b ∈ range NL, ∑ a ∈ range NL, if b < 3 then ∑ p ∈ 𝓜, gmv a b p * NN.f (x a b) (x p b) else 0) + ∑ b ∈ range NL, ∑ a ∈ range NL, if b < 3 then ∑ p ∈ 𝓜, gmv a b p * NN.f (x b a) (x b p) else 0) = …
    · rw [sum_comm]; simp only [hI, hJ, sum_product, ← sum_add_distrib, mul_sum, b, hn]; refine sum_lt fun a ha => sum_lt fun b hb => ?_
      --> a : ℕ;  ha : a < NL;  b : ℕ;  hb : b < NL
      --> ⊢ ((if b < 3 then … else 0) + if a < 3 then ∑ p ∈ 𝓜, gmv b a p * NN.f (x a b) (x a p) else 0) = ∑ x_1 ∈ 𝓜, ∑ i ∈ 𝓜, 2 * (((if b < 3 then dl b i * gmv a b x_1 else 0) + if a < 3 then dl a x_1 * gmv b a i else 0) / 2 * NN.f (x a b) (x x_1 i))
      simp only [← mul_assoc, mul_div_cancel₀ _ (two_ne_zero (α := ℝ)), add_mul, sum_add_distrib]
      --> ⊢ … = ∑ x_1 ∈ 𝓜, ∑ x_2 ∈ 𝓜, (if b < 3 then dl b x_2 * gmv a b x_1 else 0) * NN.f (x a b) (x x_1 x_2) + ∑ x_1 ∈ 𝓜, ∑ x_2 ∈ 𝓜, (if a < 3 then dl a x_1 * gmv b a x_2 else 0) * NN.f (x a b) (x x_1 x_2)
      simp [dl, ha.trans_le lM, hb.trans_le lM]
    --> ⊢ ∑ q ∈ range (NN0 + 1), ∑ p ∈ range (NN0 + 1), slack (cls q) u v p * NN.f (x p q) (x p q) + ∑ q ∈ range (NN0 + 1), ∑ p ∈ range (NN0 + 1), slack (cls q) u v p * NN.f (x q p) (x q p) = …
    · rw [sum_comm]; /-> ⊢ ∑ y ∈ range (NN0 + 1), ∑ x_1 ∈ range (NN0 + 1), slack (cls x_1) u v y * NN.f (x y x_1) (x y x_1) + … = … -/ simp only [sum_product, sig, show gcl = cls from rfl, add_mul, sum_add_distrib, hn]
  have s2 : ∑ j ∈ J, sig u v j.1 j.2 * n j j ≤ ∑ j ∈ range (NN0 + 1) ×ˢ range (NN0 + 1), sig u v j.1 j.2 * n j j :=
    sum_le_sum_of_subset_of_nonneg (by rw [hJ]; gcongr <;> omega) fun j a b => by
      --> j : ℕ × ℕ;  a : j ∈ range (NN0 + 1) ×ˢ range (NN0 + 1);  b : j ∉ J  ⊢ 0 ≤ sig u v j.1 j.2 * n j j
      simp only [hJ, mem_product, mem_range] at a b; rw [hn]; /-> a : j.1 < NN0 + 1 ∧ j.2 < NN0 + 1;  b : ¬(j.1 < NN0 ∧ j.2 < NN0)  ⊢ 0 ≤ sig u v j.1 j.2 * NN.f (x j.1 j.2) (x j.1 j.2) -/ exact mul_nonneg ((sp _ a.1 _ a.2).resolve_left (by omega)).le (PF.pos _ _)
  have ex {κ : Type} (K : Finset κ) (I J : Finset (ℕ × ℕ)) (c : κ → ℝ) (A B : κ → ℕ × ℕ → ℝ) :
      ∑ g ∈ K, c g * NN (∑ i ∈ I, A g i • x i.1 i.2) (∑ j ∈ J, B g j • x j.1 j.2) = ∑ i ∈ I, ∑ j ∈ J, (∑ g ∈ K, c g * (A g i * B g j)) * n i j := by
    simp only [PF.sum_sum, mul_sum, sum_mul]; rw [sum_comm]; refine sum_congr rfl fun i _ => ?_
    --> i : ℕ × ℕ;  x✝ : i ∈ I
    --> ⊢ ∑ x_1 ∈ K, ∑ i_1 ∈ J, c x_1 * NN.f (A x_1 i • x i.1 i.2) (B x_1 i_1 • x i_1.1 i_1.2) = ∑ x ∈ J, ∑ i_1 ∈ K, c i_1 * (A i_1 i * B i_1 x) * n i x
    rw [sum_comm]; congr! 2; rw [PF.smul_l, PF.smul_r, hn]; /-> a✝¹ : x✝¹ ∈ J;  x✝ : κ;  a✝ : x✝ ∈ K  ⊢ c x✝ * (A x✝ i * (B x✝ x✝¹ * NN.f (x i.1 i.2) (x x✝¹.1 x✝¹.2))) = c x✝ * (A x✝ i * B x✝ x✝¹) * NN.f (x i.1 i.2) (x x✝¹.1 x✝¹.2) -/ ring
  have s3 := sum_nonneg (s := range NG) fun g h => (NN).amgm (∑ i ∈ I, gY i.1 i.2 g • x i.1 i.2) (-∑ j ∈ J, gX j.1 j.2 g • x j.1 j.2)
    (sub_pos.2 (not_le.1 fun e => sh ⟨g, mem_range.1 h, e⟩))
  --> s3 : 0 ≤ ∑ i ∈ range NG, (1 / (1 - gsh i) * NN.f (∑ i_1 ∈ I, gY i_1.1 i_1.2 i • x i_1.1 i_1.2) (∑ i_1 ∈ I, gY i_1.1 i_1.2 i • x i_1.1 i_1.2) + 2 * NN.f (∑ i_1 ∈ I, gY i_1.1 i_1.2 i • x i_1.1 i_1.2) (-∑ j ∈ J, gX j.1 j.2 i • x j.1 j.2) + (1 - gsh i) * NN.f (-∑ j ∈ J, gX j.1 j.2 i • x j.1 j.2) (-∑ j ∈ J, gX j.1 j.2 i • x j.1 j.2))
  have e3 := ex (range NG) I J (fun _ => 1)
  --> e3 : ∀ (A B : ℕ → ℕ × ℕ → ℝ), ∑ g ∈ range NG, 1 * NN.f (∑ i ∈ I, A g i • x i.1 i.2) (∑ j ∈ J, B g j • x j.1 j.2) = ∑ i ∈ I, ∑ j ∈ J, (∑ g ∈ range NG, 1 * (A g i * B g j)) * n i j
  simp only [one_mul] at e3
  --> e3 : ∀ (A B : ℕ → ℕ × ℕ → ℝ), ∑ x_1 ∈ range NG, NN.f (∑ i ∈ I, A x_1 i • x i.1 i.2) (∑ j ∈ J, B x_1 j • x j.1 j.2) = ∑ x ∈ I, ∑ x_1 ∈ J, (∑ x_2 ∈ range NG, A x_2 x * B x_2 x_1) * n x x_1
  simp only [PF.neg_l, PF.neg_r, neg_neg, sum_add_distrib, ← mul_sum _ _ (2 : ℝ), sum_neg_distrib, ex, e3] at s3
  --> s3 : 0 ≤ ∑ i ∈ I, ∑ j ∈ I, (∑ g ∈ range NG, 1 / (1 - gsh g) * (gY i.1 i.2 g * gY j.1 j.2 g)) * n i j + 2 * -∑ x ∈ I, ∑ x_1 ∈ J, (∑ x_2 ∈ range NG, gY x.1 x.2 x_2 * gX x_1.1 x_1.2 x_2) * n x x_1 + ∑ i ∈ J, ∑ j ∈ J, (∑ g ∈ range NG, (1 - gsh g) * (gX i.1 i.2 g * gX j.1 j.2 g)) * n i j
  have s4 := sum_nonneg (s := J \ I) fun j h => (NN).amgm (∑ i ∈ I, gZf i.1 i.2 j.1 j.2 • x i.1 i.2) (x j.1 j.2) (t := sig u v j.1 j.2) (by
    --> j : ℕ × ℕ;  h : j ∈ J \ I  ⊢ 0 < sig u v j.1 j.2
    simp only [hJ, hI, mem_sdiff, mem_product, mem_range] at h; /-> h : (j.1 < NN0 ∧ j.2 < NN0) ∧ ¬(j.1 < NL ∧ j.2 < NL) -/ exact (sp _ (by omega) _ (by omega)).resolve_left h.2)
  --> s4 : 0 ≤ ∑ i ∈ J \ I, (1 / sig u v i.1 i.2 * NN.f (∑ i_1 ∈ I, gZf i_1.1 i_1.2 i.1 i.2 • x i_1.1 i_1.2) (∑ i_1 ∈ I, gZf i_1.1 i_1.2 i.1 i.2 • x i_1.1 i_1.2) + 2 * NN.f (∑ i_1 ∈ I, gZf i_1.1 i_1.2 i.1 i.2 • x i_1.1 i_1.2) (x i.1 i.2) + sig u v i.1 i.2 * NN.f (x i.1 i.2) (x i.1 i.2))
  simp only [sum_add_distrib, ← mul_sum _ _ (2 : ℝ), ex] at s4; simp only [PF.sum_l, PF.smul_l, ← hn] at s4
  --> s4 : 0 ≤ ∑ i ∈ I, ∑ j ∈ I, (∑ g ∈ J \ I, 1 / sig u v g.1 g.2 * (gZf i.1 i.2 g.1 g.2 * gZf j.1 j.2 g.1 g.2)) * n i j + 2 * ∑ x ∈ J \ I, ∑ x_1 ∈ I, gZf x_1.1 x_1.2 x.1 x.2 * n x_1 x + ∑ x ∈ J \ I, sig u v x.1 x.2 * n x x
  rw [sum_comm (s := J \ I)] at s4
  --> s4 : 0 ≤ … + 2 * ∑ y ∈ I, ∑ x ∈ J \ I, gZf y.1 y.2 x.1 x.2 * n y x + …
  have s5 := Psd.fn (ps u hu v (by omega)) fun i => x (i / NL) (i % NL)
  --> s5 : 0 ≤ ∑ i ∈ range (NL * NL), ∑ j ∈ range (NL * NL), (gK0 (i / NL) (i % NL) (j / NL) (j % NL) + kd i j * sig u v (i / NL) (i % NL) - if i < j then 0 else ↑(if j < i then 2 else 1) * gK1 u v (i / NL) (i % NL) (j / NL) (j % NL)) * NN.f (x (i / NL) (i % NL)) (x (j / NL) (j % NL))
  let K (i k : ℕ × ℕ) := ∑ j ∈ J \ I, 1 / sig u v j.1 j.2 * (gZf i.1 i.2 j.1 j.2 * gZf k.1 k.2 j.1 j.2)
  have k1 {a b c d} (ha : a < NL) (hb : b < NL) (hc : c < NL) (hd : d < NL) : gK1 u v a b c d = K (a, b) (c, d) := by
    simp only [K, sdiff_eq_filter, sum_filter, hI, hJ, sum_product, mem_product, mem_range, gK1]
    --> ⊢ (if glab c + glab d = glab a + glab b ∧ (a < 3 ∨ b < 3) ∧ (c < 3 ∨ d < 3) then ∑ p ∈ 𝓜, ∑ q ∈ 𝓜, if glab p + glab q = glab a + glab b ∧ ¬(p < NL ∧ q < NL) then 1 / sig u v p q * (gZf a b p q * gZf c d p q) else 0 else 0) = ∑ x ∈ 𝓜, ∑ x_1 ∈ 𝓜, if ¬(x < NL ∧ x_1 < NL) then 1 / sig u v x x_1 * (gZf a b x x_1 * gZf c d x x_1) else 0
    have z0 (a b p q) (h : ¬(a < 3 ∨ b < 3)) : gZf a b p q = 0 := by rw [gZf, if_neg (by omega), if_neg (by omega), add_zero]
    split_ifs with h
    --> h : glab c + glab d = glab a + glab b ∧ (a < 3 ∨ b < 3) ∧ (c < 3 ∨ d < 3)  ⊢ (∑ p ∈ 𝓜, …) = …
    · refine sum_lt fun p hp => sum_lt fun q hq => ?_
      --> p : ℕ;  hp : p < NN0;  q : ℕ;  hq : q < NN0
      --> ⊢ (if … then … else 0) = if ¬(p < NL ∧ q < NL) then 1 / sig u v p q * (gZf a b p q * gZf c d p q) else 0
      rcases zz a ha b hb p hp q hq with e | e <;> simp [e]
    --> h : ¬(glab c + glab d = glab a + glab b ∧ (a < 3 ∨ b < 3) ∧ (c < 3 ∨ d < 3))
    --> ⊢ 0 = ∑ x ∈ 𝓜, ∑ x_1 ∈ 𝓜, if ¬(x < NL ∧ x_1 < NL) then 1 / sig u v x x_1 * (gZf a b x x_1 * gZf c d x x_1) else 0
    · refine (sum_eq_zero fun p hp => sum_eq_zero fun q hq => ?_).symm
      --> p : ℕ;  hp : p ∈ 𝓜;  q : ℕ;  hq : q ∈ 𝓜
      --> ⊢ (if ¬(p < NL ∧ q < NL) then 1 / sig u v p q * (gZf a b p q * gZf c d p q) else 0) = 0
      rw [mem_range] at hp hq
      --> hp : p < NN0;  hq : q < NN0
      --> ⊢ (fun x => if ¬(p < NL ∧ x < NL) then 1 / sig u v p x * (gZf a b p x * gZf c d p x) else 0) q = 0
      obtain e | e : gZf a b p q = 0 ∨ gZf c d p q = 0 := by
        by_contra! e; have := (zz a ha b hb p hp q hq).resolve_right e.1; have := (zz c hc d hd p hp q hq).resolve_right e.2
        --> e : gZf a b p q ≠ 0 ∧ gZf c d p q ≠ 0;  this✝ : glab p + glab q = glab a + glab b
        --> this : glab p + glab q = glab c + glab d  ⊢ False
        exact h ⟨by omega, not_not.1 (mt (z0 a b p q) e.1), not_not.1 (mt (z0 c d p q) e.2)⟩
      all_goals simp [e]
  have dm (f : ℕ × ℕ → ℕ × ℕ → ℝ) : ∑ i ∈ I, ∑ j ∈ I, f i j = ∑ i ∈ range (NL * NL), ∑ j ∈ range (NL * NL), f (i / NL, i % NL) (j / NL, j % NL) := by
    rw [hI, ← sum_divmod NL fun a b => ∑ j ∈ _, f (a, b) j]; /-> ⊢ ∑ i ∈ range (NL * NL), ∑ j ∈ range NL ×ˢ range NL, f (i / NL, i % NL) j = … -/ exact sum_lt fun i _ => (sum_divmod NL fun a b => f _ (a, b)).symm
  replace s5 : 0 ≤ ∑ i ∈ I, ∑ j ∈ I, gK0 i.1 i.2 j.1 j.2 * n i j + ∑ j ∈ I, sig u v j.1 j.2 * n j j - ∑ i ∈ I, ∑ j ∈ I, K i j * n i j := by
    refine s5.trans_eq ?_; simp only [add_mul, sub_mul, sum_add_distrib, sum_sub_distrib, dm]; congr 1; congr 1
    --> ⊢ ∑ x_1 ∈ range (NL * NL), ∑ x_2 ∈ range (NL * NL), gK0 (x_1 / NL) (x_1 % NL) (x_2 / NL) (x_2 % NL) * NN.f (x (x_1 / NL) (x_1 % NL)) (x (x_2 / NL) (x_2 % NL)) = ∑ x ∈ range (NL * NL), ∑ x_1 ∈ range (NL * NL), gK0 (x / NL) (x % NL) (x_1 / NL) (x_1 % NL) * n (x / NL, x % NL) (x_1 / NL, x_1 % NL)
    · simp only [hn]
    --> ⊢ ∑ x_1 ∈ range (NL * NL), ∑ x_2 ∈ range (NL * NL), kd x_1 x_2 * sig u v (x_1 / NL) (x_1 % NL) * NN.f (x (x_1 / NL) (x_1 % NL)) (x (x_2 / NL) (x_2 % NL)) = ∑ j ∈ I, sig u v j.1 j.2 * n j j
    · rw [hI, ← sum_divmod NL fun a b => sig u v a b * n (a, b) (a, b)]; /-> ⊢ … = ∑ i ∈ range (NL * NL), sig u v (i / NL) (i % NL) * n (i / NL, i % NL) (i / NL, i % NL) -/ exact sum_lt fun i h => by simp only [mul_assoc, hn]; /-> i : ℕ;  h : i < NL * NL  ⊢ ∑ x_1 ∈ range (NL * NL), kd i x_1 * (sig u v (i / NL) (i % NL) * NN.f (x (i / NL) (i % NL)) (x (x_1 / NL) (x_1 % NL))) = sig u v (i / NL) (i % NL) * NN.f (x (i / NL) (i % NL)) (x (i / NL) (i % NL)) -/ exact sum_dl h _
    --> ⊢ ∑ x_1 ∈ range (NL * NL), ∑ x_2 ∈ range (NL * NL), (if x_1 < x_2 then 0 else ↑(if x_2 < x_1 then 2 else 1) * gK1 u v (x_1 / NL) (x_1 % NL) (x_2 / NL) (x_2 % NL)) * NN.f (x (x_1 / NL) (x_1 % NL)) (x (x_2 / NL) (x_2 % NL)) = ∑ i ∈ range (NL * NL), ∑ j ∈ range (NL * NL), K (i / NL, i % NL) (j / NL, j % NL) * n (i / NL, i % NL) (j / NL, j % NL)
    · symm; rw [sum_half' _ fun i j => by simp only [K, hn]; rw [PF.symm]; /-> i j : ℕ  ⊢ (∑ x ∈ J \ I, 1 / sig u v x.1 x.2 * (gZf (i / NL) (i % NL) x.1 x.2 * gZf (j / NL) (j % NL) x.1 x.2)) * NN.f (x (j / NL) (j % NL)) (x (i / NL) (i % NL)) = (∑ x ∈ J \ I, 1 / sig u v x.1 x.2 * (gZf (j / NL) (j % NL) x.1 x.2 * gZf (i / NL) (i % NL) x.1 x.2)) * NN.f (x (j / NL) (j % NL)) (x (i / NL) (i % NL)) -/ simp only [mul_comm]]
      --> ⊢ (∑ i ∈ range (NL * NL), ∑ j ∈ range (NL * NL), if i < j then 0 else (if j < i then 2 else 1) * (K (i / NL, i % NL) (j / NL, j % NL) * n (i / NL, i % NL) (j / NL, j % NL))) = …
      refine sum_lt fun i a => sum_lt fun j b => ?_
      --> i : ℕ;  a : i < NL * NL;  j : ℕ;  b : j < NL * NL
      --> ⊢ (if i < j then 0 else …) = (if i < j then 0 else ↑(if j < i then 2 else 1) * gK1 u v (i / NL) (i % NL) (j / NL) (j % NL)) * NN.f (x (i / NL) (i % NL)) (x (j / NL) (j % NL))
      rw [k1 (Nat.div_lt_of_lt_mul a) (Nat.mod_lt _ (by omega)) (Nat.div_lt_of_lt_mul b) (Nat.mod_lt _ (by omega)), hn]; /-> ⊢ (if i < j then 0 else (if j < i then 2 else 1) * (K (i / NL, i % NL) (j / NL, j % NL) * NN.f (x (i / NL, i % NL).1 (i / NL, i % NL).2) (x (j / NL, j % NL).1 (j / NL, j % NL).2))) = (if i < j then 0 else ↑(if j < i then 2 else 1) * K (i / NL, i % NL) (j / NL, j % NL)) * … -/ split_ifs <;> simp [mul_assoc]
  change 0 ≤ ∑ i ∈ I, ∑ j ∈ I, K i j * n i j + _ + _ at s4
  --> s4 : 0 ≤ ∑ i ∈ I, ∑ j ∈ I, K i j * n i j + … + …
  clear_value K
  have e (g) : ∑ p ∈ 𝓜, ∑ q ∈ 𝓜, gX p q g • x p q = ∑ j ∈ J, gX j.1 j.2 g • x j.1 j.2 := by rw [hJ, sum_product]
  rw [s1]; simp only [e, ex]
  --> ⊢ 2 * ∑ i ∈ I, ∑ j ∈ J, (∑ g ∈ range NG, gY i.1 i.2 g * gX j.1 j.2 g - gZf i.1 i.2 j.1 j.2) * n i j - ∑ j ∈ range (NN0 + 1) ×ˢ range (NN0 + 1), sig u v j.1 j.2 * n j j ≤ ∑ i ∈ J, ∑ j ∈ J, (∑ g ∈ range NG, (1 - gsh g) * (gX i.1 i.2 g * gX j.1 j.2 g)) * n i j
  simp only [sum_sdiff_eq_sub sub, gK0, sub_mul _ _ (n _ _), sum_sub_distrib, mul_assoc (2 : ℝ), ← mul_sum _ _ (2 : ℝ)] at s4 s5 ⊢
  --> s4 : 0 ≤ ∑ i ∈ I, ∑ j ∈ I, K i j * n i j + 2 * (∑ x ∈ I, ∑ x_1 ∈ J, gZf x.1 x.2 x_1.1 x_1.2 * n x x_1 - ∑ x ∈ I, ∑ x_1 ∈ I, gZf x.1 x.2 x_1.1 x_1.2 * n x x_1) + (∑ x ∈ J, sig u v x.1 x.2 * n x x - ∑ x ∈ I, sig u v x.1 x.2 * n x x)
  --> s5 : 0 ≤ 2 * ∑ i ∈ I, ∑ i_1 ∈ I, gZf i.1 i.2 i_1.1 i_1.2 * n i i_1 - ∑ x ∈ I, ∑ x_1 ∈ I, (∑ g ∈ range NG, 1 / (1 - gsh g) * (gY x.1 x.2 g * gY x_1.1 x_1.2 g)) * n x x_1 + ∑ j ∈ I, sig u v j.1 j.2 * n j j - ∑ i ∈ I, ∑ j ∈ I, K i j * n i j
  --> ⊢ 2 * (∑ x ∈ I, ∑ x_1 ∈ J, (∑ g ∈ range NG, gY x.1 x.2 g * gX x_1.1 x_1.2 g) * n x x_1 - ∑ x ∈ I, ∑ x_1 ∈ J, gZf x.1 x.2 x_1.1 x_1.2 * n x x_1) - … ≤ …
  linarith only [s2, s3, s4, s5]
variable [F3 : Fact Facts3] [F4 : Fact Facts4]
theorem gap_main {X : PF (D X4)} (hX : ∀ f ∈ Sm _, ∀ g ∈ Sm _, X f g = K1 f g - A1 f g - eps * NN f g - fr (Ls 2) f g)
    {f} (s : f ∈ Sm _) (h : GB.Good f) : D3 * (2 * NN f f - tot (O1 ge) f f / 2) + D1 * totq (S1 ge) f + D2 / 2 * totq (triq GB.QQ) f +
    ((1 - mix) * tot DH f f + mix * tot X f f + tot (FD omg) f f) +
    1 / 2 * (tot (tri V4) f f - tot (tri (LW fun g => 1 - gsh g)) f f) ≤ HH EE f f := by
  have sy (a b c) : gM a b c = gM a c b := by unfold gM slack; /-> ⊢ (fun p q => (if a < 3 ∧ p < NL ∧ q < NN0 then gmv p a q else 0) - kd p q * gsl a (max b c) (min b c) p) = fun p q => (if a < 3 ∧ p < NL ∧ q < NN0 then gmv p a q else 0) - kd p q * gsl a (max c b) (min c b) p -/ rw [max_comm, min_comm]
  have pc {u v} (hu : u < 6) (hv : v ≤ u) (x) := (pair_clique hu hv x).resolve_right (by rintro ⟨g, a, b⟩; /-> u v : ℕ;  hu : u < 6;  hv : v ≤ u;  x : ℕ → ℕ → D X4;  g : ℕ;  a : g < NG;  b : 1 ≤ gsh g  ⊢ False -/ linarith [gsh_le a])
  --> pc : ∀ {u v : ℕ}, u < 6 → v ≤ u → ∀ (x : ℕ → ℕ → D X4), ∑ q ∈ range (NN0 + 1), ((vq (NN0 + 1) (gM (cls q) u v) fun x_1 => x x_1 q) + vq (NN0 + 1) (gM (cls q) u v) (x q)) ≤ ∑ g ∈ range NG, (1 - gsh g) * NN.f (∑ p ∈ 𝓜, ∑ q ∈ 𝓜, gX p q g • x p q) (∑ p ∈ 𝓜, ∑ q ∈ 𝓜, gX p q g • x p q)
  have g := GB.gap gH gM gt NG (fun g => 1 - gsh g) (fun g p q => gX p q g) EE D1 D2 D3 sy F6.out.2.1 (fun a ha b hb x => by
    --> a : ℕ;  ha : a < 6;  b : ℕ;  hb : b < 6;  x : ℕ → ℕ → D X4
    --> ⊢ ∑ q ∈ range (GB.M + 1), ((vq (GB.M + 1) (gM (cls q) a b) fun x_1 => x x_1 q) + vq (GB.M + 1) (gM (cls q) a b) (x q)) ≤ ∑ g ∈ range NG, (1 - gsh g) * NN.f (∑ p ∈ range GB.M, ∑ q ∈ range GB.M, gX p q g • x p q) (∑ p ∈ range GB.M, ∑ q ∈ range GB.M, gX p q g • x p q)
    rcases le_total b a with l | l
    --> l : b ≤ a
    · exact pc ha l x
    --> l : a ≤ b
    · simp only [sy _ a b]; exact pc hb l x) (fun p a q b r c s d => F6.out.2.2.1 p a q b r c s d) h
  --> g : (EE + 2 * D3) * NN.f f f + -D3 / 2 * (tot (O1 GB.e)).f f f + D1 * totq (S1 GB.e) f + D2 / 2 * totq (triq GB.QQ) f ≤ totq (fun f => vq (GB.M + 1) gH fun x => (GB.u1 x) f) f + 1 / 2 * totq (triq fun f => ∑ g ∈ range NG, (1 - gsh g) * NN.n ((ctr (∑ p ∈ range GB.M, ∑ q ∈ range GB.M, gX p q g • GB.e p ⊠ GB.e q)) f) ^ 2) f
  have a {f} (s : f ∈ Sm _) : vq (GB.M + 1) gH (GB.u1 · f) + ((1 - mix) * DH f f + mix * X f f + FD omg f f) ≤ K1 f f - A1 f f := by
    have e : vq (GB.M + 1) gH (GB.u1 · f) = eps * NN f f + fr (fun p r => (1 - mix) * Ls 0 p r + mix * Ls 2 p r - kd p r * omg p) f f := by
      simp only [vq, gH, add_mul _ _ (NN _ _), sum_add_distrib]; congr 1
      --> ⊢ ∑ x ∈ range (GB.M + 1), ∑ x_1 ∈ range (GB.M + 1), kd x x_1 * eps * NN.f ((GB.u1 x) f) ((GB.u1 x_1) f) = eps * NN.f f f
      · rw [← GB.par1 f f, mul_sum]; /-> ⊢ … = ∑ i ∈ range (GB.M + 1), eps * NN.f ((GB.u1 i) f) ((GB.u1 i) f) -/ exact sum_lt fun p h => by simp only [mul_assoc]; /-> p : ℕ;  h : p < GB.M + 1  ⊢ ∑ x ∈ range (GB.M + 1), kd p x * (eps * NN.f ((GB.u1 p) f) ((GB.u1 x) f)) = eps * NN.f ((GB.u1 p) f) ((GB.u1 p) f) -/ exact sum_dl h _
      --> ⊢ ∑ x ∈ range (GB.M + 1), ∑ x_1 ∈ range (GB.M + 1), (if x < NN0 ∧ x_1 < NN0 then ∑ r ∈ 𝓜, gU x r * gH1 r x_1 else 0) * NN.f ((GB.u1 x) f) ((GB.u1 x_1) f) = …
      simp only [show GB.M = NN0 from rfl, ite_and, ite_mul, zero_mul, sum_ite_irrel, sum_const_zero, sum_lt_ite (Nat.le_add_right NN0 1), gH1]
      --> ⊢ ∑ i ∈ 𝓜, ∑ i_1 ∈ 𝓜, (∑ r ∈ 𝓜, gU i r * ∑ r_1 ∈ 𝓜, ((1 - mix) * Ls 0 r r_1 + mix * Ls 2 r r_1 - kd r r_1 * omg r) * gU i_1 r_1) * NN.f ((GB.u1 i) f) ((GB.u1 i_1) f) = …
      generalize hM : (fun p r => (1 - mix) * Ls 0 p r + mix * Ls 2 p r - kd p r * omg p) = M
      --> M : ℕ → ℕ → ℝ;  hM : (fun p r => (1 - mix) * Ls 0 p r + mix * Ls 2 p r - kd p r * omg p) = M
      --> ⊢ … = fr M f f
      simp only [show ∀ p r, (1 - mix) * Ls 0 p r + mix * Ls 2 p r - kd p r * omg p = M p r from congrFun₂ hM]
      --> ⊢ ∑ x ∈ 𝓜, ∑ x_1 ∈ 𝓜, (∑ x_2 ∈ 𝓜, gU x x_2 * ∑ x ∈ 𝓜, M x_2 x * gU x_1 x) * NN.f ((GB.u1 x) f) ((GB.u1 x_1) f) = fr M f f
      refine Eq.trans ?_ ((S4_w fun p q r s => M r s * (gU q s * (gU p r * NN (c1 (ge q) f) (c1 (ge p) f)))).trans ?_) <;> refine sum_lt fun p a => sum_lt fun q b => ?_
      --> p : ℕ;  a : p < NN0;  q : ℕ;  b : q < NN0
      --> ⊢ (∑ x ∈ 𝓜, gU p x * ∑ x_1 ∈ 𝓜, M x x_1 * gU q x_1) * NN.f ((GB.u1 p) f) ((GB.u1 q) f) = ∑ r ∈ 𝓜, ∑ s ∈ 𝓜, (fun p q r s => M r s * (gU q s * (gU p r * NN.f ((c1 (ge q)) f) ((c1 (ge p)) f)))) p q r s
      · rw [(NN).symm, GB.u1_NN b a]; simp only [sum_mul, mul_sum, GB]; congr! 2; /-> a✝¹ : x✝¹ ∈ 𝓜;  a✝ : x✝ ∈ 𝓜  ⊢ gU p x✝¹ * (M x✝¹ x✝ * gU q x✝) * … = M x✝¹ x✝ * (gU q x✝ * (gU p x✝¹ * NN.f ((c1 (ge q)) f) ((c1 (ge p)) f))) -/ ring
      --> p : ℕ;  a : p < NN0;  q : ℕ;  b : q < NN0
      --> ⊢ ∑ r ∈ 𝓜, ∑ s ∈ 𝓜, (fun p q r s => M p q * (gU s q * (gU r p * NN.f ((c1 (ge s)) f) ((c1 (ge r)) f)))) p q r s = M p q * NN.f ((c1 (mo q)) f) ((c1 (mo p)) f)
      · rw [mo_ge a, mo_ge b]; simp only [c1_eq, ctr_sum, ctr_smul, PF.sum_r, PF.smul_r]; simp only [PF.sum_l, PF.smul_l, mul_sum]; congr! 2; /-> a✝¹ : x✝¹ ∈ 𝓜;  a✝ : x✝ ∈ 𝓜  ⊢ M p q * (gU x✝ q * (gU x✝¹ p * NN.f ((ctr (ge x✝)) (asc f)) ((ctr (ge x✝¹)) (asc f)))) = M p q * (gU x✝¹ p * (gU x✝ q * NN.f ((ctr (ge x✝)) (asc f)) ((ctr (ge x✝¹)) (asc f)))) -/ ring
    rw [e, hX f s f s, DH_eq s s, FD_eq fun p h => (omg_pos h).le]
    --> ⊢ eps * NN.f f f + fr (fun p r => (1 - mix) * Ls 0 p r + mix * Ls 2 p r - kd p r * omg p) f f + ((1 - mix) * (K1.f f f - A1.f f f - eps * NN.f f f - fr (Ls 0) f f) + mix * (K1.f f f - A1.f f f - eps * NN.f f f - fr (Ls 2) f f) + fr (fun p q => dl p q * omg p) f f) ≤ K1.f f f - A1.f f f
    rw [show fr (fun p r => (1 - mix) * Ls 0 p r + mix * Ls 2 p r - kd p r * omg p) f f =
        (1 - mix) * fr (Ls 0) f f + mix * fr (Ls 2) f f - fr (fun p q => dl p q * omg p) f f by
      simp only [fr, mul_sum, ← sum_add_distrib, ← sum_sub_distrib, kd_eq]; congr! 2; /-> x✝¹ : ℕ;  a✝¹ : x✝¹ ∈ 𝓜;  x✝ : ℕ;  a✝ : x✝ ∈ 𝓜  ⊢ ((1 - mix) * Ls 0 x✝¹ x✝ + mix * Ls 2 x✝¹ x✝ - dl x✝¹ x✝ * omg x✝¹) * NN.f ((c1 (mo x✝)) f) ((c1 (mo x✝¹)) f) = (1 - mix) * (Ls 0 x✝¹ x✝ * NN.f ((c1 (mo x✝)) f) ((c1 (mo x✝¹)) f)) + mix * (Ls 2 x✝¹ x✝ * NN.f ((c1 (mo x✝)) f) ((c1 (mo x✝¹)) f)) - dl x✝¹ x✝ * omg x✝¹ * NN.f ((c1 (mo x✝)) f) ((c1 (mo x✝¹)) f) -/ ring]
    --> ⊢ eps * NN.f f f + ((1 - mix) * fr (Ls 0) f f + mix * fr (Ls 2) f f - fr (fun p q => dl p q * omg p) f f) + … ≤ K1.f f f - A1.f f f
    linarith
  have b : (fun f => ∑ g ∈ range NG, (1 - gsh g) * (NN).n (ctr (∑ p ∈ range GB.M, ∑ q ∈ range GB.M, gX p q g • (GB.e p ⊠ GB.e q)) f) ^ 2) =
      fun f => LW0 (fun g => 1 - gsh g) f f := funext fun f => by
    --> s : f✝ ∈ Sm X4;  h : GB.Good f✝
    --> g : (EE + 2 * D3) * NN.f f✝ f✝ + -D3 / 2 * (tot (O1 GB.e)).f f✝ f✝ + D1 * totq (S1 GB.e) f✝ + D2 / 2 * totq (triq GB.QQ) f✝ ≤ totq … f✝ + 1 / 2 * totq … f✝
    --> f : D ((Space × Space) × X2)
    --> ⊢ ∑ g ∈ range NG, (1 - gsh g) * NN.n ((ctr (∑ p ∈ range GB.M, ∑ q ∈ range GB.M, gX p q g • GB.e p ⊠ GB.e q)) f) ^ 2 = (LW0 fun g => 1 - gsh g).f f f
    rw [LW0_ap]; refine sum_lt fun g h => ?_
    --> g : ℕ;  h : g < NG  ⊢ … = |1 - gsh g| * NN.f ((ctr (emb2 (XG g))) f) ((ctr (emb2 (XG g))) f)
    rw [abs_of_nonneg (by linarith [gsh_le h]), ← PF.n_sq]; congr 5
    --> ⊢ ∑ p ∈ range GB.M, ∑ q ∈ range GB.M, gX p q g • GB.e p ⊠ GB.e q = emb2 (XG g)
    refine Eq.trans ?_ ((S4_w fun p q r s => (gU p r * (XG g r s * gU q s)) • (ge p ⊠ ge q)).trans ?_) <;> refine sum_lt fun p a => sum_lt fun q b => ?_
    --> p : ℕ;  a : p < GB.M;  q : ℕ;  b : q < GB.M
    --> ⊢ gX p q g • GB.e p ⊠ GB.e q = ∑ r ∈ 𝓜, ∑ s ∈ 𝓜, (fun p q r s => (gU p r * (XG g r s * gU q s)) • ge p ⊠ ge q) p q r s
    · simp only [gX, gX1, mul_sum, sum_smul]; /-> ⊢ ∑ x ∈ 𝓜, ∑ i ∈ 𝓜, (gU p x * (XG g x i * gU q i)) • GB.e p ⊠ GB.e q = ∑ x ∈ 𝓜, ∑ x_1 ∈ 𝓜, (gU p x * (XG g x x_1 * gU q x_1)) • ge p ⊠ ge q -/ rfl
    --> p : ℕ;  a : p < NN0;  q : ℕ;  b : q < NN0
    --> ⊢ ∑ r ∈ 𝓜, ∑ s ∈ 𝓜, (fun p q r s => (gU r p * (XG g p q * gU s q)) • ge r ⊠ ge s) p q r s = XG g p q • mo p ⊠ mo q
    · rw [mo_ge a, mo_ge b]; simp only [sum_tens, smul_tens]; simp only [tens_sum, tens_smul, smul_sum, smul_smul]; congr! 3; /-> a✝¹ : x✝¹ ∈ 𝓜;  a✝ : x✝ ∈ 𝓜  ⊢ gU x✝¹ p * (XG g p q * gU x✝ q) = XG g p q * (gU x✝¹ p * gU x✝ q) -/ ring
  have c := tot_tri_t (LW0_u fun g => 1 - gsh g) f
  --> c : (tot (tri ((LW0 fun g => 1 - gsh g).comp pt))).f f f = (tot (tri (LW0 fun g => 1 - gsh g))).f f f
  rw [b, show GB.e = ge from rfl] at g
  --> g : (EE + 2 * D3) * NN.f f f + -D3 / 2 * (tot (O1 ge)).f f f + D1 * totq (S1 ge) f + D2 / 2 * totq (triq GB.QQ) f ≤ … + 1 / 2 * totq (triq fun f => (LW0 fun g => 1 - gsh g).f f f) f
  have a1 := a s; have a2 := a (sm_pt (sm_pu s)); have a3 := a (sm_pw s); have a4 := a (sm_pt (sm_pu (sm_pw s)))
  --> a1 : (vq (GB.M + 1) gH fun x => (GB.u1 x) f) + ((1 - mix) * DH.f f f + mix * X.f f f + (FD omg).f f f) ≤ K1.f f f - A1.f f f
  --> a2 : (vq (GB.M + 1) gH fun x => (GB.u1 x) (pt (pu f))) + ((1 - mix) * DH.f (pt (pu f)) (pt (pu f)) + mix * X.f (pt (pu f)) (pt (pu f)) + (FD omg).f (pt (pu f)) (pt (pu f))) ≤ K1.f (pt (pu f)) (pt (pu f)) - A1.f (pt (pu f)) (pt (pu f))
  --> a3 : (vq (GB.M + 1) gH fun x => (GB.u1 x) (pw f)) + ((1 - mix) * DH.f (pw f) (pw f) + mix * X.f (pw f) (pw f) + (FD omg).f (pw f) (pw f)) ≤ K1.f (pw f) (pw f) - A1.f (pw f) (pw f)
  --> a4 : (vq (GB.M + 1) gH fun x => (GB.u1 x) (pt (pu (pw f)))) + ((1 - mix) * DH.f (pt (pu (pw f))) (pt (pu (pw f))) + mix * X.f (pt (pu (pw f))) (pt (pu (pw f))) + (FD omg).f (pt (pu (pw f))) (pt (pu (pw f)))) ≤ K1.f (pt (pu (pw f))) (pt (pu (pw f))) - A1.f (pt (pu (pw f))) (pt (pu (pw f)))
  rw [HH, HP, PF.plus_apply, PF.scale_apply]; generalize totq (S1 ge) f = x at *; generalize totq (triq GB.QQ) f = y at *
  --> x y : ℝ;  g : … + D1 * x + D2 / 2 * y ≤ …
  --> ⊢ … + D1 * x + D2 / 2 * y + … + … ≤ (tot K1).f f f + 1 / 2 * (tot (tri V4)).f f f - (tot A1).f f f - EE * NN.f f f
  simp only [totq, triq, tot_ap, tri_ap, LW_eq, PF.comp_apply] at g c ⊢; linarith only [g, c, a1, a2, a3, a4]
end QC
end

open MeasureTheory
noncomputable section
open Finset ComplexConjugate
set_option autoImplicit false
namespace QC
open Numerics Real
def Cp (d m n : ℕ) := d = m + n ∨ d + m = n ∨ d + n = m
lemma Cp.symm {d m n} (h : Cp d m n) : Cp d n m := by unfold Cp at *; omega
def Vld (k a : ℕ) := a / 128 < 33 ∧ a % 128 < cnt k (a / 128)
def eriF (o d n1 n2 : ℕ) (p q s t : ℝ) := eri1 o d n1 n2 p q (bx p q s t) (btop (n1 + n2 + d) (bx p q s t))
lemma eri_flip (o d n1 n2 : ℕ) (p q s t : ℝ) : ∫ x, ((Pee.op o).w x : ℂ) * (mon2 (n1 + d) n1 n2 (n2 + d) x * exp (-Q2 p q 0 s t x)) =
    conj (∫ x, ((Pee.op o).w x : ℂ) * (mon2 (n2 + d) n2 n1 (n1 + d) x * exp (-Q2 q p 0 t s x))) := by
  rw [← integral_conj]; refine (integral_prod_swap _).symm.trans (congrArg _ (funext fun x => ?_))
  --> x : Space × Space
  --> ⊢ ↑((Pee.op o).w x.swap) * (mon2 (n1 + d) n1 n2 (n2 + d) x.swap * ↑(rexp (-Q2 p q 0 s t x.swap))) = (starRingEnd ℂ) (↑((Pee.op o).w x) * …)
  rw [show (Pee.op o).w x.swap = (Pee.op o).w x by
    unfold Pot.op; split_ifs
    --> h✝ : o = 0  ⊢ Pee.W.w x.swap = Pee.W.w x
    · rw [Pee.hW, Pee.hW]; /-> ⊢ (Pee.r x.swap)⁻¹ = (Pee.r x)⁻¹ -/ exact congrArg _ (norm_sub_rev _ _)
    --> h✝ : ¬o = 0  ⊢ Pee.R.w x.swap = Pee.R.w x
    · exact norm_sub_rev _ _, show Q2 p q 0 s t x.swap = Q2 q p 0 t s x by simp [Q2]; /-> ⊢ p * (x.2.ofLp 0 ^ 2 + x.2.ofLp 1 ^ 2 + (x.2.ofLp 2 - s) ^ 2) + q * (x.1.ofLp 0 ^ 2 + x.1.ofLp 1 ^ 2 + (x.1.ofLp 2 - t) ^ 2) = q * (x.1.ofLp 0 ^ 2 + x.1.ofLp 1 ^ 2 + (x.1.ofLp 2 - t) ^ 2) + p * (x.2.ofLp 0 ^ 2 + x.2.ofLp 1 ^ 2 + (x.2.ofLp 2 - s) ^ 2) -/ ring]
  --> ⊢ ↑((Pee.op o).w x) * (mon2 (n1 + d) n1 n2 (n2 + d) x.swap * ↑(rexp (-Q2 q p 0 t s x))) = …
  simp only [mon2, map_mul, map_pow, Complex.conj_conj, Complex.conj_ofReal, Prod.swap]; /-> ⊢ ↑((Pee.op o).w x) * (wq x.2 ^ (n1 + d) * (starRingEnd ℂ) (wq x.2) ^ n1 * (wq x.1 ^ n2 * (starRingEnd ℂ) (wq x.1) ^ (n2 + d)) * ↑(rexp (-Q2 q p 0 t s x))) = ↑((Pee.op o).w x) * ((starRingEnd ℂ) (wq x.1) ^ (n2 + d) * wq x.1 ^ n2 * ((starRingEnd ℂ) (wq x.2) ^ n1 * wq x.2 ^ (n1 + d)) * ↑(rexp (-Q2 q p 0 t s x))) -/ ring
lemma eriF_int (o d n1 n2 : ℕ) {p q : ℝ} (hp : 0 < p) (hq : 0 < q) (s t : ℝ) :
    ∫ x, ((Pee.op o).w x : ℂ) * (mon2 (n1 + d) n1 n2 (n2 + d) x * exp (-Q2 p q 0 s t x)) =
      (π / p * √(π / p) * (π / q * √(π / q)) * eriF o d n1 n2 p q s t : ℝ) := by
  unfold eriF eri1 bx; split_ifs with h
  --> h : n2 ≤ n1
  --> ⊢ … = ↑(… * eri0 o d n1 n2 p q (p * q / (p + q) * (s - t) ^ 2) (btop (n1 + n2 + d) (p * q / (p + q) * (s - t) ^ 2)))
  · exact eri_int o hp hq s t h
  --> h : ¬n2 ≤ n1
  --> ⊢ … = ↑(… * eri0 o d n2 n1 q p (p * q / (p + q) * (s - t) ^ 2) (btop (n1 + n2 + d) (p * q / (p + q) * (s - t) ^ 2)))
  · rw [eri_flip, eri_int o hq hp t s (by omega), Complex.conj_ofReal, show q * p / (q + p) * (t - s) ^ 2 = p * q / (p + q) * (s - t) ^ 2 by ring,
      add_comm n2, mul_comm (π / q * _)]
lemma eriF_symm (o d n1 n2 : ℕ) {p q : ℝ} (hp : 0 < p) (hq : 0 < q) (s t : ℝ) : eriF o d n1 n2 p q s t = eriF o d n2 n1 q p t s := by
  have := eri_flip o d n1 n2 p q s t
  --> this : ∫ (x : X2), ↑((Pee.op o).w x) * (mon2 (n1 + d) n1 n2 (n2 + d) x * ↑(rexp (-Q2 p q 0 s t x))) = (starRingEnd ℂ) (∫ (x : X2), ↑((Pee.op o).w x) * (mon2 (n2 + d) n2 n1 (n1 + d) x * ↑(rexp (-Q2 q p 0 t s x))))
  rw [eriF_int _ _ _ _ hp hq, eriF_int _ _ _ _ hq hp, Complex.conj_ofReal, Complex.ofReal_inj, mul_comm (π / q * _)] at this
  --> this : π / p * √(π / p) * (π / q * √(π / q)) * eriF o d n1 n2 p q s t = π / p * √(π / p) * (π / q * √(π / q)) * eriF o d n2 n1 q p t s
  exact mul_left_cancel₀ (by positivity) this
def aoE (o d a b c e : ℕ) := den 2 a b * den 2 c e * eriF o d (deg d a b) (deg d c e) (den 0 a b) (den 0 c e) (den 1 a b) (den 1 c e)
lemma den_symm (c a b) : den c a b = den c b a := by unfold den; dsimp only; split_ifs <;> ring_nf
lemma aoE_symm (o d a b c e) : aoE o d a b c e = aoE o d b a c e ∧ aoE o d a b c e = aoE o d a b e c := by
  simp only [aoE, deg, den_symm _ b a, den_symm _ e c, add_comm (b / 128), add_comm (e / 128), and_self]
def tra (x : ℕ) (f : ℕ → ℝ) := ∑ t ∈ range (nA (x / 128)), CO (x / 128) (x % 128) t * f (128 * (x / 128) + t)
lemma tra_comm (x y) (f : ℕ → ℕ → ℝ) : (tra x fun a => tra y (f a)) = tra y fun b => tra x (f · b) := by
  simp only [tra, mul_sum]; rw [sum_comm]; congr! 2; /-> a✝¹ : x✝¹ ∈ range (nA (y / 128));  a✝ : x✝ ∈ range (nA (x / 128))  ⊢ CO (x / 128) (x % 128) x✝ * (CO (y / 128) (y % 128) x✝¹ * f (128 * (x / 128) + x✝) (128 * (y / 128) + x✝¹)) = CO (y / 128) (y % 128) x✝¹ * (CO (x / 128) (x % 128) x✝ * f (128 * (x / 128) + x✝) (128 * (y / 128) + x✝¹)) -/ ring
def half (d : ℕ) (g : ℕ → ℝ) (k : ℕ) := if dec 1 (off 1 d + k) 0 = d then tra (dec 1 (off 1 d + k) 1) fun a =>
  (fun k => if dec 2 (off 2 d + k) 0 = d then tra (dec 2 (off 2 d + k) 2) fun b => g (enc 0 d (dec 2 (off 2 d + k) 1) b) else 0)
    (enc 2 d a (dec 1 (off 1 d + k) 2) - off 2 d) else 0
variable [F2 : Fact Facts2] [F7 : Fact Facts7]
lemma tra_congr {k x} (h : Vld k x) {f g : ℕ → ℝ} (e : ∀ a, Vld 0 a → a / 128 = x / 128 → f a = g a) : tra x f = tra x g :=
  sum_lt fun t ht => congrArg _ (by
    --> ⊢ f (128 * (x / 128) + t) = g (128 * (x / 128) + t)
    have := (F7.out.1 _ h.1).1
    --> this : nA (x / 128) ≤ 128
    have a : (128 * (x / 128) + t) / 128 = x / 128 := by omega
    exact e _ ⟨a.symm ▸ h.1, by rw [a, cnt, if_pos rfl]; omega⟩ a)
lemma enc_spec {k d a b} (hk : k < 3) (ha : Vld (k % 2) a) (hb : Vld k b) (c : Cp d (a / 128) (b / 128)) (o : ¬(k = 2 ∧ a / 128 < b / 128)) :
    off k d ≤ enc k d a b ∧ dec k (enc k d a b) 0 = d ∧ (b / 128 ≤ a / 128 ∧ dec k (enc k d a b) 1 = a ∧ dec k (enc k d a b) 2 = b ∨
      k < 2 ∧ a / 128 ≤ b / 128 ∧ dec k (enc k d a b) 1 = b ∧ dec k (enc k d a b) 2 = a) := by
  simpa only [Nat.div_add_mod] using ((F7.out.2.1 k hk _ ha.1 _ hb.1 d (by have := ha.1; have := hb.1; unfold Cp at c; omega)).resolve_left
    (not_not.2 c)).resolve_left o _ ha.2 _ hb.2
lemma half_spec {d x y} (hx : Vld 1 x) (hy : Vld 1 y) (c : Cp d (x / 128) (y / 128)) {g : ℕ → ℝ} (f : ℕ → ℕ → ℝ) (s : ∀ a b, f a b = f b a)
    (h : ∀ a b, Vld 0 a → Vld 0 b → Cp d (a / 128) (b / 128) → g (enc 0 d a b) = f a b) :
    half d g (enc 1 d x y - off 1 d) = tra x fun a => tra y (f a) := by
  obtain ⟨a1, a2, a3⟩ := enc_spec (k := 1) (by simp) hx hy c (by simp)
  --> a1 : off 1 d ≤ enc 1 d x y;  a2 : dec 1 (enc 1 d x y) 0 = d
  --> a3 : y / 128 ≤ x / 128 ∧ dec 1 (enc 1 d x y) 1 = x ∧ dec 1 (enc 1 d x y) 2 = y ∨ 1 < 2 ∧ x / 128 ≤ y / 128 ∧ dec 1 (enc 1 d x y) 1 = y ∧ dec 1 (enc 1 d x y) 2 = x
  rw [half, Nat.add_sub_cancel' a1, if_pos a2]
  --> ⊢ (tra (dec 1 (enc 1 d x y) 1) fun a => (fun k => if dec 2 (off 2 d + k) 0 = d then tra (dec 2 (off 2 d + k) 2) fun b => g (enc 0 d (dec 2 (off 2 d + k) 1) b) else 0) (enc 2 d a (dec 1 (enc 1 d x y) 2) - off 2 d)) = tra x fun a => tra y (f a)
  rcases a3 with ⟨l, e1, e2⟩ | ⟨-, l, e1, e2⟩ <;> rw [e1, e2]
  on_goal 2 => rw [tra_comm x]; conv_rhs => enter [2, a, 2, b]; rw [s]
  on_goal 2 => have c := c.symm; obtain ⟨hx, hy⟩ := And.intro hy hx
  --> l : y / 128 ≤ x / 128;  e1 : dec 1 (enc 1 d x y) 1 = x;  e2 : dec 1 (enc 1 d x y) 2 = y
  --> ⊢ (tra x fun a => … (enc 2 d a y - off 2 d)) = tra x fun a => tra y (f a)
  all_goals
    refine tra_congr hx fun a ha e => ?_
    obtain ⟨b1, b2, b3⟩ := enc_spec (k := 2) (by simp) ha hy (e ▸ c) (by omega)
    obtain ⟨-, e1, e2⟩ := b3.resolve_right (by simp)
    simp only [Nat.add_sub_cancel' b1, b2, if_true, e1, e2]; exact tra_congr hy fun b hb e' => h a b ha hb (by rwa [e, e'])
lemma den_pos {a b} (ha : Vld 0 a) (hb : Vld 0 b) : 0 < den 0 a b :=
  have h {a} (ha : Vld 0 a) := (F2.out.1 _ ha.1).2.2 _ (ha.2.trans_le (F2.out.1 _ ha.1).1)
  add_pos (h ha) (h hb)
lemma aoT_spec (o) {d a b c e} (ha : Vld 0 a) (hb : Vld 0 b) (hc : Vld 0 c) (he : Vld 0 e) (x : Cp d (a / 128) (b / 128)) (y : Cp d (c / 128) (e / 128)) :
    aoT o (max (enc 0 d a b) (enc 0 d c e)) (min (enc 0 d a b) (enc 0 d c e) - off 0 d) = aoE o d a b c e := by
  wlog l : enc 0 d c e ≤ enc 0 d a b
  --> this : ∀ [F2 : Fact Facts2] [F7 : Fact Facts7] (o : ℕ) {d a b c e : ℕ}, Vld 0 a → Vld 0 b → Vld 0 c → Vld 0 e → Cp d (a / 128) (b / 128) → Cp d (c / 128) (e / 128) → enc 0 d c e ≤ enc 0 d a b → aoT o (max (enc 0 d a b) (enc 0 d c e)) (min (enc 0 d a b) (enc 0 d c e) - off 0 d) = aoE o d a b c e
  --> l : ¬enc 0 d c e ≤ enc 0 d a b
  · rw [max_comm, min_comm, this o hc he ha hb y x (by omega), aoE, aoE, eriF_symm _ _ _ _ (den_pos hc he) (den_pos ha hb), mul_comm (den 2 c e)]
  --> l : enc 0 d c e ≤ enc 0 d a b
  obtain ⟨-, a2, a3⟩ := enc_spec (k := 0) (by simp) ha hb x (by simp)
  --> a2 : dec 0 (enc 0 d a b) 0 = d
  --> a3 : b / 128 ≤ a / 128 ∧ dec 0 (enc 0 d a b) 1 = a ∧ dec 0 (enc 0 d a b) 2 = b ∨ 0 < 2 ∧ a / 128 ≤ b / 128 ∧ dec 0 (enc 0 d a b) 1 = b ∧ dec 0 (enc 0 d a b) 2 = a
  obtain ⟨b1, b2, b3⟩ := enc_spec (k := 0) (by simp) hc he y (by simp)
  --> b1 : off 0 d ≤ enc 0 d c e;  b2 : dec 0 (enc 0 d c e) 0 = d
  --> b3 : e / 128 ≤ c / 128 ∧ dec 0 (enc 0 d c e) 1 = c ∧ dec 0 (enc 0 d c e) 2 = e ∨ 0 < 2 ∧ c / 128 ≤ e / 128 ∧ dec 0 (enc 0 d c e) 1 = e ∧ dec 0 (enc 0 d c e) 2 = c
  rw [max_eq_left l, min_eq_right l]; simp only [aoT, aoF, a2, Nat.add_sub_cancel' b1, if_pos l, dv, dn, b2]; rw [← eriF, ← aoE]
  --> ⊢ aoE o d (dec 0 (enc 0 d a b) 1) (dec 0 (enc 0 d a b) 2) (dec 0 (enc 0 d c e) 1) (dec 0 (enc 0 d c e) 2) = aoE o d a b c e
  rcases a3 with ⟨-, e1, e2⟩ | ⟨-, -, e1, e2⟩ <;> rcases b3 with ⟨-, e3, e4⟩ | ⟨-, -, e3, e4⟩ <;> rw [e1, e2, e3, e4]
  --> e1 : dec 0 (enc 0 d a b) 1 = a;  e2 : dec 0 (enc 0 d a b) 2 = b;  e3 : dec 0 (enc 0 d c e) 1 = e
  --> e4 : dec 0 (enc 0 d c e) 2 = c  ⊢ aoE o d a b e c = aoE o d a b c e
  exacts [(aoE_symm ..).2, (aoE_symm ..).1, (aoE_symm ..).1.trans (aoE_symm ..).2]
lemma tr4_spec (o) {d x y z w} (hx : Vld 1 x) (hy : Vld 1 y) (hz : Vld 1 z) (hw : Vld 1 w) (u : Cp d (x / 128) (y / 128)) (v : Cp d (z / 128) (w / 128)) :
    tr4 o (enc 1 d x y) (enc 1 d z w - off 1 d) = tra z fun a => tra w fun b => tra x fun c => tra y (aoE o d a b c) := by
  rw [show ∀ i k, tr4 o i k = half (dec 1 i 0) (fun j => tr2 o j (i - off 1 (dec 1 i 0))) k from fun _ _ => rfl, (enc_spec (k := 1) (by simp) hx hy u (by simp)).2.1]
  --> ⊢ half d (fun j => tr2 o j (enc 1 d x y - off 1 d)) (enc 1 d z w - off 1 d) = …
  refine half_spec hz hw v _ (fun a b => by simp only [tra, (aoE_symm o d a b _ _).1]) fun a b ha hb c => ?_
  --> a b : ℕ;  ha : Vld 0 a;  hb : Vld 0 b;  c : Cp d (a / 128) (b / 128)
  --> ⊢ tr2 o (enc 0 d a b) (enc 1 d x y - off 1 d) = tra x fun c => tra y (aoE o d a b c)
  rw [show ∀ i k, tr2 o i k = half (dec 0 i 0) (fun j => aoT o (max i j) (min i j - off 0 (dec 0 i 0))) k from fun _ _ => rfl, (enc_spec (k := 0) (by simp) ha hb c (by simp)).2.1]
  --> ⊢ half d (fun j => aoT o (max (enc 0 d a b) j) (min (enc 0 d a b) j - off 0 d)) (enc 1 d x y - off 1 d) = …
  exact half_spec hx hy u _ (fun _ _ => (aoE_symm ..).2) fun _ _ hc he e => aoT_spec o ha hb hc he c e
lemma id_div {l i} (h : l < 65) (k : i < nA (mg l) ∨ i < nM (mg l)) : (128 * mg l + i) / 128 = mg l ∧ (128 * mg l + i) % 128 = i := by
  have := F7.out.1 _ (mg_lt h); /-> this : nA (mg l) ≤ 128 ∧ nM (mg l) ≤ 128 -/ omega
lemma prim_den {l l' i j} (h : l < 65) (h' : l' < 65) (hi : i < nA (mg l)) (hj : j < nA (mg l')) :
    0 < den 0 (128 * mg l + i) (128 * mg l' + j) ∧ ∃ K : ℝ, den 2 (128 * mg l + i) (128 * mg l' + j) =
      K * (π / den 0 (128 * mg l + i) (128 * mg l' + j) * √(π / den 0 (128 * mg l + i) (128 * mg l' + j))) ∧
    ∀ x, conj (prim l i x) * prim l' j x = K * (wq x ^ (32 - l + (l' - 32)) * conj (wq x) ^ (l - 32 + (32 - l'))) *
      exp (-(den 0 (128 * mg l + i) (128 * mg l' + j) * Q1 1 1 (den 1 (128 * mg l + i) (128 * mg l' + j)) x)) := by
  have a := pa_pos h (hi.trans_le (nA_le h)); have b := pa_pos h' (hj.trans_le (nA_le h'))
  --> a : 0 < pa (mg l) i;  b : 0 < pa (mg l') j
  simp only [den, id_div h (.inl hi), id_div h' (.inl hj), if_true, one_ne_zero, OfNat.ofNat_ne_zero, OfNat.ofNat_ne_one, if_false, prim, g1_ap a a, g1_ap b b]
  refine ⟨by positivity, _, rfl, fun x => ?_⟩
  --> x : Space  ⊢ (long)
  rw [map_mul, Complex.conj_ofReal, mul_mul_mul_comm, mul_comm (exp _ : ℂ) (_ * _), mul_assoc (wq x ^ _ * _), cexp_mul, cexp_mul]; congr 1
  --> ⊢ (starRingEnd ℂ) (mono l x) * mono l' x = wq x ^ (32 - l + (l' - 32)) * …
  · simp only [mono, map_mul, map_pow, Complex.conj_conj]; /-> ⊢ (starRingEnd ℂ) (wq x) ^ (l - 32) * wq x ^ (32 - l) * (wq x ^ (l' - 32) * (starRingEnd ℂ) (wq x) ^ (32 - l')) = … -/ ring
  --> ⊢ ↑(rexp (-(Q1 (pa (mg l) i) (pa (mg l) i) (pc (mg l) i) x + Q1 (pa (mg l') j) (pa (mg l') j) (pc (mg l') j) x))) = ↑(rexp (-(pa (mg l) i * pa (mg l') j * (pc (mg l) i - pc (mg l') j) ^ 2 / (pa (mg l) i + pa (mg l') j) + (pa (mg l) i + pa (mg l') j) * Q1 1 1 ((pa (mg l) i * pc (mg l) i + pa (mg l') j * pc (mg l') j) / (pa (mg l) i + pa (mg l') j)) x)))
  · congr 3; unfold Q1; field_simp; /-> ⊢ (pa (mg l) i * (x.ofLp 0 ^ 2 + x.ofLp 1 ^ 2 + (x.ofLp 2 - pc (mg l) i) ^ 2) + pa (mg l') j * (x.ofLp 0 ^ 2 + x.ofLp 1 ^ 2 + (x.ofLp 2 - pc (mg l') j) ^ 2)) * (pa (mg l) i + pa (mg l') j) = … + ((x.ofLp 0 ^ 2 + x.ofLp 1 ^ 2) * (pa (mg l) i + pa (mg l') j) ^ 2 + (x.ofLp 2 * (pa (mg l) i + pa (mg l') j) - …) ^ 2) -/ ring
lemma prim_eri (o) {l1 l2 l3 l4 i1 i2 i3 i4} (h1 : l1 < 65) (h2 : l2 < 65) (h3 : l3 < 65) (h4 : l4 < 65)
    (k1 : i1 < nA (mg l1)) (k2 : i2 < nA (mg l2)) (k3 : i3 < nA (mg l3)) (k4 : i4 < nA (mg l4)) :
    (Pee.op o).ip (prim l1 i1 ⊠ prim l3 i3) (prim l2 i2 ⊠ prim l4 i4) = (dl (l1 + l3) (l2 + l4) *
      aoE o (l1 - l2 + (l2 - l1)) (128 * mg l1 + i1) (128 * mg l2 + i2) (128 * mg l3 + i3) (128 * mg l4 + i4) : ℝ) := by
  wlog l : l1 ≤ l2
  --> this : ∀ [F2 : Fact Facts2] [F7 : Fact Facts7] (o : ℕ) {l1 l2 l3 l4 i1 i2 i3 i4 : ℕ}, l1 < 65 → l2 < 65 → l3 < 65 → l4 < 65 → i1 < nA (mg l1) → i2 < nA (mg l2) → i3 < nA (mg l3) → i4 < nA (mg l4) → l1 ≤ l2 → (Pee.op o).ip (prim l1 i1 ⊠ prim l3 i3) (prim l2 i2 ⊠ prim l4 i4) = ↑(dl (l1 + l3) (l2 + l4) * aoE o (l1 - l2 + (l2 - l1)) (128 * mg l1 + i1) (128 * mg l2 + i2) (128 * mg l3 + i3) (128 * mg l4 + i4))
  --> l : ¬l1 ≤ l2
  · rw [← Wt.ip_conj, this o h2 h1 h4 h3 k2 k1 k4 k3 (by omega), Complex.conj_ofReal, dl_comm, add_comm (l2 - l1), (aoE_symm ..).1, (aoE_symm ..).2]
  --> l : l1 ≤ l2
  obtain ⟨p, K, e, a⟩ := prim_den h1 h2 k1 k2
  --> p : 0 < den 0 (128 * mg l1 + i1) (128 * mg l2 + i2);  K : ℝ
  --> e : den 2 (128 * mg l1 + i1) (128 * mg l2 + i2) = K * (π / den 0 (128 * mg l1 + i1) (128 * mg l2 + i2) * √(π / den 0 (128 * mg l1 + i1) (128 * mg l2 + i2)))
  --> a : ∀ (x : Space), (starRingEnd ℂ) ((prim l1 i1).f x) * (prim l2 i2).f x = ↑K * (wq x ^ (32 - l1 + (l2 - 32)) * (starRingEnd ℂ) (wq x) ^ (l1 - 32 + (32 - l2))) * ↑(rexp (-(den 0 (128 * mg l1 + i1) (128 * mg l2 + i2) * Q1 1 1 (den 1 (128 * mg l1 + i1) (128 * mg l2 + i2)) x)))
  obtain ⟨q, K', e', b⟩ := prim_den h3 h4 k3 k4
  --> q : 0 < den 0 (128 * mg l3 + i3) (128 * mg l4 + i4);  K' : ℝ
  --> e' : den 2 (128 * mg l3 + i3) (128 * mg l4 + i4) = K' * (π / den 0 (128 * mg l3 + i3) (128 * mg l4 + i4) * √(π / den 0 (128 * mg l3 + i3) (128 * mg l4 + i4)))
  --> b : ∀ (x : Space), (starRingEnd ℂ) ((prim l3 i3).f x) * (prim l4 i4).f x = ↑K' * (wq x ^ (32 - l3 + (l4 - 32)) * (starRingEnd ℂ) (wq x) ^ (l3 - 32 + (32 - l4))) * ↑(rexp (-(den 0 (128 * mg l3 + i3) (128 * mg l4 + i4) * Q1 1 1 (den 1 (128 * mg l3 + i3) (128 * mg l4 + i4)) x)))
  simp only [aoE, e, e', deg, id_div h1 (.inl k1), id_div h2 (.inl k2), id_div h3 (.inl k3), id_div h4 (.inl k4)]; clear e e'
  generalize den 0 (128 * mg l1 + i1) _ = P at *; generalize den 0 (128 * mg l3 + i3) _ = Q at *
  --> P : ℝ;  p : 0 < P;  a : ∀ (x : Space), … = … * ↑(rexp (-(P * …)));  Q : ℝ;  q : 0 < Q
  --> b : ∀ (x : Space), … = … * ↑(rexp (-(Q * …)))
  --> ⊢ … = ↑(dl (l1 + l3) (l2 + l4) * (K * (π / P * √(π / P)) * (K' * (π / Q * √(π / Q))) * eriF o (l1 - l2 + (l2 - l1)) ((mg l1 + mg l2 - (l1 - l2 + (l2 - l1))) / 2) ((mg l3 + mg l4 - (l1 - l2 + (l2 - l1))) / 2) P Q (den 1 (128 * mg l1 + i1) (128 * mg l2 + i2)) (den 1 (128 * mg l3 + i3) (128 * mg l4 + i4))))
  generalize den 1 (128 * mg l1 + i1) _ = s at *; generalize den 1 (128 * mg l3 + i3) _ = t at *
  --> s : ℝ;  a : ∀ (x : Space), … = … * ↑(rexp (-(P * Q1 1 1 s x)));  t : ℝ
  --> b : ∀ (x : Space), … = … * ↑(rexp (-(Q * Q1 1 1 t x)))
  --> ⊢ … = ↑(dl (l1 + l3) (l2 + l4) * (… * eriF o (l1 - l2 + (l2 - l1)) … … P Q s t))
  trans K * K' * ∫ x, ((Pee.op o).w x : ℂ) * (mon2 (32 - l1 + (l2 - 32)) (l1 - 32 + (32 - l2)) (32 - l3 + (l4 - 32)) (l3 - 32 + (32 - l4)) x * exp (-Q2 P Q 0 s t x))
  --> ⊢ … = ↑K * ↑K' * ∫ (x : X2), ↑((Pee.op o).w x) * (mon2 (32 - l1 + (l2 - 32)) (l1 - 32 + (32 - l2)) (32 - l3 + (l4 - 32)) (l3 - 32 + (32 - l4)) x * ↑(rexp (-Q2 P Q 0 s t x)))
  · rw [Wt.ip, ← integral_const_mul]; congr 1; ext x
    --> x : X2
    --> ⊢ ↑((Pee.op o).w x) * ((starRingEnd ℂ) ((prim l1 i1 ⊠ prim l3 i3).f x) * (prim l2 i2 ⊠ prim l4 i4).f x) = ↑K * ↑K' * (↑((Pee.op o).w x) * …)
    rw [tens_ap, tens_ap, map_mul, mul_mul_mul_comm (conj _), a, b, show Q2 P Q 0 s t x = P * Q1 1 1 s x.1 + Q * Q1 1 1 t x.2 by unfold Q1 Q2; ring, ← cexp_mul, mon2]; ring
  --> ⊢ ↑K * ↑K' * ∫ (x : X2), ↑((Pee.op o).w x) * (mon2 (32 - l1 + (l2 - 32)) (l1 - 32 + (32 - l2)) (32 - l3 + (l4 - 32)) (l3 - 32 + (32 - l4)) x * ↑(rexp (-Q2 P Q 0 s t x))) = …
  by_cases e : l1 + l3 = l2 + l4
  --> e : l1 + l3 = l2 + l4
  · rw [e, dl_self]; trans K * K' * (π / P * √(π / P) * (π / Q * √(π / Q)) * eriF o (l1 - l2 + (l2 - l1))
      ((mg l1 + mg l2 - (l1 - l2 + (l2 - l1))) / 2) ((mg l3 + mg l4 - (l1 - l2 + (l2 - l1))) / 2) P Q s t : ℝ)
    --> ⊢ … = ↑K * ↑K' * ↑(π / P * √(π / P) * (π / Q * √(π / Q)) * …)
    · rw [← eriF_int _ _ _ _ p q]; /-> ⊢ … = ↑K * ↑K' * ∫ (x : X2), ↑((Pee.op o).w x) * (mon2 (… / 2 + (l1 - l2 + (l2 - l1))) ((mg l1 + mg l2 - (l1 - l2 + (l2 - l1))) / 2) … ((mg l3 + mg l4 - (l1 - l2 + (l2 - l1))) / 2 + (l1 - l2 + (l2 - l1))) x * ↑(rexp (-Q2 P Q 0 s t x))) -/ congr! 6 <;> unfold mg <;> omega
    --> ⊢ ↑K * ↑K' * ↑(π / P * √(π / P) * (π / Q * √(π / Q)) * …) = ↑(1 * (K * (π / P * √(π / P)) * (K' * (π / Q * √(π / Q))) * eriF o (l1 - l2 + (l2 - l1)) ((mg l1 + mg l2 - (l1 - l2 + (l2 - l1))) / 2) ((mg l3 + mg l4 - (l1 - l2 + (l2 - l1))) / 2) P Q s t))
    · push_cast; /-> ⊢ ↑K * ↑K' * (↑π / ↑P * ↑√(π / P) * (↑π / ↑Q * ↑√(π / Q)) * ↑(eriF o (l1 - l2 + (l2 - l1)) … … P Q s t)) = 1 * (↑K * (↑π / ↑P * ↑√(π / P)) * (↑K' * (↑π / ↑Q * ↑√(π / Q))) * ↑(eriF o (l1 - l2 + (l2 - l1)) … … P Q s t)) -/ ring
  --> e : ¬l1 + l3 = l2 + l4
  · rw [gauss2_pot Pee Pee_sq o (A := P) (B := Q) (C := 0) ⟨p, q, by nlinarith⟩ s t (v := 0) (by omega) rfl rfl]
    --> ⊢ ↑K * ↑K' * ↑(opre o (qf P Q 0 1 (-1) 1 (-1) / (P * Q - 0 * 0)) * (π ^ 3 / ((P * Q - 0 * 0) * √(P * Q - 0 * 0)) * 0)) = …
    · simp [dl, e]
    --> ⊢ Rep o ((s + -1 * t - 0) ^ 2 / (qf P Q 0 1 (-1) 1 (-1) / (P * Q - 0 * 0))) (fun τ => wk (32 - l1 + (l2 - 32)) (l1 - 32 + (32 - l2)) (32 - l3 + (l4 - 32)) (l3 - 32 + (32 - l4)) ((1 - τ) / (P * Q - 0 * 0)) (-(0 * (1 - τ) + -1 * τ / (qf P Q 0 1 (-1) 1 (-1) / (P * Q - 0 * 0))) / (P * Q - 0 * 0)) ((Q * (1 - τ) + (-1) ^ 2 * τ / (qf P Q 0 1 (-1) 1 (-1) / (P * Q - 0 * 0))) / (P * Q - 0 * 0))) 0
    · simp only [wk]; rw [dl, if_neg (by omega)]; /-> ⊢ Rep o … (fun τ => 0 * ∑ j ∈ range (32 - l3 + (l4 - 32) + 1), ↑((32 - l3 + (l4 - 32)).choose j) * ↑((l3 - 32 + (32 - l4)).choose j) * ↑j.factorial * ↑(32 - l1 + (l2 - 32) + (32 - l3 + (l4 - 32) - j)).factorial * (((1 - τ) / (P * Q - 0 * 0)) ^ j * … ^ (32 - l3 + (l4 - 32) - j + (l3 - 32 + (32 - l4) - j)) * … ^ (32 - l1 + (l2 - 32) - (l3 - 32 + (32 - l4))))) 0 -/ simp [Rep, ker, UI]
lemma mo_eri (o) {p q r s} (a : p < NN0) (b : q < NN0) (c : r < NN0) (d : s < NN0) :
    (Pee.op o).ip (mo p ⊠ mo q) (mo r ⊠ mo s) = (dl (lab p + lab q) (lab r + lab s) * Vm o p q r s : ℝ) := by
  have m {p} (a : p < NN0) : mid p / 128 = mg (lab p) ∧ mid p % 128 = rad p := id_div (lab_lt a) (.inr (rad_lt a))
  have v {p} (a : p < NN0) : Vld 1 (mid p) := by simp only [Vld, m a]; /-> ⊢ mg (lab p) < 33 ∧ rad p < cnt 1 (mg (lab p)) -/ exact ⟨mg_lt (lab_lt a), rad_lt a⟩
  trans ((dl (lab q + lab p) (lab s + lab r) * tra (mid q) fun a => tra (mid s) fun b => tra (mid p) fun c => tra (mid r) (aoE o (lab q - lab s + (lab s - lab q)) a b c) : ℝ) : ℂ)
  --> ⊢ … = ↑(dl (lab q + lab p) (lab s + lab r) * tra (mid q) fun a => tra (mid s) fun b => tra (mid p) fun c => tra (mid r) (aoE o (lab q - lab s + (lab s - lab q)) a b c))
  · have step {p} (a : p < NN0) (L : D Space → ℂ) (k : ℝ) (f : ℕ → ℝ) (l : ∀ (n : ℕ) (c : ℕ → ℝ) (u : ℕ → D Space), L (∑ i ∈ range n, c i • u i) = ∑ i ∈ range n, c i * L (u i))
        (h : ∀ i < nA (mg (lab p)), L (prim (lab p) i) = (k * f (128 * mg (lab p) + i) : ℝ)) : L (mo p) = (k * tra (mid p) f : ℝ) := by
      simp only [mo, orb_ao (lab_lt a) (rad_lt a), l, tra, m a, mul_sum, Complex.ofReal_sum]; /-> ⊢ ∑ i ∈ range (nA (mg (lab p))), ↑(CO (mg (lab p)) (rad p) i) * L (prim (lab p) i) = ∑ i ∈ range (nA (mg (lab p))), ↑(k * (CO (mg (lab p)) (rad p) i * f (128 * mg (lab p) + i))) -/ exact sum_lt fun i e => by rw [h i e]; push_cast; /-> i : ℕ;  e : i < nA (mg (lab p))  ⊢ ↑(CO (mg (lab p)) (rad p) i) * (↑k * ↑(f (128 * mg (lab p) + i))) = ↑k * (↑(CO (mg (lab p)) (rad p) i) * ↑(f (128 * mg (lab p) + i))) -/ ring
    rw [← Pee_sw, sw_tens, sw_tens]
    --> ⊢ (Pee.op o).ip (mo q ⊠ mo p) (mo s ⊠ mo r) = …
    refine step b (fun u => (Pee.op o).ip (u ⊠ _) _) _ _ (by simp [sum_tens, smul_tens]) fun _ k1 => ?_
    --> k1 : x✝ < nA (mg (lab q))
    --> ⊢ (Pee.op o).ip (prim (lab q) x✝ ⊠ mo p) (mo s ⊠ mo r) = ↑(dl (lab q + lab p) (lab s + lab r) * tra (mid s) fun b => tra (mid p) fun c => tra (mid r) (aoE o (lab q - lab s + (lab s - lab q)) (128 * mg (lab q) + x✝) b c))
    refine step d (fun u => (Pee.op o).ip _ (u ⊠ _)) _ _ (by simp [sum_tens, smul_tens]) fun _ k2 => ?_
    --> k1 : x✝¹ < nA (mg (lab q));  k2 : x✝ < nA (mg (lab s))
    --> ⊢ (Pee.op o).ip (prim (lab q) x✝¹ ⊠ mo p) (prim (lab s) x✝ ⊠ mo r) = ↑(dl (lab q + lab p) (lab s + lab r) * tra (mid p) fun c => tra (mid r) (aoE o (lab q - lab s + (lab s - lab q)) (128 * mg (lab q) + x✝¹) (128 * mg (lab s) + x✝) c))
    refine step a (fun u => (Pee.op o).ip (_ ⊠ u) _) _ _ (by simp [tens_sum, tens_smul]) fun _ k3 => ?_
    --> k1 : x✝² < nA (mg (lab q));  k2 : x✝¹ < nA (mg (lab s));  k3 : x✝ < nA (mg (lab p))
    --> ⊢ (Pee.op o).ip (prim (lab q) x✝² ⊠ prim (lab p) x✝) (prim (lab s) x✝¹ ⊠ mo r) = ↑(dl (lab q + lab p) (lab s + lab r) * tra (mid r) (aoE o (lab q - lab s + (lab s - lab q)) (128 * mg (lab q) + x✝²) (128 * mg (lab s) + x✝¹) (128 * mg (lab p) + x✝)))
    refine step c (fun u => (Pee.op o).ip _ (_ ⊠ u)) _ _ (by simp [tens_sum, tens_smul]) fun _ k4 => ?_
    --> k1 : x✝³ < nA (mg (lab q));  k2 : x✝² < nA (mg (lab s));  k3 : x✝¹ < nA (mg (lab p))
    --> k4 : x✝ < nA (mg (lab r))
    --> ⊢ (Pee.op o).ip (prim (lab q) x✝³ ⊠ prim (lab p) x✝¹) (prim (lab s) x✝² ⊠ prim (lab r) x✝) = ↑(dl (lab q + lab p) (lab s + lab r) * aoE o (lab q - lab s + (lab s - lab q)) (128 * mg (lab q) + x✝³) (128 * mg (lab s) + x✝²) (128 * mg (lab p) + x✝¹) (128 * mg (lab r) + x✝))
    exact prim_eri o (lab_lt b) (lab_lt d) (lab_lt a) (lab_lt c) k1 k2 k3 k4
  --> ⊢ ↑(dl (lab q + lab p) (lab s + lab r) * tra (mid q) fun a => tra (mid s) fun b => tra (mid p) fun c => tra (mid r) (aoE o (lab q - lab s + (lab s - lab q)) a b c)) = …
  rw [add_comm (lab q), add_comm (lab s)]; by_cases e : lab p + lab q = lab r + lab s
  --> e : lab p + lab q = lab r + lab s  ⊢ ↑(dl (lab p + lab q) (lab r + lab s) * …) = …
  · rw [Vm, tr4_spec o (v a) (v c) (v b) (v d), show lab q - lab s + (lab s - lab q) = lab p - lab r + (lab r - lab p) by omega] <;>
      simp only [m a, m b, m c, m d, Cp, mg] <;> omega
  --> e : ¬lab p + lab q = lab r + lab s  ⊢ ↑(dl (lab p + lab q) (lab r + lab s) * …) = …
  · simp [dl, e]
omit F2 F7 in
lemma Vx_eq (o b i j x) : Vx o b i j x = x * Vd o b i j := by unfold Vx; split_ifs with h; /-> h : 62 ≤ b ∧ b < 67 ∧ i < 1800 ∧ j < 1800  ⊢ x * Vt o (b - 62) i j = x * Vd o b i j -/ exacts [by rw [Vt, Nat.sub_add_cancel h.1], rfl]
omit F2 F7 in
def pb (b i : ℕ) := mo (pp b i) ⊠ mo (pq b i)
omit F2 F7 in
def sv (b n : ℕ) (y : ℕ → ℝ) := ∑ i ∈ range n, y i • pb b i
variable [F4 : Fact Facts4] {b n n' : ℕ}
lemma pb_op (o) (h : b < 129) {i j} (x : i < npr b) (y : j < npr b) : (Pee.op o).ip (pb b i) (pb b j) = Vd o b i j := by
  obtain ⟨a1, a2, a3, -⟩ := pp_spec h x; obtain ⟨b1, b2, b3, -⟩ := pp_spec h y
  --> a1 : pp b i < NN0;  a2 : pq b i < NN0;  a3 : lab (pp b i) + lab (pq b i) = b;  b1 : pp b j < NN0
  --> b2 : pq b j < NN0;  b3 : lab (pp b j) + lab (pq b j) = b
  rw [pb, pb, mo_eri o a1 a2 b1 b2, a3, b3, dl_self, one_mul, Vd]
lemma sv_op (o) (h : b < 129) (k : n ≤ npr b) (k' : n' ≤ npr b) (y z) :
    (Pee.op o).pf (sv b n y) (sv b n' z) = ∑ i ∈ range n, y i * ∑ l ∈ range n', Vx o b i l (z l) := by
  simp only [Vx_eq]; /-> ⊢ (Pee.op o).pf.f (sv b n y) (sv b n' z) = ∑ x ∈ range n, y x * ∑ x_1 ∈ range n', z x_1 * Vd o b x x_1 -/ exact Wt.pf_of _ (Wt.ip_sums _ _ _ _ _ _ _ _ fun i a j c => pb_op o h ((mem_range.1 a).trans_le k) ((mem_range.1 c).trans_le k'))
lemma sv_op' (o) (h : b < 129) (k : n ≤ npr b) (y) :
    (Pee.op o).pf (sv b n y) (sv b n y) = ∑ i ∈ range n, y i * (Vx o b i i (y i) + 2 * ∑ l ∈ range i, Vx o b i l (y l)) := by
  rw [sv, PF.sum_sum, sum_half _ fun _ _ => PF.symm _ _ _]; refine sum_lt fun i a => ?_
  --> i : ℕ;  a : i < n
  --> ⊢ (Pee.op o).pf.f (y i • pb b i) (y i • pb b i) + 2 * ∑ j ∈ range i, (Pee.op o).pf.f (y i • pb b i) (y j • pb b j) = …
  simp only [Vx_eq, PF.smul_l, PF.smul_r, mul_add, mul_sum]; congr 1
  --> ⊢ y i * (y i * (Pee.op o).pf.f (pb b i) (pb b i)) = y i * (y i * Vd o b i i)
  · rw [Wt.pf_of _ (pb_op o h (by omega) (by omega))]
  --> ⊢ ∑ i_1 ∈ range i, 2 * (y i_1 * (y i * (Pee.op o).pf.f (pb b i) (pb b i_1))) = ∑ i_1 ∈ range i, y i * (2 * (y i_1 * Vd o b i i_1))
  · exact sum_lt fun j c => by rw [Wt.pf_of _ (pb_op o h (by omega) (by omega))]; /-> j : ℕ;  c : j < i  ⊢ 2 * (y j * (y i * Vd o b i j)) = y i * (2 * (y j * Vd o b i j)) -/ ring
lemma emb2_sv (h : b < 129) (k : n ≤ npr b) (y : ℕ → ℝ) : emb2 (fun p q => if lab p + lab q = b ∧ ppos p q < n then y (ppos p q) else 0) = sv b n y := by
  rw [emb2_eq, sum_blk h k fun p _ q _ e => by rw [if_neg e, zero_smul]]
  --> ⊢ ∑ i ∈ range n, (if lab (pp b i) + lab (pq b i) = b ∧ ppos (pp b i) (pq b i) < n then y (ppos (pp b i) (pq b i)) else 0) • mo (pp b i) ⊠ mo (pq b i) = sv b n y
  exact sum_lt fun i a => by simp [pp_spec h (a.trans_le k), a, pb]
lemma Co.sv {f B} (c : Co f B) (h : b < 129) (k : n ≤ npr b) (y) : IP (sv b n y) f = (∑ i ∈ range n, y i * B (pp b i) (pq b i) : ℝ) := by
  simp only [QC.sv, Wt.ip_sum_l, Wt.ip_smul_l]; push_cast
  --> ⊢ ∑ x ∈ range n, ↑(y x) * IP (pb b x) f = ∑ x ∈ range n, ↑(y x) * ↑(B (pp b x) (pq b x))
  exact sum_lt fun i a => by have := pp_spec h (a.trans_le k); /-> i : ℕ;  a : i < n;  this : pp b i < NN0 ∧ pq b i < NN0 ∧ lab (pp b i) + lab (pq b i) = b ∧ ppos (pp b i) (pq b i) = i  ⊢ ↑(y i) * IP (pb b i) f = ↑(y i) * ↑(B (pp b i) (pq b i)) -/ rw [pb, c _ this.1 _ this.2.1]
lemma XG_sv {g} (h : g < NG) : emb2 (XG g) = sv (gbk g) (glen g) (gx g) := emb2_sv (F4.out.2.2.1 g h).1 (F4.out.2.2.1 g h).2.1 _
omit F2 F4 F7 in
lemma IP_mul (f g) : IP f (Pee.mul g) = Pee.R.ip f g := by simp only [Wt.ip]; congr 1; ext x; simp [Pot.R]; /-> x : X2  ⊢ (starRingEnd ℂ) (f.f x) * (↑(Pee.r x) * g.f x) = ↑(Pee.r x) * ((starRingEnd ℂ) (f.f x) * g.f x) -/ ring
lemma co_rX {g} (h : g < NG) : Co (Pee.mul (emb2 (XG g))) (rXm g) := fun p a q b => by
  --> ⊢ IP (mo p ⊠ mo q) (Pee.mul (emb2 (XG g))) = ↑(rXm g p q)
  obtain ⟨x, y, -⟩ := F4.out.2.2.1 g h
  --> x : gbk g < 129;  y : glen g ≤ npr (gbk g)
  rw [IP_mul, XG_sv h, sv, Wt.ip_sum_r, sum_lt fun i k => by
    --> i : ℕ;  k : i < glen g  ⊢ Pee.R.ip (mo p ⊠ mo q) (gx g i • pb (gbk g) i) = ?m.70 i
    have := pp_spec x (k.trans_le y)
    --> this : pp (gbk g) i < NN0 ∧ pq (gbk g) i < NN0 ∧ lab (pp (gbk g) i) + lab (pq (gbk g) i) = gbk g ∧ ppos (pp (gbk g) i) (pq (gbk g) i) = i
    rw [Wt.ip_smul_r, pb, show Pee.R = Pee.op 1 from rfl, mo_eri 1 a b this.1 this.2.1, this.2.2.1], rXm]
  --> ⊢ ∑ i ∈ range (glen g), ↑(gx g i) * ↑(dl (lab p + lab q) (gbk g) * Vm 1 p q (pp (gbk g) i) (pq (gbk g) i)) = ↑(if lab p + lab q = gbk g then rX g (ppos p q) else 0)
  split_ifs with e
  --> e : lab p + lab q = gbk g  ⊢ … = ↑(rX g (ppos p q))
  · simp [rX, Vx_eq, Vd, ← e, ppos_spec a b]
  --> e : ¬lab p + lab q = gbk g
  --> ⊢ ∑ i ∈ range (glen g), ↑(gx g i) * ↑(dl (lab p + lab q) (gbk g) * Vm 1 p q (pp (gbk g) i) (pq (gbk g) i)) = ↑0
  · simp [dl, e]
lemma LW_le (f) : LW (fun _ => 1) f f ≤ V4 f f := by
  have k (f) : LW0 (fun _ => 1) f f ≤ V4 f f := by
    have p := Psd.fn F7.out.2.2.1 fun g => ctr (emb2 (XG g)) f
    --> p : 0 ≤ ∑ i ∈ range NG, ∑ j ∈ range NG, (kd i j - if gbk i = gbk j then ∑ i_1 ∈ range (glen i), gx i i_1 * rX j i_1 else 0) * NN.f ((ctr (emb2 (XG i))) f) ((ctr (emb2 (XG j))) f)
    have q := (V4.pos _).trans_eq (P4.baz f (∑ g ∈ range NG, emb2 (XG g) ⊠ ctr (emb2 (XG g)) f))
    --> q : 0 ≤ P4.W.pf.f f f - 2 * NN.f f (∑ g ∈ range NG, emb2 (XG g) ⊠ (ctr (emb2 (XG g))) f) + P4.R.pf.f (∑ g ∈ range NG, emb2 (XG g) ⊠ (ctr (emb2 (XG g))) f) (∑ g ∈ range NG, emb2 (XG g) ⊠ (ctr (emb2 (XG g))) f)
    rw [(NN).symm, PF.sum_l, PF.sum_sum] at q; simp only [NN_ctr (emb2 _)] at q
    --> q : 0 ≤ P4.W.pf.f f f - 2 * ∑ x ∈ range NG, NN.f ((ctr (emb2 (XG x))) f) ((ctr (emb2 (XG x))) f) + ∑ i ∈ range NG, ∑ j ∈ range NG, P4.R.pf.f (emb2 (XG i) ⊠ (ctr (emb2 (XG i))) f) (emb2 (XG j) ⊠ (ctr (emb2 (XG j))) f)
    simp only [sub_mul, sum_sub_distrib, kd_eq] at p; rw [sum_lt fun g h => sum_dl h _] at p
    --> p : 0 ≤ ∑ i ∈ range NG, NN.f ((ctr (emb2 (XG i))) f) ((ctr (emb2 (XG i))) f) - ∑ x ∈ range NG, ∑ x_1 ∈ range NG, (if gbk x = gbk x_1 then ∑ i ∈ range (glen x), gx x i * rX x_1 i else 0) * NN.f ((ctr (emb2 (XG x))) f) ((ctr (emb2 (XG x_1))) f)
    simp only [LW0_ap, abs_one, one_mul]
    --> ⊢ ∑ x ∈ range NG, NN.f ((ctr (emb2 (XG x))) f) ((ctr (emb2 (XG x))) f) ≤ V4.f f f
    rw [sum_lt (f := fun g => ∑ h ∈ _, P4.R.pf _ _) fun g a => sum_lt fun h b => show _ = (if gbk g = gbk h then ∑ i ∈ range (glen g), gx g i * rX h i else 0) *
        NN (ctr (emb2 (XG g)) f) (ctr (emb2 (XG h)) f) by
      obtain ⟨x, y, -⟩ := F4.out.2.2.1 g a
      --> x : gbk g < 129;  y : glen g ≤ npr (gbk g)
      rw [show P4.R = Pee.R.fst from rfl, Wt.pf_ip, Wt.ip_tens, ← IP_mul]; nth_rw 1 [XG_sv a]; rw [(co_rX b).sv x y, Complex.re_ofReal_mul]; congr 1
      --> ⊢ ∑ i ∈ range (glen g), gx g i * rXm h (pp (gbk g) i) (pq (gbk g) i) = if gbk g = gbk h then … else 0
      rw [sum_lt fun i k => by have := pp_spec x (k.trans_le y); rw [rXm, this.2.2.1, this.2.2.2]]; split_ifs <;> simp] at q
    --> q : 0 ≤ … + ∑ i ∈ range NG, ∑ i_1 ∈ range NG, (if gbk i = gbk i_1 then ∑ i_2 ∈ range (glen i), gx i i_2 * rX i_1 i_2 else 0) * NN.f ((ctr (emb2 (XG i))) f) ((ctr (emb2 (XG i_1))) f)
    rw [V4]; /-> ⊢ ∑ x ∈ range NG, NN.f ((ctr (emb2 (XG x))) f) ((ctr (emb2 (XG x))) f) ≤ P4.W.pf.f f f -/ linarith
  --> k : ∀ (f : D X4), (LW0 fun x => 1).f f f ≤ V4.f f f
  rw [LW_eq]; /-> ⊢ 1 / 2 * ((LW0 fun x => 1).f f f + (LW0 fun x => 1).f (pt f) (pt f)) ≤ V4.f f f -/ linarith [k f, k (pt f), V4_t f f]
/-- The defect of the lower bound on the repulsion. -/
def DV : PF (D X4) := ⟨fun f g => V4 f g - LW (fun _ => 1) f g, fun f g => by simp only [PF.symm _ f g], by intros; simp only [PF.add_l]; /-> x✝ y✝ z✝ : D X4  ⊢ V4.f x✝ z✝ + V4.f y✝ z✝ - ((LW fun x => 1).f x✝ z✝ + (LW fun x => 1).f y✝ z✝) = V4.f x✝ z✝ - (LW fun x => 1).f x✝ z✝ + (V4.f y✝ z✝ - (LW fun x => 1).f y✝ z✝) -/ ring,
  by intros; simp only [PF.smul_l]; ring, fun f => sub_nonneg.2 (LW_le f)⟩
lemma DV_eq (f g) : DV f g = V4 f g - LW (fun _ => 1) f g := rfl
end QC
end

open MeasureTheory
noncomputable section
open Finset ComplexConjugate
set_option autoImplicit false
namespace QC
open Numerics Real
def Par (a : ℕ) (B : Mat) := ∀ p < NN0, ∀ q < NN0, B q p = sg a * B p q
def Sup (t : Ten) := ∀ p < NN0, ∀ q < NN0, ∀ r < NN0, ∀ s < NN0, lab p + lab q + lab r + lab s ≠ 128 → t p q r s = 0
def Sym (t : Ten) := ∀ p < NN0, ∀ q < NN0, ∀ r < NN0, ∀ s < NN0, t q p s r = t p q r s ∧ t r s p q = t p q r s
lemma cx0 (a) : cx a 0 = ca - sg a / 2 := rfl
lemma cx1 (a) : cx a 1 = -(1 / 2) - sg a * ca := rfl
lemma mir_tens {a} {A B : D X2} (h : sw A = sg a • A) (k : sw B = sg a • B) : pt (pu (A ⊠ B)) = A ⊠ B := by
  rw [pu_tens, pt_tens, h, k, smul_tens, tens_smul, smul_smul, sg_sq, one_smul]
lemma YY_tens {a} {A B : D X2} (h : sw A = sg a • A) (k : sw B = sg a • B) :
    YY (A ⊠ B) = (1 / 6 : ℝ) • (A ⊠ B + B ⊠ A + cx a 0 • px (A ⊠ B + B ⊠ A) + cx a 1 • pt (px (A ⊠ B + B ⊠ A))) := by
  simp only [YY_eq, sg4_eq, pw_tens, mir_tens h k, mir_tens k h]
  --> ⊢ (1 / 12) • (A ⊠ B + A ⊠ B + B ⊠ A + B ⊠ A + ca • (px (A ⊠ B + A ⊠ B + B ⊠ A + B ⊠ A) - pt (px (pt (A ⊠ B + A ⊠ B + B ⊠ A + B ⊠ A)))) - (1 / 2) • (pt (px (A ⊠ B + A ⊠ B + B ⊠ A + B ⊠ A)) + px (pt (A ⊠ B + A ⊠ B + B ⊠ A + B ⊠ A)))) = …
  simp only [map_add, pt_tens, h, k, smul_tens, map_smul, cx0, cx1]; module
lemma PM_sup {p q} (h : lab p + lab q ≠ 64) (k a v) : PM k a v p q = 0 := if_neg h
lemma Sc_sup {p q} (h : lab p + lab q ≠ 64) (j a) : Sc j a p q = 0 := by simp [Sc, PM_sup h]
lemma Sp_sup {p q} (h : lab p + lab q ≠ 64) (j a) : Sp j a p q = 0 := if_neg (by omega)
lemma St_sup {p q} (h : lab p + lab q ≠ 64) (j a) : St j a p q = 0 := by simp [St, Sc_sup h, Sp_sup h]
lemma PB_sup {p q} (h : lab p + lab q ≠ 64) (k j a) : PB k j a p q = 0 := by simp [PB, eS, St_sup h, Sc_sup h]
lemma own_sup {p q} (h : lab p + lab q ≠ 64) (a) : own a p q = 0 := by simp [own, PM_sup h]
lemma dead {k j a p q} (h : live k j a = 0) (x : p < NN0) (y : q < NN0) : PB k j a p q = 0 := by
  rw [live] at h; split_ifs at h with e
  --> e : ∑ p ∈ 𝓜, ∑ q ∈ 𝓜, |PB k j a p q| = 0;  h : 0 = 0
  exact abs_eq_zero.1 ((sum_eq_zero_iff_of_nonneg fun _ _ => abs_nonneg _).1
    ((sum_eq_zero_iff_of_nonneg fun _ _ => sum_nonneg fun _ _ => abs_nonneg _).1 e p (mem_range.2 x)) q (mem_range.2 y))
lemma St_dead {j a p q} (ha : a < 6) (h : live 0 j a = 0) (x : p < NN0) (y : q < NN0) (z : NS ≤ max p q) : St j a p q = 0 := by
  have := dead h x y; rw [PB, if_neg (by omega), if_pos rfl] at this
  --> this : Sc j a p q / 2 = 0
  rw [St, Sp, if_neg (by omega)]; /-> ⊢ Sc j a p q + 0 = 0 -/ linarith
lemma Sp_par (j a p q) : Sp j a q p = sg a * Sp j a p q := by
  unfold Sp; /-> ⊢ (if q < NS ∧ p < NS ∧ lab q + lab p = 64 then spd j a q p + sg a * spd j a p q else 0) = sg a * if p < NS ∧ q < NS ∧ lab p + lab q = 64 then spd j a p q + sg a * spd j a q p else 0 -/ split_ifs <;> first | omega | (rcases sg_cases a with e | e <;> rw [e] <;> ring)
def o1 (k j : ℕ) : Ten := fun p q r s => ∑ i ∈ 𝓜, Hk k p i * Om 0 j i q r s
def o3 (k j : ℕ) : Ten := fun p q r s => ∑ i ∈ 𝓜, Hk k r i * Om 1 j p q i s
def fs (j : ℕ) : Ten := (2 : ℝ) • (o1 0 j + o3 0 j) + ((2 * eps) • Om 0 j + (2 * eps - EE) • Om 1 j) + Xt j
lemma Hk_sup {p q} (h : lab p ≠ lab q) (k) : Hk k p q = 0 := by simp [Hk, Ls, om, h, dl, show p ≠ q by rintro rfl; /-> h : lab p ≠ lab p  ⊢ False -/ exact h rfl]
lemma Om_zero {p q r s} (h : ¬(r < NS ∧ s < NS ∧ lab p + lab q + lab r + lab s = 128)) (k j) : Om k j p q r s = 0 := if_neg h
lemma o1_zero {p q r s} (h : ¬(r < NS ∧ s < NS ∧ lab p + lab q + lab r + lab s = 128)) (k j) : o1 k j p q r s = 0 :=
  sum_eq_zero fun i _ => by by_cases e : lab p = lab i; /-> e : lab p = lab i  ⊢ Hk k p i * Om 0 j i q r s = 0 -/ exacts [by rw [Om_zero (e ▸ h), mul_zero], by rw [Hk_sup e, zero_mul]]
lemma o3_zero {p q r s} (h : ¬(s < NS ∧ lab p + lab q + lab r + lab s = 128)) (k j) : o3 k j p q r s = 0 :=
  sum_eq_zero fun i _ => by by_cases e : lab r = lab i; /-> e : lab r = lab i  ⊢ Hk k r i * Om 1 j p q i s = 0 -/ exacts [by rw [Om_zero (by omega), mul_zero], by rw [Hk_sup e, zero_mul]]
lemma ob3_eq (k j p q r s) : ob3 k j p q r s = o3 k j p q r s := by
  rw [ob3]; split_ifs with h
  --> h : s < NS
  --> ⊢ (∑ t ∈ range (min NS NN0), if lab r = lab t then Hk k r t * Om 1 j p q t s else 0) = o3 k j p q r s
  · rw [o3, sum_cut (min_le_right NS NN0) fun i a b => by rw [Om_zero (by omega), mul_zero]]
    --> ⊢ … = ∑ i ∈ range (min NS NN0), Hk k r i * Om 1 j p q i s
    exact sum_lt fun i _ => by split_ifs with e; /-> i : ℕ;  x✝ : i < min NS NN0;  e : lab r = lab i  ⊢ Hk k r i * Om 1 j p q i s = Hk k r i * Om 1 j p q i s -/ exacts [rfl, by rw [Hk_sup e, zero_mul]]
  --> h : ¬s < NS  ⊢ 0 = o3 k j p q r s
  · rw [o3_zero (by omega)]
def SS2 (j a : ℕ) := emb2 (St j a)
def Ph (j : ℕ) := emb4 (ten 0 j)
def ycol (j r s : ℕ) := emb2 (yt j · · r s) - Pee.mul (emb2 (Xt j · · r s))
def yT (j : ℕ) := emb4 (yt j) - P4.mul (emb4 (Xt j))
lemma yT_col (j) : yT j = ∑ r ∈ 𝓜, ∑ s ∈ 𝓜, ycol j r s ⊠ (mo r ⊠ mo s) := by
  simp only [yT, ycol, emb4_col, map_sum, P4, Pot.mul_tens, sub_tens, sum_sub_distrib]
lemma sw_mul (f) : sw (Pee.mul f) = Pee.mul (sw f) := D.ext fun x => by simp only [sw_ap, Pot.mul_ap]; congr 2; /-> ⊢ Pee.r (x.2, x.1) = Pee.r x -/ exact norm_sub_rev _ _
def LP (c : ℕ → ℝ) : PF (D X2) := PF.sum (range NG) fun g => ((PF.cx.comp (ipL (emb2 (XG g)))).plus (PF.cx.comp (ipL (sw (emb2 (XG g)))))).scale (|c g| / 2) (by positivity)
lemma LP_ap (c f h) : LP c f h = ∑ g ∈ range NG, |c g| / 2 * (PF.cx (IP (emb2 (XG g)) f) (IP (emb2 (XG g)) h) + PF.cx (IP (sw (emb2 (XG g))) f) (IP (sw (emb2 (XG g))) h)) := rfl
lemma ctr_pt (g : D X2) (f) : ctr g (pt f) = ctr (sw g) f := D.ext fun y => (IP_sw g (sl (pt f) y)).symm
lemma LW_ap (c f h) : LW c f h = ∑ g ∈ range NG, |c g| / 2 * (NN (ctr (emb2 (XG g)) f) (ctr (emb2 (XG g)) h) + NN (ctr (sw (emb2 (XG g))) f) (ctr (sw (emb2 (XG g))) h)) := by
  simp only [LW_eq, LW0_ap, ctr_pt, ← sum_add_distrib, mul_sum]; congr! 1; /-> x✝ : ℕ;  a✝ : x✝ ∈ range NG  ⊢ 1 / 2 * (|c x✝| * NN.f ((ctr (emb2 (XG x✝))) f) ((ctr (emb2 (XG x✝))) h) + |c x✝| * NN.f ((ctr (sw (emb2 (XG x✝)))) f) ((ctr (sw (emb2 (XG x✝)))) h)) = |c x✝| / 2 * (NN.f ((ctr (emb2 (XG x✝))) f) ((ctr (emb2 (XG x✝))) h) + NN.f ((ctr (sw (emb2 (XG x✝)))) f) ((ctr (sw (emb2 (XG x✝)))) h)) -/ ring
lemma LW_tens (c) (f g v w : D X2) (r : ℝ) (e : IP v w = r) : LW c (f ⊠ v) (g ⊠ w) = LP c f g * r := by
  have k (a b) : NN (cmul a v) (cmul b w) = PF.cx a b * r := by rw [Wt.pf_ip, Wt.ip_cmul_l, Wt.ip_cmul_r, e, ← mul_assoc, Complex.re_mul_ofReal]; /-> ⊢ ((starRingEnd ℂ) a * b).re * r = PF.cx.f a b * r -/ rfl
  simp only [LW_ap, LP_ap, ctr_tens, k, sum_mul]; congr! 1; /-> x✝ : ℕ;  a✝ : x✝ ∈ range NG  ⊢ |c x✝| / 2 * (PF.cx.f (IP (emb2 (XG x✝)) f) (IP (emb2 (XG x✝)) g) * r + PF.cx.f (IP (sw (emb2 (XG x✝))) f) (IP (sw (emb2 (XG x✝))) g) * r) = |c x✝| / 2 * (PF.cx.f (IP (emb2 (XG x✝)) f) (IP (emb2 (XG x✝)) g) + PF.cx.f (IP (sw (emb2 (XG x✝))) f) (IP (sw (emb2 (XG x✝))) g)) * r -/ ring
def Y3 (f : D X4) := (1 / 3 : ℝ) • (f + ca • (px f - pu (px (pu f))) - (1 / 2 : ℝ) • (pu (px f) + px (pu f)))
lemma Y3_rel (f) : px (Y3 f) = ca • Y3 f - (1 / 2 : ℝ) • pu (Y3 f) := ext4 fun a b c d => by
  --> ⊢ (px (Y3 f)).f ((a, b), c, d) = (ca • Y3 f - (1 / 2) • pu (Y3 f)).f ((a, b), c, d)
  simp only [Y3, D.add_ap, D.sub_ap, D.smul_ap, px_ap, pu_ap]; push_cast; ring_nf; rw [ca_sq']; ring
lemma Inv3.Y3 {B} (h : Inv3 B) (f) {d} (c : px d = ca • d - (1 / 2 : ℝ) • pu d) : B (Y3 f) d = B f d := by
  have e : px (pu d) = -(1 / 2 : ℝ) • d - ca • pu d := by
    have := congrArg px c
    --> this : px (px d) = px (ca • d - (1 / 2) • pu d)
    rw [px_px, map_sub, map_smul, map_smul, c] at this
    --> this : d = ca • (ca • d - (1 / 2) • pu d) - (1 / 2) • px (pu d)
    linear_combination (norm := module) (2 : ℝ) • this + (2 * ca_sq) • d
  have a (f g) : B (px f) g = B f (px g) ∧ B (pu f) g = B f (pu g) := ⟨h.x f (px g), h.u f (pu g)⟩
  rw [QC.Y3]; simp only [PF.add_l, PF.sub_l, PF.smul_l, a]
  --> ⊢ 1 / 3 * (B.f f d + ca * (B.f f (px d) - B.f f (pu (px (pu d)))) - 1 / 2 * (B.f f (px (pu d)) + B.f f (pu (px d)))) = B.f f d
  simp only [c, e, map_sub, map_smul, pu_pu, PF.sub_r, PF.smul_r]; /-> ⊢ 1 / 3 * (B.f f d + ca * (ca * B.f f d - 1 / 2 * B.f f (pu d) - (-(1 / 2) * B.f f (pu d) - ca * B.f f d)) - 1 / 2 * (-(1 / 2) * B.f f d - ca * B.f f (pu d) + (ca * B.f f (pu d) - 1 / 2 * B.f f d))) = B.f f d -/ linear_combination 2 / 3 * B f d * ca_sq
lemma Inv3.perp {B} (h : Inv3 B) {d} (s : d ∈ Sing) : B d (pu d) = 0 := by
  have := h.tot.perp s s
  --> this : (QC.tot B).f d (pt d) = 0
  simp only [tot_ap, Sing.rel s, pt_pt] at this ⊢; /-> this : B.f d (pt d) + B.f d (pt d) + B.f d (pt d) + B.f d (pt d) = 0  ⊢ B.f d (pt d) = 0 -/ linarith

variable [F2 : Fact Facts2] [F4 : Fact Facts4] [F5 : Fact Facts5] [F8 : Fact Facts8] {j p q r s : ℕ}
lemma cf_emb4 (t) (a : p < NN0) (b : q < NN0) (c : r < NN0) (d : s < NN0) : cf mo (emb4 t) p q r s = t p q r s := by
  simp only [cf, emb4_col, Wt.ip_sum_r]; rw [sum_lt fun x u => sum_lt fun y v => by rw [IP_tens, co_emb2 _ p a q b, mo2_on c d u v]]
  --> ⊢ ∑ i ∈ 𝓜, ∑ i_1 ∈ 𝓜, ↑(t p q i i_1) * ↑(dl r i * dl s i_1) = ↑(t p q r s)
  norm_cast; /-> ⊢ ∑ i ∈ 𝓜, ∑ i_1 ∈ 𝓜, t p q i i_1 * (dl r i * dl s i_1) = t p q r s -/ simp [dl, c, d]
lemma sym_of {t} (h : emb4 t ∈ Sing) : Sym t := fun p a q b r c s d => by
  --> ⊢ t q p s r = t p q r s ∧ t r s p q = t p q r s
  have x := congrArg (cf mo · q p r s) h.1; have y := congrArg (cf mo · p q r s) h.2.1
  --> x : cf mo (pu (emb4 t)) q p r s = cf mo (pt (emb4 t)) q p r s
  --> y : cf mo (pw (emb4 t)) p q r s = cf mo (emb4 t) p q r s
  simp only [cf_pu, cf_pt, cf_pw, cf_emb4, a, b, c, d, Complex.ofReal_inj] at x y; /-> x : t q p s r = t p q r s;  y : t r s p q = t p q r s -/ exact ⟨x, y⟩
lemma fr_sing (w : ℕ → ℝ) {t : Ten} (h : Sym t) {d} (s : d ∈ Sing) :
    NN (emb4 fun p q r s => (w p + w q + w r + w s) * t p q r s) d = 4 * fr (fun p q => dl p q * w p) (emb4 t) d := by
  have := fr_diag4 w (t := fun p q r s => if p < NN0 ∧ q < NN0 ∧ r < NN0 ∧ s < NN0 then t p q r s else 0) (fun p q r s => by
    --> p q r s : ℕ
    --> ⊢ ((if q < NN0 ∧ p < NN0 ∧ s < NN0 ∧ r < NN0 then t q p s r else 0) = if p < NN0 ∧ q < NN0 ∧ r < NN0 ∧ s < NN0 then t p q r s else 0) ∧ (if r < NN0 ∧ s < NN0 ∧ p < NN0 ∧ q < NN0 then t r s p q else 0) = if p < NN0 ∧ q < NN0 ∧ r < NN0 ∧ s < NN0 then t p q r s else 0
    by_cases e : p < NN0 ∧ q < NN0 ∧ r < NN0 ∧ s < NN0
    --> e : p < NN0 ∧ q < NN0 ∧ r < NN0 ∧ s < NN0
    · simpa [e] using h p e.1 q e.2.1 r e.2.2.1 s e.2.2.2
    --> e : ¬(p < NN0 ∧ q < NN0 ∧ r < NN0 ∧ s < NN0)
    · rw [if_neg e, if_neg (by omega), if_neg (by omega)]; simp) s
  --> this : NN.f (emb4 fun p q r s => (w p + w q + w r + w s) * if p < NN0 ∧ q < NN0 ∧ r < NN0 ∧ s < NN0 then t p q r s else 0) d = 4 * fr (fun p q => dl p q * w p) (emb4 fun p q r s => if p < NN0 ∧ q < NN0 ∧ r < NN0 ∧ s < NN0 then t p q r s else 0) d
  refine Eq.trans (congrArg (NN · d) (emb4_congr ?_)) (this.trans (congrArg (4 * fr _ · d) (emb4_congr ?_))) <;> intro p a q b r c s d <;> rw [if_pos ⟨a, b, c, d⟩]
lemma PM_par {a v} (ha : a < 6) (hv : v < 7) (v1 : v ≠ 1) : Par a (PM 0 a v) := fun _ x _ y => PM_sw ha hv v1 x y
lemma Sc_par (j a) : Par a (Sc j a) := fun p x q y => by
  --> ⊢ Sc j a q p = sg a * Sc j a p q
  simp only [Sc, mul_sum]; refine sum_lt fun b h => ?_
  --> b : ℕ;  h : b < 6  ⊢ csym j a b * PM 0 b 0 q p = sg a * (csym j a b * PM 0 b 0 p q)
  rw [PM_sw h (by simp) (by simp) x y, csym]; split_ifs with e
  --> e : odd (bs a) = odd (bs b)
  --> ⊢ (cpr j a b + cpr j b a) * (sg b * PM 0 b 0 p q) = sg a * ((cpr j a b + cpr j b a) * PM 0 b 0 p q)
  · rw [sg, sg, e]; /-> ⊢ (cpr j a b + cpr j b a) * ((if odd (bs b) = 0 then 1 else -1) * PM 0 b 0 p q) = (if odd (bs b) = 0 then 1 else -1) * … -/ ring
  --> e : ¬odd (bs a) = odd (bs b)  ⊢ 0 * (sg b * PM 0 b 0 p q) = sg a * (0 * PM 0 b 0 p q)
  · simp
lemma St_par (j a) : Par a (St j a) := fun p x q y => by rw [St, St, Sc_par j a p x q y, Sp_par]; /-> ⊢ sg a * Sc j a p q + sg a * Sp j a p q = sg a * (Sc j a p q + Sp j a p q) -/ ring
lemma SS2_sw (j a) : sw (SS2 j a) = sg a • SS2 j a := emb2_par (St_par j a)
lemma eS_par (j a) : Par a (eS j a) := fun p x q y => by
  --> ⊢ eS j a q p = sg a * eS j a p q
  simp only [eS, mul_add, mul_sum, St_par j _ p x q y]; congr 1; /-> ⊢ en a 0 * (sg a * St j a p q) = sg a * (en a 0 * St j a p q) -/ · ring
  --> ⊢ ∑ x ∈ range 6, kd (src x) a * (en x 1 * (sg x * St j x p q)) = ∑ i ∈ range 6, sg a * (kd (src i) a * (en i 1 * St j i p q))
  refine sum_lt fun b h => ?_
  --> b : ℕ;  h : b < 6
  --> ⊢ kd (src b) a * (en b 1 * (sg b * St j b p q)) = sg a * (kd (src b) a * (en b 1 * St j b p q))
  by_cases e : src b = a
  --> e : src b = a
  · rw [← e, sg, sg, (F5.out.1 b h).2.1]; /-> ⊢ kd (src b) (src b) * (en b 1 * ((if odd (bs b) = 0 then 1 else -1) * St j b p q)) = (if odd (bs b) = 0 then 1 else -1) * (kd (src b) (src b) * (en b 1 * St j b p q)) -/ ring
  --> e : ¬src b = a
  · simp [dl, e]
lemma blk_eq (h : lab p + lab q + lab r + lab s = 128) : blk r s = lab p + lab q := by unfold blk; /-> ⊢ 128 - (lab r + lab s) = lab p + lab q -/ omega
lemma Om_eq (k j) (a : p < NN0) (b : q < NN0) : Om k j p q r s = (if r < NS ∧ s < NS ∧ lab p + lab q + lab r + lab s = 128 then Om1f j p q r s else 0) -
    if k = 0 then ∑ a ∈ range 6, PM 0 a 0 p q * Sp j a r s else 0 := by
  by_cases h : r < NS ∧ s < NS ∧ lab p + lab q + lab r + lab s = 128
  --> h : r < NS ∧ s < NS ∧ lab p + lab q + lab r + lab s = 128
  · simp only [Om, if_pos h, Omt, blk_eq h.2.2, ppos_spec a b]
  --> h : ¬(r < NS ∧ s < NS ∧ lab p + lab q + lab r + lab s = 128)
  rw [Om, if_neg h, if_neg h, sum_eq_zero fun i _ => ?_]; /-> ⊢ 0 = 0 - if k = 0 then 0 else 0 -/ · simp
  --> i : ℕ;  x✝ : i ∈ range 6  ⊢ PM 0 i 0 p q * Sp j i r s = 0
  by_cases e : lab p + lab q = 64
  --> e : lab p + lab q = 64
  · rw [Sp, if_neg (by omega), mul_zero]
  --> e : ¬lab p + lab q = 64
  · rw [PM_sup e, zero_mul]
lemma Om0_eq (j) : emb4 (Om 0 j) = emb4 (Om 1 j) - ∑ a ∈ range 6, emb2 (PM 0 a 0) ⊠ emb2 (Sp j a) := by
  simp only [emb_tens, ← map_sum, ← map_sub]; /-> ⊢ emb4 (Om 0 j) = emb4 (Om 1 j - ∑ x ∈ range 6, fun p q r s => PM 0 x 0 p q * Sp j x r s) -/ exact emb4_congr fun p a q b r _ s _ => by simp [Om_eq _ _ a b]
lemma Om1_mir (j) : pt (pu (emb4 (Om 1 j))) = emb4 (Om 1 j) := by
  rw [pu_emb4, pt_emb4]; refine emb4_congr fun p a q b r _ s _ => ?_
  --> p : ℕ;  a : p < NN0;  q : ℕ;  b : q < NN0;  r : ℕ;  x✝¹ : r < NN0;  s : ℕ;  x✝ : s < NN0
  --> ⊢ Om 1 j q p s r = Om 1 j p q r s
  simp only [Om_eq _ _ a b, Om_eq _ _ b a, one_ne_zero, if_false, Om1f, add_comm (od j s r _)]; congr 2; simp; /-> ⊢ s < NS ∧ r < NS ∧ lab q + lab p + lab s + lab r = 128 ↔ r < NS ∧ s < NS ∧ lab p + lab q + lab r + lab s = 128 -/ omega
lemma ob1_eq (k j) (a : p < NN0) : ob1 k j p q r s = o1 k j p q r s := by
  rw [ob1]; split_ifs with h
  --> h : r < NS ∧ s < NS
  --> ⊢ ∑ i ∈ range (nM (mag (lab p))), Hk k p (idx (lab p) i) * Om 0 j (idx (lab p) i) q r s = o1 k j p q r s
  · exact (sum_lab (f := fun i => Hk k p i * Om 0 j i q r s) (lab_lt a) fun i _ e => by rw [Hk_sup e.symm, zero_mul]).symm
  --> h : ¬(r < NS ∧ s < NS)  ⊢ 0 = o1 k j p q r s
  · rw [o1_zero (by omega)]
lemma Xt_zero (hj : j < 2) (a : p < NN0) (b : q < NN0) (c : r < NN0) (d : s < NN0)
    (h : (NS ≤ p ∧ NS ≤ q ∧ NS ≤ r ∧ NS ≤ s) ∨ lab p + lab q + lab r + lab s ≠ 128) : Xt j p q r s = 0 := by
  have k {p q r s} (a : p < NN0) (b : q < NN0) (c : r < NN0) (d : s ≤ r)
      (h : (NS ≤ p ∧ NS ≤ q ∧ NS ≤ r ∧ NS ≤ s) ∨ lab p + lab q + lab r + lab s ≠ 128) : Xc j r s p q = 0 := by
    rw [Xc]; split_ifs with e; swap; /-> e : ¬(lab p + lab q = blk r s ∧ ppos p q < xlen j r s)  ⊢ 0 = 0 -/ rfl
    --> e : lab p + lab q = blk r s ∧ ppos p q < xlen j r s  ⊢ xv (xoff j r s + ppos p q) = 0
    have := lab_lt c; have := lab_lt (d.trans_lt c); have e1 := e.1; unfold blk at e1
    --> this✝ : lab r < 65;  this : lab s < 65;  e1 : lab p + lab q = 128 - (lab r + lab s)
    have := (F8.out.2.2.1 j hj r c s (by omega)).resolve_left (by omega) _ e.2
    --> this : pp (blk r s) (ppos p q) < NS ∨ pq (blk r s) (ppos p q) < NS ∨ xraw (xoff j r s + ppos p q) = 0
    simp only [← e.1, ppos_spec a b] at this; /-> this : p < NS ∨ q < NS ∨ xraw (xoff j r s + ppos p q) = 0 -/ rw [xv, (this.resolve_left (by omega)).resolve_left (by omega), mul_zero]
  rw [Xt]; split_ifs with e; /-> e : s ≤ r  ⊢ Xc j r s p q = 0 -/ exacts [k a b c e h, k b a d (by omega) (by omega)]
lemma spY_eq {k} (hk : k < 2) (hj : j < 2) (a : p < NN0) (b : q < NN0) (c : r < NN0) (d : s < NN0) :
    spY k j p q r s = tY (if k = 0 then Om 1 j else fs j) p q r s := by
  generalize ht : (if k = 0 then Om 1 j else fs j) = t
  --> t : ℕ → ℕ → ℕ → ℕ → ℝ;  ht : (if k = 0 then Om 1 j else fs j) = t  ⊢ spY k j p q r s = tY t p q r s
  rw [spY]; split_ifs with h
  --> h : few k p q r s < 2 ∨ lab p + lab q + lab r + lab s ≠ 128  ⊢ 0 = tY t p q r s
  · have z {p q r s} (a : p < NN0) (b : q < NN0) (c : r < NN0) (d : s < NN0) (h : few k p q r s < 2 ∨ lab p + lab q + lab r + lab s ≠ 128) : t p q r s = 0 := by
      rw [← ht]; split_ifs with e
      --> e : k = 0  ⊢ Om 1 j p q r s = 0
      · exact Om_zero (by unfold few at h; split_ifs at h <;> omega) ..
      --> e : ¬k = 0  ⊢ fs j p q r s = 0
      have h : (NS ≤ p ∧ NS ≤ q ∧ NS ≤ r ∧ NS ≤ s) ∨ lab p + lab q + lab r + lab s ≠ 128 := by unfold few at h; /-> h : ((((k + if p < NS then 1 else 0) + if q < NS then 1 else 0) + if r < NS then 1 else 0) + if s < NS then 1 else 0) < 2 ∨ lab p + lab q + lab r + lab s ≠ 128 -/ split_ifs at h <;> omega
      simp (disch := omega) [fs, Xt_zero hj a b c d h, Om_zero, o1_zero, o3_zero]
    have z' {p' q' r' s'} (e : few k p' q' r' s' = few k p q r s ∧ lab p' + lab q' + lab r' + lab s' = lab p + lab q + lab r + lab s) (a b c d) :=
      @z p' q' r' s' a b c d (by rwa [e.1, e.2])
    --> z' : ∀ {p' q' r' s' : ℕ}, few k p' q' r' s' = few k p q r s ∧ lab p' + lab q' + lab r' + lab s' = lab p + lab q + lab r + lab s → p' < NN0 → q' < NN0 → r' < NN0 → s' < NN0 → t p' q' r' s' = 0
    simp (disch := first | assumption | (constructor; (unfold few; ring); ring)) only [tY, t4, z']; /-> ⊢ 0 = (0 + 0 + 0 + 0 + ca * (0 + 0 + 0 + 0 - (0 + 0 + 0 + 0)) - (0 + 0 + 0 + 0 + (0 + 0 + 0 + 0)) / 2) / 12 -/ simp
  --> h : ¬(few k p q r s < 2 ∨ lab p + lab q + lab r + lab s ≠ 128)
  --> ⊢ (sp4 k j p q r s + rt * (sp4 k j p r q s - sp4 k j r q p s) - (sp4 k j q r p s + sp4 k j r p q s) / 2) / 12 = tY t p q r s
  · have z {p q r s} (a : p < NN0) (b : q < NN0) (h : lab p + lab q + lab r + lab s = 128) : spa k j p q r s = t p q r s := by
      rw [← ht, spa]; split_ifs with e f; /-> e : k = 0  ⊢ Om 1 j p q r s = Om 1 j p q r s -/ · rfl
      --> e : ¬k = 0;  f : s < NS  ⊢ fst j r s (ppos p q) = fs j p q r s
      · simp only [Numerics.fst, blk_eq h, ppos_spec a b, if_true, ob1_eq _ _ a, ob3_eq]; split_ifs with g; /-> g : r < NS  ⊢ 2 * (o1 0 j p q r s + o3 0 j p q r s) + (2 * eps * Om 0 j p q r s + (2 * eps - EE) * Om 1 j p q r s) + Xt j p q r s = fs j p q r s -/ · rfl
        --> g : ¬r < NS  ⊢ 2 * (o1 0 j p q r s + o3 0 j p q r s) + 0 + Xt j p q r s = fs j p q r s
        simp (disch := omega) [fs, Om_zero, mul_add]
      --> e : ¬k = 0;  f : ¬s < NS  ⊢ Xt j p q r s = fs j p q r s
      · simp (disch := omega) [fs, Om_zero, o1_zero, o3_zero]
    have h := not_not.1 (not_or.1 h).2
    --> h : lab p + lab q + lab r + lab s = 128
    simp (disch := omega) only [sp4, z]; /-> ⊢ (t p q r s + t q p s r + t r s p q + t s r q p + rt * (t p r q s + t r p s q + t q s p r + t s q r p - (t r q p s + t q r s p + t p s r q + t s p q r)) - (t q r p s + t r q s p + t p s q r + t s p r q + (t r p q s + t p r s q + t q s r p + t s q p r)) / 2) / 12 = tY t p q r s -/ rfl
lemma ten_eq {k} (hk : k < 2) (hj : j < 2) : emb4 (ten k j) =
    YY (∑ a ∈ range (6 * (k + 1)), emb2 (PA (a / 6) (a % 6)) ⊠ emb2 (PB k j a) + emb4 (if k = 0 then Om 1 j else fs j)) := by
  have x (a) : sw (emb2 (PA (a / 6) (a % 6))) = sg (a % 6) • emb2 (PA (a / 6) (a % 6)) := emb2_par fun p x q y => by
    --> a p : ℕ;  x : p < NN0;  q : ℕ;  y : q < NN0
    --> ⊢ PA (a / 6) (a % 6) q p = sg (a % 6) * PA (a / 6) (a % 6) p q
    unfold PA; /-> ⊢ (if a / 6 = 0 then PM 0 (a % 6) 0 q p else PM 0 (a % 6) 2 q p) = sg (a % 6) * if a / 6 = 0 then PM 0 (a % 6) 0 p q else PM 0 (a % 6) 2 p q -/ split_ifs <;> exact PM_sw (by omega) (by simp) (by simp) x y
  have y (a) (h : a < 6 * (k + 1)) : sw (emb2 (PB k j a)) = sg (a % 6) • emb2 (PB k j a) := emb2_par fun p x q y => by
    --> a : ℕ;  h : a < 6 * (k + 1);  p : ℕ;  x : p < NN0;  q : ℕ;  y : q < NN0
    --> ⊢ PB k j a q p = sg (a % 6) * PB k j a p q
    unfold PB; rw [St_par _ _ p x q y, Sc_par _ _ p x q y, eS_par _ _ p x q y]; split_ifs
    --> h✝ : 6 ≤ a  ⊢ sg (a - 6) * St j (a - 6) p q = sg (a % 6) * St j (a - 6) p q
    · rw [show a % 6 = a - 6 by omega]
    --> h✝¹ : ¬6 ≤ a;  h✝ : k = 0  ⊢ sg a * Sc j a p q / 2 = sg (a % 6) * (Sc j a p q / 2)
    all_goals rw [show a % 6 = a by omega]; ring
  rw [map_add, map_sum, YY_emb4, sum_lt fun a h => YY_tens (x a) (y a h)]
  --> ⊢ emb4 (ten k j) = ∑ i ∈ range (6 * (k + 1)), (1 / 6) • (emb2 (PA (i / 6) (i % 6)) ⊠ emb2 (PB k j i) + emb2 (PB k j i) ⊠ emb2 (PA (i / 6) (i % 6)) + cx (i % 6) 0 • px (emb2 (PA (i / 6) (i % 6)) ⊠ emb2 (PB k j i) + emb2 (PB k j i) ⊠ emb2 (PA (i / 6) (i % 6))) + cx (i % 6) 1 • pt (px (emb2 (PA (i / 6) (i % 6)) ⊠ emb2 (PB k j i) + emb2 (PB k j i) ⊠ emb2 (PA (i / 6) (i % 6))))) + emb4 (tY (if k = 0 then Om 1 j else fs j))
  simp only [emb_tens, ← map_add emb4, px_emb4, pt_emb4, ← map_smul emb4, ← map_sum emb4]
  refine emb4_congr fun p a q b r c s d => ?_
  --> p : ℕ;  a : p < NN0;  q : ℕ;  b : q < NN0;  r : ℕ;  c : r < NN0;  s : ℕ;  d : s < NN0  ⊢ (long)
  have e (w) {p q r s} (a : p < NN0) (b : q < NN0) (c : r < NN0) (d : s < NN0) :
      prd w k j p q r s = ∑ i ∈ range (6 * (k + 1)), (PW w i p q * PB k j i r s + PW w i r s * PB k j i p q) := by
    rw [prd]; split_ifs with h
    --> h : lab p + lab q = 64
    --> ⊢ (∑ a ∈ range (6 * (k + 1)), if live k j a = 0 then 0 else PW w a p q * PB k j a r s + PW w a r s * PB k j a p q) = …
    · exact sum_lt fun i _ => by split_ifs with e; /-> i : ℕ;  x✝ : i < 6 * (k + 1);  e : live k j i = 0  ⊢ 0 = PW w i p q * PB k j i r s + PW w i r s * PB k j i p q -/ exacts [by simp [dead e, a, b, c, d], rfl]
    --> h : ¬lab p + lab q = 64
    --> ⊢ 0 = ∑ i ∈ range (6 * (k + 1)), (PW w i p q * PB k j i r s + PW w i r s * PB k j i p q)
    · simp [PB_sup h, PW, PA, PM_sup h]
  rw [ten, spY_eq hk hj a b c d, e _ a b c d, e _ a c b d, e _ b c a d]
  simp only [Pi.add_apply, Finset.sum_apply, Pi.smul_apply, smul_eq_mul, ← sum_add_distrib]; congr! 2; simp [PW]; /-> a✝ : x✝ ∈ range (6 * (k + 1))  ⊢ (long) -/ ring
lemma ten_sing {k} (hk : k < 2) (hj : j < 2) : emb4 (ten k j) ∈ Sing := ten_eq hk hj ▸ YY_sing _
lemma Ph_eq (hj : j < 2) : Ph j = YY ((1 / 2 : ℝ) • ∑ a ∈ range 6, emb2 (PM 0 a 0) ⊠ emb2 (Sc j a) + emb4 (Om 1 j)) := by
  rw [Ph, ten_eq two_pos hj, smul_sum, if_pos rfl]; congr 2; refine sum_lt (n := 6) fun a h => ?_
  --> a : ℕ;  h : a < 6
  --> ⊢ emb2 (PA (a / 6) (a % 6)) ⊠ emb2 (PB 0 j a) = (1 / 2) • emb2 (PM 0 a 0) ⊠ emb2 (Sc j a)
  rw [← tens_smul, ← map_smul, Nat.div_eq_of_lt h, Nat.mod_eq_of_lt h]; congr 2; ext p q; simp [PB, h.not_ge]; /-> p q : ℕ  ⊢ Sc j a p q / 2 = 2⁻¹ * Sc j a p q -/ ring
lemma ten1_eq (hj : j < 2) : emb4 (ten 1 j) = YY (∑ a ∈ range 6, emb2 (PM 0 a 0) ⊠ (emb2 (eS j a) - (EE / 2) • emb2 (Sc j a)) +
    ∑ a ∈ range 6, emb2 (PM 0 a 2) ⊠ SS2 j a + emb4 (fs j)) := by
  rw [ten_eq one_lt_two hj, if_neg one_ne_zero, show 6 * (1 + 1) = 6 + 6 from rfl, sum_range_add]
  --> ⊢ YY (∑ x ∈ range 6, emb2 (PA (x / 6) (x % 6)) ⊠ emb2 (PB 1 j x) + ∑ x ∈ range 6, emb2 (PA ((6 + x) / 6) ((6 + x) % 6)) ⊠ emb2 (PB 1 j (6 + x)) + emb4 (fs j)) = …
  refine congrArg (fun x => YY (x + _)) (congrArg₂ _ (sum_lt fun a h => ?_) (sum_lt fun a h => ?_))
  --> a : ℕ;  h : a < 6
  --> ⊢ emb2 (PA (a / 6) (a % 6)) ⊠ emb2 (PB 1 j a) = emb2 (PM 0 a 0) ⊠ (emb2 (eS j a) - (EE / 2) • emb2 (Sc j a))
  · rw [← map_smul, ← map_sub, Nat.div_eq_of_lt h, Nat.mod_eq_of_lt h]; congr 2; ext p q; simp [PB, h.not_ge]; /-> p q : ℕ  ⊢ EE * (Sc j a p q / 2) = EE / 2 * Sc j a p q -/ ring
  --> a : ℕ;  h : a < 6
  --> ⊢ emb2 (PA ((6 + a) / 6) ((6 + a) % 6)) ⊠ emb2 (PB 1 j (6 + a)) = emb2 (PM 0 a 2) ⊠ SS2 j a
  · rw [SS2, show (6 + a) / 6 = 1 by omega, show (6 + a) % 6 = a by omega]; congr 2; ext p q; /-> p q : ℕ  ⊢ PB 1 j (6 + a) p q = St j a p q -/ simp [PB]
omit F2 F4 F5 F8 in
lemma ten_sup (h : lab p + lab q + lab r + lab s ≠ 128) (k j) : ten k j p q r s = 0 := by
  have e (w) {p q r s} (h : lab p + lab q + lab r + lab s ≠ 128) : prd w k j p q r s = 0 := by
    rw [prd]; split_ifs with e; swap; /-> e : ¬lab p + lab q = 64  ⊢ 0 = 0 -/ rfl
    --> e : lab p + lab q = 64
    --> ⊢ (∑ a ∈ range (6 * (k + 1)), if live k j a = 0 then 0 else PW w a p q * PB k j a r s + PW w a r s * PB k j a p q) = 0
    have : lab r + lab s ≠ 64 := by omega
    simp [PB_sup this, PW, PA, PM_sup this]
  rw [ten, spY, if_pos (.inr h), e _ h, e _ (by omega), e _ (by omega)]; /-> ⊢ 0 + 0 + 0 + 0 = 0 -/ simp
lemma fres_sym (hj : j < 2) : Sym (fres j) := fun p a q b r c s d => by
  --> ⊢ fres j q p s r = fres j p q r s ∧ fres j r s p q = fres j p q r s
  have k {k j} (hk : k < 2) (hj : j < 2) := sym_of (ten_sing hk hj) p a q b r c s d
  --> k : ∀ {k j : ℕ}, k < 2 → j < 2 → ten k j q p s r = ten k j p q r s ∧ ten k j r s p q = ten k j p q r s
  simp only [fres, k one_lt_two hj, k one_lt_two two_pos, k two_pos two_pos]; /-> ⊢ ((if j = 0 then ten 1 0 p q r s else ten 1 j p q r s - (bw q + bw p + bw s + bw r) * ten 0 0 p q r s) = if j = 0 then ten 1 0 p q r s else ten 1 j p q r s - (bw p + bw q + bw r + bw s) * ten 0 0 p q r s) ∧ (if j = 0 then ten 1 0 p q r s else ten 1 j p q r s - (bw r + bw s + bw p + bw q) * ten 0 0 p q r s) = if j = 0 then ten 1 0 p q r s else ten 1 j p q r s - (bw p + bw q + bw r + bw s) * ten 0 0 p q r s -/ constructor <;> congr 3 <;> ring
lemma dsum_eq (k) (hj : j < 2) : dsum k j = S4 (dterm k j) := by
  have sy : Sym (dterm k j) := fun p a q b r c s d => by
    --> p : ℕ;  a : p < NN0;  q : ℕ;  b : q < NN0;  r : ℕ;  c : r < NN0;  s : ℕ;  d : s < NN0
    --> ⊢ dterm k j q p s r = dterm k j p q r s ∧ dterm k j r s p q = dterm k j p q r s
    have k {k j} (hk : k < 2) (hj : j < 2) := sym_of (ten_sing hk hj) p a q b r c s d
    --> k : ∀ {k j : ℕ}, k < 2 → j < 2 → ten k j q p s r = ten k j p q r s ∧ ten k j r s p q = ten k j p q r s
    --> ⊢ dterm k✝ j q p s r = dterm k✝ j p q r s ∧ dterm k✝ j r s p q = dterm k✝ j p q r s
    simp only [dterm, k two_pos hj, k one_lt_two two_pos, k two_pos two_pos, k two_pos one_lt_two, fres_sym hj p a q b r c s d]
    constructor <;> split_ifs <;> ring
  let w : Ten := fun p q r s => if p < q ∨ p < r ∨ p < s then 0 else 1 / ((1 + (if q = p then 1 else 0) + (if r = p then 1 else 0) + (if s = p then 1 else 0) : ℕ) : ℝ)
  have one (p q r s) : w p q r s + w q p s r + (w r s p q + w s r q p) = 1 := by
    obtain ⟨m, hm⟩ : ∃ m, m = max (max p q) (max r s) := ⟨_, rfl⟩
    have e {p q r s} (hm : m = max (max p q) (max r s)) : w p q r s = dl p m / (dl p m + dl q m + dl r m + dl s m) := by
      by_cases h : p = m
      --> h : p = m
      · simp only [w]; rw [if_neg (by omega)]; /-> ⊢ 1 / ↑(((1 + if q = p then 1 else 0) + if r = p then 1 else 0) + if s = p then 1 else 0) = … -/ simp [h, dl]
      --> h : ¬p = m
      · simp only [w]; rw [if_pos (by omega)]; /-> ⊢ 0 = dl p m / (dl p m + dl q m + dl r m + dl s m) -/ simp [h, dl]
    have : 0 < dl p m + dl q m + dl r m + dl s m := by unfold dl; /-> ⊢ 0 < (((if p = m then 1 else 0) + if q = m then 1 else 0) + if r = m then 1 else 0) + if s = m then 1 else 0 -/ split_ifs <;> first | omega | norm_num
    rw [e hm, e (by omega), e (by omega), e (by omega), ← div_self this.ne']; /-> ⊢ dl p m / (dl p m + dl q m + dl r m + dl s m) + dl q m / (dl q m + dl p m + dl s m + dl r m) + (dl r m / (dl r m + dl s m + dl p m + dl q m) + dl s m / (dl s m + dl r m + dl q m + dl p m)) = (dl p m + dl q m + dl r m + dl s m) / (dl p m + dl q m + dl r m + dl s m) -/ ring
  trans 4 * S4 fun p q r s => w p q r s * dterm k j p q r s
  --> ⊢ dsum k j = 4 * S4 fun p q r s => w p q r s * dterm k j p q r s
  · refine congrArg _ (sum_lt fun p a => sum_lt fun q b => ?_)
    --> p : ℕ;  a : p < NN0;  q : ℕ;  b : q < NN0
    --> ⊢ drow k j p q = ∑ r ∈ 𝓜, ∑ s ∈ 𝓜, (fun p q r s => w p q r s * dterm k j p q r s) p q r s
    rw [drow]; split_ifs with x; /-> x : p < q  ⊢ 0 = ∑ r ∈ 𝓜, ∑ s ∈ 𝓜, (fun p q r s => w p q r s * dterm k j p q r s) p q r s -/ · simp [w, x]
    --> x : ¬p < q
    --> ⊢ (∑ r ∈ 𝓜, if p < r then 0 else ∑ i ∈ range (nM (mag (lb (lab p + lab q + lab r)))), dwt k j p q r (idx (lb (lab p + lab q + lab r)) i)) = …
    refine sum_lt fun r c => ?_
    --> r : ℕ;  c : r < NN0  ⊢ (if p < r then 0 else …) = …
    split_ifs with y; /-> y : p < r  ⊢ 0 = ∑ s ∈ 𝓜, (fun p q r s => w p q r s * dterm k j p q r s) p q r s -/ · simp [w, y]
    --> y : ¬p < r
    --> ⊢ ∑ i ∈ range (nM (mag (lb (lab p + lab q + lab r)))), dwt k j p q r (idx (lb (lab p + lab q + lab r)) i) = ∑ s ∈ 𝓜, (fun p q r s => w p q r s * dterm k j p q r s) p q r s
    rw [sum_lab (l := lb (lab p + lab q + lab r)) (by unfold lb; omega) fun s d e => by
      --> s : ℕ;  d : s < NN0;  e : lab s ≠ lb (lab p + lab q + lab r)
      --> ⊢ (fun p q r s => w p q r s * dterm k j p q r s) p q r s = 0
      have := lab_lt d
      --> this : lab s < 65
      simp [dterm, fres, ten_sup (show lab p + lab q + lab r + lab s ≠ 128 by unfold lb at e; /-> e : lab s ≠ min (128 - (lab p + lab q + lab r)) 64 -/ omega)]]
    --> ⊢ … = ∑ j_1 ∈ range (nM (mg (lb (lab p + lab q + lab r)))), … p q r (idx (lb (lab p + lab q + lab r)) j_1)
    exact sum_lt fun i _ => by simp only [dwt, w, x, y, false_or, ite_mul, zero_mul, one_div_mul_eq_div]
  --> ⊢ (4 * S4 fun p q r s => w p q r s * dterm k j p q r s) = S4 (dterm k j)
  clear_value w
  conv_rhs => rw [S4_congr fun p _ q _ r _ s _ => show dterm k j p q r s = _ from (one_mul _).symm.trans (congrArg (· * _) (one p q r s).symm)]
  --> ⊢ … = S4 fun p q r s => (w p q r s + w q p s r + (w r s p q + w s r q p)) * dterm k j p q r s
  have a (w : Ten) : (S4 fun p q r s => w q p s r * dterm k j p q r s) = S4 fun p q r s => w p q r s * dterm k j p q r s := by
    rw [S4_t, S4_u]; /-> ⊢ (S4 fun p q r s => w p q r s * dterm k j q p s r) = S4 fun p q r s => w p q r s * dterm k j p q r s -/ exact S4_congr fun p a q b r c s d => by rw [(sy p a q b r c s d).1]
  have b : (S4 fun p q r s => w r s p q * dterm k j p q r s) = S4 fun p q r s => w p q r s * dterm k j p q r s := by
    rw [S4_w]; /-> ⊢ (S4 fun p q r s => w p q r s * dterm k j r s p q) = S4 fun p q r s => w p q r s * dterm k j p q r s -/ exact S4_congr fun p a q b r c s d => by rw [(sy p a q b r c s d).2]
  simp only [add_mul, S4_add]; /-> ⊢ … = ((S4 fun p q r s => w p q r s * dterm k j p q r s) + S4 fun p q r s => w q p s r * dterm k j p q r s) + ((S4 fun p q r s => w r s p q * dterm k j p q r s) + S4 fun p q r s => w s r q p * dterm k j p q r s) -/ linarith [a w, a fun p q r s => w r s p q]
lemma sum_col {M : Type*} [AddCommMonoid M] (c : r < NN0) (d : s < NN0) {f : ℕ → ℕ → M} (z : ∀ p < NN0, ∀ q < NN0, lab p + lab q + lab r + lab s ≠ 128 → f p q = 0) :
    ∑ p ∈ 𝓜, ∑ q ∈ 𝓜, f p q = ∑ i ∈ range (npr (blk r s)), f (pp (blk r s) i) (pq (blk r s) i) :=
  sum_blk (by unfold blk; omega) le_rfl fun p a q b e => z p a q b fun h => e (by rw [blk_eq h]; /-> ⊢ lab p + lab q = lab p + lab q ∧ ppos p q < npr (lab p + lab q) -/ exact ⟨rfl, (ppos_spec a b).1⟩)
lemma hsum_eq (k j) : hsum k j = S4 fun p q r s => if k = 0 then o1 1 j p q r s * zY j p q r s + o3 1 j p q r s * zY j r s p q else
    (o1 1 0 p q r s + o3 1 0 p q r s) * ten 0 j p q r s := by
  rw [S4_w]; refine sum_lt fun r c => sum_lt fun s d => ?_
  --> r : ℕ;  c : r < NN0;  s : ℕ;  d : s < NN0
  --> ⊢ hcol k j r s = ∑ r_1 ∈ 𝓜, ∑ s_1 ∈ 𝓜, (fun p q r s => if k = 0 then o1 1 j r s p q * zY j r s p q + o3 1 j r s p q * zY j p q r s else (o1 1 0 r s p q + o3 1 0 r s p q) * ten 0 j r s p q) r s r_1 s_1
  rw [hcol, ← sum_col c d (f := fun p q => hterm k j p q r s) fun p a q b h => by simp (disch := omega) [hterm, ob1_eq _ _ a, ob3_eq, o1_zero, o3_zero]]
  --> ⊢ ∑ p ∈ 𝓜, ∑ q ∈ 𝓜, hterm k j p q r s = …
  refine sum_lt fun p a => sum_lt fun q b => ?_
  --> p : ℕ;  a : p < NN0;  q : ℕ;  b : q < NN0  ⊢ hterm k j p q r s = … r s p q
  simp only [hterm, ob1_eq _ _ a, ob3_eq]; refine ite_eq_right_iff.2 ?_
  --> ⊢ NS ≤ s ∨ k = 0 ∧ few 0 p q r s < 2 → 0 = if k = 0 then o1 1 j p q r s * zY j p q r s + o3 1 j p q r s * zY j r s p q else (o1 1 0 p q r s + o3 1 0 p q r s) * ten 0 j p q r s
  rintro (h | ⟨rfl, h⟩)
  --> h : NS ≤ s
  · simp (disch := omega) [o1_zero, o3_zero]
  --> h : few 0 p q r s < 2  ⊢ 0 = if 0 = 0 then … else …
  · have : ¬(p < NS ∧ q < NS) ∧ ¬(p < NS ∧ r < NS) ∧ ¬(p < NS ∧ s < NS) ∧ ¬(q < NS ∧ r < NS) ∧ ¬(q < NS ∧ s < NS) ∧ ¬(r < NS ∧ s < NS) := by
      unfold few at h; /-> h : ((((0 + if p < NS then 1 else 0) + if q < NS then 1 else 0) + if r < NS then 1 else 0) + if s < NS then 1 else 0) < 2 -/ split_ifs at h <;> omega
    simp (disch := omega) [zY, zt, Om_zero]
lemma yt_eq (j p q r s) : yt j p q r s = 6 * ten 0 j p q r s - ∑ a ∈ range 6, own a p q * St j a r s := by
  rw [yt]; split_ifs with h; /-> h : lab p + lab q = 64  ⊢ … = 6 * ten 0 j p q r s - ∑ a ∈ range 6, own a p q * St j a r s -/ exacts [rfl, by simp [own_sup h]]
lemma yt_sup (h : lab p + lab q + lab r + lab s ≠ 128) (j) : yt j p q r s = 0 := by
  rw [yt, ten_sup h]; split_ifs; /-> h✝ : lab p + lab q = 64  ⊢ 6 * 0 - ∑ a ∈ range 6, own a p q * St j a r s = 0 -/ exacts [by simp [St_sup (show lab r + lab s ≠ 64 by omega)], by simp]
lemma yt_mir (hj : j < 2) (c : r < NN0) (d : s < NN0) : emb2 (yt j · · s r) = sw (emb2 (yt j · · r s)) := by
  rw [sw_emb2]; refine emb2_congr fun q b p a => ?_
  --> q : ℕ;  b : q < NN0;  p : ℕ;  a : p < NN0  ⊢ yt j q p s r = trn (fun x1 x2 => yt j x1 x2 r s) q p
  simp only [trn, yt_eq, (sym_of (ten_sing two_pos hj) p a q b r c s d).1]; congr 1; refine sum_lt fun i h => ?_
  --> i : ℕ;  h : i < 6  ⊢ own i q p * St j i s r = own i p q * St j i r s
  simp only [own]; rw [St_par j i r c s d, PM_sw (v := 0) h (by simp) (by simp) a b, PM_sw (v := 3) h (by simp) (by simp) a b]
  --> ⊢ (sg i * PM 0 i 0 p q + sg i * PM 0 i 3 p q) * (sg i * St j i r s) = (PM 0 i 0 p q + PM 0 i 3 p q) * St j i r s
  rcases sg_cases i with e | e <;> rw [e] <;> ring
omit F2 F4 F5 F8 in
lemma Xt_mir (h : s < r) (j) : emb2 (Xt j · · s r) = sw (emb2 (Xt j · · r s)) := by rw [sw_emb2]; simp only [Xt, if_pos h.le, if_neg h.not_ge]; /-> ⊢ (emb2 fun x1 x2 => Xc j r s x2 x1) = emb2 (trn fun x1 x2 => Xc j r s x1 x2) -/ rfl
omit F2 F4 F5 F8 in
lemma blk_lt (r s) : blk r s < 129 := by unfold blk; /-> ⊢ 128 - (lab r + lab s) < 129 -/ omega
lemma xlen_le (hj : j < 2) (c : r < NN0) (d : s < NN0) : xlen j r s ≤ npr (blk r s) := F8.out.1.2 j hj r c s d
variable [F7 : Fact Facts7]
lemma Xt_sv (hj : j < 2) (c : r < NN0) (d : s ≤ r) : emb2 (Xt j · · r s) = sv (blk r s) (xlen j r s) fun i => xv (xoff j r s + i) := by
  simp only [Xt, if_pos d]; /-> ⊢ (emb2 fun x1 x2 => Xc j r s x1 x2) = sv (blk r s) (xlen j r s) fun i => xv (xoff j r s + i) -/ exact emb2_sv (blk_lt r s) (xlen_le hj c (d.trans_lt c)) fun i => xv (xoff j r s + i)
lemma maj_le {b} (hb : b < 129) {B : Mat} (z : ∀ p < NN0, ∀ q < NN0, lab p + lab q ≠ b → B p q = 0) :
    Pee.W.pf (emb2 B) (emb2 B) + LP (fun g => 1 / gsh g) (emb2 B) (emb2 B) ≤ ∑ i ∈ range (npr b), maj (pp b i) (pq b i) * B (pp b i) (pq b i) ^ 2 := by
  have bl (A : Mat) : dot A B = ∑ i ∈ range (npr b), A (pp b i) (pq b i) * B (pp b i) (pq b i) :=
    sum_blk hb le_rfl fun p x q y e => by rw [z p x q y fun h => e ⟨h, h ▸ (ppos_spec x y).1⟩, mul_zero]
  simp only [maj, add_mul _ _ (_ ^ 2), sum_add_distrib]; refine add_le_add ((kato_ee (sm_emb2 B)).trans (add_le_add ?_ (le_of_eq ?_))) ?_
  --> ⊢ Ta.f (emb2 B) (emb2 B) / 4 ≤ ∑ x ∈ range (npr b), (tmaj (pp b x) + tmaj (pq b x)) / 4 * B (pp b x) (pq b x) ^ 2
  · trans dot (fun p q => tmaj p * B p q) B / 4
    --> ⊢ Ta.f (emb2 B) (emb2 B) / 4 ≤ dot (fun p q => tmaj p * B p q) B / 4
    · rw [Ta_emb2, dot, dot, sum_comm]; nth_rw 2 [sum_comm]; refine div_le_div_of_nonneg_right (sum_lt_le fun q _ => ?_) (by norm_num)
      --> q : ℕ;  x✝ : q < NN0  ⊢ ∑ x ∈ 𝓜, B x q * mm (om 1) B x q ≤ ∑ x ∈ 𝓜, tmaj x * B x q * B x q
      have := F8.out.2.2.2.1.1 (B · q)
      --> this : 0 ≤ ∑ i ∈ 𝓜, ∑ j ∈ 𝓜, B i q * (fun p q => kd p q * tmaj p - om 1 p q) i j * B j q
      simp only [mul_sub, sub_mul, sum_sub_distrib, sub_nonneg, mul_assoc, ← mul_sum] at this
      --> this : ∑ x ∈ 𝓜, B x q * ∑ i ∈ 𝓜, om 1 x i * B i q ≤ ∑ x ∈ 𝓜, B x q * ∑ i ∈ 𝓜, kd x i * (tmaj x * B i q)
      exact this.trans_eq (sum_lt fun p h => by rw [show kd = dl from rfl, sum_dl h]; /-> p : ℕ;  h : p < NN0  ⊢ B p q * (tmaj p * B p q) = tmaj p * B p q * B p q -/ ring)
    --> ⊢ dot (fun p q => tmaj p * B p q) B / 4 ≤ …
    · rw [bl, sum_div]; refine sum_lt_le fun i h => ?_
      --> i : ℕ;  h : i < npr b
      --> ⊢ tmaj (pp b i) * B (pp b i) (pq b i) * B (pp b i) (pq b i) / 4 ≤ (tmaj (pp b i) + tmaj (pq b i)) / 4 * B (pp b i) (pq b i) ^ 2
      nlinarith [mul_nonneg (F8.out.2.2.2.1.2 _ (pp_spec hb h).2.1) (sq_nonneg (B (pp b i) (pq b i)))]
  --> ⊢ 2 * NN.f (emb2 B) (emb2 B) = ∑ x ∈ range (npr b), 2 * B (pp b x) (pq b x) ^ 2
  · simp only [NN_emb2, bl, mul_sum, sq]
  --> ⊢ … ≤ ∑ x ∈ range (npr b), lowb (lab (pp b x) + lab (pq b x)) * lowc (pp b x) (pq b x) * B (pp b x) (pq b x) ^ 2
  obtain ⟨l, hl⟩ : ∃ l : ℕ → ℝ, ∀ i, lowc (pp b i) (pq b i) = l i := ⟨_, fun _ => rfl⟩
  have l0 (i) : 0 ≤ l i := hl i ▸ sqrt_nonneg _
  have p0 (i) (g) (h : g ∈ range NG) : 0 ≤ 1 / gsh g / 2 * (XG g (pp b i) (pq b i) ^ 2 + XG g (pq b i) (pp b i) ^ 2) := by
    have := gsh_pos (mem_range.1 h); /-> this : 0 < gsh g -/ positivity
  have l2 (i) := (congrArg (· ^ 2) (hl i)).symm.trans (sq_sqrt (sum_nonneg (p0 i)))
  --> l2 : ∀ (i : ℕ), l i ^ 2 = ∑ g ∈ range NG, 1 / gsh g / 2 * (XG g (pp b i) (pq b i) ^ 2 + XG g (pq b i) (pp b i) ^ 2)
  beta_reduce at l2
  have cs (x : ℕ → ℝ) (h : ∀ i, l i = 0 → x i = 0) : (∑ i ∈ range (npr b), x i * B (pp b i) (pq b i)) ^ 2 ≤
      (∑ i ∈ range (npr b), x i ^ 2 / l i) * ∑ i ∈ range (npr b), l i * B (pp b i) (pq b i) ^ 2 :=
    sum_sq_le_sum_mul_sum_of_sq_le_mul _ (fun i _ => div_nonneg (sq_nonneg _) (l0 i)) (fun i _ => mul_nonneg (l0 i) (sq_nonneg _)) fun i _ => by
      --> x : ℕ → ℝ;  h : ∀ (i : ℕ), l i = 0 → x i = 0;  i : ℕ;  x✝ : i ∈ range (npr b)
      --> ⊢ (x i * B (pp b i) (pq b i)) ^ 2 ≤ x i ^ 2 / l i * (l i * B (pp b i) (pq b i) ^ 2)
      by_cases e : l i = 0; /-> e : l i = 0 -/ exacts [by simp [h i e], le_of_eq (by field_simp)]
  have zz {g} (h : g < NG) (i) (e : l i = 0) : XG g (pp b i) (pq b i) = 0 ∧ XG g (pq b i) (pp b i) = 0 := by
    have k := (sum_eq_zero_iff_of_nonneg (p0 i)).1 ((l2 i).symm.trans (by simp [e])) g (mem_range.2 h)
    --> k : 1 / gsh g / 2 * (XG g (pp b i) (pq b i) ^ 2 + XG g (pq b i) (pp b i) ^ 2) = 0
    simpa [(gsh_pos h).ne', sq, mul_self_add_mul_self_eq_zero] using k
  simp only [LP_ap, sw_emb2, (co_emb2 B).ip, cx_self, Complex.norm_real, norm_eq_abs, sq_abs, bl, trn]
  --> ⊢ ∑ x ∈ range NG, |1 / gsh x| / 2 * ((∑ i ∈ range (npr b), XG x (pp b i) (pq b i) * B (pp b i) (pq b i)) ^ 2 + (∑ i ∈ range (npr b), XG x (pq b i) (pp b i) * B (pp b i) (pq b i)) ^ 2) ≤ …
  refine (sum_lt_le fun g h => mul_le_mul_of_nonneg_left (add_le_add (cs _ fun i e => (zz h i e).1) (cs _ fun i e => (zz h i e).2)) (by positivity)).trans_eq ?_
  --> ⊢ ∑ i ∈ range NG, |1 / gsh i| / 2 * ((∑ i_1 ∈ range (npr b), XG i (pp b i_1) (pq b i_1) ^ 2 / l i_1) * ∑ i ∈ range (npr b), l i * B (pp b i) (pq b i) ^ 2 + (∑ i_1 ∈ range (npr b), XG i (pq b i_1) (pp b i_1) ^ 2 / l i_1) * ∑ i ∈ range (npr b), l i * B (pp b i) (pq b i) ^ 2) = …
  trans lowb b * ∑ i ∈ range (npr b), l i * B (pp b i) (pq b i) ^ 2
  --> ⊢ … = lowb b * ∑ i ∈ range (npr b), l i * B (pp b i) (pq b i) ^ 2
  · generalize ∑ i ∈ range (npr b), l i * B (pp b i) (pq b i) ^ 2 = K
    --> K : ℝ  ⊢ ∑ i ∈ range NG, |1 / gsh i| / 2 * (… * K + … * K) = lowb b * K
    simp only [← add_mul, ← mul_assoc, ← sum_mul, ← sum_add_distrib, lowb, hl]; congr 1
    --> ⊢ ∑ i ∈ range NG, |1 / gsh i| / 2 * ∑ x ∈ range (npr b), (XG i (pp b x) (pq b x) ^ 2 / l x + XG i (pq b x) (pp b x) ^ 2 / l x) = ∑ x ∈ range (npr b), l x
    simp only [mul_sum]; rw [sum_comm]; refine sum_lt fun i _ => ?_
    --> i : ℕ;  x✝ : i < npr b
    --> ⊢ ∑ x ∈ range NG, |1 / gsh x| / 2 * (XG x (pp b i) (pq b i) ^ 2 / l i + XG x (pq b i) (pp b i) ^ 2 / l i) = l i
    conv_rhs => rw [← mul_self_div_self (l i), ← sq, l2, sum_div]
    --> ⊢ … = ∑ i_1 ∈ range NG, 1 / gsh i_1 / 2 * (XG i_1 (pp b i) (pq b i) ^ 2 + XG i_1 (pq b i) (pp b i) ^ 2) / l i
    exact sum_lt fun g h => by rw [abs_of_pos (one_div_pos.2 (gsh_pos h))]; /-> g : ℕ;  h : g < NG  ⊢ 1 / gsh g / 2 * (XG g (pp b i) (pq b i) ^ 2 / l i + XG g (pq b i) (pp b i) ^ 2 / l i) = 1 / gsh g / 2 * (XG g (pp b i) (pq b i) ^ 2 + XG g (pq b i) (pp b i) ^ 2) / l i -/ ring
  --> ⊢ lowb b * … = …
  · rw [mul_sum]; /-> ⊢ ∑ i ∈ range (npr b), lowb b * (l i * B (pp b i) (pq b i) ^ 2) = … -/ exact sum_lt fun i h => by rw [(pp_spec hb h).2.2.1, hl, mul_assoc]
lemma colR_eq {k} (hj : j < 2) (hk : k < 2) (c : r < NN0) (d : s ≤ r) : colR j k r s = Pee.R.pf (emb2 (Xt j · · r s)) (emb2 (Xt k · · r s)) := by
  rw [Xt_sv hj c d, Xt_sv hk c d, colR]; split_ifs with e
  --> e : j = k
  --> ⊢ ∑ x ∈ range (xlen j r s), xv (xoff j r s + x) * (Vx 1 (blk r s) x x (xv (xoff k r s + x)) + 2 * ∑ l ∈ range x, Vx 1 (blk r s) x l (xv (xoff k r s + l))) = Pee.R.pf.f (sv (blk r s) (xlen j r s) fun i => xv (xoff j r s + i)) (sv (blk r s) (xlen k r s) fun i => xv (xoff k r s + i))
  · subst e; /-> hk : j < 2  ⊢ ∑ x ∈ range (xlen j r s), xv (xoff j r s + x) * (Vx 1 (blk r s) x x (xv (xoff j r s + x)) + 2 * ∑ l ∈ range x, Vx 1 (blk r s) x l (xv (xoff j r s + l))) = Pee.R.pf.f … (sv (blk r s) (xlen j r s) fun i => xv (xoff j r s + i)) -/ exact (sv_op' 1 (blk_lt r s) (xlen_le hj c (d.trans_lt c)) fun i => xv (xoff j r s + i)).symm
  --> e : ¬j = k
  --> ⊢ ∑ x ∈ range (xlen j r s), xv (xoff j r s + x) * ∑ l ∈ range (xlen k r s), Vx 1 (blk r s) x l (xv (xoff k r s + l)) = Pee.R.pf.f (sv (blk r s) (xlen j r s) fun i => xv (xoff j r s + i)) (sv (blk r s) (xlen k r s) fun i => xv (xoff k r s + i))
  · exact (sv_op 1 (blk_lt r s) (xlen_le hj c (d.trans_lt c)) (xlen_le hk c (d.trans_lt c)) (fun i => xv (xoff j r s + i)) fun i => xv (xoff k r s + i)).symm
lemma ycol_le (hj : j < 2) (c : r < NN0) (d : s < NN0) :
    Pee.W.pf.n (ycol j r s) ≤ √(colt (max r s) 0 j (min r s)) + √(colt (max r s) 1 j (min r s)) ∧
    (LP fun g => 1 / gsh g).n (ycol j r s) ≤ √(colt (max r s) 2 j (min r s)) + √(colt (max r s) 1 j (min r s)) ∧
    NN (ycol 0 r s) (emb2 (Xt j · · r s)) = colt (max r s) 3 j (min r s) := by
  wlog l : s ≤ r
  --> l : ¬s ≤ r
  · have := this hj d c (by omega)
    --> this : Pee.W.pf.n (ycol j s r) ≤ √(colt (max s r) 0 j (min s r)) + √(colt (max s r) 1 j (min s r)) ∧ (LP fun g => 1 / gsh g).n (ycol j s r) ≤ √(colt (max s r) 2 j (min s r)) + √(colt (max s r) 1 j (min s r)) ∧ NN.f (ycol 0 s r) (emb2 fun x1 x2 => Xt j x1 x2 s r) = colt (max s r) 3 j (min s r)
    have e {j} (hj : j < 2) : ycol j r s = sw (ycol j s r) := by rw [ycol, ycol, yt_mir hj d c, Xt_mir (not_le.1 l), map_sub, sw_mul]
    have v (f) : Pee.W.pf.n (sw f) = Pee.W.pf.n f := congrArg (fun z : ℂ => √z.re) (Pee_sw 0 f f)
    have w (c f) : (LP c).n (sw f) = (LP c).n f := by
      simp only [PF.n, LP_ap, IP_sw]; simp only [← IP_sw _ (sw f), sw_sw]; congr! 3; /-> a✝ : x✝ ∈ range NG  ⊢ PF.cx.f (IP (sw (emb2 (XG x✝))) f) (IP (sw (emb2 (XG x✝))) f) + PF.cx.f (IP (emb2 (XG x✝)) f) (IP (emb2 (XG x✝)) f) = PF.cx.f (IP (emb2 (XG x✝)) f) (IP (emb2 (XG x✝)) f) + PF.cx.f (IP (sw (emb2 (XG x✝))) f) (IP (sw (emb2 (XG x✝))) f) -/ apply add_comm
    rwa [max_comm, min_comm, e hj, e two_pos, Xt_mir (not_le.1 l), NN_sw, v, w]
  --> l : s ≤ r
  rw [max_eq_left l, min_eq_right l]; simp only [colt, if_pos l]
  --> ⊢ Pee.W.pf.n (ycol j r s) ≤ √(colf 0 j r s) + √(colf 1 j r s) ∧ … ≤ √(colf 2 j r s) + √(colf 1 j r s) ∧ … = colf 3 j r s
  have hb := blk_lt r s; have hn := xlen_le hj c d
  --> hb : blk r s < 129;  hn : xlen j r s ≤ npr (blk r s)
  let y (i : ℕ) := yt j (pp (blk r s) i) (pq (blk r s) i) r s
  let m : Mat := fun p q => if ppos p q < xlen j r s then 0 else yt j p q r s
  have sup {p q} (h : lab p + lab q ≠ blk r s) : yt j p q r s = 0 := yt_sup (fun e => h (blk_eq e).symm) j
  have sp : ycol j r s = sv (blk r s) (xlen j r s) y - Pee.mul (emb2 (Xt j · · r s)) + emb2 m := by
    rw [ycol, sub_add_eq_add_sub, ← emb2_sv hb hn, ← map_add]; congr 1; refine emb2_congr fun p a q b => ?_
    --> p : ℕ;  a : p < NN0;  q : ℕ;  b : q < NN0
    --> ⊢ yt j p q r s = ((fun p q => if lab p + lab q = blk r s ∧ ppos p q < xlen j r s then y (ppos p q) else 0) + m) p q
    by_cases e : lab p + lab q = blk r s
    --> e : lab p + lab q = blk r s
    · simp only [Pi.add_apply, m, y, ← e, ppos_spec a b, true_and]; /-> ⊢ yt j p q r s = (if ppos p q < xlen j r s then yt j p q r s else 0) + if ppos p q < xlen j r s then 0 else yt j p q r s -/ split_ifs <;> simp
    --> e : ¬lab p + lab q = blk r s
    · simp [m, e, sup e]
  have mj := (maj_le hb (B := m) fun p _ q _ e => by simp [m, sup e]).trans_eq (show _ = colf 1 j r s from
    sum_lt fun i h => by simp only [m, (pp_spec hb h).2.2.2]; /-> i : ℕ;  h : i < npr (blk r s)  ⊢ maj (pp (blk r s) i) (pq (blk r s) i) * (if i < xlen j r s then 0 else yt j (pp (blk r s) i) (pq (blk r s) i) r s) ^ 2 = if i < xlen j r s then 0 else maj (pp (blk r s) i) (pq (blk r s) i) * yt j (pp (blk r s) i) (pq (blk r s) i) r s ^ 2 -/ split_ifs <;> simp)
  --> mj : Pee.W.pf.f (emb2 m) (emb2 m) + (LP fun g => 1 / gsh g).f (emb2 m) (emb2 m) ≤ colf 1 j r s
  refine ⟨sp ▸ PF.n_add _ (sqrt_le_sqrt (le_of_eq ?_)) (sqrt_le_sqrt ((le_add_of_nonneg_right (PF.pos _ _)).trans mj)),
    sp ▸ PF.n_add _ (sqrt_le_sqrt (le_of_eq ?_)) (sqrt_le_sqrt ((le_add_of_nonneg_left (PF.pos _ _)).trans mj)), ?_⟩
  --> ⊢ Pee.W.pf.f (sv (blk r s) (xlen j r s) y - Pee.mul (emb2 fun x1 x2 => Xt j x1 x2 r s)) (sv (blk r s) (xlen j r s) y - Pee.mul (emb2 fun x1 x2 => Xt j x1 x2 r s)) = colf 0 j r s
  · rw [Pot.baz, ← colR_eq hj hj c l, show Pee.W = Pee.op 0 from rfl, sv_op' 0 hb hn, (NN).symm, Xt_sv hj c l, ← emb2_sv hb hn y, W1.pf_of ((co_emb2 _).sv hb hn _)]
    --> ⊢ (∑ i ∈ range (xlen j r s), y i * (Vx 0 (blk r s) i i (y i) + 2 * ∑ l ∈ range i, Vx 0 (blk r s) i l (y l)) - 2 * ∑ i ∈ range (xlen j r s), xv (xoff j r s + i) * if lab (pp (blk r s) i) + lab (pq (blk r s) i) = blk r s ∧ ppos (pp (blk r s) i) (pq (blk r s) i) < xlen j r s then y (ppos (pp (blk r s) i) (pq (blk r s) i)) else 0) + colR j j r s = colf 0 j r s
    simp only [colf, if_true, colRt, if_pos l, OfNat.zero_ne_ofNat, if_false]; congr 1
    --> ⊢ … = ∑ x ∈ range (xlen j r s), yt j (pp (blk r s) x) (pq (blk r s) x) r s * (Vx 0 (blk r s) x x (yt j (pp (blk r s) x) (pq (blk r s) x) r s) + 2 * ∑ x_1 ∈ range x, Vx 0 (blk r s) x x_1 (yt j (pp (blk r s) x_1) (pq (blk r s) x_1) r s)) - 2 * ∑ x ∈ range (xlen j r s), xv (xoff j r s + x) * yt j (pp (blk r s) x) (pq (blk r s) x) r s
    · congr 2; /-> ⊢ (∑ i ∈ range (xlen j r s), …) = … -/ exact sum_lt fun i h => by simp [pp_spec hb (h.trans_le hn), h, y]
    --> ⊢ colR j j r s = colR (2 * j / 2) (min (2 * j) 1) r s
    · congr 1 <;> omega
  --> ⊢ (LP fun g => 1 / gsh g).f (sv (blk r s) (xlen j r s) y - Pee.mul (emb2 fun x1 x2 => Xt j x1 x2 r s)) (sv (blk r s) (xlen j r s) y - Pee.mul (emb2 fun x1 x2 => Xt j x1 x2 r s)) = colf 2 j r s
  · rw [LP_ap]; refine sum_lt fun g h => ?_
    --> g : ℕ;  h : g < NG  ⊢ (long)
    have k (X B : Mat) (co : Co (Pee.mul (emb2 X)) B) : IP (emb2 X) (sv (blk r s) (xlen j r s) y - Pee.mul (emb2 (Xt j · · r s))) =
        (∑ i ∈ range (xlen j r s), (y i * X (pp (blk r s) i) (pq (blk r s) i) - xv (xoff j r s + i) * B (pp (blk r s) i) (pq (blk r s) i)) : ℝ) := by
      rw [Wt.ip_sub_r, IP_mul, ← Wt.ip_conj, ← Wt.ip_conj Pee.R, ← IP_mul, Xt_sv hj c l, (co_emb2 _).sv hb hn, co.sv hb hn, sum_sub_distrib]
      --> ⊢ (starRingEnd ℂ) ↑(∑ i ∈ range (xlen j r s), …) - (starRingEnd ℂ) ↑(∑ i ∈ range (xlen j r s), …) = ↑(∑ x ∈ range (xlen j r s), y x * X (pp (blk r s) x) (pq (blk r s) x) - ∑ x ∈ range (xlen j r s), xv (xoff j r s + x) * B (pp (blk r s) x) (pq (blk r s) x))
      simp only [Complex.conj_ofReal, Complex.ofReal_sub]
    rw [sw_emb2, k _ _ (co_rX h), k _ (trn (rXm g)) fun p a q b => by rw [← sw_emb2, ← sw_mul, ← sw_tens, IP_sw]; /-> p : ℕ;  a : p < NN0;  q : ℕ;  b : q < NN0  ⊢ IP (mo q ⊠ mo p) (Pee.mul (emb2 (XG g))) = ↑(trn (rXm g) p q) -/ exact co_rX h q b p a]
    simp only [cx_self, Complex.norm_real, norm_eq_abs, sq_abs, abs_of_pos (one_div_pos.2 (gsh_pos h)), show ¬2 = 3 by omega, if_false]; split_ifs with e; /-> e : gbk g = blk r s  ⊢ (long) -/ · rfl
    --> e : ¬gbk g = blk r s
    --> ⊢ 1 / gsh g / 2 * ((∑ i ∈ range (xlen j r s), (y i * XG g (pp (blk r s) i) (pq (blk r s) i) - xv (xoff j r s + i) * rXm g (pp (blk r s) i) (pq (blk r s) i))) ^ 2 + (∑ i ∈ range (xlen j r s), (y i * trn (XG g) (pp (blk r s) i) (pq (blk r s) i) - xv (xoff j r s + i) * trn (rXm g) (pp (blk r s) i) (pq (blk r s) i))) ^ 2) = 0
    rw [sum_eq_zero, sum_eq_zero]; /-> ⊢ 1 / gsh g / 2 * (0 ^ 2 + 0 ^ 2) = 0 -/ · simp
    --> ⊢ ∀ x ∈ range (xlen j r s), y x * trn (XG g) (pp (blk r s) x) (pq (blk r s) x) - xv (xoff j r s + x) * trn (rXm g) (pp (blk r s) x) (pq (blk r s) x) = 0
    all_goals intro i a; have := (pp_spec hb ((mem_range.1 a).trans_le hn)).2.2.1; simp only [trn, XG, rXm]; rw [if_neg (by omega), if_neg (by omega)]; simp
  --> ⊢ NN.f (ycol 0 r s) (emb2 fun x1 x2 => Xt j x1 x2 r s) = colf 3 j r s
  · rw [ycol, PF.sub_l, Pot.N_mul, ← colR_eq two_pos hj c l, (NN).symm, Xt_sv hj c l, W1.pf_of ((co_emb2 _).sv hb hn _)]
    --> ⊢ ∑ i ∈ range (xlen j r s), xv (xoff j r s + i) * yt 0 (pp (blk r s) i) (pq (blk r s) i) r s - colR 0 j r s = colf 3 j r s
    simp [colf, colRt, l, Nat.div_eq_of_lt hj, show min j 1 = j by omega]
end QC
end

open MeasureTheory
noncomputable section
open Finset ComplexConjugate
set_option autoImplicit false
namespace QC
open Numerics Real
def zW (j : ℕ) := ∑ a ∈ range 6, wf a 0 ⊠ SS2 j a
def spp (j : ℕ) := ∑ a ∈ range 6, SS2 j a ⊠ wf a 0
def xr (a : ℕ) : D X4 →ₗ[ℝ] D X4 := cx a 0 • px + cx a 1 • pt ∘ₗ px
lemma xr_eq (a f) : xr a f = cx a 0 • px f + cx a 1 • pt (px f) := rfl
def yA (j : ℕ) := ∑ a ∈ range 6, xr a (wf a 0 ⊠ SS2 j a)
def yB (j : ℕ) := ∑ a ∈ range 6, xr a (SS2 j a ⊠ wf a 0)
def WT (j : ℕ) := YY (zW j)
lemma yB_eq (j) : yB j = pt (pu (yA j)) := by
  simp only [yA, yB, map_sum, xr_eq, map_add, map_smul, px_mir (SS2 _ _), pu_pt]
lemma spp_eq (j) : spp j = pw (zW j) := by simp only [spp, zW, map_sum, pw_tens]
lemma xr_le (a) {f} {c : ℝ} (h : V4.n (px f) ≤ c) : V4.n (xr a f) ≤ (|cx a 0| + |cx a 1|) * c := by
  rw [xr_eq, add_mul]; /-> ⊢ V4.n (cx a 0 • px f + cx a 1 • pt (px f)) ≤ |cx a 0| * c + |cx a 1| * c -/ exact PF.n_add _ (PF.n_smul_le _ _ h) (PF.n_smul_le _ _ ((V4_n_t _).trans_le h))
def Ps (s : ℕ) : D X4 →ₗ[ℝ] D X4 := pw ∘ₗ pt ∘ₗ ONB.R1 (mo s) (mo s) ∘ₗ pt ∘ₗ pw
lemma Ps_ap (s f z c d) : Ps s f (z, (c, d)) = mo s d * ∫ t, conj (mo s t) * f (z, (c, t)) := by
  simp only [Ps, LinearMap.comp_apply, pw_ap, pt_ap, ONB.R1_ap]
lemma Ps_tens (s) (A B : D X2) : Ps s (A ⊠ B) = A ⊠ (ctr2 (mo s) B ⊠ mo s) := ext4 fun a b c d => by
  --> ⊢ ((Ps s) (A ⊠ B)).f ((a, b), c, d) = (A ⊠ ((ctr2 (mo s)) B ⊠ mo s)).f ((a, b), c, d)
  simp only [Ps_ap, tens_ap, ctr2_ap, mul_left_comm _ (A _), integral_const_mul]; /-> ⊢ A.f (a, b) * ((mo s).f d * ∫ (a : Space), (starRingEnd ℂ) ((mo s).f a) * B.f (c, a)) = A.f (a, b) * ((∫ (y : Space), (starRingEnd ℂ) ((mo s).f y) * B.f (c, y)) * (mo s).f d) -/ ring
lemma Ps_xr (s a) (A B : D X2) : Ps s (xr a (A ⊠ B)) = xr a (A ⊠ (ctr2 (mo s) B ⊠ mo s)) := by
  have t (f) : Ps s (pt f) = pt (Ps s f) := ext4 fun a b c d => by simp only [Ps_ap, pt_ap]
  have x : Ps s (px (A ⊠ B)) = px (A ⊠ (ctr2 (mo s) B ⊠ mo s)) := ext4 fun a b c d => by
    --> a b c d : Space
    --> ⊢ ((Ps s) (px (A ⊠ B))).f ((a, b), c, d) = (px (A ⊠ ((ctr2 (mo s)) B ⊠ mo s))).f ((a, b), c, d)
    simp only [Ps_ap, px_ap, tens_ap, ctr2_ap, mul_left_comm _ (A _), integral_const_mul]; /-> ⊢ A.f (a, c) * ((mo s).f d * ∫ (a : Space), (starRingEnd ℂ) ((mo s).f a) * B.f (b, a)) = A.f (a, c) * ((∫ (y : Space), (starRingEnd ℂ) ((mo s).f y) * B.f (b, y)) * (mo s).f d) -/ ring
  simp only [xr_eq, map_add, map_smul, t, x]
set_option synthInstance.maxSize 2000 in
lemma Ps_sa (s f g) : V4 (Ps s f) g = V4 f (Ps s g) := by
  let L : ((X2 × Space) × Space) ≃L[ℝ] X4 := ContinuousLinearEquiv.prodAssoc ℝ X2 Space Space
  have k (f g) : V4 (Ps s f) g = Pee.W.fst.pf (ctr2 (mo s) (pull L f)) (ctr2 (mo s) (pull L g)) := by
    rw [← Wt.pf_ctr2, show ctr2 (mo s) (pull L f) ⊠ mo s = pull L (Ps s f) from D.ext fun x => by
      --> x : (X2 × Space) × Space  ⊢ ((ctr2 (mo s)) ((pull L) f) ⊠ mo s).f x = ((pull L) ((Ps s) f)).f x
      rw [tens_ap, ctr2_ap, mul_comm]; /-> ⊢ (mo s).f x.2 * ∫ (y : Space), (starRingEnd ℂ) ((mo s).f y) * ((pull L) f).f (x.1, y) = ((pull L) ((Ps s) f)).f x -/ exact (Ps_ap s f x.1.1 x.1.2 x.2).symm]
    --> ⊢ V4.f ((Ps s) f) g = Pee.W.fst.fst.pf.f ((pull L) ((Ps s) f)) ((pull L) g)
    exact congrArg Complex.re (Wt.ip_pull P4.W Pee.W.fst.fst L volume_preserving_prodAssoc (fun _ => rfl) _ _).symm
  rw [V4.symm f, k, k, PF.symm]
lemma ctr_px (a b : D Space) (A B : D X2) : ctr (a ⊠ b) (px (A ⊠ B)) = ctr a A ⊠ ctr b B :=
  D.ext fun y => IP_tens a (sl A y.1) b (sl B y.2)
lemma PF.abs_sum {V : Type*} [AddCommGroup V] [Module ℝ V] (B : ℕ → PF V) (s : Finset ℕ) (x y : ℕ → V) :
    |∑ i ∈ s, B i (x i) (y i)| ≤ √(∑ i ∈ s, B i (x i) (x i)) * √(∑ i ∈ s, B i (y i) (y i)) :=
  (PF.sum s fun i => (B i).comp (LinearMap.proj (R := ℝ) (φ := fun _ : ℕ => V) i)).cs x y
lemma abs_sum_lt {n : ℕ} {f g : ℕ → ℝ} (h : ∀ i < n, |f i| ≤ g i) : |∑ i ∈ range n, f i| ≤ ∑ i ∈ range n, g i :=
  (abs_sum_le_sum_abs _ _).trans (sum_lt_le h)
lemma abs_add_of {a b c d : ℝ} (h : |a| ≤ c) (k : |b| ≤ d) : |a + b| ≤ c + d := (abs_add_le _ _).trans (add_le_add h k)
lemma abs_sub_of {a b c d : ℝ} (h : |a| ≤ c) (k : |b| ≤ d) : |a - b| ≤ c + d := (abs_sub _ _).trans (add_le_add h k)
lemma abs_mul_of {a c : ℝ} (k : ℝ) (h : |a| ≤ c) (p : 0 ≤ k := by positivity) : |k * a| ≤ k * c := by rw [abs_mul, abs_of_nonneg p]; gcongr
lemma abs_of {a b c d : ℝ} (h : |a| ≤ c) (e : b = a) (k : c ≤ d) : |b| ≤ d := e ▸ h.trans k
lemma n_sg (a) {V : Type*} [AddCommGroup V] [Module ℝ V] (B : PF V) (f) : B.n (sg a • f) = B.n f := by
  rw [PF.n_smul]; /-> ⊢ |sg a| * B.n f = B.n f -/ rcases sg_cases a with e | e <;> simp [e]

variable [F2 : Fact Facts2] [F4 : Fact Facts4] [F5 : Fact Facts5] [F7 : Fact Facts7] [F8 : Fact Facts8] {j a s : ℕ}
lemma w_sw (h : a < 6) : sw (wf a 0) = sg a • wf a 0 := wf_sw h (by simp) (by simp)
lemma w_co (h : a < 6) : Co (wf a 0) 0 := wf_co h (by simp) (by simp)
lemma w_n (h : a < 6) : (NN).n (wf a 0) = wn a 0 := wf_n h (by simp) (by simp)
lemma w_ctr (h : a < 6) (k : s < NN0) : (NN).n (ctr (mo s) (wf a 0)) ≤ √(Rd a s) := sqrt_le_sqrt (Rd_le h k)
lemma w_ctr2 (h : a < 6) (k : s < NN0) : (NN).n (ctr2 (mo s) (wf a 0)) ≤ √(Rd a s) := by rw [ctr2_eq, w_sw h, map_smul, n_sg]; /-> ⊢ NN.n ((ctr (mo s)) (wf a 0)) ≤ √(Rd a s) -/ exact w_ctr h k
lemma mo_n (k : s < NN0) : (NN).n (mo s) = 1 := by simp [PF.n, W1.pf_of (mo_on k k)]
lemma SS2_ip (j k a b) : IP (SS2 j a) (SS2 k b) = sS j k a b := (co_emb2 _).ip _
lemma SS2_n (j a) : (NN).n (SS2 j a) = sN j a := congrArg (√·) (NN_emb2 _ _)
lemma SS2_sm (j a) : SS2 j a ∈ Sm _ := sm_emb2 _
lemma WT_eq (j) : WT j = (1 / 6 : ℝ) • (zW j + spp j + (yA j + yB j)) := by
  simp only [WT, zW, spp, yA, yB, map_sum, ← sum_add_distrib, smul_sum]; refine sum_lt fun a h => ?_
  --> a : ℕ;  h : a < 6
  --> ⊢ YY (wf a 0 ⊠ SS2 j a) = (1 / 6) • (wf a 0 ⊠ SS2 j a + SS2 j a ⊠ wf a 0 + ((xr a) (wf a 0 ⊠ SS2 j a) + (xr a) (SS2 j a ⊠ wf a 0)))
  simp only [YY_tens (w_sw h) (SS2_sw j a), xr_eq, map_add]; /-> ⊢ (1 / 6) • (wf a 0 ⊠ SS2 j a + SS2 j a ⊠ wf a 0 + cx a 0 • (px (wf a 0 ⊠ SS2 j a) + px (SS2 j a ⊠ wf a 0)) + cx a 1 • (pt (px (wf a 0 ⊠ SS2 j a)) + pt (px (SS2 j a ⊠ wf a 0)))) = (1 / 6) • (wf a 0 ⊠ SS2 j a + SS2 j a ⊠ wf a 0 + (cx a 0 • px (wf a 0 ⊠ SS2 j a) + cx a 1 • pt (px (wf a 0 ⊠ SS2 j a)) + (cx a 0 • px (SS2 j a ⊠ wf a 0) + cx a 1 • pt (px (SS2 j a ⊠ wf a 0))))) -/ module
lemma zW_sm (j) : zW j ∈ Sm _ := sum_mem fun _ h => (sm_tens (wf_sm (mem_range.1 h) 0) (SS2_sm ..)).1
lemma zW_mir (j) : pt (pu (zW j)) = zW j := by simp only [zW, map_sum]; /-> ⊢ ∑ x ∈ range 6, pt (pu (wf x 0 ⊠ SS2 j x)) = ∑ a ∈ range 6, wf a 0 ⊠ SS2 j a -/ exact sum_lt fun a h => mir_tens (w_sw h) (SS2_sw j a)
lemma yA_perp (j t) : NN (yA j + yB j) (emb4 t) = 0 := by
  simp only [yA, yB, ← sum_add_distrib, PF.sum_l]; refine sum_eq_zero fun a h => ?_
  --> a : ℕ;  h : a ∈ range 6  ⊢ NN.f ((xr a) (wf a 0 ⊠ SS2 j a) + (xr a) (SS2 j a ⊠ wf a 0)) (emb4 t) = 0
  simp [xr_eq, inv_NN.adj, pt_emb4, px_emb4, (w_co (mem_range.1 h)).perp, (w_co (mem_range.1 h)).perp']
lemma WT_perp (j t) : NN (WT j) (emb4 t) = 0 := by
  have k (t) : NN (zW j) (emb4 t) = 0 := by rw [zW, PF.sum_l]; /-> ⊢ ∑ i ∈ range 6, NN.f (wf i 0 ⊠ SS2 j i) (emb4 t) = 0 -/ exact sum_eq_zero fun a h => (w_co (mem_range.1 h)).perp ..
  rw [WT_eq, PF.smul_l, PF.add_l, yA_perp]; /-> ⊢ 1 / 6 * (NN.f (zW j + spp j) (emb4 t) + 0) = 0 -/ simp [spp_eq, inv_NN.adj, pw_emb4, k]
lemma Ps_Ps {t} (h : s < NN0) (k : t < NN0) (f) : Ps s (Ps t f) = dl s t • Ps t f := ext4 fun a b c d => by
  --> ⊢ ((Ps s) ((Ps t) f)).f ((a, b), c, d) = (dl s t • (Ps t) f).f ((a, b), c, d)
  simp only [D.smul_ap, Ps_ap, ← mul_assoc (conj _), integral_mul_const]; rw [← IP_eq, mo_on h k]; /-> ⊢ (mo s).f d * (↑(dl s t) * ∫ (t_1 : Space), (starRingEnd ℂ) ((mo t).f t_1) * f.f ((a, b), c, t_1)) = ↑(dl s t) * ((mo t).f d * ∫ (t_1 : Space), (starRingEnd ℂ) ((mo t).f t_1) * f.f ((a, b), c, t_1)) -/ by_cases e : s = t <;> simp [dl, e]
lemma Ps_V (h : s < NN0) (f g) : V4 (Ps s f) g = V4 (Ps s f) (Ps s g) := by rw [← Ps_sa _ _ g, Ps_Ps h h, dl_self, one_smul]
lemma Ps_bessel (g) : ∑ s ∈ 𝓜, V4 (Ps s g) (Ps s g) ≤ V4 g g := by
  have := V4.pos (g - ∑ s ∈ 𝓜, Ps s g)
  --> this : 0 ≤ V4.f (g - ∑ s ∈ 𝓜, (Ps s) g) (g - ∑ s ∈ 𝓜, (Ps s) g)
  rw [PF.sub_l, PF.sum_l, sum_eq_zero (f := fun s => V4 _ _), V4.symm, PF.sub_l, PF.sum_l, sum_lt fun s h => Ps_V h g g] at this; /-> this : 0 ≤ V4.f g g - ∑ i ∈ 𝓜, V4.f ((Ps i) g) ((Ps i) g) - 0 -/ · linarith
  --> this : 0 ≤ V4.f g (g - ∑ s ∈ 𝓜, (Ps s) g) - ∑ i ∈ 𝓜, V4.f ((Ps i) g) (g - ∑ s ∈ 𝓜, (Ps s) g)
  --> ⊢ ∀ x ∈ 𝓜, V4.f ((Ps x) g) (g - ∑ s ∈ 𝓜, (Ps s) g) = 0
  intro s h; rw [mem_range] at h; rw [Ps_sa, map_sub, map_sum, sum_lt fun t k => Ps_Ps h k g]; /-> s : ℕ;  h : s < NN0  ⊢ V4.f g ((Ps s) g - ∑ i ∈ 𝓜, dl s i • (Ps i) g) = 0 -/ simp [dl, h]
lemma ctr2_emb2 (h : s < NN0) (B) : ctr2 (mo s) (emb2 B) = ∑ p ∈ 𝓜, B p s • mo p := by
  simp only [emb2_eq, map_sum, map_smul, ctr2_tens]; refine sum_lt fun p _ => ?_
  --> p : ℕ;  x✝ : p < NN0  ⊢ ∑ x ∈ 𝓜, B p x • (cmul (IP (mo s) (mo x))) (mo p) = B p s • mo p
  rw [sum_lt fun q k => by rw [mo_on h k, cmul_real]]; /-> ⊢ ∑ i ∈ 𝓜, B p i • dl s i • mo p = B p s • mo p -/ simp [dl, h]
lemma yA_Ps (h : s < NN0) (j) : V4.n (Ps s (yA j)) ≤ eA1 j s := by
  rw [yA, map_sum]; refine PF.n_sum _ fun a ha => ?_; rw [mem_range] at ha
  --> a : ℕ;  ha : a < 6
  --> ⊢ V4.n ((Ps s) ((xr a) (wf a 0 ⊠ SS2 j a))) ≤ (|cx a 0| + |cx a 1|) * (∑ o ∈ range 2, |St j a o s| * jw a o + wn a 0 * √((∑ p ∈ 𝓜, (fun a p => if p < 2 then 0 else St j a p s) a p * ∑ q ∈ 𝓜, (fun a p => if p < 2 then 0 else St j a p s) a q * om 1 p q) / 4 + 2 * ∑ p ∈ 𝓜, (fun a p => if p < 2 then 0 else St j a p s) a p * (fun a p => if p < 2 then 0 else St j a p s) a p))
  rw [Ps_xr]; apply xr_le
  --> ⊢ V4.n (px (wf a 0 ⊠ ((ctr2 (mo s)) (SS2 j a) ⊠ mo s))) ≤ … + …
  have m := three_le
  --> m : 3 ≤ NN0
  have n : IP (mo s) (mo s) = (1 : ℝ) := by rw [mo_on h h, dl_self]
  rw [SS2, ctr2_emb2 h, show ∑ p ∈ 𝓜, St j a p s • mo p = ∑ p ∈ range 2, St j a p s • mo p + ∑ p ∈ 𝓜, (if p < 2 then 0 else St j a p s) • mo p by
    rw [← sub_eq_iff_eq_add, ← sum_sub_distrib, sum_cut (k := 2) (by omega) fun i _ e => by rw [if_neg e, sub_self]]
    --> ⊢ ∑ i ∈ range 2, (St j a i s • mo i - (if i < 2 then 0 else St j a i s) • mo i) = ∑ p ∈ range 2, St j a p s • mo p
    exact sum_lt fun i e => by rw [if_pos e, zero_smul, sub_zero], add_tens, tens_add, map_add]
  --> ⊢ V4.n (px (wf a 0 ⊠ ((∑ p ∈ range 2, St j a p s • mo p) ⊠ mo s)) + px (wf a 0 ⊠ ((∑ p ∈ 𝓜, (if p < 2 then 0 else St j a p s) • mo p) ⊠ mo s))) ≤ …
  refine PF.n_add _ ?_ ?_
  --> ⊢ V4.n (px (wf a 0 ⊠ ((∑ p ∈ range 2, St j a p s • mo p) ⊠ mo s))) ≤ ∑ o ∈ range 2, |St j a o s| * jw a o
  · simp only [sum_tens, smul_tens, tens_sum, tens_smul, map_sum, map_smul]
    --> ⊢ V4.n (∑ x ∈ range 2, St j a x s • px (wf a 0 ⊠ (mo x ⊠ mo s))) ≤ ∑ o ∈ range 2, |St j a o s| * jw a o
    exact PF.n_sum _ fun o k => PF.n_smul_le _ _ (jw_le ha (mem_range.1 k) (mo_sm h) n)
  --> ⊢ V4.n (px …) ≤ …
  · have sm : ∑ p ∈ 𝓜, (if p < 2 then 0 else St j a p s) • mo p ∈ Sm _ := sum_mem fun p k => Submodule.smul_mem _ _ (mo_sm (mem_range.1 k))
    --> sm : ∑ p ∈ 𝓜, (if p < 2 then 0 else St j a p s) • mo p ∈ Sm Space
    rw [px_mir, V4_n_t, V4_n_u]; refine (cross_kato (sm_tens sm (mo_sm h)).1 _).trans_eq ?_
    --> ⊢ √(Ta.f … ((∑ p ∈ 𝓜, (if p < 2 then 0 else St j a p s) • mo p) ⊠ mo s) / 4 + 2 * NN.f ((∑ p ∈ 𝓜, (if p < 2 then 0 else St j a p s) • mo p) ⊠ mo s) ((∑ p ∈ 𝓜, (if p < 2 then 0 else St j a p s) • mo p) ⊠ mo s)) * NN.n (wf a 0) = …
    rw [w_n ha, mul_comm, Ta, kin_tens (fun x => x) sm sm (mo_sm h) (mo_sm h) n, ← T1, ← W1_fst (F := Space), Wt.pf_tens _ _ _ n, mul_one, mul_one]
    --> ⊢ wn a 0 * √(T1.f … … / 4 + 2 * NN.f … …) = …
    simp only [PF.sum_l, PF.smul_l]; simp only [PF.sum_r, PF.smul_r]; congr 4 <;> refine sum_lt fun p x => congrArg _ ?_
    --> p : ℕ;  x : p < NN0
    --> ⊢ ∑ x ∈ 𝓜, (if x < 2 then 0 else St j a x s) * T1.f (mo p) (mo x) = ∑ x ∈ 𝓜, (if x < 2 then 0 else St j a x s) * om 1 p x
    · exact sum_lt fun q y => by rw [T1_mo x y]
    --> p : ℕ;  x : p < NN0
    --> ⊢ ∑ x ∈ 𝓜, (if x < 2 then 0 else St j a x s) * NN.f (mo p) (mo x) = if p < 2 then 0 else St j a p s
    · rw [sum_lt fun q y => by rw [W1.pf_of (mo_on x y)]]; /-> ⊢ ∑ i ∈ 𝓜, (if i < 2 then 0 else St j a i s) * dl p i = if p < 2 then 0 else St j a p s -/ exact sum_dl' x _
lemma yB_Ps (h : s < NN0) (j) : V4.n (Ps s (yB j)) ≤ ∑ a ∈ range 6, (|cx a 0| + |cx a 1|) * (√(sT j a / 4 + 2 * sS j j a a) * √(Rd a s)) := by
  rw [yB, map_sum]; refine PF.n_sum _ fun a ha => ?_
  --> a : ℕ;  ha : a ∈ range 6  ⊢ V4.n ((Ps s) ((xr a) (SS2 j a ⊠ wf a 0))) ≤ …
  rw [Ps_xr]; refine xr_le a ((cross_kato (SS2_sm j a) _).trans ?_)
  --> ⊢ √(Ta.f (SS2 j a) (SS2 j a) / 4 + 2 * NN.f (SS2 j a) (SS2 j a)) * NN.n ((ctr2 (mo s)) (wf a 0) ⊠ mo s) ≤ √(sT j a / 4 + 2 * sS j j a a) * √(Rd a s)
  rw [NN_n_tens, mo_n h, mul_one, SS2, Ta_emb2, NN_emb2]; /-> ⊢ √(dot (St j a) (mm (om 1) (St j a)) / 4 + 2 * dot (St j a) (St j a)) * NN.n ((ctr2 (mo s)) (wf a 0)) ≤ … -/ exact mul_le_mul_of_nonneg_left (w_ctr2 (mem_range.1 ha) h) (sqrt_nonneg _)
lemma inP {f} (e : f = ∑ s ∈ 𝓜, Ps s f) {c : ℕ → ℝ} (h : ∀ s < NN0, V4 (Ps s f) (Ps s f) ≤ c s) (j) :
    V4.n f ≤ √(∑ s ∈ 𝓜, if 0 * NO ≤ s then c s else 0) ∧
      |V4 f (yB j)| ≤ √(∑ s ∈ 𝓜, if 0 * NO ≤ s then c s else 0) * eB j + √(∑ s ∈ 𝓜, if 1 * NO ≤ s then c s else 0) * V4.n (yB j) := by
  have k (g) : V4 f g = ∑ s ∈ 𝓜, V4 (Ps s f) (Ps s g) := by nth_rw 1 [e]; rw [PF.sum_l]; /-> ⊢ ∑ i ∈ 𝓜, V4.f ((Ps i) f) g = ∑ s ∈ 𝓜, V4.f ((Ps s) f) ((Ps s) g) -/ exact sum_lt fun s h => Ps_V h f g
  simp only [zero_mul, Nat.zero_le, if_true, one_mul, ← sum_filter]
  --> ⊢ V4.n f ≤ √(∑ x ∈ 𝓜, c x) ∧ |V4.f f (yB j)| ≤ √(∑ x ∈ 𝓜, c x) * eB j + √(∑ x ∈ 𝓜 with NO ≤ x, c x) * V4.n (yB j)
  refine ⟨sqrt_le_sqrt ((k f).trans_le (sum_lt_le h)), ?_⟩
  --> ⊢ |V4.f f (yB j)| ≤ √(∑ x ∈ 𝓜, c x) * eB j + √(∑ x ∈ 𝓜 with NO ≤ x, c x) * V4.n (yB j)
  rw [k, ← sum_filter_not_add_sum_filter _ (NO ≤ ·)]
  --> ⊢ |∑ x ∈ 𝓜 with ¬NO ≤ x, V4.f ((Ps x) f) ((Ps x) (yB j)) + ∑ x ∈ 𝓜 with NO ≤ x, V4.f ((Ps x) f) ((Ps x) (yB j))| ≤ …
  have sub (p : ℕ → Prop) [DecidablePred p] (f) : ∑ s ∈ 𝓜 with p s, V4 (Ps s f) (Ps s f) ≤ ∑ s ∈ 𝓜, V4 (Ps s f) (Ps s f) :=
    sum_le_sum_of_subset_of_nonneg (filter_subset _ _) fun _ _ _ => PF.pos _ _
  apply abs_add_of <;> refine (PF.abs_sum (fun _ => V4) _ _ _).trans (mul_le_mul (sqrt_le_sqrt ?_) (sqrt_le_sqrt ?_) (sqrt_nonneg _) (sqrt_nonneg _))
  --> ⊢ ∑ i ∈ 𝓜 with ¬NO ≤ i, V4.f ((Ps i) f) ((Ps i) f) ≤ ∑ x ∈ 𝓜, c x
  · exact (sub _ f).trans (sum_lt_le h)
  --> ⊢ ∑ i ∈ 𝓜 with ¬NO ≤ i, V4.f ((Ps i) (yB j)) ((Ps i) (yB j)) ≤ ∑ s ∈ range NO, (∑ a ∈ range 6, (|cx a 0| + |cx a 1|) * (√(sT j a / 4 + 2 * sS j j a a) * √(Rd a s))) ^ 2
  · have := F8.out.1.1
    --> this : NO ≤ NN0
    rw [show {s ∈ 𝓜 | ¬NO ≤ s} = range NO by ext; simp; omega]; /-> ⊢ ∑ i ∈ range NO, … ≤ … -/ exact sum_lt_le fun s x => PF.le_sq _ (yB_Ps (by omega) j)
  --> ⊢ ∑ i ∈ 𝓜 with NO ≤ i, V4.f ((Ps i) f) ((Ps i) f) ≤ ∑ x ∈ 𝓜 with NO ≤ x, c x
  · exact sum_le_sum fun s x => h s (mem_range.1 (mem_filter.1 x).1)
  --> ⊢ ∑ i ∈ 𝓜 with NO ≤ i, V4.f ((Ps i) (yB j)) ((Ps i) (yB j)) ≤ V4.f (yB j) (yB j)
  · exact (sub _ _).trans (Ps_bessel _)
lemma yA_le (j) : V4.n (yA j) ≤ eA 0 j ∧ |V4 (yA j) (yB j)| ≤ eA 0 j * eB j + eA 1 j * V4.n (yB j) := by
  refine inP ?_ (fun s h => PF.le_sq _ (yA_Ps h j)) j
  --> ⊢ yA j = ∑ s ∈ 𝓜, (Ps s) (yA j)
  simp only [yA, map_sum, Ps_xr]; rw [sum_comm]; refine sum_lt fun a _ => ?_
  --> a : ℕ;  x✝ : a < 6
  --> ⊢ (xr a) (wf a 0 ⊠ SS2 j a) = ∑ x ∈ 𝓜, (xr a) (wf a 0 ⊠ ((ctr2 (mo x)) (SS2 j a) ⊠ mo x))
  rw [← map_sum, ← tens_sum, sum_lt fun s h => by rw [SS2, ctr2_emb2 h], SS2, emb2_eq, sum_comm]; /-> ⊢ (xr a) (wf a 0 ⊠ ∑ y ∈ 𝓜, ∑ x ∈ 𝓜, St j a x y • mo x ⊠ mo y) = (xr a) (wf a 0 ⊠ ∑ i ∈ 𝓜, (∑ p ∈ 𝓜, St j a p i • mo p) ⊠ mo i) -/ simp only [sum_tens, smul_tens]
lemma yB_le (j) : V4.n (yB j) ≤ eA 0 j := by rw [yB_eq, V4_n_t, V4_n_u]; /-> ⊢ V4.n (yA j) ≤ eA 0 j -/ exact (yA_le j).1
lemma yV_le (hj : j < 2) : V4.n (yT j + (yA j + yB j)) ≤ eV0 j := by
  have k (F : ℕ → ℕ → D X2) (h : ∀ r < NN0, ∀ s < NN0, Pee.W.pf.n (F r s) ≤ √(colt (max r s) 0 j (min r s)) + √(colt (max r s) 1 j (min r s))) {f}
      (e : f = ∑ r ∈ 𝓜, ∑ s ∈ 𝓜, F r s ⊠ (mo r ⊠ mo s)) : V4.n f ≤ eT 0 j ∧ |V4 f (yB j)| ≤ eT 0 j * eB j + eT 1 j * V4.n (yB j) := by
    have p (s) (x : s < NN0) : Ps s f = ∑ r ∈ 𝓜, F r s ⊠ (mo r ⊠ mo s) := by
      simp only [e, map_sum, Ps_tens, ctr2_tens]; refine sum_lt fun r _ => ?_
      --> r : ℕ;  x✝ : r < NN0
      --> ⊢ ∑ x ∈ 𝓜, F r x ⊠ ((cmul (IP (mo s) (mo x))) (mo r) ⊠ mo s) = F r s ⊠ (mo r ⊠ mo s)
      rw [sum_lt fun t y => by rw [mo_on x y, cmul_real, smul_tens, tens_smul]]; /-> ⊢ ∑ i ∈ 𝓜, dl s i • F r i ⊠ (mo r ⊠ mo s) = F r s ⊠ (mo r ⊠ mo s) -/ simp [dl, x]
    refine inP (by rw [sum_lt p, e, sum_comm]) (fun s x => ?_) j
    --> s : ℕ;  x : s < NN0
    --> ⊢ V4.f ((Ps s) f) ((Ps s) f) ≤ ∑ r ∈ 𝓜, (√(colt (max r s) 0 j (min r s)) + √(colt (max r s) 1 j (min r s))) ^ 2
    rw [p s x, PF.sum_sum]; refine sum_lt_le fun r y => le_of_eq_of_le ?_ (PF.le_sq _ (h r y s x))
    --> r : ℕ;  y : r < NN0
    --> ⊢ ∑ j ∈ 𝓜, V4.f (F r s ⊠ (mo r ⊠ mo s)) (F j s ⊠ (mo j ⊠ mo s)) = Pee.W.pf.f (F r s) (F r s)
    rw [sum_lt fun t z => V4_tens _ _ (mo2_on y x z x)]; /-> ⊢ ∑ i ∈ 𝓜, Pee.W.pf.f (F r s) (F i s) * (dl r i * dl s s) = Pee.W.pf.f (F r s) (F r s) -/ simp [dl, y]
  obtain ⟨a1, a2⟩ := k _ (fun r x s y => (ycol_le hj x y).1) (yT_col j)
  --> a1 : V4.n (yT j) ≤ eT 0 j;  a2 : |V4.f (yT j) (yB j)| ≤ eT 0 j * eB j + eT 1 j * V4.n (yB j)
  obtain ⟨-, a3⟩ := k (fun r s => sw (ycol j s r)) (fun r x s y => by
    --> r : ℕ;  x : r < NN0;  s : ℕ;  y : s < NN0
    --> ⊢ Pee.W.pf.n (sw (ycol j s r)) ≤ √(colt (max r s) 0 j (min r s)) + √(colt (max r s) 1 j (min r s))
    rw [max_comm, min_comm]; exact le_of_eq_of_le (congrArg (fun z : ℂ => √z.re) (Pee_sw 0 _ _)) (ycol_le hj y x).1) (f := pt (pu (yT j)))
    (by rw [yT_col, sum_comm]; /-> ⊢ pt (pu (∑ y ∈ 𝓜, ∑ x ∈ 𝓜, ycol j x y ⊠ (mo x ⊠ mo y))) = ∑ r ∈ 𝓜, ∑ s ∈ 𝓜, sw (ycol j s r) ⊠ (mo r ⊠ mo s) -/ simp only [map_sum, pu_tens, pt_tens, sw_tens])
  --> a3 : |V4.f (pt (pu (yT j))) (yB j)| ≤ eT 0 j * eB j + eT 1 j * V4.n (yB j)
  nth_rw 1 [yB_eq] at a3; rw [V4_t, V4_u] at a3
  --> a3 : |V4.f (yT j) (yA j)| ≤ eT 0 j * eB j + eT 1 j * V4.n (yB j)
  obtain ⟨a4, a5⟩ := yA_le j
  --> a4 : V4.n (yA j) ≤ eA 0 j;  a5 : |V4.f (yA j) (yB j)| ≤ eA 0 j * eB j + eA 1 j * V4.n (yB j)
  have b := yB_le j
  --> b : V4.n (yB j) ≤ eA 0 j
  refine sqrt_le_sqrt ?_
  --> ⊢ V4.f (yT j + (yA j + yB j)) (yT j + (yA j + yB j)) ≤ eT 0 j ^ 2 + 2 * eA 0 j ^ 2 + 2 * eA 0 j * (eB j + eA 1 j) + 4 * (eT 0 j * eB j + eT 1 j * eA 0 j)
  simp only [PF.add_l, PF.add_r, V4.symm (yB j) (yA j), V4.symm (yA j) (yT j), V4.symm (yB j) (yT j)]
  --> ⊢ V4.f (yT j) (yT j) + (V4.f (yT j) (yA j) + V4.f (yT j) (yB j)) + (V4.f (yT j) (yA j) + (V4.f (yA j) (yA j) + V4.f (yA j) (yB j)) + (V4.f (yT j) (yB j) + (V4.f (yA j) (yB j) + V4.f (yB j) (yB j)))) ≤ …
  linarith [V4.le_sq a1, V4.le_sq a4, V4.le_sq b, le_of_abs_le a2, le_of_abs_le a3, le_of_abs_le a5,
    mul_le_mul_of_nonneg_left b (show 0 ≤ eT 1 j from sqrt_nonneg _), mul_le_mul_of_nonneg_left b (show 0 ≤ eA 1 j from sqrt_nonneg _)]
lemma ctr_cross (F S : Mat) (w : D X2) : ctr (emb2 F) (px (w ⊠ emb2 S)) = ∑ s ∈ 𝓜, ctr (∑ p ∈ 𝓜, mm F S p s • mo p) w ⊠ mo s := by
  simp only [emb2_eq F, ctr_sum, ctr_smul, ctr_px, sum_tens, smul_tens]; nth_rw 2 [sum_comm]; refine sum_lt fun p _ => ?_
  --> p : ℕ;  x✝ : p < NN0
  --> ⊢ ∑ x ∈ 𝓜, F p x • (ctr (mo p)) w ⊠ (ctr (mo x)) (emb2 S) = ∑ x ∈ 𝓜, mm F S p x • (ctr (mo p)) w ⊠ mo x
  simp only [mm, sum_smul]; rw [sum_comm]; refine sum_lt fun q h => ?_
  --> q : ℕ;  h : q < NN0
  --> ⊢ F p q • (ctr (mo p)) w ⊠ (ctr (mo q)) (emb2 S) = ∑ x ∈ 𝓜, (F p q * S q x) • (ctr (mo p)) w ⊠ mo x
  rw [← sw_sw (emb2 S), ← ctr2_eq, sw_emb2, ctr2_emb2 h]; /-> ⊢ F p q • (ctr (mo p)) w ⊠ ∑ p ∈ 𝓜, trn S p q • mo p = ∑ x ∈ 𝓜, (F p q * S q x) • (ctr (mo p)) w ⊠ mo x -/ simp only [tens_sum, tens_smul, smul_sum, mul_smul, trn]
lemma NN_right (f : ℕ → D Space) : NN (∑ s ∈ 𝓜, f s ⊠ mo s) (∑ s ∈ 𝓜, f s ⊠ mo s) = ∑ s ∈ 𝓜, NN (f s) (f s) := by
  rw [PF.sum_sum]; /-> ⊢ ∑ i ∈ 𝓜, ∑ j ∈ 𝓜, NN.f (f i ⊠ mo i) (f j ⊠ mo j) = ∑ s ∈ 𝓜, NN.f (f s) (f s) -/ refine sum_lt fun s x => (sum_lt fun t y => W1.pf_tens _ _ (mo_on x y)).trans (sum_dl' x _)
lemma tau_le (ha : a < 6) (h : s < NN0) (k i j) :
    NN (ctr (∑ p ∈ 𝓜, mm (FF k i a) (St j a) p s • mo p) (wf a 0)) (ctr (∑ p ∈ 𝓜, mm (FF k i a) (St j a) p s • mo p) (wf a 0)) ≤ tau k i j a s := by
  unfold tau; dsimp only
  have z (p q) (e : lab p + lab q ≠ if k < 2 then gbk i else 64) : FF k i a p q = 0 := by
    unfold FF; split_ifs at e ⊢; /-> h✝ : k < 2;  e : lab p + lab q ≠ gbk i  ⊢ cx a k * XG i p q + cx a (1 - k) * XG i q p = 0 -/ exacts [by simp [XG, e, add_comm (lab q)], St_sup e .., by simp [bS, St_sup e]]
  generalize (if k < 2 then gbk i else 64) = b at z ⊢
  --> b : ℕ;  z : ∀ (p q : ℕ), lab p + lab q ≠ b → FF k i a p q = 0  ⊢ (long)
  generalize hl : min (b + lab s - 64) 64 = l
  --> l : ℕ;  hl : min (b + lab s - 64) 64 = l  ⊢ (long)
  have l1 : l < 65 := by omega
  have l2 : 64 - lab s < 65 := by omega
  split_ifs with d
  --> d : NS ≤ s ∧ live 0 j a = 0
  --> ⊢ NN.f ((ctr (∑ p ∈ 𝓜, mm (FF k i a) (St j a) p s • mo p)) (wf a 0)) ((ctr (∑ p ∈ 𝓜, mm (FF k i a) (St j a) p s • mo p)) (wf a 0)) ≤ 0
  · rw [sum_eq_zero fun p _ => by rw [mm, sum_eq_zero fun q x => by rw [St_dead ha d.2 (mem_range.1 x) h (by omega), mul_zero], zero_smul],
      show ctr (0 : D Space) (wf a 0) = 0 by ext; simp [ctr_sl], PF.zero_l]
  --> d : ¬(NS ≤ s ∧ live 0 j a = 0)
  --> ⊢ … ≤ ∑ x ∈ range (nM (mag l)), (∑ y ∈ range (nM (mag (64 - lab s))), if NS ≤ idx (64 - lab s) y ∧ live 0 j a = 0 then 0 else FF k i a (idx l x) (idx (64 - lab s) y) * St j a (idx (64 - lab s) y) s) * ∑ y ∈ range (nM (mag l)), (∑ y_1 ∈ range (nM (mag (64 - lab s))), if NS ≤ idx (64 - lab s) y_1 ∧ live 0 j a = 0 then 0 else FF k i a (idx l y) (idx (64 - lab s) y_1) * St j a (idx (64 - lab s) y_1) s) * Rw a (mag l) x y
  refine le_of_eq_of_le (congrArg (fun g => NN (ctr g (wf a 0)) (ctr g (wf a 0))) ?_) (Rw_le ha l1 _)
  --> ⊢ ∑ p ∈ 𝓜, mm (FF k i a) (St j a) p s • mo p = ∑ j_1 ∈ range (nM (mg l)), (∑ y ∈ range (nM (mag (64 - lab s))), if … then 0 else FF k i a (idx l j_1) (idx (64 - lab s) y) * St j a (idx (64 - lab s) y) s) • orb l j_1
  rw [sum_lab l1 fun p x e => by
    --> p : ℕ;  x : p < NN0;  e : lab p ≠ l  ⊢ mm (FF k i a) (St j a) p s • mo p = 0
    rw [mm, sum_eq_zero fun q _ => ?_, zero_smul]
    --> q : ℕ;  x✝ : q ∈ 𝓜  ⊢ FF k i a p q * St j a q s = 0
    have := lab_lt x
    --> this : lab p < 65
    by_cases c : lab q + lab s = 64; /-> c : lab q + lab s = 64 -/ exacts [by rw [z p q (by omega), zero_mul], by rw [St_sup c, mul_zero]]]
  --> ⊢ ∑ j_1 ∈ range (nM (mg l)), mm (FF k i a) (St j a) (idx l j_1) s • mo (idx l j_1) = …
  refine sum_lt fun x hx => ?_
  --> x : ℕ;  hx : x < nM (mg l)
  --> ⊢ mm (FF k i a) (St j a) (idx l x) s • mo (idx l x) = (∑ y ∈ range (nM (mag (64 - lab s))), if … then 0 else FF k i a (idx l x) (idx (64 - lab s) y) * St j a (idx (64 - lab s) y) s) • orb l x
  rw [mo, (idx_spec l1 hx).2.1, (idx_spec l1 hx).2.2, mm, sum_lab l2 fun q _ e => by rw [St_sup (by omega), mul_zero]]; congr 1
  --> ⊢ ∑ j_1 ∈ range (nM (mg (64 - lab s))), FF k i a (idx l x) (idx (64 - lab s) j_1) * St j a (idx (64 - lab s) j_1) s = ∑ y ∈ range (nM (mag (64 - lab s))), …
  refine sum_lt fun y hy => ?_; split_ifs with e; /-> y : ℕ;  hy : y < nM (mg (64 - lab s));  e : NS ≤ idx (64 - lab s) y ∧ live 0 j a = 0  ⊢ FF k i a (idx l x) (idx (64 - lab s) y) * St j a (idx (64 - lab s) y) s = 0 -/ exacts [by rw [St_dead ha e.2 (idx_spec l2 hy).1 h (by omega), mul_zero], rfl]
lemma yL_le (hj : j < 2) : (LW fun g => 1 / gsh g).n (yT j + (yA j + yB j)) ≤ res j 0 := by
  have a : (LW fun g => 1 / gsh g).n (yA j) ≤ lowA j := sqrt_le_sqrt (by
    --> ⊢ (LW fun g => 1 / gsh g).f (yA j) (yA j) ≤ ∑ g ∈ range NG, 1 / gsh g / 2 * lowA1 j g
    rw [LW_ap]; refine sum_lt_le fun g h => ?_
    --> g : ℕ;  h : g < NG
    --> ⊢ |1 / gsh g| / 2 * (NN.f ((ctr (emb2 (XG g))) (yA j)) ((ctr (emb2 (XG g))) (yA j)) + NN.f ((ctr (sw (emb2 (XG g)))) (yA j)) ((ctr (sw (emb2 (XG g)))) (yA j))) ≤ 1 / gsh g / 2 * lowA1 j g
    have p := one_div_pos.2 (gsh_pos h)
    --> p : 0 < 1 / gsh g
    rw [abs_of_pos p, lowA1, sum_range_succ, sum_range_one]
    --> ⊢ 1 / gsh g / 2 * … ≤ 1 / gsh g / 2 * (∑ s ∈ 𝓜, (∑ a ∈ range 6, √(tau 0 g j a s)) ^ 2 + ∑ s ∈ 𝓜, (∑ a ∈ range 6, √(tau 1 g j a s)) ^ 2)
    have k (k X) (e : ∀ a, cx a 0 • X + cx a 1 • sw X = emb2 (FF k g a)) : NN (ctr X (yA j)) (ctr X (yA j)) ≤ ∑ s ∈ 𝓜, (∑ a ∈ range 6, √(tau k g j a s)) ^ 2 := by
      simp only [yA, map_sum, xr_eq, map_add, map_smul, ctr_pt]; simp only [← ctr_smul, ← ctr_add, e, SS2, ctr_cross]
      --> ⊢ NN.f (∑ x ∈ range 6, ∑ s ∈ 𝓜, (ctr (∑ p ∈ 𝓜, mm (FF k g x) (St j x) p s • mo p)) (wf x 0) ⊠ mo s) (∑ x ∈ range 6, ∑ s ∈ 𝓜, (ctr (∑ p ∈ 𝓜, mm (FF k g x) (St j x) p s • mo p)) (wf x 0) ⊠ mo s) ≤ …
      rw [sum_comm]; simp only [← sum_tens]; rw [NN_right]
      --> ⊢ ∑ s ∈ 𝓜, NN.f (∑ i ∈ range 6, (ctr (∑ p ∈ 𝓜, mm (FF k g i) (St j i) p s • mo p)) (wf i 0)) (∑ i ∈ range 6, (ctr (∑ p ∈ 𝓜, mm (FF k g i) (St j i) p s • mo p)) (wf i 0)) ≤ …
      exact sum_lt_le fun s x => PF.le_sq _ (PF.n_sum _ fun a y => sqrt_le_sqrt (tau_le (mem_range.1 y) x ..))
    gcongr _ * (?_ + ?_) <;> refine k _ _ fun a => ?_ <;> (try simp only [sw_sw]) <;> simp only [sw_emb2, ← map_smul, ← map_add]
    --> a : ℕ  ⊢ emb2 (cx a 0 • XG g + cx a 1 • trn (XG g)) = emb2 (FF 0 g a)
    exacts [rfl, by rw [add_comm]; /-> ⊢ emb2 (cx a 1 • XG g + cx a 0 • trn (XG g)) = emb2 (FF 1 g a) -/ rfl])
  rw [res, if_pos hj, if_pos rfl, two_mul]
  --> ⊢ (LW fun g => 1 / gsh g).n (yT j + (yA j + yB j)) ≤ lowT j + (lowA j + lowA j)
  refine PF.n_add _ (sqrt_le_sqrt ?_) (PF.n_add _ a (by rwa [yB_eq, PF.n, LW_t, LW_u]))
  --> ⊢ (LW fun g => 1 / gsh g).f (yT j) (yT j) ≤ ∑ r ∈ 𝓜, ∑ s ∈ 𝓜, (√(colt (max r s) 2 j (min r s)) + √(colt (max r s) 1 j (min r s))) ^ 2
  rw [yT_col, form_cols _ _ (LW_tens _)]; /-> ⊢ ∑ r ∈ 𝓜, ∑ s ∈ 𝓜, (LP fun g => 1 / gsh g).f (ycol j r s) (ycol j r s) ≤ … -/ exact sum_lt_le fun r x => sum_lt_le fun s y => PF.le_sq _ (ycol_le hj x y).2.1
lemma exch_le (k b) {v : D X2} {F : Mat} (e : ∀ a, FF (k + 2) b a = F) (p : Par b F) (q : sw v = sg b • v) :
    |NN (yA 0 + yB 0) (v ⊠ emb2 F)| ≤ (NN).n v * exch k b := by
  rw [PF.add_l, yB_eq]; nth_rw 2 [← mir_tens q (emb2_par p)]
  --> ⊢ |NN.f (yA 0) (v ⊠ emb2 F) + NN.f (pt (pu (yA 0))) (pt (pu (v ⊠ emb2 F)))| ≤ NN.n v * exch k b
  rw [inv_NN.t, inv_NN.u, ← two_mul, exch, mul_left_comm, mul_sum, yA, PF.sum_l]; refine abs_mul_of 2 (abs_sum_lt fun a h => ?_)
  --> a : ℕ;  h : a < 6
  --> ⊢ |NN.f ((xr a) (wf a 0 ⊠ SS2 0 a)) (v ⊠ emb2 F)| ≤ NN.n v * (|cx a 0 + cx a 1 * sg b| * √(∑ s ∈ 𝓜, tau (k + 2) b 0 a s))
  rw [xr_eq, PF.add_l, PF.smul_l, PF.smul_l, (inv_NN.adj (px _) _).1, pt_tens, q, smul_tens, PF.smul_r, ← mul_assoc, ← add_mul, abs_mul, mul_left_comm]; gcongr
  --> ⊢ |NN.f (px (wf a 0 ⊠ SS2 0 a)) (v ⊠ emb2 F)| ≤ NN.n v * √(∑ s ∈ 𝓜, tau (k + 2) b 0 a s)
  rw [← inv_NN.w, pw_tens, show ∀ f, pw (px f) = px (pt (pu f)) from fun _ => rfl, mir_tens (w_sw h) (SS2_sw 0 a), PF.symm, NN_ctr, SS2, ctr_cross, ← e a]
  --> ⊢ |NN.f v (∑ s ∈ 𝓜, (ctr (∑ p ∈ 𝓜, mm (FF (k + 2) b a) (St 0 a) p s • mo p)) (wf a 0) ⊠ mo s)| ≤ …
  exact PF.cs' _ le_rfl (sqrt_le_sqrt ((NN_right _).trans_le (sum_lt_le fun s x => tau_le h x ..)))
lemma gram_abs (B : PF (D X4)) (b : PF (D X2)) (F S : ℕ → D X2) (G : ℕ → ℕ → ℝ) (β c : ℕ → ℝ) (c0 : ∀ a, 0 ≤ c a)
    (e : ∀ x < 6, ∀ y < 6, B (F x ⊠ S x) (F y ⊠ S y) = b (F x) (F y) * G x y) (h : ∀ a < 6, b.n (F a) ≤ β a) :
    B.n (∑ a ∈ range 6, c a • (F a ⊠ S a)) ≤ √(∑ x ∈ range 6, ∑ y ∈ range 6, |G x y| * (c x * β x * (c y * β y))) := by
  refine sqrt_le_sqrt ?_; rw [PF.sum_sum]; refine sum_lt_le fun x u => sum_lt_le fun y v => ?_
  --> x : ℕ;  u : x < 6;  y : ℕ;  v : y < 6
  --> ⊢ B.f (c x • F x ⊠ S x) (c y • F y ⊠ S y) ≤ |G x y| * (c x * β x * (c y * β y))
  rw [PF.smul_l, PF.smul_r, e x u y v]
  --> ⊢ c x * (c y * (b.f (F x) (F y) * G x y)) ≤ |G x y| * (c x * β x * (c y * β y))
  have : b (F x) (F y) * G x y ≤ β x * β y * |G x y| := (le_abs_self _).trans (by rw [abs_mul]; gcongr; /-> ⊢ |b.f (F x) (F y)| ≤ β x * β y -/ exact b.cs' (h x u) (h y v))
  linarith [mul_le_mul_of_nonneg_left this (mul_nonneg (c0 x) (c0 y))]
lemma gbd_le {B : PF (D X4)} (i : Inv3 B) (b : PF (D X2)) (F : ℕ → D X2) (j k)
    (e : ∀ x < 6, ∀ y < 6, B (F x ⊠ SS2 j x) (F y ⊠ SS2 j y) = b (F x) (F y) * sS j j x y) (h : ∀ a < 6, b.n (F a) ≤ bet k a) {d} (s : d ∈ Sing) :
    |∑ a ∈ range 6, B (F a ⊠ SS2 j a) d| ≤ gbd j k * B.n d := by
  rw [gbd, mul_assoc, sum_mul]
  --> ⊢ … ≤ ∑ i ∈ range 2, √(∑ a ∈ range 6, ∑ b ∈ range 6, |sS j j a b| * (kd (min (odd (bs a)) 1) i * bet k a * (kd (min (odd (bs b)) 1) i * bet k b))) * (√(1 / 2) * B.n d)
  refine abs_of (abs_sum_lt fun t _ => B.cs' (gram_abs B b F _ _ _ (fun a => kd (min (odd (bs a)) 1) t) (fun a => by unfold kd; split_ifs <;> simp) e h)
    (y := (1 / 2 : ℝ) • (d + (if t = 0 then 1 else -1 : ℝ) • pu d)) (le_of_eq ?_)) ?_ le_rfl
  --> t : ℕ;  x✝ : t < 2  ⊢ B.n ((1 / 2) • (d + (if t = 0 then 1 else -1) • pu d)) = √(1 / 2) * B.n d
  · rw [PF.n, PF.n, ← sqrt_mul (by norm_num)]; congr 1
    --> ⊢ B.f … ((1 / 2) • (d + (if t = 0 then 1 else -1) • pu d)) = 1 / 2 * B.f d d
    simp only [PF.smul_l, PF.smul_r, PF.add_l, PF.add_r, i.u, B.symm (pu d) d, i.perp s]; /-> ⊢ 1 / 2 * (1 / 2 * (B.f d d + (if t = 0 then 1 else -1) * 0) + (if t = 0 then 1 else -1) * (1 / 2 * (0 + (if t = 0 then 1 else -1) * B.f d d))) = 1 / 2 * B.f d d -/ split_ifs <;> ring
  --> ⊢ … = ∑ i ∈ range 2, B.f (∑ a ∈ range 6, kd (min (odd (bs a)) 1) i • F a ⊠ SS2 j a) ((1 / 2) • (d + (if i = 0 then 1 else -1) • pu d))
  · simp only [PF.sum_l]; rw [sum_comm]; refine sum_lt fun a _ => ?_
    --> a : ℕ;  x✝ : a < 6
    --> ⊢ B.f (F a ⊠ SS2 j a) d = ∑ x ∈ range 2, B.f (kd (min (odd (bs a)) 1) x • F a ⊠ SS2 j a) ((1 / 2) • (d + (if x = 0 then 1 else -1) • pu d))
    simp only [PF.smul_l, PF.smul_r, PF.add_r]; rw [← i.u _ (pu d), pu_pu, pu_tens, SS2_sw, tens_smul, PF.smul_l, sg]
    --> ⊢ B.f (F a ⊠ SS2 j a) d = ∑ x ∈ range 2, 1 / 2 * (kd (min (odd (bs a)) 1) x * B.f (F a ⊠ SS2 j a) d + (if x = 0 then 1 else -1) * (kd (min (odd (bs a)) 1) x * ((if odd (bs a) = 0 then 1 else -1) * B.f (F a ⊠ SS2 j a) d)))
    rcases odd (bs a) with _ | n <;> simp [sum_range_succ, dl] <;> ring
omit F2 F4 F5 F7 F8 in
lemma inv3_NN : Inv3 NN := ⟨inv_NN.x, inv_NN.u⟩
omit F2 F4 F5 F7 F8 in
lemma gbd_pos (j k) : 0 ≤ gbd j k := mul_nonneg (sum_nonneg fun _ _ => sqrt_nonneg _) (sqrt_nonneg _)
lemma gbd_K (F : ℕ → D X2) (j k) (m : ∀ a < 6, F a ∈ Sm _) (h : ∀ a < 6, Ta.n (F a) ≤ bet k a) {d} (s : d ∈ Sing) :
    |∑ a ∈ range 6, K1 (F a ⊠ SS2 j a) d| ≤ gbd j k * K1.n d :=
  gbd_le K1_inv Ta F j k (fun x u y v => K1_tens (m x u) (m y v) (SS2_sm ..) (SS2_sm ..) (SS2_ip ..)) h s
omit F2 F4 F5 F7 F8 in
lemma sg4_mir {f} (h : pt (pu f) = f) : sg4 f = (2 : ℝ) • (f + pw f) := by
  rw [sg4_eq, show pt (pu (pw f)) = pw (pt (pu f)) from rfl, h]; /-> ⊢ f + f + pw f + pw f = 2 • (f + pw f) -/ module
lemma WT_K (j) : K1.n (WT j) ≤ WK j := by
  have b : K1.n (spp j) ≤ ∑ a ∈ range 6, √(sT j a) * wn a 0 := PF.n_sum _ fun a h => by
    --> a : ℕ;  h : a ∈ range 6  ⊢ K1.n (SS2 j a ⊠ wf a 0) ≤ √(sT j a) * wn a 0
    rw [mem_range] at h
    --> h : a < 6
    rw [PF.n, K1_tens (SS2_sm ..) (SS2_sm ..) (wf_sm h 0) (wf_sm h 0) (W1.ip_self _), sqrt_mul' _ (PF.pos _ _), ← w_n h, SS2, Ta_emb2]; /-> ⊢ √(dot (St j a) (mm (om 1) (St j a))) * √(NN.f (wf a 0) (wf a 0)) ≤ √(sT j a) * NN.n (wf a 0) -/ rfl
  refine PF.n_le_of_dual _ (by unfold WK; linarith [gbd_pos j 9, K1.n0 (spp j)]) ?_
  --> ⊢ K1.f (WT j) (WT j) ≤ WK j * K1.n (WT j)
  have a := gbd_K (wf · 0) j 9 (fun a h => wf_sm h 0) (fun a h => by rw [PF.n, Ta_half (wf_sm h 0) (w_sw h), wf_T h (by simp)]; rfl) (YY_sing (zW j))
  --> a : |∑ a ∈ range 6, K1.f (wf a 0 ⊠ SS2 j a) (YY (zW j))| ≤ gbd j 9 * K1.n (YY (zW j))
  have e := K1_inv.Y (zW j) (YY_sing (zW j))
  --> e : 4 * K1.f (YY (zW j)) (YY (zW j)) = K1.f (sg4 (zW j)) (YY (zW j))
  rw [← PF.sum_l, ← zW] at a; rw [sg4_mir (zW_mir j), ← spp_eq, PF.smul_l, PF.add_l] at e
  --> a : |K1.f (zW j) (YY (zW j))| ≤ gbd j 9 * K1.n (YY (zW j))
  --> e : 4 * K1.f (YY (zW j)) (YY (zW j)) = 2 * (K1.f (zW j) (YY (zW j)) + K1.f (spp j) (YY (zW j)))
  unfold WK WT; /-> ⊢ K1.f (YY (zW j)) (YY (zW j)) ≤ (gbd j 9 + ∑ a ∈ range 6, √(sT j a) * wn a 0) / 2 * K1.n (YY (zW j)) -/ linarith [le_of_abs_le a, le_of_abs_le (K1.cs' b (le_refl (K1.n (YY (zW j)))))]
lemma WT_S (j) : √(4 * S1 mo (WT j)) ≤ WS j := by
  have m := three_le
  --> m : 3 ≤ NN0
  refine sqrt_le_sqrt (mul_le_mul_of_nonneg_left (sum_lt_le fun x hx => sum_lt_le fun y hy => sum_lt_le fun z hz =>
    PF.le_sq _ (PF.n_le_of_dual _ (by positivity) ?_)) (by norm_num))
  --> x : ℕ;  hx : x < 2;  y : ℕ;  hy : y < 2;  z : ℕ;  hz : z < 2
  --> ⊢ NN.f (th mo (WT j) x y z) (th mo (WT j) x y z) ≤ (∑ a ∈ range 6, (|St j a y z| * √(Rd a x) + |cx a 0| * (|St j a x z| * √(Rd a y)) + |cx a 1| * (|St j a x y| * √(Rd a z)))) / 6 * NN.n (th mo (WT j) x y z)
  rw [Wt.pf_ip, IP_th]; generalize th mo (WT j) x y z = t
  --> t : D Space  ⊢ (IP (t ⊠ mo x ⊠ (mo y ⊠ mo z)) (WT j)).re ≤ … * NN.n t
  simp only [WT_eq, zW, spp, yA, yB, ← sum_add_distrib, smul_sum, Wt.ip_sum_r, Complex.re_sum, sum_div, sum_mul]
  --> ⊢ ∑ i ∈ range 6, (IP (t ⊠ mo x ⊠ (mo y ⊠ mo z)) ((1 / 6) • (wf i 0 ⊠ SS2 j i + SS2 j i ⊠ wf i 0 + ((xr i) (wf i 0 ⊠ SS2 j i) + (xr i) (SS2 j i ⊠ wf i 0))))).re ≤ ∑ i ∈ range 6, (|St j i y z| * √(Rd i x) + |cx i 0| * (|St j i x z| * √(Rd i y)) + |cx i 1| * (|St j i x y| * √(Rd i z))) / 6 * NN.n t
  refine sum_lt_le fun a h => ?_
  --> a : ℕ;  h : a < 6
  --> ⊢ (IP (t ⊠ mo x ⊠ (mo y ⊠ mo z)) ((1 / 6) • (wf a 0 ⊠ SS2 j a + SS2 j a ⊠ wf a 0 + ((xr a) (wf a 0 ⊠ SS2 j a) + (xr a) (SS2 j a ⊠ wf a 0))))).re ≤ (|St j a y z| * √(Rd a x) + |cx a 0| * (|St j a x z| * √(Rd a y)) + |cx a 1| * (|St j a x y| * √(Rd a z))) / 6 * NN.n t
  have hx : x < NN0 := by omega
  have hy : y < NN0 := by omega
  have hz : z < NN0 := by omega
  have k {x} (hx : x < NN0) (c : ℝ) : c * (IP (t ⊠ mo x) (wf a 0)).re ≤ |c| * ((NN).n t * √(Rd a x)) := by
    refine (le_abs_self _).trans ?_; rw [abs_mul, ← Wt.pf_ip, NN_ctr2]; gcongr; /-> ⊢ |NN.f t ((ctr2 (mo x)) (wf a 0))| ≤ NN.n t * √(Rd a x) -/ exact PF.cs' _ le_rfl (w_ctr2 h hx)
  have k1 := k hx (St j a y z); have k2 := k hy (cx a 0 * St j a x z); have k3 := k hz (cx a 1 * St j a x y)
  --> k1 : St j a y z * (IP (t ⊠ mo x) (wf a 0)).re ≤ |St j a y z| * (NN.n t * √(Rd a x))
  --> k2 : cx a 0 * St j a x z * (IP (t ⊠ mo y) (wf a 0)).re ≤ |cx a 0 * St j a x z| * (NN.n t * √(Rd a y))
  --> k3 : cx a 1 * St j a x y * (IP (t ⊠ mo z) (wf a 0)).re ≤ |cx a 1 * St j a x y| * (NN.n t * √(Rd a z))
  rw [abs_mul] at k2 k3
  --> k2 : cx a 0 * St j a x z * (IP (t ⊠ mo y) (wf a 0)).re ≤ |cx a 0| * |St j a x z| * (NN.n t * √(Rd a y))
  --> k3 : cx a 1 * St j a x y * (IP (t ⊠ mo z) (wf a 0)).re ≤ |cx a 1| * |St j a x y| * (NN.n t * √(Rd a z))
  simp [xr_eq, IP_pt, IP_px, IP_tens (_ ⊠ _), SS2, co_emb2 _ y hy z hz, co_emb2 _ x hx z hz, co_emb2 _ x hx y hy, w_co h y hy z hz, w_co h x hx z hz, w_co h x hx y hy]
  --> ⊢ 6⁻¹ * ((IP (t ⊠ mo x) (wf a 0)).re * St j a y z) + (6⁻¹ * (cx a 0 * ((IP (t ⊠ mo y) (wf a 0)).re * St j a x z)) + 6⁻¹ * (cx a 1 * (St j a x y * (IP (t ⊠ mo z) (wf a 0)).re))) ≤ …
  linarith
end QC
end

open MeasureTheory
noncomputable section
open Finset ComplexConjugate
set_option autoImplicit false
namespace QC
open Numerics Real
def ev (d : D X4) := (1 / 2 : ℝ) • (d + pu d)
lemma Inv3.ev {B} (h : Inv3 B) {d} (s : d ∈ Sing) : B (ev d) (ev d) = 1 / 2 * B d d := by
  simp only [QC.ev, PF.smul_l, PF.smul_r, PF.add_l, PF.add_r, h.u, B.symm (pu d) d, h.perp s]; /-> ⊢ 1 / 2 * (1 / 2 * (B.f d d + 0) + 1 / 2 * (0 + B.f d d)) = 1 / 2 * B.f d d -/ ring
lemma ev_n {d} (s : d ∈ Sing) : (NN).n (ev d) = √(1 / 2) * (NN).n d := by rw [PF.n, inv3_NN.ev s, sqrt_mul (by norm_num)]; /-> ⊢ √(1 / 2) * √(NN.f d d) = √(1 / 2) * NN.n d -/ rfl
lemma ev_le {B : PF (D X4)} (h : ∀ f g, B (pt f) (pt g) = B f g) {d} (s : d ∈ Sing) : B (ev d) (ev d) ≤ B d d := by
  have := B.pos (d - pt d)
  --> this : 0 ≤ B.f (d - pt d) (d - pt d)
  simp only [ev, s.1, PF.smul_l, PF.smul_r, PF.add_l, PF.add_r, PF.sub_l, PF.sub_r, h] at this ⊢; /-> this : 0 ≤ B.f d d - B.f (pt d) d - (B.f d (pt d) - B.f d d)  ⊢ 1 / 2 * (1 / 2 * (B.f d d + B.f (pt d) d) + 1 / 2 * (B.f d (pt d) + B.f d d)) ≤ B.f d d -/ linarith
lemma th_px (e : ℕ → D Space) (f a b c) : th e (px f) a b c = th e f b a c := D.ext fun x => by
  --> ⊢ (th e (px f) a b c).f x = (th e f b a c).f x
  refine Eq.trans ?_ (IP_pull _ Mc_mp _ (sl (sw (asc f)) x)); /-> ⊢ (th e (px f) a b c).f x = IP ((pull Mc) (e b ⊠ (e a ⊠ e c))) ((pull Mc) (sl (sw (asc f)) x)) -/ exact congrArg (IP · _) (D.ext fun y => mul_left_comm _ _ _)
lemma th_pu (e : ℕ → D Space) (f a b c) : th e (pu f) a b c = th e f a c b := D.ext fun x => by
  --> ⊢ (th e (pu f) a b c).f x = (th e f a c b).f x
  refine Eq.trans ?_ (IP_pull _ Mu_mp _ (sl (sw (asc f)) x)); /-> ⊢ (th e (pu f) a b c).f x = IP ((pull Mu) (e a ⊠ (e c ⊠ e b))) ((pull Mu) (sl (sw (asc f)) x)) -/ exact congrArg (IP · _) (D.ext fun y => congrArg (e a y.1 * ·) (mul_comm _ _))
lemma S1_ev (e : ℕ → D Space) {d} (s : d ∈ Sing) : S1 e (ev d) = 1 / 2 * S1 e d := by
  obtain ⟨B, h⟩ : ∃ B : PF (D X4), ∀ f g, B f g = ∑ a ∈ range 2, ∑ b ∈ range 2, ∑ c ∈ range 2, NN (th e f a b c) (th e g a b c) :=
    ⟨PF.sum (range 2) fun a => PF.sum (range 2) fun b => PF.sum (range 2) fun c => (NN).comp (ctr2 (e a ⊠ (e b ⊠ e c)) ∘ₗ asc), fun _ _ => rfl⟩
  simp only [S1, ← h]; refine Inv3.ev ⟨fun f g => ?_, fun f g => ?_⟩ s
  --> f g : D X4  ⊢ B.f (px f) (px g) = B.f f g
  · simp only [h, th_px]; /-> ⊢ ∑ x ∈ range 2, ∑ x_1 ∈ range 2, ∑ x_2 ∈ range 2, NN.f (th e f x_1 x x_2) (th e g x_1 x x_2) = ∑ a ∈ range 2, ∑ b ∈ range 2, ∑ c ∈ range 2, NN.f (th e f a b c) (th e g a b c) -/ exact sum_comm
  --> f g : D X4  ⊢ B.f (pu f) (pu g) = B.f f g
  · simp only [h, th_pu]; /-> ⊢ ∑ x ∈ range 2, ∑ x_1 ∈ range 2, ∑ x_2 ∈ range 2, NN.f (th e f x x_2 x_1) (th e g x x_2 x_1) = ∑ a ∈ range 2, ∑ b ∈ range 2, ∑ c ∈ range 2, NN.f (th e f a b c) (th e g a b c) -/ exact sum_lt fun _ _ => sum_comm
open ONB in
/-- The weight of the symmetric pairs of occupied orbitals. -/
lemma ONB.pauli (B : ONB) {d} (s : d ∈ Sing) (n : NoRef B.e d) :
    ∑ p ∈ range 2, ∑ q ∈ range 2, NN (ctr2 (B.e p ⊠ B.e q) (ev d)) (ctr2 (B.e p ⊠ B.e q) (ev d)) ≤ min (NN d d / 4) (S1 B.e d / 3 + NN d d / 6) := by
  have m := B.big
  --> m : 3 ≤ B.M
  have w0 (p q r s) : 0 ≤ oc p * oc q * ((1 - oc r) * (1 - oc s)) := by unfold oc; /-> ⊢ 0 ≤ ((if p < 2 then 1 else 0) * if q < 2 then 1 else 0) * ((1 - if r < 2 then 1 else 0) * (1 - if s < 2 then 1 else 0)) -/ split_ifs <;> norm_num
  obtain ⟨F, h⟩ : ∃ F : PF (D X4), ∀ f g, F f g = ∑ p ∈ range (B.M + 1), B.s3 fun q r s => oc p * oc q * ((1 - oc r) * (1 - oc s)) * NN (B.k f p q r s) (B.k g p q r s) :=
    ⟨PF.sum (range (B.M + 1)) fun p => PF.sum (range (B.M + 1)) fun q => PF.sum (range (B.M + 1)) fun r => PF.sum (range (B.M + 1)) fun s =>
      ((NN).comp (⟨⟨fun f => B.k f p q r s, fun _ _ => by simp only [ONB.k, u4, u3, u2, map_add]⟩, fun _ _ => by
        --> p q r s : ℕ;  x✝¹ : ℝ
        --> ⊢ { toFun := fun f => B.k f p q r s, map_add' := ⋯ }.toFun (x✝¹ • x✝) = (RingHom.id ℝ) x✝¹ • { toFun := fun f => B.k f p q r s, map_add' := ⋯ }.toFun x✝
        simp only [ONB.k, u4, u3, u2, map_smul, RingHom.id_apply]⟩ : D X4 →ₗ[ℝ] D X4)).scale _ (w0 p q r s), fun _ _ => rfl⟩
  have e (f) : F f f = B.avg (fun p q r s => oc p * oc q * ((1 - oc r) * (1 - oc s))) f := by simp only [h, avg, oc_cls]
  have t (f g) : F (pt f) (pt g) = F f g := by
    simp only [h, s3, k_pt, inv_NN.t]; rw [sum_comm]; /-> ⊢ ∑ y ∈ range (B.M + 1), ∑ x ∈ range (B.M + 1), ∑ x_1 ∈ range (B.M + 1), ∑ x_2 ∈ range (B.M + 1), oc x * oc y * ((1 - oc x_1) * (1 - oc x_2)) * NN.f (B.k f y x x_1 x_2) (B.k g y x x_1 x_2) = ∑ p ∈ range (B.M + 1), ∑ x ∈ range (B.M + 1), ∑ x_1 ∈ range (B.M + 1), ∑ x_2 ∈ range (B.M + 1), oc p * oc x * ((1 - oc x_1) * (1 - oc x_2)) * NN.f (B.k f p x x_1 x_2) (B.k g p x x_1 x_2) -/ exact sum_lt fun p _ => sum_lt fun q _ => by rw [mul_comm (oc p)]
  have a (f) : ∑ p ∈ range 2, ∑ q ∈ range 2, NN (ctr (B.e p ⊠ B.e q) f) (ctr (B.e p ⊠ B.e q) f) ≤ F f f + S1 B.e (pw f) + S1 B.e (pt (pw f)) := by
    refine le_of_eq_of_le ?_ ((le_add_of_nonneg_right (a := B.avg (fun p q _ _ => oc p * oc q) f)
      (B.avg_pos (w := fun p q r s => oc p * oc q * oc r * oc s) (by intros; unfold oc; split_ifs <;> norm_num) f)).trans_eq ?_)
    --> ⊢ … = B.avg (fun p q x x_1 => oc p * oc q) f
    · simp only [avg, s3, ONB.k, oc_cls, mul_assoc, ← mul_sum, par4, par3, sum_oc]; refine sum_lt fun p a => sum_lt fun q b => ?_
      --> p : ℕ;  a : p < 2;  q : ℕ;  b : q < 2
      --> ⊢ NN.f ((ctr (B.e p ⊠ B.e q)) f) ((ctr (B.e p ⊠ B.e q)) f) = NN.f (B.u2 q ((B.u1 p) f)) (B.u2 q ((B.u1 p) f))
      rw [B.u21 (by omega) (by omega)]; /-> ⊢ … = NN.f (B.e 0 ⊠ B.e 0 ⊠ (ctr (B.e p ⊠ B.e q)) f) (B.e 0 ⊠ B.e 0 ⊠ (ctr (B.e p ⊠ B.e q)) f) -/ simp only [Wt.pf_ip, IP_tens, e0, one_mul]
    --> ⊢ B.avg (fun p q x x_1 => oc p * oc q) f + B.avg (fun p q r s => oc p * oc q * oc r * oc s) f = …
    · simp only [e, avg_S, avg_pt, avg_pw, avg_add]; congr 1; ext; /-> x✝³ x✝² x✝¹ x✝ : ℕ  ⊢ oc x✝³ * oc x✝² + oc x✝³ * oc x✝² * oc x✝¹ * oc x✝ = oc x✝³ * oc x✝² * ((1 - oc x✝¹) * (1 - oc x✝)) + oc x✝ * (oc x✝³ * oc x✝²) + oc x✝¹ * (oc x✝³ * oc x✝²) -/ ring
  have b : totq (S1 B.e) d + 1 / 2 * tot (tri F) d d ≤ NN d d := by
    simp only [totq, tot_ap, tri_ap, e, avg_S, B.avg_N, avg_pt, avg_pu, avg_pw, avg_px, avg_add, avg_mul]
    refine B.avg_le (B.good_sing s n) fun p _ q _ r _ s _ => ?_
    --> p : ℕ;  x✝³ : p < 6;  q : ℕ;  x✝² : q < 6;  r : ℕ;  x✝¹ : r < 6;  s : ℕ;  x✝ : s < 6  ⊢ (long)
    by_cases a : p < 2 <;> by_cases b : q < 2 <;> by_cases c : r < 2 <;> by_cases d : s < 2 <;>
      first | exact .inl (.inl ⟨a, b, c, d⟩) | (right; simp only [oc, a, b, c, d, if_true, if_false]; norm_num)
  rw [tot_sing _ s s, tri_sing t s s] at b; simp only [totq, Sing.rel s, pt_pt] at b
  --> b : S1 B.e d + S1 B.e d + S1 B.e d + S1 B.e d + 1 / 2 * (4 * (3 * F.f d d)) ≤ NN.f d d
  have x : pw (ev d) = ev d := by simp only [ev, map_add, map_smul, Sing.rel s]
  have y : pt (ev d) = ev d := by simp only [ev, map_add, map_smul, Sing.rel s, pt_pt, add_comm]
  have := a (pw (ev d))
  --> this : ∑ p ∈ range 2, ∑ q ∈ range 2, NN.f ((ctr (B.e p ⊠ B.e q)) (pw (ev d))) ((ctr (B.e p ⊠ B.e q)) (pw (ev d))) ≤ F.f (pw (ev d)) (pw (ev d)) + S1 B.e (pw (pw (ev d))) + S1 B.e (pt (pw (pw (ev d))))
  conv_rhs at this => rw [x, x, y, S1_ev _ s]
  --> this : … ≤ F.f (ev d) (ev d) + 1 / 2 * S1 B.e d + 1 / 2 * S1 B.e d
  refine this.trans (le_min ?_ ?_) <;> linarith only [b, ev_le t s, F.pos d]
lemma gbn_pos (j k) : 0 ≤ gbn j k :=
  add_nonneg (div_nonneg (sqrt_nonneg _) zero_le_two) (mul_nonneg (sum_nonneg fun _ _ => mul_nonneg (abs_nonneg _) (sqrt_nonneg _)) (sqrt_nonneg _))
variable [F2 : Fact Facts2] [F4 : Fact Facts4] [F5 : Fact Facts5] [F7 : Fact Facts7] [F8 : Fact Facts8]
lemma WT_cf (j) {p q r s} (a : p < NN0) (b : q < NN0) (c : r < NN0) (d : s < NN0) : cf mo (WT j) p q r s = 0 := by
  have k (i) (h : i < 6) {p q} (a : p < NN0) (b : q < NN0) : IP (mo p ⊠ mo q) (wf i 0) = 0 := w_co h p a q b
  have z {p q} (r s) (a : p < NN0) (b : q < NN0) : cf mo (zW j) p q r s = 0 := by
    rw [cf, zW, Wt.ip_sum_r]; /-> ⊢ ∑ i ∈ range 6, IP (mo p ⊠ mo q ⊠ (mo r ⊠ mo s)) (wf i 0 ⊠ SS2 j i) = 0 -/ exact sum_eq_zero fun i h => by rw [IP_tens, k i (mem_range.1 h) a b, zero_mul]
  simp (disch := assumption) only [WT, YY_eq, sg4_eq, cf_pt, cf_pu, cf_px, cf_pw, cf_add, cf_sub, cf_smul, z]; /-> ⊢ ↑(1 / 12) * (0 + 0 + 0 + 0 + ↑ca * (0 + 0 + 0 + 0 - (0 + 0 + 0 + 0)) - ↑(1 / 2) * (0 + 0 + 0 + 0 + (0 + 0 + 0 + 0))) = 0 -/ simp
lemma WT_noRef (j) : NoRef mo (WT j) := fun p a q b r c s d => have := three_le; WT_cf j (by omega) (by omega) (by omega) (by omega)
variable [F9 : Fact Facts9]
lemma sg_one {a} (h : a < 6) : sg a = 1 := by rw [sg, if_pos (F9.out.2.2.2.2.2.1 a h)]
lemma gbn_N (F : ℕ → D X2) (j k) (h : ∀ a < 6, (NN).n (F a) ≤ bet k a) {d} (s : d ∈ Sing) (n : NoRef mo d) :
    |∑ a ∈ range 6, NN (F a ⊠ SS2 j a) d| ≤ gbn j k * (NN).n d := by
  have m : 2 ≤ NN0 := by have := three_le; /-> this : 3 ≤ NN0 -/ omega
  have cut (f : ℕ → ℕ → ℝ) : ∑ p ∈ 𝓜, ∑ q ∈ 𝓜, (if p < 2 ∧ q < 2 then f p q else 0) = ∑ p ∈ range 2, ∑ q ∈ range 2, f p q :=
    (sum_cut m fun p _ e => sum_eq_zero fun q _ => if_neg (by omega)).trans (sum_lt fun p a =>
      (sum_cut m fun q _ e => if_neg (by omega)).trans (sum_lt fun q b => if_pos ⟨a, b⟩))
  obtain ⟨u, hu⟩ : ∃ u : ℕ → ℕ → D X2, ∀ p q, u p q = if p < 2 ∧ q < 2 then ctr2 (mo p ⊠ mo q) (ev d) else 0 := ⟨_, fun _ _ => rfl⟩
  have a := gram_abs NN NN F (SS2 j) (sS j j) (bet k) (fun _ => 1) (by simp) (fun _ _ _ _ => NN_tens _ _ (SS2_ip ..)) h
  --> a : NN.n (∑ a ∈ range 6, 1 • F a ⊠ SS2 j a) ≤ √(∑ x ∈ range 6, ∑ y ∈ range 6, |sS j j x y| * (1 * bet k x * (1 * bet k y)))
  simp only [one_smul, one_mul] at a
  --> a : NN.n (∑ x ∈ range 6, F x ⊠ SS2 j x) ≤ √(∑ x ∈ range 6, ∑ x_1 ∈ range 6, |sS j j x x_1| * (bet k x * bet k x_1))
  have b : (NN).n (∑ p ∈ 𝓜, ∑ q ∈ 𝓜, u p q ⊠ (mo p ⊠ mo q)) ≤ (NN).n d / 2 := PF.n_le _ (div_nonneg (PF.n0 _ _) zero_le_two) (by
    --> ⊢ NN.f (∑ p ∈ 𝓜, ∑ q ∈ 𝓜, u p q ⊠ (mo p ⊠ mo q)) (∑ p ∈ 𝓜, ∑ q ∈ 𝓜, u p q ⊠ (mo p ⊠ mo q)) ≤ (NN.n d / 2) ^ 2
    rw [form_cols NN _ fun f g _ _ _ e => NN_tens f g e, div_pow, PF.n_sq, show (2 : ℝ) ^ 2 = 4 by norm_num]
    --> ⊢ ∑ r ∈ 𝓜, ∑ s ∈ 𝓜, NN.f (u r s) (u r s) ≤ NN.f d d / 4
    refine le_of_eq_of_le ?_ ((ONB.pauli ⟨NN0, mo, three_le, fun _ a _ b => mo_on a b⟩ s n).trans (min_le_left _ _))
    --> ⊢ … = ∑ p ∈ range 2, ∑ q ∈ range 2, NN.f ((ctr2 ({ M := NN0, e := mo, big := ⋯, on := ⋯ }.e p ⊠ { M := NN0, e := mo, big := ⋯, on := ⋯ }.e q)) (ev d)) ((ctr2 ({ M := NN0, e := mo, big := ⋯, on := ⋯ }.e p ⊠ { M := NN0, e := mo, big := ⋯, on := ⋯ }.e q)) (ev d))
    rw [← cut]; /-> ⊢ … = ∑ p ∈ 𝓜, ∑ q ∈ 𝓜, if p < 2 ∧ q < 2 then … else 0 -/ exact sum_lt fun p _ => sum_lt fun q _ => by rw [hu]; split_ifs; /-> p : ℕ;  x✝¹ : p < NN0;  q : ℕ;  x✝ : q < NN0;  h✝ : p < 2 ∧ q < 2  ⊢ NN.f ((ctr2 (mo p ⊠ mo q)) (ev d)) ((ctr2 (mo p ⊠ mo q)) (ev d)) = … -/ exacts [rfl, PF.zero_l ..])
  have c (a) (x : a < 6) := (NN).cs' (show (NN).n (F a ⊠ emb2 (Sl j a)) ≤ |bet k a| * √(∑ p ∈ 𝓜, ∑ q ∈ 𝓜, Sl j a p q * Sl j a p q) from
    (NN_n_tens _ _).trans_le (mul_le_mul ((h a x).trans (le_abs_self _)) (sqrt_le_sqrt (NN_emb2 _ _).le) (PF.n0 _ _) (abs_nonneg _))) (ev_n s).le
  --> c : ∀ a < 6, |NN.f (F a ⊠ emb2 (Sl j a)) (ev d)| ≤ |bet k a| * √(∑ p ∈ 𝓜, ∑ q ∈ 𝓜, Sl j a p q * Sl j a p q) * (√(1 / 2) * NN.n d)
  refine abs_of (abs_add_of ((NN).cs' a b) (abs_sum_lt c)) ?_ (le_of_eq (by rw [gbn, ← sum_mul]; /-> ⊢ √(∑ x ∈ range 6, ∑ x_1 ∈ range 6, |sS j j x x_1| * (bet k x * bet k x_1)) * (NN.n d / 2) + (∑ i ∈ range 6, |bet k i| * √(∑ p ∈ 𝓜, ∑ q ∈ 𝓜, Sl j i p q * Sl j i p q)) * (√(1 / 2) * NN.n d) = (√(∑ a ∈ range 6, ∑ b ∈ range 6, |sS j j a b| * (bet k a * bet k b)) / 2 + (∑ a ∈ range 6, |bet k a| * √(∑ p ∈ 𝓜, ∑ q ∈ 𝓜, Sl j a p q * Sl j a p q)) * √(1 / 2)) * NN.n d -/ ring))
  --> ⊢ … = NN.f (∑ x ∈ range 6, F x ⊠ SS2 j x) (∑ p ∈ 𝓜, ∑ q ∈ 𝓜, u p q ⊠ (mo p ⊠ mo q)) + ∑ i ∈ range 6, NN.f (F i ⊠ emb2 (Sl j i)) (ev d)
  rw [PF.sum_l, ← sum_add_distrib]; refine sum_lt fun a x => ?_
  --> a : ℕ;  x : a < 6
  --> ⊢ NN.f (F a ⊠ SS2 j a) d = NN.f (F a ⊠ SS2 j a) … + NN.f (F a ⊠ emb2 (Sl j a)) (ev d)
  trans NN (F a ⊠ SS2 j a) (ev d)
  --> ⊢ NN.f (F a ⊠ SS2 j a) d = NN.f (F a ⊠ SS2 j a) (ev d)
  · rw [ev, PF.smul_r, PF.add_r, ← inv_NN.u _ (pu d), pu_pu, pu_tens, SS2_sw, sg_one x, one_smul]; /-> ⊢ NN.f (F a ⊠ SS2 j a) d = 1 / 2 * (NN.f (F a ⊠ SS2 j a) d + NN.f (F a ⊠ SS2 j a) d) -/ ring
  --> ⊢ NN.f (F a ⊠ SS2 j a) (ev d) = …
  nth_rw 1 [SS2]; simp only [emb2_eq, tens_sum, tens_smul, PF.sum_l, PF.sum_r, PF.smul_l, ← sum_add_distrib]; refine sum_lt fun p y => sum_lt fun q z => ?_
  --> p : ℕ;  y : p < NN0;  q : ℕ;  z : q < NN0
  --> ⊢ St j a p q * NN.f (F a ⊠ (mo p ⊠ mo q)) (ev d) = NN.f (F a ⊠ SS2 j a) (u p q ⊠ (mo p ⊠ mo q)) + Sl j a p q * NN.f (F a ⊠ (mo p ⊠ mo q)) (ev d)
  rw [(NN).symm _ (u p q ⊠ _), SS2, NN_tens _ _ (co_emb2 _ p y q z), hu, Sl]; split_ifs
  --> h✝ : p < 2 ∧ q < 2
  --> ⊢ … = NN.f ((ctr2 (mo p ⊠ mo q)) (ev d)) (F a) * St j a p q + 0 * NN.f (F a ⊠ (mo p ⊠ mo q)) (ev d)
  · rw [NN_ctr2, PF.symm]; /-> ⊢ St j a p q * … = NN.f ((ctr2 (mo p ⊠ mo q)) (ev d)) (F a) * St j a p q + 0 * NN.f ((ctr2 (mo p ⊠ mo q)) (ev d)) (F a) -/ ring
  --> h✝ : ¬(p < 2 ∧ q < 2)
  --> ⊢ … = NN.f 0 (F a) * St j a p q + St j a p q * NN.f (F a ⊠ (mo p ⊠ mo q)) (ev d)
  · rw [PF.zero_l]; /-> ⊢ … = 0 * St j a p q + … -/ ring
lemma WT_le (j) : (NN).n (WT j) ≤ gbn j 8 := PF.n_le_of_dual _ (gbn_pos ..) (by
  --> ⊢ NN.f (WT j) (WT j) ≤ gbn j 8 * NN.n (WT j)
  rw [WT, inv_NN.Y _ (YY_sing _)]; nth_rw 1 [zW]; rw [PF.sum_l]; /-> ⊢ ∑ i ∈ range 6, NN.f (wf i 0 ⊠ SS2 j i) (YY (zW j)) ≤ gbn j 8 * NN.n (YY (zW j)) -/ exact le_of_abs_le (gbn_N _ j 8 (fun a h => (w_n h).le) (YY_sing _) (WT_noRef j)))
lemma O1_le {d} (s : d ∈ Sing) (n : NoRef mo d) : O1 mo d d ≤ 3 / 4 * NN d d := by
  let B : ONB := ⟨NN0, mo, three_le, fun _ a _ b => mo_on a b⟩
  obtain ⟨a, -, b, -⟩ := B.masses (B.good_sing s n)
  --> a : totq (S1 B.e) d ≤ NN.f d d;  b : (tot (O1 B.e)).f d d ≤ 2 * NN.f d d + totq (S1 B.e) d
  rw [tot_sing _ s s] at b; change O1 B.e d d ≤ _; /-> b : 4 * (O1 B.e).f d d ≤ 2 * NN.f d d + totq (S1 B.e) d  ⊢ (O1 B.e).f d d ≤ 3 / 4 * NN.f d d -/ linarith
lemma WT_ctr {o} (h : o < NN0) (a t) : NN (ctr a (asc (emb4 t))) (ctr (mo o) (asc (WT 0))) = 0 := by
  simp only [emb4_eq, S4, map_sum, map_smul, asc_tens, ctr_tens, PF.sum_l, PF.smul_l]
  --> ⊢ ∑ x ∈ 𝓜, ∑ x_1 ∈ 𝓜, ∑ x_2 ∈ 𝓜, ∑ x_3 ∈ 𝓜, t x x_1 x_2 x_3 * NN.f ((cmul (IP a (mo x))) (mo x_1 ⊠ (mo x_2 ⊠ mo x_3))) ((ctr (mo o)) (asc (WT 0))) = 0
  refine sum_eq_zero fun p _ => sum_eq_zero fun q b => sum_eq_zero fun r c => sum_eq_zero fun s d => ?_
  --> p : ℕ;  x✝ : p ∈ 𝓜;  q : ℕ;  b : q ∈ 𝓜;  r : ℕ;  c : r ∈ 𝓜;  s : ℕ;  d : s ∈ 𝓜
  --> ⊢ t p q r s * NN.f ((cmul (IP a (mo p))) (mo q ⊠ (mo r ⊠ mo s))) ((ctr (mo o)) (asc (WT 0))) = 0
  rw [Wt.pf_ip, Wt.ip_cmul_l, ← IP_ctr, ← asc_tens, IP_asc, ← cf, WT_cf 0 h (mem_range.1 b) (mem_range.1 c) (mem_range.1 d)]; /-> ⊢ t p q r s * ((starRingEnd ℂ) (IP a (mo p)) * 0).re = 0 -/ simp
end QC
end

open MeasureTheory
noncomputable section
open Finset ComplexConjugate
set_option autoImplicit false
namespace QC
open Numerics Real
lemma c1_tens (g) (w f : D X2) : c1 g (w ⊠ f) = ctr g w ⊠ f := D.ext fun y => by
  --> ⊢ ((c1 g) (w ⊠ f)).f y = ((ctr g) w ⊠ f).f y
  simp only [c1_ap, tens_ap, ctr_ap, ← integral_mul_const, mul_assoc]
lemma ctr2_der (e : D X2) {f : D X4} (h : f ∈ Sm _) (v x : X2) : HasDerivAt (fun t : ℝ => ctr2 e f (x + t • v)) (ctr2 e (der (v, 0) f) x) 0 := by
  obtain ⟨C, -, hC⟩ := (der (v, 0) f).2.2 0 le_rfl
  --> C : ℝ;  hC : ∀ (x : X2 × X2), ‖((der (v, 0)) f).f x‖ ≤ C * rexp (-0 * ‖x‖)
  have i (g : D X4) (x) : Integrable fun y => conj (e y) * g (x, y) := (D.dec2 e (sl (sw g) x)).int
  have := (hasDerivAt_integral_of_dominated_loc_of_deriv_le (F := fun (t : ℝ) y => conj (e y) * f (x + t • v, y))
    (F' := fun (t : ℝ) y => conj (e y) * der (v, 0) f (x + t • v, y)) (x₀ := 0) (bound := fun y => ‖e y‖ * C) Filter.univ_mem
    (.of_forall fun t => (i _ _).1) (i _ _) (i _ _).1 (.of_forall fun y t _ => norm_mul_le_of_le (by simp) (by simpa using hC _))
    (e.2.int.norm.mul_const C) (.of_forall fun y t _ => by
      --> y : X2;  t : ℝ;  x✝ : t ∈ Set.univ
      --> ⊢ HasDerivAt (fun x_1 => (starRingEnd ℂ) (e.f y) * f.f (x + x_1 • v, y)) ((starRingEnd ℂ) (e.f y) * ((der (v, 0)) f).f (x + t • v, y)) t
      have k : HasDerivAt (fun t : ℝ => (x + t • v, y)) (v, 0) t := by
        simpa only [id, one_smul] using (((hasDerivAt_id t).smul_const v).const_add x).prodMk (hasDerivAt_const t y)
      rw [der_fderiv h]; exact (((h.1.differentiable (by simp) _).hasFDerivAt.comp_hasDerivAt t k).const_mul _))).2
  --> this : HasDerivAt (fun n => ∫ (a : X2), (starRingEnd ℂ) (e.f a) * f.f (x + n • v, a)) (∫ (a : X2), (starRingEnd ℂ) (e.f a) * ((der (v, 0)) f).f (x + 0 • v, a)) 0
  simpa only [ctr2_ap, zero_smul, add_zero] using this
lemma sm_ctr2 (e : D X2) {f : D X4} (h : f ∈ Sm _) (c : HasCompactSupport f.f) : ctr2 e f ∈ Sm _ := by
  refine (sm_of _ ?_ (ctr2_der e h)).1
  --> ⊢ ContDiff ℝ (↑⊤) ((ctr2 e) f).f
  have := contDiffOn_convolution_right_with_param_comp (𝕜 := ℝ) (μ := volume) (n := ⊤) (ContinuousLinearMap.mul ℝ ℂ) (s := Set.univ)
    (v := fun _ : X2 => (0 : X2)) contDiffOn_const (f := fun y => conj (e y)) (g := fun x y => f (x, -y)) (k := (fun z : X4 => -z.2) '' tsupport f.f)
    isOpen_univ (IsCompact.image c (by fun_prop)) (fun p x _ n => image_eq_zero_of_notMem_tsupport fun m => n ⟨_, m, neg_neg x⟩)
    e.2.cj.int.locallyIntegrable (h.1.comp (contDiff_fst.prodMk contDiff_snd.neg)).contDiffOn
  --> this : ContDiffOn ℝ (↑⊤) (fun x => MeasureTheory.convolution (fun y => (starRingEnd ℂ) (e.f y)) (fun y => f.f (x, -y)) (ContinuousLinearMap.mul ℝ ℂ) volume 0) Set.univ
  rw [contDiffOn_univ] at this; rw [funext (ctr2_ap e f)]
  --> this : ContDiff ℝ ↑⊤ fun x => …
  --> ⊢ ContDiff ℝ ↑⊤ fun x => ∫ (y : X2), (starRingEnd ℂ) (e.f y) * f.f (x, y)
  simpa only [convolution_def, ContinuousLinearMap.mul_apply', zero_sub, neg_neg] using this
/-- Functions whose contractions with the occupied orbitals are smooth. -/
def Nice : Submodule ℝ (D X4) where
  carrier := {f | f ∈ Sm _ ∧ ∀ r < 2, ∀ s < 2, ctr2 (mo r ⊠ mo s) f ∈ Sm X2}
  zero_mem' := ⟨zero_mem _, fun _ _ _ _ => by rw [map_zero]; /-> ⊢ 0 ∈ Sm X2 -/ exact zero_mem _⟩
  add_mem' a b := ⟨add_mem a.1 b.1, fun r x s y => by rw [map_add]; /-> ⊢ (ctr2 (mo r ⊠ mo s)) a✝ + (ctr2 (mo r ⊠ mo s)) b✝ ∈ Sm X2 -/ exact add_mem (a.2 r x s y) (b.2 r x s y)⟩
  smul_mem' c _ a := ⟨Submodule.smul_mem _ c a.1, fun r x s y => by rw [map_smul]; /-> ⊢ c • (ctr2 (mo r ⊠ mo s)) x✝ ∈ Sm X2 -/ exact Submodule.smul_mem _ c (a.2 r x s y)⟩
lemma nice_tens {f g : D X2} (a : f ∈ Sm _) (b : g ∈ Sm _) : f ⊠ g ∈ Nice := ⟨(sm_tens a b).1, fun _ _ _ _ => by rw [ctr2_tens]; /-> ⊢ (cmul (IP (mo x✝³ ⊠ mo x✝¹) g)) f ∈ Sm X2 -/ exact (sm_cmul _ a).1⟩
lemma nice_ev {f} (a : f ∈ Nice) : ev f ∈ Nice := Nice.smul_mem _ (add_mem a ⟨sm_pu a.1, fun r x s y => by
  --> ⊢ (ctr2 (mo r ⊠ mo s)) (pu f) ∈ Sm X2
  rw [ctr2_eq, show sw (pu f) = pt (sw f) from rfl, ctr_pt, sw_tens]; /-> ⊢ (ctr (mo s ⊠ mo r)) (sw f) ∈ Sm X2 -/ exact a.2 s y r x⟩)
def Poc : D X4 →ₗ[ℝ] D X4 := ⟨⟨fun f => ∑ r ∈ range 2, ∑ s ∈ range 2, ctr2 (mo r ⊠ mo s) f ⊠ (mo r ⊠ mo s),
  fun _ _ => by simp only [map_add, add_tens, sum_add_distrib]⟩, fun _ _ => by simp only [map_smul, smul_tens, smul_sum, RingHom.id_apply]⟩
lemma Poc_eq (f) : Poc f = ∑ r ∈ range 2, ∑ s ∈ range 2, ctr2 (mo r ⊠ mo s) f ⊠ (mo r ⊠ mo s) := rfl
def loc (B : PF (D X4)) : PF (D X4) := ((B.comp Poc).plus (B.scale (1 / 16) (by norm_num))).comp ((1 / 2 : ℝ) • (.id + pu))
lemma loc_ap (B f) : loc B f f = B (Poc (ev f)) (Poc (ev f)) + 1 / 16 * B (ev f) (ev f) := rfl
def Loc (B : D X4 → D X4 → ℝ) (w : D X2) := ∀ e ∈ Sm X2, ∀ f ∈ Sm X4, ctr2 e f = 0 → B (w ⊠ e) f = 0
lemma Wt.loc (W : Wt X2) (w) : Loc W.fst.pf w := fun e _ f _ z => by rw [W.pf_ctr2, z, PF.zero_r]
lemma NN_loc (w) : Loc (NN : PF (D X4)) w := W1.loc w
lemma A1_loc (w) : Loc A1 w := fun e a f b z => by simp only [A1_ap, Wt.loc _ w e a f b z, mul_zero, sum_const_zero]
lemma K1_loc (w) (h : w ∈ Sm _) : Loc K1 w := fun e a f b z => by
  --> ⊢ K1.f (w ⊠ e) f = 0
  have k (v) : ctr2 e (der (v, 0) f) = 0 := D.ext fun x => (ctr2_der e b v x).unique (by rw [z]; /-> v x : X2  ⊢ HasDerivAt (fun t => D.f 0 (x + t • v)) (D.f 0 x) 0 -/ exact hasDerivAt_const _ _)
  rw [K1_eq (sm_tens h a).1 b, K0, kin_ap]; /-> ⊢ 1 / 2 * ∑ k, NN.f ((der ((ax k, 0), 0)) (w ⊠ e)) ((der ((ax k, 0), 0)) f) = 0 -/ simp only [der_fst h a, NN_ctr2 _ e, k, PF.zero_r, sum_const_zero, mul_zero]
lemma fr_loc (M w) : Loc (fr M) w := fun e _ f _ z => sum_eq_zero fun p _ => sum_eq_zero fun q _ => by
  --> ⊢ M p q * NN.f ((c1 (mo q)) (w ⊠ e)) ((c1 (mo p)) f) = 0
  rw [c1_tens, c1_eq, ← NN_ctr, ← asc_tens, NN_asc, NN_ctr2, z, PF.zero_r, mul_zero]
lemma fr_sub (M N : Mat) (f g) : fr (fun p q => M p q - N p q) f g = fr M f g - fr N f g := by simp only [fr, sub_mul, sum_sub_distrib]
lemma fr_psd {M} (h : Psd NN0 M) (f) : 0 ≤ fr M f f := (h.fn fun p => c1 (mo p) f).trans_eq (sum_lt fun p _ => sum_lt fun q _ => by rw [(NN).symm])
lemma gbl_pos (j k) : 0 ≤ gbl j k := sqrt_nonneg _
variable [F2 : Fact Facts2] [F3 : Fact Facts3] [F4 : Fact Facts4] [F5 : Fact Facts5] [F7 : Fact Facts7] [F8 : Fact Facts8] [F9 : Fact Facts9] {d f : D X4}
lemma occ_lt {o} (h : o < 2) : o < NN0 := by have := three_le; omega
lemma nice_emb4 (t) : emb4 t ∈ Nice := by
  rw [emb4_col]; /-> ⊢ ∑ r ∈ 𝓜, ∑ s ∈ 𝓜, (emb2 fun x1 x2 => t x1 x2 r s) ⊠ (mo r ⊠ mo s) ∈ Nice -/ exact sum_mem fun _ a => sum_mem fun _ b => nice_tens (sm_emb2 _) (sm_mo2 (mem_range.1 a) (mem_range.1 b))
lemma nice_WT (j) : WT j ∈ Nice := by
  have e (B) (r) (h : r < 2) : ctr2 (mo r) (emb2 B) ∈ Sm _ := by
    rw [ctr2_emb2 (occ_lt h)]; /-> ⊢ ∑ p ∈ 𝓜, B p r • mo p ∈ Sm Space -/ exact sum_mem fun p k => Submodule.smul_mem _ _ (mo_sm (mem_range.1 k))
  --> e : ∀ (B : Mat), ∀ r < 2, (ctr2 (mo r)) (emb2 B) ∈ Sm Space
  have w {a} (ha : a < 6) (r) (h : r < 2) : ctr2 (mo r) (wf a 0) ∈ Sm _ := by
    have l := lab_lt (occ_lt h)
    --> l : lab r < 65
    have g {k} (x : k < 2 * nT (bs a)) : ctr (mo r) (gg a k) ∈ Sm _ := by
      rw [mo, orb, cmb, ctr_sum]; refine sum_mem fun i y => ?_
      --> i : ℕ;  y : i ∈ range (nR (mg (lab r)))
      --> ⊢ (ctr (CO (mg (lab r)) (rad r) i • prim (lab r) i)) (gg a k) ∈ Sm Space
      have := ctr_g2 (gg_ok ha x) (pa_pos l (mem_range.1 y)) (tf (bs a) k 3) (tf (bs a) k 4) (pc (mg (lab r)) i) l
      rw [ctr_smul, prim, gg, this.2]; exact Submodule.smul_mem _ _ (Submodule.smul_mem _ _ (g1_lap this.1 this.1 _ _).1)
    --> g : ∀ {k : ℕ}, k < 2 * nT (bs a) → (ctr (mo r)) (gg a k) ∈ Sm Space
    rw [wf, map_sub]; refine sub_mem ?_ (e _ r h)
    --> ⊢ (ctr2 (mo r)) (fn 1 a 0) ∈ Sm Space
    rw [ctr2_eq, fn_sw ha, fn1]; simp only [map_smul, map_sum, map_add]
    --> ⊢ sg a • ∑ x ∈ range (nT (bs a)), cv a 0 x • ((ctr (mo r)) (gg a (2 * x)) + sg a • (ctr (mo r)) (gg a (2 * x + 1))) ∈ Sm Space
    refine Submodule.smul_mem _ _ (sum_mem fun k x => ?_); rw [mem_range] at x; /-> k : ℕ;  x : k < nT (bs a)  ⊢ cv a 0 k • ((ctr (mo r)) (gg a (2 * k)) + sg a • (ctr (mo r)) (gg a (2 * k + 1))) ∈ Sm Space -/ smooth <;> exact g (by omega)
  --> w : ∀ {a : ℕ}, a < 6 → ∀ r < 2, (ctr2 (mo r)) (wf a 0) ∈ Sm Space
  have x (a) {A B : D X2} (s : A ∈ Sm _) (t : B ∈ Sm _) (u : ∀ r < 2, ctr2 (mo r) A ∈ Sm _) (v : ∀ r < 2, ctr2 (mo r) B ∈ Sm _) : xr a (A ⊠ B) ∈ Nice := by
    have : px (A ⊠ B) ∈ Nice := ⟨sm_px (sm_tens s t).1, fun r x s y => by
      --> r : ℕ;  x : r < 2;  s : ℕ;  y : s < 2  ⊢ (ctr2 (mo r ⊠ mo s)) (px (A ⊠ B)) ∈ Sm X2
      rw [show ctr2 (mo r ⊠ mo s) (px (A ⊠ B)) = ctr2 (mo r) A ⊠ ctr2 (mo s) B from D.ext fun y => IP_tens (mo r) (sl (sw A) y.1) (mo s) (sl (sw B) y.2)]
      --> ⊢ (ctr2 (mo r)) A ⊠ (ctr2 (mo s)) B ∈ Sm X2
      exact (sm_tens (u r x) (v s y)).1⟩
    rw [xr_eq]; generalize px (A ⊠ B) = f at this
    --> f : D X4;  this : f ∈ Nice  ⊢ cx a 0 • f + cx a 1 • pt f ∈ Nice
    exact add_mem (Nice.smul_mem _ this) (Nice.smul_mem _ ⟨sm_pt this.1, fun r x s y => sm_sw (this.2 r x s y)⟩)
  rw [WT_eq]; refine Nice.smul_mem _ (add_mem (add_mem ?_ ?_) (add_mem ?_ ?_)) <;> refine sum_mem fun a h => ?_ <;> rw [mem_range] at h
  --> a : ℕ;  h : a < 6  ⊢ wf a 0 ⊠ SS2 j a ∈ Nice
  exacts [nice_tens (wf_sm h 0) (SS2_sm j a), nice_tens (SS2_sm j a) (wf_sm h 0), x a (wf_sm h 0) (SS2_sm j a) (w h) (e _), x a (SS2_sm j a) (wf_sm h 0) (e _) (w h)]
lemma sm_Poc (h : f ∈ Nice) : Poc f ∈ Sm _ := sum_mem fun r a => sum_mem fun s b =>
  (sm_tens (h.2 r (mem_range.1 a) s (mem_range.1 b)) (sm_mo2 (occ_lt (mem_range.1 a)) (occ_lt (mem_range.1 b)))).1
lemma ctr2_Poc {p q} (a : p < NN0) (b : q < NN0) (f) : ctr2 (mo p ⊠ mo q) (Poc f) = if p < 2 ∧ q < 2 then ctr2 (mo p ⊠ mo q) f else 0 := by
  simp only [Poc_eq, map_sum, ctr2_tens]; rw [sum_lt fun r x => sum_lt fun s y => by rw [mo2_on a b (occ_lt x) (occ_lt y), cmul_real]]
  --> ⊢ ∑ i ∈ range 2, ∑ i_1 ∈ range 2, (dl p i * dl q i_1) • (ctr2 (mo i ⊠ mo i_1)) f = …
  by_cases x : p < 2 <;> by_cases y : q < 2 <;> simp only [dl, mul_ite, mul_one, mul_zero, ite_smul, zero_smul, one_smul, sum_ite_eq, mem_range, x, y, if_true, if_false, sum_const_zero, and_self, and_false, false_and]
lemma Loc.Poc {B : PF (D X4)} {w} (h : Loc B w) (n : f ∈ Nice) {p q} (a : p < NN0) (b : q < NN0) :
    B (w ⊠ (mo p ⊠ mo q)) (Poc f) = if p < 2 ∧ q < 2 then B (w ⊠ (mo p ⊠ mo q)) f else 0 := by
  split_ifs with e
  --> e : p < 2 ∧ q < 2  ⊢ B.f (w ⊠ (mo p ⊠ mo q)) (QC.Poc f) = B.f (w ⊠ (mo p ⊠ mo q)) f
  · rw [← sub_eq_zero, ← PF.sub_r]; /-> ⊢ B.f (w ⊠ (mo p ⊠ mo q)) (QC.Poc f - f) = 0 -/ exact h _ (sm_mo2 a b) _ (sub_mem (sm_Poc n) n.1) (by rw [map_sub, ctr2_Poc a b, if_pos e, sub_self])
  --> e : ¬(p < 2 ∧ q < 2)  ⊢ B.f (w ⊠ (mo p ⊠ mo q)) (QC.Poc f) = 0
  · exact h _ (sm_mo2 a b) _ (sm_Poc n) (by rw [ctr2_Poc a b, if_neg e])
lemma loc_le {B} (i : Inv3 B) (h : ∀ w ∈ Sm _, Loc B w) (s : d ∈ Sing) (n : d ∈ Nice) : loc B d d ≤ 17 / 32 * B d d := by
  have e := i.ev s; have m := nice_ev n
  --> e : B.f (ev d) (ev d) = 1 / 2 * B.f d d;  m : ev d ∈ Nice
  rw [loc_ap]; generalize ev d = f at e m
  --> f : D X4;  e : B.f f f = 1 / 2 * B.f d d;  m : f ∈ Nice
  --> ⊢ B.f (Poc f) (Poc f) + 1 / 16 * B.f f f ≤ 17 / 32 * B.f d d
  have k : B (Poc f) (Poc f - f) = 0 := by
    nth_rw 1 [Poc_eq]; simp only [PF.sum_l]; refine sum_eq_zero fun p a => sum_eq_zero fun q b => ?_; rw [mem_range] at a b
    --> p : ℕ;  a : p < 2;  q : ℕ;  b : q < 2  ⊢ B.f ((ctr2 (mo p ⊠ mo q)) f ⊠ (mo p ⊠ mo q)) (Poc f - f) = 0
    rw [PF.sub_r, (h _ (m.2 p a q b)).Poc m (occ_lt a) (occ_lt b), if_pos ⟨a, b⟩, sub_self]
  have := B.pos (Poc f - f); simp only [PF.sub_l, PF.sub_r, B.symm f (Poc f)] at k this; /-> k : B.f (Poc f) (Poc f) - B.f (Poc f) f = 0;  this : 0 ≤ B.f (Poc f) (Poc f) - B.f (Poc f) f - (B.f (Poc f) f - B.f f f) -/ linarith
lemma loc_n {B} (i : Inv3 B) (h : ∀ w ∈ Sm _, Loc B w) (s : d ∈ Sing) (n : d ∈ Nice) {c : ℝ} (k : B.n d ≤ c) : (loc B).n d ≤ 0.73 * c :=
  PF.n_le _ (by linarith [B.n0 d]) (by linarith [loc_le i h s n, B.le_sq k, sq_nonneg c])
lemma gbl_le (B : PF (D X4)) (i : ∀ f g, B (pu f) (pu g) = B f g) (b : PF (D X2)) (F : ℕ → D X2) (j k)
    (e : ∀ x < 6, ∀ y < 6, ∀ A C, B (F x ⊠ emb2 A) (F y ⊠ emb2 C) = b (F x) (F y) * dot A C) (l : ∀ a < 6, Loc B (F a))
    (h : ∀ a < 6, b.n (F a) ≤ bet k a) (n : d ∈ Nice) : |∑ a ∈ range 6, B (F a ⊠ SS2 j a) d| ≤ gbl j k * (loc B).n d := by
  have a := gram_abs B b F (SS2 j) (sS j j) (bet k) (fun _ => 1) (by simp) (fun x u y v => e x u y v _ _) h
  --> a : B.n (∑ a ∈ range 6, 1 • F a ⊠ SS2 j a) ≤ √(∑ x ∈ range 6, ∑ y ∈ range 6, |sS j j x y| * (1 * bet k x * (1 * bet k y)))
  simp only [one_smul, one_mul] at a
  --> a : B.n (∑ x ∈ range 6, F x ⊠ SS2 j x) ≤ √(∑ x ∈ range 6, ∑ x_1 ∈ range 6, |sS j j x x_1| * (bet k x * bet k x_1))
  have c (a) (x : a < 6) := B.cs' (show B.n (F a ⊠ emb2 (Sl j a)) ≤ |bet k a| * √(∑ p ∈ 𝓜, ∑ q ∈ 𝓜, Sl j a p q * Sl j a p q) by
    rw [PF.n, e a x a x, sqrt_mul (PF.pos _ _)]; exact mul_le_mul_of_nonneg_right ((h a x).trans (le_abs_self _)) (sqrt_nonneg _)) (le_refl (B.n (ev d)))
  --> c : ∀ a < 6, |B.f (F a ⊠ emb2 (Sl j a)) (ev d)| ≤ |bet k a| * √(∑ p ∈ 𝓜, ∑ q ∈ 𝓜, Sl j a p q * Sl j a p q) * B.n (ev d)
  refine abs_of (abs_add_of (B.cs' a (le_refl (B.n (Poc (ev d))))) (abs_sum_lt c)) ?_ ?_
  --> ⊢ … = B.f (∑ x ∈ range 6, F x ⊠ SS2 j x) (Poc (ev d)) + ∑ i ∈ range 6, B.f (F i ⊠ emb2 (Sl j i)) (ev d)
  · rw [PF.sum_l, ← sum_add_distrib]; refine sum_lt fun a x => ?_
    --> a : ℕ;  x : a < 6
    --> ⊢ B.f (F a ⊠ SS2 j a) d = B.f (F a ⊠ SS2 j a) (Poc (ev d)) + B.f (F a ⊠ emb2 (Sl j a)) (ev d)
    trans B (F a ⊠ SS2 j a) (ev d)
    --> ⊢ B.f (F a ⊠ SS2 j a) d = B.f (F a ⊠ SS2 j a) (ev d)
    · rw [ev, PF.smul_r, PF.add_r, ← i _ (pu d), pu_pu, pu_tens, SS2_sw, sg_one x, one_smul]; /-> ⊢ B.f (F a ⊠ SS2 j a) d = 1 / 2 * (B.f (F a ⊠ SS2 j a) d + B.f (F a ⊠ SS2 j a) d) -/ ring
    --> ⊢ B.f (F a ⊠ SS2 j a) (ev d) = B.f (F a ⊠ SS2 j a) (Poc (ev d)) + B.f (F a ⊠ emb2 (Sl j a)) (ev d)
    simp only [SS2, emb2_eq, tens_sum, tens_smul, PF.sum_l, PF.smul_l, ← sum_add_distrib]; refine sum_lt fun p y => sum_lt fun q z => ?_
    --> p : ℕ;  y : p < NN0;  q : ℕ;  z : q < NN0
    --> ⊢ St j a p q * B.f (F a ⊠ (mo p ⊠ mo q)) (ev d) = St j a p q * B.f (F a ⊠ (mo p ⊠ mo q)) (Poc (ev d)) + Sl j a p q * B.f (F a ⊠ (mo p ⊠ mo q)) (ev d)
    rw [(l a x).Poc (nice_ev n) y z, Sl]; /-> ⊢ … = (St j a p q * if p < 2 ∧ q < 2 then B.f (F a ⊠ (mo p ⊠ mo q)) (ev d) else 0) + (if p < 2 ∧ q < 2 then 0 else St j a p q) * B.f (F a ⊠ (mo p ⊠ mo q)) (ev d) -/ split_ifs <;> ring
  --> ⊢ √(∑ x ∈ range 6, ∑ x_1 ∈ range 6, |sS j j x x_1| * (bet k x * bet k x_1)) * B.n (Poc (ev d)) + ∑ i ∈ range 6, |bet k i| * √(∑ p ∈ 𝓜, ∑ q ∈ 𝓜, Sl j i p q * Sl j i p q) * B.n (ev d) ≤ gbl j k * (loc B).n d
  · have z (a b x y : ℝ) : a * x + b * y ≤ √(a ^ 2 + 16 * b ^ 2) * √(x ^ 2 + 1 / 16 * y ^ 2) := by
      rw [← sqrt_mul (by positivity)]; /-> ⊢ a * x + b * y ≤ √((a ^ 2 + 16 * b ^ 2) * (x ^ 2 + 1 / 16 * y ^ 2)) -/ exact le_of_abs_le (abs_le_sqrt (by linarith only [sq_nonneg (a * y / 4 - 4 * b * x)]))
    rw [← sum_mul, gbl, show (loc B).n d = √(loc B d d) from rfl, loc_ap, ← B.n_sq, ← B.n_sq]; /-> ⊢ … + (∑ i ∈ range 6, …) * B.n (ev d) ≤ √(√(∑ a ∈ range 6, ∑ b ∈ range 6, |sS j j a b| * (bet k a * bet k b)) ^ 2 + 16 * (∑ a ∈ range 6, |bet k a| * √(∑ p ∈ 𝓜, ∑ q ∈ 𝓜, Sl j a p q * Sl j a p q)) ^ 2) * √(B.n (Poc (ev d)) ^ 2 + 1 / 16 * B.n (ev d) ^ 2) -/ exact z ..
lemma loc_N (s : d ∈ Sing) (n : NoRef mo d) : loc NN d d ≤ S1 mo d / 3 + 19 / 96 * NN d d ∧ loc (O1 mo) d d ≤ S1 mo d / 2 + 3 / 128 * NN d d := by
  have a := (ONB.pauli ⟨NN0, mo, three_le, fun _ a _ b => mo_on a b⟩ s n).trans (min_le_right _ _)
  --> a : ∑ p ∈ range 2, ∑ q ∈ range 2, NN.f ((ctr2 ({ M := NN0, e := mo, big := ⋯, on := ⋯ }.e p ⊠ { M := NN0, e := mo, big := ⋯, on := ⋯ }.e q)) (ev d)) ((ctr2 ({ M := NN0, e := mo, big := ⋯, on := ⋯ }.e p ⊠ { M := NN0, e := mo, big := ⋯, on := ⋯ }.e q)) (ev d)) ≤ S1 { M := NN0, e := mo, big := ⋯, on := ⋯ }.e d / 3 + NN.f d d / 6
  have i : Inv3 (O1 mo) := ⟨fun f g => by simp only [O1_ap, c1_px], fun f g => by simp only [O1_ap, c1_pu]⟩
  have y : pt (ev d) = ev d := by simp only [ev, map_add, map_smul, Sing.rel s, pt_pt, add_comm]
  have z := S1_ev mo s
  --> z : S1 mo (ev d) = 1 / 2 * S1 mo d
  rw [loc_ap, loc_ap, inv3_NN.ev s, i.ev s]; generalize ev d = f at a y z
  --> f : D X4;  a : ∑ p ∈ range 2, ∑ q ∈ range 2, NN.f (… f) (… f) ≤ …;  y : pt f = f
  --> z : S1 mo f = 1 / 2 * S1 mo d
  --> ⊢ NN.f (Poc f) (Poc f) + 1 / 16 * (1 / 2 * NN.f d d) ≤ S1 mo d / 3 + 19 / 96 * NN.f d d ∧ (O1 mo).f (Poc f) (Poc f) + 1 / 16 * (1 / 2 * (O1 mo).f d d) ≤ S1 mo d / 2 + 3 / 128 * NN.f d d
  have k (w) {p q} (a : p < 2) (b : q < 2) : NN (w ⊠ (mo p ⊠ mo q)) (Poc f) = NN w (ctr2 (mo p ⊠ mo q) f) := by rw [NN_ctr2, ctr2_Poc (occ_lt a) (occ_lt b), if_pos ⟨a, b⟩]
  have e1 : NN (Poc f) (Poc f) = ∑ p ∈ range 2, ∑ q ∈ range 2, NN (ctr2 (mo p ⊠ mo q) f) (ctr2 (mo p ⊠ mo q) f) := by
    nth_rw 1 [Poc_eq]; simp only [PF.sum_l]; /-> ⊢ ∑ x ∈ range 2, ∑ i ∈ range 2, NN.f ((ctr2 (mo x ⊠ mo i)) f ⊠ (mo x ⊠ mo i)) (Poc f) = … -/ exact sum_lt fun p a => sum_lt fun q b => k _ a b
  have e2 : O1 mo (Poc f) (Poc f) = S1 mo f := by
    rw [O1_ap]; refine sum_lt fun o _ => ?_
    --> o : ℕ;  x✝ : o < 2
    --> ⊢ NN.f ((c1 (mo o)) (Poc f)) ((c1 (mo o)) (Poc f)) = ∑ b ∈ range 2, ∑ c ∈ range 2, NN.f (th mo f o b c) (th mo f o b c)
    nth_rw 1 [Poc_eq]; simp only [map_sum, PF.sum_l]; refine sum_lt fun p a => sum_lt fun q b => ?_
    --> p : ℕ;  a : p < 2;  q : ℕ;  b : q < 2
    --> ⊢ NN.f ((c1 (mo o)) ((ctr2 (mo p ⊠ mo q)) f ⊠ (mo p ⊠ mo q))) ((c1 (mo o)) (Poc f)) = NN.f (th mo f o p q) (th mo f o p q)
    have t (g) : NN g (ctr (mo o) (ctr2 (mo p ⊠ mo q) f)) = NN g (th mo f o p q) := by
      rw [Wt.pf_ip, Wt.pf_ip, IP_th, ← IP_ctr, ← IP_ctr2, ← IP_pt, y]
    rw [c1_tens, c1_eq, ← NN_ctr, ← asc_tens, NN_asc, k _ a b, NN_ctr, t, PF.symm, t]
  dsimp only at a; /-> a : ∑ p ∈ range 2, ∑ q ∈ range 2, NN.f ((ctr2 (mo p ⊠ mo q)) f) ((ctr2 (mo p ⊠ mo q)) f) ≤ S1 mo d / 3 + NN.f d d / 6 -/ constructor <;> linarith only [a, z, e1, e2, O1_le s n]
lemma exists_XF : ∃ B : PF (D X4), Inv3 B ∧ ∀ f ∈ Sm _, ∀ g ∈ Sm _, B f g = K1 f g - A1 f g - eps * NN f g - fr (Ls 2) f g := by
  obtain ⟨B, h⟩ : ∃ B : PF (D X4), ∀ f g, B f g = fr (fun p q => Ls 0 p q - Ls 2 p q) f g :=
    ⟨⟨fr fun p q => Ls 0 p q - Ls 2 p q, fun f g => sum_comm.trans (sum_lt fun p _ => sum_lt fun q _ => by beta_reduce; rw [Ls_symm 0, Ls_symm 2, PF.symm]), fr_add _, fr_smul _,
      fr_psd F9.out.2.2.2.2.2.2.1.1⟩, fun _ _ => rfl⟩
  refine ⟨DH.plus B, ⟨fun f g => ?_, fun f g => ?_⟩, fun f a g b => ?_⟩
  --> f g : D X4  ⊢ (DH.plus B).f (px f) (px g) = (DH.plus B).f f g
  · simp only [PF.plus_apply, h, DH_inv.x, fr, c1_px]
  --> f g : D X4  ⊢ (DH.plus B).f (pu f) (pu g) = (DH.plus B).f f g
  · simp only [PF.plus_apply, h, DH_inv.u, fr, c1_pu]
  --> f : D X4;  a : f ∈ Sm X4;  g : D X4;  b : g ∈ Sm X4
  --> ⊢ (DH.plus B).f f g = K1.f f g - A1.f f g - eps * NN.f f g - fr (Ls 2) f g
  · rw [PF.plus_apply, h, fr_sub, DH_eq a b]; /-> ⊢ … - fr (Ls 0) f g + (fr (Ls 0) f g - fr (Ls 2) f g) = K1.f f g - A1.f f g - eps * NN.f f g - fr (Ls 2) f g -/ ring
/-- The defect of a weaker one-electron lower bound, which controls the kinetic energy of the excited electrons. -/
def XF : PF (D X4) := exists_XF.choose
lemma XF_eq : ∀ f ∈ Sm _, ∀ g ∈ Sm _, XF f g = K1 f g - A1 f g - eps * NN f g - fr (Ls 2) f g := exists_XF.choose_spec.2
lemma fr_low {M : Mat} {a b : ℝ} (a0 : 0 ≤ a) (p : Psd NN0 fun p q => M p q + kd p q * (a + b * goc p)) (h : f ∈ Sm _) :
    0 ≤ fr M f f + a * NN f f + b * O1 mo f f := by
  have c := (Lift.sum 𝓜 fun p _ => NN_lift (c1 (mo p) f) (c1 (mo p) f)).le (lift1 h).2.2.2 fun y =>
    ON.bessel (s := 𝓜) (e := mo) ⟨fun p a => by simpa using mo_on (mem_range.1 a) (mem_range.1 a),
      fun p a q b e => by simpa [dl, e] using mo_on (mem_range.1 a) (mem_range.1 b)⟩ _
  --> c : ∑ i ∈ 𝓜, NN.f ((c1 (mo i)) f) ((c1 (mo i)) f) ≤ NN.f f f
  have o : ∑ p ∈ 𝓜, goc p * NN (c1 (mo p) f) (c1 (mo p) f) = O1 mo f f :=
    by rw [sum_cut (k := 2) (occ_lt one_lt_two) fun p _ e => by rw [goc, if_neg e, zero_mul], O1_ap]; /-> ⊢ ∑ i ∈ range 2, goc i * NN.f ((c1 (mo i)) f) ((c1 (mo i)) f) = ∑ a ∈ range 2, NN.f ((c1 (mo a)) f) ((c1 (mo a)) f) -/ exact sum_lt fun p e => by rw [goc, if_pos e, one_mul]
  have x := fr_psd p f
  --> x : 0 ≤ fr (fun p q => M p q + kd p q * (a + b * goc p)) f f
  rw [show fr (fun p q => M p q + kd p q * (a + b * goc p)) f f = fr M f f + fr (fun p q => dl p q * (a + b * goc p)) f f by
    simp only [fr, add_mul, sum_add_distrib]; rfl, fr_diag] at x
  --> x : 0 ≤ fr M f f + ∑ p ∈ 𝓜, (a + b * goc p) * NN.f ((c1 (mo p)) f) ((c1 (mo p)) f)
  simp only [add_mul, sum_add_distrib, mul_assoc, ← mul_sum, o] at x; /-> x : 0 ≤ fr M f f + (a * ∑ i ∈ 𝓜, NN.f ((c1 (mo i)) f) ((c1 (mo i)) f) + b * (O1 mo).f f f) -/ linarith [mul_le_mul_of_nonneg_left c a0]
lemma loc_K (s : d ∈ Sing) (n : d ∈ Nice) : th2 * loc K1 d d ≤ 17 / 32 * XF d d + occT * loc (O1 mo) d d ∧
    loc A1 d d ≤ loc K1 d d + attN * loc NN d d + attO * loc (O1 mo) d d := by
  obtain ⟨-, p1, p2, a0⟩ := F9.out.2.2.2.2.2.2.1
  --> p1 : psd NN0 fun p q => Ls 1 p q - Ls 2 p q + kd p q * (0 + occT * goc p)
  --> p2 : psd NN0 fun p q => Ls 0 p q + kd p q * (attN + eps + attO * goc p);  a0 : 0 ≤ attN + eps
  have k {f} (h : f ∈ Sm _) : th2 * K1 f f ≤ XF f f + occT * O1 mo f f ∧ A1 f f ≤ K1 f f + attN * NN f f + attO * O1 mo f f := by
    have a := one_body4 h one_lt_two; have b := one_body4 h two_pos; have c := fr_low le_rfl p1 h
    --> a : eps * NN.f f f + fr (Ls 1) f f ≤ (1 - ↑1 * th2) * K1.f f f - A1.f f f
    --> b : eps * NN.f f f + fr (Ls 0) f f ≤ (1 - ↑0 * th2) * K1.f f f - A1.f f f
    --> c : 0 ≤ fr (fun i j => Ls 1 i j - Ls 2 i j) f f + 0 * NN.f f f + occT * (O1 mo).f f f
    rw [fr_sub] at c; rw [XF_eq f h f h]; push_cast at a b; /-> c : 0 ≤ fr (Ls 1) f f - fr (Ls 2) f f + 0 * NN.f f f + occT * (O1 mo).f f f;  a : eps * NN.f f f + fr (Ls 1) f f ≤ (1 - 1 * th2) * K1.f f f - A1.f f f;  b : eps * NN.f f f + fr (Ls 0) f f ≤ (1 - 0 * th2) * K1.f f f - A1.f f f  ⊢ th2 * K1.f f f ≤ K1.f f f - A1.f f f - eps * NN.f f f - fr (Ls 2) f f + occT * (O1 mo).f f f ∧ … -/ constructor <;> linarith only [a, b, c, fr_low a0 p2 h]
  have x := loc_le (B := XF) exists_XF.choose_spec.1 (fun w h e a f b z => by
    --> w : D X2;  h : w ∈ Sm X2;  e : D X2;  a : e ∈ Sm X2;  f : D X4;  b : f ∈ Sm X4;  z : (ctr2 e) f = 0
    --> ⊢ XF.f (w ⊠ e) f = 0
    rw [XF_eq _ (sm_tens h a).1 f b, K1_loc w h e a f b z, A1_loc w e a f b z, NN_loc w e a f b z, fr_loc _ w e a f b z]; ring) s n
  --> x : (loc XF).f d d ≤ 17 / 32 * XF.f d d
  have a := k (nice_ev n).1; have b := k (sm_Poc (nice_ev n))
  --> a : th2 * K1.f (ev d) (ev d) ≤ XF.f (ev d) (ev d) + occT * (O1 mo).f (ev d) (ev d) ∧ A1.f (ev d) (ev d) ≤ K1.f (ev d) (ev d) + attN * NN.f (ev d) (ev d) + attO * (O1 mo).f (ev d) (ev d)
  --> b : th2 * K1.f (Poc (ev d)) (Poc (ev d)) ≤ XF.f (Poc (ev d)) (Poc (ev d)) + occT * (O1 mo).f (Poc (ev d)) (Poc (ev d)) ∧ A1.f (Poc (ev d)) (Poc (ev d)) ≤ K1.f (Poc (ev d)) (Poc (ev d)) + attN * NN.f (Poc (ev d)) (Poc (ev d)) + attO * (O1 mo).f (Poc (ev d)) (Poc (ev d))
  simp only [loc_ap] at x ⊢; /-> x : XF.f (Poc (ev d)) (Poc (ev d)) + 1 / 16 * XF.f (ev d) (ev d) ≤ 17 / 32 * XF.f d d  ⊢ (long) -/ constructor <;> linarith only [a.1, a.2, b.1, b.2, x]
end QC
end

open MeasureTheory
noncomputable section
open Finset ComplexConjugate
set_option autoImplicit false
namespace QC
open Numerics Real
def Tr (j : ℕ) := Ph j + WT j
def ownp (a : ℕ) := fn 1 a 0 + emb2 (PM 0 a 3)
def yy (j : ℕ) := yT j + (yA j + yB j) + spp j
def BB (f g : D X4) := 4 * beta * NN f g - 8 * FD occ f g
def Aw (a : ℕ) := ∑ p ∈ 𝓜, mo p ⊠ (occ p • ctr (mo p) (wf a 0))
def rho4 (j : ℕ) (d : D X4) := 2 * ∑ a ∈ range 6, K1 (xi a ⊠ SS2 j a) d -
  2 * ∑ i ∈ range 5, ZZ i * ∑ a ∈ range 6, (nuc2 i).W.fst.pf (errA a i ⊠ SS2 j a) d +
  ∑ a ∈ range 6, V4 (errV a ⊠ SS2 j a) d + ∑ a ∈ range 6, NN (errN a ⊠ SS2 j a) d
lemma FD_inv (w) : Inv3 (FD w) := ⟨fun f g => by simp only [FD_ap, c1_px], fun f g => by simp only [FD_ap, c1_pu]⟩
variable [F2 : Fact Facts2] [F3 : Fact Facts3] [F4 : Fact Facts4] [F5 : Fact Facts5] [F6 : Fact Facts6] [F7 : Fact Facts7] [F8 : Fact Facts8] [F9 : Fact Facts9] {j a : ℕ} {d : D X4}
def rest2 (j : ℕ) (d : D X4) := 2 * DH (emb4 (zt j)) d + 2 * DH (spp j) d + rho4 j d + ∑ a ∈ range 6, NN (wf a 0 ⊠ emb2 (fW j a)) d +
  4 * j * ∑ a ∈ range 6, NN (Aw a ⊠ SS2 0 a) d
lemma Ph_sing (h : j < 2) : Ph j ∈ Sing := ten_sing two_pos h
lemma Tr_sing (h : j < 2) : Tr j ∈ Sing := add_mem (Ph_sing h) (YY_sing _)
lemma Tr_sm (j) : Tr j ∈ Sm _ := add_mem (sm_emb4 _) (sm_YY (zW_sm j))
lemma occ_pos {p} (h : p < NN0) : 0 ≤ occ p := by
  obtain ⟨a, b, c⟩ := F8.out.2.1; have := c p h; /-> a : 0 ≤ Avir;  b : Avir ≤ Alo;  c : ∀ p < NN0, if p < 2 then Alo ≤ occ p ∧ occ p ≤ Ahi else 0 ≤ occ p ∧ occ p ≤ Avir;  this : if p < 2 then Alo ≤ occ p ∧ occ p ≤ Ahi else 0 ≤ occ p ∧ occ p ≤ Avir -/ split_ifs at this <;> linarith [this.1]
lemma G_split (a) : fn 1 a 0 = emb2 (PM 0 a 0) + wf a 0 := by rw [wf]; /-> ⊢ fn 1 a 0 = emb2 (PM 0 a 0) + (fn 1 a 0 - emb2 (PM 0 a 0)) -/ abel
lemma yt_emb (j) : emb4 (yt j) = (6 : ℝ) • Ph j - ∑ a ∈ range 6, emb2 (own a) ⊠ SS2 j a := by
  simp only [Ph, SS2, emb_tens, ← map_sum, ← map_smul, ← map_sub]; congr 1; ext p q r s; /-> p q r s : ℕ  ⊢ yt j p q r s = (6 • ten 0 j - ∑ x ∈ range 6, fun p q r s => own x p q * St j x r s) p q r s -/ simp [yt_eq]
lemma Tr_split (j) : (6 : ℝ) • Tr j = yy j + (P4.mul (emb4 (Xt j)) + ∑ a ∈ range 6, ownp a ⊠ SS2 j a) := by
  simp only [Tr, WT_eq, yy, yT, yt_emb, ownp, G_split, show ∀ a, own a = PM 0 a 0 + PM 0 a 3 from fun _ => rfl, map_add, add_tens, sum_add_distrib, zW]; /-> ⊢ 6 • (Ph j + (1 / 6) • (∑ a ∈ range 6, wf a 0 ⊠ SS2 j a + spp j + (yA j + yB j))) = 6 • Ph j - (∑ x ∈ range 6, emb2 (PM 0 x 0) ⊠ SS2 j x + ∑ x ∈ range 6, emb2 (PM 0 x 3) ⊠ SS2 j x) - P4.mul (emb4 (Xt j)) + (yA j + yB j) + spp j + (P4.mul (emb4 (Xt j)) + (∑ x ∈ range 6, emb2 (PM 0 x 0) ⊠ SS2 j x + ∑ a ∈ range 6, wf a 0 ⊠ SS2 j a + ∑ x ∈ range 6, emb2 (PM 0 x 3) ⊠ SS2 j x)) -/ module
lemma w_trn (h : a < 6) (s : d ∈ Sing) (B) : sg a * NN (wf a 0 ⊠ emb2 (trn B)) d = NN (wf a 0 ⊠ emb2 B) d := by
  rw [← inv_NN.mir (wf a 0 ⊠ emb2 B) s, pu_tens, pt_tens, w_sw h, sw_emb2, smul_tens, PF.smul_l]
lemma NN_flip (s : d ∈ Sing) (A B : D X2) : NN (A ⊠ B) d = NN (B ⊠ A) d := by rw [← pw_tens A, inv_NN.flip _ s]
lemma BB_Ph (s : d ∈ Sing) : BB (Ph 0) d = NN (emb4 fun p q r s => (bw p + bw q + bw r + bw s) * ten 0 0 p q r s) d := by
  rw [show (fun p q r s => (bw p + bw q + bw r + bw s) * ten 0 0 p q r s) = (4 * beta) • ten 0 0 - (2 : ℝ) • fun p q r s => (occ p + occ q + occ r + occ s) * ten 0 0 p q r s by
    ext; simp [bw]; /-> x✝³ x✝² x✝¹ x✝ : ℕ  ⊢ (beta - 2 * occ x✝³ + (beta - 2 * occ x✝²) + (beta - 2 * occ x✝¹) + (beta - 2 * occ x✝)) * ten 0 0 x✝³ x✝² x✝¹ x✝ = 4 * beta * ten 0 0 x✝³ x✝² x✝¹ x✝ - 2 * ((occ x✝³ + occ x✝² + occ x✝¹ + occ x✝) * ten 0 0 x✝³ x✝² x✝¹ x✝) -/ ring]
  --> ⊢ BB (Ph 0) d = NN.f (emb4 ((4 * beta) • ten 0 0 - 2 • fun p q r s => (occ p + occ q + occ r + occ s) * ten 0 0 p q r s)) d
  simp only [map_sub, map_smul, PF.sub_l, PF.smul_l, fr_sing occ (sym_of (Ph_sing two_pos)) s, BB, FD_eq fun _ => occ_pos, Ph]; /-> ⊢ 4 * beta * NN.f (emb4 (ten 0 0)) d - 8 * fr (fun p q => dl p q * occ p) (emb4 (ten 0 0)) d = 4 * beta * NN.f (emb4 (ten 0 0)) d - 2 * (4 * fr (fun p q => dl p q * occ p) (emb4 (ten 0 0)) d) -/ ring
lemma BB_W (s : d ∈ Sing) : BB (WT 0) d = ∑ a ∈ range 6, NN (wf a 0 ⊠ emb2 (bS a)) d - 4 * ∑ a ∈ range 6, NN (Aw a ⊠ SS2 0 a) d := by
  have e := (FD_inv occ).Y (zW 0) s
  --> e : 4 * (FD occ).f (YY (zW 0)) d = (FD occ).f (sg4 (zW 0)) d
  rw [sg4_mir (zW_mir 0), ← spp_eq, PF.smul_l, PF.add_l] at e
  --> e : 4 * (FD occ).f (YY (zW 0)) d = 2 * ((FD occ).f (zW 0) d + (FD occ).f (spp 0) d)
  trans 4 * beta * NN (zW 0) d - 4 * FD occ (spp 0) d - 4 * FD occ (zW 0) d
  --> ⊢ BB (WT 0) d = 4 * beta * NN.f (zW 0) d - 4 * (FD occ).f (spp 0) d - 4 * (FD occ).f (zW 0) d
  · rw [BB, WT, inv_NN.Y _ s]; /-> ⊢ 4 * beta * NN.f (zW 0) d - 8 * (FD occ).f (YY (zW 0)) d = … -/ linarith
  --> ⊢ 4 * beta * NN.f (zW 0) d - 4 * (FD occ).f (spp 0) d - 4 * (FD occ).f (zW 0) d = …
  simp only [zW, spp, PF.sum_l]; congr 1
  --> ⊢ 4 * beta * ∑ i ∈ range 6, NN.f (wf i 0 ⊠ SS2 0 i) d - 4 * ∑ i ∈ range 6, (FD occ).f (SS2 0 i ⊠ wf i 0) d = …
  · simp only [mul_sum, ← sum_sub_distrib]; refine sum_lt fun a h => ?_
    --> a : ℕ;  h : a < 6
    --> ⊢ 4 * beta * NN.f (wf a 0 ⊠ SS2 0 a) d - 4 * (FD occ).f (SS2 0 a ⊠ wf a 0) d = NN.f (wf a 0 ⊠ emb2 (bS a)) d
    rw [FD_eq fun _ => occ_pos, SS2, fr_tens, NN_flip s (emb2 _)]
    --> ⊢ 4 * beta * NN.f (wf a 0 ⊠ emb2 (St 0 a)) d - 4 * NN.f (wf a 0 ⊠ emb2 (mm (fun p q => dl p q * occ p) (St 0 a))) d = NN.f (wf a 0 ⊠ emb2 (bS a)) d
    rw [emb2_congr (A := bS a) (B := (4 * beta) • St 0 a - (2 : ℝ) • (mm (fun p q => dl p q * occ p) (St 0 a) + sg a • trn (mm (fun p q => dl p q * occ p) (St 0 a))))]
    --> ⊢ … = NN.f (wf a 0 ⊠ emb2 ((4 * beta) • St 0 a - 2 • (mm (fun p q => dl p q * occ p) (St 0 a) + sg a • trn (mm (fun p q => dl p q * occ p) (St 0 a))))) d
    · simp only [map_sub, map_add, map_smul, tens_sub, tens_add, tens_smul, PF.sub_l, PF.add_l, PF.smul_l, w_trn h s]; /-> ⊢ … = 4 * beta * NN.f (wf a 0 ⊠ emb2 (St 0 a)) d - 2 * (NN.f (wf a 0 ⊠ emb2 …) d + NN.f (wf a 0 ⊠ emb2 (mm (fun p q => dl p q * occ p) (St 0 a))) d) -/ ring
    --> ⊢ ∀ p < NN0, ∀ q < NN0, bS a p q = ((4 * beta) • St 0 a - 2 • (mm (fun p q => dl p q * occ p) (St 0 a) + sg a • trn …)) p q
    · intro p x q y; simp [bS, bw, mm, trn, dl, x, y, St_par 0 a p x q y]; /-> p : ℕ;  x : p < NN0;  q : ℕ;  y : q < NN0  ⊢ (2 * beta + (beta - 2 * occ p) + (beta - 2 * occ q)) * St 0 a p q = 4 * beta * St 0 a p q - (2 * (occ p * St 0 a p q) + 2 * (sg a * (occ q * (sg a * St 0 a p q)))) -/ rcases sg_cases a with e | e <;> rw [e] <;> ring
  --> ⊢ 4 * ∑ i ∈ range 6, (FD occ).f (wf i 0 ⊠ SS2 0 i) d = 4 * ∑ a ∈ range 6, NN.f (Aw a ⊠ SS2 0 a) d
  · congr 1; refine sum_lt fun a _ => ?_
    --> a : ℕ;  x✝ : a < 6  ⊢ (FD occ).f (wf a 0 ⊠ SS2 0 a) d = NN.f (Aw a ⊠ SS2 0 a) d
    rw [FD_ap, Aw, sum_tens, PF.sum_l]; refine sum_lt fun p h => ?_
    --> p : ℕ;  h : p < NN0
    --> ⊢ |occ p| * NN.f ((c1 (mo p)) (wf a 0 ⊠ SS2 0 a)) ((c1 (mo p)) d) = NN.f (mo p ⊠ (occ p • (ctr (mo p)) (wf a 0)) ⊠ SS2 0 a) d
    rw [← NN_asc _ d, asc_tens, NN_ctr (mo p), smul_tens, PF.smul_l, c1_tens, abs_of_nonneg (occ_pos h)]; /-> ⊢ occ p * NN.f ((ctr (mo p)) (wf a 0) ⊠ SS2 0 a) ((c1 (mo p)) d) = occ p * NN.f ((ctr (mo p)) (wf a 0) ⊠ SS2 0 a) ((ctr (mo p)) (asc d)) -/ rfl
lemma rho4_eq (s : d ∈ Sing) (m : d ∈ Sm _) (j) : rho4 j d = ∑ a ∈ range 6, (2 * (K1 (fn 1 a 0 ⊠ SS2 j a) d - A1 (fn 1 a 0 ⊠ SS2 j a) d) +
    V4 (ownp a ⊠ SS2 j a) d - NN (emb2 (PM 0 a 2) ⊠ SS2 j a) d) - ∑ a ∈ range 6, NN (fn 1 a 0 ⊠ emb2 (eS j a)) d := by
  have e : ∑ a ∈ range 6, NN (fn 1 a 0 ⊠ emb2 (eS j a)) d = ∑ a ∈ range 6, (en a 0 * NN (fn 1 a 0 ⊠ SS2 j a) d + en a 1 * NN (fn 1 (src a) 0 ⊠ SS2 j a) d) := by
    have this (a) : eS j a = en a 0 • St j a + ∑ b ∈ range 6, dl (src b) a • en b 1 • St j b := by ext; /-> ⊢ eS j a x✝¹ x✝ = (en a 0 • St j a + ∑ b ∈ range 6, dl (src b) a • en b 1 • St j b) x✝¹ x✝ -/ simp [eS]
    simp only [this, map_add, map_sum, map_smul, tens_add, tens_sum, tens_smul, PF.add_l, PF.sum_l, PF.smul_l, sum_add_distrib, SS2]; congr 1
    --> ⊢ ∑ x ∈ range 6, ∑ x_1 ∈ range 6, dl (src x_1) x * (en x_1 1 * NN.f (fn 1 x 0 ⊠ emb2 (St j x_1)) d) = ∑ x ∈ range 6, en x 1 * NN.f (fn 1 (src x) 0 ⊠ emb2 (St j x)) d
    rw [sum_comm]; /-> ⊢ ∑ y ∈ range 6, ∑ x ∈ range 6, dl (src y) x * (en y 1 * NN.f (fn 1 x 0 ⊠ emb2 (St j y)) d) = … -/ exact sum_lt fun b h => sum_dl (F5.out.1 b h).1 _
  rw [e, rho4]; simp only [mul_sum]; rw [sum_comm]; simp only [← sum_sub_distrib, ← sum_add_distrib]; refine sum_lt fun a h => ?_
  --> a : ℕ;  h : a < 6
  --> ⊢ 2 * K1.f (xi a ⊠ SS2 j a) d - ∑ x ∈ range 5, 2 * (ZZ x * (nuc2 x).W.fst.pf.f (errA a x ⊠ SS2 j a) d) + V4.f (errV a ⊠ SS2 j a) d + NN.f (errN a ⊠ SS2 j a) d = … - NN.f (emb2 (PM 0 a 2) ⊠ SS2 j a) d - (en a 0 * NN.f (fn 1 a 0 ⊠ SS2 j a) d + en a 1 * NN.f (fn 1 (src a) 0 ⊠ SS2 j a) d)
  have k : NN (tfn a ⊠ SS2 j a) d = 2 * K1 (fn 1 a 1 ⊠ SS2 j a) d := by
    obtain ⟨w, u, n, t⟩ := lap_fst (fn_sm h 1) (SS2_sm j a) m
    --> w : X2 → D X2;  u : ∀ (y : X2), w y ∈ Sm X2
    --> n : ∀ (g : D X2), Lift (fun y => NN.f g (w y)) (NN.f (g ⊠ SS2 j a) d)
    --> t : ∀ (j_1 : Space → X2), Lift (fun y => (kin j_1).f (fn 1 a 1) (w y)) ((kin fun x => (j_1 x, 0)).f (fn 1 a 1 ⊠ SS2 j a) d)
    have sm := (sm_tens (fn_sm h 1) (SS2_sm j a)).1
    --> sm : fn 1 a 1 ⊠ SS2 j a ∈ Sm (X2 × X2)
    rw [← ((t fun x => (x, 0)).add (t fun x => (0, x))).eq (n _) fun y => tfn_lap h (u y), two_mul]
    --> ⊢ (kin fun x => ((x, 0), 0)).f (fn 1 a 1 ⊠ SS2 j a) d + (kin fun x => ((0, x), 0)).f (fn 1 a 1 ⊠ SS2 j a) d = K1.f (fn 1 a 1 ⊠ SS2 j a) d + K1.f (fn 1 a 1 ⊠ SS2 j a) d
    nth_rw 2 [show K1 (fn 1 a 1 ⊠ SS2 j a) d = K1 (pt (fn 1 a 1 ⊠ SS2 j a)) (pt d) by
      rw [← K1_inv.u (pt _), pu_pt, mir_tens (fn_sw h 1) (SS2_sw j a), (Sing.rel s).2.2.2.1]]
    --> ⊢ … = K1.f (fn 1 a 1 ⊠ SS2 j a) d + K1.f (pt (fn 1 a 1 ⊠ SS2 j a)) (pt d)
    rw [K1_eq sm m, K1_eq (sm_pt sm) (sm_pt m)]; /-> ⊢ … = K0.f (fn 1 a 1 ⊠ SS2 j a) d + K0.f (pt (fn 1 a 1 ⊠ SS2 j a)) (pt d) -/ simp only [K0, pt, kin_pull Lt Lt_mp _ sm m, Lt_ap]
  have w (P : Pot X2) (u) : P.W.fst.pf (P.mul u ⊠ SS2 j a) d = NN (u ⊠ SS2 j a) d := by rw [← P.mul_tens]; /-> ⊢ P.W.fst.pf.f (P.fst.mul (u ⊠ SS2 j a)) d = NN.f (u ⊠ SS2 j a) d -/ exact P.fst.W_mul _ _
  have v (u) : V4 (Pee.mul u ⊠ SS2 j a) d = NN (u ⊠ SS2 j a) d := w Pee u
  have t (u : D X2) : sg a * NN (sw u ⊠ SS2 j a) d = NN (u ⊠ SS2 j a) d := by
    rw [← inv_NN.mir (u ⊠ _) s, pu_tens, pt_tens, SS2_sw, tens_smul, PF.smul_l]
  simp only [xi, errA, errV, errN, ownp, wf, fn7 h, add_tens, sub_tens, sum_tens, smul_tens, PF.add_l, PF.sub_l, PF.sum_l, PF.smul_l, k, w, v, t, A1_ap]
  simp only [show ∀ i, (nuc2 i).W = (nuc i).W.fst from fun _ => rfl, sum_range_succ, sum_range_zero]; ring
lemma SS2_X (g j a) : IP (emb2 (XG g)) (SS2 j a) = sX j a g ∧ IP (sw (emb2 (XG g))) (SS2 j a) = (sg a * sX j a g : ℝ) := by
  have : IP (emb2 (XG g)) (SS2 j a) = sX j a g := (co_emb2 _).ip _
  exact ⟨this, by rw [← IP_sw, sw_sw, SS2_sw, Wt.ip_smul_r, this, Complex.ofReal_mul]⟩
lemma zt_emb (j) : emb4 (zt j) = emb4 (Om 0 j) + pw (emb4 (Om 1 j)) := by rw [pw_emb4, ← map_add]; /-> ⊢ emb4 (zt j) = emb4 (Om 0 j + fun p q r s => Om 1 j r s p q) -/ rfl
lemma zt_op (k j) : (emb4 fun p q r s => ∑ i ∈ 𝓜, Hk k p i * zt j i q r s) = emb4 (o1 k j) + pw (emb4 (o3 k j)) := by
  simp only [pw_emb4, ← map_add, zt, mul_add, sum_add_distrib]; /-> ⊢ (emb4 fun p q r s => ∑ x ∈ 𝓜, Hk k p x * Om 0 j x q r s + ∑ x ∈ 𝓜, Hk k p x * Om 1 j r s x q) = emb4 (o1 k j + fun p q r s => o3 k j r s p q) -/ rfl
theorem residual (hj : j < 2) (s : d ∈ Sing) (m : d ∈ Sm _) : HH EE (Tr j) d - j * BB (Tr 0) d =
    DV (yy j) d + (LW (fun _ => 1) (yT j + (yA j + yB j)) d + NN (emb4 (fres j)) d + rest2 j d) := by
  set P := ∑ a ∈ range 6, emb2 (PM 0 a 0) ⊠ emb2 (Sc j a) with hP
  have eT : Tr j = YY ((1 / 2 : ℝ) • P + emb4 (Om 1 j) + zW j) := by rw [map_add _ _ (zW j), ← Ph_eq hj]; /-> ⊢ Tr j = Ph j + YY (zW j) -/ rfl
  have mP : pt (pu P) = P := by
    simp only [hP, map_sum]; /-> ⊢ ∑ x ∈ range 6, pt (pu (emb2 (PM 0 x 0) ⊠ emb2 (Sc j x))) = ∑ a ∈ range 6, emb2 (PM 0 a 0) ⊠ emb2 (Sc j a) -/ exact sum_lt fun a h => mir_tens (emb2_par (PM_par h (by simp) (by simp))) (emb2_par (Sc_par j a))
  have wP : pw P = P := by
    have this (a) : Sc j a = ∑ b ∈ range 6, csym j a b • PM 0 b 0 := by ext; /-> ⊢ Sc j a x✝¹ x✝ = (∑ b ∈ range 6, csym j a b • PM 0 b 0) x✝¹ x✝ -/ simp [Sc]
    simp only [hP, this, map_sum, map_smul, tens_sum, tens_smul, pw_tens]; rw [sum_comm]
    --> ⊢ ∑ y ∈ range 6, ∑ x ∈ range 6, csym j x y • emb2 (PM 0 y 0) ⊠ emb2 (PM 0 x 0) = ∑ x ∈ range 6, ∑ x_1 ∈ range 6, csym j x x_1 • emb2 (PM 0 x 0) ⊠ emb2 (PM 0 x_1 0)
    exact sum_lt fun a _ => sum_lt fun b _ => by simp only [csym, add_comm (cpr j b a), eq_comm (a := odd (bs b))]
  have e4 : sg4 ((1 / 2 : ℝ) • P + emb4 (Om 1 j) + zW j) = (2 : ℝ) • (∑ a ∈ range 6, fn 1 a 0 ⊠ SS2 j a + emb4 (zt j) + spp j) := by
    rw [sg4_mir (by simp only [map_add, map_smul, mP, Om1_mir, zW_mir])]
    --> ⊢ 2 • ((1 / 2) • P + emb4 (Om 1 j) + zW j + pw …) = …
    simp only [map_add, map_smul, wP, ← spp_eq, zt_emb, Om0_eq, G_split, add_tens, sum_add_distrib]; rw [← zW]
    --> ⊢ 2 • ((1 / 2) • P + emb4 (Om 1 j) + zW j + ((1 / 2) • P + pw (emb4 (Om 1 j)) + spp j)) = 2 • (∑ x ∈ range 6, emb2 (PM 0 x 0) ⊠ SS2 j x + zW j + (emb4 (Om 1 j) - ∑ a ∈ range 6, emb2 (PM 0 a 0) ⊠ emb2 (Sp j a) + pw (emb4 (Om 1 j))) + spp j)
    simp only [SS2, show ∀ a, St j a = Sc j a + Sp j a from fun _ => rfl, map_add, tens_add, sum_add_distrib, ← hP]; /-> ⊢ … = 2 • (P + ∑ x ∈ range 6, emb2 (PM 0 x 0) ⊠ emb2 (Sp j x) + zW j + (emb4 (Om 1 j) - ∑ x ∈ range 6, emb2 (PM 0 x 0) ⊠ emb2 (Sp j x) + pw (emb4 (Om 1 j))) + spp j) -/ module
  have hK := K1_inv.Y ((1 / 2 : ℝ) • P + emb4 (Om 1 j) + zW j) s; have hA := A1_inv.Y ((1 / 2 : ℝ) • P + emb4 (Om 1 j) + zW j) s
  --> hK : 4 * K1.f (YY ((1 / 2) • P + emb4 (Om 1 j) + zW j)) d = K1.f (sg4 ((1 / 2) • P + emb4 (Om 1 j) + zW j)) d
  --> hA : 4 * A1.f (YY ((1 / 2) • P + emb4 (Om 1 j) + zW j)) d = A1.f (sg4 ((1 / 2) • P + emb4 (Om 1 j) + zW j)) d
  have hN := inv_NN.Y ((1 / 2 : ℝ) • P + emb4 (Om 1 j) + zW j) s
  --> hN : NN.f (YY ((1 / 2) • P + emb4 (Om 1 j) + zW j)) d = NN.f ((1 / 2) • P + emb4 (Om 1 j) + zW j) d
  rw [← eT] at hK hA hN; rw [e4] at hK hA
  --> hK : 4 * K1.f (Tr j) d = K1.f (2 • (∑ a ∈ range 6, fn 1 a 0 ⊠ SS2 j a + emb4 (zt j) + spp j)) d
  --> hA : 4 * A1.f (Tr j) d = A1.f (2 • (∑ a ∈ range 6, fn 1 a 0 ⊠ SS2 j a + emb4 (zt j) + spp j)) d
  --> hN : NN.f (Tr j) d = NN.f ((1 / 2) • P + emb4 (Om 1 j) + zW j) d
  have hV := congrArg (V4 · d) (Tr_split j)
  --> hV : V4.f (6 • Tr j) d = V4.f (yy j + (P4.mul (emb4 (Xt j)) + ∑ a ∈ range 6, ownp a ⊠ SS2 j a)) d
  have h1 := DH_eq (sm_emb4 (zt j)) m
  --> h1 : DH.f (emb4 (zt j)) d = K1.f (emb4 (zt j)) d - A1.f (emb4 (zt j)) d - eps * NN.f (emb4 (zt j)) d - fr (Ls 0) (emb4 (zt j)) d
  have h2 := DH_eq (spp_eq j ▸ sm_pw (zW_sm j) : spp j ∈ Sm _) m
  --> h2 : DH.f (spp j) d = K1.f (spp j) d - A1.f (spp j) d - eps * NN.f (spp j) d - fr (Ls 0) (spp j) d
  rw [fr_emb4, show Ls 0 = Hk 0 from rfl, zt_op, PF.add_l, inv_NN.flip _ s, show NN (emb4 (zt j)) d = _ by rw [zt_emb, PF.add_l, inv_NN.flip _ s]] at h1
  --> h1 : DH.f (emb4 (zt j)) d = … - eps * (NN.f (emb4 (Om 0 j)) d + NN.f (emb4 (Om 1 j)) d) - (NN.f (emb4 (o1 0 j)) d + NN.f (emb4 (o3 0 j)) d)
  rw [show NN (spp j) d = _ by rw [spp_eq, inv_NN.flip _ s]] at h2
  --> h2 : DH.f (spp j) d = K1.f (spp j) d - A1.f (spp j) d - eps * NN.f (zW j) d - fr (Ls 0) (spp j) d
  have h3 : ∑ a ∈ range 6, NN (wf a 0 ⊠ emb2 (fW j a)) d = ∑ a ∈ range 6, NN (wf a 0 ⊠ emb2 (eS j a)) d + (2 * eps - EE) * NN (zW j) d +
      2 * fr (Ls 0) (spp j) d + LW (fun _ => 1) (spp j) d - j * ∑ a ∈ range 6, NN (wf a 0 ⊠ emb2 (bS a)) d := by
    simp only [zW, spp, fr_sum, PF.sum_l, mul_sum, ← sum_add_distrib, ← sum_sub_distrib]; refine sum_lt fun a h => ?_
    --> a : ℕ;  h : a < 6
    --> ⊢ NN.f (wf a 0 ⊠ emb2 (fW j a)) d = NN.f (wf a 0 ⊠ emb2 (eS j a)) d + (2 * eps - EE) * NN.f (wf a 0 ⊠ SS2 j a) d + 2 * fr (Ls 0) (SS2 j a ⊠ wf a 0) d + (LW fun x => 1).f (SS2 j a ⊠ wf a 0) d - ↑j * NN.f (wf a 0 ⊠ emb2 (bS a)) d
    have e : fW j a = eS j a + (2 * eps - EE) • St j a + (fW0 j a + sg a • trn (fW0 j a)) - (j : ℝ) • bS a := rfl
    have e0 : fW0 j a = mm (Ls 0) (St j a) + (1 / 2 : ℝ) • ∑ g ∈ range NG, sX j a g • XG g := by ext; simp [fW0, mm]; /-> ⊢ (∑ g ∈ range NG, sX j a g * XG g x✝¹ x✝) / 2 = 2⁻¹ * ∑ g ∈ range NG, sX j a g * XG g x✝¹ x✝ -/ ring
    have l : LW (fun _ => 1) (SS2 j a ⊠ wf a 0) d = ∑ g ∈ range NG, sX j a g * NN (wf a 0 ⊠ emb2 (XG g)) d := by
      rw [LW_ap]; refine sum_lt fun g _ => ?_
      --> g : ℕ;  x✝ : g < NG
      --> ⊢ |1| / 2 * (NN.f ((ctr (emb2 (XG g))) (SS2 j a ⊠ wf a 0)) ((ctr (emb2 (XG g))) d) + NN.f ((ctr (sw (emb2 (XG g)))) (SS2 j a ⊠ wf a 0)) ((ctr (sw (emb2 (XG g)))) d)) = …
      simp only [ctr_tens, SS2_X, cmul_real, PF.smul_l, ← NN_ctr]; simp only [sw_emb2, NN_flip s (emb2 _), abs_one, smul_tens, PF.smul_l]
      --> ⊢ 1 / 2 * (… + sg a * sX j a g * NN.f (wf a 0 ⊠ emb2 (trn (XG g))) d) = sX j a g * NN.f (wf a 0 ⊠ emb2 (XG g)) d
      linear_combination sX j a g / 2 * w_trn h s (XG g)
    --> l : (LW fun x => 1).f (SS2 j a ⊠ wf a 0) d = ∑ g ∈ range NG, sX j a g * NN.f (wf a 0 ⊠ emb2 (XG g)) d
    rw [l, e]; simp only [map_add, map_sub, map_smul, tens_add, tens_sub, tens_smul, PF.add_l, PF.sub_l, PF.smul_l, w_trn h s]
    --> ⊢ NN.f (wf a 0 ⊠ emb2 (eS j a)) d + (2 * eps - EE) * NN.f (wf a 0 ⊠ emb2 (St j a)) d + (NN.f (wf a 0 ⊠ emb2 (fW0 j a)) d + NN.f (wf a 0 ⊠ emb2 (fW0 j a)) d) - ↑j * NN.f (wf a 0 ⊠ emb2 (bS a)) d = … + ∑ g ∈ range NG, sX j a g * NN.f (wf a 0 ⊠ emb2 (XG g)) d - ↑j * NN.f (wf a 0 ⊠ emb2 (bS a)) d
    simp only [e0, map_add, map_sum, map_smul, tens_add, tens_sum, tens_smul, PF.add_l, PF.sum_l, PF.smul_l, SS2, fr_tens, NN_flip s (emb2 _)]; ring
  --> h3 : ∑ a ∈ range 6, NN.f (wf a 0 ⊠ emb2 (fW j a)) d = ∑ a ∈ range 6, NN.f (wf a 0 ⊠ emb2 (eS j a)) d + (2 * eps - EE) * NN.f (zW j) d + 2 * fr (Ls 0) (spp j) d + (LW fun x => 1).f (spp j) d - ↑j * ∑ a ∈ range 6, NN.f (wf a 0 ⊠ emb2 (bS a)) d
  have h4 : NN (emb4 (fres j)) d = NN (emb4 (ten 1 j)) d - j * BB (Ph 0) d := by
    rw [BB_Ph s, ← PF.smul_l, ← PF.sub_l, ← map_smul, ← map_sub]; congr 2; ext; /-> ⊢ fres j x✝³ x✝² x✝¹ x✝ = (ten 1 j - ↑j • fun p q r s => (bw p + bw q + bw r + bw s) * ten 0 0 p q r s) x✝³ x✝² x✝¹ x✝ -/ interval_cases j <;> simp [fres]
  rw [ten1_eq hj, inv_NN.Y _ s] at h4
  --> h4 : NN.f (emb4 (fres j)) d = NN.f (∑ a ∈ range 6, emb2 (PM 0 a 0) ⊠ (emb2 (eS j a) - (EE / 2) • emb2 (Sc j a)) + ∑ a ∈ range 6, emb2 (PM 0 a 2) ⊠ SS2 j a + emb4 (fs j)) d - ↑j * BB (Ph 0) d
  have h5 := rho4_eq s m j
  --> h5 : rho4 j d = ∑ a ∈ range 6, (2 * (K1.f (fn 1 a 0 ⊠ SS2 j a) d - A1.f (fn 1 a 0 ⊠ SS2 j a) d) + V4.f (ownp a ⊠ SS2 j a) d - NN.f (emb2 (PM 0 a 2) ⊠ SS2 j a) d) - ∑ a ∈ range 6, NN.f (fn 1 a 0 ⊠ emb2 (eS j a)) d
  rw [sum_lt (f := fun a => NN (fn 1 a 0 ⊠ _) d) fun a _ => by rw [G_split, add_tens, PF.add_l]] at h5
  --> h5 : rho4 j d = … - ∑ i ∈ range 6, (NN.f (emb2 (PM 0 i 0) ⊠ emb2 (eS j i)) d + NN.f (wf i 0 ⊠ emb2 (eS j i)) d)
  rw [HH_sing _ (Tr_sing hj) s, show BB (Tr 0) d = BB (Ph 0) d + BB (WT 0) d by simp only [BB, Tr, PF.add_l]; ring, BB_W s, rest2, DV_eq,
    show LW (fun _ => 1) (yy j) d = _ from PF.add_l .., h1, h2, h3, h4, h5, hN]
  simp only [hP, fs, map_add, map_smul, tens_sub, tens_smul, PF.add_l, PF.sub_l, PF.sum_l, PF.smul_l, sum_add_distrib, sum_sub_distrib, ← mul_sum] at hK hA hV ⊢
  --> hK : 4 * K1.f (Tr j) d = 2 * (∑ i ∈ range 6, K1.f (fn 1 i 0 ⊠ SS2 j i) d + K1.f (emb4 (zt j)) d + K1.f (spp j) d)
  --> hA : 4 * A1.f (Tr j) d = 2 * (∑ i ∈ range 6, A1.f (fn 1 i 0 ⊠ SS2 j i) d + A1.f (emb4 (zt j)) d + A1.f (spp j) d)
  --> hV : 6 * V4.f (Tr j) d = V4.f (yy j) d + (V4.f (P4.mul (emb4 (Xt j))) d + ∑ i ∈ range 6, V4.f (ownp i ⊠ SS2 j i) d)
  --> ⊢ (long)
  have hX : V4 (P4.mul (emb4 (Xt j))) d = NN (emb4 (Xt j)) d := P4.W_mul _ _
  linear_combination hK - hA + hV + hX

lemma DH_emb4 (t u) : DH (emb4 t) (emb4 u) = NN (emb4 fun p q r s => ∑ i ∈ 𝓜, Hk 1 p i * t i q r s) (emb4 u) := by
  simp only [emb4_col, PF.sum_l]; simp only [PF.sum_r]
  --> ⊢ ∑ x ∈ 𝓜, ∑ x_1 ∈ 𝓜, ∑ x_2 ∈ 𝓜, ∑ i ∈ 𝓜, DH.f ((emb2 fun x1 x2 => t x1 x2 x x_1) ⊠ (mo x ⊠ mo x_1)) ((emb2 fun x1 x2 => u x1 x2 x_2 i) ⊠ (mo x_2 ⊠ mo i)) = ∑ x ∈ 𝓜, ∑ x_1 ∈ 𝓜, ∑ x_2 ∈ 𝓜, ∑ i ∈ 𝓜, NN.f ((emb2 fun x1 x2 => ∑ i ∈ 𝓜, Hk 1 x1 i * t i x2 x x_1) ⊠ (mo x ⊠ mo x_1)) ((emb2 fun x1 x2 => u x1 x2 x_2 i) ⊠ (mo x_2 ⊠ mo i))
  refine sum_lt fun p a => sum_lt fun q b => sum_lt fun r c => sum_lt fun s d => ?_
  --> p : ℕ;  a : p < NN0;  q : ℕ;  b : q < NN0;  r : ℕ;  c : r < NN0;  s : ℕ;  d : s < NN0
  --> ⊢ DH.f ((emb2 fun x1 x2 => t x1 x2 p q) ⊠ (mo p ⊠ mo q)) ((emb2 fun x1 x2 => u x1 x2 r s) ⊠ (mo r ⊠ mo s)) = NN.f ((emb2 fun x1 x2 => ∑ i ∈ 𝓜, Hk 1 x1 i * t i x2 p q) ⊠ (mo p ⊠ mo q)) ((emb2 fun x1 x2 => u x1 x2 r s) ⊠ (mo r ⊠ mo s))
  rw [DH_tens _ _ (sm_mo2 a b) (sm_mo2 c d) (mo2_on a b c d), NN_tens _ _ (mo2_on a b c d), NN_emb2]; /-> ⊢ (dot (mm (fun p q => om 1 p q - om 3 p q - kd p q * eps - Ls 0 p q) fun x1 x2 => t x1 x2 p q) fun x1 x2 => u x1 x2 r s) * (dl p r * dl q s) = (dot (fun x1 x2 => ∑ i ∈ 𝓜, Hk 1 x1 i * t i x2 p q) fun x1 x2 => u x1 x2 r s) * (dl p r * dl q s) -/ rfl
lemma res_eq (hj : j < 2) : res j 1 = 2 * √(dsum 0 j) ∧ res j 2 = 2 * √(hsum 0 j) + 2 * ∑ a ∈ range 6, √(sD j a) * wn a 0 ∧
    res j 3 = 2 * gbl j 5 + gbl j 10 / 2 ∧ res j 4 = 2 * √(∑ k ∈ range 5, ZZ k * gbl j k ^ 2) ∧
    res j 5 = √(∑ o ∈ range 2, (∑ a ∈ range 6, √(Rd a o) * √(fF j a a)) ^ 2) ∧
    res j 6 = √(∑ a ∈ range 6, ∑ b ∈ range 6, |fF j a b| * (wn a 0 * wn b 0)) ∧ res j 7 = gbl j 6 + 3 / 2 * gbl j 10 + (4 * j : ℕ) * gbl 0 7 := by
  refine ⟨?_, ?_, ?_, ?_, ?_, ?_, ?_⟩ <;> rw [res, if_pos hj] <;> rfl
lemma O1_ge : O1 GB.e = O1 mo := by simp only [O1, PF.sum, sum_range_succ, sum_range_zero, GB, ge_occ two_pos, ge_occ one_lt_two]
lemma rest2_le (hj : j < 2) (s : d ∈ Sing) (m : d ∈ Nice) :
    |rest2 j d| ≤ res j 2 * DH.n d + res j 3 * (loc K1).n d + res j 4 * (loc A1).n d + res j 7 * (loc NN).n d + res j 5 * (NN).n d + res j 6 * √(GB.QQ d) := by
  have a1 : |DH (emb4 (zt j)) d| ≤ √(hsum 0 j) * DH.n d := by
    rw [← DH_inv.Y3 _ (by rw [s.1]; exact s.2.2)]; refine PF.cs' _ (sqrt_le_sqrt (le_of_eq ?_)) le_rfl
    --> ⊢ DH.f (Y3 (emb4 (zt j))) (Y3 (emb4 (zt j))) = hsum 0 j
    rw [DH_inv.Y3 _ (Y3_rel _), show Y3 (emb4 (zt j)) = emb4 (zY j) by
      simp only [Y3, px_emb4, pu_emb4, ← map_add, ← map_sub, ← map_smul]; congr 1; ext p q r s; simp [zY, show rt = ca from rfl]; /-> p q r s : ℕ  ⊢ 3⁻¹ * (zt j p q r s + ca * (zt j p r q s - zt j p s r q) - (2⁻¹ * zt j p s q r + 2⁻¹ * zt j p r s q)) = (zt j p q r s + ca * (zt j p r q s - zt j p s r q) - (zt j p s q r + zt j p r s q) / 2) / 3 -/ ring,
      DH_emb4, zt_op, PF.add_l, (inv_NN.adj _ _).2.2.2, pw_emb4, NN_emb4, NN_emb4, ← S4_add, hsum_eq]; /-> ⊢ (S4 fun p q r s => o1 1 j p q r s * zY j p q r s + o3 1 j p q r s * zY j r s p q) = S4 fun p q r s => if 0 = 0 then o1 1 j p q r s * zY j p q r s + o3 1 j p q r s * zY j r s p q else (o1 1 0 p q r s + o3 1 0 p q r s) * ten 0 j p q r s -/ rfl
  have a2 : |DH (spp j) d| ≤ (∑ a ∈ range 6, √(sD j a) * wn a 0) * DH.n d := PF.cs' _ (PF.n_sum _ fun a h => by
    --> a : ℕ;  h : a ∈ range 6  ⊢ DH.n (SS2 j a ⊠ wf a 0) ≤ √(sD j a) * wn a 0
    rw [mem_range] at h; rw [PF.n, SS2, DH_tens _ _ (wf_sm h 0) (wf_sm h 0) (W1.ip_self _), sqrt_mul' _ (PF.pos _ _), ← w_n h]; rfl) le_rfl
  have a3 := gbl_le K1 K1_inv.u Ta xi j 5 (fun _ x _ y _ _ => K1_tens (xi_sm x) (xi_sm y) (sm_emb2 _) (sm_emb2 _) ((co_emb2 _).ip _)) (fun _ h => K1_loc _ (xi_sm h)) (fun a h => by
    --> a : ℕ;  h : a < 6  ⊢ Ta.n (xi a) ≤ bet 5 a
    rw [PF.n, Ta_half (a := a) (xi_sm h) (by simp only [xi, map_sub, fn_sw h, smul_sub]), xi_norm h]; rfl) m
  --> a3 : |∑ a ∈ range 6, K1.f (xi a ⊠ SS2 j a) d| ≤ gbl j 5 * (loc K1).n d
  have gw (W : Wt X2) (F : ℕ → D X2) (j k) (h : ∀ a < 6, W.pf.n (F a) ≤ bet k a) :=
    gbl_le W.fst.pf (fun f g => congrArg Complex.re (Wt.ip_pull _ _ _ Lu_mp (fun _ => rfl) f g)) W.pf F j k
      (fun _ _ _ _ _ _ => W.pf_tens _ _ ((co_emb2 _).ip _)) (fun _ _ => W.loc _) h m
  --> gw : ∀ (W : Wt X2) (F : ℕ → D X2) (j k : ℕ), (∀ a < 6, W.pf.n (F a) ≤ bet k a) → |∑ a ∈ range 6, W.fst.pf.f (F a ⊠ SS2 j a) d| ≤ gbl j k * (loc W.fst.pf).n d
  have a4 : |∑ i ∈ range 5, ZZ i * ∑ a ∈ range 6, (nuc2 i).W.fst.pf (errA a i ⊠ SS2 j a) d| ≤ √(∑ k ∈ range 5, ZZ k * gbl j k ^ 2) * (loc A1).n d := by
    refine (abs_sum_lt fun i x => abs_mul_of _ (gw (nuc2 i).W (errA · i) j i fun a h => by rw [errA_norm h, bet, if_pos x]) (ZZ_pos i)).trans ?_
    --> ⊢ ∑ i ∈ range 5, ZZ i * (gbl j i * (loc (nuc2 i).W.fst.pf).n d) ≤ …
    rw [PF.n, show loc A1 d d = ∑ i ∈ range 5, ZZ i * loc (nuc2 i).W.fst.pf d d by
      simp only [loc_ap, A1_ap, mul_add, sum_add_distrib, mul_sum, mul_left_comm (ZZ _)]; /-> ⊢ ∑ k ∈ range 5, ZZ k * (nuc k).W.fst.fst.pf.f (Poc (ev d)) (Poc (ev d)) + ∑ i ∈ range 5, 1 / 16 * (ZZ i * (nuc i).W.fst.fst.pf.f (ev d) (ev d)) = ∑ x ∈ range 5, ZZ x * (nuc2 x).W.fst.pf.f (Poc (ev d)) (Poc (ev d)) + ∑ x ∈ range 5, 1 / 16 * (ZZ x * (nuc2 x).W.fst.pf.f (ev d) (ev d)) -/ rfl]
    --> ⊢ … ≤ … * √(∑ i ∈ range 5, ZZ i * (loc (nuc2 i).W.fst.pf).f d d)
    refine le_of_eq_of_le (sum_lt fun i _ => ?_) (sum_sqrt_mul_sqrt_le _ (fun i => mul_nonneg (ZZ_pos i) (sq_nonneg _)) fun i => mul_nonneg (ZZ_pos i) (PF.pos _ _))
    --> i : ℕ;  x✝ : i < 5  ⊢ … = √(ZZ i * gbl j i ^ 2) * √(ZZ i * (loc (nuc2 i).W.fst.pf).f d d)
    rw [sqrt_mul (ZZ_pos i), sqrt_mul (ZZ_pos i), mul_mul_mul_comm, mul_self_sqrt (ZZ_pos i), sqrt_sq (gbl_pos ..)]; /-> ⊢ ZZ i * (gbl j i * (loc (nuc2 i).W.fst.pf).n d) = ZZ i * (gbl j i * √((loc (nuc2 i).W.fst.pf).f d d)) -/ rfl
  have a5 : |∑ a ∈ range 6, V4 (errV a ⊠ SS2 j a) d| ≤ gbl j 10 * ((loc K1).n d / 2 + 3 / 2 * (loc NN).n d) := by
    have x := (loc K1).n0 d; have y := (loc NN).n0 d
    --> x : 0 ≤ (loc K1).n d;  y : 0 ≤ (loc NN).n d
    have z : loc V4 d d ≤ (loc K1).n d ^ 2 / 4 + 2 * (loc NN).n d ^ 2 := by
      simp only [PF.n_sq, loc_ap]; /-> ⊢ V4.f (Poc (ev d)) (Poc (ev d)) + 1 / 16 * V4.f (ev d) (ev d) ≤ (K1.f (Poc (ev d)) (Poc (ev d)) + 1 / 16 * K1.f (ev d) (ev d)) / 4 + 2 * (NN.f (Poc (ev d)) (Poc (ev d)) + 1 / 16 * NN.f (ev d) (ev d)) -/ linarith only [kato4 (nice_ev m).1, kato4 (sm_Poc (nice_ev m))]
    exact (gw Pee.W errV j 10 fun a h => errV_norm h).trans (mul_le_mul_of_nonneg_left ((loc V4).n_le (by linarith only [x, y])
      (by linarith only [z, mul_nonneg x y, mul_nonneg y y])) (gbl_pos ..))
  have gn (F : ℕ → D X2) (j k) (h : ∀ a < 6, (NN).n (F a) ≤ bet k a) : |∑ a ∈ range 6, NN (F a ⊠ SS2 j a) d| ≤ gbl j k * (loc NN).n d := gw W1 F j k h
  have a6 := gn errN j 6 fun a h => errN_norm h
  --> a6 : |∑ a ∈ range 6, NN.f (errN a ⊠ SS2 j a) d| ≤ gbl j 6 * (loc NN).n d
  have a7 := gn Aw 0 7 (fun a h => sqrt_le_sqrt (by
    --> a : ℕ;  h : a < 6  ⊢ NN.f (Aw a) (Aw a) ≤ ∑ p ∈ 𝓜, occ p ^ 2 * Rd a p
    rw [← NN_sw, Aw]; simp only [map_sum, sw_tens]; rw [NN_right]; refine sum_lt_le fun p x => ?_
    --> p : ℕ;  x : p < NN0
    --> ⊢ NN.f (occ p • (ctr (mo p)) (wf a 0)) (occ p • (ctr (mo p)) (wf a 0)) ≤ occ p ^ 2 * Rd a p
    rw [PF.smul_l, PF.smul_r, ← mul_assoc, ← sq]; /-> ⊢ occ p ^ 2 * NN.f ((ctr (mo p)) (wf a 0)) ((ctr (mo p)) (wf a 0)) ≤ occ p ^ 2 * Rd a p -/ exact mul_le_mul_of_nonneg_left (Rd_le h x) (sq_nonneg _)))
  --> a7 : |∑ a ∈ range 6, NN.f (Aw a ⊠ SS2 0 a) d| ≤ gbl 0 7 * (loc NN).n d
  have a8 : |∑ a ∈ range 6, NN (wf a 0 ⊠ emb2 (fW j a)) d| ≤ res j 6 * √(GB.QQ d) + √(∑ o ∈ range 2, (∑ a ∈ range 6, √(Rd a o) * √(fF j a a)) ^ 2) * (NN).n d := by
    obtain ⟨Q, R, q, t, e, r⟩ := GB.QQ_form
    --> Q R : PF (D X4);  q : ∀ (f : D X4), Q.f f f = GB.QQ f
    --> t : ∀ (f g : D X4), Q.f (pt f) (pt g) = Q.f f g;  e : ∀ (f g : D X4), NN.f f g = Q.f f g + R.f f g
    --> r : ∀ (f : D X4), R.f f f ≤ (O1 GB.e).f f f + (O1 GB.e).f (pt f) (pt f)
    rw [sum_lt (g := fun a => NN (wf a 0 ⊠ emb2 (fW j a)) (ev d)) fun a h => by
      --> a : ℕ;  h : a < 6  ⊢ NN.f (wf a 0 ⊠ emb2 (fW j a)) d = NN.f (wf a 0 ⊠ emb2 (fW j a)) (ev d)
      rw [ev, s.1, PF.smul_r, PF.add_r, ← inv_NN.t _ (pt d), pt_pt, pt_tens, w_sw h, sg_one h, one_smul]; /-> ⊢ NN.f (wf a 0 ⊠ emb2 (fW j a)) d = 1 / 2 * (NN.f (wf a 0 ⊠ emb2 (fW j a)) d + NN.f (wf a 0 ⊠ emb2 (fW j a)) d) -/ ring,
      show ∀ x : ℝ, √x * (NN).n d = √(2 * x) * (NN).n (ev d) from fun x => by rw [ev_n s, ← mul_assoc, ← sqrt_mul' _ (by norm_num)]; congr 2; /-> x : ℝ  ⊢ x = 2 * x * (1 / 2) -/ ring]
    --> ⊢ |∑ i ∈ range 6, NN.f (wf i 0 ⊠ emb2 (fW j i)) (ev d)| ≤ res j 6 * √(GB.QQ d) + √(2 * ∑ o ∈ range 2, …) * NN.n (ev d)
    rw [← PF.sum_l, e, ← q]; refine abs_add_of (Q.cs' ?_ (sqrt_le_sqrt (ev_le t s))) (R.cs' (sqrt_le_sqrt ((r _).trans ?_)) (sqrt_le_sqrt (by linarith [e (ev d) (ev d), Q.pos (ev d)])))
    --> ⊢ Q.n (∑ i ∈ range 6, wf i 0 ⊠ emb2 (fW j i)) ≤ res j 6
    · have := gram_abs NN NN (wf · 0) (fun a => emb2 (fW j a)) (fF j) (wn · 0) (fun _ => 1) (by simp) (fun _ _ _ _ => NN_tens _ _ ((co_emb2 _).ip _)) fun a h => (w_n h).le
      --> this : NN.n (∑ a ∈ range 6, 1 • wf a 0 ⊠ emb2 (fW j a)) ≤ √(∑ x ∈ range 6, ∑ y ∈ range 6, |fF j x y| * (1 * wn x 0 * (1 * wn y 0)))
      simp only [one_smul, one_mul] at this; rw [(res_eq hj).2.2.2.2.2.1]
      --> this : NN.n (∑ x ∈ range 6, wf x 0 ⊠ emb2 (fW j x)) ≤ √(∑ x ∈ range 6, ∑ x_1 ∈ range 6, |fF j x x_1| * (wn x 0 * wn x_1 0))
      --> ⊢ Q.n (∑ i ∈ range 6, wf i 0 ⊠ emb2 (fW j i)) ≤ √(∑ a ∈ range 6, ∑ b ∈ range 6, |fF j a b| * (wn a 0 * wn b 0))
      exact le_trans (sqrt_le_sqrt (by rw [e]; exact le_add_of_nonneg_right (R.pos _))) this
    --> ⊢ (O1 GB.e).f (∑ i ∈ range 6, wf i 0 ⊠ emb2 (fW j i)) (∑ i ∈ range 6, wf i 0 ⊠ emb2 (fW j i)) + (O1 GB.e).f (pt (∑ i ∈ range 6, wf i 0 ⊠ emb2 (fW j i))) (pt (∑ i ∈ range 6, wf i 0 ⊠ emb2 (fW j i))) ≤ 2 * …
    · have m := three_le
      --> m : 3 ≤ NN0
      rw [O1_ge, two_mul]; refine add_le_add ?_ ?_ <;> refine sum_lt_le fun o x => PF.le_sq NN ?_ <;> simp only [map_sum, pt_tens, c1_tens] <;>
        refine PF.n_sum _ fun a h => (NN_n_tens _ _).trans_le (mul_le_mul ?_ (sqrt_le_sqrt (NN_emb2 _ _).le) (PF.n0 _ _) (sqrt_nonneg _))
      --> o : ℕ;  x : o < 2;  a : ℕ;  h : a ∈ range 6  ⊢ NN.n ((ctr (mo o)) (wf a 0)) ≤ √(Rd a o)
      exacts [w_ctr (mem_range.1 h) (by omega), w_ctr2 (mem_range.1 h) (by omega)]
  refine (abs_add_of (abs_add_of (abs_add_of (abs_add_of (abs_mul_of 2 a1) (abs_mul_of 2 a2))
    (abs_add_of (abs_add_of (abs_sub_of (abs_mul_of 2 a3) (abs_mul_of 2 a4)) a5) a6)) a8) (abs_mul_of (4 * j) a7)).trans_eq ?_
  --> ⊢ 2 * (√(hsum 0 j) * DH.n d) + 2 * ((∑ a ∈ range 6, √(sD j a) * wn a 0) * DH.n d) + (2 * (gbl j 5 * (loc K1).n d) + 2 * (√(∑ k ∈ range 5, ZZ k * gbl j k ^ 2) * (loc A1).n d) + gbl j 10 * ((loc K1).n d / 2 + 3 / 2 * (loc NN).n d) + gbl j 6 * (loc NN).n d) + (res j 6 * √(GB.QQ d) + √(∑ o ∈ range 2, (∑ a ∈ range 6, √(Rd a o) * √(fF j a a)) ^ 2) * NN.n d) + 4 * ↑j * (gbl 0 7 * (loc NN).n d) = …
  simp only [res_eq hj]; push_cast; ring
lemma low_le (hj : j < 2) (d) : |LW (fun _ => 1) (yT j + (yA j + yB j)) d| ≤ res j 0 * (LW gsh).n d := by
  refine le_trans ?_ (mul_le_mul_of_nonneg_right (yL_le hj) (PF.n0 _ _)); generalize yT j + _ = y
  --> y : D X4  ⊢ |(LW fun x => 1).f y d| ≤ (LW fun g => 1 / gsh g).n y * (LW gsh).n d
  have := PF.abs_sum (fun g => (((NN).comp (ctr (emb2 (XG g)))).plus ((NN).comp (ctr (sw (emb2 (XG g)))))).scale (|gsh g| / 2) (by positivity))
    (range NG) (fun g => (1 / gsh g) • y) fun _ => d
  --> this : |∑ i ∈ range NG, (((NN.comp (ctr (emb2 (XG i)))).plus (NN.comp (ctr (sw (emb2 (XG i)))))).scale (|gsh i| / 2) ⋯).f ((1 / gsh i) • y) d| ≤ √(∑ i ∈ range NG, (((NN.comp (ctr (emb2 (XG i)))).plus (NN.comp (ctr (sw (emb2 (XG i)))))).scale (|gsh i| / 2) ⋯).f ((1 / gsh i) • y) ((1 / gsh i) • y)) * √(∑ i ∈ range NG, (((NN.comp (ctr (emb2 (XG i)))).plus (NN.comp (ctr (sw (emb2 (XG i)))))).scale (|gsh i| / 2) ⋯).f d d)
  simp only [PF.smul_l, PF.smul_r] at this; simp only [PF.scale_apply, PF.plus_apply, PF.comp_apply] at this
  simp only [PF.n, LW_ap]
  refine abs_of this (sum_lt fun g h => ?_) (le_of_eq (congrArg (√· * _) (sum_lt fun g h => ?_))) <;> have p := gsh_pos h <;>
    simp only [abs_one, abs_of_pos p, abs_of_pos (one_div_pos.2 p)] <;> field_simp
lemma fres_le (hj : j < 2) (s : d ∈ Sing) : |NN (emb4 (fres j)) d| ≤ res j 1 * (FD omg).n d := by
  let t : Ten := fun p q r s => fres j p q r s / (omg p + omg q + omg r + omg s)
  have sy : Sym t := fun p a q b r c s d => by simp only [t, fres_sym hj p a q b r c s d]; /-> s✝ : d✝ ∈ Sing;  p : ℕ;  a : p < NN0;  q : ℕ;  b : q < NN0;  r : ℕ;  c : r < NN0;  s : ℕ;  d : s < NN0  ⊢ fres j p q r s / (omg q + omg p + omg s + omg r) = fres j p q r s / (omg p + omg q + omg r + omg s) ∧ fres j p q r s / (omg r + omg s + omg p + omg q) = fres j p q r s / (omg p + omg q + omg r + omg s) -/ constructor <;> congr 1 <;> ring
  have ps {p q r s} (a : p < NN0) (b : q < NN0) (c : r < NN0) (d : s < NN0) := add_pos (add_pos (add_pos (omg_pos a) (omg_pos b)) (omg_pos c)) (omg_pos d)
  --> ps : ∀ {p q r s : ℕ}, p < NN0 → q < NN0 → r < NN0 → s < NN0 → 0 < omg p + omg q + omg r + omg s
  have e := FD_eq fun p h => (omg_pos (p := p) h).le
  --> e : ∀ (f g : D X4), (FD omg).f f g = fr (fun p q => dl p q * omg p) f g
  rw [emb4_congr (u := fun p q r s => (omg p + omg q + omg r + omg s) * t p q r s) fun p a q b r c s d => (mul_div_cancel₀ _ (ps a b c d).ne').symm,
    fr_sing omg sy s, ← e, (res_eq hj).1, show ∀ x : ℝ, 4 * x = 2 * (2 * x) by intro; ring, mul_assoc, ← PF.smul_l]
  --> ⊢ |2 * (FD omg).f (2 • emb4 t) d| ≤ 2 * (√(dsum 0 j) * (FD omg).n d)
  refine abs_mul_of 2 (PF.cs' _ (sqrt_le_sqrt (le_of_eq ?_)) le_rfl)
  --> ⊢ (FD omg).f (2 • emb4 t) (2 • emb4 t) = dsum 0 j
  rw [PF.smul_l, PF.smul_r, e, fr_emb4, NN_emb4, dsum_eq 0 hj, S4_congr (g := fun p q r s => omg p * t p q r s ^ 2) fun p a _ _ _ _ _ _ => by simp [dl, a]; /-> p : ℕ;  a : p < NN0;  x✝⁴ : x✝⁵ < NN0;  x✝² : x✝³ < NN0;  x✝ : x✝¹ < NN0  ⊢ omg p * t p x✝⁵ x✝³ x✝¹ * t p x✝⁵ x✝³ x✝¹ = omg p * t p x✝⁵ x✝³ x✝¹ ^ 2 -/ ring,
    S4_congr (f := dterm 0 j) (g := fun p q r s => (omg p + omg q + omg r + omg s) * t p q r s ^ 2) fun p a q b r c s d => by
      --> s✝ : d✝ ∈ Sing;  p : ℕ;  a : p < NN0;  q : ℕ;  b : q < NN0;  r : ℕ;  c : r < NN0;  s : ℕ;  d : s < NN0
      --> ⊢ dterm 0 j p q r s = (omg p + omg q + omg r + omg s) * t p q r s ^ 2
      have := ps a b c d; simp only [dterm, if_true, t]; /-> this : 0 < omg p + omg q + omg r + omg s  ⊢ fres j p q r s ^ 2 / (omg p + omg q + omg r + omg s) = (omg p + omg q + omg r + omg s) * (fres j p q r s / (omg p + omg q + omg r + omg s)) ^ 2 -/ field_simp]
  --> ⊢ 2 * (2 * S4 fun p q r s => omg p * t p q r s ^ 2) = S4 fun p q r s => (omg p + omg q + omg r + omg s) * t p q r s ^ 2
  clear_value t
  have a (w : Ten) : (S4 fun p q r s => w q p s r * t p q r s ^ 2) = S4 fun p q r s => w p q r s * t p q r s ^ 2 := by
    rw [S4_t, S4_u]; /-> ⊢ (S4 fun p q r s => w p q r s * t q p s r ^ 2) = S4 fun p q r s => w p q r s * t p q r s ^ 2 -/ exact S4_congr fun p a q b r c s d => by rw [(sy p a q b r c s d).1]
  have b : (S4 fun p q r s => omg r * t p q r s ^ 2) = S4 fun p q r s => omg p * t p q r s ^ 2 := by
    rw [S4_w]; /-> ⊢ (S4 fun p q r s => omg p * t r s p q ^ 2) = S4 fun p q r s => omg p * t p q r s ^ 2 -/ exact S4_congr fun p a q b r c s d => by rw [(sy p a q b r c s d).2]
  simp only [add_mul, S4_add]; /-> ⊢ … = (((S4 fun p q r s => omg p * t p q r s ^ 2) + S4 fun p q r s => omg q * t p q r s ^ 2) + S4 fun p q r s => omg r * t p q r s ^ 2) + S4 fun p q r s => omg s * t p q r s ^ 2 -/ linarith [a fun p _ _ _ => omg p, a fun _ _ r _ => omg r]
lemma SS2_V (j a) : Pee.W.pf (SS2 j a) (SS2 j a) = sV j a := by
  rw [show SS2 j a = sv 64 (npr 64) fun i => St j a (pp 64 i) (pq 64 i) from
    sum_blk (by simp) le_rfl fun p x q y e => by rw [St_sup fun h => e ⟨h, h ▸ (ppos_spec x y).1⟩, zero_smul]]
  --> ⊢ Pee.W.pf.f (sv 64 (npr 64) fun i => St j a (pp 64 i) (pq 64 i)) (sv 64 (npr 64) fun i => St j a (pp 64 i) (pq 64 i)) = sV j a
  exact sv_op' 0 (by simp) le_rfl _
lemma yy_le (hj : j < 2) : DV.n (yy j) ≤ √6 * eV j := by
  rw [eV, mul_div_cancel₀ _ (by positivity)]
  --> ⊢ DV.n (yy j) ≤ eV0 j + esp j
  refine PF.n_add _ ((sqrt_le_sqrt (sub_le_self _ (PF.pos _ _))).trans (yV_le hj)) (PF.n_sum _ fun a h => ?_)
  --> a : ℕ;  h : a ∈ range 6
  --> ⊢ DV.n (SS2 j a ⊠ wf a 0) ≤ √(sV j a - ∑ g ∈ range NG, sX j a g ^ 2) * wn a 0
  rw [PF.n, DV_eq, V4_tens _ _ (W1.ip_self _), LW_tens _ _ _ _ _ _ (W1.ip_self _), ← sub_mul, sqrt_mul' _ (PF.pos _ _), ← w_n (mem_range.1 h), SS2_V, LP_ap]
  --> ⊢ √(sV j a - ∑ g ∈ range NG, |1| / 2 * (PF.cx.f (IP (emb2 (XG g)) (SS2 j a)) (IP (emb2 (XG g)) (SS2 j a)) + PF.cx.f (IP (sw (emb2 (XG g))) (SS2 j a)) (IP (sw (emb2 (XG g))) (SS2 j a)))) * √(NN.f (wf a 0) (wf a 0)) ≤ … * NN.n (wf a 0)
  refine le_of_eq (congrArg (fun x => √(_ - x) * _) (sum_lt fun g _ => ?_))
  --> g : ℕ;  x✝ : g < NG  ⊢ … = sX j a g ^ 2
  simp only [SS2_X, cx_self]; /-> ⊢ |1| / 2 * (‖↑(sX j a g)‖ ^ 2 + ‖↑(sg a * sX j a g)‖ ^ 2) = sX j a g ^ 2 -/ rcases sg_cases a with e | e <;> simp [e] <;> ring

lemma ZT_eq {k} (h : k + j < 2) {b} (hb : b < 6) : ctr2 (SS2 j b) (Ph k) = emb2 (ZT · · k j b) := by
  rw [SS2, Ph, ctr2_emb4]; refine emb2_congr fun p x q y => ?_
  --> p : ℕ;  x : p < NN0;  q : ℕ;  y : q < NN0  ⊢ dot (St j b) (ten 0 k p q) = ZT p q k j b
  rw [ZT]; split_ifs with e; swap
  --> e : ¬(k + j < 2 ∧ lab p + lab q = 64)  ⊢ dot (St j b) (ten 0 k p q) = 0
  · refine sum_eq_zero fun r _ => sum_eq_zero fun s _ => ?_
    --> r : ℕ;  x✝¹ : r ∈ 𝓜;  s : ℕ;  x✝ : s ∈ 𝓜  ⊢ St j b r s * ten 0 k p q r s = 0
    by_cases c : lab r + lab s = 64; /-> c : lab r + lab s = 64 -/ exacts [by rw [ten_sup (by omega), mul_zero], by rw [St_sup c, zero_mul]]
  --> e : k + j < 2 ∧ lab p + lab q = 64
  --> ⊢ dot (St j b) (ten 0 k p q) = (∑ a ∈ range 6, if live 0 k a = 0 then 0 else PM 0 a 0 p q * zm0 k j b a 0 + PB 0 k a p q * zm0 k j b a 1 + cx a 0 * zm3 k j b a p q + cx a 1 * zm3 k j b a q p) / 6 + ∑ r ∈ 𝓜, ∑ s ∈ 𝓜, if few 0 p q r s < 2 ∨ lab r + lab s ≠ 64 ∨ live 0 j b = 0 ∧ NS ≤ max r s then 0 else St j b r s * spY 0 k p q r s
  simp only [dot, ten, mul_add _ _ (spY ..), sum_add_distrib]; congr 1; swap
  --> ⊢ ∑ x ∈ 𝓜, ∑ x_1 ∈ 𝓜, St j b x x_1 * spY 0 k p q x x_1 = …
  · refine sum_lt fun r u => sum_lt fun s v => (ite_eq_right_iff.2 ?_).symm
    --> r : ℕ;  u : r < NN0;  s : ℕ;  v : s < NN0
    --> ⊢ few 0 p q r s < 2 ∨ lab r + lab s ≠ 64 ∨ live 0 j b = 0 ∧ NS ≤ max r s → 0 = St j b r s * spY 0 k p q r s
    rintro (c | c | c); /-> c : few 0 p q r s < 2 -/ exacts [by rw [spY, if_pos (.inl c), mul_zero], by rw [St_sup c, zero_mul], by rw [St_dead hb c.1 u v c.2, zero_mul]]
  --> ⊢ ∑ x ∈ 𝓜, ∑ x_1 ∈ 𝓜, St j b x x_1 * (prd 0 0 k p q x x_1 + prd 1 0 k p x q x_1 + prd 2 0 k q x p x_1) = …
  have pr (w p q r s) : prd w 0 k p q r s = ∑ a ∈ range 6, if live 0 k a = 0 then 0 else
      (if w = 0 then 1 else cx a (w - 1)) / 6 * (PM 0 a 0 p q * PB 0 k a r s + PM 0 a 0 r s * PB 0 k a p q) := by
    rw [prd]; by_cases c : lab p + lab q = 64
    --> c : lab p + lab q = 64
    --> ⊢ (if lab p + lab q = 64 then ∑ a ∈ range (6 * (0 + 1)), if live 0 k a = 0 then 0 else PW w a p q * PB 0 k a r s + PW w a r s * PB 0 k a p q else 0) = …
    · rw [if_pos c]; refine sum_lt (n := 6) fun a h => ?_; simp only [PW, PA, Nat.div_eq_of_lt h, Nat.mod_eq_of_lt h, if_true]; congr 1; /-> a : ℕ;  h : a < 6  ⊢ … * PM 0 a 0 p q * PB 0 k a r s + (if w = 0 then 1 else cx a (w - 1)) / 6 * PM 0 a 0 r s * PB 0 k a p q = (if w = 0 then 1 else cx a (w - 1)) / 6 * … -/ ring
    --> c : ¬lab p + lab q = 64
    --> ⊢ (if lab p + lab q = 64 then ∑ a ∈ range (6 * (0 + 1)), if live 0 k a = 0 then 0 else PW w a p q * PB 0 k a r s + PW w a r s * PB 0 k a p q else 0) = …
    · simp [c, PM_sup c, PB_sup c]
  have g (r s) (x : ℝ) (z : lab r + lab s ≠ 64 → x = 0) : (if lab r + lab s = 64 then x else 0) = x := by split_ifs with c; /-> c : lab r + lab s = 64  ⊢ x = x -/ exacts [rfl, (z c).symm]
  simp only [pr, ← sum_add_distrib, mul_sum, sum_div]; rw [sum_lt fun r _ => sum_comm, sum_comm]; refine sum_lt fun a _ => ?_
  --> a : ℕ;  x✝ : a < 6  ⊢ (long)
  by_cases l : live 0 k a = 0; /-> l : live 0 k a = 0  ⊢ (long) -/ · simp [l]
  --> l : ¬live 0 k a = 0  ⊢ (long)
  simp only [zm0, zm3, if_neg l, if_true, one_ne_zero, OfNat.ofNat_ne_zero, if_false]
  simp (disch := intro c; simp [St_sup c, PM_sup c, PB_sup c]) only [zm1, zm2, if_neg l, g]
  simp only [mul_sum, ← sum_add_distrib, sum_div]; refine sum_lt fun r _ => sum_lt fun s _ => ?_; norm_num; /-> r : ℕ;  x✝¹ : r < NN0;  s : ℕ;  x✝ : s < NN0  ⊢ (long) -/ ring
def rho2 (a : ℕ) (u : D X2) := T2 (xi a) u - 2 * ∑ i ∈ range 5, ZZ i * (nuc2 i).W.pf (errA a i) u + Pee.W.pf (errV a) u + NN (errN a) u
lemma rho_Ph (hj : j < 2) : |rho4 0 (Ph j) - ∑ a ∈ range 6, rho j a| ≤ ∑ a ∈ range 6, rhoe j a := by
  have e : rho4 0 (Ph j) = ∑ a ∈ range 6, rho2 a (emb2 (ZT · · j 0 a)) := by
    simp only [rho4, rho2, mul_sum]; rw [sum_comm]; simp only [← sum_sub_distrib, ← sum_add_distrib]; refine sum_lt fun a h => ?_
    --> a : ℕ;  h : a < 6  ⊢ (long)
    have z := ZT_eq (k := j) (j := 0) hj h
    --> z : (ctr2 (SS2 0 a)) (Ph j) = emb2 fun x1 x2 => ZT x1 x2 j 0 a  ⊢ (long)
    have k : K1 (xi a ⊠ SS2 0 a) (Ph j) = Ta (xi a) (ctr2 (SS2 0 a) (Ph j)) := by
      simp only [Ph, emb4_col, map_sum, PF.sum_r, ctr2_tens]; refine sum_lt fun r x => sum_lt fun s y => ?_
      --> r : ℕ;  x : r < NN0;  s : ℕ;  y : s < NN0
      --> ⊢ K1.f (xi a ⊠ SS2 0 a) ((emb2 fun x1 x2 => ten 0 j x1 x2 r s) ⊠ (mo r ⊠ mo s)) = Ta.f (xi a) ((cmul (IP (SS2 0 a) (mo r ⊠ mo s))) (emb2 fun x1 x2 => ten 0 j x1 x2 r s))
      have : IP (SS2 0 a) (mo r ⊠ mo s) = St 0 a r s := by rw [← Wt.ip_conj, SS2, co_emb2 _ r x s y, Complex.conj_ofReal]
      rw [K1_tens (xi_sm h) (sm_emb2 _) (SS2_sm ..) (sm_mo2 x y) this, this, cmul_real, PF.smul_r, mul_comm]
    have p : sw (ctr2 (SS2 0 a) (Ph j)) = sg a • ctr2 (SS2 0 a) (Ph j) := by
      rw [ctr2_eq, ← ctr_smul, ← SS2_sw, ← ctr_pt]; /-> ⊢ sw ((ctr (SS2 0 a)) (sw (Ph j))) = (ctr (SS2 0 a)) (pt (sw (Ph j))) -/ exact (show ∀ (g : D X2) (f : D X4), sw (ctr g (sw f)) = ctr g (sw (pt f)) from fun _ _ => rfl) _ _ |>.trans (by rw [← (Ph_sing hj).1, show ∀ f : D X4, sw (pu f) = pt (sw f) from fun _ => rfl])
    rw [T2_ap (xi_sm h) (sm_emb2 _), ← z, p, show sw (xi a) = sg a • xi a by simp only [xi, map_sub, fn_sw h, smul_sub], PF.smul_l, PF.smul_r,
      ← mul_assoc (sg a), sg_sq, k, one_mul, two_mul (Ta _ _), NN_ctr2, show V4 = Pee.W.fst.pf from rfl]; simp only [Wt.pf_ctr2]
  rw [e, ← sum_sub_distrib]; refine abs_sum_lt fun a h => ?_
  --> a : ℕ;  h : a < 6  ⊢ |rho2 a (emb2 fun x1 x2 => ZT x1 x2 j 0 a) - rho j a| ≤ rhoe j a
  have hv : j + 5 = 0 ∨ j + 5 = 3 ∨ j + 5 = 5 ∨ j + 5 = 6 := by omega
  have n : _ = zd j a 0 := dist_N h (v := j + 5) (by omega) (by omega) (ZT · · j 0 a)
  --> n : NN.f (fn 1 a (j + 5) - emb2 fun x1 x2 => ZT x1 x2 j 0 a) (fn 1 a (j + 5) - emb2 fun x1 x2 => ZT x1 x2 j 0 a) = zd j a 0
  have t : _ = zd j a 1 := dist_T h hv (ZT · · j 0 a)
  --> t : T2.f (fn 1 a (j + 5) - emb2 fun x1 x2 => ZT x1 x2 j 0 a) (fn 1 a (j + 5) - emb2 fun x1 x2 => ZT x1 x2 j 0 a) = zd j a 1
  have sm := sub_mem (fn_sm h (j + 5)) (sm_emb2 (ZT · · j 0 a))
  --> sm : (fn 1 a (j + 5) - emb2 fun x1 x2 => ZT x1 x2 j 0 a) ∈ Sm X2
  rw [← sub_sub_cancel (fn 1 a (j + 5)) (emb2 _)]; generalize fn 1 a (j + 5) - emb2 (ZT · · j 0 a) = u at *
  --> u : D X2;  n : NN.f u u = zd j a 0;  t : T2.f u u = zd j a 1;  sm : u ∈ Sm X2
  --> ⊢ |rho2 a (fn 1 a (j + 5) - u) - rho j a| ≤ rhoe j a
  have kv : Ta u u / 4 + 2 * NN u u ≤ zd j a 1 / 4 + 2 * zd j a 0 := by linarith [Ta_le u]
  have b0 := Pee.W.pf.cs' (wf3_V h) (sqrt_le_sqrt ((kato_ee (fn_sm h (j + 5))).trans (show _ ≤ nt a (j + 5) / 4 + 2 * nn a (j + 5) by
    rw [nt_eq h hv, nn, if_neg (by omega), gm_N h]; /-> ⊢ … ≤ T2.f (fn 1 a (j + 5)) (fn 1 a (j + 5)) / 4 + 2 * NN.f (fn 1 a (j + 5)) (fn 1 a (j + 5)) -/ linarith [Ta_le (fn 1 a (j + 5))])))
  --> b0 : |Pee.W.pf.f (wf a 3) (fn 1 a (j + 5))| ≤ √(wt a 3 / 4 + 2 * wn a 3 ^ 2) * √(nt a (j + 5) / 4 + 2 * nn a (j + 5))
  have b := abs_add_of b0 (abs_add_of (abs_add_of (abs_sub_of (T2.cs' (sqrt_le_sqrt (xi_norm h).le) (sqrt_le_sqrt t.le))
    (abs_mul_of 2 (abs_sum_lt (n := 5) fun i _ => abs_mul_of _ ((nuc2 i).W.pf.cs' (errA_norm h i).le
      (sqrt_le_sqrt ((kato2 (nuc2 i).W (fun _ => zc (RR i)) (fun _ _ => rfl) sm).trans kv))) (ZZ_pos i))))
    (Pee.W.pf.cs' (errV_norm h) (sqrt_le_sqrt ((kato_ee sm).trans kv)))) ((NN).cs' (errN_norm h) (sqrt_le_sqrt n.le)))
  --> b : |Pee.W.pf.f (wf a 3) (fn 1 a (j + 5)) + (T2.f (xi a) u - 2 * ∑ i ∈ range 5, ZZ i * (nuc2 i).W.pf.f (errA a i) u + Pee.W.pf.f (errV a) u + NN.f (errN a) u)| ≤ √(wt a 3 / 4 + 2 * wn a 3 ^ 2) * √(nt a (j + 5) / 4 + 2 * nn a (j + 5)) + (√(rT a) * √(zd j a 1) + 2 * ∑ i ∈ range 5, ZZ i * (√(rA a i) * √(zd j a 1 / 4 + 2 * zd j a 0)) + bV a * √(zd j a 1 / 4 + 2 * zd j a 0) + bN a * √(zd j a 0))
  rw [← abs_neg] at b; refine abs_of b ?_ (le_of_eq (by simp only [rhoe, ← mul_assoc, ← sum_mul]; /-> b : |(-(Pee.W.pf.f (wf a 3) (fn 1 a (j + 5)) + (T2.f (xi a) u - 2 * ∑ i ∈ range 5, ZZ i * (nuc2 i).W.pf.f (errA a i) u + Pee.W.pf.f (errV a) u + NN.f (errN a) u)))| ≤ √(wt a 3 / 4 + 2 * wn a 3 ^ 2) * √(nt a (j + 5) / 4 + 2 * nn a (j + 5)) + (√(rT a) * √(zd j a 1) + 2 * ∑ i ∈ range 5, ZZ i * (√(rA a i) * √(zd j a 1 / 4 + 2 * zd j a 0)) + bV a * √(zd j a 1 / 4 + 2 * zd j a 0) + bN a * √(zd j a 0))  ⊢ (long) -/ ring))
  --> b : |(-(Pee.W.pf.f (wf a 3) (fn 1 a (j + 5)) + (T2.f (xi a) u - 2 * ∑ i ∈ range 5, ZZ i * (nuc2 i).W.pf.f (errA a i) u + Pee.W.pf.f (errV a) u + NN.f (errN a) u)))| ≤ √(wt a 3 / 4 + 2 * wn a 3 ^ 2) * √(nt a (j + 5) / 4 + 2 * nn a (j + 5)) + (√(rT a) * √(zd j a 1) + 2 * ∑ i ∈ range 5, ZZ i * (√(rA a i) * √(zd j a 1 / 4 + 2 * zd j a 0)) + bV a * √(zd j a 1 / 4 + 2 * zd j a 0) + bN a * √(zd j a 0))
  --> ⊢ … = -(Pee.W.pf.f (wf a 3) (fn 1 a (j + 5)) + (T2.f (xi a) u - 2 * ∑ i ∈ range 5, ZZ i * (nuc2 i).W.pf.f (errA a i) u + Pee.W.pf.f (errV a) u + NN.f (errN a) u))
  simp only [rho, rhoA, rho2, gm_T h, gm_N h, gm_V h, gm_A h, gm_N2 h, fn13, fn14 a hj, PF.sub_r, sum_range_succ, sum_range_zero]
  simp only [xi, errA, errV, errN, wf, PF.add_l, PF.sub_l, Pot.W_mul, ← tfn_lap h (fn_sm h _), (fn_co h (v := j + 5) (by omega) (by omega)).nn, dot]; ring
lemma own_val (hj : j < 2) {b} (hb : b < 6) : |V4 (yT 0 + (yA 0 + yB 0)) (ownp b ⊠ SS2 j b) - ∑ p ∈ 𝓜, ∑ q ∈ 𝓜, (yS j b p q * PM 0 b 4 p q - St j b p q * Xo b p q)| ≤
    bV b * (ySn j b + 2 * eA 0 0 * sN j b) + wn b 4 * exch j b := by
  have o : ownp b = errV b + Pee.mul (fn 1 b 4) := by rw [errV, sub_add_cancel]; /-> ⊢ ownp b = fn 1 b 0 + emb2 (PM 0 b 3) -/ rfl
  have e1 : V4 (emb4 (yt 0)) (ownp b ⊠ SS2 j b) = Pee.W.pf (errV b) (emb2 (yS j b)) + dot (yS j b) (PM 0 b 4) := by
    rw [V4.symm, show V4 = Pee.W.fst.pf from rfl, Wt.pf_ctr2, show ctr2 (SS2 j b) (emb4 (yt 0)) = emb2 (yS j b) by
      simp only [yt_emb, map_sub, map_smul, map_sum, ZT_eq (k := 0) (j := j) (by omega) hb, ctr2_tens, SS2_ip, cmul_real]
      --> ⊢ (6 • emb2 fun x1 x2 => ZT x1 x2 0 j b) - ∑ x ∈ range 6, sS j 0 b x • emb2 (own x) = emb2 (yS j b)
      simp only [← map_smul, ← map_sum, ← map_sub]; congr 1, o, PF.add_l, Pot.W_mul, (fn_co hb (by simp) (by simp)).nn']
  have e2 : V4 (P4.mul (emb4 (Xt 0))) (ownp b ⊠ SS2 j b) = dot (St j b) (Xo b) := by
    rw [V4, Pot.W_mul, PF.symm, show ownp b = emb2 (own b) + wf b 0 by rw [ownp, G_split, add_right_comm, ← map_add]; rfl, add_tens, PF.add_l,
      (w_co hb).perp, add_zero, SS2, emb_tens, NN_emb4, S4_w]
    --> ⊢ (S4 fun p q r s => own b r s * St j b p q * Xt 0 r s p q) = dot (St j b) (Xo b)
    refine sum_lt fun r _ => sum_lt fun s _ => ?_; rw [Xo]; split_ifs with c; swap; /-> r : ℕ;  x✝¹ : r < NN0;  s : ℕ;  x✝ : s < NN0;  c : ¬lab r + lab s = 64  ⊢ ∑ r_1 ∈ 𝓜, ∑ s_1 ∈ 𝓜, (fun p q r s => own b r s * St j b p q * Xt 0 r s p q) r s r_1 s_1 = St j b r s * 0 -/ · simp [St_sup c]
    --> r : ℕ;  x✝¹ : r < NN0;  s : ℕ;  x✝ : s < NN0;  c : lab r + lab s = 64
    --> ⊢ ∑ r_1 ∈ 𝓜, ∑ s_1 ∈ 𝓜, (fun p q r s => …) r s r_1 s_1 = St j b r s * ∑ p ∈ 𝓜, ∑ q ∈ 𝓜, if lab p + lab q = 64 then own b p q * Xt 0 p q r s else 0
    simp only [mul_sum]; refine sum_lt fun p _ => sum_lt fun q _ => ?_; split_ifs with c; /-> p : ℕ;  x✝¹ : p < NN0;  q : ℕ;  x✝ : q < NN0;  c : lab p + lab q = 64  ⊢ own b p q * St j b r s * Xt 0 p q r s = St j b r s * (own b p q * Xt 0 p q r s) -/ exacts [by ring, by simp [own_sup c]]
  have e3 : V4 (yA 0 + yB 0) (ownp b ⊠ SS2 j b) = V4 (yA 0 + yB 0) (errV b ⊠ SS2 j b) + NN (yA 0 + yB 0) (wf b 4 ⊠ SS2 j b) := by
    rw [o, add_tens, PF.add_r, ← Pot.mul_tens, ← P4, V4, Pot.W_mul', wf, sub_tens, PF.sub_r, SS2, emb_tens, yA_perp, sub_zero]
  have b1 := Pee.W.pf.cs' (errV_norm hb) (y := emb2 (yS j b)) (b := ySn j b) (sqrt_le_sqrt ((kato_ee (sm_emb2 _)).trans_eq (by rw [Ta_emb2, NN_emb2]; /-> ⊢ dot (yS j b) (mm (om 1) (yS j b)) / 4 + 2 * dot (yS j b) (yS j b) = (∑ p ∈ 𝓜, ∑ q ∈ 𝓜, yS j b p q * ∑ r ∈ 𝓜, om 1 p r * yS j b r q) / 4 + 2 * ∑ p ∈ 𝓜, ∑ q ∈ 𝓜, yS j b p q * yS j b p q -/ rfl)))
  --> b1 : |Pee.W.pf.f (errV b) (emb2 (yS j b))| ≤ bV b * ySn j b
  have b2 := V4.cs' (V4.n_add (yA_le 0).1 (yB_le 0)) ((Pee.W.n_tens (errV b) (SS2 j b)).trans_le (mul_le_mul_of_nonneg_right (errV_norm hb) (PF.n0 _ _)))
  --> b2 : |V4.f (yA 0 + yB 0) (errV b ⊠ SS2 j b)| ≤ (eA 0 0 + eA 0 0) * (bV b * NN.n (SS2 j b))
  have b3 := exch_le j b (F := St j b) (fun a => by ext; simp [FF, show j + 2 < 4 by omega]) (St_par j b) (wf_sw hb (v := 4) (by simp) (by simp))
  --> b3 : |NN.f (yA 0 + yB 0) (wf b 4 ⊠ emb2 (St j b))| ≤ NN.n (wf b 4) * exch j b
  rw [SS2_n] at b2; rw [wf_n hb (by simp) (by simp), ← SS2] at b3
  --> b2 : |V4.f (yA 0 + yB 0) (errV b ⊠ SS2 j b)| ≤ (eA 0 0 + eA 0 0) * (bV b * sN j b)
  --> b3 : |NN.f (yA 0 + yB 0) (wf b 4 ⊠ SS2 j b)| ≤ wn b 4 * exch j b
  refine abs_of (abs_add_of (abs_add_of b1 b2) b3) ?_ (le_of_eq (by ring))
  --> ⊢ … = Pee.W.pf.f (errV b) (emb2 (yS j b)) + V4.f (yA 0 + yB 0) (errV b ⊠ SS2 j b) + NN.f (yA 0 + yB 0) (wf b 4 ⊠ SS2 j b)
  rw [PF.add_l _ (yT 0), yT, PF.sub_l, e1, e2, e3]; simp only [dot, sum_sub_distrib]; /-> ⊢ Pee.W.pf.f (errV b) (emb2 (yS j b)) + ∑ p ∈ 𝓜, ∑ q ∈ 𝓜, yS j b p q * PM 0 b 4 p q - ∑ p ∈ 𝓜, ∑ q ∈ 𝓜, St j b p q * Xo b p q + (… + …) - (∑ x ∈ 𝓜, ∑ x_1 ∈ 𝓜, yS j b x x_1 * PM 0 b 4 x x_1 - ∑ x ∈ 𝓜, ∑ x_1 ∈ 𝓜, St j b x x_1 * Xo b x x_1) = Pee.W.pf.f (errV b) (emb2 (yS j b)) + V4.f (yA 0 + yB 0) (errV b ⊠ SS2 j b) + NN.f (yA 0 + yB 0) (wf b 4 ⊠ SS2 j b) -/ ring
lemma res_pos (hj : j < 2) : 0 ≤ res j 0 ∧ 0 ≤ res j 2 ∧ 0 ≤ res j 3 ∧ 0 ≤ res j 4 ∧ 0 ≤ res j 5 ∧ 0 ≤ res j 6 ∧ 0 ≤ res j 7 := by
  have w : 0 ≤ ∑ a ∈ range 6, √(sD j a) * wn a 0 := sum_nonneg fun a _ => mul_nonneg (sqrt_nonneg _) (sqrt_nonneg _)
  obtain ⟨-, e2, e3, e4, e5, e6, e7⟩ := res_eq hj
  --> e2 : res j 2 = 2 * √(hsum 0 j) + 2 * ∑ a ∈ range 6, √(sD j a) * wn a 0
  --> e3 : res j 3 = 2 * gbl j 5 + gbl j 10 / 2;  e4 : res j 4 = 2 * √(∑ k ∈ range 5, ZZ k * gbl j k ^ 2)
  --> e5 : res j 5 = √(∑ o ∈ range 2, (∑ a ∈ range 6, √(Rd a o) * √(fF j a a)) ^ 2)
  --> e6 : res j 6 = √(∑ a ∈ range 6, ∑ b ∈ range 6, |fF j a b| * (wn a 0 * wn b 0))
  --> e7 : res j 7 = gbl j 6 + 3 / 2 * gbl j 10 + ↑(4 * j) * gbl 0 7
  rw [e2, e3, e4, e5, e6, e7]
  --> ⊢ 0 ≤ res j 0 ∧ 0 ≤ 2 * √(hsum 0 j) + 2 * ∑ a ∈ range 6, √(sD j a) * wn a 0 ∧ 0 ≤ 2 * gbl j 5 + gbl j 10 / 2 ∧ 0 ≤ 2 * √(∑ k ∈ range 5, ZZ k * gbl j k ^ 2) ∧ 0 ≤ √(∑ o ∈ range 2, (∑ a ∈ range 6, √(Rd a o) * √(fF j a a)) ^ 2) ∧ 0 ≤ √(∑ a ∈ range 6, ∑ b ∈ range 6, |fF j a b| * (wn a 0 * wn b 0)) ∧ 0 ≤ gbl j 6 + 3 / 2 * gbl j 10 + ↑(4 * j) * gbl 0 7
  exact ⟨(PF.n0 _ _).trans (yL_le hj), add_nonneg (mul_nonneg zero_le_two (sqrt_nonneg _)) (mul_nonneg zero_le_two w),
    add_nonneg (mul_nonneg zero_le_two (gbl_pos ..)) (div_nonneg (gbl_pos ..) zero_le_two), mul_nonneg zero_le_two (sqrt_nonneg _), sqrt_nonneg _, sqrt_nonneg _,
    add_nonneg (add_nonneg (gbl_pos ..) (mul_nonneg (by norm_num) (gbl_pos ..))) (mul_nonneg (Nat.cast_nonneg _) (gbl_pos ..))⟩
lemma LW_mono {c : ℕ → ℝ} {k : ℝ} (h : ∀ g < NG, |c g| ≤ k) (k0 : 0 ≤ k) (f) : LW c f f ≤ k * V4 f f := by
  refine le_trans ?_ (mul_le_mul_of_nonneg_left (LW_le f) k0)
  --> ⊢ (LW c).f f f ≤ k * (LW fun x => 1).f f f
  simp only [LW_ap, mul_sum, ← mul_assoc]; /-> ⊢ ∑ g ∈ range NG, |c g| / 2 * (NN.f ((ctr (emb2 (XG g))) f) ((ctr (emb2 (XG g))) f) + NN.f ((ctr (sw (emb2 (XG g)))) f) ((ctr (sw (emb2 (XG g)))) f)) ≤ ∑ x ∈ range NG, k * (|1| / 2) * (NN.f ((ctr (emb2 (XG x))) f) ((ctr (emb2 (XG x))) f) + NN.f ((ctr (sw (emb2 (XG x)))) f) ((ctr (sw (emb2 (XG x)))) f)) -/ exact sum_lt_le fun g x => mul_le_mul_of_nonneg_right (by rw [abs_one]; linarith [h g x]) (add_nonneg (PF.pos _ _) (PF.pos _ _))
theorem first_order (hj : j < 2) : |HH EE (Tr 0) (Tr j) - DV (yy 0) (yy j) / 6 - hval j| ≤ herr j := by
  have r := residual two_pos (Tr_sing hj) (Tr_sm j)
  --> r : HH EE (Tr 0) (Tr j) - ↑0 * BB (Tr 0) (Tr j) = DV.f (yy 0) (Tr j) + ((LW fun x => 1).f (yT 0 + (yA 0 + yB 0)) (Tr j) + NN.f (emb4 (fres 0)) (Tr j) + rest2 0 (Tr j))
  rw [Nat.cast_zero, zero_mul, sub_zero] at r
  --> r : HH EE (Tr 0) (Tr j) = …
  obtain ⟨p0, p2, p3, p4, p5, p6, p7⟩ := res_pos two_pos
  --> p0 : 0 ≤ res 0 0;  p2 : 0 ≤ res 0 2;  p3 : 0 ≤ res 0 3;  p4 : 0 ≤ res 0 4;  p5 : 0 ≤ res 0 5
  --> p6 : 0 ≤ res 0 6;  p7 : 0 ≤ res 0 7
  have z (B : PF (D X4)) (h : ∀ A f (v w : D X2), IP v w = (0 : ℝ) → v ∈ Sm _ → w ∈ Sm _ → B (emb2 A ⊠ v) (f ⊠ w) = 0) (f A) : B (spp 0) (f ⊠ emb2 A) = 0 := by
    rw [spp, PF.sum_l]; /-> ⊢ ∑ i ∈ range 6, B.f (SS2 0 i ⊠ wf i 0) (f ⊠ emb2 A) = 0 -/ exact sum_eq_zero fun a x => h _ _ _ _ (by rw [(w_co (mem_range.1 x)).ip', dot_zero]) (wf_sm (mem_range.1 x) 0) (sm_emb2 _)
  have un {r s} (x : r ∈ 𝓜) (y : s ∈ 𝓜) : mo r ⊠ mo s = emb2 fun p q => dl r p * dl s q := by simp [emb2_eq, dl, mem_range.1 x, mem_range.1 y]
  have z1 : DV (spp 0) (P4.mul (emb4 (Xt j)) + ∑ a ∈ range 6, ownp a ⊠ SS2 j a) = 0 := by
    have := z DV fun A f v w e _ _ => by rw [DV_eq, V4_tens _ _ e, LW_tens _ _ _ _ _ _ e]; /-> A : Mat;  f v w : D X2;  e : IP v w = ↑0;  x✝¹ : v ∈ Sm X2;  x✝ : w ∈ Sm X2  ⊢ Pee.W.pf.f (emb2 A) f * 0 - (LP fun x => 1).f (emb2 A) f * 0 = 0 -/ simp
    --> this : ∀ (f : D X2) (A : Mat), DV.f (spp 0) (f ⊠ emb2 A) = 0
    simp only [PF.add_r, PF.sum_r, SS2, this, sum_const_zero, add_zero, emb4_col, map_sum, P4, Pot.mul_tens]
    --> ⊢ ∑ x ∈ 𝓜, ∑ i ∈ 𝓜, DV.f (spp 0) (Pee.mul (emb2 fun x1 x2 => Xt j x1 x2 x i) ⊠ (mo x ⊠ mo i)) = 0
    exact sum_eq_zero fun r x => sum_eq_zero fun s y => by rw [un x y, this]
  have e1 : 6 * (DV (yy 0) (Tr j) + LW (fun _ => 1) (yT 0 + (yA 0 + yB 0)) (Tr j)) = DV (yy 0) (yy j) + LW (fun _ => 1) (yT 0 + (yA 0 + yB 0)) (yy j) +
      ∑ r ∈ 𝓜, ∑ s ∈ 𝓜, colt (max r s) 3 j (min r s) + ∑ b ∈ range 6, V4 (yT 0 + (yA 0 + yB 0)) (ownp b ⊠ SS2 j b) := by
    have : V4 (yT 0 + (yA 0 + yB 0)) (P4.mul (emb4 (Xt j))) = ∑ r ∈ 𝓜, ∑ s ∈ 𝓜, colt (max r s) 3 j (min r s) := by
      rw [V4, Pot.W_mul', PF.add_l, yA_perp, add_zero, yT_col, emb4_col, form_cols NN _ fun f g _ _ _ e => NN_tens f g e]
      --> ⊢ ∑ r ∈ 𝓜, ∑ s ∈ 𝓜, NN.f (ycol 0 r s) (emb2 fun x1 x2 => Xt j x1 x2 r s) = …
      exact sum_lt fun r x => sum_lt fun s y => (ycol_le hj x y).2.2
    rw [← this, mul_add, ← PF.smul_r, ← PF.smul_r, Tr_split, ← PF.sum_r, add_assoc _ (V4 _ _), ← PF.add_r]
    --> ⊢ DV.f (yy 0) (yy j + (P4.mul (emb4 (Xt j)) + ∑ a ∈ range 6, ownp a ⊠ SS2 j a)) + (LW fun x => 1).f (yT 0 + (yA 0 + yB 0)) (yy j + (P4.mul (emb4 (Xt j)) + ∑ a ∈ range 6, ownp a ⊠ SS2 j a)) = … + V4.f (yT 0 + (yA 0 + yB 0)) (P4.mul (emb4 (Xt j)) + ∑ i ∈ range 6, ownp i ⊠ SS2 j i)
    generalize P4.mul (emb4 (Xt j)) + _ = q at z1 ⊢
    --> q : D X4;  z1 : DV.f (spp 0) q = 0
    --> ⊢ DV.f (yy 0) (yy j + q) + (LW fun x => 1).f (yT 0 + (yA 0 + yB 0)) (yy j + q) = … + V4.f (yT 0 + (yA 0 + yB 0)) q
    rw [PF.add_r, PF.add_r, show DV (yy 0) q = _ from PF.add_l .., z1, DV_eq _ q]; /-> ⊢ DV.f (yy 0) (yy j) + (V4.f (yT 0 + (yA 0 + yB 0)) q - (LW fun x => 1).f (yT 0 + (yA 0 + yB 0)) q + 0) + (… + (LW fun x => 1).f (yT 0 + (yA 0 + yB 0)) q) = DV.f (yy 0) (yy j) + (LW fun x => 1).f (yT 0 + (yA 0 + yB 0)) (yy j) + V4.f (yT 0 + (yA 0 + yB 0)) q -/ ring
  --> e1 : 6 * (DV.f (yy 0) (Tr j) + (LW fun x => 1).f (yT 0 + (yA 0 + yB 0)) (Tr j)) = DV.f (yy 0) (yy j) + (LW fun x => 1).f (yT 0 + (yA 0 + yB 0)) (yy j) + ∑ r ∈ 𝓜, ∑ s ∈ 𝓜, colt (max r s) 3 j (min r s) + ∑ b ∈ range 6, V4.f (yT 0 + (yA 0 + yB 0)) (ownp b ⊠ SS2 j b)
  have e2 : NN (emb4 (fres 0)) (Tr j) = dsum 1 j := by rw [Tr, PF.add_r, PF.symm _ _ (WT j), WT_perp, add_zero, Ph, NN_emb4, dsum_eq 1 hj]; /-> ⊢ (S4 fun p q r s => fres 0 p q r s * ten 0 j p q r s) = S4 (dterm 1 j) -/ rfl
  have e3 : rest2 0 (Tr j) = 2 * hsum 1 j + rho4 0 (Ph j) + rest2 0 (WT j) := by
    have a : DH (emb4 (zt 0)) (Ph j) = hsum 1 j := by
      rw [Ph, DH_emb4, zt_op, PF.add_l, inv_NN.flip _ (ten_sing two_pos hj), ← PF.add_l, ← map_add, NN_emb4, hsum_eq]; /-> ⊢ (S4 fun p q r s => (o1 1 0 + o3 1 0) p q r s * ten 0 j p q r s) = S4 fun p q r s => if 1 = 0 then o1 1 j p q r s * zY j p q r s + o3 1 j p q r s * zY j r s p q else (o1 1 0 p q r s + o3 1 0 p q r s) * ten 0 j p q r s -/ rfl
    have b : DH (spp 0) (Ph j) = 0 := by
      simp only [spp, Ph, emb4_col, PF.sum_l]; simp only [PF.sum_r]
      --> ⊢ ∑ x ∈ range 6, ∑ x_1 ∈ 𝓜, ∑ i ∈ 𝓜, DH.f (SS2 0 x ⊠ wf x 0) ((emb2 fun x1 x2 => ten 0 j x1 x2 x_1 i) ⊠ (mo x_1 ⊠ mo i)) = 0
      refine sum_eq_zero fun a h => sum_eq_zero fun r x => sum_eq_zero fun s y => ?_; rw [mem_range] at h
      --> a : ℕ;  h : a < 6;  r : ℕ;  x : r ∈ 𝓜;  s : ℕ;  y : s ∈ 𝓜
      --> ⊢ DH.f (SS2 0 a ⊠ wf a 0) ((emb2 fun x1 x2 => ten 0 j x1 x2 r s) ⊠ (mo r ⊠ mo s)) = 0
      rw [un x y, SS2, DH_tens _ _ (wf_sm h 0) (sm_emb2 _) ((w_co h).ip' _), dot_zero, mul_zero]
    have c : ∑ a ∈ range 6, NN (wf a 0 ⊠ emb2 (fW 0 a)) (Ph j) = 0 := sum_eq_zero fun a h => (w_co (mem_range.1 h)).perp ..
    simp only [rest2, rho4, Tr, PF.add_r, sum_add_distrib, mul_add, a, b, c, Nat.cast_zero]; ring
  have b1 := (low_le two_pos (yy j)).trans (mul_le_mul_of_nonneg_left (show _ ≤ (eV0 j + ∑ a ∈ range 6, √(sV j a) * wn a 0) / 4 by
    have : V4.n (yy j) ≤ eV0 j + ∑ a ∈ range 6, √(sV j a) * wn a 0 := PF.n_add _ (yV_le hj) (PF.n_sum _ fun a h =>
      (Pee.W.n_tens _ _).trans_le (by rw [w_n (mem_range.1 h), PF.n, SS2_V]))
    refine PF.n_le _ (by linarith [V4.n0 (yy j)]) ?_
    --> ⊢ (LW gsh).f (yy j) (yy j) ≤ ((eV0 j + ∑ a ∈ range 6, √(sV j a) * wn a 0) / 4) ^ 2
    linarith [V4.le_sq this, LW_mono (c := gsh) (k := 1 / 16) (fun g h => by rw [abs_of_pos (gsh_pos h)]; exact gsh_le h) (by norm_num) (yy j)]) p0)
  --> b1 : |(LW fun x => 1).f (yT 0 + (yA 0 + yB 0)) (yy j)| ≤ res 0 0 * ((eV0 j + ∑ a ∈ range 6, √(sV j a) * wn a 0) / 4)
  have b4 : |rest2 0 (WT j)| ≤ (res 0 2 + 0.73 * res 0 4) * √(WK j ^ 2 + 10 * gbn j 8 ^ 2) + 0.73 * res 0 3 * WK j + (res 0 5 + res 0 6 + 0.73 * res 0 7) * gbn j 8 := by
    have k := DH_le (sm_YY (zW_sm j)); rw [← WT] at k
    --> k : DH.f (WT j) (WT j) + A1.f (WT j) (WT j) ≤ K1.f (WT j) (WT j) + 10 * NN.f (WT j) (WT j)
    have x := K1.le_sq (WT_K j); have y := (NN).le_sq (WT_le j)
    --> x : K1.f (WT j) (WT j) ≤ WK j ^ 2;  y : NN.f (WT j) (WT j) ≤ gbn j 8 ^ 2
    obtain ⟨Q, R, q, -, e, -⟩ := GB.QQ_form
    --> Q R : PF (D X4);  q : ∀ (f : D X4), Q.f f f = GB.QQ f
    --> e : ∀ (f g : D X4), NN.f f g = Q.f f g + R.f f g
    have sw : WT j ∈ Sing := YY_sing _
    refine (rest2_le two_pos sw (nice_WT j)).trans ?_
    --> ⊢ res 0 2 * DH.n (WT j) + res 0 3 * (loc K1).n (WT j) + res 0 4 * (loc A1).n (WT j) + res 0 7 * (loc NN).n (WT j) + res 0 5 * NN.n (WT j) + res 0 6 * √(GB.QQ (WT j)) ≤ …
    linarith only [mul_le_mul_of_nonneg_left (DH.n_le_sqrt (x := WT j) (a := WK j ^ 2 + 10 * gbn j 8 ^ 2) (by linarith [A1.pos (WT j)])) p2,
      mul_le_mul_of_nonneg_left (loc_n A1_inv (fun w _ => A1_loc w) sw (nice_WT j) <| A1.n_le_sqrt (x := WT j) (a := WK j ^ 2 + 10 * gbn j 8 ^ 2) (by linarith [DH.pos (WT j)])) p4,
      mul_le_mul_of_nonneg_left (loc_n inv3_NN (fun w _ => NN_loc w) sw (nice_WT j) (WT_le j)) p7,
      mul_le_mul_of_nonneg_left (loc_n K1_inv K1_loc sw (nice_WT j) (WT_K j)) p3, mul_le_mul_of_nonneg_left (WT_le j) p5,
      mul_le_mul_of_nonneg_left ((sqrt_le_sqrt (x := GB.QQ (WT j)) (by linarith [q (WT j), e (WT j) (WT j), R.pos (WT j)])).trans (WT_le j)) p6]
  refine abs_of (abs_add_of (abs_add_of (abs_mul_of (1 / 6) (abs_add_of b1 (abs_sum_lt fun b => own_val hj))) (rho_Ph hj)) b4) ?_ (le_of_eq (by simp only [herr]; ring))
  --> ⊢ … = 1 / 6 * ((LW fun x => 1).f (yT 0 + (yA 0 + yB 0)) (yy j) + ∑ i ∈ range 6, (V4.f (yT 0 + (yA 0 + yB 0)) (ownp i ⊠ SS2 j i) - ∑ p ∈ 𝓜, ∑ q ∈ 𝓜, (yS j i p q * PM 0 i 4 p q - St j i p q * Xo i p q))) + (rho4 0 (Ph j) - ∑ a ∈ range 6, rho j a) + rest2 0 (WT j)
  rw [r, e2, e3, hval, sum_sub_distrib (s := range 6)]; linear_combination e1 / 6
end QC
end

open MeasureTheory
noncomputable section
open Finset ComplexConjugate
set_option autoImplicit false
namespace QC
open Numerics Real
def k6 : ℝ := √(1 / 6)
lemma k6_sq : k6 ^ 2 = 1 / 6 := sq_sqrt (by norm_num)
def hr0 (o : ℕ) : D X3 := ∑ x ∈ range 2, ∑ y ∈ range 2, ∑ z ∈ range 2, ref o x y z • (mo x ⊠ (mo y ⊠ mo z))
lemma hr0_eq {o} (h : o < 2) : hr0 o = k6 • (mo o ⊠ (mo (1 - o) ⊠ mo (1 - o)) + (ca - 1 / 2) • (mo (1 - o) ⊠ (mo o ⊠ mo (1 - o))) -
    (ca + 1 / 2) • (mo (1 - o) ⊠ (mo (1 - o) ⊠ mo o))) := by
  simp only [hr0, sum_range_succ, sum_range_zero, ref, re0, show √(1 / 6) = k6 from rfl, show rt = ca from rfl]
  interval_cases o <;> norm_num <;> module
lemma th_rel (e : ℕ → D Space) {f} (s : f ∈ Sing) (a b) :
    th e f a a a = 0 ∧ th e f b a b = (ca - 1 / 2) • th e f a b b ∧ th e f b b a = -(ca + 1 / 2) • th e f a b b := by
  have x (f a b c) : th e (px f) a b c = th e f b a c := D.ext fun x => by
    --> s : f✝ ∈ Sing;  c : ℕ;  x : Space  ⊢ (th e (px f) a b c).f x = (th e f b a c).f x
    refine Eq.trans ?_ (IP_pull _ Mc_mp _ (sl (sw (asc f)) x)); exact congrArg (IP · _) (D.ext fun y => mul_left_comm _ _ _)
  have u (f a b c) : th e (pu f) a b c = th e f a c b := D.ext fun x => by
    --> s : f✝ ∈ Sing;  c : ℕ;  x : Space  ⊢ (th e (pu f) a b c).f x = (th e f a c b).f x
    refine Eq.trans ?_ (IP_pull _ Mu_mp _ (sl (sw (asc f)) x)); exact congrArg (IP · _) (D.ext fun y => congrArg (e a y.1 * ·) (mul_comm _ _))
  have r (a b c) : th e f b a c = ca • th e f a b c - (1 / 2 : ℝ) • th e f a c b := by
    rw [← x, s.2.2, ← s.1, ← u f a b c]; /-> ⊢ th e (ca • f - (1 / 2) • pu f) a b c = ca • th e f a b c - (1 / 2) • th e (pu f) a b c -/ simp only [th, map_sub, map_smul]
  refine ⟨?_, ?_, ?_⟩
  --> ⊢ th e f a a a = 0
  · linear_combination (norm := module) (1 + 2 / 3 * ca) • r a a a + (2 / 3 * ca_sq) • th e f a a a
  --> ⊢ th e f b a b = (ca - 1 / 2) • th e f a b b
  · linear_combination (norm := module) r a b b
  --> ⊢ th e f b b a = -(ca + 1 / 2) • th e f a b b
  · linear_combination (norm := module) (2 : ℝ) • r b a b + (2 * ca) • r a b b + (2 * ca_sq) • th e f a b b
lemma SS_S1 {f} (s : f ∈ Sing) : SS hr0 (asc f) (asc f) = 4 * S1 mo f := by
  have e {o} (h : o < 2) : ctr2 (hr0 o) (asc f) = (3 * k6) • th mo f o (1 - o) (1 - o) := by
    simp only [hr0_eq h, ctr2_eq, ctr_smul, ctr_add, ctr_sub]; simp only [← ctr2_eq]; rw [← th, ← th, ← th, (th_rel mo s o (1 - o)).2.1, (th_rel mo s o (1 - o)).2.2]
    --> ⊢ k6 • (th mo f o (1 - o) (1 - o) + (ca - 1 / 2) • (ca - 1 / 2) • th mo f o (1 - o) (1 - o) - (ca + 1 / 2) • -(ca + 1 / 2) • th mo f o (1 - o) (1 - o)) = …
    linear_combination (norm := module) (2 * k6 * ca_sq) • th mo f o (1 - o) (1 - o)
  obtain ⟨a1, a2, a3⟩ := th_rel mo s 0 1; obtain ⟨b1, b2, b3⟩ := th_rel mo s 1 0
  --> a1 : th mo f 0 0 0 = 0;  a2 : th mo f 1 0 1 = (ca - 1 / 2) • th mo f 0 1 1
  --> a3 : th mo f 1 1 0 = -(ca + 1 / 2) • th mo f 0 1 1;  b1 : th mo f 1 1 1 = 0
  --> b2 : th mo f 0 1 0 = (ca - 1 / 2) • th mo f 1 0 0;  b3 : th mo f 0 0 1 = -(ca + 1 / 2) • th mo f 1 0 0
  simp only [SS_ap, e two_pos, e one_lt_two, S1, sum_range_succ, sum_range_zero, a1, a2, a3, b1, b2, b3, PF.smul_l, PF.smul_r, PF.zero_l, Nat.sub_zero, Nat.sub_self]
  linear_combination (NN (th mo f 0 1 1) (th mo f 0 1 1) + NN (th mo f 1 0 0) (th mo f 1 0 0)) * (72 * k6_sq - 8 * ca_sq)
lemma noRef_of {f} (s : f ∈ Sing) (h : cf mo f 0 0 1 1 = 0) : NoRef mo f := by
  have c (p q r t) : cf mo f p q r t = IP (mo p) (th mo f q r t) := (IP_th ..).symm
  have w (p q r t) : cf mo f r t p q = cf mo f p q r t := by rw [← cf_pw, s.2.1]
  have m (p q r t) : cf mo f q p t r = cf mo f p q r t := by rw [← cf_pu, s.1, cf_pt]
  have z (p a) : cf mo f p a a a = 0 := by rw [c, (th_rel mo s a a).1, Wt.ip_zero_r]
  have k (p a b) (h : cf mo f p a b b = 0) : cf mo f p a b b = 0 ∧ cf mo f p b a b = 0 ∧ cf mo f p b b a = 0 := by
    rw [c] at h; /-> h : IP (mo p) (th mo f a b b) = 0 -/ simp only [c, (th_rel mo s a b).2.1, (th_rel mo s a b).2.2, Wt.ip_smul_r, h, mul_zero, and_self]
  intro p _ q _ r _ t _
  --> p : ℕ;  a✝³ : p < 2;  q : ℕ;  a✝² : q < 2;  r : ℕ;  a✝¹ : r < 2;  t : ℕ;  a✝ : t < 2
  --> ⊢ cf mo f p q r t = 0
  interval_cases p <;> interval_cases q <;> interval_cases r <;> interval_cases t <;>
    simp only [z, k 0 0 1 h, k 1 1 0 ((w ..).trans h), k 1 0 1 ((m ..).trans (z ..)), k 0 1 0 ((m ..).trans (z ..))]
lemma IP_hr0 (a b f) : IP (mo a ⊠ hr0 b) (asc f) = ∑ x ∈ range 2, ∑ y ∈ range 2, ∑ z ∈ range 2, ref b x y z * cf mo f a x y z := by
  simp only [hr0, tens_sum, tens_smul, Wt.ip_sum_l, Wt.ip_smul_l, cf, ← IP_asc _ f, asc_tens]
lemma noRef_hr0 {f} (h : NoRef mo f) : ∀ a < 2, ∀ b < 2, IP (mo a ⊠ hr0 b) (asc f) = 0 := fun a ha b _ => by
  --> ⊢ IP (mo a ⊠ hr0 b) (asc f) = 0
  rw [IP_hr0, sum_lt fun x u => sum_lt fun y v => sum_lt fun z w => by rw [h a ha x u y v z w, mul_zero]]; /-> ⊢ ∑ i ∈ range 2, ∑ i ∈ range 2, ∑ i ∈ range 2, 0 = 0 -/ simp
def embC : Mat →ₗ[ℝ] D X2 := ⟨⟨fun B => ∑ p ∈ 𝓜, ∑ q ∈ 𝓜, B p q • (mo p ⊠ cj (mo q)), by simp [add_smul, sum_add_distrib]⟩, by simp [mul_smul, smul_sum]⟩
lemma embC_eq (B) : embC B = ∑ p ∈ 𝓜, ∑ q ∈ 𝓜, B p q • (mo p ⊠ cj (mo q)) := rfl
def Gt (t : Ten) : Mat := fun p q => ∑ x ∈ 𝓜, ∑ y ∈ 𝓜, ∑ z ∈ 𝓜, t p x y z * t q x y z
def Aop := embC fun p q => dl p q * occ p
variable [F2 : Fact Facts2] [F4 : Fact Facts4] [F5 : Fact Facts5] [F7 : Fact Facts7] [F8 : Fact Facts8]
lemma mo_on2 : ∀ a < 2, ∀ b < 2, IP (mo a) (mo b) = dl a b := fun a _ b _ => have := three_le; mo_on (by omega) (by omega)
lemma hr0_on : ∀ a < 2, ∀ b < 2, IP (hr0 a) (hr0 b) = (dl a b / 2 : ℝ) := fun a x b y => by
  --> ⊢ IP (hr0 a) (hr0 b) = ↑(dl a b / 2)
  have k : (k6 : ℂ) ^ 2 = 1 / 6 := by norm_cast; rw [k6_sq]; /-> ⊢ ↑(1 / 6) = 1 / 6 -/ norm_num
  rw [hr0_eq x, hr0_eq y]
  --> ⊢ IP (k6 • (mo a ⊠ (mo (1 - a) ⊠ mo (1 - a)) + (ca - 1 / 2) • mo (1 - a) ⊠ (mo a ⊠ mo (1 - a)) - (ca + 1 / 2) • mo (1 - a) ⊠ (mo (1 - a) ⊠ mo a))) (k6 • (mo b ⊠ (mo (1 - b) ⊠ mo (1 - b)) + (ca - 1 / 2) • mo (1 - b) ⊠ (mo b ⊠ mo (1 - b)) - (ca + 1 / 2) • mo (1 - b) ⊠ (mo (1 - b) ⊠ mo b))) = ↑(dl a b / 2)
  simp (disch := omega) only [Wt.ip_smul_l, Wt.ip_smul_r, Wt.ip_add_l, Wt.ip_add_r, Wt.ip_sub_l, Wt.ip_sub_r, IP_tens, mo_on2]
  interval_cases a <;> interval_cases b <;> simp [dl] <;> linear_combination 3 * k + 2 * k6 ^ 2 * ca_sq'
lemma embC_n (B) : (NN).n (embC B) = √(∑ p ∈ 𝓜, ∑ q ∈ 𝓜, B p q ^ 2) := by
  rw [PF.n]; nth_rw 1 [embC_eq]; simp only [PF.sum_l]; refine congrArg _ (sum_lt fun p a => sum_lt fun q b => ?_)
  --> p : ℕ;  a : p < NN0;  q : ℕ;  b : q < NN0  ⊢ NN.f (B p q • mo p ⊠ cj (mo q)) (embC B) = B p q ^ 2
  simp only [embC_eq, PF.sum_r, PF.smul_l, PF.smul_r]
  --> ⊢ ∑ x ∈ 𝓜, ∑ x_1 ∈ 𝓜, B x x_1 * (B p q * NN.f (mo p ⊠ cj (mo q)) (mo x ⊠ cj (mo x_1))) = B p q ^ 2
  rw [sum_lt fun r c => sum_lt fun s d => by rw [Wt.pf_ip, IP_tens, Wt.ip_cj, mo_on a c, mo_on d b, Complex.re_ofReal_mul, Complex.ofReal_re]]; /-> ⊢ ∑ i ∈ 𝓜, ∑ i_1 ∈ 𝓜, B i i_1 * (B p q * (dl p i * dl i_1 q)) = B p q ^ 2 -/ simp [dl, a, b, sq]
lemma GG_emb4 (t) : GG (emb4 t) (emb4 t) = embC (Gt t) := by
  let h (p : ℕ) : D X3 := ∑ x ∈ 𝓜, mo x ⊠ emb2 (t p x)
  have e : asc (emb4 t) = ∑ p ∈ 𝓜, mo p ⊠ h p := by simp only [emb4_eq, S4, h, emb2_eq, map_sum, map_smul, asc_tens, tens_sum, tens_smul]
  have i (p q) : IP (h q) (h p) = Gt t p q := by
    simp only [h, Wt.ip_sum_r, Gt, Complex.ofReal_sum (s := 𝓜) (f := fun x => ∑ y ∈ 𝓜, ∑ z ∈ 𝓜, t p x y z * t q x y z)]; refine sum_lt fun x a => ?_
    --> x : ℕ;  a : x < NN0
    --> ⊢ IP (∑ x ∈ 𝓜, mo x ⊠ emb2 (t q x)) (mo x ⊠ emb2 (t p x)) = ↑(∑ y ∈ 𝓜, ∑ z ∈ 𝓜, t p x y z * t q x y z)
    rw [Wt.ip_sum_l, sum_lt fun y b => by rw [IP_tens, mo_on b a, (co_emb2 _).ip', dl_comm]]; norm_cast; /-> ⊢ ∑ i ∈ 𝓜, dl x i * dot (t p x) (t q i) = ∑ y ∈ 𝓜, ∑ z ∈ 𝓜, t p x y z * t q x y z -/ exact sum_dl a _
  have s (f : D (Space × X3)) (n) (g : ℕ → D (Space × X3)) : Gam f (∑ i ∈ range n, g i) = ∑ i ∈ range n, Gam f (g i) :=
    map_sum (AddMonoidHom.mk' (Gam f) fun _ _ => Gam_add' ..) _ _
  rw [GG, e, s, embC_eq, sum_comm]; /-> ⊢ ∑ i ∈ 𝓜, Gam (∑ p ∈ 𝓜, mo p ⊠ h p) (mo i ⊠ h i) = ∑ y ∈ 𝓜, ∑ x ∈ 𝓜, Gt t x y • mo x ⊠ cj (mo y) -/ simp only [Gam_tens, map_sum, ctr2_tens, i, cmul_real, sum_tens, smul_tens]
lemma Ph_norm {j} (h : j < 2) : NN (Ph j) (Ph j) = dsum 2 j := by rw [Ph, NN_emb4, dsum_eq 2 h]; simp only [← sq]; /-> ⊢ (S4 fun p q r s => ten 0 j p q r s ^ 2) = S4 (dterm 2 j) -/ rfl
lemma sum_occ {M : Type*} [AddCommMonoid M] {f : ℕ → ℕ → ℕ → M} (h : ∀ x y z, ¬(x < 2 ∧ y < 2 ∧ z < 2) → f x y z = 0) :
    ∑ x ∈ 𝓜, ∑ y ∈ 𝓜, ∑ z ∈ 𝓜, f x y z = ∑ x ∈ range 2, ∑ y ∈ range 2, ∑ z ∈ range 2, f x y z := by
  have m : 2 ≤ NN0 := by have := three_le; omega
  refine (sum_cut m fun x _ e => by simp (disch := omega) [h]).trans (sum_lt fun x _ => ?_)
  --> x : ℕ;  x✝ : x < 2  ⊢ ∑ y ∈ 𝓜, ∑ z ∈ 𝓜, f x y z = ∑ y ∈ range 2, ∑ z ∈ range 2, f x y z
  exact (sum_cut m fun y _ e => by simp (disch := omega) [h]).trans (sum_lt fun y _ => sum_cut m fun z _ e => h _ _ _ (by omega))
omit F2 F4 F5 F7 F8 in
lemma ref_zero {p q r s} (h : ¬(p < 2 ∧ q < 2 ∧ r < 2 ∧ s < 2)) : ref p q r s = 0 := if_neg h
lemma Ph_split : asc (Ph 0) = ref0 mo hr0 + asc (emb4 cor) := by
  have m := three_le
  --> m : 3 ≤ NN0
  rw [Ph, show ten 0 0 = ref + cor by ext; simp [cor], map_add, map_add]; congr 1
  --> ⊢ asc (emb4 ref) = ref0 mo hr0
  simp only [emb4_eq, S4, map_sum, map_smul, asc_tens]
  --> ⊢ ∑ x ∈ 𝓜, ∑ x_1 ∈ 𝓜, ∑ x_2 ∈ 𝓜, ∑ x_3 ∈ 𝓜, ref x x_1 x_2 x_3 • mo x ⊠ (mo x_1 ⊠ (mo x_2 ⊠ mo x_3)) = ref0 mo hr0
  rw [sum_cut (k := 2) (by omega) fun p _ e => by simp (disch := omega) [ref_zero], sum_lt fun p _ => sum_occ fun x y z e => by rw [ref_zero (by omega), zero_smul], sum_range_succ, sum_range_one]
  --> ⊢ ∑ x ∈ range 2, ∑ y ∈ range 2, ∑ z ∈ range 2, ref 0 x y z • mo 0 ⊠ (mo x ⊠ (mo y ⊠ mo z)) + ∑ x ∈ range 2, ∑ y ∈ range 2, ∑ z ∈ range 2, ref 1 x y z • mo 1 ⊠ (mo x ⊠ (mo y ⊠ mo z)) = ref0 mo hr0
  simp only [ref0, hr0, tens_sum, tens_smul]
lemma cor_norm : NN (emb4 cor) (emb4 cor) = corN := by
  have m := three_le
  --> m : 3 ≤ NN0
  rw [corN, ← Ph_norm two_pos, Ph, NN_emb4, NN_emb4, ← sub_eq_iff_eq_add']; simp only [S4, ← sum_sub_distrib, ← sq]
  --> ⊢ ∑ x ∈ 𝓜, ∑ x_1 ∈ 𝓜, ∑ x_2 ∈ 𝓜, ∑ x_3 ∈ 𝓜, (cor x x_1 x_2 x_3 ^ 2 - ten 0 0 x x_1 x_2 x_3 ^ 2) = ∑ p ∈ range 2, ∑ q ∈ range 2, ∑ r ∈ range 2, ∑ s ∈ range 2, (cor p q r s ^ 2 - ten 0 0 p q r s ^ 2)
  exact (sum_cut (by omega) fun p _ e => by simp (disch := omega) [cor, ref_zero]).trans (sum_lt fun p _ => sum_occ fun x y z e => by simp (disch := omega) [cor, ref_zero])
lemma cor_gam (B : Mat) : (NN).n (GG (emb4 cor) (emb4 cor) - embC B) ≤ √(∑ p ∈ 𝓜, ∑ q ∈ 𝓜, (gam p q - B p q) ^ 2) + grem := by
  have m : 2 ≤ NN0 := by have := three_le; omega
  let t : Ten := fun p x y z => if x < 2 ∨ y < 2 ∨ z < 2 then 0 else cor p x y z
  have sup {p q r s} (h : lab p + lab q + lab r + lab s ≠ 128) : cor p q r s = 0 := by
    rw [cor, ten_sup h, ref_zero fun e => h (by simp only [(F5.out.2.1 _ e.1).1, (F5.out.2.1 _ e.2.1).1, (F5.out.2.1 _ e.2.2.1).1, (F5.out.2.1 _ e.2.2.2).1]), sub_self]
  have sk (k) {p o x y} (h : lab x + lab y + lab p + lab o ≠ 128) : cork k p o x y = 0 := by simp (disch := omega) [cork, sup]
  have e (p) (a : p < NN0) (q) : Gt cor p q = gam p q + Gt t p q := by
    have g : gam p q = ∑ k ∈ range 3, ∑ o ∈ 𝓜, ∑ x ∈ 𝓜, ∑ y ∈ 𝓜, if o < 2 then cork k p o x y * cork k q o x y else 0 := by
      rw [gam]; split_ifs with h
      --> h : lab p = lab q
      --> ⊢ ∑ k ∈ range 3, ∑ o ∈ range 2, ∑ i ∈ range (npr (blk p o)), cort p k o i * cort q k o i = …
      · refine sum_lt fun k _ => ?_; rw [sum_cut m fun o _ e => by simp [e]]; refine sum_lt fun o c => ?_
        --> k : ℕ;  x✝ : k < 3;  o : ℕ;  c : o < 2
        --> ⊢ ∑ i ∈ range (npr (blk p o)), cort p k o i * cort q k o i = ∑ x ∈ 𝓜, ∑ y ∈ 𝓜, if o < 2 then cork k p o x y * cork k q o x y else 0
        simp only [if_pos c]; rw [sum_col a (c.trans_le m) fun x _ y _ e => by rw [sk k e, zero_mul]]
        --> ⊢ … = ∑ i ∈ range (npr (blk p o)), cork k p o (pp (blk p o) i) (pq (blk p o) i) * cork k q o (pp (blk p o) i) (pq (blk p o) i)
        exact sum_lt fun i d => by simp only [cort, show blk q o = blk p o by simp only [blk, h], if_pos d]
      --> h : ¬lab p = lab q
      --> ⊢ 0 = ∑ k ∈ range 3, ∑ o ∈ 𝓜, ∑ x ∈ 𝓜, ∑ y ∈ 𝓜, if o < 2 then cork k p o x y * cork k q o x y else 0
      · refine (sum_eq_zero fun k _ => sum_eq_zero fun o _ => sum_eq_zero fun x _ => sum_eq_zero fun y _ => ?_).symm
        --> k : ℕ;  x✝³ : k ∈ range 3;  o : ℕ;  x✝² : o ∈ 𝓜;  x : ℕ;  x✝¹ : x ∈ 𝓜;  y : ℕ;  x✝ : y ∈ 𝓜
        --> ⊢ (if o < 2 then cork k p o x y * cork k q o x y else 0) = 0
        by_cases e : lab x + lab y + lab p + lab o = 128; /-> e : lab x + lab y + lab p + lab o = 128 -/ exacts [by simp [sk k (p := q) (o := o) (x := x) (y := y) (by omega)], by simp [sk k e]]
    rw [g, sum_range_succ, sum_range_succ, sum_range_one, sum_comm (f := fun o x => ∑ y ∈ 𝓜, if o < 2 then cork 1 p o x y * _ else 0),
      sum_comm (f := fun o x => ∑ y ∈ 𝓜, if o < 2 then cork 2 p o x y * _ else 0),
      sum_lt (f := fun x => ∑ o ∈ 𝓜, ∑ y ∈ 𝓜, if o < 2 then cork 2 p o x y * cork 2 q o x y else 0) fun _ _ => sum_comm]
    --> ⊢ Gt cor p q = (((∑ o ∈ 𝓜, ∑ x ∈ 𝓜, ∑ y ∈ 𝓜, if o < 2 then cork 0 p o x y * cork 0 q o x y else 0) + ∑ y ∈ 𝓜, ∑ x ∈ 𝓜, ∑ y_1 ∈ 𝓜, if x < 2 then cork 1 p x y y_1 * cork 1 q x y y_1 else 0) + ∑ i ∈ 𝓜, ∑ y ∈ 𝓜, ∑ x ∈ 𝓜, if x < 2 then cork 2 p x i y * cork 2 q x i y else 0) + Gt t p q
    simp only [Gt, ← sum_add_distrib]; refine sum_lt fun x _ => sum_lt fun y _ => sum_lt fun z _ => ?_
    --> x : ℕ;  x✝² : x < NN0;  y : ℕ;  x✝¹ : y < NN0;  z : ℕ;  x✝ : z < NN0
    --> ⊢ cor p x y z * cor q x y z = (((if x < 2 then cork 0 p x y z * cork 0 q x y z else 0) + if y < 2 then cork 1 p y x z * cork 1 q y x z else 0) + if z < 2 then cork 2 p z x y * cork 2 q z x y else 0) + t p x y z * t q x y z
    by_cases u : x < 2 <;> by_cases v : y < 2 <;> by_cases w : z < 2 <;> simp only [t, cork, u, v, w] <;> simp
  rw [GG_emb4, show embC (Gt cor) - embC B = embC (gam - B) + embC (Gt t) by
    rw [← map_sub, ← map_add]; exact sum_lt fun p a => sum_lt fun q _ => by simp only [Pi.add_apply, Pi.sub_apply, e p a q, add_sub_right_comm], ← GG_emb4]
  --> ⊢ NN.n (embC (gam - B) + GG (emb4 t) (emb4 t)) ≤ √(∑ p ∈ 𝓜, ∑ q ∈ 𝓜, (gam p q - B p q) ^ 2) + grem
  refine PF.n_add _ (embC_n _).le ((Gam_le _ _).trans_eq ?_)
  --> ⊢ NN.n (asc (emb4 t)) * NN.n (asc (emb4 t)) = grem
  rw [n_asc, ← sq, PF.n_sq, grem, ← cor_norm, NN_emb4, NN_emb4, S4, S4, ← sum_sub_distrib]; /-> ⊢ ∑ p ∈ 𝓜, ∑ q ∈ 𝓜, ∑ r ∈ 𝓜, ∑ s ∈ 𝓜, t p q r s * t p q r s = ∑ x ∈ 𝓜, (∑ q ∈ 𝓜, ∑ r ∈ 𝓜, ∑ s ∈ 𝓜, cor x q r s * cor x q r s - gam x x) -/ exact sum_lt fun p a => eq_sub_of_add_eq' (e p a p).symm
lemma cor_A : (NN).n ((4 : ℝ) • GG (Ph 0) (Ph 0) - Aop) ≤ epsA := by
  refine le_of_eq_of_le (congrArg _ ?_) ((PF.n_smul_le _ 4 (cor_gam fun p q => kd p q * occ p / 4 - gam0 p q)).trans_eq (by rw [epsA]; /-> ⊢ |4| * (√(∑ p ∈ 𝓜, ∑ q ∈ 𝓜, (gam p q - (kd p q * occ p / 4 - gam0 p q)) ^ 2) + grem) = 4 * (√(∑ p ∈ 𝓜, ∑ q ∈ 𝓜, (gam p q - (kd p q * occ p / 4 - gam0 p q)) ^ 2) + grem) -/ norm_num))
  --> ⊢ 4 • GG (Ph 0) (Ph 0) - Aop = 4 • (GG (emb4 cor) (emb4 cor) - embC fun p q => kd p q * occ p / 4 - gam0 p q)
  simp only [Ph, GG_emb4, Aop, ← map_smul, ← map_sub]; congr 1; ext p q
  --> p q : ℕ  ⊢ (4 • Gt (ten 0 0) - fun p q => dl p q * occ p) p q = (4 • (Gt cor - …)) p q
  have : gam0 p q = Gt (ten 0 0) p q - Gt cor p q := by
    simp only [Gt, ← sum_sub_distrib]; /-> ⊢ gam0 p q = ∑ x ∈ 𝓜, ∑ x_1 ∈ 𝓜, ∑ x_2 ∈ 𝓜, (ten 0 0 p x x_1 x_2 * ten 0 0 q x x_1 x_2 - cor p x x_1 x_2 * cor q x x_1 x_2) -/ exact (sum_occ fun x y z e => by simp (disch := omega) [cor, ref_zero]).symm
  simp [this]; /-> ⊢ 4 * Gt (ten 0 0) p q - dl p q * occ p = 4 * (Gt cor p q - (dl p q * occ p / 4 - (Gt (ten 0 0) p q - Gt cor p q))) -/ ring
lemma cor_k1 (a) : (NN).n (ctr a (asc (emb4 cor))) ≤ kap1 * (NN).n a := by
  simpa [kap1] using ctr_op (asc (emb4 cor)) (cor_gam 0) (a := a) (by simp)
lemma cor_k2 (a) (h : ∀ o < 2, IP (mo o) a = 0) : (NN).n (ctr a (asc (emb4 cor))) ≤ kap2 * (NN).n a := by
  refine (ctr_op (asc (emb4 cor)) (cor_gam fun p q => if p < 2 then gam p q else 0) ?_).trans_eq (by rw [kap2]; congr! 7; /-> x✝¹ : ℕ;  a✝¹ : x✝¹ ∈ 𝓜;  x✝ : ℕ;  a✝ : x✝ ∈ 𝓜  ⊢ (gam x✝¹ x✝ - if x✝¹ < 2 then gam x✝¹ x✝ else 0) = if x✝¹ < 2 then 0 else gam x✝¹ x✝ -/ split_ifs <;> simp)
  --> ⊢ NN.f (a ⊠ cj a) (embC fun p q => if p < 2 then gam p q else 0) = 0
  simp only [embC_eq, PF.sum_r, PF.smul_r]; refine sum_eq_zero fun p _ => sum_eq_zero fun q _ => ?_
  --> p : ℕ;  x✝¹ : p ∈ 𝓜;  q : ℕ;  x✝ : q ∈ 𝓜
  --> ⊢ (if p < 2 then gam p q else 0) * NN.f (a ⊠ cj a) (mo p ⊠ cj (mo q)) = 0
  split_ifs with e; /-> e : p < 2  ⊢ gam p q * NN.f (a ⊠ cj a) (mo p ⊠ cj (mo q)) = 0 -/ exacts [by rw [Wt.pf_ip, IP_tens, ← Wt.ip_conj, h p e]; simp, zero_mul _]
lemma cor_k0 : ∀ a < 2, ∀ b < 2, ‖IP (mo a ⊠ hr0 b) (asc (emb4 cor))‖ ≤ kap0 := fun a x b y => by
  --> ⊢ ‖IP (mo a ⊠ hr0 b) (asc (emb4 cor))‖ ≤ kap0
  have m := three_le
  --> m : 3 ≤ NN0
  rw [IP_hr0, sum_lt fun _ _ => sum_lt fun _ _ => sum_lt fun _ _ => by rw [cf_emb4 _ (by omega) (by omega) (by omega) (by omega)]]; norm_cast
  --> ⊢ ‖∑ i ∈ range 2, ∑ i_1 ∈ range 2, ∑ i_2 ∈ range 2, ref b i i_1 i_2 * cor a i i_1 i_2‖ ≤ kap0
  exact (single_le_sum (f := fun b => |∑ x ∈ range 2, ∑ y ∈ range 2, ∑ z ∈ range 2, ref b x y z * cor a x y z|) (fun _ _ => abs_nonneg _) (mem_range.2 y)).trans
    (single_le_sum (f := fun a => ∑ b ∈ range 2, |∑ x ∈ range 2, ∑ y ∈ range 2, ∑ z ∈ range 2, ref b x y z * cor a x y z|) (fun _ _ => by positivity) (mem_range.2 x))
lemma cor_k3 : (O1 mo).n (emb4 cor) ≤ kap3 := sqrt_le_sqrt (sum_lt_le fun o h => PF.le_sq NN (by
  --> ⊢ NN.n ((c1 (mo o)) (emb4 cor)) ≤ kapr o
  have m : o < NN0 := by have := three_le; omega
  refine (ctr_op (asc (emb4 cor)) (cor_gam fun p q => if p = o then 0 else gam p q) (a := mo o) ?_).trans_eq (by
    --> ⊢ √(√(∑ p ∈ 𝓜, ∑ q ∈ 𝓜, (gam p q - if p = o then 0 else gam p q) ^ 2) + grem) * NN.n (mo o) = kapr o
    rw [mo_n m, mul_one, kapr]; congr! 6; /-> a✝¹ : x✝¹ ∈ 𝓜;  a✝ : x✝ ∈ 𝓜  ⊢ (gam x✝¹ x✝ - if x✝¹ = o then 0 else gam x✝¹ x✝) = if x✝¹ = o then gam x✝¹ x✝ else 0 -/ split_ifs <;> simp)
  --> ⊢ NN.f (mo o ⊠ cj (mo o)) (embC fun p q => if p = o then 0 else gam p q) = 0
  simp only [embC_eq, PF.sum_r, PF.smul_r]; refine sum_eq_zero fun p a => sum_eq_zero fun q _ => ?_
  --> p : ℕ;  a : p ∈ 𝓜;  q : ℕ;  x✝ : q ∈ 𝓜
  --> ⊢ (if p = o then 0 else gam p q) * NN.f (mo o ⊠ cj (mo o)) (mo p ⊠ cj (mo q)) = 0
  split_ifs with e; /-> e : p = o  ⊢ 0 * NN.f (mo o ⊠ cj (mo o)) (mo p ⊠ cj (mo q)) = 0 -/ exacts [zero_mul _, by rw [Wt.pf_ip, IP_tens, mo_on m (mem_range.1 a)]; /-> e : ¬p = o  ⊢ gam p q * (↑(dl o p) * IP (cj (mo o)) (cj (mo q))).re = 0 -/ simp [dl, Ne.symm e]]))
lemma QX_sing {f} (s : f ∈ Sing) (h : NoRef mo f) : NN (QX mo hr0 (asc f)) (QX mo hr0 (asc f)) = NN f f - O1 mo f f - S1 mo f := by
  rw [QX_norm mo_on2 hr0_on (noRef_hr0 h), SS_S1 s, NN_asc, mul_div_cancel_left₀ _ four_ne_zero]; /-> ⊢ NN.f f f - ∑ a ∈ range 2, NN.f ((ctr (mo a)) (asc f)) ((ctr (mo a)) (asc f)) - S1 mo f = NN.f f f - (O1 mo).f f f - S1 mo f -/ rfl
omit F2 F4 F5 F7 F8 in
lemma S1_pos (e f) : 0 ≤ S1 e f := sum_nonneg fun _ _ => sum_nonneg fun _ _ => sum_nonneg fun _ _ => PF.pos _ _
variable [F9 : Fact Facts9]
/-- The change in the density matrix. -/
theorem gam_bound {d} (sd : d ∈ Sing) (nd : NoRef mo d) {s u : ℝ} (s0 : 0 ≤ s) (u0 : 0 ≤ u) (hs : s ^ 2 = 4 * S1 mo d)
    (hu : u ^ 2 = 2 * (NN d d - O1 mo d d - S1 mo d)) (hq : (NN).n d ≤ q0) (sq : s ≤ q0) :
    4 * s ^ 2 - 8 * s * sW - 2 * (s + sW) * (k0 + k1 * u + k2 * (NN).n d) ≤ (NN).n ((4 : ℝ) • GG (Ph 0 + WT 0 + d) (Ph 0 + WT 0 + d) - Aop) ^ 2 ∧
    (NN).n ((4 : ℝ) • GG (Ph 0 + WT 0 + d) (Ph 0 + WT 0 + d) - Aop) ^ 2 ≤ 4 * (s + sW) ^ 2 + 2 * (s + sW) * (k0 + k1 * u + k2 * (NN).n d) + (b0 + b1 * (NN).n d) ^ 2 := by
  have sw : WT 0 ∈ Sing := YY_sing _
  have nr : NoRef mo (WT 0 + d) := fun p a q b r c s e => by rw [cf_add, nd p a q b r c s e, (WT_noRef 0) p a q b r c s e, add_zero]
  have n1 : (NN).n (WT 0 + d) ≤ WN + (NN).n d := PF.n_add _ (WT_le 0) le_rfl
  have p1 : 0 ≤ kap1 := sqrt_nonneg _; have p2 : 0 ≤ kap2 := sqrt_nonneg _
  have n3 : (O1 mo).n (emb4 cor + (WT 0 + d)) ≤ kap3 + qW := PF.n_add _ cor_k3 (le_trans (sqrt_le_sqrt (by
    --> ⊢ (O1 mo).f (WT 0 + d) (WT 0 + d) ≤ NN.f (WT 0 + d) (WT 0 + d)
    linarith [(PF.pos _ _).trans_eq (QX_sing (add_mem sw sd) nr), S1_pos mo (WT 0 + d)])) (n1.trans (by rw [qW]; /-> ⊢ WN + NN.n d ≤ q0 + WN -/ linarith)))
  have p3 := (PF.n0 _ _).trans n3
  --> p3 : 0 ≤ kap3 + qW
  obtain ⟨c, b, hc, b0', hb, e⟩ := gam_expand mo_on2 (noRef_hr0 nr) (asc (emb4 cor)) Aop (asc d) p1 p2 p3 (mul_nonneg (show (0 : ℝ) ≤ 0.87 by norm_num) ((NN).n0 d)) (show _ ≤ epsA by rw [← Ph_split]; exact cor_A) cor_k0 cor_k1 cor_k2 ((n_asc _).trans_le n1) (x := WN + 0.7125 * u)
    (by rw [map_add, QX_add]; exact PF.n_add _ ((sqrt_le_sqrt (by rw [QX_sing sw (WT_noRef 0)]; linarith [S1_pos mo (WT 0), (O1 mo).pos (WT 0)])).trans (WT_le 0))
          (PF.n_le _ (by positivity) (by rw [QX_sing sd nd]; /-> ⊢ NN.f d d - (O1 mo).f d d - S1 mo d ≤ (0.7125 * u) ^ 2 -/ nlinarith only [hu, sq_nonneg u])))
    ((O1_le sd nd).trans (by rw [mul_pow, PF.n_sq]; linarith [(NN).pos d])) (by rw [← map_add]; /-> ⊢ ∑ a ∈ range 2, NN.f ((ctr (mo a)) (asc (emb4 cor + (WT 0 + d)))) ((ctr (mo a)) (asc (emb4 cor + (WT 0 + d)))) ≤ (kap3 + qW) ^ 2 -/ exact PF.le_sq _ n3)
    (fun o h a => by rw [map_add, map_add, PF.add_r, WT_ctr (by have := three_le; omega), zero_add])
  --> c b : ℝ
  --> hc : |c| ≤ (SS hr0).n (asc (WT 0 + d)) * (2 * epsA + 11.4 * (kap3 + qW) * (WN + 0.7125 * u) + 11.4 * kap2 * (0.87 * NN.n d) + 16 * kap0 * (SS hr0).n (asc (WT 0 + d)))
  --> b0' : 0 ≤ b;  hb : b ≤ epsA + 8 * kap1 * (WN + NN.n d) + 4 * (WN + NN.n d) ^ 2
  --> e : NN.n (4 • Gam (ref0 mo hr0 + asc (emb4 cor) + asc (WT 0 + d)) (ref0 mo hr0 + asc (emb4 cor) + asc (WT 0 + d)) - Aop) ^ 2 = 4 * (SS hr0).n (asc (WT 0 + d)) ^ 2 + 2 * c + b ^ 2
  rw [← Ph_split, ← map_add, ← add_assoc, ← GG] at e; rw [e]
  --> e : NN.n (4 • GG (Ph 0 + WT 0 + d) (Ph 0 + WT 0 + d) - Aop) ^ 2 = …
  --> ⊢ … ≤ 4 * (SS hr0).n (asc (WT 0 + d)) ^ 2 + 2 * c + b ^ 2 ∧ 4 * (SS hr0).n (asc (WT 0 + d)) ^ 2 + 2 * c + b ^ 2 ≤ …
  have w : (SS hr0).n (asc (WT 0)) ≤ sW := by rw [PF.n, SS_S1 sw]; /-> ⊢ √(4 * S1 mo (WT 0)) ≤ sW -/ exact WT_S 0
  have t : (SS hr0).n (asc d) = s := by rw [PF.n, SS_S1 sd, ← hs, sqrt_sq s0]
  have a1 := PF.n_add _ w t.le; have a2 := PF.n_sub _ (le_refl ((SS hr0).n (asc (WT 0) + asc d))) w
  --> a1 : (SS hr0).n (asc (WT 0) + asc d) ≤ sW + s
  --> a2 : (SS hr0).n (asc (WT 0) + asc d - asc (WT 0)) ≤ (SS hr0).n (asc (WT 0) + asc d) + sW
  rw [add_sub_cancel_left, t] at a2; rw [← map_add] at a1 a2
  --> a1 : (SS hr0).n (asc (WT 0 + d)) ≤ sW + s;  a2 : s ≤ (SS hr0).n (asc (WT 0 + d)) + sW
  have t0 := (SS hr0).n0 (asc (WT 0 + d)); have w0 := (PF.n0 _ _).trans w; have v0 := (NN).n0 d; have W0 : 0 ≤ WN := gbn_pos ..
  --> t0 : 0 ≤ (SS hr0).n (asc (WT 0 + d));  w0 : 0 ≤ sW;  v0 : 0 ≤ NN.n d
  have p0 := (norm_nonneg _).trans (cor_k0 0 two_pos 0 two_pos); have pA := (PF.n0 _ _).trans cor_A
  --> p0 : 0 ≤ kap0;  pA : 0 ≤ epsA
  generalize (SS hr0).n (asc (WT 0 + d)) = t at *; generalize (NN).n d = v at *
  --> t : ℝ;  e : NN.n (4 • GG (Ph 0 + WT 0 + d) (Ph 0 + WT 0 + d) - Aop) ^ 2 = 4 * t ^ 2 + 2 * c + b ^ 2
  --> a1 : t ≤ sW + s;  a2 : s ≤ t + sW;  t0 : 0 ≤ t;  v : ℝ;  hq : v ≤ q0;  n1 : NN.n (WT 0 + d) ≤ WN + v
  --> hb : b ≤ epsA + 8 * kap1 * (WN + v) + 4 * (WN + v) ^ 2;  v0 : 0 ≤ v
  --> hc : |c| ≤ t * (2 * epsA + 11.4 * (kap3 + qW) * (WN + 0.7125 * u) + 11.4 * kap2 * (0.87 * v) + 16 * kap0 * t)
  --> ⊢ 4 * s ^ 2 - 8 * s * sW - 2 * (s + sW) * (k0 + k1 * u + k2 * v) ≤ 4 * t ^ 2 + 2 * c + b ^ 2 ∧ 4 * t ^ 2 + 2 * c + b ^ 2 ≤ 4 * (s + sW) ^ 2 + 2 * (s + sW) * (k0 + k1 * u + k2 * v) + (b0 + b1 * v) ^ 2
  have qq : (WN + v) ^ 2 ≤ qW * (WN + v) := by rw [_root_.sq, qW]; gcongr ?_ * _; /-> ⊢ WN + v ≤ q0 + WN -/ linarith only [hq]
  have c1 := abs_le.1 (hc.trans (mul_le_mul a1 (show _ ≤ k0 + k1 * u + k2 * v by
    rw [k0, k1, k2]; linarith only [mul_le_mul_of_nonneg_left (show t ≤ q0 + sW by linarith only [a1, sq]) p0]) (by generalize kap3 + qW = k at p3; positivity) (by positivity)))
  --> c1 : -((sW + s) * (k0 + k1 * u + k2 * v)) ≤ c ∧ c ≤ (sW + s) * (k0 + k1 * u + k2 * v)
  have c2 := pow_le_pow_left₀ b0' (hb.trans (show _ ≤ b0 + b1 * v by rw [b0, b1]; linarith only [qq])) 2
  --> c2 : b ^ 2 ≤ (b0 + b1 * v) ^ 2
  exact ⟨by nlinarith only [c1.1, sq_nonneg b, sq_nonneg (t - s), mul_le_mul_of_nonneg_left a2 s0], by linarith only [c1.2, c2, pow_le_pow_left₀ t0 a1 2]⟩
end QC
end

open MeasureTheory
noncomputable section
open Finset ComplexConjugate
set_option autoImplicit false
namespace QC
open Numerics Real
variable [F2 : Fact Facts2] [F3 : Fact Facts3] [F4 : Fact Facts4] [F5 : Fact Facts5] [F6 : Fact Facts6] [F7 : Fact Facts7] [F8 : Fact Facts8] [F9 : Fact Facts9] {d : D X4}
def chn (i : ℕ) : PF (D X4) := if i = 0 then LW gsh else if i = 1 then FD omg else if i = 2 then DH else if i = 3 then loc K1 else if i = 4 then loc A1 else loc NN
def XR (j : ℕ) (d : D X4) := ∑ i ∈ range 6, res j (if i < 5 then i else 7) * (chn i).n d
def XX (d : D X4) := ∑ i ∈ range 6, cw i * (chn i).n d ^ 2
lemma chan_le (a b : ℝ) {t : ℝ} (h : 0 < t) (d) : a * XR 0 d + b * XR 1 d - t * XX d ≤ chan a b / (4 * t) := by
  simp only [XR, XX, chan, mul_sum, sum_div, ← sum_add_distrib, ← sum_sub_distrib]; refine sum_lt_le fun i k => ?_
  --> i : ℕ;  k : i < 6
  --> ⊢ a * (res 0 (if i < 5 then i else 7) * (chn i).n d) + b * (res 1 (if i < 5 then i else 7) * (chn i).n d) - t * (cw i * (chn i).n d ^ 2) ≤ (a * res 0 (if i < 5 then i else 7) + b * res 1 (if i < 5 then i else 7)) ^ 2 / cw i / (4 * t)
  have := F9.out.1.1 i k
  --> this : 0 < cw i
  rw [div_div, le_div_iff₀ (by positivity)]; /-> ⊢ (… - t * (cw i * (chn i).n d ^ 2)) * (cw i * (4 * t)) ≤ … -/ linarith [sq_nonneg (a * res 0 (if i < 5 then i else 7) + b * res 1 (if i < 5 then i else 7) - 2 * t * cw i * (chn i).n d)]
lemma noRef_ge {f} (h : NoRef mo f) : NoRef GB.e f := fun p a q b r c s d => by
  --> ⊢ cf GB.e f p q r s = 0
  simp only [cf, GB, ge_occ a, ge_occ b, ge_occ c, ge_occ d]; /-> ⊢ IP (mo p ⊠ mo q ⊠ (mo r ⊠ mo s)) f = 0 -/ exact h p a q b r c s d
lemma S1_ge : S1 ge = S1 mo := by ext f; /-> f : D X4  ⊢ S1 ge f = S1 mo f -/ simp only [S1, th, sum_range_succ, sum_range_zero, ge_occ two_pos, ge_occ one_lt_two]
lemma mu_pos : 0 < mu := F9.out.1.1 4 (by simp)
lemma budget (sd : d ∈ Sing) (ni : d ∈ Nice) (nd : NoRef mo d) : ∃ s u w : ℝ, 0 ≤ s ∧ 0 ≤ u ∧ s ^ 2 = 4 * S1 mo d ∧ u ^ 2 = 2 * (NN d d - O1 mo d d - S1 mo d) ∧
    s ^ 2 ≤ NN d d ∧ NN d d ≤ s ^ 2 + 5 / 4 * u ^ 2 - w ^ 2 / 4 ∧ u ^ 2 ≤ w ^ 2 ∧
    G1 * NN d d + (G2 - G1) * w ^ 2 ≤ Gs * s ^ 2 + D3 * u ^ 2 + D2 * w ^ 2 - Gv * NN d d ∧ Gs * s ^ 2 + D3 * u ^ 2 + D2 * w ^ 2 - Gv * NN d d + 6 * DV d d + XX d ≤ HH EE d d ∧
    ∀ j < 2, |HH EE (Tr j) d - j * BB (Tr 0) d - DV (yy j) d| ≤ XR j d + res j 5 * (NN).n d + cD j * w := by
  have g := GB.good_sing sd (noRef_ge nd)
  --> g : GB.Good d
  have m : d ∈ Sm _ := ni.1
  --> m : d ∈ Sm X4
  obtain ⟨m5, m6⟩ := GB.masses2 g
  --> m5 : 5 * (tot (O1 GB.e)).f d d + totq (triq GB.QQ) d ≤ 12 * NN.f d d + 3 * totq (S1 GB.e) d
  --> m6 : 3 * (tot (O1 GB.e)).f d d + totq (triq GB.QQ) d + 3 * totq (S1 GB.e) d ≤ 12 * NN.f d d
  obtain ⟨c0, c1, c2, c3, -⟩ := F9.out.2.2.2.2.2.2.2.1
  --> c0 : 0 ≤ cO;  c1 : 0 ≤ cM;  c2 : 0 ≤ Gs;  c3 : 5 / 4 * Gs ≤ D3
  obtain ⟨m1, -, m3, m4⟩ := GB.masses g
  --> m1 : totq (S1 GB.e) d ≤ NN.f d d;  m3 : (tot (O1 GB.e)).f d d ≤ 2 * NN.f d d + totq (S1 GB.e) d
  --> m4 : 4 * NN.f d d ≤ (tot (O1 GB.e)).f d d + totq (S1 GB.e) d + totq (triq GB.QQ) d
  have gp := gap_main XF_eq m g
  --> gp : D3 * (2 * NN.f d d - (tot (O1 ge)).f d d / 2) + D1 * totq (S1 ge) d + D2 / 2 * totq (triq GB.QQ) d + ((1 - mix) * (tot DH).f d d + mix * (tot XF).f d d + (tot (FD omg)).f d d) + 1 / 2 * ((tot (tri V4)).f d d - (tot (tri (LW fun g => 1 - gsh g))).f d d) ≤ HH EE d d
  obtain ⟨Q, -, q, t, -⟩ := GB.QQ_form
  --> Q : PF (D X4);  q : ∀ (f : D X4), Q.f f f = GB.QQ f;  t : ∀ (f g : D X4), Q.f (pt f) (pt g) = Q.f f g
  have e1 : totq (triq GB.QQ) d = 12 * GB.QQ d := by
    rw [← funext q]; change tot (tri Q) d d = _; rw [tot_sing _ sd sd, tri_sing t sd sd]; /-> ⊢ 4 * (3 * Q.f d d) = 12 * (fun x => Q.f x x) d -/ ring
  have e2 : totq (S1 ge) d = 4 * S1 mo d := by simp only [totq, Sing.rel sd, pt_pt, S1_ge]; /-> ⊢ S1 mo d + S1 mo d + S1 mo d + S1 mo d = 4 * S1 mo d -/ ring
  simp only [O1_ge] at m3 m4 m5 m6
  --> m3 : (tot (O1 mo)).f d d ≤ 2 * NN.f d d + totq (S1 GB.e) d
  --> m4 : 4 * NN.f d d ≤ (tot (O1 mo)).f d d + totq (S1 GB.e) d + totq (triq GB.QQ) d
  --> m5 : 5 * (tot (O1 mo)).f d d + totq (triq GB.QQ) d ≤ 12 * NN.f d d + 3 * totq (S1 GB.e) d
  --> m6 : 3 * (tot (O1 mo)).f d d + totq (triq GB.QQ) d + 3 * totq (S1 GB.e) d ≤ 12 * NN.f d d
  rw [show O1 ge = O1 mo from O1_ge] at gp
  --> gp : D3 * (2 * NN.f d d - (tot (O1 mo)).f d d / 2) + D1 * totq (S1 ge) d + D2 / 2 * totq (triq GB.QQ) d + … + … ≤ HH EE d d
  simp only [show GB.e = ge from rfl, e1, e2, tot_sing _ sd sd, tri_sing V4_t sd sd, tri_sing (LW_t _) sd sd] at m1 m3 m4 m5 m6 gp
  --> m1 : 4 * S1 mo d ≤ NN.f d d;  m3 : 4 * (O1 mo).f d d ≤ 2 * NN.f d d + 4 * S1 mo d
  --> m4 : 4 * NN.f d d ≤ 4 * (O1 mo).f d d + 4 * S1 mo d + 12 * GB.QQ d
  --> m5 : 5 * (4 * (O1 mo).f d d) + 12 * GB.QQ d ≤ 12 * NN.f d d + 3 * (4 * S1 mo d)
  --> m6 : 3 * (4 * (O1 mo).f d d) + 12 * GB.QQ d + 3 * (4 * S1 mo d) ≤ 12 * NN.f d d
  --> gp : D3 * (2 * NN.f d d - 4 * (O1 mo).f d d / 2) + D1 * (4 * S1 mo d) + D2 / 2 * (12 * GB.QQ d) + ((1 - mix) * (4 * DH.f d d) + mix * (4 * XF.f d d) + 4 * (FD omg).f d d) + 1 / 2 * (4 * (3 * V4.f d d) - 4 * (3 * (LW fun g => 1 - gsh g).f d d)) ≤ HH EE d d
  have a := sq_sqrt (show 0 ≤ 4 * S1 mo d by linarith [S1_pos mo d])
  --> a : √(4 * S1 mo d) ^ 2 = 4 * S1 mo d
  have b := sq_sqrt (show 0 ≤ 2 * (NN d d - O1 mo d d - S1 mo d) by linarith)
  --> b : √(2 * (NN.f d d - (O1 mo).f d d - S1 mo d)) ^ 2 = 2 * (NN.f d d - (O1 mo).f d d - S1 mo d)
  have c : (√6 * √(GB.QQ d)) ^ 2 = 6 * GB.QQ d := by rw [mul_pow, sq_sqrt (by norm_num), sq_sqrt (GB.QQ_pos d)]
  refine ⟨_, _, √6 * √(GB.QQ d), sqrt_nonneg _, sqrt_nonneg _, a, b, by linarith only [a, m1], by linarith only [a, b, c, m5], by linarith only [b, c, m4], ?_, ?_, fun j hj => ?_⟩
  --> ⊢ G1 * NN.f d d + (G2 - G1) * (√6 * √(GB.QQ d)) ^ 2 ≤ Gs * √(4 * S1 mo d) ^ 2 + D3 * √(2 * …) ^ 2 + D2 * (√6 * √(GB.QQ d)) ^ 2 - Gv * NN.f d d
  · rw [a, b, c, G2, G1]; /-> ⊢ (Gs - Gv) * NN.f d d + (Gs - Gv + D2 + Gs / 4 + (D3 - 5 / 4 * Gs) / 3 - (Gs - Gv)) * (6 * GB.QQ d) ≤ Gs * (4 * S1 mo d) + D3 * … + D2 * (6 * GB.QQ d) - Gv * NN.f d d -/ linarith only [mul_le_mul_of_nonneg_left m5 c2, mul_le_mul_of_nonneg_left m6 (sub_nonneg.2 c3)]
  --> ⊢ Gs * √(4 * S1 mo d) ^ 2 + D3 * √(2 * …) ^ 2 + D2 * (√6 * √(GB.QQ d)) ^ 2 - Gv * NN.f d d + 6 * DV.f d d + XX d ≤ HH EE d d
  · have l : LW (fun g => 1 - gsh g) d d + LW gsh d d = LW (fun _ => 1) d d := by
      simp only [LW_ap, ← sum_add_distrib]; exact sum_lt fun g h => by rw [abs_one, abs_of_pos (gsh_pos h), abs_of_pos (by linarith [gsh_le h])]; ring
    --> l : (LW fun g => 1 - gsh g).f d d + (LW gsh).f d d = (LW fun x => 1).f d d
    have k1 := mul_le_mul_of_nonneg_left (loc_K sd ni).1 F4.out.2.2.2.1.1.le
    --> k1 : mix * (th2 * (loc K1).f d d) ≤ mix * (17 / 32 * XF.f d d + occT * (loc (O1 mo)).f d d)
    have k2 := mul_le_mul_of_nonneg_left (loc_K sd ni).2 mu_pos.le
    --> k2 : mu * (loc A1).f d d ≤ mu * ((loc K1).f d d + attN * (loc NN).f d d + attO * (loc (O1 mo)).f d d)
    have k3 := mul_le_mul_of_nonneg_left (loc_N sd nd).1 c1
    --> k3 : cM * (loc NN).f d d ≤ cM * (S1 mo d / 3 + 19 / 96 * NN.f d d)
    have k4 := mul_le_mul_of_nonneg_left (loc_N sd nd).2 c0
    --> k4 : cO * (loc (O1 mo)).f d d ≤ cO * (S1 mo d / 2 + 3 / 128 * NN.f d d)
    rw [a, b, c, DV_eq]; simp only [XX, PF.n_sq, Gs, Gv]; simp only [cO, cM] at k3 k4 ⊢
    --> k3 : (mu * attN + muN) * (loc NN).f d d ≤ (mu * attN + muN) * (S1 mo d / 3 + 19 / 96 * NN.f d d)
    --> k4 : (128 / 17 * mix * occT + mu * attO) * (loc (O1 mo)).f d d ≤ (128 / 17 * mix * occT + mu * attO) * (S1 mo d / 2 + 3 / 128 * NN.f d d)
    --> ⊢ (D1 + D3 / 2 - (128 / 17 * mix * occT + mu * attO) / 8 - (mu * attN + muN) / 12) * (4 * S1 mo d) + D3 * … + D2 * (6 * GB.QQ d) - (3 / 128 * (128 / 17 * mix * occT + mu * attO) + 19 / 96 * (mu * attN + muN)) * NN.f d d + 6 * (V4.f d d - (LW fun x => 1).f d d) + ∑ x ∈ range 6, cw x * (chn x).f d d ≤ HH EE d d
    simp only [sum_range_succ, sum_range_zero, chn, cw, Nat.reduceEqDiff, if_true, if_false, one_ne_zero]; /-> ⊢ … + (0 + 6 * (LW gsh).f d d + 4 * (FD omg).f d d + 4 * (1 - mix) * DH.f d d + (128 / 17 * mix * th2 - mu) * (loc K1).f d d + mu * (loc A1).f d d + muN * (loc NN).f d d) ≤ HH EE d d -/ linarith only [gp, l, k1, k2, k3, k4]
  --> j : ℕ;  hj : j < 2
  --> ⊢ |HH EE (Tr j) d - ↑j * BB (Tr 0) d - DV.f (yy j) d| ≤ XR j d + res j 5 * NN.n d + cD j * (√6 * √(GB.QQ d))
  · refine abs_of (abs_add_of (abs_add_of (low_le hj d) (fres_le hj sd)) (rest2_le hj sd ni)) (by rw [residual hj sd m]; ring) (le_of_eq ?_)
    --> ⊢ res j 0 * (LW gsh).n d + res j 1 * (FD omg).n d + (res j 2 * DH.n d + res j 3 * (loc K1).n d + res j 4 * (loc A1).n d + res j 7 * (loc NN).n d + res j 5 * NN.n d + res j 6 * √(GB.QQ d)) = …
    simp [XR, sum_range_succ, chn, cD]; field_simp; /-> ⊢ … = res j 0 * (LW gsh).n d + res j 1 * (FD omg).n d + res j 2 * DH.n d + res j 3 * (loc K1).n d + res j 4 * (loc A1).n d + res j 7 * (loc NN).n d + res j 5 * NN.n d + res j 6 * √(GB.QQ d) -/ ring
lemma BB_Tr : |BB (Tr 0) (Tr 0) - bval| ≤ berr := by
  have sw : WT 0 ∈ Sing := YY_sing _
  have e : BB (Tr 0) (Tr 0) = BB (Ph 0) (Ph 0) + 2 * BB (Ph 0) (WT 0) + BB (WT 0) (WT 0) := by simp only [BB, Tr, PF.add_l, PF.add_r, PF.symm _ (WT 0) (Ph 0)]; /-> ⊢ 4 * beta * (NN.f (Ph 0) (Ph 0) + NN.f (Ph 0) (WT 0) + (NN.f (Ph 0) (WT 0) + NN.f (WT 0) (WT 0))) - 8 * ((FD occ).f (Ph 0) (Ph 0) + (FD occ).f (Ph 0) (WT 0) + ((FD occ).f (Ph 0) (WT 0) + (FD occ).f (WT 0) (WT 0))) = 4 * beta * NN.f (Ph 0) (Ph 0) - 8 * (FD occ).f (Ph 0) (Ph 0) + 2 * (4 * beta * NN.f (Ph 0) (WT 0) - 8 * (FD occ).f (Ph 0) (WT 0)) + (4 * beta * NN.f (WT 0) (WT 0) - 8 * (FD occ).f (WT 0) (WT 0)) -/ ring
  have e0 : BB (Ph 0) (Ph 0) = dsum 3 0 := by
    rw [BB_Ph (Ph_sing two_pos), Ph, NN_emb4, dsum_eq 3 two_pos]; /-> ⊢ (S4 fun p q r s => (bw p + bw q + bw r + bw s) * ten 0 0 p q r s * ten 0 0 p q r s) = S4 (dterm 3 0) -/ exact S4_congr (by intros; simp [dterm]; /-> p✝ : ℕ;  a✝³ : p✝ < NN0;  q✝ : ℕ;  a✝² : q✝ < NN0;  r✝ : ℕ;  a✝¹ : r✝ < NN0;  s✝ : ℕ;  a✝ : s✝ < NN0  ⊢ (bw p✝ + bw q✝ + bw r✝ + bw s✝) * ten 0 0 p✝ q✝ r✝ s✝ * ten 0 0 p✝ q✝ r✝ s✝ = (bw p✝ + bw q✝ + bw r✝ + bw s✝) * ten 0 0 p✝ q✝ r✝ s✝ ^ 2 -/ ring)
  have a7 := (gbn_N Aw 0 7 (fun a h => sqrt_le_sqrt (by
    --> a : ℕ;  h : a < 6  ⊢ NN.f (Aw a) (Aw a) ≤ ∑ p ∈ 𝓜, occ p ^ 2 * Rd a p
    rw [← NN_sw, Aw]; simp only [map_sum, sw_tens]; rw [NN_right]; refine sum_lt_le fun p x => ?_
    --> p : ℕ;  x : p < NN0
    --> ⊢ NN.f (occ p • (ctr (mo p)) (wf a 0)) (occ p • (ctr (mo p)) (wf a 0)) ≤ occ p ^ 2 * Rd a p
    rw [PF.smul_l, PF.smul_r, ← mul_assoc, ← sq]; exact mul_le_mul_of_nonneg_left (Rd_le h x) (sq_nonneg _))) sw (WT_noRef 0)).trans (mul_le_mul_of_nonneg_left (WT_le 0) (gbn_pos ..))
  --> a7 : |∑ a ∈ range 6, NN.f (Aw a ⊠ SS2 0 a) (WT 0)| ≤ gbn 0 7 * gbn 0 8
  have k (a) (h : a < 6) : |6 * NN (wf a 0 ⊠ emb2 (bS a)) (WT 0) - wn a 0 ^ 2 * bSS a a| ≤ wn a 0 * (exch 2 a + ∑ b ∈ range 6, if a = b then 0 else wn b 0 * |bSS a b|) := by
    have x := exch_le 2 a (F := bS a) (fun _ => rfl) (fun p x q y => by simp only [bS, St_par 0 a p x q y]; ring) (w_sw h)
    --> x : |NN.f (yA 0 + yB 0) (wf a 0 ⊠ emb2 (bS a))| ≤ NN.n (wf a 0) * exch 2 a
    rw [w_n h, PF.symm] at x
    --> x : |NN.f (wf a 0 ⊠ emb2 (bS a)) (yA 0 + yB 0)| ≤ wn a 0 * exch 2 a
    have z : NN (wf a 0 ⊠ emb2 (bS a)) (spp 0) = 0 := by simp [spp, SS2, Wt.pf_ip, IP_tens, (w_co h).ip']
    rw [mul_add, mul_sum]
    --> ⊢ … ≤ wn a 0 * exch 2 a + ∑ i ∈ range 6, wn a 0 * if a = i then 0 else wn i 0 * |bSS a i|
    refine abs_of (abs_add_of x (abs_sum_lt (f := fun b => NN (wf a 0 ⊠ emb2 (bS a)) (wf b 0 ⊠ SS2 0 b) - dl a b * (wn a 0 ^ 2 * bSS a a)) fun b y => ?_)) ?_ le_rfl
    --> b : ℕ;  y : b < 6
    --> ⊢ |NN.f (wf a 0 ⊠ emb2 (bS a)) (wf b 0 ⊠ SS2 0 b) - dl a b * (wn a 0 ^ 2 * bSS a a)| ≤ wn a 0 * if a = b then 0 else wn b 0 * |bSS a b|
    · rw [SS2, NN_tens _ _ ((co_emb2 _).ip _), show dot (bS a) (St 0 b) = bSS a b from rfl, dl]; split_ifs with c
      --> c : a = b  ⊢ |NN.f (wf a 0) (wf b 0) * bSS a b - 1 * (wn a 0 ^ 2 * bSS a a)| ≤ wn a 0 * 0
      · subst c; rw [← w_n h, PF.n_sq]; /-> y : a < 6  ⊢ |NN.f (wf a 0) (wf a 0) * bSS a a - 1 * (NN.f (wf a 0) (wf a 0) * bSS a a)| ≤ NN.n (wf a 0) * 0 -/ simp
      --> c : ¬a = b
      --> ⊢ |NN.f (wf a 0) (wf b 0) * bSS a b - 0 * (wn a 0 ^ 2 * bSS a a)| ≤ wn a 0 * (wn b 0 * |bSS a b|)
      · rw [zero_mul, sub_zero, abs_mul, ← mul_assoc]; gcongr; /-> ⊢ |NN.f (wf a 0) (wf b 0)| ≤ wn a 0 * wn b 0 -/ exact PF.cs' _ (w_n h).le (w_n y).le
    --> ⊢ … = NN.f (wf a 0 ⊠ emb2 (bS a)) (yA 0 + yB 0) + ∑ i ∈ range 6, (NN.f (wf a 0 ⊠ emb2 (bS a)) (wf i 0 ⊠ SS2 0 i) - dl a i * (wn a 0 ^ 2 * bSS a a))
    · rw [sum_sub_distrib, sum_dl h, ← PF.sum_r, ← zW, WT_eq]; simp only [PF.smul_r, PF.add_r, z]; /-> ⊢ 6 * (1 / 6 * (NN.f (wf a 0 ⊠ emb2 (bS a)) (zW 0) + 0 + (NN.f (wf a 0 ⊠ emb2 (bS a)) (yA 0) + NN.f (wf a 0 ⊠ emb2 (bS a)) (yB 0)))) - wn a 0 ^ 2 * bSS a a = NN.f (wf a 0 ⊠ emb2 (bS a)) (yA 0) + NN.f (wf a 0 ⊠ emb2 (bS a)) (yB 0) + (NN.f (wf a 0 ⊠ emb2 (bS a)) (zW 0) - wn a 0 ^ 2 * bSS a a) -/ ring
  refine abs_of (abs_sub_of (abs_mul_of (1 / 6) (abs_sum_lt k)) (abs_mul_of 4 a7)) ?_ (le_of_eq (by rw [berr, WN]; /-> ⊢ 1 / 6 * ∑ i ∈ range 6, wn i 0 * (exch 2 i + ∑ b ∈ range 6, if i = b then 0 else wn b 0 * |bSS i b|) + 4 * (gbn 0 7 * gbn 0 8) = (∑ a ∈ range 6, wn a 0 * (exch 2 a + ∑ b ∈ range 6, if a = b then 0 else wn b 0 * |bSS a b|)) / 6 + 4 * gbn 0 7 * gbn 0 8 -/ ring))
  --> ⊢ BB (Tr 0) (Tr 0) - bval = 1 / 6 * ∑ i ∈ range 6, (6 * NN.f (wf i 0 ⊠ emb2 (bS i)) (WT 0) - wn i 0 ^ 2 * bSS i i) - 4 * ∑ a ∈ range 6, NN.f (Aw a ⊠ SS2 0 a) (WT 0)
  rw [e, e0, BB_Ph sw, PF.symm, WT_perp, BB_W sw, bval, sum_sub_distrib, ← mul_sum]; /-> ⊢ dsum 3 0 + 2 * 0 + (∑ a ∈ range 6, NN.f (wf a 0 ⊠ emb2 (bS a)) (WT 0) - …) - (dsum 3 0 + (∑ a ∈ range 6, wn a 0 ^ 2 * bSS a a) / 6) = 1 / 6 * (6 * ∑ i ∈ range 6, NN.f (wf i 0 ⊠ emb2 (bS i)) (WT 0) - ∑ x ∈ range 6, wn x 0 ^ 2 * bSS x x) - 4 * ∑ a ∈ range 6, NN.f (Aw a ⊠ SS2 0 a) (WT 0) -/ ring
lemma BB_self (m : d ∈ Sm _) : 4 * beta * NN d d - 8 * (Ahi * O1 mo d d + Avir * (NN d d - O1 mo d d)) ≤ BB d d ∧ BB d d ≤ 4 * beta * NN d d - 8 * (Alo * O1 mo d d) := by
  obtain ⟨a, -, c⟩ := F8.out.2.1
  --> a : 0 ≤ Avir;  c : ∀ p < NN0, if p < 2 then Alo ≤ occ p ∧ occ p ≤ Ahi else 0 ≤ occ p ∧ occ p ≤ Avir
  have b := (Lift.sum 𝓜 fun p _ => NN_lift (c1 (mo p) d) (c1 (mo p) d)).le (lift1 m).2.2.2 fun y =>
    ON.bessel (s := 𝓜) (e := mo) ⟨fun p a => by simpa using mo_on (mem_range.1 a) (mem_range.1 a),
      fun p a q b e => by simpa [dl, e] using mo_on (mem_range.1 a) (mem_range.1 b)⟩ _
  --> b : ∑ i ∈ 𝓜, NN.f ((c1 (mo i)) d) ((c1 (mo i)) d) ≤ NN.f d d
  have o := (O1_ap mo d d).trans (sum_lt_ite (n := NN0) (by have := three_le; omega) _).symm
  --> o : (O1 mo).f d d = ∑ i ∈ 𝓜, if i < 2 then NN.f ((c1 (mo i)) d) ((c1 (mo i)) d) else 0
  have h1 : FD occ d d ≤ (Ahi - Avir) * O1 mo d d + Avir * ∑ p ∈ 𝓜, NN (c1 (mo p) d) (c1 (mo p) d) ∧ Alo * O1 mo d d ≤ FD occ d d := by
    simp only [o, FD_ap, mul_sum, ← sum_add_distrib]
    --> ⊢ ∑ p ∈ 𝓜, |occ p| * … ≤ ∑ x ∈ 𝓜, (((Ahi - Avir) * if x < 2 then NN.f ((c1 (mo x)) d) ((c1 (mo x)) d) else 0) + Avir * NN.f ((c1 (mo x)) d) ((c1 (mo x)) d)) ∧ (∑ i ∈ 𝓜, Alo * if i < 2 then NN.f ((c1 (mo i)) d) ((c1 (mo i)) d) else 0) ≤ ∑ p ∈ 𝓜, |occ p| * NN.f ((c1 (mo p)) d) ((c1 (mo p)) d)
    constructor <;> refine sum_lt_le fun p h => ?_ <;> rw [abs_of_nonneg (occ_pos h)] <;> have x := c p h <;> have y := (NN).pos (c1 (mo p) d) <;>
      split_ifs at x ⊢ <;> nlinarith only [x.1, x.2, y]
  unfold BB; /-> ⊢ … ≤ 4 * beta * NN.f d d - 8 * (FD occ).f d d ∧ 4 * beta * NN.f d d - 8 * (FD occ).f d d ≤ … -/ constructor <;> nlinarith only [h1.1, h1.2, a, b]
lemma Tr_overlap (nd : NoRef mo d) : |NN (Tr 0) d| ≤ pn * (NN).n d := by
  have z := noRef_hr0 nd
  --> z : ∀ a < 2, ∀ b < 2, IP (mo a ⊠ hr0 b) (asc d) = 0
  refine abs_of ((NN).cs' (PF.n_add _ (sqrt_le_sqrt cor_norm.le) (WT_le 0)) le_rfl) ?_ le_rfl
  --> ⊢ NN.f (Tr 0) d = NN.f (emb4 cor + WT 0) d
  rw [Tr, PF.add_l, PF.add_l, ← NN_asc, Ph_split, ref0, PF.add_l, NN_asc]; /-> ⊢ NN.f (mo 0 ⊠ hr0 0 + mo 1 ⊠ hr0 1) (asc d) + NN.f (emb4 cor) d + NN.f (WT 0) d = NN.f (emb4 cor) d + NN.f (WT 0) d -/ simp [Wt.pf_ip, z]
lemma Tr_NN (j k) : NN (Tr j) (Tr k) = NN (Ph j) (Ph k) + NN (WT j) (WT k) := by
  simp only [Tr, PF.add_l, PF.add_r, (NN).symm (Ph j) (WT k)]; simp only [Ph, WT_perp]; /-> ⊢ NN.f (emb4 (ten 0 j)) (emb4 (ten 0 k)) + 0 + (0 + NN.f (WT j) (WT k)) = NN.f (emb4 (ten 0 j)) (emb4 (ten 0 k)) + NN.f (WT j) (WT k) -/ ring
lemma Tr_big : dsum 2 0 ≤ NN (Tr 0) (Tr 0) := by rw [Tr_NN, Ph_norm two_pos]; /-> ⊢ dsum 2 0 ≤ dsum 2 0 + NN.f (WT 0) (WT 0) -/ exact le_add_of_nonneg_right (PF.pos _ _)
lemma yy_sq {j} (h : j < 2) : DV (yy j) (yy j) ≤ 6 * eV j ^ 2 := (DV.le_sq (yy_le h)).trans_eq (by rw [mul_pow, sq_sqrt (by norm_num)])
lemma HH_shift (f g) : HH E0 f g = HH EE f g - (E0 - EE) * NN f g := by unfold HH; /-> ⊢ HP.f f g - (tot A1).f f g - E0 * NN.f f g = HP.f f g - (tot A1).f f g - EE * NN.f f g - (E0 - EE) * NN.f f g -/ ring
lemma ebar_parts : 0 ≤ herr 0 ∧ 0 ≤ chan 1 0 ∧ 0 ≤ res 0 5 ^ 2 / G1 ∧ 0 ≤ cD 0 ^ 2 / (G2 - G1) :=
  ⟨(abs_nonneg _).trans (first_order two_pos), sum_nonneg fun i h => div_nonneg (sq_nonneg _) (F9.out.1.1 i (mem_range.1 h)).le,
    div_nonneg (sq_nonneg _) F9.out.2.1.1.le, div_nonneg (sq_nonneg _) (sub_nonneg.2 F9.out.1.2.2.1.le)⟩
lemma E0_le : E0 - EE ≤ ebar ∧ tiny ≤ ebar := by
  obtain ⟨a, b, c, e⟩ := ebar_parts
  --> a : 0 ≤ herr 0;  b : 0 ≤ chan 1 0;  c : 0 ≤ res 0 5 ^ 2 / G1;  e : 0 ≤ cD 0 ^ 2 / (G2 - G1)
  have p := HH_pos (Tr_sm 0) (Tr_sing two_pos)
  --> p : 0 ≤ HH E0 (Tr 0) (Tr 0)
  have n := F9.out.1.2.2.2.1.trans Tr_big
  --> n : 1 ≤ NN.f (Tr 0) (Tr 0)
  have x := abs_nonneg (hval 0); have y := sq_nonneg (eV 0)
  --> x : 0 ≤ |hval 0|;  y : 0 ≤ eV 0 ^ 2
  have t : tiny = 1 / 100000000 := rfl
  rw [HH_shift] at p
  --> p : 0 ≤ HH EE (Tr 0) (Tr 0) - (E0 - EE) * NN.f (Tr 0) (Tr 0)
  have : (E0 - EE) * NN (Tr 0) (Tr 0) ≤ ebar ∧ tiny ≤ ebar := by
    rw [ebar]; /-> ⊢ (E0 - EE) * NN.f (Tr 0) (Tr 0) ≤ 1.01 * (eV 0 ^ 2 + |hval 0| + herr 0 + chan 1 0 + res 0 5 ^ 2 / G1 + cD 0 ^ 2 / (G2 - G1)) + tiny ∧ tiny ≤ 1.01 * (eV 0 ^ 2 + |hval 0| + herr 0 + chan 1 0 + res 0 5 ^ 2 / G1 + cD 0 ^ 2 / (G2 - G1)) + tiny -/ constructor <;> linarith [le_of_abs_le (first_order two_pos), yy_sq two_pos, le_abs_self (hval 0)]
  exact ⟨by by_contra! h; nlinarith only [this.1, this.2, n, h, t], this.2⟩
lemma gap_good {f} (m : f ∈ Sm _) (g : GB.Good f) : (G1 - ebar) * NN f f ≤ HH E0 f f := by
  have gp := gap_main XF_eq m g
  --> gp : D3 * (2 * NN.f f f - (tot (O1 ge)).f f f / 2) + D1 * totq (S1 ge) f + D2 / 2 * totq (triq GB.QQ) f + ((1 - mix) * (tot DH).f f f + mix * (tot XF).f f f + (tot (FD omg)).f f f) + 1 / 2 * ((tot (tri V4)).f f f - (tot (tri (LW fun g => 1 - gsh g))).f f f) ≤ HH EE f f
  obtain ⟨m1, -, m2, -⟩ := GB.masses g
  --> m1 : totq (S1 GB.e) f ≤ NN.f f f;  m2 : (tot (O1 GB.e)).f f f ≤ 2 * NN.f f f + totq (S1 GB.e) f
  have k (f) := LW_mono (c := fun g => 1 - gsh g) (k := 1) (fun g h => abs_le.2 ⟨by linarith [gsh_le h], by linarith [gsh_pos h]⟩) zero_le_one f
  --> k : ∀ (f : D X4), (LW fun g => 1 - gsh g).f f f ≤ 1 * V4.f f f
  simp only [one_mul] at k
  --> k : ∀ (f : D X4), (LW fun g => 1 - gsh g).f f f ≤ V4.f f f
  have l : tot (tri (LW fun g => 1 - gsh g)) f f ≤ tot (tri V4) f f := by simp only [tot_ap, tri_ap]; repeat first | apply k | apply add_le_add
  have q : 0 ≤ totq (triq GB.QQ) f := by unfold totq triq; /-> ⊢ 0 ≤ GB.QQ f + GB.QQ (px f) + GB.QQ (px (pu f)) + (GB.QQ (pt (pu f)) + GB.QQ (px (pt (pu f))) + GB.QQ (px (pu (pt (pu f))))) + (GB.QQ (pw f) + GB.QQ (px (pw f)) + GB.QQ (px (pu (pw f)))) + (GB.QQ (pt (pu (pw f))) + GB.QQ (px (pt (pu (pw f)))) + GB.QQ (px (pu (pt (pu (pw f)))))) -/ repeat first | apply GB.QQ_pos | apply add_nonneg
  obtain ⟨x0, x1, -⟩ := F4.out.2.2.2.1
  --> x0 : 0 < mix;  x1 : mix < 1
  obtain ⟨c0, c1, c2, c3, c4⟩ := F9.out.2.2.2.2.2.2.2.1
  --> c0 : 0 ≤ cO;  c1 : 0 ≤ cM;  c2 : 0 ≤ Gs;  c3 : 5 / 4 * Gs ≤ D3;  c4 : 0 ≤ D2
  have s0 : 0 ≤ totq (S1 ge) f := add_nonneg (add_nonneg (add_nonneg (S1_pos ..) (S1_pos ..)) (S1_pos ..)) (S1_pos ..)
  rw [show GB.e = ge from rfl] at m1 m2; rw [HH_shift]
  --> m1 : totq (S1 ge) f ≤ NN.f f f;  m2 : (tot (O1 ge)).f f f ≤ 2 * NN.f f f + totq (S1 ge) f
  --> ⊢ (G1 - ebar) * NN.f f f ≤ HH EE f f - (E0 - EE) * NN.f f f
  have z : 0 ≤ D3 ∧ G1 ≤ D3 ∧ G1 ≤ D1 + D3 / 2 := by rw [G1, Gv]; rw [Gs] at c2 c3 ⊢; /-> c2 : 0 ≤ D1 + D3 / 2 - cO / 8 - cM / 12;  c3 : 5 / 4 * (D1 + D3 / 2 - cO / 8 - cM / 12) ≤ D3  ⊢ 0 ≤ D3 ∧ D1 + D3 / 2 - cO / 8 - cM / 12 - (3 / 128 * cO + 19 / 96 * cM) ≤ D3 ∧ D1 + D3 / 2 - cO / 8 - cM / 12 - (3 / 128 * cO + 19 / 96 * cM) ≤ D1 + D3 / 2 -/ refine ⟨?_, ?_, ?_⟩ <;> linarith only [c0, c1, c2, c3]
  linarith only [gp, l, mul_nonneg (sub_nonneg.2 x1.le) ((tot DH).pos f), mul_nonneg x0.le ((tot XF).pos f), (tot (FD omg)).pos f,
    mul_le_mul_of_nonneg_left m2 z.1, mul_nonneg c4 q, mul_le_mul_of_nonneg_right z.2.1 (sub_nonneg.2 m1), mul_le_mul_of_nonneg_right z.2.2 s0,
    mul_le_mul_of_nonneg_right E0_le.1 ((NN).pos f)]
lemma U_eq (f) : (4 * (NN).n (GG f f)) ^ 2 = (NN).n ((4 : ℝ) • GG f f - Aop) ^ 2 + 4 * beta * NN f f - BB f f - ∑ p ∈ 𝓜, occ p ^ 2 := by
  have a : NN Aop Aop = ∑ p ∈ 𝓜, occ p ^ 2 := by
    rw [← PF.n_sq, Aop, embC_n, sq_sqrt (by positivity)]; /-> ⊢ ∑ p ∈ 𝓜, ∑ q ∈ 𝓜, (dl p q * occ p) ^ 2 = ∑ p ∈ 𝓜, occ p ^ 2 -/ exact sum_lt fun p h => by simp [dl, h]
  have b : NN Aop (GG f f) = FD occ f f := by simp only [Aop, embC_eq, PF.sum_l, PF.smul_l, GG, NN_Gam, FD_eq fun _ => occ_pos]; /-> ⊢ ∑ x ∈ 𝓜, ∑ x_1 ∈ 𝓜, dl x x_1 * occ x * NN.f ((ctr (mo x_1)) (asc f)) ((ctr (mo x)) (asc f)) = fr (fun p q => dl p q * occ p) f f -/ rfl
  simp only [mul_pow, PF.n_sq, PF.sub_l, PF.sub_r, PF.smul_l, PF.smul_r, (NN).symm (GG f f) Aop, a, b, BB]; /-> ⊢ 4 ^ 2 * NN.f (GG f f) (GG f f) = 4 * (4 * NN.f (GG f f) (GG f f) - (FD occ).f f f) - (4 * (FD occ).f f f - ∑ p ∈ 𝓜, occ p ^ 2) + 4 * beta * NN.f f f - (4 * beta * NN.f f f - 8 * (FD occ).f f f) - ∑ p ∈ 𝓜, occ p ^ 2 -/ ring
set_option maxHeartbeats 1000000 in
theorem core (sd : d ∈ Sing) (m : d ∈ Nice) (nd : NoRef mo d) (h0 : HH E0 (Tr 0 + d) (Tr 0 + d) ≤ tiny / 20 * NN (Tr 0 + d) (Tr 0 + d))
    (h1 : ∀ j < 2, |HH E0 (Tr j) (Tr 0 + d)| ≤ tiny / 20 * NN (Tr 0 + d) (Tr 0 + d)) :
    8 - (4 * (NN).n (GG (Tr 0 + d) (Tr 0 + d)) / NN (Tr 0 + d) (Tr 0 + d)) ^ 2 ∈ Set.Icc Ulo Uhi := by
  obtain ⟨⟨-, ge, g12, -, -⟩, ⟨g0, np, n2, q00⟩, ⟨qa, qb⟩, ps, ⟨J0, nl0⟩, -⟩ := F9.out
  --> ge : 2 * ebar < G1;  g12 : G1 < G2;  g0 : 0 < G1;  np : 1 ≤ 1.01 * (dsum 2 0 - pn ^ 2);  n2 : nhi ≤ 2
  --> q00 : 0 ≤ q0;  qa : cN ≤ 2 * (G1 - 2 * ebar) * q0
  --> qb : (eV 0 ^ 2 + chan 1 0 + cD 0 ^ 2 / (G2 - G1)) / 4 + tiny + cN * q0 < (G1 - 2 * ebar) * q0 ^ 2
  --> ps : ∀ k < 2, 0 < fd k 0 ∧ 0 ≤ fd k 2 ∧ 0 ≤ fd k 3 ∧ psd 5 fun i j => fq k i j;  J0 : 0 < Jlo
  --> nl0 : 0 < nlo
  obtain ⟨s, u, w, s0, u0, hs, hu, m1, m2, m3, m4, bud, r⟩ := budget sd m nd
  --> s u w : ℝ;  s0 : 0 ≤ s;  u0 : 0 ≤ u;  hs : s ^ 2 = 4 * S1 mo d
  --> hu : u ^ 2 = 2 * (NN.f d d - (O1 mo).f d d - S1 mo d);  m1 : s ^ 2 ≤ NN.f d d
  --> m2 : NN.f d d ≤ s ^ 2 + 5 / 4 * u ^ 2 - w ^ 2 / 4;  m3 : u ^ 2 ≤ w ^ 2
  --> m4 : G1 * NN.f d d + (G2 - G1) * w ^ 2 ≤ Gs * s ^ 2 + D3 * u ^ 2 + D2 * w ^ 2 - Gv * NN.f d d
  --> bud : Gs * s ^ 2 + D3 * u ^ 2 + D2 * w ^ 2 - Gv * NN.f d d + 6 * DV.f d d + XX d ≤ HH EE d d
  --> r : ∀ j < 2, |HH EE (Tr j) d - ↑j * BB (Tr 0) d - DV.f (yy j) d| ≤ XR j d + res j 5 * NN.n d + cD j * w
  have gb := gam_bound sd nd s0 u0 hs hu
  --> gb : NN.n d ≤ q0 → s ≤ q0 → 4 * s ^ 2 - 8 * s * sW - 2 * (s + sW) * (k0 + k1 * u + k2 * NN.n d) ≤ NN.n (4 • GG (Ph 0 + WT 0 + d) (Ph 0 + WT 0 + d) - Aop) ^ 2 ∧ NN.n (4 • GG (Ph 0 + WT 0 + d) (Ph 0 + WT 0 + d) - Aop) ^ 2 ≤ 4 * (s + sW) ^ 2 + 2 * (s + sW) * (k0 + k1 * u + k2 * NN.n d) + (b0 + b1 * NN.n d) ^ 2
  obtain ⟨bl, bh⟩ := BB_self m.1
  --> bl : 4 * beta * NN.f d d - 8 * (Ahi * (O1 mo).f d d + Avir * (NN.f d d - (O1 mo).f d d)) ≤ BB d d
  --> bh : BB d d ≤ 4 * beta * NN.f d d - 8 * (Alo * (O1 mo).f d d)
  rw [show O1 mo d d = NN d d - s ^ 2 / 4 - u ^ 2 / 2 by linarith only [hs, hu]] at bl bh
  --> bl : 4 * beta * NN.f d d - 8 * (Ahi * (NN.f d d - s ^ 2 / 4 - u ^ 2 / 2) + Avir * (NN.f d d - (NN.f d d - s ^ 2 / 4 - u ^ 2 / 2))) ≤ BB d d
  --> bh : BB d d ≤ 4 * beta * NN.f d d - 8 * (Alo * (NN.f d d - s ^ 2 / 4 - u ^ 2 / 2))
  have r0 := abs_le.1 (r 0 two_pos); have r1 := abs_le.1 (r 1 one_lt_two)
  --> r0 : -(XR 0 d + res 0 5 * NN.n d + cD 0 * w) ≤ HH EE (Tr 0) d - ↑0 * BB (Tr 0) d - DV.f (yy 0) d ∧ HH EE (Tr 0) d - ↑0 * BB (Tr 0) d - DV.f (yy 0) d ≤ XR 0 d + res 0 5 * NN.n d + cD 0 * w
  --> r1 : -(XR 1 d + res 1 5 * NN.n d + cD 1 * w) ≤ HH EE (Tr 1) d - ↑1 * BB (Tr 0) d - DV.f (yy 1) d ∧ HH EE (Tr 1) d - ↑1 * BB (Tr 0) d - DV.f (yy 1) d ≤ XR 1 d + res 1 5 * NN.n d + cD 1 * w
  have f0 := abs_le.1 (first_order two_pos); have f1 := abs_le.1 (first_order one_lt_two)
  --> f0 : -herr 0 ≤ HH EE (Tr 0) (Tr 0) - DV.f (yy 0) (yy 0) / 6 - hval 0 ∧ HH EE (Tr 0) (Tr 0) - DV.f (yy 0) (yy 0) / 6 - hval 0 ≤ herr 0
  --> f1 : -herr 1 ≤ HH EE (Tr 0) (Tr 1) - DV.f (yy 0) (yy 1) / 6 - hval 1 ∧ HH EE (Tr 0) (Tr 1) - DV.f (yy 0) (yy 1) / 6 - hval 1 ≤ herr 1
  have t0 := abs_le.1 (h1 0 two_pos); have t1 := abs_le.1 (h1 1 one_lt_two)
  --> t0 : -(tiny / 20 * NN.f (Tr 0 + d) (Tr 0 + d)) ≤ HH E0 (Tr 0) (Tr 0 + d) ∧ HH E0 (Tr 0) (Tr 0 + d) ≤ tiny / 20 * NN.f (Tr 0 + d) (Tr 0 + d)
  --> t1 : -(tiny / 20 * NN.f (Tr 0 + d) (Tr 0 + d)) ≤ HH E0 (Tr 1) (Tr 0 + d) ∧ HH E0 (Tr 1) (Tr 0 + d) ≤ tiny / 20 * NN.f (Tr 0 + d) (Tr 0 + d)
  have ov := Tr_overlap nd; have v0 := (NN).n0 d; have vv := (NN).n_sq d
  --> ov : |NN.f (Tr 0) d| ≤ pn * NN.n d;  v0 : 0 ≤ NN.n d;  vv : NN.n d ^ 2 = NN.f d d
  have en : NN (Tr 0 + d) (Tr 0 + d) = NN (Tr 0) (Tr 0) + 2 * NN (Tr 0) d + NN d d := by simp only [PF.add_l, PF.add_r, (NN).symm d (Tr 0)]; /-> ⊢ NN.f (Tr 0) (Tr 0) + NN.f (Tr 0) d + (NN.f (Tr 0) d + NN.f d d) = … -/ ring
  have ea (E f) : HH E f (Tr 0 + d) = HH E f (Tr 0) + HH E f d := by simp only [HH, PF.add_r]; /-> ⊢ HP.f f (Tr 0) + HP.f f d - ((tot A1).f f (Tr 0) + (tot A1).f f d) - E * (NN.f f (Tr 0) + NN.f f d) = HP.f f (Tr 0) - (tot A1).f f (Tr 0) - E * NN.f f (Tr 0) + (HP.f f d - (tot A1).f f d - E * NN.f f d) -/ ring
  have eh (E) : HH E (Tr 0 + d) (Tr 0 + d) = HH E (Tr 0) (Tr 0) + 2 * HH E (Tr 0) d + HH E d d := by
    rw [ea, HH_symm E (_ + _), HH_symm E (_ + _), ea, ea, HH_symm E d]; /-> ⊢ HH E (Tr 0) (Tr 0) + HH E (Tr 0) d + (HH E (Tr 0) d + HH E d d) = … -/ ring
  have ox : |NN (Tr 1) (Tr 0 + d)| ≤ |dsum 3 1| + gbn 1 8 * WN + (√(dsum 2 1) + gbn 1 8) * (NN).n d := by
    rw [PF.add_r, Tr_NN]
    --> ⊢ |NN.f (Ph 1) (Ph 0) + NN.f (WT 1) (WT 0) + NN.f (Tr 1) d| ≤ …
    refine abs_add_of (abs_add_of (le_of_eq ?_) (PF.cs' _ (WT_le 1) (WT_le 0))) (PF.cs' _ (PF.n_add _ (sqrt_le_sqrt (Ph_norm one_lt_two).le) (WT_le 1)) le_rfl)
    --> ⊢ |NN.f (Ph 1) (Ph 0)| = |dsum 3 1|
    rw [PF.symm, Ph, Ph, NN_emb4, dsum_eq 3 one_lt_two]; /-> ⊢ |S4 fun p q r s => ten 0 0 p q r s * ten 0 1 p q r s| = |S4 (dterm 3 1)| -/ rfl
  have nu : NN (Tr 0) (Tr 0) ≤ dsum 2 0 + WN ^ 2 := by rw [Tr_NN, Ph_norm two_pos]; gcongr; /-> ⊢ NN.f (WT 0) (WT 0) ≤ WN ^ 2 -/ exact PF.le_sq _ (WT_le 0)
  have nb := Tr_big
  --> nb : dsum 2 0 ≤ NN.f (Tr 0) (Tr 0)
  rw [div_pow, U_eq, show BB (Tr 0 + d) (Tr 0 + d) = BB (Tr 0) (Tr 0) + 2 * BB (Tr 0) d + BB d d by simp only [BB, PF.add_l, PF.add_r, PF.symm _ d (Tr 0)]; /-> ⊢ 4 * beta * (NN.f (Tr 0) (Tr 0) + NN.f (Tr 0) d + (NN.f (Tr 0) d + NN.f d d)) - 8 * ((FD occ).f (Tr 0) (Tr 0) + (FD occ).f (Tr 0) d + ((FD occ).f (Tr 0) d + (FD occ).f d d)) = 4 * beta * NN.f (Tr 0) (Tr 0) - 8 * (FD occ).f (Tr 0) (Tr 0) + 2 * (4 * beta * NN.f (Tr 0) d - 8 * (FD occ).f (Tr 0) d) + (4 * beta * NN.f d d - 8 * (FD occ).f d d) -/ ring]
  --> ⊢ 8 - (NN.n (4 • GG (Tr 0 + d) (Tr 0 + d) - Aop) ^ 2 + 4 * beta * NN.f (Tr 0 + d) (Tr 0 + d) - (BB (Tr 0) (Tr 0) + 2 * BB (Tr 0) d + BB d d) - ∑ p ∈ 𝓜, occ p ^ 2) / NN.f (Tr 0 + d) (Tr 0 + d) ^ 2 ∈ Set.Icc Ulo Uhi
  rw [← Tr] at gb; generalize (NN).n ((4 : ℝ) • GG (Tr 0 + d) (Tr 0 + d) - Aop) ^ 2 = Δ at gb ⊢
  --> Δ : ℝ;  gb : NN.n d ≤ q0 → s ≤ q0 → … ≤ Δ ∧ Δ ≤ …
  --> ⊢ 8 - (Δ + … - … - ∑ p ∈ 𝓜, occ p ^ 2) / NN.f (Tr 0 + d) (Tr 0 + d) ^ 2 ∈ Set.Icc Ulo Uhi
  have y0 := yy_sq two_pos
  --> y0 : DV.f (yy 0) (yy 0) ≤ 6 * eV 0 ^ 2
  have z2 := DV.n_sq (d + (1 / 12 : ℝ) • yy 0); have z3 := DV.pos (d + (1 / 6 : ℝ) • yy 0)
  --> z2 : DV.n (d + (1 / 12) • yy 0) ^ 2 = DV.f (d + (1 / 12) • yy 0) (d + (1 / 12) • yy 0)
  --> z3 : 0 ≤ DV.f (d + (1 / 6) • yy 0) (d + (1 / 6) • yy 0)
  have z1 := abs_le.1 (DV.cs' (yy_le one_lt_two) (le_refl (DV.n (d + (1 / 12 : ℝ) • yy 0)))); have z4 := abs_le.1 (DV.cs' (yy_le two_pos) (yy_le one_lt_two))
  --> z1 : -(√6 * eV 1 * DV.n (d + (1 / 12) • yy 0)) ≤ DV.f (yy 1) (d + (1 / 12) • yy 0) ∧ DV.f (yy 1) (d + (1 / 12) • yy 0) ≤ √6 * eV 1 * DV.n (d + (1 / 12) • yy 0)
  --> z4 : -(√6 * eV 0 * (√6 * eV 1)) ≤ DV.f (yy 0) (yy 1) ∧ DV.f (yy 0) (yy 1) ≤ √6 * eV 0 * (√6 * eV 1)
  generalize DV.n (d + (1 / 12 : ℝ) • yy 0) = z at z1 z2
  --> z : ℝ
  --> z1 : -(√6 * eV 1 * z) ≤ DV.f (yy 1) (d + (1 / 12) • yy 0) ∧ DV.f (yy 1) (d + (1 / 12) • yy 0) ≤ √6 * eV 1 * z
  --> z2 : z ^ 2 = DV.f (d + (1 / 12) • yy 0) (d + (1 / 12) • yy 0)
  simp only [PF.add_l, PF.add_r, PF.smul_l, PF.smul_r, DV.symm d (yy 0), DV.symm (yy 1) (yy 0)] at z1 z2 z3
  --> z1 : -(√6 * eV 1 * z) ≤ DV.f (yy 1) d + 1 / 12 * DV.f (yy 0) (yy 1) ∧ DV.f (yy 1) d + 1 / 12 * DV.f (yy 0) (yy 1) ≤ √6 * eV 1 * z
  --> z2 : z ^ 2 = DV.f d d + 1 / 12 * DV.f (yy 0) d + 1 / 12 * (DV.f (yy 0) d + 1 / 12 * DV.f (yy 0) (yy 0))
  --> z3 : 0 ≤ DV.f d d + 1 / 6 * DV.f (yy 0) d + 1 / 6 * (DV.f (yy 0) d + 1 / 6 * DV.f (yy 0) (yy 0))
  rw [mul_mul_mul_comm, mul_self_sqrt (by norm_num)] at z4
  --> z4 : -(6 * (eV 0 * eV 1)) ≤ DV.f (yy 0) (yy 1) ∧ DV.f (yy 0) (yy 1) ≤ 6 * (eV 0 * eV 1)
  replace z2 : (√6 * z) ^ 2 ≤ 6 * DV d d + DV (yy 0) d + eV 0 ^ 2 / 4 := by rw [mul_pow, sq_sqrt (by norm_num)]; /-> ⊢ 6 * z ^ 2 ≤ 6 * DV.f d d + DV.f (yy 0) d + eV 0 ^ 2 / 4 -/ linarith only [z2, y0]
  rw [mul_right_comm] at z1; generalize √6 * z = z at z1 z2
  --> z1 : -(z * eV 1) ≤ … ∧ … ≤ z * eV 1;  z2 : z ^ 2 ≤ 6 * DV.f d d + DV.f (yy 0) d + eV 0 ^ 2 / 4
  push_cast at r0 r1; rw [← vv] at m1 m2 m4 bud bl bh en
  --> m1 : s ^ 2 ≤ NN.n d ^ 2;  m2 : NN.n d ^ 2 ≤ s ^ 2 + 5 / 4 * u ^ 2 - w ^ 2 / 4
  --> m4 : G1 * NN.n d ^ 2 + (G2 - G1) * w ^ 2 ≤ Gs * s ^ 2 + D3 * u ^ 2 + D2 * w ^ 2 - Gv * NN.n d ^ 2
  --> bud : Gs * s ^ 2 + D3 * u ^ 2 + D2 * w ^ 2 - Gv * NN.n d ^ 2 + 6 * DV.f d d + XX d ≤ HH EE d d
  --> bl : 4 * beta * NN.n d ^ 2 - 8 * (Ahi * (NN.n d ^ 2 - s ^ 2 / 4 - u ^ 2 / 2) + Avir * (NN.n d ^ 2 - (NN.n d ^ 2 - s ^ 2 / 4 - u ^ 2 / 2))) ≤ BB d d
  --> bh : BB d d ≤ 4 * beta * NN.n d ^ 2 - 8 * (Alo * (NN.n d ^ 2 - s ^ 2 / 4 - u ^ 2 / 2))
  --> en : NN.f (Tr 0 + d) (Tr 0 + d) = NN.f (Tr 0) (Tr 0) + 2 * NN.f (Tr 0) d + NN.n d ^ 2
  --> r0 : … ≤ HH EE (Tr 0) d - 0 * BB (Tr 0) d - DV.f (yy 0) d ∧ HH EE (Tr 0) d - 0 * BB (Tr 0) d - DV.f (yy 0) d ≤ …
  --> r1 : … ≤ HH EE (Tr 1) d - 1 * BB (Tr 0) d - DV.f (yy 1) d ∧ HH EE (Tr 1) d - 1 * BB (Tr 0) d - DV.f (yy 1) d ≤ …
  have sh0 := HH_shift (Tr 0 + d) (Tr 0 + d); have sh1 := HH_shift d d; rw [← vv] at sh1
  --> sh0 : HH E0 (Tr 0 + d) (Tr 0 + d) = HH EE (Tr 0 + d) (Tr 0 + d) - (E0 - EE) * NN.f (Tr 0 + d) (Tr 0 + d)
  --> sh1 : HH E0 d d = HH EE d d - (E0 - EE) * NN.n d ^ 2
  generalize NN (Tr 0 + d) (Tr 0 + d) = n at *; generalize (NN).n d = v at *
  --> n : ℝ;  h0 : HH E0 (Tr 0 + d) (Tr 0 + d) ≤ tiny / 20 * n
  --> h1 : ∀ j < 2, |HH E0 (Tr j) (Tr 0 + d)| ≤ tiny / 20 * n
  --> t0 : -(tiny / 20 * n) ≤ HH E0 (Tr 0) (Tr 0 + d) ∧ HH E0 (Tr 0) (Tr 0 + d) ≤ tiny / 20 * n
  --> t1 : -(tiny / 20 * n) ≤ HH E0 (Tr 1) (Tr 0 + d) ∧ HH E0 (Tr 1) (Tr 0 + d) ≤ tiny / 20 * n
  --> sh0 : HH E0 (Tr 0 + d) (Tr 0 + d) = HH EE (Tr 0 + d) (Tr 0 + d) - (E0 - EE) * n;  v : ℝ
  --> m1 : s ^ 2 ≤ v ^ 2;  m2 : v ^ 2 ≤ s ^ 2 + 5 / 4 * u ^ 2 - w ^ 2 / 4
  --> m4 : G1 * v ^ 2 + (G2 - G1) * w ^ 2 ≤ Gs * s ^ 2 + D3 * u ^ 2 + D2 * w ^ 2 - Gv * v ^ 2
  --> bud : Gs * s ^ 2 + D3 * u ^ 2 + D2 * w ^ 2 - Gv * v ^ 2 + 6 * DV.f d d + XX d ≤ HH EE d d
  --> r : ∀ j < 2, |HH EE (Tr j) d - ↑j * BB (Tr 0) d - DV.f (yy j) d| ≤ XR j d + res j 5 * v + cD j * w
  --> bl : 4 * beta * v ^ 2 - 8 * (Ahi * (v ^ 2 - s ^ 2 / 4 - u ^ 2 / 2) + Avir * (v ^ 2 - (v ^ 2 - s ^ 2 / 4 - u ^ 2 / 2))) ≤ BB d d
  --> bh : BB d d ≤ 4 * beta * v ^ 2 - 8 * (Alo * (v ^ 2 - s ^ 2 / 4 - u ^ 2 / 2))
  --> ov : |NN.f (Tr 0) d| ≤ pn * v;  v0 : 0 ≤ v;  vv : v ^ 2 = NN.f d d
  --> ox : |NN.f (Tr 1) (Tr 0 + d)| ≤ |dsum 3 1| + gbn 1 8 * WN + (√(dsum 2 1) + gbn 1 8) * v
  --> gb : v ≤ q0 → s ≤ q0 → 4 * s ^ 2 - 8 * s * sW - 2 * (s + sW) * (k0 + k1 * u + k2 * v) ≤ Δ ∧ Δ ≤ 4 * (s + sW) ^ 2 + 2 * (s + sW) * (k0 + k1 * u + k2 * v) + (b0 + b1 * v) ^ 2
  --> r0 : -(XR 0 d + res 0 5 * v + cD 0 * w) ≤ … ∧ … ≤ XR 0 d + res 0 5 * v + cD 0 * w
  --> r1 : -(XR 1 d + res 1 5 * v + cD 1 * w) ≤ … ∧ … ≤ XR 1 d + res 1 5 * v + cD 1 * w
  --> sh1 : HH E0 d d = HH EE d d - (E0 - EE) * v ^ 2
  --> en : n = NN.f (Tr 0) (Tr 0) + 2 * NN.f (Tr 0) d + v ^ 2
  --> ⊢ 8 - (Δ + 4 * beta * n - … - ∑ p ∈ 𝓜, occ p ^ 2) / n ^ 2 ∈ Set.Icc Ulo Uhi
  have ty : tiny = 1 / 100000000 := rfl
  obtain ⟨eu, et⟩ := E0_le
  --> eu : E0 - EE ≤ ebar;  et : tiny ≤ ebar
  have ov' := abs_le.1 ov
  --> ov' : -(pn * v) ≤ NN.f (Tr 0) d ∧ NN.f (Tr 0) d ≤ pn * v
  have n1 : 1 ≤ 1.01 * n := by linarith only [np, en, nb, ov'.1, sq_nonneg (v - pn)]
  have am (c x : ℝ) {g : ℝ} (h : 0 < g) : 2 * c * x - g * x ^ 2 ≤ c ^ 2 / g := by rw [le_div_iff₀ h]; /-> ⊢ (2 * c * x - g * x ^ 2) * g ≤ c ^ 2 -/ linarith only [sq_nonneg (c - g * x)]
  have e0 : |E0 - EE| ≤ ebar := by
    refine abs_le.2 ⟨?_, eu⟩
    --> ⊢ -ebar ≤ E0 - EE
    have k : tiny - ebar ≤ (E0 - EE + tiny / 20) * (1.01 * n) := by
      rw [ebar]; linarith only [h0, sh0, eh EE, bud, r0.1, f0.1, z3, y0, DV.pos (yy 0), neg_abs_le (hval 0), chan_le 1 0 (t := 1 / 2) (by norm_num) d,
        am (res 0 5) v g0, am (cD 0) w (sub_pos.2 g12), m4]
    by_contra! c; /-> c : E0 - EE < -ebar  ⊢ False -/ nlinarith only [k, c, n1, et, ty]
  have eo : |(E0 - EE) * NN (Tr 0) d| ≤ ebar * (pn * v) := by rw [abs_mul]; /-> ⊢ |E0 - EE| * |NN.f (Tr 0) d| ≤ ebar * (pn * v) -/ exact mul_le_mul e0 ov (abs_nonneg _) (by linarith only [et, ty])
  have p0 : 0 ≤ pn := add_nonneg (sqrt_nonneg _) (gbn_pos ..)
  have nn : n ≤ 4 + 2 * v ^ 2 := by
    rw [nhi] at n2; /-> n2 : dsum 2 0 + WN ^ 2 + 2 * pn * q0 + q0 ^ 2 ≤ 2 -/ linarith only [en, nu, n2, ov'.2, np, sq_nonneg (v - pn), mul_nonneg p0 q00, sq_nonneg q0, sq_nonneg WN]
  have main : Gs * s ^ 2 + D3 * u ^ 2 + D2 * w ^ 2 - (Gv + 2 * ebar) * v ^ 2 + z ^ 2 + XX d ≤ eV 0 ^ 2 / 4 + tiny + XR 0 d + cN * v + cD 0 * w := by
    rw [ty] at h0 t0 et ⊢; rw [cN]
    --> h0 : HH E0 (Tr 0 + d) (Tr 0 + d) ≤ 1 / 100000000 / 20 * n
    --> t0 : -(1 / 100000000 / 20 * n) ≤ HH E0 (Tr 0) (Tr 0 + d) ∧ HH E0 (Tr 0) (Tr 0 + d) ≤ 1 / 100000000 / 20 * n
    --> et : 1 / 100000000 ≤ ebar
    --> ⊢ … ≤ eV 0 ^ 2 / 4 + 1 / 100000000 + XR 0 d + (res 0 5 + ebar * pn) * v + cD 0 * w
    linarith only [bud, r0.1, z2, h0, t0.1, eh E0, ea E0 (Tr 0), sh1, HH_shift (Tr 0) d, le_of_abs_le eo, nn, mul_le_mul_of_nonneg_right eu (sq_nonneg v),
      mul_le_mul_of_nonneg_right et (sq_nonneg v), sq_nonneg v]
  have vq : v ≤ q0 := by
    have : (G1 - 2 * ebar) * v ^ 2 - cN * v < (G1 - 2 * ebar) * q0 ^ 2 - cN * q0 := by
      linarith only [main, qb, chan_le 1 0 one_pos d, sq_nonneg z, am (cD 0) (2 * w) (sub_pos.2 g12), m4]
    by_contra! c; /-> c : q0 < v  ⊢ False -/ linarith only [this, mul_nonneg (sub_pos.2 ge).le (sq_nonneg (v - q0)), mul_le_mul_of_nonneg_right qa (sub_pos.2 c).le]
  obtain ⟨gl, gh⟩ := gb vq ((le_of_sq_le_sq m1 v0).trans vq)
  --> gl : 4 * s ^ 2 - 8 * s * sW - 2 * (s + sW) * (k0 + k1 * u + k2 * v) ≤ Δ
  --> gh : Δ ≤ 4 * (s + sW) ^ 2 + 2 * (s + sW) * (k0 + k1 * u + k2 * v) + (b0 + b1 * v) ^ 2
  have pq := mul_le_mul_of_nonneg_left vq p0
  --> pq : pn * v ≤ pn * q0
  have nl : nlo ≤ n := by rw [nlo]; /-> ⊢ dsum 2 0 - 2 * pn * q0 ≤ n -/ linarith only [en, nb, ov'.1, pq, sq_nonneg v]
  have nh : n ≤ nhi := by rw [nhi]; /-> ⊢ n ≤ dsum 2 0 + WN ^ 2 + 2 * pn * q0 + q0 ^ 2 -/ linarith only [en, nu, ov'.2, pq, pow_le_pow_left₀ v0 vq 2]
  have ex := abs_le.1 (show |(E0 - EE) * NN (Tr 1) (Tr 0 + d)| ≤ ebar * (|dsum 3 1| + gbn 1 8 * WN + (√(dsum 2 1) + gbn 1 8) * q0) by
    have := gbn_pos 1 8
    --> this : 0 ≤ gbn 1 8
    rw [abs_mul]; /-> ⊢ |E0 - EE| * |NN.f (Tr 1) (Tr 0 + d)| ≤ ebar * (|dsum 3 1| + gbn 1 8 * WN + (√(dsum 2 1) + gbn 1 8) * q0) -/ exact mul_le_mul e0 (ox.trans (by gcongr)) (abs_nonneg _) (by linarith only [et, ty]))
  --> ex : -(ebar * (|dsum 3 1| + gbn 1 8 * WN + (√(dsum 2 1) + gbn 1 8) * q0)) ≤ (E0 - EE) * NN.f (Tr 1) (Tr 0 + d) ∧ (E0 - EE) * NN.f (Tr 1) (Tr 0 + d) ≤ ebar * (|dsum 3 1| + gbn 1 8 * WN + (√(dsum 2 1) + gbn 1 8) * q0)
  have bt := abs_le.1 BB_Tr
  --> bt : -berr ≤ BB (Tr 0) (Tr 0) - bval ∧ BB (Tr 0) (Tr 0) - bval ≤ berr
  rw [HH_shift, ea] at t1
  --> t1 : -(tiny / 20 * n) ≤ HH EE (Tr 1) (Tr 0) + HH EE (Tr 1) d - (E0 - EE) * NN.f (Tr 1) (Tr 0 + d) ∧ HH EE (Tr 1) (Tr 0) + HH EE (Tr 1) d - (E0 - EE) * NN.f (Tr 1) (Tr 0 + d) ≤ tiny / 20 * n
  obtain ⟨L, hL, l1, l2⟩ : ∃ L, BB (Tr 0) (Tr 0) + 2 * BB (Tr 0) d + ∑ p ∈ 𝓜, occ p ^ 2 = Jmid + L ∧
      -L ≤ Jerr + 2 * (XR 1 d + res 1 5 * v + cD 1 * w + z * eV 1) ∧ L ≤ Jerr + 2 * (XR 1 d + res 1 5 * v + cD 1 * w + z * eV 1) := by
    refine ⟨_, (add_sub_cancel _ _).symm, ?_, ?_⟩ <;> rw [Jmid, Jerr, ty] <;> rw [ty] at t1 <;>
      linarith only [bt.1, bt.2, r1.1, r1.2, t1.1, t1.2, f1.1, f1.2, z1.1, z1.2, z4.1, z4.2, ex.1, ex.2, nh, n2, HH_symm EE (Tr 0) (Tr 1)]
  have fin (k) (hk : k < 2) : 0 ≤ ∑ i ∈ range 5, ∑ j ∈ range 5, [1, s, u, w, v].getD i 0 * fq k i j * [1, s, u, w, v].getD j 0 +
      fd k 2 * (s ^ 2 + 5 / 4 * u ^ 2 - w ^ 2 / 4 - v ^ 2) + fd k 3 * (w ^ 2 - u ^ 2) + (chan (fd k 0) 2 + 4 * eV 1 ^ 2) / (4 * fd k 0) - 2 * (XR 1 d + z * eV 1) +
      fd k 0 * (eV 0 ^ 2 / 4 + tiny + cN * v + cD 0 * w - (Gs * s ^ 2 + D3 * u ^ 2 + D2 * w ^ 2 - (Gv + 2 * ebar) * v ^ 2)) := by
    obtain ⟨a, b, c, p⟩ := ps k hk
    --> a : 0 < fd k 0;  b : 0 ≤ fd k 2;  c : 0 ≤ fd k 3;  p : psd 5 fun i j => fq k i j
    rw [add_div, mul_div_mul_left _ _ four_ne_zero]
    --> ⊢ 0 ≤ … + (chan (fd k 0) 2 / (4 * fd k 0) + eV 1 ^ 2 / fd k 0) - 2 * (XR 1 d + z * eV 1) + …
    linarith only [p fun i => [1, s, u, w, v].getD i 0, mul_le_mul_of_nonneg_left m2 b, mul_le_mul_of_nonneg_left m3 c, chan_le (fd k 0) 2 a d, am (eV 1) z a,
      mul_le_mul_of_nonneg_left main a.le]
  have fl := fin 0 two_pos; have fh := fin 1 one_lt_two
  --> fl : 0 ≤ ∑ i ∈ range 5, ∑ j ∈ range 5, [1, s, u, w, v].getD i 0 * fq 0 i j * [1, s, u, w, v].getD j 0 + fd 0 2 * (s ^ 2 + 5 / 4 * u ^ 2 - w ^ 2 / 4 - v ^ 2) + fd 0 3 * (w ^ 2 - u ^ 2) + (chan (fd 0 0) 2 + 4 * eV 1 ^ 2) / (4 * fd 0 0) - 2 * (XR 1 d + z * eV 1) + fd 0 0 * (eV 0 ^ 2 / 4 + tiny + cN * v + cD 0 * w - (Gs * s ^ 2 + D3 * u ^ 2 + D2 * w ^ 2 - (Gv + 2 * ebar) * v ^ 2))
  --> fh : 0 ≤ ∑ i ∈ range 5, ∑ j ∈ range 5, [1, s, u, w, v].getD i 0 * fq 1 i j * [1, s, u, w, v].getD j 0 + fd 1 2 * (s ^ 2 + 5 / 4 * u ^ 2 - w ^ 2 / 4 - v ^ 2) + fd 1 3 * (w ^ 2 - u ^ 2) + (chan (fd 1 0) 2 + 4 * eV 1 ^ 2) / (4 * fd 1 0) - 2 * (XR 1 d + z * eV 1) + fd 1 0 * (eV 0 ^ 2 / 4 + tiny + cN * v + cD 0 * w - (Gs * s ^ 2 + D3 * u ^ 2 + D2 * w ^ 2 - (Gv + 2 * ebar) * v ^ 2))
  simp only [sum_range_succ, sum_range_zero, fq, List.getD_cons_zero, List.getD_cons_succ, Nat.reduceMul, Nat.reduceAdd, Nat.reduceEqDiff, if_true, if_false, one_ne_zero] at fl fh
  obtain ⟨J, hJ, jl, jh⟩ : ∃ J, Δ + 4 * beta * n - (BB (Tr 0) (Tr 0) + 2 * BB (Tr 0) d + BB d d) - ∑ p ∈ 𝓜, occ p ^ 2 = 4 * beta * n - J ∧ Jlo ≤ J ∧ J ≤ Jhi :=
    ⟨Jmid + L + BB d d - Δ, by linarith only [hL], by rw [Jlo]; linarith only [fl, l1, bl, gh], by rw [Jhi]; /-> ⊢ Jmid + L + BB d d - Δ ≤ Jmid + Jerr + fd 1 1 -/ linarith only [fh, l2, bh, gl]⟩
  have n0 := nl0.trans_le nl
  --> n0 : 0 < n
  rw [hJ, show (4 * beta * n - J) / n ^ 2 = 4 * beta * n⁻¹ - J * n⁻¹ ^ 2 by field_simp]
  --> ⊢ 8 - (4 * beta * n⁻¹ - J * n⁻¹ ^ 2) ∈ Set.Icc Ulo Uhi
  have x1 := inv_anti₀ nl0 nl; have x2 := inv_anti₀ n0 nh
  --> x1 : n⁻¹ ≤ nlo⁻¹;  x2 : nhi⁻¹ ≤ n⁻¹
  generalize n⁻¹ = x at *; constructor
  --> x : ℝ;  x1 : x ≤ nlo⁻¹;  x2 : nhi⁻¹ ≤ x  ⊢ Ulo ≤ 8 - (4 * beta * x - J * x ^ 2)
  · rw [Ulo, show 4 * beta ^ 2 = (2 * beta) ^ 2 by ring]; /-> ⊢ 8 - (2 * beta) ^ 2 / Jlo ≤ 8 - (4 * beta * x - J * x ^ 2) -/ linarith only [am (2 * beta) x J0, mul_le_mul_of_nonneg_right jl (sq_nonneg x)]
  --> x : ℝ;  x1 : x ≤ nlo⁻¹;  x2 : nhi⁻¹ ≤ x  ⊢ 8 - (4 * beta * x - J * x ^ 2) ≤ Uhi
  · simp only [Uhi, div_eq_mul_inv, ← inv_pow]; generalize nlo⁻¹ = a at *; generalize nhi⁻¹ = b at *
    --> a : ℝ;  x1 : x ≤ a;  b : ℝ;  x2 : b ≤ x
    --> ⊢ 8 - (4 * beta * x - J * x ^ 2) ≤ max (8 - 4 * beta * a + Jhi * a ^ 2) (8 - 4 * beta * b + Jhi * b ^ 2)
    have k := mul_le_mul_of_nonneg_right jh (sq_nonneg x)
    --> k : J * x ^ 2 ≤ Jhi * x ^ 2
    rcases le_total (4 * beta) (Jhi * (a + x)) with c | c
    --> c : 4 * beta ≤ Jhi * (a + x)
    · exact le_max_of_le_left (by linarith only [k, mul_le_mul_of_nonneg_right c (sub_nonneg.2 x1)])
    --> c : Jhi * (a + x) ≤ 4 * beta
    · exact le_max_of_le_right (by linarith only [k, mul_le_mul_of_nonneg_right c (sub_nonneg.2 x2), mul_nonneg (mul_nonneg (J0.le.trans (jl.trans jh)) (sub_nonneg.2 (x2.trans x1))) (sub_nonneg.2 x2)])
theorem bounds {lo hi : ℝ} (l : lo < Ulo) (u : Uhi < hi) : Claim lo ∧ ¬Claim hi := by
  obtain ⟨⟨-, ge, -, n1, t0⟩, ⟨-, np, -⟩, -⟩ := F9.out
  --> ge : 2 * ebar < G1;  n1 : 1 ≤ dsum 2 0;  t0 : 0 < ten 0 0 0 0 1 1
  --> np : 1 ≤ 1.01 * (dsum 2 0 - pn ^ 2)
  have ty : tiny = 1 / 100000000 := rfl
  have g0 : 0 < G1 - ebar := by linarith [E0_le.2]
  have p0 := HH_pos (Tr_sm 0) (Tr_sing two_pos); have p1 := HH_pos (Tr_sm 1) (Tr_sing one_lt_two)
  --> p0 : 0 ≤ HH E0 (Tr 0) (Tr 0);  p1 : 0 ≤ HH E0 (Tr 1) (Tr 1)
  obtain ⟨μ, m0, m1⟩ := exists_pos_mul_lt (show 0 < tiny / 40 by linarith) (HH E0 (Tr 0) (Tr 0) + HH E0 (Tr 1) (Tr 1))
  --> μ : ℝ;  m0 : 0 < μ;  m1 : (HH E0 (Tr 0) (Tr 0) + HH E0 (Tr 1) (Tr 1)) * μ < tiny / 40
  obtain ⟨η, e0, e1⟩ := exists_between (lt_min g0 (lt_min (show 0 < tiny / 20 by linarith) (show 0 < μ * (tiny / 20) by rw [ty]; /-> ⊢ 0 < μ * (1 / 100000000 / 20) -/ positivity)))
  --> η : ℝ;  e0 : 0 < η;  e1 : η < min (G1 - ebar) (min (tiny / 20) (μ * (tiny / 20)))
  simp only [lt_min_iff] at e1
  --> e1 : η < G1 - ebar ∧ η < tiny / 20 ∧ η < μ * (tiny / 20)
  refine reduce mo g0 e0 l u (fun f m a n => gap_good m (GB.good_anti a (noRef_ge n))) ⟨_, Tr_sm 0, Tr_sing two_pos, by linarith [Tr_big]⟩ fun f m cs s n h => ?_
  --> f : D X4;  m : f ∈ Sm X4;  cs : HasCompactSupport f.f;  s : f ∈ Sing;  n : 0 < NN.f f f
  --> h : HH E0 f f ≤ η * NN.f f f  ⊢ 8 - (4 * NN.n (GG f f) / NN.f f f) ^ 2 ∈ Set.Icc Ulo Uhi
  have c0 : cf mo f 0 0 1 1 ≠ 0 := fun e => by nlinarith only [gap_good m (GB.good_sing s (noRef_ge (noRef_of s e))), h, n, e1.1]
  obtain ⟨c, hc⟩ : ∃ c : ℂ, c * cf mo f 0 0 1 1 = ten 0 0 0 0 1 1 := ⟨_, div_mul_cancel₀ _ c0⟩
  obtain ⟨r, r0, hr⟩ : ∃ r : ℝ, 0 < r ∧ conj c * c = r := ⟨‖c‖ ^ 2, by
    --> ⊢ 0 < ‖c‖ ^ 2
    have : c ≠ 0 := by rintro rfl; /-> hc : 0 * cf mo f 0 0 1 1 = ↑(ten 0 0 0 0 1 1)  ⊢ False -/ exact t0.ne (by simpa using congrArg Complex.re hc)
    positivity, by rw [Complex.conj_mul']; /-> ⊢ ↑‖c‖ ^ 2 = ↑(‖c‖ ^ 2) -/ simp⟩
  have w (W : Wt X4) (f) : W.pf (cmul c f) (cmul c f) = r * W.pf f f := by rw [Wt.pf_ip, Wt.ip_cmul_l, Wt.ip_cmul_r, ← mul_assoc, hr, Complex.re_ofReal_mul]; /-> ⊢ r * (W.ip f f).re = r * W.pf.f f f -/ rfl
  have q (f) : pt (cmul c f) = cmul c (pt f) ∧ px (cmul c f) = cmul c (px f) ∧ pu (cmul c f) = cmul c (pu f) ∧ pw (cmul c f) = cmul c (pw f) := ⟨rfl, rfl, rfl, rfl⟩
  have hH : HH E0 (cmul c f) (cmul c f) ≤ η * NN (cmul c f) (cmul c f) := by
    have k {f} (h : f ∈ Sm _) : K1 (cmul c f) (cmul c f) = r * K1 f f := by
      simp only [K1_eq h h, K1_eq (sm_cmul c h).1 (sm_cmul c h).1, K0, kin_ap, (sm_cmul c h).2, w, ← mul_sum]; /-> ⊢ 1 / 2 * (r * ∑ i, NN.f ((der ((ax i, 0), 0)) f) ((der ((ax i, 0), 0)) f)) = r * (1 / 2 * ∑ k, NN.f ((der ((ax k, 0), 0)) f) ((der ((ax k, 0), 0)) f)) -/ ring
    rw [w, mul_left_comm]; refine le_of_eq_of_le ?_ (mul_le_mul_of_nonneg_left h r0.le)
    --> ⊢ HH E0 ((cmul c) f) ((cmul c) f) = r * HH E0 f f
    simp only [HH, HP, PF.plus_apply, PF.scale_apply, tot_ap, tri_ap, q, A1_ap, V4, w, mul_left_comm (ZZ _) r, ← mul_sum]
    simp (disch := smooth) only [k]; ring
  have hG : GG (cmul c f) (cmul c f) = r • GG f f := D.ext fun x => by
    --> x : X2  ⊢ (GG ((cmul c) f) ((cmul c) f)).f x = (r • GG f f).f x
    simp only [GG, D.smul_ap, Gam_ap, asc_ap, cmul_ap, map_mul, mul_mul_mul_comm (conj c), hr, integral_const_mul]
  have sg : cmul c f ∈ Sing := ⟨by simp only [q, s.1], by simp only [q, s.2.1], by simp only [q, s.2.2, map_sub, map_smul]⟩
  have sm := (sm_cmul c m).1
  --> sm : (cmul c) f ∈ Sm X4
  have ni : cmul c f ∈ Nice := ⟨sm, fun _ _ _ _ => sm_ctr2 _ sm (cs.mul_left (f := fun _ => c))⟩
  rw [show 4 * (NN).n (GG f f) / NN f f = 4 * (NN).n (GG (cmul c f) (cmul c f)) / NN (cmul c f) (cmul c f) by rw [hG, w, PF.n_smul, abs_of_pos r0]; /-> ⊢ 4 * NN.n (GG f f) / NN.f f f = 4 * (r * NN.n (GG f f)) / (r * NN.f f f) -/ field_simp]
  --> ⊢ 8 - (4 * NN.n (GG ((cmul c) f) ((cmul c) f)) / NN.f ((cmul c) f) ((cmul c) f)) ^ 2 ∈ Set.Icc Ulo Uhi
  have sd := sub_mem sg (Tr_sing two_pos)
  --> sd : (cmul c) f - Tr 0 ∈ Sing
  have nd := noRef_of sd (by
    --> ⊢ cf mo ((cmul c) f - Tr 0) 0 0 1 1 = 0
    have := three_le
    --> this : 3 ≤ NN0
    rw [cf_sub, Tr, cf_add, (WT_noRef 0) 0 two_pos 0 two_pos 1 one_lt_two 1 one_lt_two, Ph, cf_emb4 _ (by omega) (by omega) (by omega) (by omega), ← hc]; /-> ⊢ cf mo ((cmul c) f) 0 0 1 1 - (c * cf mo f 0 0 1 1 + 0) = 0 -/ simp [cf])
  --> nd : NoRef mo ((cmul c) f - Tr 0)
  clear hG; generalize cmul c f = ψ at *
  --> ψ : D X4;  hH : HH E0 ψ ψ ≤ η * NN.f ψ ψ;  sg : ψ ∈ Sing;  sm : ψ ∈ Sm X4;  ni : ψ ∈ Nice
  --> sd : ψ - Tr 0 ∈ Sing;  nd : NoRef mo (ψ - Tr 0)
  --> ⊢ 8 - (4 * NN.n (GG ψ ψ) / NN.f ψ ψ) ^ 2 ∈ Set.Icc Ulo Uhi
  have nb : 1 ≤ 1.01 * NN ψ ψ := by
    have a := (abs_le.1 (Tr_overlap nd)).1; have b := (NN).n_sq (ψ - Tr 0)
    --> a : -(pn * NN.n (ψ - Tr 0)) ≤ NN.f (Tr 0) (ψ - Tr 0)
    --> b : NN.n (ψ - Tr 0) ^ 2 = NN.f (ψ - Tr 0) (ψ - Tr 0)
    generalize (NN).n (ψ - Tr 0) = v at a b; simp only [PF.sub_l, PF.sub_r, (NN).symm ψ (Tr 0)] at a b
    --> v : ℝ;  a : -(pn * v) ≤ NN.f (Tr 0) ψ - NN.f (Tr 0) (Tr 0)
    --> b : v ^ 2 = NN.f ψ ψ - NN.f (Tr 0) ψ - (NN.f (Tr 0) ψ - NN.f (Tr 0) (Tr 0))
    linarith only [a, b, np, Tr_big, sq_nonneg (v - pn)]
  have := core sd (sub_mem ni (add_mem (nice_emb4 _) (nice_WT 0))) nd
  --> this : HH E0 (Tr 0 + (ψ - Tr 0)) (Tr 0 + (ψ - Tr 0)) ≤ tiny / 20 * NN.f (Tr 0 + (ψ - Tr 0)) (Tr 0 + (ψ - Tr 0)) → (∀ j < 2, |HH E0 (Tr j) (Tr 0 + (ψ - Tr 0))| ≤ tiny / 20 * NN.f (Tr 0 + (ψ - Tr 0)) (Tr 0 + (ψ - Tr 0))) → 8 - (4 * NN.n (GG (Tr 0 + (ψ - Tr 0)) (Tr 0 + (ψ - Tr 0))) / NN.f (Tr 0 + (ψ - Tr 0)) (Tr 0 + (ψ - Tr 0))) ^ 2 ∈ Set.Icc Ulo Uhi
  rw [add_sub_cancel] at this
  --> this : HH E0 ψ ψ ≤ tiny / 20 * NN.f ψ ψ → (∀ j < 2, |HH E0 (Tr j) ψ| ≤ tiny / 20 * NN.f ψ ψ) → 8 - (4 * NN.n (GG ψ ψ) / NN.f ψ ψ) ^ 2 ∈ Set.Icc Ulo Uhi
  refine this (hH.trans (mul_le_mul_of_nonneg_right e1.2.1.le (PF.pos _ _))) fun j hj => ?_
  --> j : ℕ;  hj : j < 2  ⊢ |HH E0 (Tr j) ψ| ≤ tiny / 20 * NN.f ψ ψ
  have k (t : ℝ) : 0 ≤ HH E0 ψ ψ + 2 * t * HH E0 (Tr j) ψ + t ^ 2 * HH E0 (Tr j) (Tr j) :=
    (HH_pos (add_mem sm (Submodule.smul_mem _ t (Tr_sm j))) (add_mem sg (Submodule.smul_mem _ t (Tr_sing hj)))).trans_eq (by
      --> t : ℝ
      --> ⊢ HH E0 (ψ + t • Tr j) (ψ + t • Tr j) = HH E0 ψ ψ + 2 * t * HH E0 (Tr j) ψ + t ^ 2 * HH E0 (Tr j) (Tr j)
      simp only [HH, PF.add_l, PF.add_r, PF.smul_l, PF.smul_r, PF.symm _ ψ (Tr j)]; ring)
  have b : μ * HH E0 (Tr j) (Tr j) ≤ tiny / 20 * NN ψ ψ := by
    rw [ty] at m1 ⊢; /-> m1 : (HH E0 (Tr 0) (Tr 0) + HH E0 (Tr 1) (Tr 1)) * μ < 1 / 100000000 / 40  ⊢ μ * HH E0 (Tr j) (Tr j) ≤ 1 / 100000000 / 20 * NN.f ψ ψ -/ interval_cases j <;> linarith only [m1, nb, mul_nonneg m0.le p0, mul_nonneg m0.le p1]
  have a := hH.trans (mul_le_mul_of_nonneg_right e1.2.2.le (PF.pos _ _))
  --> a : HH E0 ψ ψ ≤ μ * (tiny / 20) * NN.f ψ ψ
  rw [abs_le]; /-> ⊢ -(tiny / 20 * NN.f ψ ψ) ≤ HH E0 (Tr j) ψ ∧ HH E0 (Tr j) ψ ≤ tiny / 20 * NN.f ψ ψ -/ constructor <;> refine le_of_mul_le_mul_left ?_ m0 <;> linarith only [k μ, k (-μ), a, mul_le_mul_of_nonneg_left b m0.le]
end QC
end

theorem main : Facts → Claim (0.0673365) ∧ ¬Claim (0.0857286) := by
  rintro ⟨h0, h1, h2, h3, h4, h5, h6, h7, h8, h9, h10, h11, h12, h13, h14, h15, h16, h17, h18, h19, h20, h21, h22, h23, h24, h25, h26, h27, h28, h29, h30, h31, h32, h33, h34, h35, h36, h37, h38, h39, h40, -⟩
  --> h0 : ∀ m < 33, Numerics.nA m ≤ Numerics.nR m ∧ Numerics.nM m ≤ Numerics.nO m ∧ ∀ i < Numerics.nR m, 0 < Numerics.pa m i
  --> h1 : 3 ≤ Numerics.NN0 ∧ ∀ p < Numerics.NN0, Numerics.lab p < 65 ∧ Numerics.rad p < Numerics.nM (Numerics.mag (Numerics.lab p)) ∧ Numerics.idx (Numerics.lab p) (Numerics.rad p) = p
  --> h2 : ∀ l < 65, ∀ j < Numerics.nM (Numerics.mag l), Numerics.idx l j < Numerics.NN0 ∧ Numerics.lab (Numerics.idx l j) = l ∧ Numerics.rad (Numerics.idx l j) = j
  --> h3 : ∀ m < 33, (∀ j < Numerics.nO m, 0 < Numerics.gsW 0 m j j) ∧ ∀ j < Numerics.nM m, 0 < Numerics.gsW 1 m j j
  --> h4 : ∀ m < 33, ∀ j < Numerics.nM m, ∀ i < Numerics.nR m, i < Numerics.nA m ∨ Numerics.CO m j i = 0
  --> h5 : 0 < Numerics.eta ∧ 0 < Numerics.nu ∧ 1 ≤ Numerics.ctail * Numerics.rg 26000 ∧ ∀ s < 8, 0 < Numerics.al s ∧ 0 ≤ Numerics.wv s ∧ 0 < Numerics.ts s
  --> h6 : ∀ k < 26000, 1 / Numerics.rg k ≤ Numerics.ctail + Numerics.eta / Numerics.rg (k + 1) ^ 2 + ∑ s ∈ Finset.range 8, Numerics.wv s * Real.exp (-(Numerics.al s * Numerics.rg (k + 1) ^ 2))
  --> h7 : 0 ≤ Numerics.theta ∧ ∀ t < 16, 0 ≤ Numerics.gs t
  --> h8 : ∀ k < 60001, 0 < Numerics.mlow k ∧ 1 ≤ Numerics.mlow k * ∑ t ∈ Finset.range 16, min (Numerics.gu t * Real.exp (-(Numerics.gs t * Numerics.tg k))) (Numerics.gu t * if k = 60000 ∧ Numerics.gs t ≠ 0 then 0 else Real.exp (-(Numerics.gs t * Numerics.tg (k + 1))))
  --> h9 : ∀ m < 33, ∀ i < Numerics.nP m, 0 < Numerics.rf (Numerics.ir m i) ∧ 0 < Numerics.zb (Numerics.iz m i)
  --> h10 : ∀ m < 33, Numerics.psd (Numerics.nF m) fun j k => 2 * Numerics.fy m j * Numerics.kd j k - Numerics.fy m j * Numerics.fy m k * Numerics.fm 2 m j k - Numerics.fm 1 m j k + ∑ i ∈ Finset.range (Numerics.nL m), Numerics.fl m i j * Numerics.fl m i k
  --> h11 : 0 < Numerics.gam2 ∧ 0 < Numerics.th2 ∧ Numerics.th2 < Numerics.th1
  --> h12 : ∀ t < 2, ∀ m < 33, Numerics.psd (Numerics.nO m) fun j k => Numerics.leh (↑t * Numerics.th2) m j k - if j < Numerics.nM m ∧ k < Numerics.nM m then Numerics.Lm t m j k else 0
  --> h13 : ∀ p < Numerics.NN0, ∀ q < Numerics.NN0, Numerics.ppos p q < Numerics.npr (Numerics.lab p + Numerics.lab q) ∧ Numerics.pp (Numerics.lab p + Numerics.lab q) (Numerics.ppos p q) = p ∧ Numerics.pq (Numerics.lab p + Numerics.lab q) (Numerics.ppos p q) = q
  --> h14 : ∀ b < 129, ∀ i < Numerics.npr b, Numerics.pp b i < Numerics.NN0 ∧ Numerics.pq b i < Numerics.NN0 ∧ Numerics.lab (Numerics.pp b i) + Numerics.lab (Numerics.pq b i) = b ∧ Numerics.ppos (Numerics.pp b i) (Numerics.pq b i) = i
  --> h15 : ∀ g < Numerics.NG, Numerics.gbk g < 129 ∧ Numerics.glen g ≤ Numerics.npr (Numerics.gbk g) ∧ 0 < Numerics.gsh g ∧ Numerics.gsh g ≤ 1 / 16
  --> h16 : 0 < Numerics.mix ∧ Numerics.mix < 1 ∧ -10 ≤ Numerics.eps ∧ (∀ p < Numerics.NN0, 0 < Numerics.omg p) ∧ Numerics.psd Numerics.NN0 fun p q => Numerics.Ls 0 p q + Numerics.kd p q * (10 + Numerics.eps)
  --> h17 : ∀ a < 6, Numerics.src a < 6 ∧ Numerics.bs (Numerics.src a) = Numerics.bs a ∧ (∀ t < 2, 0 ≤ Numerics.wal (Numerics.bs a) t) ∧ ∀ k < Numerics.nT (Numerics.bs a), 0 < Numerics.tm (Numerics.bs a) k 0 ∧ 0 < Numerics.tm (Numerics.bs a) k 1 ∧ 0 < Numerics.tm (Numerics.bs a) k 0 * Numerics.tm (Numerics.bs a) k 1 - Numerics.tm (Numerics.bs a) k 2 * Numerics.tm (Numerics.bs a) k 2
  --> h18 : ∀ o < 2, Numerics.lab o = 32 ∧ ∀ a < 6, ∀ k < 901, Numerics.jup o k ≤ Numerics.wa (Numerics.bs a) o 2 + ∑ t ∈ Finset.range 2, min (Numerics.wa (Numerics.bs a) o t * Real.exp (-(Numerics.wal (Numerics.bs a) t * (↑k / 100) ^ 2))) (Numerics.wa (Numerics.bs a) o t * if k = 900 then 0 else Real.exp (-(Numerics.wal (Numerics.bs a) t * (↑(k + 1) / 100) ^ 2)))
  --> h19 : 3 ≤ Numerics.NL ∧ Numerics.NL ≤ Numerics.NN0 ∧ ∀ p < Numerics.NN0, Numerics.gperm p < Numerics.NN0 ∧ (∀ q < Numerics.NN0, Numerics.gperm p ≠ Numerics.gperm q ∨ p = q) ∧ ∀ o < 2, Numerics.gU o p = Numerics.kd o p
  --> h20 : ∀ a < 6, ∀ b < 6, ∀ c < 6, Numerics.psd (Numerics.NN0 + 1) fun p q => Numerics.gH p q + Numerics.gM a b c p q + Numerics.gM b a c p q + Numerics.gM c a b p q - Numerics.kd p q * Numerics.gt (Numerics.gcl p) a b c
  --> h22 : ∀ b < 6, ∀ c < 6, ∀ p < Numerics.NN0 + 1, ∀ q < Numerics.NN0 + 1, p < Numerics.NL ∧ q < Numerics.NL ∨ 0 < Numerics.sig b c p q
  --> h23 : ∀ a < Numerics.NL, ∀ b < Numerics.NL, ∀ p < Numerics.NN0, ∀ q < Numerics.NN0, Numerics.glab p + Numerics.glab q = Numerics.glab a + Numerics.glab b ∨ Numerics.gZf a b p q = 0
  --> h24 : ∀ u < 6, ∀ v < u + 1, Numerics.psd (Numerics.NL * Numerics.NL) fun i j => Numerics.gK0 (i / Numerics.NL) (i % Numerics.NL) (j / Numerics.NL) (j % Numerics.NL) + Numerics.kd i j * Numerics.sig u v (i / Numerics.NL) (i % Numerics.NL) - if i < j then 0 else ↑(if j < i then 2 else 1) * Numerics.gK1 u v (i / Numerics.NL) (i % Numerics.NL) (j / Numerics.NL) (j % Numerics.NL)
  --> h25 : ∀ m < 33, Numerics.nA m ≤ 128 ∧ Numerics.nM m ≤ 128
  --> h27 : Numerics.psd Numerics.NG fun g h => Numerics.kd g h - if Numerics.gbk g = Numerics.gbk h then ∑ i ∈ Finset.range (Numerics.glen g), Numerics.gx g i * Numerics.rX h i else 0
  --> h28 : Numerics.NO ≤ Numerics.NN0 ∧ ∀ j < 2, ∀ r < Numerics.NN0, ∀ s < Numerics.NN0, Numerics.xlen j r s ≤ Numerics.npr (Numerics.blk r s)
  --> h29 : 0 ≤ Numerics.Avir ∧ Numerics.Avir ≤ Numerics.Alo ∧ ∀ p < Numerics.NN0, if p < 2 then Numerics.Alo ≤ Numerics.occ p ∧ Numerics.occ p ≤ Numerics.Ahi else 0 ≤ Numerics.occ p ∧ Numerics.occ p ≤ Numerics.Avir
  --> h30 : ∀ j < 2, ∀ r < Numerics.NN0, ∀ s < r + 1, s < Numerics.NS ∨ ∀ i < Numerics.xlen j r s, Numerics.pp (Numerics.blk r s) i < Numerics.NS ∨ Numerics.pq (Numerics.blk r s) i < Numerics.NS ∨ Numerics.xraw (Numerics.xoff j r s + i) = 0
  --> h31 : (Numerics.psd Numerics.NN0 fun p q => Numerics.kd p q * Numerics.tmaj p - Numerics.om 1 p q) ∧ ∀ p < Numerics.NN0, 0 ≤ Numerics.tmaj p
  --> h32 : (∀ i < 6, 0 < Numerics.cw i) ∧ 2 * Numerics.ebar < Numerics.G1 ∧ Numerics.G1 < Numerics.G2 ∧ 1 ≤ Numerics.dsum 2 0 ∧ 0 < Numerics.ten 0 0 0 0 1 1
  --> h33 : 0 < Numerics.G1 ∧ 1 ≤ 1.01 * (Numerics.dsum 2 0 - Numerics.pn ^ 2) ∧ Numerics.nhi ≤ 2 ∧ 0 ≤ Numerics.q0
  --> h34 : Numerics.cN ≤ 2 * (Numerics.G1 - 2 * Numerics.ebar) * Numerics.q0 ∧ (Numerics.eV 0 ^ 2 + Numerics.chan 1 0 + Numerics.cD 0 ^ 2 / (Numerics.G2 - Numerics.G1)) / 4 + Numerics.tiny + Numerics.cN * Numerics.q0 < (Numerics.G1 - 2 * Numerics.ebar) * Numerics.q0 ^ 2
  --> h35 : ∀ k < 2, 0 < Numerics.fd k 0 ∧ 0 ≤ Numerics.fd k 2 ∧ 0 ≤ Numerics.fd k 3 ∧ Numerics.psd 5 fun i j => Numerics.fq k i j
  --> h36 : 0 < Numerics.Jlo ∧ 0 < Numerics.nlo;  h37 : ∀ a < 6, Numerics.odd (Numerics.bs a) = 0
  --> h38 : (Numerics.psd Numerics.NN0 fun p q => Numerics.Ls 0 p q - Numerics.Ls 2 p q) ∧ (Numerics.psd Numerics.NN0 fun p q => Numerics.Ls 1 p q - Numerics.Ls 2 p q + Numerics.kd p q * (0 + Numerics.occT * Numerics.goc p)) ∧ (Numerics.psd Numerics.NN0 fun p q => Numerics.Ls 0 p q + Numerics.kd p q * (Numerics.attN + Numerics.eps + Numerics.attO * Numerics.goc p)) ∧ 0 ≤ Numerics.attN + Numerics.eps
  --> h39 : 0 ≤ Numerics.cO ∧ 0 ≤ Numerics.cM ∧ 0 ≤ Numerics.Gs ∧ 5 / 4 * Numerics.Gs ≤ Numerics.D3 ∧ 0 ≤ Numerics.D2
  --> h40 : 673365e-7 < Numerics.Ulo ∧ Numerics.Uhi < 857286e-7
  have : Fact Facts2 := ⟨h0, h1, h2, h3, h4, trivial⟩
  have : Fact Facts3 := ⟨h5, h6, h7, h8, h9, h10, h11, h12, trivial⟩
  have : Fact Facts4 := ⟨h13, h14, h15, h16, trivial⟩
  have : Fact Facts5 := ⟨h17, h18, trivial⟩
  have : Fact Facts6 := ⟨h19, h20, h21, h22, h23, h24, trivial⟩
  have : Fact Facts7 := ⟨h25, h26, h27, trivial⟩
  have : Fact Facts8 := ⟨h28, h29, h30, h31, trivial⟩
  have : Fact Facts9 := ⟨h32, h33, h34, h35, h36, h37, h38, h39, h40, trivial⟩
  exact QC.bounds (lt_of_eq_of_lt (by norm_num) h40.1) (lt_of_lt_of_eq h40.2 (by norm_num))
```
